# Entropy of dominating sets of the cubic lattice: bounds proved in Lean

## Problem

Let N(L) be the number of subsets S of an L by L by L cube of the cubic lattice such that each site of the cube is in S or has a nearest neighbour in S. The number is the entropy per site: the limit of log N(L) / L³, with the natural logarithm.

## Result

The exact value is between 0.68666194281887287247160844 and 0.68666194281887287254406497. The gap is 1.1e-19 of its size. This result is probabilistic: some of the numerical facts use random numbers, and the proof shows that the chance of a false bound passing is at most 10⁻⁹.

## The claim in Lean 4

```lean
import Mathlib

namespace Problem

noncomputable section

abbrev Site := Fin 3 → ℤ

def cube (L : ℕ) : Finset Site := Fintype.piFinset fun _ => Finset.Ico (0 : ℤ) L

def Dominates (S : Finset Site) (x : Site) : Prop :=
  x ∈ S ∨ ∃ i : Fin 3, x + Pi.single i 1 ∈ S ∨ x - Pi.single i 1 ∈ S

def count (L : ℕ) : ℕ := Nat.card {S : Finset Site // S ⊆ cube L ∧ ∀ x ∈ cube L, Dominates S x}

end

end Problem

noncomputable def value : ℝ :=
  Filter.limsup (fun L : ℕ => Real.log (Problem.count L) / (L : ℝ) ^ 3) Filter.atTop

def Lower (b : ℝ) : Prop := b ≤ value

def Upper (b : ℝ) : Prop := value ≤ b
```

## Numerical facts

The proof assumes some finite numerical facts, as the proposition `Facts`, with their definitions in the namespace `Numerics`. They were checked in ball arithmetic by a generated program, which isn't shown.

Some assertions are random. `Passes d` says that those hold for a draw `d` of independent uniform numbers, whose law is `Chance.law`. Of them, `Facts` says only that they hold with probability above 10⁻⁹.

## Proof

These are the proof's source modules, each compiled separately. Generated modules, and some other modules and declarations, are left out, often including the final theorem. Some of these lemmas weren't needed in the end, and some belong to baselines or tests with numerical facts of their own. Only the facts behind the result above were checked. Comments that start with `-->` or `/->` are Lean's own output: what is new in the first goal and its hypotheses before the next tactic, apart from very long entries. In them, … is a subterm that hasn't changed since that goal or hypothesis was last shown.

```lean
section -- Base.Count
/-! `Z S T`: the number of subsets of `S` that dominate `T`, and its deletion identities. -/
namespace Base
open Problem Finset

/-- The closed neighbourhood of the origin is `dir 0, …, dir 6`, in lexicographic order. -/
def dir (j : ℕ) : Site :=
  ![if j = 0 then -1 else if j = 6 then 1 else 0, if j = 1 then -1 else if j = 5 then 1 else 0,
    if j = 2 then -1 else if j = 4 then 1 else 0]

/-- The first `m` neighbours of `v`. -/
def nb (v : Site) (m : ℕ) : Finset Site := (range m).image fun j => v + dir j

theorem mem_nb {v w : Site} {m : ℕ} : w ∈ nb v m ↔ ∃ j < m, v + dir j = w := by simp [nb]

theorem nb_seven (v : Site) : nb v 7 = {v + Pi.single 0 1, v + Pi.single 1 1, v + Pi.single 2 1, v,
    v - Pi.single 2 1, v - Pi.single 1 1, v - Pi.single 0 1} := by
  have h : dir 0 = -Pi.single 0 1 ∧ dir 1 = -Pi.single 1 1 ∧ dir 2 = -Pi.single 2 1 ∧ dir 3 = 0 ∧
      dir 4 = Pi.single 2 1 ∧ dir 5 = Pi.single 1 1 ∧ dir 6 = Pi.single 0 1 := by decide
  simp only [nb, range_add_one, image_insert, h, range_zero, image_empty, add_zero, sub_eq_add_neg]
  --> ⊢ insert (v + Pi.single 0 1) (insert (v + Pi.single 1 1) (insert (v + Pi.single 2 1) (insert v (insert (v + -Pi.single 2 1) (insert (v + -Pi.single 1 1) (insert (v + -Pi.single 0 1) ∅)))))) = {v + Pi.single 0 1, v + Pi.single 1 1, v + Pi.single 2 1, v, v + -Pi.single 2 1, v + -Pi.single 1 1, v + -Pi.single 0 1}
  rfl

theorem self_mem_nb (v : Site) : v ∈ nb v 7 := by simp [nb_seven]

theorem nb_symm {v w : Site} (h : w ∈ nb v 7) : v ∈ nb w 7 := by
  obtain ⟨j, hj, rfl⟩ := mem_nb.1 h
  --> j : ℕ;  hj : j < 7;  h : v + dir j ∈ nb v 7  ⊢ v ∈ nb (v + dir j) 7
  have : ∀ j < 7, dir j + dir (6 - j) = 0 := by decide
  exact mem_nb.2 ⟨6 - j, by omega, by rw [add_assoc, this j hj, add_zero]⟩

theorem dominates_iff (A : Finset Site) (x : Site) : Dominates A x ↔ ∃ y ∈ nb x 7, y ∈ A := by
  simp only [Dominates, nb_seven, mem_insert, mem_singleton, exists_eq_or_imp, exists_eq_left,
    Fin.exists_fin_succ, IsEmpty.exists_iff, or_false, Fin.succ_zero_eq_one, Fin.succ_one_eq_two]
  --> ⊢ x ∈ A ∨ (x + Pi.single 0 1 ∈ A ∨ x - Pi.single 0 1 ∈ A) ∨ (x + Pi.single 1 1 ∈ A ∨ x - Pi.single 1 1 ∈ A) ∨ x + Pi.single 2 1 ∈ A ∨ x - Pi.single 2 1 ∈ A ↔ x + Pi.single 0 1 ∈ A ∨ x + Pi.single 1 1 ∈ A ∨ x + Pi.single 2 1 ∈ A ∨ x ∈ A ∨ x - Pi.single 2 1 ∈ A ∨ x - Pi.single 1 1 ∈ A ∨ x - Pi.single 0 1 ∈ A
  grind

def doms (S T : Finset Site) : Finset (Finset Site) :=
  S.powerset.filter fun A => ∀ x ∈ T, ∃ y ∈ nb x 7, y ∈ A

theorem mem_doms {S T A : Finset Site} : A ∈ doms S T ↔ A ⊆ S ∧ ∀ x ∈ T, ∃ y ∈ nb x 7, y ∈ A := by
  simp [doms]

noncomputable def Z (S T : Finset Site) : ℝ := (doms S T).card

theorem count_eq (L : ℕ) : (count L : ℝ) = Z (cube L) (cube L) := by
  rw [Z, count, ← Nat.card_eq_finsetCard]
  --> ⊢ ↑(Nat.card { S // S ⊆ cube L ∧ ∀ x ∈ cube L, Dominates S x }) = ↑(Nat.card ↥(doms (cube L) (cube L)))
  simp only [mem_doms, dominates_iff]

theorem Z_nonneg (S T : Finset Site) : 0 ≤ Z S T := Nat.cast_nonneg _

theorem Z_empty (S : Finset Site) : Z S ∅ = 2 ^ S.card := by simp [Z, doms]

theorem Z_pos {S T : Finset Site} (h : T ⊆ S) : 0 < Z S T :=
  Nat.cast_pos.2 (card_pos.2 ⟨S, mem_doms.2 ⟨subset_rfl, fun x hx => ⟨x, self_mem_nb x, h hx⟩⟩⟩)

theorem Z_mono {S S' T T' : Finset Site} (hS : S ⊆ S') (hT : T' ⊆ T) : Z S T ≤ Z S' T' :=
  Nat.cast_le.2 (card_le_card fun _ h =>
    mem_doms.2 ⟨(mem_doms.1 h).1.trans hS, fun x hx => (mem_doms.1 h).2 x (hT hx)⟩)

/-- A constraint holds, or its whole neighbourhood is empty. -/
theorem Z_erase_right (S : Finset Site) {T : Finset Site} {v : Site} (hv : v ∈ T) :
    Z S (T.erase v) = Z S T + Z (S \ nb v 7) (T.erase v) := by
  rw [Z, ← card_filter_add_card_filter_not fun A => ∃ y ∈ nb v 7, y ∈ A, Z, Z, ← Nat.cast_add, Nat.cast_inj]
  --> ⊢ #({A ∈ doms S (T.erase v) | ∃ y ∈ nb v 7, y ∈ A}) + #({a ∈ doms S (T.erase v) | ¬∃ y ∈ nb v 7, y ∈ a}) = #(doms S T) + #(doms (S \ nb v 7) (T.erase v))
  refine congrArg₂ (card · + card ·) ?_ ?_ <;> ext A <;> simp only [mem_filter, mem_doms, subset_iff, mem_sdiff, mem_erase] <;> grind

/-- A spin is empty, or it satisfies all its constraints. -/
theorem Z_erase_left {S : Finset Site} (T : Finset Site) {v : Site} (hv : v ∈ S) :
    Z S T = Z (S.erase v) T + Z (S.erase v) (T \ nb v 7) := by
  simp only [Z, doms, card_filter, ← Nat.cast_add]
  --> ⊢ ↑(∑ i ∈ S.powerset, if ∀ x ∈ T, ∃ y ∈ nb x 7, y ∈ i then 1 else 0) = ↑((∑ i ∈ (S.erase v).powerset, if ∀ x ∈ T, ∃ y ∈ nb x 7, y ∈ i then 1 else 0) + ∑ i ∈ (S.erase v).powerset, if ∀ x ∈ T \ nb v 7, ∃ y ∈ nb x 7, y ∈ i then 1 else 0)
  conv_lhs => rw [← insert_erase hv, sum_powerset_insert (notMem_erase v S)]
  --> ⊢ ↑((∑ t ∈ (S.erase v).powerset, if ∀ x ∈ T, ∃ y ∈ nb x 7, y ∈ t then 1 else 0) + ∑ t ∈ (S.erase v).powerset, if ∀ x ∈ T, ∃ y ∈ nb x 7, y ∈ insert v t then 1 else 0) = …
  congr 2
  --> ⊢ (∑ t ∈ (S.erase v).powerset, …) = …
  refine sum_congr rfl fun A _ => if_congr ?_ rfl rfl
  --> A : Finset Site;  x✝ : A ∈ (S.erase v).powerset
  --> ⊢ (∀ x ∈ T, ∃ y ∈ nb x 7, y ∈ insert v A) ↔ ∀ x ∈ T \ nb v 7, ∃ y ∈ nb x 7, y ∈ A
  have (x : Site) : x ∈ nb v 7 ↔ v ∈ nb x 7 := ⟨nb_symm, nb_symm⟩
  simp only [mem_sdiff, mem_insert]
  --> ⊢ (∀ x ∈ T, ∃ y ∈ nb x 7, y = v ∨ y ∈ A) ↔ ∀ (x : Site), x ∈ T ∧ x ∉ nb v 7 → ∃ y ∈ nb x 7, y ∈ A
  grind

theorem two_mul_Z_erase_le {S : Finset Site} (T : Finset Site) {v : Site} (hv : v ∈ S) :
    2 * Z (S.erase v) T ≤ Z S T := by
  linarith [Z_erase_left T hv, Z_mono (subset_refl (S.erase v)) (sdiff_subset (s := T) (t := nb v 7))]

theorem Z_erase_le_two_mul {S T : Finset Site} {v : Site} (hS : v ∈ S) (hT : v ∈ T) :
    Z S (T.erase v) ≤ 2 * Z S T := by
  have : S \ nb v 7 ⊆ S.erase v := by have := self_mem_nb v; /-> this : v ∈ nb v 7 -/ grind
  linarith [Z_erase_right S hT, two_mul_Z_erase_le (T.erase v) hS, Z_mono this (subset_refl (T.erase v))]

theorem mem_cube {L : ℕ} {x : Site} : x ∈ cube L ↔ ∀ i, 0 ≤ x i ∧ x i < L := by simp [cube]

theorem card_cube (L : ℕ) : (cube L).card = L ^ 3 := by simp [cube]

theorem count_pos (L : ℕ) : (0 : ℝ) < count L := count_eq L ▸ Z_pos subset_rfl

theorem count_le (L : ℕ) : (count L : ℝ) ≤ 2 ^ L ^ 3 := by
  rw [count_eq, ← card_cube, ← Z_empty]
  --> ⊢ Z (cube L) (cube L) ≤ Z (cube L) ∅
  exact Z_mono subset_rfl (empty_subset _)

end Base
end

section -- Base.Limit
/-! From estimates of `log (count L)` with an `O(L²)` error to `Upper` and `Lower`. -/
namespace Base
open Problem Filter Topology

theorem density_nonneg (L : ℕ) : 0 ≤ Real.log (count L) / (L : ℝ) ^ 3 := by positivity

theorem density_le (L : ℕ) : Real.log (count L) / (L : ℝ) ^ 3 ≤ Real.log 2 := by
  refine div_le_of_le_mul₀ (by positivity) (by positivity) ?_
  --> ⊢ Real.log ↑(count L) ≤ Real.log 2 * ↑L ^ 3
  simpa [mul_comm] using Real.log_le_log (count_pos L) (count_le L)

theorem tendsto_add_div (a C : ℝ) : Tendsto (fun L : ℕ => a + C / L) atTop (𝓝 a) := by
  simpa using (tendsto_const_div_atTop_nhds_zero_nat C).const_add a

theorem upper_of_eventually {a : ℝ} (C : ℝ)
    (h : ∀ᶠ L : ℕ in atTop, Real.log (count L) ≤ a * (L : ℝ) ^ 3 + C * (L : ℝ) ^ 2) : Upper a := by
  refine le_of_forall_gt_imp_ge_of_dense fun b hb =>
    limsup_le_of_le (isCoboundedUnder_le_of_le _ density_nonneg) ?_
  --> b : ℝ;  hb : a < b  ⊢ ∀ᶠ (n : ℕ) in atTop, Real.log ↑(count n) / ↑n ^ 3 ≤ b
  filter_upwards [h, eventually_gt_atTop 0, (tendsto_add_div a C).eventually_le_const hb] with L h hL hb
  --> L : ℕ;  h : Real.log ↑(count L) ≤ a * ↑L ^ 3 + C * ↑L ^ 2;  hL : 0 < L;  hb : a + C / ↑L ≤ b
  --> ⊢ Real.log ↑(count L) / ↑L ^ 3 ≤ b
  refine le_trans ((div_le_iff₀ (by positivity)).2 (h.trans_eq ?_)) hb
  --> ⊢ a * ↑L ^ 3 + C * ↑L ^ 2 = (a + C / ↑L) * ↑L ^ 3
  field_simp

/-- Infinitely many `L` suffice, since `value` is a limsup. -/
theorem lower_of_frequently {a : ℝ} (C : ℝ)
    (h : ∃ᶠ L : ℕ in atTop, a * (L : ℝ) ^ 3 - C * (L : ℝ) ^ 2 ≤ Real.log (count L)) : Lower a := by
  refine le_of_forall_lt_imp_le_of_dense fun b hb =>
    le_limsup_of_frequently_le (h.mp ?_) (isBoundedUnder_of ⟨_, density_le⟩)
  --> b : ℝ;  hb : b < a
  --> ⊢ ∀ᶠ (x : ℕ) in atTop, a * ↑x ^ 3 - C * ↑x ^ 2 ≤ Real.log ↑(count x) → b ≤ Real.log ↑(count x) / ↑x ^ 3
  filter_upwards [eventually_gt_atTop 0, (tendsto_add_div a (-C)).eventually_const_le hb] with L hL hb h
  --> L : ℕ;  hL : 0 < L;  hb : b ≤ a + -C / ↑L;  h : a * ↑L ^ 3 - C * ↑L ^ 2 ≤ Real.log ↑(count L)
  --> ⊢ b ≤ Real.log ↑(count L) / ↑L ^ 3
  refine hb.trans ((le_div_iff₀ (by positivity)).2 (Eq.trans_le ?_ h))
  --> ⊢ (a + -C / ↑L) * ↑L ^ 3 = a * ↑L ^ 3 - C * ↑L ^ 2
  field_simp
  --> ⊢ a * ↑L + -C = a * ↑L - C
  ring

end Base
end

section -- Base.Cavity
/-! The sequential cavity method: `value` is bounded by bounds on one ratio `Z S T / Z S (T.erase v)`. -/
namespace Base
open Problem Finset Filter

def key (x : Site) : ℤ ×ₗ ℤ ×ₗ ℤ := toLex (x 0, toLex (x 1, x 2))

theorem key_inj : Function.Injective key := fun x y h => by
  --> ⊢ x = y
  simp only [key, EmbeddingLike.apply_eq_iff_eq, Prod.mk.injEq] at h
  --> h : x 0 = y 0 ∧ x 1 = y 1 ∧ x 2 = y 2
  ext i; /-> i : Fin 3  ⊢ x i = y i -/ fin_cases i <;> simp [h]

theorem key_le {x y : Site} : key x ≤ key y ↔ x 0 < y 0 ∨ x 0 = y 0 ∧ (x 1 < y 1 ∨ x 1 = y 1 ∧ x 2 ≤ y 2) := by
  simp only [key, Prod.Lex.toLex_le_toLex]

/-- Within distance `R` of `v`, all spins are present, and exactly the constraints up to `v`. -/
def Half (R : ℕ) (S T : Finset Site) (v : Site) : Prop :=
  ∀ w : Site, (∀ i, v i - R ≤ w i ∧ w i ≤ v i + R) → w ∈ S ∧ (w ∈ T ↔ key w ≤ key v)

theorem telescope (f : Finset Site → ℝ) (T : Finset Site) :
    f T = f ∅ + ∑ v ∈ T, (f (T.filter (key · ≤ key v)) - f ((T.filter (key · ≤ key v)).erase v)) := by
  induction T using Finset.induction_on_max_value key with
  --> ⊢ f ∅ = f ∅ + ∑ v ∈ ∅, (f ({x ∈ ∅ | key x ≤ key v}) - f ({x ∈ ∅ | key x ≤ key v}.erase v))
  | empty => simp
  | insert a s ha hmax ih =>
    --> a : Site;  s : Finset Site;  ha : a ∉ s;  hmax : ∀ x ∈ s, key x ≤ key a
    --> ih : f s = f ∅ + ∑ v ∈ s, (f ({x ∈ s | key x ≤ key v}) - f ({x ∈ s | key x ≤ key v}.erase v))
    --> ⊢ f (insert a s) = f ∅ + ∑ v ∈ insert a s, (f ({x ∈ insert a s | key x ≤ key v}) - f ({x ∈ insert a s | key x ≤ key v}.erase v))
    have h1 : (insert a s).filter (key · ≤ key a) = insert a s := by simpa using hmax
    have h2 (v) (hv : v ∈ s) : (insert a s).filter (key · ≤ key v) = s.filter (key · ≤ key v) := by
      rw [filter_insert, if_neg fun h => ha (by rwa [key_inj (le_antisymm h (hmax v hv))])]
    rw [sum_insert ha, h1, erase_insert ha, sum_congr rfl fun v hv => by rw [h2 v hv]]
    --> ⊢ f (insert a s) = f ∅ + (f (insert a s) - f s + ∑ v ∈ s, (f ({x ∈ s | key x ≤ key v}) - f ({x ∈ s | key x ≤ key v}.erase v)))
    linarith

/-- A sum over the cube whose terms are at most `a` away from the boundary, and bounded near it. -/
theorem sum_cube_le (R : ℕ) (a c : ℝ) : ∃ C : ℝ, ∀ L ≥ 2 * R, ∀ g : Site → ℝ, (∀ v ∈ cube L, g v ≤ c) →
    (∀ v : Site, (∀ i, R ≤ v i ∧ v i < L - R) → g v ≤ a) →
    ∑ v ∈ cube L, g v ≤ a * (L : ℝ) ^ 3 + C * (L : ℝ) ^ 2 := by
  refine ⟨6 * R * |c - a|, fun L hL g hc ha => ?_⟩
  --> L : ℕ;  hL : L ≥ 2 * R;  g : Site → ℝ;  hc : ∀ v ∈ cube L, g v ≤ c
  --> ha : ∀ (v : Site), (∀ (i : Fin 3), ↑R ≤ v i ∧ v i < ↑L - ↑R) → g v ≤ a
  --> ⊢ ∑ v ∈ cube L, g v ≤ a * ↑L ^ 3 + 6 * ↑R * |c - a| * ↑L ^ 2
  set I : Finset Site := Fintype.piFinset fun _ => Ico (R : ℤ) (L - R)
  have hI (v : Site) : v ∈ I ↔ ∀ i, R ≤ v i ∧ v i < L - R := by simp [I]
  have sub : I ⊆ cube L := fun v hv => mem_cube.2 fun i => by have := (hI v).1 hv i; /-> v : Site;  hv : v ∈ I;  i : Fin 3;  this : ↑R ≤ v i ∧ v i < ↑L - ↑R  ⊢ 0 ≤ v i ∧ v i < ↑L -/ omega
  have cI : I.card = (L - 2 * R) ^ 3 := by simp [I]; /-> ⊢ L - R - R = L - 2 * R -/ omega
  have h1 := sum_le_card_nsmul I g a fun v hv => ha v ((hI v).1 hv)
  --> h1 : I.sum g ≤ #I • a
  have h2 := sum_le_card_nsmul (cube L \ I) g (a + |c - a|) fun v hv => by
    --> v : Site;  hv : v ∈ cube L \ I  ⊢ g v ≤ a + |c - a|
    linarith [hc v (sdiff_subset hv), le_abs_self (c - a)]
  --> h2 : (cube L \ I).sum g ≤ #(cube L \ I) • (a + |c - a|)
  rw [nsmul_eq_mul] at h1 h2
  --> h1 : I.sum g ≤ ↑(#I) * a;  h2 : (cube L \ I).sum g ≤ ↑(#(cube L \ I)) * (a + |c - a|)
  rw [cast_card_sdiff sub, card_cube] at h2
  --> h2 : (cube L \ I).sum g ≤ (↑(L ^ 3) - ↑(#I)) * (a + |c - a|)
  have h3 : (L : ℝ) ^ 3 - I.card ≤ 6 * R * L ^ 2 := by
    obtain ⟨M, rfl⟩ := Nat.exists_eq_add_of_le hL
    --> M : ℕ;  hL : 2 * R + M ≥ 2 * R;  hc : ∀ v ∈ cube (2 * R + M), g v ≤ c
    --> ha : ∀ (v : Site), (∀ (i : Fin 3), ↑R ≤ v i ∧ v i < ↑(2 * R + M) - ↑R) → g v ≤ a
    --> hI : ∀ (v : Site), v ∈ I ↔ ∀ (i : Fin 3), ↑R ≤ v i ∧ v i < ↑(2 * R + M) - ↑R
    --> sub : I ⊆ cube (2 * R + M);  cI : #I = (2 * R + M - 2 * R) ^ 3
    --> h2 : (cube (2 * R + M) \ I).sum g ≤ (↑((2 * R + M) ^ 3) - ↑(#I)) * (a + |c - a|)
    --> ⊢ ↑(2 * R + M) ^ 3 - ↑(#I) ≤ 6 * ↑R * ↑(2 * R + M) ^ 2
    simp only [cI, Nat.add_sub_cancel_left]
    --> ⊢ ↑(2 * R + M) ^ 3 - ↑(M ^ 3) ≤ 6 * ↑R * ↑(2 * R + M) ^ 2
    push_cast
    --> ⊢ (2 * ↑R + ↑M) ^ 3 - ↑M ^ 3 ≤ 6 * ↑R * (2 * ↑R + ↑M) ^ 2
    nlinarith [show (0 : ℝ) ≤ R ^ 3 by positivity, show (0 : ℝ) ≤ R ^ 2 * M by positivity]
  push_cast at h2
  --> h2 : (cube L \ I).sum g ≤ (↑L ^ 3 - ↑(#I)) * (a + |c - a|)
  rw [← sum_sdiff sub]
  --> ⊢ ∑ x ∈ cube L \ I, g x + ∑ x ∈ I, g x ≤ a * ↑L ^ 3 + 6 * ↑R * |c - a| * ↑L ^ 2
  nlinarith [abs_nonneg (c - a)]

noncomputable def past (L : ℕ) (v : Site) : Finset Site := (cube L).filter (key · ≤ key v)

noncomputable def ratio (L : ℕ) (v : Site) : ℝ := 2 * Z (cube L) (past L v) / Z (cube L) ((past L v).erase v)

theorem past_pos (L : ℕ) (v : Site) : 0 < Z (cube L) (past L v) := Z_pos (filter_subset _ _)

theorem past_pos' (L : ℕ) (v : Site) : 0 < Z (cube L) ((past L v).erase v) :=
  Z_pos ((erase_subset _ _).trans (filter_subset _ _))

theorem ratio_pos (L : ℕ) (v : Site) : 0 < ratio L v := div_pos (mul_pos two_pos (past_pos L v)) (past_pos' L v)

theorem log_count (L : ℕ) : Real.log (count L) = ∑ v ∈ cube L, Real.log (ratio L v) := by
  rw [count_eq, telescope fun T => Real.log (Z (cube L) T), Z_empty, Real.log_pow, ← nsmul_eq_mul,
    ← sum_const, ← sum_add_distrib]
  --> ⊢ ∑ x ∈ cube L, (Real.log 2 + (Real.log (Z (cube L) ({x_1 ∈ cube L | key x_1 ≤ key x})) - Real.log (Z (cube L) ({x_1 ∈ cube L | key x_1 ≤ key x}.erase x)))) = ∑ v ∈ cube L, Real.log (ratio L v)
  refine sum_congr rfl fun v _ => ?_
  --> v : Site;  x✝ : v ∈ cube L
  --> ⊢ Real.log 2 + (Real.log (Z (cube L) ({x ∈ cube L | key x ≤ key v})) - Real.log (Z (cube L) ({x ∈ cube L | key x ≤ key v}.erase v))) = Real.log (ratio L v)
  rw [ratio, Real.log_div (by linarith [past_pos L v]) (past_pos' L v).ne',
    Real.log_mul two_ne_zero (past_pos L v).ne', add_sub_assoc]
  --> ⊢ … = Real.log 2 + (Real.log (Z (cube L) (past L v)) - Real.log (Z (cube L) ((past L v).erase v)))
  rfl

theorem half_past {R L : ℕ} {v : Site} (h : ∀ i, R ≤ v i ∧ v i < L - R) : Half R (cube L) (past L v) v := by
  intro w hw
  --> w : Site;  hw : ∀ (i : Fin 3), v i - ↑R ≤ w i ∧ w i ≤ v i + ↑R
  --> ⊢ w ∈ cube L ∧ (w ∈ past L v ↔ key w ≤ key v)
  have : w ∈ cube L := mem_cube.2 fun i => by have := h i; have := hw i; /-> i : Fin 3;  this✝ : ↑R ≤ v i ∧ v i < ↑L - ↑R;  this : v i - ↑R ≤ w i ∧ w i ≤ v i + ↑R  ⊢ 0 ≤ w i ∧ w i < ↑L -/ omega
  simp [past, this]

theorem upper_of_cavity (R : ℕ) {a : ℝ}
    (h : ∀ S T v, Half R S T v → 2 * Z S T ≤ Real.exp a * Z S (T.erase v)) : Upper a := by
  obtain ⟨C, hC⟩ := sum_cube_le R a (Real.log 2)
  --> C : ℝ
  --> hC : ∀ L ≥ 2 * R, ∀ (g : Site → ℝ), (∀ v ∈ cube L, g v ≤ Real.log 2) → (∀ (v : Site), (∀ (i : Fin 3), ↑R ≤ v i ∧ v i < ↑L - ↑R) → g v ≤ a) → ∑ v ∈ cube L, g v ≤ a * ↑L ^ 3 + C * ↑L ^ 2
  refine upper_of_eventually C ((eventually_ge_atTop (2 * R)).mono fun L hL => ?_)
  --> L : ℕ;  hL : 2 * R ≤ L  ⊢ Real.log ↑(count L) ≤ a * ↑L ^ 3 + C * ↑L ^ 2
  rw [log_count]
  --> ⊢ ∑ v ∈ cube L, Real.log (ratio L v) ≤ a * ↑L ^ 3 + C * ↑L ^ 2
  refine hC L hL _ (fun v _ => Real.log_le_log (ratio_pos L v) ?_) fun v hv => ?_
  --> v : Site;  x✝ : v ∈ cube L  ⊢ ratio L v ≤ 2
  · rw [ratio, div_le_iff₀ (past_pos' L v)]
    --> ⊢ 2 * Z (cube L) (past L v) ≤ 2 * Z (cube L) ((past L v).erase v)
    linarith [Z_mono (subset_refl (cube L)) (erase_subset v (past L v))]
  --> v : Site;  hv : ∀ (i : Fin 3), ↑R ≤ v i ∧ v i < ↑L - ↑R  ⊢ Real.log (ratio L v) ≤ a
  · rw [Real.log_le_iff_le_exp (ratio_pos L v), ratio, div_le_iff₀ (past_pos' L v)]
    --> ⊢ 2 * Z (cube L) (past L v) ≤ Real.exp a * Z (cube L) ((past L v).erase v)
    exact h _ _ _ (half_past hv)

theorem lower_of_cavity (R : ℕ) {a : ℝ}
    (h : ∀ S T v, Half R S T v → Real.exp a * Z S (T.erase v) ≤ 2 * Z S T) : Lower a := by
  obtain ⟨C, hC⟩ := sum_cube_le R (-a) 0
  --> C : ℝ
  --> hC : ∀ L ≥ 2 * R, ∀ (g : Site → ℝ), (∀ v ∈ cube L, g v ≤ 0) → (∀ (v : Site), (∀ (i : Fin 3), ↑R ≤ v i ∧ v i < ↑L - ↑R) → g v ≤ -a) → ∑ v ∈ cube L, g v ≤ -a * ↑L ^ 3 + C * ↑L ^ 2
  refine lower_of_frequently C ((eventually_ge_atTop (2 * R)).mono fun L hL => ?_).frequently
  --> L : ℕ;  hL : 2 * R ≤ L  ⊢ a * ↑L ^ 3 - C * ↑L ^ 2 ≤ Real.log ↑(count L)
  have := hC L hL (fun v => -Real.log (ratio L v)) (fun v hv => neg_nonpos.2 (Real.log_nonneg ?_)) fun v hv => ?_
  --> this : ∑ v ∈ cube L, -Real.log (ratio L v) ≤ -a * ↑L ^ 3 + C * ↑L ^ 2
  · rw [sum_neg_distrib, ← log_count] at this
    --> this : -Real.log ↑(count L) ≤ -a * ↑L ^ 3 + C * ↑L ^ 2
    linarith
  --> v : Site;  hv : v ∈ cube L  ⊢ 1 ≤ ratio L v
  · exact (one_le_div (past_pos' L v)).2 (Z_erase_le_two_mul hv (by simp [past, hv]))
  --> v : Site;  hv : ∀ (i : Fin 3), ↑R ≤ v i ∧ v i < ↑L - ↑R  ⊢ -Real.log (ratio L v) ≤ -a
  · rw [neg_le_neg_iff, Real.le_log_iff_exp_le (ratio_pos L v), ratio, le_div_iff₀ (past_pos' L v)]
    --> ⊢ Real.exp a * Z (cube L) ((past L v).erase v) ≤ 2 * Z (cube L) (past L v)
    exact h _ _ _ (half_past hv)

end Base
end

section -- Base.Tree
/-! Soundness of the truncated computation tree of `Base/Num.py`. -/
namespace Base
open Problem Finset Numerics

def rel (x y z k : ℕ) : Site := ![x - k, y - k, z - k]

theorem rel_eq {x y z k a b c l : ℕ} : rel x y z k = rel a b c l ↔ x + l = a + k ∧ y + l = b + k ∧ z + l = c + k := by
  simp [rel]; /-> ⊢ ↑x - ↑k = ↑a - ↑l ∧ ↑y - ↑k = ↑b - ↑l ∧ ↑z - ↑k = ↑c - ↑l ↔ x + l = a + k ∧ y + l = b + k ∧ z + l = c + k -/ omega

theorem rel_add (x y z k a b c l : ℕ) : rel a b c l + rel x y z k = rel (x + a) (y + b) (z + c) (k + l) := by
  simp [rel]; /-> ⊢ ↑a - ↑l + (↑x - ↑k) = ↑x + ↑a - (↑k + ↑l) ∧ ↑b - ↑l + (↑y - ↑k) = ↑y + ↑b - (↑k + ↑l) ∧ ↑c - ↑l + (↑z - ↑k) = ↑z + ↑c - (↑k + ↑l) -/ omega

theorem rel_zero : rel 0 0 0 0 = 0 := by decide

theorem dir_eq (j : ℕ) : dir j = rel (dx j) (dy j) (dz j) 1 := by
  simp only [dir, rel, dx, dy, dz, Matrix.vecCons_inj, and_true]
  --> ⊢ (if j = 0 then -1 else if j = 6 then 1 else 0) = ↑(if j = 0 then 0 else if j = 6 then 2 else 1) - ↑1 ∧ (if j = 1 then -1 else if j = 5 then 1 else 0) = ↑(if j = 1 then 0 else if j = 5 then 2 else 1) - ↑1 ∧ (if j = 2 then -1 else if j = 4 then 1 else 0) = ↑(if j = 2 then 0 else if j = 4 then 2 else 1) - ↑1
  grind

theorem d_le (j : ℕ) : dx j ≤ 2 ∧ dy j ≤ 2 ∧ dz j ≤ 2 := by grind [dx, dy, dz]

/-- Node `p` describes the vertices `A` of its own kind and `B` of the other kind, within `n` steps of `v`. -/
def Agree (A B : Finset Site) (v : Site) (p n : ℕ) : Prop :=
  ∀ x y z k, k ≤ n → x ≤ 2 * k → y ≤ 2 * k → z ≤ 2 * k →
    (mem p x y z k = 0 ↔ v + rel x y z k ∉ if k % 2 = 0 then A else B)

theorem Agree.child {A B v p n} (h : Agree A B v p (n + 1)) {j : ℕ} (hj : j < 7) :
    Agree (B \ nb v j) (A.erase v) (v + dir j) (7 * p + j + 1) n := by
  intro x y z k hk hx hy hz
  --> x y z k : ℕ;  hk : k ≤ n;  hx : x ≤ 2 * k;  hy : y ≤ 2 * k;  hz : z ≤ 2 * k
  --> ⊢ mem (7 * p + j + 1) x y z k = 0 ↔ v + dir j + rel x y z k ∉ if k % 2 = 0 then B \ nb v j else A.erase v
  have hd := d_le j
  --> hd : dx j ≤ 2 ∧ dy j ≤ 2 ∧ dz j ≤ 2
  have h := h (x + dx j) (y + dy j) (z + dz j) (k + 1) (by omega) (by omega) (by omega) (by omega)
  --> h : mem p (x + dx j) (y + dy j) (z + dz j) (k + 1) = 0 ↔ v + rel (x + dx j) (y + dy j) (z + dz j) (k + 1) ∉ if (k + 1) % 2 = 0 then A else B
  have e1 : (7 * p + j + 1 - 1) % 7 = j := by omega
  have e2 : (7 * p + j + 1 - 1) / 7 = p := by omega
  rw [Numerics.mem, add_assoc v, dir_eq, rel_add]
  simp only [e1, e2, Nat.add_one_ne_zero, if_false]
  --> ⊢ (if k % 2 = 1 ∧ x + dx j = k + 1 ∧ y + dy j = k + 1 ∧ z + dz j = k + 1 then 0 else if k % 2 = 0 ∧ (∑ x_1 ∈ range j, if x + dx j = k + dx x_1 ∧ y + dy j = k + dy x_1 ∧ z + dz j = k + dz x_1 then 1 else 0) ≠ 0 then 0 else mem p (x + dx j) (y + dy j) (z + dz j) (k + 1)) = 0 ↔ v + rel (x + dx j) (y + dy j) (z + dz j) (k + 1) ∉ …
  generalize x + dx j = a, y + dy j = b, z + dz j = c at h ⊢
  --> a b c : ℕ;  h : mem p a b c (k + 1) = 0 ↔ v + rel a b c (k + 1) ∉ if (k + 1) % 2 = 0 then A else B
  --> ⊢ (if k % 2 = 1 ∧ a = k + 1 ∧ b = k + 1 ∧ c = k + 1 then 0 else if k % 2 = 0 ∧ (∑ x ∈ range j, if a = k + dx x ∧ b = k + dy x ∧ c = k + dz x then 1 else 0) ≠ 0 then 0 else mem p a b c (k + 1)) = 0 ↔ v + rel a b c (k + 1) ∉ …
  have e3 : a = k + 1 ∧ b = k + 1 ∧ c = k + 1 ↔ v + rel a b c (k + 1) = v := by
    rw [add_eq_left, ← rel_zero, rel_eq]; /-> ⊢ a = k + 1 ∧ b = k + 1 ∧ c = k + 1 ↔ a + 0 = 0 + (k + 1) ∧ b + 0 = 0 + (k + 1) ∧ c + 0 = 0 + (k + 1) -/ omega
  have e4 (i) : a = k + dx i ∧ b = k + dy i ∧ c = k + dz i ↔ v + dir i = v + rel a b c (k + 1) := by
    rw [add_right_inj, dir_eq, rel_eq]; /-> ⊢ … ↔ dx i + (k + 1) = a + 1 ∧ dy i + (k + 1) = b + 1 ∧ dz i + (k + 1) = c + 1 -/ omega
  have e5 : (∑ i ∈ range j, if v + dir i = v + rel a b c (k + 1) then 1 else 0) ≠ 0 ↔
      v + rel a b c (k + 1) ∈ nb v j := by simp [mem_nb]
  simp only [e3, e4, e5]
  --> ⊢ (if k % 2 = 1 ∧ v + rel a b c (k + 1) = v then 0 else if k % 2 = 0 ∧ v + rel a b c (k + 1) ∈ nb v j then 0 else mem p a b c (k + 1)) = 0 ↔ …
  clear e1 e2 e3 e4 e5 hd
  generalize v + rel a b c (k + 1) = w at h ⊢
  --> w : Site;  h : mem p a b c (k + 1) = 0 ↔ w ∉ if (k + 1) % 2 = 0 then A else B
  --> ⊢ (if k % 2 = 1 ∧ w = v then 0 else if k % 2 = 0 ∧ w ∈ nb v j then 0 else mem p a b c (k + 1)) = 0 ↔ w ∉ …
  grind

def Ratio (lo hi a b : ℝ) : Prop := ∃ x, 0 ≤ lo ∧ lo ≤ x ∧ x ≤ hi ∧ hi ≤ 1 ∧ a = x * b

theorem ratio_one (a : ℝ) : Ratio 1 1 a a := ⟨1, by simp⟩

theorem ratio_of_le {hi a b : ℝ} (h0 : 0 ≤ hi) (h1 : hi ≤ 1) (ha : 0 ≤ a) (hb : 0 ≤ b) (h : a ≤ hi * b) :
    Ratio 0 hi a b := by
  refine ⟨a / b, le_rfl, by positivity, div_le_of_le_mul₀ hb h0 h, h1, ?_⟩
  --> ⊢ a = a / b * b
  exact (div_mul_cancel_of_imp fun e => le_antisymm (by simpa [e] using h) ha).symm

theorem ratio_prod (lo hi f : ℕ → ℝ) (m : ℕ) (h : ∀ j < m, Ratio (lo j) (hi j) (f (j + 1)) (f j)) :
    Ratio (∏ j ∈ range m, lo j) (∏ j ∈ range m, hi j) (f m) (f 0) := by
  induction m with
  --> h : ∀ j < 0, Ratio (lo j) (hi j) (f (j + 1)) (f j)
  --> ⊢ Ratio (∏ j ∈ range 0, lo j) (∏ j ∈ range 0, hi j) (f 0) (f 0)
  | zero => exact ratio_one _
  | succ m ih =>
    --> ih : (∀ j < m, Ratio (lo j) (hi j) (f (j + 1)) (f j)) → Ratio (∏ j ∈ range m, lo j) (∏ j ∈ range m, hi j) (f m) (f 0)
    --> h : ∀ j < m + 1, Ratio (lo j) (hi j) (f (j + 1)) (f j)
    --> ⊢ Ratio (∏ j ∈ range (m + 1), lo j) (∏ j ∈ range (m + 1), hi j) (f (m + 1)) (f 0)
    obtain ⟨x, a, b, c, d, e⟩ := ih fun j hj => h j (by omega)
    --> x : ℝ;  a : 0 ≤ ∏ j ∈ range m, lo j;  b : ∏ j ∈ range m, lo j ≤ x;  c : x ≤ ∏ j ∈ range m, hi j
    --> d : ∏ j ∈ range m, hi j ≤ 1;  e : f m = x * f 0
    obtain ⟨y, a', b', c', d', e'⟩ := h m (by omega)
    --> y : ℝ;  a' : 0 ≤ lo m;  b' : lo m ≤ y;  c' : y ≤ hi m;  d' : hi m ≤ 1;  e' : f (m + 1) = y * f m
    simp only [prod_range_succ]
    --> ⊢ Ratio ((∏ j ∈ range m, lo j) * lo m) ((∏ j ∈ range m, hi j) * hi m) (f (m + 1)) (f 0)
    exact ⟨x * y, by positivity, by nlinarith, by nlinarith, by nlinarith, by rw [e', e]; /-> ⊢ y * (x * f 0) = x * y * f 0 -/ ring⟩

theorem ratio_prod' (lo hi f : ℕ → ℝ) (m : ℕ) (h : ∀ j < m, Ratio (lo j) (hi j) (f j) (f (j + 1))) :
    Ratio (∏ j ∈ range m, lo j) (∏ j ∈ range m, hi j) (f 0) (f m) := by
  have := ratio_prod (fun j => lo (m - 1 - j)) (fun j => hi (m - 1 - j)) (fun j => f (m - j)) m fun j hj => by
    --> j : ℕ;  hj : j < m  ⊢ Ratio (lo (m - 1 - j)) (hi (m - 1 - j)) (f (m - (j + 1))) (f (m - j))
    convert h (m - 1 - j) (by omega) using 2 <;> omega
  --> this : Ratio (∏ j ∈ range m, lo (m - 1 - j)) (∏ j ∈ range m, hi (m - 1 - j)) (f (m - m)) (f (m - 0))
  simpa [prod_range_reflect] using this

theorem sdiff_nb (B : Finset Site) (v : Site) (j : ℕ) : (B \ nb v j).erase (v + dir j) = B \ nb v (j + 1) := by
  rw [nb, nb, range_add_one, image_insert, sdiff_insert]

theorem tree_sound (n : ℕ) : ∀ A B v p b, Agree A B v p n →
    Ratio (F n p b 0 0) (F n p b 0 1) (Z (A.erase v) B) (Z A B) ∧
    Ratio (F n p b 1 0) (F n p b 1 1) (Z B A) (Z B (A.erase v)) := by
  induction n using Nat.strong_induction_on with | _ n ih
  --> ih : ∀ m < n, ∀ (A B : Finset Site) (v : Site) (p b : ℕ), Agree A B v p m → Ratio (F m p b 0 0) (F m p b 0 1) (Z (A.erase v) B) (Z A B) ∧ Ratio (F m p b 1 0) (F m p b 1 1) (Z B A) (Z B (A.erase v))
  intro A B v p b h
  --> A B : Finset Site;  v : Site;  p b : ℕ;  h : Agree A B v p n
  have here : mem p 0 0 0 0 = 0 ↔ v ∉ A := by simpa [rel_zero] using h 0 0 0 0
  rw [F.eq_def n p b 0 0, F.eq_def n p b 0 1, F.eq_def n p b 1 0, F.eq_def n p b 1 1]
  by_cases hv : v ∈ A
  swap
  --> hv : v ∉ A  ⊢ (long)
  · simp [here, hv, ratio_one]
  --> hv : v ∈ A  ⊢ (long)
  simp only [here, hv, not_true, if_false, if_true, one_ne_zero, or_false, Nat.sub_zero, Nat.sub_self]
  split_ifs with h0
  --> h0 : n = 0 ∨ b = 0  ⊢ Ratio 0 0.5 (Z (A.erase v) B) (Z A B) ∧ Ratio 0 1 (Z B A) (Z B (A.erase v))
  · refine ⟨ratio_of_le (by norm_num) (by norm_num) (Z_nonneg ..) (Z_nonneg ..) ?_,
      ratio_of_le (by norm_num) (by norm_num) (Z_nonneg ..) (Z_nonneg ..) ?_⟩
    --> ⊢ Z (A.erase v) B ≤ 0.5 * Z A B
    · linarith [two_mul_Z_erase_le B hv]
    --> ⊢ Z B A ≤ 1 * Z B (A.erase v)
    · linarith [Z_mono (subset_refl B) (erase_subset v A)]
  --> h0 : ¬(n = 0 ∨ b = 0)
  --> ⊢ Ratio (odds (∏ x ∈ range 7, F (n - 1) (7 * p + x + 1) b 1 0)) (odds (∏ x ∈ range 7, F (n - 1) (7 * p + x + 1) b 1 1)) (Z (A.erase v) B) (Z A B) ∧ Ratio (1 - ∏ x ∈ range 7, F (n - 1) (7 * p + x + 1) (b - 1 - ∑ j ∈ range 7, mem (7 * p + j + 1) 0 0 0 0) 0 1) (1 - ∏ x ∈ range 7, F (n - 1) (7 * p + x + 1) (b - 1 - ∑ j ∈ range 7, mem (7 * p + j + 1) 0 0 0 0) 0 0) (Z B A) (Z B (A.erase v))
  obtain ⟨m, rfl⟩ : ∃ m, n = m + 1 := ⟨n - 1, by omega⟩
  --> ⊢ Ratio (odds (∏ x ∈ range 7, F (m + 1 - 1) (7 * p + x + 1) b 1 0)) (odds (∏ x ∈ range 7, F (m + 1 - 1) (7 * p + x + 1) b 1 1)) (Z (A.erase v) B) (Z A B) ∧ Ratio (1 - ∏ x ∈ range 7, F (m + 1 - 1) (7 * p + x + 1) … 0 1) (1 - ∏ x ∈ range 7, F (m + 1 - 1) (7 * p + x + 1) … 0 0) (Z B A) (Z B (A.erase v))
  have ih (c j) (hj : j < 7) := ih m (by omega) _ _ _ _ c (h.child hj)
  --> ih : ∀ (c j : ℕ), j < 7 → Ratio (F m (7 * p + j + 1) c 0 0) (F m (7 * p + j + 1) c 0 1) (Z ((B \ nb v j).erase (v + dir j)) (A.erase v)) (Z (B \ nb v j) (A.erase v)) ∧ Ratio (F m (7 * p + j + 1) c 1 0) (F m (7 * p + j + 1) c 1 1) (Z (A.erase v) (B \ nb v j)) (Z (A.erase v) ((B \ nb v j).erase (v + dir j)))
  have e0 : B \ nb v 0 = B := by simp [nb]
  simp only [sdiff_nb, Nat.add_sub_cancel] at ih ⊢
  --> ih : ∀ (c j : ℕ), j < 7 → Ratio (F m (7 * p + j + 1) c 0 0) (F m (7 * p + j + 1) c 0 1) (Z (B \ nb v (j + 1)) (A.erase v)) (Z (B \ nb v j) (A.erase v)) ∧ Ratio (F m (7 * p + j + 1) c 1 0) (F m (7 * p + j + 1) c 1 1) (Z (A.erase v) (B \ nb v j)) (Z (A.erase v) (B \ nb v (j + 1)))
  --> ⊢ Ratio (odds (∏ x ∈ range 7, F m (7 * p + x + 1) b 1 0)) (odds (∏ x ∈ range 7, F m (7 * p + x + 1) b 1 1)) (Z (A.erase v) B) (Z A B) ∧ Ratio (1 - ∏ x ∈ range 7, F m (7 * p + x + 1) … 0 1) (1 - ∏ x ∈ range 7, F m (7 * p + x + 1) … 0 0) (Z B A) (Z B (A.erase v))
  constructor
  --> ⊢ Ratio (odds (∏ x ∈ range 7, F m (7 * p + x + 1) b 1 0)) (odds (∏ x ∈ range 7, F m (7 * p + x + 1) b 1 1)) (Z (A.erase v) B) (Z A B)
  · obtain ⟨x, h0, h1, h2, h3, e⟩ := ratio_prod' _ _ (fun j => Z (A.erase v) (B \ nb v j)) 7 fun j hj => (ih b j hj).2
    --> x : ℝ;  h0 : 0 ≤ ∏ j ∈ range 7, F m (7 * p + j + 1) b 1 0
    --> h1 : ∏ j ∈ range 7, F m (7 * p + j + 1) b 1 0 ≤ x;  h2 : x ≤ ∏ j ∈ range 7, F m (7 * p + j + 1) b 1 1
    --> h3 : ∏ j ∈ range 7, F m (7 * p + j + 1) b 1 1 ≤ 1
    --> e : Z (A.erase v) (B \ nb v 0) = x * Z (A.erase v) (B \ nb v 7)
    have mono {s t : ℝ} (hs : 0 ≤ s) (h : s ≤ t) : odds s ≤ odds t := by
      rw [odds, odds, div_le_div_iff₀] <;> linarith
    refine ⟨odds x, div_nonneg h0 (by linarith), mono h0 h1, mono (h0.trans h1) h2,
      div_le_one_of_le₀ (by linarith) (by linarith), ?_⟩
    --> ⊢ Z (A.erase v) B = odds x * Z A B
    have : 1 + x ≠ 0 := by linarith
    rw [e0] at e
    --> e : Z (A.erase v) B = x * Z (A.erase v) (B \ nb v 7)
    rw [Z_erase_left B hv, e, odds]
    --> ⊢ x * Z (A.erase v) (B \ nb v 7) = x / (1 + x) * (x * Z (A.erase v) (B \ nb v 7) + Z (A.erase v) (B \ nb v 7))
    field_simp
    --> ⊢ x * Z (A.erase v) (B \ nb v 7) * (1 + x) = x * Z (A.erase v) (B \ nb v 7) * (x + 1)
    ring
  --> ⊢ Ratio (1 - ∏ x ∈ range 7, F m (7 * p + x + 1) (b - 1 - ∑ j ∈ range 7, mem (7 * p + j + 1) 0 0 0 0) 0 1) (1 - ∏ x ∈ range 7, F m (7 * p + x + 1) (b - 1 - ∑ j ∈ range 7, mem (7 * p + j + 1) 0 0 0 0) 0 0) (Z B A) (Z B (A.erase v))
  · generalize b - 1 - _ = c
    --> c : ℕ
    --> ⊢ Ratio (1 - ∏ x ∈ range 7, F m (7 * p + x + 1) c 0 1) (1 - ∏ x ∈ range 7, F m (7 * p + x + 1) c 0 0) (Z B A) (Z B (A.erase v))
    obtain ⟨x, h0, h1, h2, h3, e⟩ := ratio_prod _ _ (fun j => Z (B \ nb v j) (A.erase v)) 7 fun j hj => (ih c j hj).1
    --> x : ℝ;  h0 : 0 ≤ ∏ j ∈ range 7, F m (7 * p + j + 1) c 0 0
    --> h1 : ∏ j ∈ range 7, F m (7 * p + j + 1) c 0 0 ≤ x;  h2 : x ≤ ∏ j ∈ range 7, F m (7 * p + j + 1) c 0 1
    --> h3 : ∏ j ∈ range 7, F m (7 * p + j + 1) c 0 1 ≤ 1
    --> e : Z (B \ nb v 7) (A.erase v) = x * Z (B \ nb v 0) (A.erase v)
    rw [e0] at e
    --> e : Z (B \ nb v 7) (A.erase v) = x * Z B (A.erase v)
    exact ⟨1 - x, by linarith, by linarith, by linarith, by linarith, by linarith [Z_erase_right B hv]⟩

theorem Half.agree {R S T v} (h : Half R S T v) : Agree T S v 0 R := by
  intro x y z k hk hx hy hz
  --> x y z k : ℕ;  hk : k ≤ R;  hx : x ≤ 2 * k;  hy : y ≤ 2 * k;  hz : z ≤ 2 * k
  --> ⊢ mem 0 x y z k = 0 ↔ v + rel x y z k ∉ if k % 2 = 0 then T else S
  obtain ⟨hS, hT⟩ := h (v + rel x y z k) fun i => by fin_cases i <;> simp [rel, -Matrix.add_cons] <;> omega
  --> hS : v + rel x y z k ∈ S;  hT : v + rel x y z k ∈ T ↔ key (v + rel x y z k) ≤ key v
  have : v + rel x y z k ∈ T ↔ x < k ∨ x = k ∧ (y < k ∨ y = k ∧ z ≤ k) := by
    rw [hT, key_le]
    --> ⊢ (v + rel x y z k) 0 < v 0 ∨ (v + rel x y z k) 0 = v 0 ∧ ((v + rel x y z k) 1 < v 1 ∨ (v + rel x y z k) 1 = v 1 ∧ (v + rel x y z k) 2 ≤ v 2) ↔ …
    simp [rel, -Matrix.add_cons]
    --> ⊢ x < k ∨ ↑x - ↑k = 0 ∧ (y < k ∨ ↑y - ↑k = 0 ∧ z ≤ k) ↔ x < k ∨ x = k ∧ (y < k ∨ y = k ∧ z ≤ k)
    omega
  rw [Numerics.mem]
  simp only [if_true]
  --> ⊢ (if k % 2 = 1 ∨ x < k ∨ x = k ∧ (y < k ∨ y = k ∧ z ≤ k) then 1 else 0) = 0 ↔ …
  clear hT
  grind

theorem bounds (R b : ℕ) (a : ℝ) :
    (Real.exp a ≤ 2 * F R 0 b 1 0 → Lower a) ∧ (2 * F R 0 b 1 1 ≤ Real.exp a → Upper a) := by
  refine ⟨fun ha => lower_of_cavity R ?_, fun ha => upper_of_cavity R ?_⟩ <;>
  · intro S T v h
    obtain ⟨x, -, h1, h2, -, e⟩ := (tree_sound R T S v 0 b h.agree).2
    rw [e, ← mul_assoc]
    exact mul_le_mul_of_nonneg_right (by linarith) (Z_nonneg ..)

end Base
end

section -- Codec.TrySpec
end

section -- Eng.Defs
/-! The numbers that a tensor stands for. -/
namespace Numerics
open Finset
noncomputable section

namespace en_Tensor
variable (A : en_Tensor)

def stored (r k i : ℕ) : ℝ := ∑ u ∈ range (2 * en_tiles A.layout),
  if (A.mode = 2 ∨ A.mode = u % 2) ∧ en_block A.layout u = k / 32 ∧ en_column A.layout u = i / 32
  then ((en_cell A r u (k % 32) (i % 32) : ℝ) - en_offset) / 2 ^ en_shift A.layout (u / 2) else 0

def sign (s k : ℕ) : ℝ := (-1) ^ (s * en_parity A.layout (k / 32))

def val (e k i : ℕ) : ℝ :=
  A.sign (en_position A.net e) k * A.stored (en_position A.net e / 2) k i * A.sign (en_position A.net e) i

abbrev Live (r u : ℕ) := en_head A.layout (u / 2) ≤ en_slot A.layout r / en_span ∧ en_slot A.layout r / en_span < en_groups A.layout (u / 2)

/-- The tiles that `en_row` visits. -/
def tiles (K c f : ℕ) : Finset ℕ :=
  {u ∈ range (2 * en_tiles A.layout) | en_used A.layout A.mode f u = 1 ∧ en_block A.layout u = K ∧ en_column A.layout u < c}

/-- What `fold` gets from tile `u`, for a vector with the digits `x`. -/
def raw (r k half : ℕ) (x : ℕ → ℕ) (u : ℕ) : ℕ := ∑ t ∈ range 16, en_cell A r u k (2 * t) * en_cell A r u k (2 * t + 1) +
  ∑ j ∈ range 32, (en_cell A r u k j * x (32 * en_column A.layout u + j) + en_offset * (2 * half - x (32 * en_column A.layout u + j)))

structure Ok (n : ℕ) : Prop where
  facts : Eng.Tiles.Facts
  net : A.net = n
  lt : n < 5
  layout : A.layout / 5 = n
  mode : A.mode < 3
  dot : A.dot = en_kernel A.words
  small : ∀ j, A.words j % en_lane < 2 * en_offset ∧ A.words j / en_lane < 2 * en_offset

end en_Tensor

structure en_Cert.Ok (C : en_Cert) (n : ℕ) : Prop where
  Fx : C.Fx.Ok n
  Fp : C.Fp.Ok n
  Wx : C.Wx.Ok n
  Wp : C.Wp.Ok n
  N : C.N.Ok n
  layouts : C.Fx.layout = 5 * n ∧ C.Fp.layout = 5 * n + 1 ∧ C.Wx.layout = 5 * n + 2 ∧ C.Wp.layout = 5 * n + 3 ∧ C.N.layout = 5 * n + 4
  modes : C.Fx.mode = 2 ∧ C.Fp.mode = 2 ∧ C.Wx.mode = 0 ∧ C.Wp.mode = 0 ∧ C.N.mode = 2

end
end Numerics
end

section -- Eng.Pass
/-! The integer kernel. -/
namespace Numerics.en_Tensor
open Finset

variable {A : en_Tensor} {n r K k c f half S V width s v u : ℕ} {fold x : ℕ → ℕ → ℕ → ℕ}

theorem sum_blocks {M : Type} [AddCommMonoid M] (m n : ℕ) (g : ℕ → M) :
    ∑ i ∈ range (m * n), g i = ∑ a ∈ range n, ∑ b ∈ range m, g (m * a + b) := by
  induction n with
  --> ⊢ ∑ i ∈ range (m * 0), g i = ∑ a ∈ range 0, ∑ b ∈ range m, g (m * a + b)
  | zero => rfl
  --> ih : ∑ i ∈ range (m * n), g i = ∑ a ∈ range n, ∑ b ∈ range m, g (m * a + b)
  --> ⊢ ∑ i ∈ range (m * (n + 1)), g i = ∑ a ∈ range (n + 1), ∑ b ∈ range m, g (m * a + b)
  | succ n ih => rw [Nat.mul_succ, sum_range_add, ih, sum_range_succ]

theorem parity_lt (l I : ℕ) : en_parity l I < 2 := by unfold en_parity; /-> ⊢ (if l % 5 = 4 then 0 else en_odd (l / 5) I % 2) < 2 -/ split <;> omega

theorem ok_tensor {l mode : ℕ} (h : Eng.Tiles.Facts) (hn : n < 5) (hl : l / 5 = n) (hm : mode < 3) (g : ℕ → ℕ) :
    (en_tensor n l mode g).Ok n :=
  ⟨h, rfl, hn, hl, hm, rfl, fun j => by simp only [en_tensor, en_lane, en_offset]; /-> ⊢ (g j % (2 * 2 ^ 27) + g j / 2 ^ 32 % (2 * 2 ^ 27) * 2 ^ 32) % 2 ^ 32 < 2 * 2 ^ 27 ∧ (g j % (2 * 2 ^ 27) + g j / 2 ^ 32 % (2 * 2 ^ 27) * 2 ^ 32) / 2 ^ 32 < 2 * 2 ^ 27 -/ omega⟩

theorem Ok.T (ok : A.Ok n) : (en_T A).Ok n := { ok with mode := Nat.mod_lt _ three_pos }

theorem transpose (h : A.mode < 3) (r k i : ℕ) : (en_T A).stored r k i = A.stored r i k := by
  have mem (u) (hu : u ∈ range (2 * en_tiles A.layout)) : u + 1 - 2 * (u % 2) ∈ range (2 * en_tiles A.layout) := by
    rw [mem_range] at *; /-> hu : u < 2 * en_tiles A.layout  ⊢ u + 1 - 2 * (u % 2) < 2 * en_tiles A.layout -/ omega
  have inv (u) : u + 1 - 2 * (u % 2) + 1 - 2 * ((u + 1 - 2 * (u % 2)) % 2) = u := by omega
  have e (u) : (u + 1 - 2 * (u % 2)) / 2 = u / 2 ∧ (u + 1 - 2 * (u % 2)) % 2 = 1 - u % 2 ∧ (1 - u % 2 = 0 ↔ ¬u % 2 = 0) := by omega
  refine sum_nbij' _ _ mem mem (fun u _ => inv u) (fun u _ => inv u) fun u _ => if_congr ?_ ?_ rfl
  --> u : ℕ;  x✝ : u ∈ range (2 * en_tiles (en_T A).layout)
  --> ⊢ ((en_T A).mode = 2 ∨ (en_T A).mode = u % 2) ∧ en_block (en_T A).layout u = k / 32 ∧ en_column (en_T A).layout u = i / 32 ↔ (A.mode = 2 ∨ A.mode = (u + 1 - 2 * (u % 2)) % 2) ∧ en_block A.layout (u + 1 - 2 * (u % 2)) = i / 32 ∧ en_column A.layout (u + 1 - 2 * (u % 2)) = k / 32
  · simp only [en_T, en_column, inv]; rw [(e u).2.1]; clear mem inv e; /-> ⊢ ((2 * A.mode + 1) % 3 = 2 ∨ (2 * A.mode + 1) % 3 = u % 2) ∧ en_block A.layout u = k / 32 ∧ … ↔ (A.mode = 2 ∨ A.mode = 1 - u % 2) ∧ en_block A.layout (u + 1 - 2 * (u % 2)) = i / 32 ∧ en_block A.layout u = k / 32 -/ interval_cases A.mode <;> omega
  --> u : ℕ;  x✝ : u ∈ range (2 * en_tiles (en_T A).layout)
  --> ⊢ (↑(en_cell (en_T A) r u (k % 32) (i % 32)) - ↑en_offset) / 2 ^ en_shift (en_T A).layout (u / 2) = (↑(en_cell A r (u + 1 - 2 * (u % 2)) (i % 32) (k % 32)) - ↑en_offset) / 2 ^ en_shift A.layout ((u + 1 - 2 * (u % 2)) / 2)
  · simp only [en_T, en_cell, e, ite_not]; rfl

theorem Ok.stored_T (ok : A.Ok n) (r k i : ℕ) : (en_T A).stored r k i = A.stored r i k := transpose ok.mode ..

theorem Ok.val_T (ok : A.Ok n) (e k i : ℕ) : (en_T A).val e k i = A.val e i k := by
  rw [val, ok.stored_T, mul_rotate, mul_comm (A.stored ..)]; /-> ⊢ (en_T A).sign (en_position (en_T A).net e) i * A.stored (en_position (en_T A).net e / 2) i k * (en_T A).sign (en_position (en_T A).net e) k = A.val e i k -/ rfl

theorem stored_symm (h : A.mode = 2) (r k i : ℕ) : A.stored r k i = A.stored r i k := by
  rw [← transpose (by omega)]; /-> ⊢ (en_T A).stored r i k = A.stored r i k -/ simp only [stored, en_T, h, en_cell]

theorem val_symm (h : A.mode = 2) (e k i : ℕ) : A.val e k i = A.val e i k := by
  rw [val, val, stored_symm h]; /-> ⊢ A.sign (en_position A.net e) k * A.stored (en_position A.net e / 2) i k * A.sign (en_position A.net e) i = A.sign (en_position A.net e) i * A.stored (en_position A.net e / 2) i k * A.sign (en_position A.net e) k -/ ring

theorem val_shared (h : A.layout % 5 = 4) (e : ℕ) : A.val e = A.val 0 := by
  ext; /-> ⊢ A.val e x✝¹ x✝ = A.val 0 x✝¹ x✝ -/ simp only [val, sign, stored, en_cell, en_parity, en_slot, h, if_true, mul_zero]

theorem Ok.position (ok : A.Ok n) {e : ℕ} (he : e < en_states n) :
    en_position n e < 2 * en_slots n ∧ en_state n (en_position n e) = e := (ok.facts.2.2.1 n ok.lt).1 e he

theorem Ok.state (ok : A.Ok n) (hs : s < 2 * en_slots n) (h : en_state n s < en_states n) : en_position n (en_state n s) = s :=
  ((ok.facts.2.2.1 n ok.lt).2 s hs).resolve_left h.not_ge

theorem Ok.sum_states (ok : A.Ok n) {M : Type} [AddCommMonoid M] (g : ℕ → ℕ → M) :
    ∑ e ∈ range (en_states n), g e (en_position n e) = ∑ r ∈ range (en_slots n), ∑ b ∈ range 2,
      if en_state n (2 * r + b) < en_states n then g (en_state n (2 * r + b)) (2 * r + b) else 0 := by
  rw [← sum_blocks 2 _ fun s => if en_state n s < en_states n then g (en_state n s) s else 0, ← sum_filter]
  --> ⊢ … = ∑ a ∈ range (2 * en_slots n) with en_state n a < en_states n, g (en_state n a) a
  refine sum_nbij' (en_position n) (en_state n) ?_ ?_ ?_ ?_ ?_ <;> simp +contextual [ok.position, ok.state]

theorem Ok.cell_lt (ok : A.Ok n) (r u k i : ℕ) : en_cell A r u k i < 2 * en_offset := by
  simp only [en_cell, en_digit, apply_ite (· < 2 * en_offset), ok.small, show en_offset < 2 * en_offset by decide, ite_self]

theorem Ok.layout_lt (ok : A.Ok n) : A.layout < 25 := by have := ok.layout; have := ok.lt; /-> this✝ : A.layout / 5 = n;  this : n < 5 -/ omega

theorem Ok.bounds (ok : A.Ok n) (hu : u < 2 * en_tiles A.layout) :
    en_block A.layout u < en_blocks ∧ en_column A.layout u < en_blocks ∧ en_shift A.layout (u / 2) ≤ 96 :=
  have h := (ok.facts.1 _ ok.layout_lt).2
  ⟨(h u hu).1, (h _ (by omega)).1, (h u hu).2.1⟩

theorem Ok.label (ok : A.Ok n) (hu : u < 2 * en_tiles A.layout) : letI d := en_label A.layout u
    d % 256 = en_shift A.layout (u / 2) ∧ d % 65536 / 256 = en_column A.layout u ∧ d / 65536 % 2 = u % 2 ∧
    d / 131072 % en_lane = en_base A.layout (u / 2) ∧ d / 2 ^ 49 % 4 = en_head A.layout (u / 2) ∧ d / 2 ^ 51 = en_groups A.layout (u / 2) := by
  have h := ok.bounds hu
  --> h : en_block A.layout u < en_blocks ∧ en_column A.layout u < en_blocks ∧ en_shift A.layout (u / 2) ≤ 96
  have k := ((ok.facts.1 _ ok.layout_lt).2 u hu).2.2
  --> k : en_base A.layout (u / 2) < en_lane ∧ en_head A.layout (u / 2) < 4
  simp only [en_label, en_lane, en_blocks] at h k ⊢; /-> h : en_block A.layout u < 160 ∧ en_column A.layout u < 160 ∧ en_shift A.layout (u / 2) ≤ 96;  k : en_base A.layout (u / 2) < 2 ^ 32 ∧ en_head A.layout (u / 2) < 4  ⊢ (long) -/ omega

theorem mem_tiles : u ∈ A.tiles K c f ↔
    u < 2 * en_tiles A.layout ∧ en_used A.layout A.mode f u = 1 ∧ en_block A.layout u = K ∧ en_column A.layout u < c := by
  rw [tiles, mem_filter, mem_range]

theorem Ok.sum_tiles (ok : A.Ok n) (hf : f < 3) {M : Type} [AddCommMonoid M] (g : ℕ → ℕ → M) :
    ∑ j ∈ range (en_length (9 * A.layout + 3 * A.mode + f) K c),
      g (en_which (en_start (9 * A.layout + 3 * A.mode + f) K + j)) (en_list (en_start (9 * A.layout + 3 * A.mode + f) K + j)) =
    ∑ u ∈ A.tiles K c f, g u (en_label A.layout u) := by
  obtain ⟨ranked, listed⟩ := ok.facts.2.1 _ ok.layout_lt _ ok.mode f hf
  --> ranked : ∀ u < 2 * en_tiles A.layout, en_used A.layout A.mode f u ≠ 1 ∨ en_ranked A.layout A.mode f u = 1
  --> listed : ∀ K < en_blocks, ∀ c < en_blocks + 1, ∀ j < en_count (9 * A.layout + 3 * A.mode + f) K c, en_listed A.layout A.mode f K c j = 1
  simp only [en_ranked, en_listed, one_ne_zero.ite_eq_left_iff] at ranked listed
  --> ranked : ∀ u < 2 * en_tiles A.layout, en_used A.layout A.mode f u ≠ 1 ∨ en_which (en_start (9 * A.layout + 3 * A.mode + f) (en_block A.layout u) + en_rank (9 * A.layout + 3 * A.mode + f) u) = u ∧ ∀ c < en_blocks + 1, c ≤ en_column A.layout u ∨ en_rank (9 * A.layout + 3 * A.mode + f) u < en_count (9 * A.layout + 3 * A.mode + f) (en_block A.layout u) c
  generalize 9 * A.layout + 3 * A.mode + f = w at *
  --> w : ℕ
  --> ranked : ∀ u < 2 * en_tiles A.layout, en_used A.layout A.mode f u ≠ 1 ∨ en_which (en_start w (en_block A.layout u) + en_rank w u) = u ∧ ∀ c < en_blocks + 1, c ≤ en_column A.layout u ∨ en_rank w u < en_count w (en_block A.layout u) c
  --> listed : ∀ K < en_blocks, ∀ c < en_blocks + 1, ∀ j < en_count w K c, en_which (en_start w K + j) < 2 * en_tiles A.layout ∧ en_used A.layout A.mode f (en_which (en_start w K + j)) = 1 ∧ en_block A.layout (en_which (en_start w K + j)) = K ∧ en_column A.layout (en_which (en_start w K + j)) < c ∧ en_rank w (en_which (en_start w K + j)) = j ∧ en_list (en_start w K + j) = en_label A.layout (en_which (en_start w K + j))
  --> ⊢ ∑ j ∈ range (en_length w K c), g (en_which (en_start w K + j)) (en_list (en_start w K + j)) = …
  have mem {j} : j ∈ range (en_length w K c) ↔ K < en_blocks ∧ j < en_count w K (min c en_blocks) := by
    rw [mem_range, en_length]; /-> ⊢ (j < if K < en_blocks then en_count w K (min c en_blocks) else 0) ↔ … -/ split <;> omega
  replace listed (j hj) := listed K (mem.1 hj).1 (min c en_blocks) (by omega) j (mem.1 hj).2
  --> listed : ∀ j ∈ range (en_length w K c), … ∧ … ∧ … ∧ … < min c en_blocks ∧ …
  replace ranked (u) (hu : u ∈ A.tiles K c f) : en_which (en_start w K + en_rank w u) = u ∧ en_rank w u ∈ range (en_length w K c) := by
    obtain ⟨lt, used, rfl, _⟩ := mem_tiles.1 hu
    --> lt : u < 2 * en_tiles A.layout;  used : en_used A.layout A.mode f u = 1
    --> right✝ : en_column A.layout u < c
    --> mem : ∀ {j : ℕ}, j ∈ range (en_length w (en_block A.layout u) c) ↔ en_block A.layout u < en_blocks ∧ j < en_count w (en_block A.layout u) (min c en_blocks)
    --> hu : u ∈ A.tiles (en_block A.layout u) c f
    --> ⊢ en_which (en_start w (en_block A.layout u) + en_rank w u) = u ∧ en_rank w u ∈ range (en_length w (en_block A.layout u) c)
    obtain ⟨h, H⟩ := (ranked u lt).neg_resolve_left used
    --> h : en_which (en_start w (en_block A.layout u) + en_rank w u) = u
    --> H : ∀ c < en_blocks + 1, c ≤ en_column A.layout u ∨ en_rank w u < en_count w (en_block A.layout u) c
    have := ok.bounds lt
    --> this : en_block A.layout u < en_blocks ∧ en_column A.layout u < en_blocks ∧ en_shift A.layout (u / 2) ≤ 96
    exact ⟨h, mem.2 ⟨this.1, (H _ (by omega)).resolve_left (by omega)⟩⟩
  refine sum_nbij' (fun j => en_which (en_start w K + j)) (en_rank w) (fun j hj => ?_) (fun u hu => (ranked u hu).2)
    (fun j hj => (listed j hj).2.2.2.2.1) (fun u hu => (ranked u hu).1) fun j hj => congrArg _ (listed j hj).2.2.2.2.2
  --> j : ℕ;  hj : j ∈ range (en_length w K c)  ⊢ en_which (en_start w K + j) ∈ A.tiles K c f
  have := listed j hj
  --> this : en_which (en_start w K + j) < 2 * en_tiles A.layout ∧ en_used A.layout A.mode f (en_which (en_start w K + j)) = 1 ∧ en_block A.layout (en_which (en_start w K + j)) = K ∧ en_column A.layout (en_which (en_start w K + j)) < min c en_blocks ∧ en_rank w (en_which (en_start w K + j)) = j ∧ en_list (en_start w K + j) = en_label A.layout (en_which (en_start w K + j))
  rw [mem_tiles]; /-> ⊢ en_which (en_start w K + j) < 2 * en_tiles A.layout ∧ en_used A.layout A.mode f (en_which (en_start w K + j)) = 1 ∧ en_block A.layout (en_which (en_start w K + j)) = K ∧ en_column A.layout (en_which (en_start w K + j)) < c -/ omega

theorem Ok.card_tiles (ok : A.Ok n) (hf : f < 3) : #(A.tiles K c f) = en_length (9 * A.layout + 3 * A.mode + f) K c := by
  simpa using (ok.sum_tiles hf fun _ _ => (1 : ℕ)).symm

theorem Ok.entry_eq (ok : A.Ok n) : en_entry A = A.val := by
  ext e k i
  --> e k i : ℕ  ⊢ en_entry A e k i = A.val e k i
  unfold en_entry; extract_lets w s term
  --> w s : ℕ;  term : ℕ → ℝ
  --> ⊢ (-1) ^ (s * (en_parity A.layout (k / 32) + en_parity A.layout (i / 32))) * ∑ j ∈ range (en_length w (k / 32) (i / 32 + 1)), term (en_which (en_start w (k / 32) + j)) = A.val e k i
  rw [ok.sum_tiles (by omega) fun u _ => term u, val, mul_right_comm, mul_add, pow_add, tiles, sum_filter]
  --> ⊢ ((-1) ^ (s * en_parity A.layout (k / 32)) * (-1) ^ (s * en_parity A.layout (i / 32)) * ∑ a ∈ range (2 * en_tiles A.layout), if en_used A.layout A.mode 2 a = 1 ∧ en_block A.layout a = k / 32 ∧ en_column A.layout a < i / 32 + 1 then term a else 0) = A.sign (en_position A.net e) k * A.sign (en_position A.net e) i * A.stored (en_position A.net e / 2) k i
  refine congrArg _ (sum_congr rfl fun u _ => ?_)
  --> u : ℕ;  x✝ : u ∈ range (2 * en_tiles A.layout)
  --> ⊢ (if en_used A.layout A.mode 2 u = 1 ∧ en_block A.layout u = k / 32 ∧ en_column A.layout u < i / 32 + 1 then term u else 0) = if (A.mode = 2 ∨ A.mode = u % 2) ∧ en_block A.layout u = k / 32 ∧ en_column A.layout u = i / 32 then (↑(en_cell A (en_position A.net e / 2) u (k % 32) (i % 32)) - ↑en_offset) / 2 ^ en_shift A.layout (u / 2) else 0
  rw [← ite_and]
  --> ⊢ (if (en_used A.layout A.mode 2 u = 1 ∧ …) ∧ en_column A.layout u = i / 32 then (↑(en_cell A (s / 2) u (k % 32) (i % 32)) - ↑en_offset) * 0.5 ^ en_shift A.layout (u / 2) else 0) = …
  refine if_congr ?_ (by rw [div_eq_mul_inv, ← inv_pow]; norm_num only; rfl) rfl
  --> ⊢ (en_used A.layout A.mode 2 u = 1 ∧ en_block A.layout u = k / 32 ∧ en_column A.layout u < i / 32 + 1) ∧ en_column A.layout u = i / 32 ↔ (A.mode = 2 ∨ A.mode = u % 2) ∧ en_block A.layout u = k / 32 ∧ en_column A.layout u = i / 32
  rw [en_used, one_ne_zero.ite_eq_left_iff]; /-> ⊢ (((A.mode = 2 ∨ A.mode = u % 2) ∧ (2 = 2 ∨ 2 = en_parity A.layout (en_column A.layout u))) ∧ …) ∧ en_column A.layout u = i / 32 ↔ … -/ omega

theorem Ok.line_eq (ok : A.Ok n) {d : ℕ} {X y : ℕ → ℕ} (hd : d / 131072 % en_lane = en_base A.layout (u / 2) ∧ d / 65536 % 2 = u % 2)
    (live : A.Live r u) (hy : ∀ j < 32, y j ≤ 2 ^ 31) (hX : ∀ t < 16, X t = y (2 * t + 1) + y (2 * t) * en_lane) :
    en_line A.words d (en_slot A.layout r) k X =
      ∑ t ∈ range 16, (en_cell A r u k (2 * t) + y (2 * t + 1)) * (en_cell A r u k (2 * t + 1) + y (2 * t)) := by
  have e (t) : 2 * t % 2 = 0 ∧ (2 * t + 1) % 2 ≠ 0 ∧ 2 * t / 2 = t ∧ (2 * t + 1) / 2 = t ∧
    2 * t / 4 = t / 2 ∧ (2 * t + 1) / 4 = t / 2 ∧ 2 * t % 4 = t % 2 * 2 ∧ (2 * t + 1) % 4 = t % 2 * 2 + 1 := by omega
  have lanes (j t) (ht : t ∈ range 16) : (A.words j + X t) % en_lane = A.words j % en_lane + y (2 * t + 1) ∧
      (A.words j + X t) / en_lane = A.words j / en_lane + y (2 * t) ∧ (A.words j + X t / en_lane) % en_lane = A.words j % en_lane + y (2 * t) ∧
      (A.words j / en_lane + X t) % en_lane = A.words j / en_lane + y (2 * t + 1) := by
    rw [mem_range] at ht
    --> ht : t < 16
    have := hy (2 * t) (by omega); have := hy (2 * t + 1) (by omega); have := ok.small j
    --> this✝¹ : y (2 * t) ≤ 2 ^ 31;  this✝ : y (2 * t + 1) ≤ 2 ^ 31
    --> this : A.words j % en_lane < 2 * en_offset ∧ A.words j / en_lane < 2 * en_offset
    simp only [hX t ht, en_lane, en_offset] at this ⊢; omega
  have swap (a b : ℕ) : a + k / 2 * 4 + b = a + b + 4 * (k / 2) := by omega
  rw [en_line, hd.1, hd.2]
  split_ifs with hu hk <;> refine sum_congr rfl fun t ht => ?_
  --> hu : u % 2 = 0;  t : ℕ;  ht : t ∈ range 16
  --> ⊢ (A.words (en_base A.layout (u / 2) + en_slot A.layout r + (k / 4 * en_page + k % 4) + 4 * t) + X t) % en_lane * ((A.words (en_base A.layout (u / 2) + en_slot A.layout r + (k / 4 * en_page + k % 4) + 4 * t) + X t) / en_lane) = …
  · simp only [en_cell, if_pos live, en_digit, hu, if_true, if_false, e t, lanes _ t ht]
  --> hu : ¬u % 2 = 0;  hk : k % 2 = 0;  t : ℕ;  ht : t ∈ range 16
  --> ⊢ (A.words (en_base A.layout (u / 2) + en_slot A.layout r + k / 2 * 4 + (t / 2 * en_page + t % 2 * 2)) + X t) % en_lane * ((A.words (en_base A.layout (u / 2) + en_slot A.layout r + k / 2 * 4 + (t / 2 * en_page + t % 2 * 2 + 1)) + X t / en_lane) % en_lane) = …
  all_goals simp only [en_cell, if_pos live, en_digit, hu, hk, if_true, if_false, e t, lanes _ t ht, swap]; simp only [add_assoc]

theorem Ok.raw_eq (ok : A.Ok n) {d : ℕ} {X y : ℕ → ℕ} (hu : u < 2 * en_tiles A.layout) (hd : d / 65536 = en_label A.layout u / 65536)
    (live : A.Live r u) (hh : half ≤ 2 ^ 30) (hy : ∀ j < 32, y (32 * en_column A.layout u + j) ≤ 2 * half)
    (hX : ∀ t < 16, X t = y (32 * en_column A.layout u + (2 * t + 1)) + y (32 * en_column A.layout u + 2 * t) * en_lane) :
    en_line A.words d (en_slot A.layout r) k X + 64 * en_offset * half - ∑ t ∈ range 16, en_excess (X t) = A.raw r k half y u := by
  obtain ⟨-, -, flip, base, -⟩ := ok.label hu
  --> flip : en_label A.layout u / 65536 % 2 = u % 2
  --> base : en_label A.layout u / 131072 % en_lane = en_base A.layout (u / 2)
  refine Nat.sub_eq_of_eq_add ?_
  --> ⊢ … = A.raw r k half y u + ∑ t ∈ range 16, en_excess (X t)
  rw [ok.line_eq (y := fun j => y (_ + j)) ⟨base ▸ congrArg (· % _) (by omega), hd ▸ flip⟩ live (fun j hj => (hy j hj).trans (by omega)) hX, raw,
    sum_blocks 2 16, show 64 * en_offset * half = ∑ t ∈ range 16, 4 * en_offset * half by simp [← mul_assoc]]
  simp only [← sum_add_distrib]
  refine sum_congr rfl fun t ht => ?_
  --> t : ℕ;  ht : t ∈ range 16
  --> ⊢ (en_cell A r u k (2 * t) + y (32 * en_column A.layout u + (2 * t + 1))) * (en_cell A r u k (2 * t + 1) + y (32 * en_column A.layout u + 2 * t)) + 4 * en_offset * half = en_cell A r u k (2 * t) * en_cell A r u k (2 * t + 1) + ∑ b ∈ range 2, (en_cell A r u k (2 * t + b) * y (32 * en_column A.layout u + (2 * t + b)) + en_offset * (2 * half - y (32 * en_column A.layout u + (2 * t + b)))) + en_excess (X t)
  rw [mem_range] at ht
  --> ht : t < 16
  clear flip base hd
  have h0 := hy (2 * t) (by omega); have h1 := hy (2 * t + 1) (by omega)
  --> h0 : y (32 * en_column A.layout u + 2 * t) ≤ 2 * half
  --> h1 : y (32 * en_column A.layout u + (2 * t + 1)) ≤ 2 * half
  simp only [hX t ht, sum_range_succ, sum_range_zero, add_zero, en_excess, en_lane]
  generalize y (_ + 2 * t) = a, y (_ + (2 * t + 1)) = b at *
  --> a b : ℕ;  h0 : a ≤ 2 * half;  h1 : b ≤ 2 * half
  --> ⊢ (en_cell A r u k (2 * t) + b) * (en_cell A r u k (2 * t + 1) + a) + 4 * en_offset * half = … + (0 + (en_cell A r u k (2 * t) * a + en_offset * (2 * half - a)) + (en_cell A r u k (2 * t + 1) * b + en_offset * (2 * half - b))) + ((b + a * 2 ^ 32) % 4294967296 * ((b + a * 2 ^ 32) / 4294967296) + en_offset * ((b + a * 2 ^ 32) % 4294967296 + (b + a * 2 ^ 32) / 4294967296))
  rw [show (b + a * 2 ^ 32) % 4294967296 = b by omega, show (b + a * 2 ^ 32) / 4294967296 = a by omega]
  --> ⊢ … = … + (b * a + en_offset * (b + a))
  zify [h0, h1]; /-> ⊢ (↑(en_cell A r u k (2 * t)) + ↑b) * (↑(en_cell A r u k (2 * t + 1)) + ↑a) + 4 * ↑en_offset * ↑half = ↑(en_cell A r u k (2 * t)) * ↑(en_cell A r u k (2 * t + 1)) + (0 + (↑(en_cell A r u k (2 * t)) * ↑a + ↑en_offset * (2 * ↑half - ↑a)) + (↑(en_cell A r u k (2 * t + 1)) * ↑b + ↑en_offset * (2 * ↑half - ↑b))) + (↑b * ↑a + ↑en_offset * (↑b + ↑a)) -/ ring

theorem raw_absent {y : ℕ → ℕ} (h : ¬A.Live r u) (hy : ∀ j < 32, y (32 * en_column A.layout u + j) ≤ 2 * half) :
    A.raw r k half y u = 16 * en_offset * en_offset + 64 * en_offset * half := by
  simp +contextual only [raw, en_cell, if_neg h, ← mul_add, Nat.add_sub_cancel' (hy _ (mem_range.1 _))]
  --> ⊢ ∑ x ∈ range 16, en_offset * en_offset + ∑ x ∈ range 32, en_offset * (2 * half) = …
  simp; /-> ⊢ 16 * (en_offset * en_offset) + 32 * (en_offset * (2 * half)) = … -/ ring

theorem Ok.row_of (ok : A.Ok n) (hk : k < 32) (hf : f < 3) (hh : half ≤ 2 ^ 30) {X : en_Vectors} {y : ℕ → ℕ} (hy : ∀ i < 32 * c, y i ≤ 2 * half)
    (hX : ∀ t < 16 * c, X.words (16 * ((s * X.count + v) * X.width) + t) = y (2 * t + 1) + y (2 * t) * en_lane)
    (hE : ∀ b, X.excess b = ∑ t ∈ range 16, en_excess (X.words (16 * b + t))) : en_row A r K k c f half fold X s v =
      ∑ u ∈ A.tiles K c f, fold (en_column A.layout u) (en_shift A.layout (u / 2)) (A.raw r k half y u) := by
  refine (ok.sum_tiles hf fun _ => en_term A _ k _ fold _ _ _).trans (sum_congr rfl fun u hu => ?_)
  --> u : ℕ;  hu : u ∈ A.tiles K c f
  --> ⊢ en_term A (en_slot A.layout r) k (64 * en_offset * half) fold X.words X.excess ((s * X.count + v) * X.width) (en_label A.layout u) = …
  obtain ⟨hu, -, -, hc⟩ := mem_tiles.1 hu
  --> hu : u < 2 * en_tiles A.layout;  hc : en_column A.layout u < c
  replace hy (j) (hj : j < 32) := hy (32 * en_column A.layout u + j) (by omega)
  --> hy : ∀ j < 32, y (32 * en_column A.layout u + j) ≤ 2 * half
  simp only [en_term, ok.label hu, ok.dot, en_kernel, Nat.div_one, Nat.mod_eq_of_lt hk, hE]
  split
  swap; /-> h✝ : ¬(en_head A.layout (u / 2) ≤ en_slot A.layout r / en_span ∧ en_slot A.layout r / en_span < en_groups A.layout (u / 2))  ⊢ fold (en_column A.layout u) (en_shift A.layout (u / 2)) (16 * en_offset * en_offset + 64 * en_offset * half) = … -/ rw [raw_absent ‹_› hy]
  --> h✝ : en_head A.layout (u / 2) ≤ en_slot A.layout r / en_span ∧ en_slot A.layout r / en_span < en_groups A.layout (u / 2)
  --> ⊢ (long)
  refine congrArg _ (.trans (congrArg _ (sum_congr rfl fun t ht => ?_)) (ok.raw_eq hu rfl ‹_› hh hy fun t ht =>
    .trans ?_ ((hX (16 * en_column A.layout u + t) (by omega)).trans (by ring_nf))))
  --> t : ℕ;  ht : t ∈ range 16  ⊢ (long)
  · rw [mem_range] at ht; /-> ht : t < 16  ⊢ (long) -/ interval_cases t <;> rfl
  --> t : ℕ;  ht : t < 16  ⊢ (long)
  · rw [← add_assoc, ← mul_add]; interval_cases t <;> rfl

theorem Ok.row_eq (ok : A.Ok n) (hk : k < 32) (hf : f < 3) (hh : half ≤ 2 ^ 30) (hv : v < V) (hc : c ≤ width)
    (hx : ∀ i < 32 * c, x s v i ≤ 2 * half) : en_row A r K k c f half fold (en_pack S V width x) s v =
      ∑ u ∈ A.tiles K c f, fold (en_column A.layout u) (en_shift A.layout (u / 2)) (A.raw r k half (x s v) u) := by
  refine ok.row_of hk hf hh hx (fun t ht => ?_) fun _ => rfl
  --> t : ℕ;  ht : t < 16 * c
  --> ⊢ (en_pack S V width x).words (16 * ((s * (en_pack S V width x).count + v) * (en_pack S V width x).width) + t) = x s v (2 * t + 1) + x s v (2 * t) * en_lane
  have e {a m b : ℕ} (h : b < m) : (a * m + b) / m = a ∧ (a * m + b) % m = b := (Nat.div_mod_unique (by omega)).2 ⟨by ring, h⟩
  simp only [en_pack, mul_left_comm 16, e hv, e (show t < 16 * width by omega)]

theorem Ok.zero_eq (ok : A.Ok n) (hk : k < 32) (hf : f < 3) (hh : half ≤ 2 ^ 30) : en_zero A r K k c f half fold =
    ∑ u ∈ A.tiles K c f, fold (en_column A.layout u) (en_shift A.layout (u / 2)) (A.raw r k half (fun _ => half) u) :=
  ok.row_of hk hf hh (by omega) (fun _ _ => rfl) (by simp)

theorem sum_cells (A : en_Tensor) (hk : k < 32) (y : ℕ → ℝ) :
    ∑ u ∈ A.tiles K c f, ∑ j ∈ range 32, (en_cell A r u k j - en_offset) / 2 ^ en_shift A.layout (u / 2) * y (32 * en_column A.layout u + j) =
    ∑ i ∈ range (32 * c), if f = 2 ∨ f = en_parity A.layout (i / 32) then A.stored r (32 * K + k) i * y i else 0 := by
  have e (a b : ℕ) (h : b ∈ range 32) : (32 * a + b) / 32 = a ∧ (32 * a + b) % 32 = b := by rw [mem_range] at h; /-> h : b < 32 -/ omega
  simp only [← mul_ite_zero]
  --> ⊢ … = ∑ x ∈ range (32 * c), A.stored r (32 * K + k) x * if f = 2 ∨ f = en_parity A.layout (x / 32) then y x else 0
  simp only [stored, sum_mul, tiles, sum_filter, e K k (mem_range.2 hk)]
  rw [sum_comm]
  refine sum_congr rfl fun u _ => ?_
  --> u : ℕ;  x✝ : u ∈ range (2 * en_tiles A.layout)
  --> ⊢ (if en_used A.layout A.mode f u = 1 ∧ en_block A.layout u = K ∧ en_column A.layout u < c then … else 0) = ∑ x ∈ range (32 * c), (if (A.mode = 2 ∨ A.mode = u % 2) ∧ en_block A.layout u = K ∧ en_column A.layout u = x / 32 then (↑(en_cell A r u k (x % 32)) - ↑en_offset) / 2 ^ en_shift A.layout (u / 2) else 0) * …
  simp +contextual only [sum_blocks, e, ite_zero_mul_ite_zero, sum_ite_irrel, sum_const_zero, en_used, one_ne_zero.ite_eq_left_iff]
  --> ⊢ (if ((A.mode = 2 ∨ A.mode = u % 2) ∧ (f = 2 ∨ f = en_parity A.layout (en_column A.layout u))) ∧ … then … else 0) = ∑ x ∈ range c, if ((A.mode = 2 ∨ A.mode = u % 2) ∧ en_block A.layout u = K ∧ en_column A.layout u = x) ∧ (f = 2 ∨ f = en_parity A.layout x) then ∑ x_1 ∈ range 32, (↑(en_cell A r u k x_1) - ↑en_offset) / 2 ^ en_shift A.layout (u / 2) * y (32 * x + x_1) else 0
  split
  swap; /-> h✝ : ¬(((A.mode = 2 ∨ A.mode = u % 2) ∧ (f = 2 ∨ f = en_parity A.layout (en_column A.layout u))) ∧ en_block A.layout u = K ∧ en_column A.layout u < c)  ⊢ 0 = ∑ x ∈ range c, if ((A.mode = 2 ∨ A.mode = u % 2) ∧ en_block A.layout u = K ∧ en_column A.layout u = x) ∧ (f = 2 ∨ f = en_parity A.layout x) then ∑ x_1 ∈ range 32, (↑(en_cell A r u k x_1) - ↑en_offset) / 2 ^ en_shift A.layout (u / 2) * y (32 * x + x_1) else 0 -/ exact (sum_eq_zero fun I hI => if_neg (by grind)).symm
  --> h✝ : ((A.mode = 2 ∨ A.mode = u % 2) ∧ (f = 2 ∨ f = en_parity A.layout (en_column A.layout u))) ∧ en_block A.layout u = K ∧ en_column A.layout u < c
  --> ⊢ ∑ j ∈ range 32, (↑(en_cell A r u k j) - ↑en_offset) / 2 ^ en_shift A.layout (u / 2) * y (32 * en_column A.layout u + j) = ∑ x ∈ range c, if ((A.mode = 2 ∨ A.mode = u % 2) ∧ en_block A.layout u = K ∧ en_column A.layout u = x) ∧ (f = 2 ∨ f = en_parity A.layout x) then ∑ x_1 ∈ range 32, (↑(en_cell A r u k x_1) - ↑en_offset) / 2 ^ en_shift A.layout (u / 2) * y (32 * x + x_1) else 0
  rw [sum_eq_single_of_mem (en_column A.layout u) (by grind) fun I _ hI => if_neg (by grind), if_pos (by grind)]

theorem sum_raw (A : en_Tensor) {x : ℕ → ℕ} (hk : k < 32) (hx : ∀ i < 32 * c, x i ≤ 2 * half) (g : ℕ → ℝ) :
    ∑ u ∈ A.tiles K c f, g (en_column A.layout u) *
      (((A.raw r k half x u : ℝ) - A.raw r k half (fun _ => half) u) / 2 ^ en_shift A.layout (u / 2)) =
    ∑ i ∈ range (32 * c), if f = 2 ∨ f = en_parity A.layout (i / 32) then A.stored r (32 * K + k) i * (g (i / 32) * (x i - half)) else 0 := by
  simp only [← A.sum_cells hk, raw, Nat.cast_add, add_sub_add_left_eq_sub, Nat.cast_sum, ← sum_sub_distrib, sum_div, mul_sum]
  refine sum_congr rfl fun u hu => sum_congr rfl fun j hj => ?_
  --> u : ℕ;  hu : u ∈ A.tiles K c f;  j : ℕ;  hj : j ∈ range 32
  --> ⊢ g (en_column A.layout u) * ((↑(en_cell A r u k j * x (32 * en_column A.layout u + j)) + ↑(en_offset * (2 * half - x (32 * en_column A.layout u + j))) - (↑(en_cell A r u k j * half) + ↑(en_offset * (2 * half - half)))) / 2 ^ en_shift A.layout (u / 2)) = (↑(en_cell A r u k j) - ↑en_offset) / 2 ^ en_shift A.layout (u / 2) * (g ((32 * en_column A.layout u + j) / 32) * (↑(x (32 * en_column A.layout u + j)) - ↑half))
  have := (mem_tiles.1 hu).2.2.2
  --> this : en_column A.layout u < c
  rw [mem_range] at hj
  --> hj : j < 32
  push_cast [hx (32 * en_column A.layout u + j) (by omega), show ∀ I, (32 * I + j) / 32 = I by omega, show half ≤ 2 * half by omega]; /-> ⊢ g (en_column A.layout u) * ((↑(en_cell A r u k j) * … + ↑en_offset * (2 * ↑half - ↑(x (32 * en_column A.layout u + j))) - (↑(en_cell A r u k j) * ↑half + ↑en_offset * (2 * ↑half - ↑half))) / 2 ^ en_shift A.layout (u / 2)) = (↑(en_cell A r u k j) - ↑en_offset) / 2 ^ en_shift A.layout (u / 2) * (g (en_column A.layout u) * (↑(x (32 * en_column A.layout u + j)) - ↑half)) -/ ring

end Numerics.en_Tensor
end

section -- Eng.Sorted
namespace Numerics
open Finset

theorem sorted_spec {lists stride most count groups item L l g} (e : L = du_sorted lists stride most count groups item) (ok : L.ok = 1) (hl : l < lists) (hg : g < most)
    (F : ℕ → ℕ) : ∑ j ∈ range (L.live l g), F (L.plan (l * L.stride + L.first l g + j)) = ∑ j ∈ range (count l), du_alive (groups l j) g * F (item l j) := by
  unfold du_sorted at e
  extract_lets span key rank plan first live placed at e
  --> span key rank : ℕ → ℕ → ℕ;  plan : ℕ → ℕ;  first live placed : ℕ → ℕ → ℕ
  --> e : L = { ok := ok✝, stride := stride, plan := plan, first := first, live := live }
  clear_value rank plan first
  subst e
  --> ok : { ok := ok✝, stride := stride, plan := plan, first := first, live := live }.ok = 1
  --> ⊢ ∑ j ∈ range ({ ok := ok✝, stride := stride, plan := plan, first := first, live := live }.live l g), F ({ ok := ok✝, stride := stride, plan := plan, first := first, live := live }.plan (l * { ok := ok✝, stride := stride, plan := plan, first := first, live := live }.stride + { ok := ok✝, stride := stride, plan := plan, first := first, live := live }.first l g + j)) = …
  replace ok (j hj) := one_ne_zero.ite_eq_left_iff.1 (one_ne_zero.ite_eq_left_iff.1 ok l hl j hj)
  --> ok : ∀ j < count l, plan (l * stride + rank l j) = item l j ∧ (∀ k < count l, k = j ∨ rank l k ≠ rank l j) ∧ ∀ g < most, du_alive (span l j) g = 0 ∨ first l g ≤ rank l j ∧ rank l j < first l g + live l g
  let S := {j ∈ range (count l) | du_alive (groups l j) g ≠ 0}
  have sum (F : ℕ → ℕ) : ∑ j ∈ range (count l), du_alive (groups l j) g * F j = ∑ j ∈ S, F j := by simp [S, sum_filter, du_alive]
  have mem {j} (hj : j ∈ S) := (mem_filter.1 hj).imp_left mem_range.1
  --> mem : ∀ {j : ℕ}, j ∈ S → j < count l ∧ du_alive (groups l j) g ≠ 0
  have inj : Set.InjOn (rank l) S := fun j hj k hk => ((ok k (mem hk).1).2.1 j (mem hj).1).neg_resolve_right
  have : S.image (rank l) = Ico (first l g) (first l g + live l g) := eq_of_subset_of_card_le
    (image_subset_iff.2 fun j hj => mem_Ico.2 (((ok j (mem hj).1).2.2 g hg).resolve_left (by simp [span, mem hj])))
    (by rw [card_image_of_injOn inj, card_eq_sum_ones S, ← sum, Nat.card_Ico, Nat.add_sub_cancel_left]; /-> ⊢ live l g ≤ ∑ j ∈ range (count l), du_alive (groups l j) g * 1 -/ exact sum_le_sum fun _ h => by simp [span, mem_range.1 h])
  rw [sum, ← sum_congr rfl fun j hj => congrArg F (ok j (mem hj).1).1, ← sum_image (f := fun j => F (plan (l * stride + j))) inj, this, sum_Ico_eq_sum_range]
  --> ⊢ … = ∑ k ∈ range (first l g + live l g - first l g), F (plan (l * stride + (first l g + k)))
  simp only [add_assoc, Nat.add_sub_cancel_left]

theorem sum_seven {N m} (F : ℕ → ℕ) : ∑ k ∈ range ((N + 6) / 7), ∑ j ∈ range 7, (if j < N - 7 * k then F (m + 7 * k + j) else 0) = ∑ j ∈ range N, F (m + j) := by
  simp only [lt_tsub_iff_left, add_assoc, ← en_Tensor.sum_blocks 7 _ fun j => if j < N then F (m + j) else 0]
  --> ⊢ (∑ i ∈ range (7 * ((N + 6) / 7)), if i < N then F (m + i) else 0) = ∑ j ∈ range N, F (m + j)
  simp only [← mem_range, sum_ite_mem, range_inter_range, show min (7 * ((N + 6) / 7)) N = N by omega]

-- Left out here: 58 repetitive declarations (instAddLeftMonoReal_lang, instAddRightMonoReal_lang, instAddLeftStrictMonoReal_lang, …, instAddMonoidWithOneNNRat_lang).
end Numerics

open Mathlib.Tactic.GCongr in
/-- For the rest of the section, skip the slowest instance searches of `gcongr`, `grw`, `positivity` and `linarith`. -/
elab "fast_order" : command => do
  Lean.Elab.Command.elabCommand (← `(open scoped $(Lean.mkIdent `Fast)))
  Lean.modifyEnv fun env => gcongrExt.modifyState env fun m => m.map fun _ => List.filter fun l =>
    l.declName ∉ [``mul_le_mul', ``mul_le_mul_left, ``mul_le_mul_right, ``mul_lt_mul_left, ``mul_lt_mul_right, ``mul_lt_mul_of_lt_of_lt,
      ``pow_le_pow_left', ``pow_le_pow_right', ``pow_lt_pow_left', ``pow_lt_pow_right', ``pow_le_pow,
      ``div_le_div_left', ``div_le_div_right', ``div_le_div'', ``div_lt_div_left', ``div_lt_div_right', ``div_lt_div'']
end

section -- Duo.Word
/-! Fixed-point words. -/
namespace Duo
open Finset Numerics
fast_order
set_option maxHeartbeats 200000

noncomputable def dec (X : ℕ) : ℝ := (min X du_max : ℕ) / 2 ^ 59 - 1

/-- The word `X` is within `ε` last places of `x`. -/
def Rep (X : ℕ) (x ε : ℝ) : Prop := |dec X - x| ≤ ε / 2 ^ 59

variable {X Y p q g : ℕ} {x y c ε η : ℝ}

theorem cast_max : (du_max : ℝ) = 2 ^ 60 := by norm_num [du_max]
theorem cast_one : (du_one : ℝ) = 2 ^ 59 := by norm_num [du_one]
theorem dec_of_le (h : X ≤ du_max) : dec X = X / 2 ^ 59 - 1 := by rw [dec, min_eq_left h]
@[simp] theorem one_le_max : du_one ≤ du_max := by decide
@[simp] theorem dec_one : dec du_one = 0 := by simp [dec_of_le, cast_one]

theorem abs_dec (X : ℕ) : |dec X| ≤ 1 :=
  abs_le.2 ⟨by grw [dec, ← Nat.zero_le (min ..)]; simp, by grw [dec, min_le_right, cast_max]; /-> ⊢ 2 ^ 60 / 2 ^ 59 - 1 ≤ 1 -/ norm_num⟩

theorem abs_dec_mul (X Y : ℕ) : |dec X * dec Y| ≤ 1 := by grw [abs_mul, abs_dec, abs_dec, one_mul]

theorem of_not_fail {P : Prop} [Decidable P] (h : (if P then X else du_fail) ≤ du_max) : P := by
  by_contra n
  --> n : ¬P  ⊢ False
  rw [if_neg n] at h
  --> h : du_fail ≤ du_max
  exact absurd h (by decide)

theorem cast_tsub (a b : ℕ) : ((a - b : ℕ) : ℝ) = max (a - b : ℝ) 0 := by
  obtain h | h := le_total a b <;> simp [h]

theorem cast_tsub_sub (a b : ℕ) : ((a - b : ℕ) : ℝ) - (b - a : ℕ) = a - b := by
  obtain h | h := le_total a b <;> simp [h]

theorem cast_floor (a b : ℕ) : ((a / b : ℕ) : ℝ) ≤ a / b ∧ (a / b : ℝ) ≤ (a / b : ℕ) + 1 :=
  ⟨Nat.cast_div_le, by simpa [Nat.floor_div_eq_div] using (Nat.lt_floor_add_one (a / b : ℝ)).le⟩

theorem Rep.refl (X : ℕ) : Rep X (dec X) 0 := by simp [Rep]

theorem Rep.mono (h : Rep X x ε) (e : x = y) (le : ε ≤ η) : Rep X y η := by grw [Rep, ← e, ← le]; /-> ⊢ |dec X - x| ≤ ε / 2 ^ 59 -/ exact h

theorem Rep.trans (h : Rep X x ε) (e : |x - y| ≤ η / 2 ^ 59) : Rep X y (η + ε) := by
  grw [Rep, abs_sub_le _ x, e, show |_| ≤ _ from h]; /-> ⊢ ε / 2 ^ 59 + η / 2 ^ 59 ≤ (η + ε) / 2 ^ 59 -/ linarith

theorem Rep.sub (hx : |x| ≤ 1) (h : |p - q - 2 ^ 59 * (x + 1)| ≤ ε) : Rep (p - q) x ε := by
  simp only [Rep, dec, Nat.cast_min, cast_tsub, cast_max, abs_le] at *
  --> hx : -1 ≤ x ∧ x ≤ 1;  h : -ε ≤ ↑p - ↑q - 2 ^ 59 * (x + 1) ∧ ↑p - ↑q - 2 ^ 59 * (x + 1) ≤ ε
  --> ⊢ -(ε / 2 ^ 59) ≤ min (max (↑p - ↑q) 0) (2 ^ 60) / 2 ^ 59 - 1 - x ∧ min (max (↑p - ↑q) 0) (2 ^ 60) / 2 ^ 59 - 1 - x ≤ ε / 2 ^ 59
  rw [min_def, max_def]
  --> ⊢ -(ε / 2 ^ 59) ≤ (if (if ↑p - ↑q ≤ 0 then 0 else ↑p - ↑q) ≤ 2 ^ 60 then if ↑p - ↑q ≤ 0 then 0 else ↑p - ↑q else 2 ^ 60) / 2 ^ 59 - 1 - x ∧ (if (if ↑p - ↑q ≤ 0 then 0 else ↑p - ↑q) ≤ 2 ^ 60 then if ↑p - ↑q ≤ 0 then 0 else ↑p - ↑q else 2 ^ 60) / 2 ^ 59 - 1 - x ≤ ε / 2 ^ 59
  split_ifs <;> constructor <;> linarith

theorem Rep.enc (h : du_enc x ≤ du_max) : Rep (du_enc x) x 1 := by
  have k := of_not_fail h
  --> k : |x| ≤ 1 ∧ |↑(du_floor (↑du_one * (x + 1))) - ↑du_one * (x + 1)| ≤ 1
  rw [du_enc, if_pos k]
  --> ⊢ Rep (du_floor (↑du_one * (x + 1))) x 1
  exact Rep.sub (p := du_floor _) (q := 0) k.1 (by simpa [cast_one] using k.2)

theorem Rep.flip (h : Rep X x ε) (s : ℕ) : Rep (du_flip s X) ((-1) ^ s * x) ε := by
  have : dec (du_max - X) = -dec X := by
    rw [dec_of_le (Nat.sub_le ..), ← tsub_min (b := X), Nat.cast_sub (min_le_left ..), min_comm, cast_max, dec]; /-> ⊢ (2 ^ 60 - ↑(min X du_max)) / 2 ^ 59 - 1 = -(↑(min X du_max) / 2 ^ 59 - 1) -/ ring
  rw [du_flip, neg_one_pow_eq_pow_mod_two]
  --> ⊢ Rep (if s % 2 = 0 then X else du_max - X) ((-1) ^ (s % 2) * x) ε
  obtain e | e := s.mod_two_eq_zero_or_one <;> simpa [e, Rep, this, neg_add_eq_sub, abs_sub_comm] using h

theorem Rep.avg (h : Rep X x ε) (k : Rep Y y η) : Rep (du_avg X Y) ((x + y) / 2) ((ε + η) / 2 + 1) := by
  refine Rep.trans (x := (dec X + dec Y) / 2) ?_ (by simp only [Rep, abs_le] at *; /-> h : -(ε / 2 ^ 59) ≤ dec X - x ∧ dec X - x ≤ ε / 2 ^ 59;  k : -(η / 2 ^ 59) ≤ dec Y - y ∧ dec Y - y ≤ η / 2 ^ 59  ⊢ -((ε + η) / 2 / 2 ^ 59) ≤ (dec X + dec Y) / 2 - (x + y) / 2 ∧ (dec X + dec Y) / 2 - (x + y) / 2 ≤ (ε + η) / 2 / 2 ^ 59 -/ constructor <;> linarith)
  --> ⊢ Rep (du_avg X Y) ((dec X + dec Y) / 2) 1
  have := cast_floor (min X du_max + min Y du_max) 2
  --> this : ↑((min X du_max + min Y du_max) / 2) ≤ ↑(min X du_max + min Y du_max) / ↑2 ∧ ↑(min X du_max + min Y du_max) / ↑2 ≤ ↑((min X du_max + min Y du_max) / 2) + 1
  rw [du_avg, Rep, dec_of_le (by omega), dec, dec, abs_le]
  --> ⊢ -(1 / 2 ^ 59) ≤ ↑((min X du_max + min Y du_max) / 2) / 2 ^ 59 - 1 - (↑(min X du_max) / 2 ^ 59 - 1 + (↑(min Y du_max) / 2 ^ 59 - 1)) / 2 ∧ ↑((min X du_max + min Y du_max) / 2) / 2 ^ 59 - 1 - (↑(min X du_max) / 2 ^ 59 - 1 + (↑(min Y du_max) / 2 ^ 59 - 1)) / 2 ≤ 1 / 2 ^ 59
  push_cast at *
  --> this : … ≤ (min ↑X ↑du_max + min ↑Y ↑du_max) / 2 ∧ (min ↑X ↑du_max + min ↑Y ↑du_max) / 2 ≤ …
  --> ⊢ -(1 / 2 ^ 59) ≤ … - (min ↑X ↑du_max / 2 ^ 59 - 1 + (min ↑Y ↑du_max / 2 ^ 59 - 1)) / 2 ∧ … - (min ↑X ↑du_max / 2 ^ 59 - 1 + (min ↑Y ↑du_max / 2 ^ 59 - 1)) / 2 ≤ 1 / 2 ^ 59
  constructor <;> linarith

theorem Rep.product (h : Rep X x ε) (hc : du_enc c ≤ du_max) : |dec (du_enc c) * dec X - c * x| ≤ (ε + 1) / 2 ^ 59 := by
  grw [abs_sub_le _ (c * dec X), ← sub_mul, ← mul_sub, abs_mul, abs_mul, abs_dec, (of_not_fail hc).1, show |_| ≤ _ from h,
    show |_| ≤ _ from Rep.enc hc]
  --> ⊢ 1 / 2 ^ 59 * 1 + 1 * (ε / 2 ^ 59) ≤ (ε + 1) / 2 ^ 59
  linarith

theorem cast_lanes (X : ℕ) : (X : ℝ) = 2 ^ 32 * (X / du_lane : ℕ) + (X % du_lane : ℕ) := by norm_cast; unfold du_lane; /-> ⊢ X = 2 ^ 32 * (X / 4294967296) + X % 4294967296 -/ omega

theorem schoolbook (hX : X ≤ du_max) (hY : Y ≤ du_max) : dec X * dec Y + 1 = 2 + (X / du_lane * (Y / du_lane) : ℕ) / 2 ^ 54 +
    (X / du_lane * (Y % du_lane) + X % du_lane * (Y / du_lane) : ℕ) / 2 ^ 86 + (X % du_lane * (Y % du_lane) : ℕ) / 2 ^ 118 -
      (X + Y : ℕ) / 2 ^ 59 := by
  push_cast
  --> ⊢ dec X * dec Y + 1 = 2 + ↑(X / du_lane) * ↑(Y / du_lane) / 2 ^ 54 + (↑(X / du_lane) * ↑(Y % du_lane) + ↑(X % du_lane) * ↑(Y / du_lane)) / 2 ^ 86 + ↑(X % du_lane) * ↑(Y % du_lane) / 2 ^ 118 - (↑X + ↑Y) / 2 ^ 59
  rw [dec_of_le hX, dec_of_le hY, cast_lanes X, cast_lanes Y]
  --> ⊢ ((2 ^ 32 * ↑(X / du_lane) + ↑(X % du_lane)) / 2 ^ 59 - 1) * ((2 ^ 32 * ↑(Y / du_lane) + ↑(Y % du_lane)) / 2 ^ 59 - 1) + 1 = … - (2 ^ 32 * ↑(X / du_lane) + ↑(X % du_lane) + (2 ^ 32 * ↑(Y / du_lane) + ↑(Y % du_lane))) / 2 ^ 59
  ring

theorem rep_mul (X Y : ℕ) : Rep (du_mul X Y) (dec X * dec Y) 2 := by
  unfold du_mul
  --> ⊢ Rep (have a := min X du_max; have b := min Y du_max; du_max + 32 * (a / du_lane * (b / du_lane)) + (a / du_lane * (b % du_lane) + a % du_lane * (b / du_lane) + a % du_lane * (b % du_lane) / du_lane) / 134217728 - (a + b)) (dec X * dec Y) 2
  extract_lets a b
  --> a b : ℕ  ⊢ Rep (… - (a + b)) (dec X * dec Y) 2
  refine .sub (abs_dec_mul ..) (abs_le.2 ?_)
  --> ⊢ -2 ≤ ↑(… + …) - ↑(a + b) - 2 ^ 59 * (dec X * dec Y + 1) ∧ ↑(du_max + 32 * (a / du_lane * (b / du_lane)) + (a / du_lane * (b % du_lane) + a % du_lane * (b / du_lane) + a % du_lane * (b % du_lane) / du_lane) / 134217728) - ↑(a + b) - 2 ^ 59 * (dec X * dec Y + 1) ≤ 2
  rw [show dec X * dec Y = dec a * dec b by simp [dec, a, b], schoolbook (min_le_right ..) (min_le_right ..)]
  have := cast_floor (a % du_lane * (b % du_lane)) du_lane
  --> this : ↑(a % du_lane * (b % du_lane) / du_lane) ≤ ↑(a % du_lane * (b % du_lane)) / ↑du_lane ∧ ↑(a % du_lane * (b % du_lane)) / ↑du_lane ≤ ↑(a % du_lane * (b % du_lane) / du_lane) + 1
  --> ⊢ (long)
  have := cast_floor (a / du_lane * (b % du_lane) + a % du_lane * (b / du_lane) + a % du_lane * (b % du_lane) / du_lane) 134217728
  push_cast [a, b, du_lane, cast_max] at *
  --> this✝ : ↑(min X du_max % 4294967296 * (min Y du_max % 4294967296) / 4294967296) ≤ ↑(min X du_max % 4294967296) * ↑(min Y du_max % 4294967296) / 4294967296 ∧ ↑(min X du_max % 4294967296) * ↑(min Y du_max % 4294967296) / 4294967296 ≤ ↑(min X du_max % 4294967296 * (min Y du_max % 4294967296) / 4294967296) + 1
  --> ⊢ (long)
  constructor <;> linarith

theorem Rep.mul (h : Rep X x ε) (hc : du_enc c ≤ du_max) : Rep (du_mul (du_enc c) X) (c * x) (ε + 1 + 2) :=
  (rep_mul ..).trans (h.product hc)

theorem dec_move (h : du_move X p q ≤ du_max) : X ≤ du_max ∧ dec (du_move X p q) = dec X + (p - q) / 2 ^ 59 := by
  rw [dec_of_le h]
  --> ⊢ X ≤ du_max ∧ ↑(du_move X p q) / 2 ^ 59 - 1 = dec X + (↑p - ↑q) / 2 ^ 59
  rw [du_move] at *
  --> h : (if X ≤ du_max ∧ q ≤ X + p then X + p - q else du_fail) ≤ du_max
  --> ⊢ X ≤ du_max ∧ ↑(if X ≤ du_max ∧ q ≤ X + p then X + p - q else du_fail) / 2 ^ 59 - 1 = dec X + (↑p - ↑q) / 2 ^ 59
  have k := of_not_fail h
  --> k : X ≤ du_max ∧ q ≤ X + p
  rw [if_pos k, dec_of_le k.1]
  --> ⊢ X ≤ du_max ∧ ↑(X + p - q) / 2 ^ 59 - 1 = ↑X / 2 ^ 59 - 1 + (↑p - ↑q) / 2 ^ 59
  exact ⟨k.1, by push_cast [k.2]; /-> ⊢ (↑X + ↑p - ↑q) / 2 ^ 59 - 1 = ↑X / 2 ^ 59 - 1 + (↑p - ↑q) / 2 ^ 59 -/ ring⟩

theorem dec_axpy (h : du_axpy X g Y ≤ du_max) : X ≤ du_max ∧ dec (du_axpy X g Y) = dec X + g * dec Y := by
  rw [du_axpy] at *
  --> h : (if Y < du_max then du_move X (g * (Y % du_one * (Y / du_one))) (g * ((du_one - Y % du_one) * (1 - Y / du_one))) else du_fail) ≤ du_max
  --> ⊢ X ≤ du_max ∧ dec (if Y < du_max then du_move X (g * (Y % du_one * (Y / du_one))) (g * ((du_one - Y % du_one) * (1 - Y / du_one))) else du_fail) = dec X + ↑g * dec Y
  have lt := of_not_fail h
  --> lt : Y < du_max
  rw [if_pos lt] at h ⊢
  --> h : du_move X (g * (Y % du_one * (Y / du_one))) (g * ((du_one - Y % du_one) * (1 - Y / du_one))) ≤ du_max
  --> ⊢ X ≤ du_max ∧ dec (du_move X (g * (Y % du_one * (Y / du_one))) …) = dec X + ↑g * dec Y
  refine (dec_move h).imp_right (·.trans ?_)
  --> x✝ : dec (du_move X (g * (Y % du_one * (Y / du_one))) (g * ((du_one - Y % du_one) * (1 - Y / du_one)))) = dec X + (↑(g * (Y % du_one * (Y / du_one))) - ↑(g * ((du_one - Y % du_one) * (1 - Y / du_one)))) / 2 ^ 59
  --> ⊢ dec X + (↑(g * (Y % du_one * (Y / du_one))) - ↑…) / 2 ^ 59 = dec X + ↑g * dec Y
  conv_rhs => rw [dec_of_le lt.le, ← Y.div_add_mod du_one]
  --> ⊢ … = dec X + ↑g * (↑(du_one * (Y / du_one) + Y % du_one) / 2 ^ 59 - 1)
  push_cast [(Y.mod_lt (y := du_one) (by decide)).le, show Y / du_one ≤ 1 from Nat.le_of_lt_succ (Nat.div_lt_of_lt_mul lt), cast_one]; /-> ⊢ dec X + (↑g * (↑(Y % du_one) * ↑(Y / du_one)) - ↑g * ((2 ^ 59 - ↑(Y % du_one)) * (1 - ↑(Y / du_one)))) / 2 ^ 59 = dec X + ↑g * ((2 ^ 59 * ↑(Y / du_one) + ↑(Y % du_one)) / 2 ^ 59 - 1) -/ ring

theorem Rep.upper (h : Rep X x 1) (k : Rep Y y 8) : x * y ≤ ((du_times X Y - 571957152676052992 : ℕ) - 4503599627370483 : ℝ) / du_one := by
  have : |(dec X - x) * (dec Y - y) - (dec X - x) * dec Y - dec X * (dec Y - y)| ≤ 11 / 2 ^ 59 := by
    grw [abs_sub, abs_sub, abs_mul, abs_mul, abs_mul, abs_dec, abs_dec, show |_| ≤ _ from h, show |_| ≤ _ from k]; /-> ⊢ 1 / 2 ^ 59 * (8 / 2 ^ 59) + 1 / 2 ^ 59 * 1 + 1 * (8 / 2 ^ 59) ≤ 11 / 2 ^ 59 -/ norm_num
  have m := (abs_le.1 (rep_mul X Y)).1
  --> m : -(2 / 2 ^ 59) ≤ dec (du_mul X Y) - dec X * dec Y
  grw [dec, min_le_left] at m
  --> m : -(2 / 2 ^ 59) ≤ ↑(du_mul X Y) / 2 ^ 59 - 1 - dec X * dec Y
  grw [du_times, cast_tsub, ← le_max_left, cast_one]
  --> ⊢ x * y ≤ (↑(du_mul X Y) - ↑571957152676052992 - 4503599627370483) / 2 ^ 59
  push_cast; /-> ⊢ x * y ≤ (↑(du_mul X Y) - 571957152676052992 - 4503599627370483) / 2 ^ 59 -/ linarith [(abs_le.1 this).2]

theorem abs_sum_le {n : ℕ} {f : ℕ → ℝ} (h : ∀ i < n, |f i| ≤ ε) : |∑ i ∈ range n, f i| ≤ n * ε := by
  simpa using norm_sum_le_of_le (range n) (f := f) fun i hi => h i (mem_range.1 hi)

theorem abs_dot {K} {c x : ℕ → ℝ} (le : ∑ t ∈ range K, |c t| ≤ 1) (h0 : 0 ≤ ε) (k : ∀ t < K, |x t| ≤ ε) : |∑ t ∈ range K, c t * x t| ≤ ε := by
  grw [abs_sum_le_sum_abs, ← one_mul ε, ← le, sum_mul]
  --> ⊢ ∑ i ∈ range K, |c i * x i| ≤ ∑ i ∈ range K, |c i| * ε
  exact sum_le_sum fun t ht => by grw [abs_mul, k t (mem_range.1 ht)]

theorem Rep.min (h : Rep X x ε) : Rep (min X du_max) x ε := by rwa [Rep, dec, min_assoc, min_self]

theorem Rep.add (h : Rep X x 1) (k : Rep Y y 1) (hX : X ≤ du_max) (hY : Y ≤ du_max) (le : |x + y| ≤ 1) : Rep (X + Y - du_one) (x + y) 2 :=
  .sub le (by push_cast [Rep, abs_le, dec_of_le, hX, hY, cast_one] at h k ⊢; /-> h : -(1 / 2 ^ 59) ≤ ↑X / 2 ^ 59 - 1 - x ∧ ↑X / 2 ^ 59 - 1 - x ≤ 1 / 2 ^ 59;  k : -(1 / 2 ^ 59) ≤ ↑Y / 2 ^ 59 - 1 - y ∧ ↑Y / 2 ^ 59 - 1 - y ≤ 1 / 2 ^ 59  ⊢ -2 ≤ ↑X + ↑Y - 2 ^ 59 - 2 ^ 59 * (x + y + 1) ∧ ↑X + ↑Y - 2 ^ 59 - 2 ^ 59 * (x + y + 1) ≤ 2 -/ constructor <;> linarith only [h, k])

theorem rep_dot {K} {X : ℕ → ℕ} {c : ℕ → ℝ} (hc : ∀ t < K, (du_coef (p + t) % du_lane : ℕ) = 134217728 + 536870912 * c t)
    (le : ∑ t ∈ range K, |c t| ≤ 1) (hX : ∀ t, X t ≤ du_max) : Rep (du_dot p X K) (∑ t ∈ range K, c t * dec (X t)) 1 := by
  unfold du_dot
  --> ⊢ Rep (have high := ∑ t ∈ range K, du_coef (p + t) % du_lane * (X t / du_lane); have low := ∑ t ∈ range K, du_coef (p + t) % du_lane * (X t % du_lane); have weight := ∑ t ∈ range K, du_coef (p + t) % du_lane; have total := ∑ t ∈ range K, X t; min (du_one + 144115188075855872 * K + 8 * high + low / 536870912 - (total / 4 + 1073741824 * weight)) du_max) (∑ t ∈ range K, c t * dec (X t)) 1
  extract_lets high low weight total
  --> high low weight total : ℕ  ⊢ Rep (min … du_max) (∑ t ∈ range K, c t * dec (X t)) 1
  have e : ∑ t ∈ range K, (c t * dec (X t) - 1 / 4) = high / 2 ^ 56 + low / 2 ^ 88 - total / 2 ^ 61 - weight / 2 ^ 29 := by
    push_cast [high, low, weight, total, sum_div, ← sum_add_distrib, ← sum_sub_distrib]
    --> ⊢ … = ∑ x ∈ range K, (↑(du_coef (p + x) % du_lane) * ↑(X x / du_lane) / 2 ^ 56 + ↑(du_coef (p + x) % du_lane) * ↑(X x % du_lane) / 2 ^ 88 - ↑(X x) / 2 ^ 61 - ↑(du_coef (p + x) % du_lane) / 2 ^ 29)
    refine sum_congr rfl fun t ht => ?_
    --> t : ℕ;  ht : t ∈ range K
    --> ⊢ c t * dec (X t) - 1 / 4 = ↑(du_coef (p + t) % du_lane) * ↑(X t / du_lane) / 2 ^ 56 + ↑(du_coef (p + t) % du_lane) * ↑(X t % du_lane) / 2 ^ 88 - ↑(X t) / 2 ^ 61 - ↑(du_coef (p + t) % du_lane) / 2 ^ 29
    rw [hc t (mem_range.1 ht), dec_of_le (hX t), cast_lanes (X t)]; /-> ⊢ c t * ((2 ^ 32 * ↑(X t / du_lane) + ↑(X t % du_lane)) / 2 ^ 59 - 1) - 1 / 4 = (134217728 + 536870912 * c t) * ↑(X t / du_lane) / 2 ^ 56 + (134217728 + 536870912 * c t) * ↑(X t % du_lane) / 2 ^ 88 - (2 ^ 32 * ↑(X t / du_lane) + ↑(X t % du_lane)) / 2 ^ 61 - (134217728 + 536870912 * c t) / 2 ^ 29 -/ ring
  refine .min (.sub (abs_dot le zero_le_one fun _ _ => abs_dec _) (abs_le.2 ?_))
  --> ⊢ -1 ≤ ↑(… + low / 536870912) - ↑(total / 4 + 1073741824 * weight) - 2 ^ 59 * (∑ t ∈ range K, c t * dec (X t) + 1) ∧ ↑(du_one + 144115188075855872 * K + 8 * high + low / 536870912) - ↑(total / 4 + 1073741824 * weight) - 2 ^ 59 * (∑ t ∈ range K, c t * dec (X t) + 1) ≤ 1
  have := cast_floor low 536870912
  --> this : ↑(low / 536870912) ≤ ↑low / ↑536870912 ∧ ↑low / ↑536870912 ≤ ↑(low / 536870912) + 1
  have := cast_floor total 4
  --> this : ↑(total / 4) ≤ ↑total / ↑4 ∧ ↑total / ↑4 ≤ ↑(total / 4) + 1
  rw [sum_sub_distrib, sum_const, card_range, nsmul_eq_mul] at e
  --> e : ∑ x ∈ range K, c x * dec (X x) - ↑K * (1 / 4) = …
  push_cast [cast_one] at *
  --> this✝ : ↑(low / 536870912) ≤ ↑low / 536870912 ∧ ↑low / 536870912 ≤ ↑(low / 536870912) + 1
  --> this : ↑(total / 4) ≤ ↑total / 4 ∧ ↑total / 4 ≤ ↑(total / 4) + 1
  --> ⊢ -1 ≤ 2 ^ 59 + 144115188075855872 * ↑K + 8 * ↑high + ↑(low / 536870912) - (↑(total / 4) + 1073741824 * ↑weight) - … ∧ 2 ^ 59 + 144115188075855872 * ↑K + 8 * ↑high + ↑(low / 536870912) - (↑(total / 4) + 1073741824 * ↑weight) - … ≤ 1
  constructor <;> linarith

variable {n kind rows size c i o : ℕ} {f : ℕ → ℕ → ℕ → ℕ}

theorem pair_div (h : o < size) (i : ℕ) : (i * size + o) / size = i := Nat.div_eq_of_lt_le (by omega) (by linarith)
theorem pair_mod (h : o < size) (i : ℕ) : (i * size + o) % size = o := Nat.mul_add_mod_of_lt h
theorem pair_lt (hi : i < rows) (ho : o < size) : i * size + o < rows * size := by nlinarith

theorem at_eq (h : c < 2 ∧ i < 16384 ∧ o < size ∧ size < 65536) : du_at size c i o = (i / 32 * size + o) * 64 + (c + 2 * (i % 32)) := by
  simp only [du_at, Nat.mod_eq_of_lt, h, show i / 32 < 65536 by omega, h.2.2.1.trans h.2.2.2]; /-> ⊢ ((i / 32 * size + o) * 32 + i % 32) * 2 + c = (i / 32 * size + o) * 64 + (c + 2 * (i % 32)) -/ ring

theorem at_add (t) (h : o % 65536 + t < 65536) : du_at size c i (o + t) = du_at size c i o + 64 * t := by unfold du_at; /-> ⊢ ((i / 32 % 65536 * (size % 65536) + (o + t) % 65536) * 32 + i % 32) * 2 + c % 2 = ((i / 32 % 65536 * (size % 65536) + o % 65536) * 32 + i % 32) * 2 + c % 2 + 64 * t -/ omega

theorem cell_le (h : ∀ c i o, f c i o ≤ du_max) (keys j) : du_cell keys kind f j ≤ du_max := by
  simp [du_cell, apply_ite (· ≤ du_max), h]

theorem cell_at (e : du_extent n kind = size) (h : c < 2 ∧ i < 16384 ∧ o < size ∧ size < 65536) (k : kind < 4 ∧ (kind < 2 ∨ i / 32 < du_width n 0)) :
    du_cell (du_grid n).keys kind f (du_at size c i o) = if du_note n kind o = 0 then du_one else f c i (du_note n kind o) := by
  have this (b) : letI j := b * 64 + (c + 2 * (i % 32)); j / 64 = b ∧ j % 2 = c ∧ j / 2 % 32 = i % 32 := by have := h.1; clear * - this; /-> this : c < 2 -/ omega
  simp only [at_eq h, du_cell, du_grid, this, pair_div, pair_mod, k, h, e, if_true, show i / 32 < 512 by omega, Nat.div_add_mod']

theorem append_left {m f g} (h : i < size) : du_append size f m g i = f i := if_pos (.inr h)
theorem append_right {m f g} (h : m ≠ 0) : du_append size f m g (size + i) = g i := by simp [du_append, h]

end Duo
end

section -- X2.Defs
/-! Definitions for Part 2D of design X. See docs/x2.md.
Every index is a lower index in an orthonormal basis, and every contraction carries a sign (`j` or `s`). -/
namespace X2
open Finset Matrix

noncomputable section

variable {B X Y ι κ : Type} [Fintype B] [Fintype X] [Fintype Y] [Fintype ι] [Fintype κ]
  [DecidableEq B] [DecidableEq X] [DecidableEq Y] [DecidableEq ι]

/-- A site tensor `T left up right down` and the signs of its bonds. -/
structure Net (B : Type) where
  T : B → B → B → B → ℝ
  j : B → ℝ

/-- A boundary tensor `F left up right` and the signs of its virtual bonds. -/
structure Mps (B X : Type) where
  F : X → B → X → ℝ
  s : X → ℝ

/-- Reflection symmetry. `σ` is the parity of a bond state under the reflection in its own bond. -/
structure Net.Symm (N : Net B) (σ : B → ℝ) : Prop where
  j_sq : ∀ a, N.j a * N.j a = 1
  σ_sq : ∀ a, σ a * σ a = 1
  flipX : ∀ l u r d, N.T r u l d = σ u * σ d * N.T l u r d
  flipD : ∀ l u r d, N.T d r u l = N.T l u r d

structure Mps.Symm (A : Mps B X) (σ : B → ℝ) : Prop where
  s_sq : ∀ i, A.s i * A.s i = 1
  flip : ∀ i a k, A.F k a i = σ a * A.F i a k

/-- The contraction of site-dependent tensors. `h x` joins `x` to `x + a`, and `v x` joins `x` to `x + b`. -/
def contract {Γ : Type} [AddCommGroup Γ] [Fintype Γ] [DecidableEq Γ] (a b : Γ) (j : B → ℝ)
    (T : Γ → B → B → B → B → ℝ) : ℝ :=
  ∑ h : Γ → B, ∑ v : Γ → B, ∏ x, j (h x) * j (v x) * T x (h (x - a)) (v x) (h x) (v (x - b))

/-- The partition function on the straight torus. -/
def Net.Z (N : Net B) (L1 L2 : ℕ) [NeZero L1] [NeZero L2] : ℝ :=
  contract ((1, 0) : ZMod L1 × ZMod L2) (0, 1) N.j fun _ => N.T

/-- The periodic row transfer matrix: `Z L1 L2 = trace (row L1 ^ L2)`. -/
def Net.row (N : Net B) (L : ℕ) [NeZero L] : Matrix (ZMod L → B) (ZMod L → B) ℝ :=
  .of fun u d => ∑ h : ZMod L → B, ∏ x, N.j (h x) * N.j (d x) * N.T (h (x - 1)) (u x) (h x) (d x)

/-- One more row on top of the boundary. -/
def Net.grow (N : Net B) (A : Mps B X) : Mps B (X × B) where
  F p u q := ∑ d, A.F p.1 d q.1 * N.j d * N.T p.2 u q.2 d
  s p := A.s p.1 * N.j p.2

/-- The horizontal transfer matrix of two boundaries that face each other across the signs `m`. -/
def mix (m : B → ℝ) (A : Mps B X) (C : Mps B Y) : Matrix (X × Y) (X × Y) ℝ :=
  .of fun p q => (∑ a, m a * A.F p.1 a q.1 * C.F p.2 a q.2) * (A.s q.1 * C.s q.2)

/-- Squared Euclidean norm. -/
def nsq (x : ι → ℝ) : ℝ := ∑ i, x i ^ 2

/-- Squared Frobenius norm. -/
def fsq (M : Matrix ι κ ℝ) : ℝ := ∑ i, ∑ k, M i k ^ 2

/-! ### Gaps -/

/-- Bounds on the blocks of `M` relative to the vacuum `o`. -/
structure Gap (M : Matrix ι ι ℝ) (o : ι) (a β θ H : ℝ) : Prop where
  vac : a ≤ M o o
  col : ∑ i ∈ univ.erase o, M i o ^ 2 ≤ β ^ 2
  rest : ∀ x, x o = 0 → ∑ i ∈ univ.erase o, (M *ᵥ x) i ^ 2 ≤ θ ^ 2 * nsq x
  hs : fsq M ≤ H

/-- Without its row `o`, `M` has norm at most `θ`. -/
structure RowGap (M : Matrix ι ι ℝ) (o : ι) (θ H : ℝ) : Prop where
  op : ∀ x, ∑ i ∈ univ.erase o, (M *ᵥ x) i ^ 2 ≤ θ ^ 2 * nsq x
  hs : fsq M ≤ H

/-- Gaps of the five horizontal transfer matrices. -/
structure HGaps (N : Net B) (A : Mps B X) (ob : B) (o : X) (a β θ H : ℝ) : Prop where
  e0 : Gap (mix N.j A A) (o, o) a β θ H
  e1 : Gap (mix N.j A (N.grow A)) (o, o, ob) a β θ H
  ec : Gap (mix 1 A A) (o, o) a β θ H
  eb : Gap (mix 1 A (N.grow A)) (o, o, ob) a β θ H
  ea : Gap (mix 1 (N.grow A) (N.grow A)) ((o, ob), o, ob) a β θ H

/-! ### Residuals. `C` is `N.grow A`, or `A` itself for the eigenvector of `mix N.j A A`. -/

/-- The enlarged corner. -/
def corner (C : Mps B Y) (V : Matrix X Y ℝ) : Matrix (X × B) Y ℝ :=
  .of fun p q => ∑ y, V p.1 y * C.s y * C.F y p.2 q

/-- `F` as a matrix from its right leg to its other two. -/
def Mps.flat (A : Mps B X) : Matrix (X × B) X ℝ := .of fun p k => A.F p.1 p.2 k

/-- The residual of `U` as an eigenvector of `mix j A C`. -/
def resid (j : B → ℝ) (A : Mps B X) (C : Mps B Y) (U : Matrix X Y ℝ) (lam : ℝ) : Matrix X Y ℝ :=
  A.flatᵀ * diagonal (fun p : X × B => A.s p.1 * j p.2) * corner C U - lam • U

/-- The numerator of the Rayleigh quotient minus `lam`. -/
def rayleigh (j : B → ℝ) (A : Mps B X) (C : Mps B Y) (U : Matrix X Y ℝ) (lam : ℝ) : ℝ :=
  ∑ i, ∑ y, A.s i * C.s y * U i y * resid j A C U lam i y

/-- The leading error of the Rayleigh quotient. -/
def signed (j : B → ℝ) (A : Mps B X) (C : Mps B Y) (U : Matrix X Y ℝ) (lam : ℝ) : ℝ :=
  ∑ i, ∑ y, A.s i * C.s y * resid j A C U lam i y * resid j A C U lam i y

/-- The nearly isometric gauge. `1 / y i ^ 2` is about the `i`th Schmidt value. -/
def Mps.iso (A : Mps B X) (y : X → ℝ) : Matrix (X × B) X ℝ :=
  .of fun p k => A.F p.1 p.2 k * A.s k * y k / y p.1

/-- The zipper residual `δ`. -/
def zip (A : Mps B X) (C : Mps B Y) (y : X → ℝ) (V : Matrix X Y ℝ) (lam : ℝ) : Matrix (X × B) Y ℝ :=
  corner C V - lam • (A.iso y * V)

/-- `Δ = δᵀ (1 + P n Pᵀ) δ`. -/
def defect (A : Mps B X) (C : Mps B Y) (y n : X → ℝ) (V : Matrix X Y ℝ) (lam : ℝ) : Matrix Y Y ℝ :=
  (zip A C y V lam)ᵀ * (1 + A.iso y * diagonal n * (A.iso y)ᵀ) * zip A C y V lam

/-- The one-site defect `q1`. The two-site defect `q2` is `fsq (defect ..)`. -/
def oneSite (A : Mps B X) (C : Mps B Y) (y n : X → ℝ) (V : Matrix X Y ℝ) (lam : ℝ) : ℝ :=
  trace (V * diagonal C.s * defect A C y n V lam * (V * diagonal C.s)ᵀ)

/-- `Pᵀ P ≤ g - diagonal (1 / n)`. -/
structure Slack (P : Matrix ι X ℝ) (n : X → ℝ) (g : ℝ) : Prop where
  pos : ∀ k, 0 < n k
  upper : ∀ w : X → ℝ, nsq (P *ᵥ w) ≤ ∑ k, (g - 1 / n k) * w k ^ 2

/-! ### The nets that we need: a classical core between two caps -/

/-- A PEPS with physical states `S`. -/
structure Cap (S D : Type) where
  A : S → D → D → D → D → ℝ
  j : D → ℝ

def Cap.ev {S Γ : Type} [AddCommGroup Γ] [Fintype Γ] [DecidableEq Γ] (c : Cap S B) (a b : Γ) (η : Γ → S) : ℝ :=
  contract a b c.j fun x => c.A (η x)

/-- Column states `e : E` have weight `w e`, and adjacent ones have weight `∑ m, U e m * j m * U e' m`. -/
structure Core (S E M : Type) where
  w : E → ℝ
  U : E → M → ℝ
  j : M → ℝ
  top : E → S
  bot : E → S

def slab {S D E M : Type} [Fintype E] (c : Cap S D) (k : Core S E M) : Net (D × D × M) where
  T l u r d := ∑ e, k.w e * (k.U e l.2.2 * k.U e u.2.2 * k.U e r.2.2 * k.U e d.2.2) *
    (c.A (k.top e) l.1 u.1 r.1 d.1 * c.A (k.bot e) l.2.1 u.2.1 r.2.1 d.2.1)
  j a := c.j a.1 * c.j a.2.1 * k.j a.2.2

end

end X2
end

section -- X2.Par
/-- The numbers claimed for one net. See exp/x2/formula.txt. -/
structure X2.Par where
  (n1 n2 : ℕ)
  (lam lam0 lam1 η t w0 w1 w2 a β θ H θv Hv g e0 v0 v1 v2 G ray q1 q2 err : ℝ)
end

section -- Spin.Defs
/-! Everything that has to be certified about one spin model. See docs/x2.md. -/
namespace Spin
open Finset Matrix Kronecker X2
noncomputable section

variable {B E X ι κ : Type} [Fintype B] [Fintype E] [Fintype X] [Fintype ι] [DecidableEq B] [DecidableEq E] [DecidableEq X]

/-- Weights `w`, bond `K`, metric `Gam` (which includes `gam ^ 2`), vacuum `v`, and `ig = 1 / gam ^ 2`. -/
structure Model (E : Type) where
  (w v : E → ℝ) (K Gam : Matrix E E ℝ) (ig : ℝ)

def Model.Z (M : Model E) {Γ : Type} [AddCommGroup Γ] [Fintype Γ] [DecidableEq Γ] (a b : Γ) : ℝ :=
  ∑ η : Γ → E, ∏ x, M.w (η x) * (M.K (η x) (η (x + a)) * M.K (η x) (η (x + b)))

/-- The padded bond space. The pair `(x, K x + eps)` stands for `x ᵥ* h + eps ᵥ* h'`. -/
structure Pad (M : Model E) (B : Type) [Fintype B] [DecidableEq B] [Zero B] where
  (h h' : Matrix E B ℝ) (j : B → ℝ)
  j_sq : ∀ a, j a * j a = 1
  j_vac : j 0 = 1
  h_vac : ∀ e, h e 0 = M.v e
  h'_vac : ∀ e, h' e 0 = 0
  hjh : h * diagonal j * hᵀ = M.K
  hjh' : h * diagonal j * h'ᵀ = 1
  h'jh' : h' * diagonal j * h'ᵀ = 0
  hh : h * hᵀ = M.Gam
  hh' : h * h'ᵀ = 0
  h'h' : h' * h'ᵀ = M.ig • 1
  ig_pos : 0 < M.ig

/-- `Wx e k i` has the inner index first. `m = n / rho ^ 2`. `b` and `d` weigh the columns of `we` and `wx`. -/
structure Arrays (E X : Type) extends Model E, Par where
  (Fx Fp Wx Wp : E → Matrix X X ℝ) (N : Matrix X X ℝ) (s rho m b d room : X → ℝ)

/-- A pass with a common input. Its transpose sums over the states, and `blockDiagonal A` keeps them apart. -/
def cols (A : E → Matrix X X ℝ) : Matrix (X × E) X ℝ := .of fun p k => A p.2 p.1 k

variable (E) in
def onX (A : Matrix X X ℝ) : Matrix (X × E) (X × E) ℝ := A ⊗ₖ 1

variable (X) in
def onE (M : Matrix E B ℝ) : Matrix (X × E) (X × B) ℝ := 1 ⊗ₖ M

def form (M : Matrix ι ι ℝ) (A : Matrix ι κ ℝ) : Matrix κ κ ℝ := Aᵀ * M * A

namespace Arrays
variable (c : Arrays E X)

def S : Matrix X X ℝ := diagonal c.s
def ρ : Matrix X X ℝ := diagonal c.rho
def Γ : Matrix (X × E) (X × E) ℝ := onE X c.Gam
def fx := cols c.Fx
def wx := cols c.Wx
def fe := cols c.Fp - onE X c.K * c.fx
def we := cols c.Wp - onE X c.K * c.wx

/-! ### The eigenvectors -/

def e := form c.S c.N
def ux : Matrix (X × E) X ℝ := onX E (c.Nᵀ * c.S) * c.fx * (c.S * c.N)
def ue : Matrix (X × E) X ℝ := onX E (c.Nᵀ * c.S) * c.fe * (c.S * c.N)

def r0 : Matrix X X ℝ :=
  c.fxᵀ * onX E (c.S * c.e * c.S) * cols c.Fp + c.feᵀ * onX E (c.S * c.e * c.S) * c.fx - c.lam0 • c.e

/-- The residual of `(ux, ue)` is `(rx, re)`. -/
def rx := cols (fun e => c.w e • (c.Fp e * c.S * (c.Nᵀ * c.S * c.Fp e * c.S * c.N) * c.S * c.Fp e)) - c.lam1 • c.ux
def re := -c.lam1 • c.ue

def rayleigh : Matrix X X ℝ := c.S *
  ((c.ux + c.t • c.rx)ᵀ * onX E c.S * (onE X c.K * c.rx + c.re) + (c.ue + c.t • c.re)ᵀ * onX E c.S * c.rx -
    c.lam1 • ((c.e + c.t • c.r0)ᵀ * c.S * c.r0) - c.η • form c.S c.e)

def res : Matrix X X ℝ := c.w0 • form 1 c.r0 + c.w1 • (form c.Γ c.rx + c.ig • form 1 c.re)

/-! ### The zipper. `δ` has the metric `L` on the left and `Γ` on the right. -/

def δ : Matrix (X × E) (X × E) ℝ :=
  onX E c.ρ * (blockDiagonal (fun e => c.w e • ((c.Wp e)ᵀ * c.S * c.Fp e)) - c.lam • (c.fx * c.S * c.wxᵀ))

def L := c.Γ + form (diagonal c.m) (c.fxᵀ * onX E c.ρ * c.Γ)

def two : ℝ := trace ((form c.L c.δ * c.Γ) ^ 2)

def vp : Matrix (X × E) X ℝ := onX E c.S * cols c.Wp * c.ρ

def one : Matrix X X ℝ := form c.L (c.δ * c.vp) +
  (2 * c.ig) • form 1 (onX E c.ρ * c.lam • (c.fe * c.S * c.wxᵀ) * c.vp) +
  form 1 (c.ρ * c.wxᵀ * onX E c.S * (c.we * diagonal c.b))

def size : Matrix X X ℝ := form c.Γ (c.wx * diagonal c.d) + (c.w2 * c.ig) • form 1 (c.we * diagonal c.b)

def Slack : Prop := ∀ z, z ⬝ᵥ (form c.Γ (onX E c.ρ * c.fx) + (2 * c.ig) • form 1 (onX E c.ρ * c.fe)) *ᵥ z ≤
  ∑ k, c.room k * z k ^ 2

variable [Zero X] [Zero B]

/-- This is nonnegative, so other nonnegative terms can share its list. -/
def total : ℝ := trace (c.res + c.one + c.size) - c.d 0 ^ 2 * c.v0

structure Sizes : Prop where
  s_sq : ∀ i, c.s i * c.s i = 1
  each : ∀ i, 0 < c.rho i ∧ 0 < c.m i ∧ 0 < c.b i ∧
    c.room i + 1 / c.m i + (c.lam * c.g * c.rho i ^ 2 / c.b i) ^ 2 ≤ c.g * c.rho i ^ 2 ∧ c.d i ^ 2 ≤ c.w2 * c.b i ^ 2 ∧
    c.q1 * c.rho i ^ 2 ≤ (c.v2 - c.v0) * c.d i ^ 2 ∧ c.q1 ≤ (c.G / 4 - c.v0) * c.d i ^ 2
  rho : c.rho 0 = 1 ∧ ∑ i, c.rho i ^ 2 ≤ 4
  e0 : c.e0 ≤ (∑ k, c.s k * c.N k 0 ^ 2) ^ 2
  v0 : c.v0 ≤ (∑ e, c.v e * c.Wx e 0 0) ^ 2
  v1 : c.q1 ≤ (c.v1 - c.v0) * c.d 0 ^ 2

def _root_.Spin.Pad.net {M : Model E} (f : Pad M B) : Net B :=
  ⟨fun l u r d => ∑ e, M.w e * (f.h e l * f.h e u * f.h e r * f.h e d), f.j⟩

def mps (f : Pad c.toModel B) : Mps B X := ⟨fun i a k => ∑ e, (f.h e a * c.Fx e i k + f.h' e a * c.fe (i, e) k), c.s⟩

structure Cert (f : Pad c.toModel B) (L1 : ℕ) [NeZero L1] : Prop where
  symm : ∀ e, (c.Fx e).IsSymm ∧ (c.Fp e).IsSymm
  symmN : c.N.IsSymm
  sizes : c.Sizes
  gaps : HGaps f.net (c.mps f) 0 0 c.a c.β c.θ c.H
  row : RowGap (f.net.row L1) (fun _ => 0) c.θv c.Hv
  slack : c.Slack
  ray : |trace c.rayleigh| ≤ c.ray
  q1 : c.total ≤ c.q1
  q2 : c.two ≤ c.q2

end Arrays
end
end Spin
end

section -- Spin.Inst
/-! The five nets that the data describes. -/
namespace Spin
open Finset Matrix Numerics
noncomputable section

instance (n : ℕ) : NeZero (sp_chi n) := .of_pos (le_max_right _ 1)
instance : NeZero x2_L1 := .of_pos (le_max_right _ 1)
instance : NeZero x2_L2 := .of_pos (le_max_right _ 1)

variable (n : ℕ)

def par : X2.Par :=
  ⟨x2_n1 n, x2_n2 n, sp_real (sp_lam n), sp_real (sp_lam0 n), sp_real (sp_lam1 n), sp_real (sp_eta n), sp_real (sp_t n),
    sp_real (sp_w0 n), sp_real (sp_w1 n), sp_real (sp_w2 n), x2_a n, x2_beta n, x2_theta n, x2_H n, x2_thetav n, x2_Hv n, x2_g n,
    x2_e0 n, x2_v0 n, x2_v1 n, x2_v2 n, x2_G n, x2_ray n, x2_q1 n, x2_q2 n, x2_err n⟩

/-- The Kronecker product of `M 0`, `M 1` and `M 2`, restricted to the states. -/
def kron (M : ℕ → ℕ → ℕ → ℝ) : Matrix (Fin (en_states n)) (Fin (en_states n)) ℝ :=
  .of fun e e' => ∏ f ∈ range 3, M f (sp_digit n e f) (sp_digit n e' f)

def model : Model (Fin (en_states n)) where
  w e := sp_real (sp_w n e)
  v e := ∏ f ∈ range 3, sp_real (sp_v n f (sp_digit n e f))
  K := kron n fun f a b => sp_real (sp_K n f a b)
  Gam := (kron n fun f a b => sp_real (sp_G n f a b)) + (4 ^ sp_gam n : ℝ)⁻¹ • 1
  ig := 4 ^ sp_gam n

/-- The arguments are the stored tensors, so `Wx` and `Wp` get transposed. -/
def arrays (Fx Fp Wx Wp N : ℕ → ℕ → ℕ → ℝ) : Arrays (Fin (en_states n)) (Fin (sp_chi n)) where
  toModel := model n
  toPar := par n
  Fx e := .of fun k i => Fx e k i
  Fp e := .of fun k i => Fp e k i
  Wx e := .of fun k i => Wx e i k
  Wp e := .of fun k i => Wp e i k
  N := .of fun k i => N 0 k i
  s i := (-1) ^ sp_neg n i
  rho i := sp_real (sp_rho n i)
  m i := sp_real (sp_m n i)
  b i := sp_real (sp_b n i)
  d i := sp_real (sp_d n i)
  room i := sp_real (sp_room n i)

structure Shape : Prop where
  digit_lt : ∀ e < en_states n, ∀ f < 3, sp_digit n e f < sp_dim n f
  index_digit : ∀ e < en_states n, sp_index n (sp_digit n e 0) (sp_digit n e 1) (sp_digit n e 2) = e
  digit_index : ∀ a < sp_dim n 0, ∀ b < sp_dim n 1, ∀ c < sp_dim n 2, sp_index n a b c < en_states n →
    sp_digit n (sp_index n a b c) 0 = a ∧ sp_digit n (sp_index n a b c) 1 = b ∧ sp_digit n (sp_index n a b c) 2 = c

theorem Shape.sum {n} {R : Type} [AddCommMonoid R] (h : Shape n) (g : ℕ → ℕ → ℕ → ℕ → R) :
    ∑ e ∈ range (en_states n), g (sp_digit n e 0) (sp_digit n e 1) (sp_digit n e 2) e =
      ∑ a ∈ range (sp_dim n 0), ∑ b ∈ range (sp_dim n 1), ∑ c ∈ range (sp_dim n 2),
        if sp_index n a b c < en_states n then g a b c (sp_index n a b c) else 0 := by
  simp only [← sum_product']
  --> ⊢ … = ∑ x ∈ range (sp_dim n 0) ×ˢ range (sp_dim n 1) ×ˢ range (sp_dim n 2), if sp_index n x.1 x.2.1 x.2.2 < en_states n then g x.1 x.2.1 x.2.2 (sp_index n x.1 x.2.1 x.2.2) else 0
  rw [← sum_filter]
  --> ⊢ … = ∑ a ∈ … with sp_index n a.1 a.2.1 a.2.2 < en_states n, g a.1 a.2.1 a.2.2 (sp_index n a.1 a.2.1 a.2.2)
  refine sum_nbij' (fun e => (sp_digit n e 0, sp_digit n e 1, sp_digit n e 2)) (fun p => sp_index n p.1 p.2.1 p.2.2) ?_ ?_ ?_ ?_ ?_ <;>
    simp +contextual [h.digit_lt, h.index_digit, h.digit_index]

end
end Spin
end

section -- Duo.Sector
/-! The checked sizes, and the two sectors of the mirror. -/
namespace Duo
open Finset Numerics
fast_order
set_option maxHeartbeats 200000
noncomputable section

structure Fit (C : en_Cert) (n : ℕ) : Prop extends C.Ok n where
  shape : Spin.Shape n
  lists : (du_lists n).ok = 1
  chi : sp_chi n ≤ 5120
  slots : en_slots n ≤ 2000 ∧ 0 < en_slots n ∧ en_states n ≤ 4096
  longest : du_terms n ≤ 343
  dim : sp_dim n 0 ≤ 2 * du_Q ∧ sp_dim n 1 ≤ 3 ∧ sp_dim n 2 ≤ 2 * du_Q
  short : du_low n 12 = 0
  most : ∀ j < 7, 0 < du_most n j
  rest : ∀ u < 48, ∀ i < sp_chi n, du_rest (du_index n u i) ≤ du_max ∧ 0 < sp_real (sp_m n i)
  three : ∀ j < 3, du_factors n j = 1 ∧ du_pad n j ≤ du_max ∧ ∀ r < en_slots n, en_state n (2 * r) < en_states n ∧ du_weight n j r ≤ du_max ∧
    du_diagonal n j (en_state n (2 * r + (du_mult n r - 1))) = du_diagonal n j (en_state n (2 * r))
  count : ∀ p < 24, ∀ K < 160, ∀ j < du_todo n p K, j < 343 ∧ 0 < du_drop n p K (du_limb n p K j) (du_label n p K j) ∧
    (K < du_low n (du_target p) ∨ du_task n p K 1 j = 128)
  inner : ∀ t < en_tiles (5 * n + 3), en_block (5 * n + 3) (2 * t + 1) < du_inner n

abbrev Bond (n : ℕ) := Fin (sp_chi n)
abbrev State (n : ℕ) := Fin (en_states n)

variable {n i j : ℕ} {e : State n} {ε η : ℝ} {C : en_Cert} {A : en_Tensor} {x : ℕ → ℕ} {Y Y' : ℕ → ℝ} {v : State n → ℝ}

theorem fit (ok : C.Ok n) (sh : Spin.Shape n) (lists : (du_lists n).ok = 1) (h : du_sizes n = 1) : Fit C n :=
  have ⟨small, h, i, j, k, l⟩ := one_ne_zero.ite_eq_left_iff.1 ((du_sizes_def n).symm.trans h)
  have ⟨a, b, c, d, e, f, g, short, stride⟩ := one_ne_zero.ite_eq_left_iff.1 small
  ⟨ok, sh, lists, a, ⟨b, c, d⟩, stride, ⟨e, f, g⟩, short, h, i, j, by simpa only [du_safe, one_ne_zero.ite_eq_left_iff] using k, l⟩
/-- The entry `(i, e)` of the vector whose row `i` has the sectors `Y`. -/
def mirror (i : ℕ) (e : State n) (Y : ℕ → ℝ) : ℝ :=
  let s := en_position n e
  (-1) ^ (s * en_odd n (i / 32)) * (Y (2 * (s / 2)) + if du_mult n (s / 2) = 1 then 0 else (-1) ^ s * Y (2 * (s / 2) + 1))

abbrev Live (n o : ℕ) : Prop := o < 2 * en_slots n ∧ o % 2 < du_mult n (o / 2)

/-- The words `x` are the sectors of `v`, to within `ε`. -/
def Row (i : ℕ) (x : ℕ → ℕ) (v : State n → ℝ) (ε : ℝ) : Prop := ∃ Y : ℕ → ℝ, (∀ o, Live n o → Rep (x o) (Y o) ε) ∧ ∀ e, v e = mirror i e Y

theorem mult_cases (n r : ℕ) : du_mult n r = 2 ∨ du_mult n r = 1 := ite_eq_or_eq ..

theorem lt_width {a} (hi : i < du_rows n a) : i / 32 < du_width n a := by unfold du_width; /-> ⊢ i / 32 < (du_rows n a + 31) / 32 -/ omega

theorem fold_eq {a x} (h : a % 6 ≠ 0) : du_fold n a x = x := funext₃ fun _ _ _ => if_neg h

theorem fold_one {a} : du_fold n a (fun _ _ _ => du_one) = fun _ _ _ => du_one := by
  ext; /-> ⊢ du_fold n a (fun x x_1 x_2 => du_one) x✝² x✝¹ x✝ = du_one -/ simp only [du_fold, du_sector, du_flip, ite_self, show du_max - du_one = du_one ∧ du_avg du_one du_one = du_one by decide]

@[simp] theorem mirror_zero : mirror i e (fun _ => 0) = 0 := by simp [mirror]
theorem mirror_add : mirror i e (fun o => Y o + Y' o) = mirror i e Y + mirror i e Y' := by simp only [mirror]; split <;> ring
theorem mirror_mul (c : ℝ) : mirror i e (fun o => c * Y o) = c * mirror i e Y := by simp only [mirror]; /-> ⊢ (-1) ^ (en_position n ↑e * en_odd n (i / 32)) * (c * Y (2 * (en_position n ↑e / 2)) + if du_mult n (en_position n ↑e / 2) = 1 then 0 else (-1) ^ en_position n ↑e * (c * Y (2 * (en_position n ↑e / 2) + 1))) = c * ((-1) ^ (en_position n ↑e * en_odd n (i / 32)) * (Y (2 * (en_position n ↑e / 2)) + if du_mult n (en_position n ↑e / 2) = 1 then 0 else (-1) ^ en_position n ↑e * Y (2 * (en_position n ↑e / 2) + 1))) -/ split <;> ring

def entry (n : ℕ) (x : ℕ → ℕ → ℕ → ℕ) (c i e : ℕ) : ℝ := if h : e < en_states n then mirror i ⟨e, h⟩ (fun o => dec (x c i o)) / 2 else 0

/-- `y` finds the states among the sectors `x`. -/
def Reads (n : ℕ) (y x : ℕ → ℕ → ℕ → ℕ) : Prop := ∀ c i, (∀ s, y c i s ≤ du_max) ∧ (i < sp_chi n → ∀ e, Rep (y c i (du_code n e)) (entry n x c i e) 1)

theorem Row.refl (h : 0 ≤ ε) : Row (n := n) i x (mirror i · fun o => dec (x o)) ε := ⟨_, fun _ _ => (Rep.refl _).mono rfl h, fun _ => rfl⟩

theorem Row.mono (k : Row i x v ε) (h : ε ≤ η) : Row i x v η := k.imp fun _ => .imp_left fun k o l => (k o l).mono rfl h

theorem Row.flip (k : Row i x v ε) (s : ℕ) : Row i (fun o => du_flip s (x o)) ((-1) ^ s * v ·) ε :=
  have ⟨_, a, b⟩ := k
  ⟨_, fun o l => (a o l).flip s, fun _ => by rw [mirror_mul, ← b]⟩

theorem mirror_pass (ok : A.Ok n) (h : A.layout % 5 ≠ 4) (m : ℕ) (Y : ℕ → ℕ → ℝ) :
    mirror i e (fun o => ∑ j ∈ range m, A.stored (o / 2) i j * Y j o) = ∑ j ∈ range m, A.val e i j * mirror j e (Y j) := by
  induction m with
  --> ⊢ (mirror i e fun o => ∑ j ∈ range 0, A.stored (o / 2) i j * Y j o) = ∑ j ∈ range 0, A.val (↑e) i j * mirror j e (Y j)
  | zero => simp
  | succ m ih =>
    --> ih : (mirror i e fun o => ∑ j ∈ range m, A.stored (o / 2) i j * Y j o) = ∑ j ∈ range m, A.val (↑e) i j * mirror j e (Y j)
    --> ⊢ (mirror i e fun o => ∑ j ∈ range (m + 1), A.stored (o / 2) i j * Y j o) = ∑ j ∈ range (m + 1), A.val (↑e) i j * mirror j e (Y j)
    simp only [sum_range_succ, mirror_add, ih, add_right_inj]
    --> ⊢ (mirror i e fun o => A.stored (o / 2) i m * Y m o) = A.val (↑e) i m * mirror m e (Y m)
    simp only [mirror, en_Tensor.val, en_Tensor.sign, en_parity, if_neg h, ok.layout, ok.net, pow_mul', ← neg_one_pow_eq_pow_mod_two, Nat.mul_add_div two_pos]
    simp only [← pow_mul']
    obtain k | k := neg_one_pow_eq_or ℝ (en_position n e * en_odd n (m / 32)) <;> split <;> simp [k] <;> ring

variable (h : Fit C n)
include h

theorem Fit.cases (e : State n) : ∃ r, en_position n e = 2 * r ∨ en_position n e = 2 * r + 1 ∧ du_mult n r = 2 := by
  obtain ⟨lt, k⟩ := h.N.position e.2
  --> lt : en_position n ↑e < 2 * en_slots n;  k : en_state n (en_position n ↑e) = ↑e
  exact (en_position n e).even_or_odd'.imp fun r => .imp_right fun c => ⟨c, if_pos (by rw [c] at k; /-> r : ℕ;  k : en_state n (2 * r + 1) = ↑e;  c : en_position n ↑e = 2 * r + 1  ⊢ r < en_slots n ∧ en_state n (2 * r + 1) < en_states n -/ omega)⟩

theorem Fit.many (r) : du_many n r = du_mult n r := by rw [du_many, du_mults, pair_div h.N.lt, pair_mod h.N.lt]

theorem Fit.odd (hi : i < sp_chi n) : du_odd n i = en_odd n (i / 32) := by
  rw [du_odd, du_parities, pair_div h.N.lt, pair_mod h.N.lt, if_pos (lt_width (a := 0) hi)]

theorem Fit.width : du_width n 0 ≤ 160 := Nat.div_le_div_right (c := 32) (Nat.add_le_add_right h.chi 31)

theorem Fit.reads (A) : Reads n (du_state n A) (du_word A) := fun c i => by
  --> ⊢ (∀ (s : ℕ), du_state n A c i s ≤ du_max) ∧ (i < sp_chi n → ∀ (e : ℕ), Rep (du_state n A c i (du_code n e)) (entry n (du_word A) c i e) 1)
  refine ⟨fun _ => by have := one_le_max; simp only [du_state, du_blend_def, du_flip, du_avg]; split_ifs <;> omega, fun hi e => ?_⟩
  --> hi : i < sp_chi n;  e : ℕ  ⊢ Rep (du_state n A c i (du_code n e)) (entry n (du_word A) c i e) 1
  unfold entry du_code
  --> ⊢ Rep (du_state n A c i (if e < en_states n then 4 * en_position n e + du_mult n (en_position n e / 2) else 0)) (if h : e < en_states n then (mirror i ⟨e, h⟩ fun o => dec (du_word A c i o)) / 2 else 0) 1
  split
  swap; /-> h✝ : ¬e < en_states n  ⊢ Rep (du_state n A c i 0) 0 1 -/ simp [du_state, Rep]
  --> h✝ : e < en_states n
  --> ⊢ Rep (du_state n A c i (4 * en_position n e + du_mult n (en_position n e / 2))) ((mirror i ⟨e, h✝⟩ fun o => dec (du_word A c i o)) / 2) 1
  obtain ⟨r, k⟩ := h.cases ⟨e, ‹_›⟩
  --> r : ℕ;  k : en_position n ↑⟨e, h✝⟩ = 2 * r ∨ en_position n ↑⟨e, h✝⟩ = 2 * r + 1 ∧ du_mult n r = 2
  have at_add := @at_add A.size c i (2 * r) 1 (by omega)
  --> at_add : du_at A.size c i (2 * r + 1) = du_at A.size c i (2 * r) + 64 * 1
  have x (o) := Rep.refl (du_word A c i o)
  --> x : ∀ (o : ℕ), Rep (du_word A c i o) (dec (du_word A c i o)) 0
  have a := And.intro ((x (2 * r)).avg (.refl du_one)) ((x (2 * r)).avg (x (2 * r + 1)))
  --> a : Rep (du_avg (du_word A c i (2 * r)) du_one) ((dec (du_word A c i (2 * r)) + dec du_one) / 2) ((0 + 0) / 2 + 1) ∧ Rep (du_avg (du_word A c i (2 * r)) (du_word A c i (2 * r + 1))) ((dec (du_word A c i (2 * r)) + dec (du_word A c i (2 * r + 1))) / 2) ((0 + 0) / 2 + 1)
  have b := ((x (2 * r)).avg ((x (2 * r + 1)).flip 1)).flip (en_odd n (i / 32))
  --> b : Rep (du_flip (en_odd n (i / 32)) (du_avg (du_word A c i (2 * r)) (du_flip 1 (du_word A c i (2 * r + 1))))) ((-1) ^ en_odd n (i / 32) * ((dec (du_word A c i (2 * r)) + (-1) ^ 1 * dec (du_word A c i (2 * r + 1))) / 2)) ((0 + 0) / 2 + 1)
  simp [du_word, at_add, du_flip.eq_1 1] at a b
  --> a : Rep (du_avg (A.words (du_at A.size c i (2 * r))) du_one) (dec (A.words (du_at A.size c i (2 * r))) / 2) 1 ∧ Rep (du_avg (A.words (du_at A.size c i (2 * r))) (A.words (du_at A.size c i (2 * r) + 64))) ((dec (A.words (du_at A.size c i (2 * r))) + dec (A.words (du_at A.size c i (2 * r) + 64))) / 2) 1
  --> b : Rep (du_flip (en_odd n (i / 32)) (du_avg (A.words (du_at A.size c i (2 * r))) (du_max - A.words (du_at A.size c i (2 * r) + 64)))) ((-1) ^ en_odd n (i / 32) * ((dec (A.words (du_at A.size c i (2 * r))) + -dec (A.words (du_at A.size c i (2 * r) + 64))) / 2)) 1
  obtain k | k := k
  --> k : en_position n ↑⟨e, h✝⟩ = 2 * r
  · obtain m | m := mult_cases n r <;> simp [du_state, du_blend_def, mirror, du_word, at_add, show en_position n e = _ from k, m, a, ← mul_assoc, Nat.mul_add_div,
      Nat.add_mod, pow_mul, show 8 * r % 4 = 0 by omega]
  --> k : en_position n ↑⟨e, h✝⟩ = 2 * r + 1 ∧ du_mult n r = 2
  · simpa [du_state, du_blend_def, h.odd hi, mirror, du_word, at_add, show en_position n e = _ ∧ _ from k, Nat.mul_add_div, pow_mul, pow_succ, mul_div_assoc,
      show (4 * (2 * r + 1) + 2) % 8 = 6 ∧ (4 * (2 * r + 1) + 2) / 8 = r by omega] using b

theorem Fit.const (z : ℝ) : mirror i e (fun o =>
    letI f := if du_mult n (o / 2) = 1 then 2 else o % 2; if f = 2 ∨ f = en_odd n (i / 32) % 2 then z else 0) = z := by
  simp only [mirror, pow_mul', neg_one_pow_eq_pow_mod_two (en_odd ..), Nat.mul_add_div two_pos]
  obtain ⟨r, c⟩ := h.cases e
  --> r : ℕ;  c : en_position n ↑e = 2 * r ∨ en_position n ↑e = 2 * r + 1 ∧ du_mult n r = 2  ⊢ (long)
  obtain m | m := mult_cases n r <;> obtain k | k := (en_odd n (i / 32)).mod_two_eq_zero_or_one <;> cases c <;>
    simp_all [Nat.mul_add_div, pow_succ]

theorem Fit.congr (k : ∀ o, Live n o → o / 2 = en_position n e / 2 → Y o = Y' o) : mirror i e Y = mirror i e Y' := by
  have := (h.N.position e.2).1
  --> this : en_position n ↑e < 2 * en_slots n
  have := mult_cases n (en_position n e / 2)
  --> this : du_mult n (en_position n ↑e / 2) = 2 ∨ du_mult n (en_position n ↑e / 2) = 1
  unfold mirror
  --> ⊢ (have s := en_position n ↑e; (-1) ^ (s * en_odd n (i / 32)) * (Y (2 * (s / 2)) + if du_mult n (s / 2) = 1 then 0 else (-1) ^ s * Y (2 * (s / 2) + 1))) = have s := en_position n ↑e; (-1) ^ (s * en_odd n (i / 32)) * (Y' (2 * (s / 2)) + if du_mult n (s / 2) = 1 then 0 else (-1) ^ s * Y' (2 * (s / 2) + 1))
  refine congrArg _ (congrArg₂ _ (k _ ?_ ?_) (ite_congr rfl (fun _ => rfl) fun _ => congrArg _ (k _ ?_ ?_))) <;> simp [Live, Nat.mul_add_div] <;> omega

theorem Fit.gather : ∑ e : State n, mirror i e Y = ∑ r ∈ range (en_slots n), du_mult n r * Y (2 * r + en_odd n (i / 32) % du_mult n r) := by
  refine ((sum_range _).symm.trans (h.N.sum_states fun _ s =>
    (-1) ^ (s * _) * (Y (2 * (s / 2)) + if du_mult n (s / 2) = 1 then 0 else (-1) ^ s * Y (2 * (s / 2) + 1))) :).trans (sum_congr rfl fun r hr => ?_)
  --> r : ℕ;  hr : r ∈ range (en_slots n)
  --> ⊢ (∑ b ∈ range 2, if en_state n (2 * r + b) < en_states n then (-1) ^ ((2 * r + b) * en_odd n (i / 32)) * (Y (2 * ((2 * r + b) / 2)) + if du_mult n ((2 * r + b) / 2) = 1 then 0 else (-1) ^ (2 * r + b) * Y (2 * ((2 * r + b) / 2) + 1)) else 0) = …
  rw [mem_range] at hr
  --> hr : r < en_slots n
  simp only [pow_mul' _ _ (en_odd ..), neg_one_pow_eq_pow_mod_two (en_odd ..), Nat.mul_add_div two_pos, sum_range_succ]
  by_cases c : en_state n (2 * r + 1) < en_states n <;> obtain k | k := (en_odd n (i / 32)).mod_two_eq_zero_or_one <;>
    simp [du_mult, hr, c, k, ((h.three 0 three_pos).2.2 r hr).1, pow_succ, Nat.mod_one] <;> ring

theorem Fit.sector {a x c} (ha : a % 6 = 0) (hi : i < sp_chi n) (k : ∀ e : State n, Rep ((x : ℕ → ℕ → ℕ → ℕ) c i e) (v e) 8) (le : 9 ≤ ε) :
    Row i (du_fold n a (fun c i o => x c i (en_state n o)) c i) v ε := by
  let w (s) := if h : en_state n s < _ then v ⟨_, h⟩ else 0
  replace k {s} (h : en_state n s < en_states n) : Rep (x c i (en_state n s)) (w s) 8 := (k ⟨_, h⟩).mono (by simp [w, h]) le_rfl
  refine ⟨fun o => if du_mult n (o / 2) = 1 then w (2 * (o / 2)) else (w (2 * (o / 2)) + (-1) ^ (o % 2 + en_odd n (i / 32)) * w (2 * (o / 2) + 1)) / 2,
    fun o l => ?_, fun e => ?_⟩
  --> o : ℕ;  l : Live n o
  --> ⊢ Rep (du_fold n a (fun c i o => x c i (en_state n o)) c i o) ((fun o => if du_mult n (o / 2) = 1 then w (2 * (o / 2)) else (w (2 * (o / 2)) + (-1) ^ (o % 2 + en_odd n (i / 32)) * w (2 * (o / 2) + 1)) / 2) o) ε
  · have := k ((h.three 0 three_pos).2.2 (o / 2) (by have := l.1; omega)).1
    --> this : Rep (x c i (en_state n (2 * (o / 2)))) (w (2 * (o / 2))) 8
    simp only [du_fold, du_sector, if_pos ha, h.odd hi]
    --> ⊢ Rep (if du_mult n (o / 2) = 1 then x c i (en_state n (2 * (o / 2))) else du_avg (x c i (en_state n (2 * (o / 2)))) (du_flip (o % 2 + en_odd n (i / 32)) (x c i (en_state n (2 * (o / 2) + 1))))) (if du_mult n (o / 2) = 1 then w (2 * (o / 2)) else …) ε
    split_ifs with m
    --> m : du_mult n (o / 2) = 1  ⊢ Rep (x c i (en_state n (2 * (o / 2)))) (w (2 * (o / 2))) ε
    · exact this.mono rfl (by linarith)
    --> m : ¬du_mult n (o / 2) = 1  ⊢ Rep (du_avg (x c i (en_state n (2 * (o / 2)))) …) (… / 2) ε
    · exact (this.avg ((k (by simp [du_mult] at m; exact m.2)).flip _)).mono rfl (by linarith)
  --> e : State n
  --> ⊢ v e = mirror i e fun o => if du_mult n (o / 2) = 1 then w (2 * (o / 2)) else (w (2 * (o / 2)) + (-1) ^ (o % 2 + en_odd n (i / 32)) * w (2 * (o / 2) + 1)) / 2
  rw [show v e = w (en_position n e) by simp [w, h.N.position e.2], mirror]
  obtain ⟨r, c | c⟩ := h.cases e
  --> k : ∀ {s : ℕ}, en_state n s < en_states n → Rep (x c✝ i (en_state n s)) (w s) 8;  r : ℕ
  --> c : en_position n ↑e = 2 * r  ⊢ (long)
  · obtain m | m := mult_cases n r <;> simp [m, c, Nat.mul_add_div, pow_mul]; /-> m : du_mult n r = 2  ⊢ w (2 * r) = (w (2 * r) + (-1) ^ en_odd n (i / 32) * w (2 * r + 1)) / 2 + (w (2 * r) + (-1) ^ (1 + en_odd n (i / 32)) * w (2 * r + 1)) / 2 -/ ring
  --> k : ∀ {s : ℕ}, en_state n s < en_states n → Rep (x c✝ i (en_state n s)) (w s) 8;  r : ℕ
  --> c : en_position n ↑e = 2 * r + 1 ∧ du_mult n r = 2  ⊢ (long)
  obtain k | k := neg_one_pow_eq_or ℝ (en_odd n (i / 32)) <;> simp [c, k, Nat.mul_add_div, pow_mul, pow_add] <;> ring

theorem Fit.weight {y} (hj : j < 3) (k : Row i x v ε) (eq : ∀ o, Live n o → du_mul (du_weight n j (o / 2)) (x o) = y o) :
    Row i y (fun e : State n => du_diagonal n j e / du_most n (j + 3) * v e) (ε + 1 + 2) := by
  obtain ⟨Y, a, b⟩ := k
  --> Y : ℕ → ℝ;  a : ∀ (o : ℕ), Live n o → Rep (x o) (Y o) ε;  b : ∀ (e : State n), v e = mirror i e Y
  have k {o} (l : Live n o) := (h.three j hj).2.2 _ (Nat.div_lt_of_lt_mul l.1)
  --> k : ∀ {o : ℕ}, Live n o → en_state n (2 * (o / 2)) < en_states n ∧ du_weight n j (o / 2) ≤ du_max ∧ du_diagonal n j (en_state n (2 * (o / 2) + (du_mult n (o / 2) - 1))) = du_diagonal n j (en_state n (2 * (o / 2)))
  refine ⟨fun o => du_diagonal n j (en_state n (2 * (o / 2))) / du_most n (j + 3) * Y o, fun o l => ?_, fun e => ?_⟩
  --> o : ℕ;  l : Live n o
  --> ⊢ Rep (y o) ((fun o => du_diagonal n j (en_state n (2 * (o / 2))) / du_most n (j + 3) * Y o) o) (ε + 1 + 2)
  · have := (k l).2.1
    --> this : du_weight n j (o / 2) ≤ du_max
    simp only [← eq o l, du_weight, if_pos (Nat.div_lt_of_lt_mul l.1)] at this ⊢
    --> this : du_enc (du_diagonal n j (en_state n (2 * (o / 2))) / du_most n (j + 3)) ≤ du_max
    --> ⊢ Rep (du_mul (du_enc (… / du_most n (j + 3))) (x o)) (du_diagonal n j (en_state n (2 * (o / 2))) / du_most n (j + 3) * Y o) (ε + 1 + 2)
    exact (a o l).mul this
  --> e : State n
  --> ⊢ … e = mirror i e fun o => du_diagonal n j (en_state n (2 * (o / 2))) / du_most n (j + 3) * Y o
  simp only [b, ← mirror_mul]
  --> ⊢ (mirror i e fun o => … * Y o) = …
  refine h.congr fun o l s => congrArg (· / _ * _) ?_
  --> o : ℕ;  l : Live n o;  s : o / 2 = en_position n ↑e / 2
  --> ⊢ du_diagonal n j ↑e = du_diagonal n j (en_state n (2 * (o / 2)))
  have := (k l).2.2
  --> this : du_diagonal n j (en_state n (2 * (o / 2) + (du_mult n (o / 2) - 1))) = du_diagonal n j (en_state n (2 * (o / 2)))
  rw [← (h.N.position e.2).2]
  --> ⊢ du_diagonal n j (en_state n (en_position n ↑e)) = du_diagonal n j (en_state n (2 * (o / 2)))
  obtain ⟨r, c | c⟩ := h.cases e
  --> r : ℕ;  c : en_position n ↑e = 2 * r
  · simp [s, c]
  --> r : ℕ;  c : en_position n ↑e = 2 * r + 1 ∧ du_mult n r = 2
  · simpa [s, c, Nat.mul_add_div] using this

end
end Duo
end

section -- Duo.Noise
/-! A rounding error is the same as a small change in the noise. -/
namespace Duo
open Chance Finset Numerics
fast_order
set_option maxHeartbeats 200000
noncomputable section

abbrev Noise (n : ℕ) := ℕ → Fin 2 → Bond n → Fin (2 * en_slots n + 1) → ℝ
abbrev Wide (n : ℕ) := Matrix (Bond n × State n) (Fin 2) ℝ
abbrev Narrow (n : ℕ) := Matrix (Bond n) (Fin 2) ℝ

variable {n a t l m l' m' : ℕ} {d : Draw} {C : en_Cert} {x y z : ℕ → ℕ → ℕ → ℕ} {P Q : Noise n → Prop} {U : Fin 2 → Bond n → ℕ → ℝ}

/-- `P` holds after a small change to the random numbers from `l` to `m`. -/
def Some (d : Draw) (l m : ℕ) (P : Noise n → Prop) : Prop := ∃ ζ : Noise n,
  (∀ s c i o, ζ s c i o ^ 2 ≤ if 4 ≤ s ∧ o < du_size n (s % 24) then du_slack n (s % 24) i ^ 2 else 0) ∧
  ∀ ξ : Noise n, (∀ s, l ≤ s ∧ s < m → ∀ c i o, ξ s c i o = du_gauss d s c i o - du_mid + ζ s c i o) → P ξ

theorem Some.mono (p : Some d l m P) (k : ∀ ξ, P ξ → Q ξ) (le : l' ≤ l ∧ m ≤ m' := by omega) : Some d l' m' Q :=
  p.imp fun _ => .imp_right fun p ξ e => k ξ (p ξ fun s _ => e s (by omega))

theorem Some.and (p : Some d l m P) (q : Some d l' m' Q) (le : l ≤ m ∧ m ≤ l' ∧ l' ≤ m' := by omega) : Some d l m' fun ξ => P ξ ∧ Q ξ := by
  obtain ⟨⟨ζ, a, p⟩, ζ', b, q⟩ := And.intro p q
  --> ζ : Noise n
  --> a : ∀ (s : ℕ) (c : Fin 2) (i : Bond n) (o : Fin (2 * en_slots n + 1)), ζ s c i o ^ 2 ≤ if 4 ≤ s ∧ ↑o < du_size n (s % 24) then du_slack n (s % 24) ↑i ^ 2 else 0
  --> p : ∀ (ξ : Noise n), (∀ (s : ℕ), l ≤ s ∧ s < m → ∀ (c : Fin 2) (i : Bond n) (o : Fin (2 * en_slots n + 1)), ξ s c i o = ↑(du_gauss d s ↑c ↑i ↑o) - ↑du_mid + ζ s c i o) → P ξ
  --> ζ' : Noise n
  --> b : ∀ (s : ℕ) (c : Fin 2) (i : Bond n) (o : Fin (2 * en_slots n + 1)), ζ' s c i o ^ 2 ≤ if 4 ≤ s ∧ ↑o < du_size n (s % 24) then du_slack n (s % 24) ↑i ^ 2 else 0
  --> q : ∀ (ξ : Noise n), (∀ (s : ℕ), l' ≤ s ∧ s < m' → ∀ (c : Fin 2) (i : Bond n) (o : Fin (2 * en_slots n + 1)), ξ s c i o = ↑(du_gauss d s ↑c ↑i ↑o) - ↑du_mid + ζ' s c i o) → Q ξ
  refine ⟨fun s => if s < m then ζ s else ζ' s, fun s => ?_, fun ξ e => ⟨p ξ fun s h => ?_, q ξ fun s h => ?_⟩⟩
  --> s : ℕ
  --> ⊢ ∀ (c : Fin 2) (i : Bond n) (o : Fin (2 * en_slots n + 1)), (fun s => if s < m then ζ s else ζ' s) s c i o ^ 2 ≤ if 4 ≤ s ∧ ↑o < du_size n (s % 24) then du_slack n (s % 24) ↑i ^ 2 else 0
  · dsimp only; split; /-> h✝ : s < m  ⊢ ∀ (c : Fin 2) (i : Bond n) (o : Fin (2 * en_slots n + 1)), ζ s c i o ^ 2 ≤ … -/ exacts [a s, b s]
  --> ξ : Noise n
  --> e : ∀ (s : ℕ), l ≤ s ∧ s < m' → ∀ (c : Fin 2) (i : Bond n) (o : Fin (2 * en_slots n + 1)), ξ s c i o = ↑(du_gauss d s ↑c ↑i ↑o) - ↑du_mid + (fun s => if s < m then ζ s else ζ' s) s c i o
  --> s : ℕ;  h : l ≤ s ∧ s < m
  --> ⊢ ∀ (c : Fin 2) (i : Bond n) (o : Fin (2 * en_slots n + 1)), ξ s c i o = ↑(du_gauss d s ↑c ↑i ↑o) - ↑du_mid + ζ s c i o
  · simpa only [if_pos h.2] using e s (by omega)
  --> ξ : Noise n
  --> e : ∀ (s : ℕ), l ≤ s ∧ s < m' → ∀ (c : Fin 2) (i : Bond n) (o : Fin (2 * en_slots n + 1)), ξ s c i o = ↑(du_gauss d s ↑c ↑i ↑o) - ↑du_mid + (fun s => if s < m then ζ s else ζ' s) s c i o
  --> s : ℕ;  h : l' ≤ s ∧ s < m'
  --> ⊢ ∀ (c : Fin 2) (i : Bond n) (o : Fin (2 * en_slots n + 1)), ξ s c i o = ↑(du_gauss d s ↑c ↑i ↑o) - ↑du_mid + ζ' s c i o
  · simpa only [if_neg (le.2.1.trans h.1).not_gt] using e s (by omega)

def hiss (t a : ℕ) (ξ : Noise n) (c : Fin 2) (i : Bond n) (o : ℕ) : ℝ := du_unit n a i * du_sigma n a i / 2 ^ 59 * ξ (24 * t + a) c i (.ofNat _ o)
def noise (t a : ℕ) (ξ : Noise n) : Wide n := .of fun p c => mirror p.1 p.2 (hiss t a ξ c p.1)
def murmur (t a : ℕ) (ξ : Noise n) : Narrow n := .of fun i c => hiss t a ξ c i 0

def wide (n a : ℕ) (x : ℕ → ℕ → ℕ → ℕ) : Wide n := .of fun p c => du_unit n a p.1 * mirror p.1 p.2 fun o => dec (x c p.1 o)
def narrow (n a : ℕ) (x : ℕ → ℕ → ℕ → ℕ) : Narrow n := .of fun i c => du_unit n a i * dec (x c i 0)

/-- Equal in the rows that array `a` stores. -/
def Same (a : ℕ) (U V : Wide n) : Prop := ∀ (i : Bond n) e c, i < du_rows n a → U (i, e) c = V (i, e) c

theorem rows_eq (h : ¬(a % 12 = 7 ∨ a % 12 = 8)) : du_rows n a = sp_chi n := if_neg h
theorem rows_le (n a) : du_rows n a ≤ sp_chi n := by unfold du_rows; /-> ⊢ (if a % 12 = 7 ∨ a % 12 = 8 then min (32 * du_inner n) (sp_chi n) else sp_chi n) ≤ sp_chi n -/ split <;> simp
theorem size_eq (h : a % 6 ≠ 3 ∧ a % 6 ≠ 4) : du_size n a = 2 * en_slots n := by simp [du_size, h]
theorem lt_rows (i : Bond n) (h : ¬(a % 12 = 7 ∨ a % 12 = 8) := by omega) : i < du_rows n a := i.2.trans_eq (rows_eq h).symm

theorem Same.eq {U V : Wide n} (k : Same a U V) (h : ¬(a % 12 = 7 ∨ a % 12 = 8) := by omega) : U = V := Matrix.ext fun _ _ => k _ _ _ (lt_rows _ h)

abbrev Used (n a i o : ℕ) : Prop := i < du_rows n a ∧ o < du_size n a ∧ o % 2 < du_mult n (o / 2)

/-- Array `a` has the words `z`. It started from `x` and `y`, and `U` was added. -/
def Made (d : Draw) (t a : ℕ) (x y z : ℕ → ℕ → ℕ → ℕ) (U : Fin 2 → Bond n → ℕ → ℝ) : Prop := ∀ (c : Fin 2) (i : Bond n) o, Used n a i o →
  letI w := du_mix n d t a c i o (x c i o) (y c i o)
  w ≤ du_max ∧ Rep (z c i o) (dec w + U c i o / du_unit n a i) (du_slip n a (i / 32))

theorem unit_pos (n a i : ℕ) : 0 < du_unit n a i := by unfold du_unit; /-> ⊢ 0 < 2 ^ 123 * 0.5 ^ du_exp n a (i / 32) -/ positivity
theorem slip_nonneg (n a K) : 0 ≤ du_slip n a K := by unfold du_slip; /-> ⊢ 0 ≤ if a % 2 = 0 then ↑(if K < du_low n a then 1 else 536870912) else 1 + 2 ^ du_lift n a K / 256 * ↑(∑ p ∈ range 24, if du_target p = a then du_count n p K else 0) -/ positivity
theorem carry_nonneg {i} : 0 ≤ du_carry n a i := by have := slip_nonneg n (a - 1) (i / 32); unfold du_carry; /-> this : 0 ≤ du_slip n (a - 1) (i / 32)  ⊢ 0 ≤ if a % 6 = 0 then 11 else if a % 6 = 2 then du_slip n (a - 1) (i / 32) + 3 else if a % 6 = 4 then du_slip n (a - 1) (i / 32) * 2 * ↑(en_slots n) else 0 -/ positivity

theorem used_zero (i : Bond n) (ha : a % 6 = 4) : Used n a i 0 := ⟨lt_rows i, by simp [du_size, ha], by have := mult_cases n (0 / 2); /-> this : du_mult n (0 / 2) = 2 ∨ du_mult n (0 / 2) = 1  ⊢ 0 % 2 < du_mult n (0 / 2) -/ omega⟩

theorem Made.valid (m : Made d t a x y z U) (c : Fin 2) {i : Bond n} {o} (u : Used n a i o) : x c i o ≤ du_max :=
  of_not_fail ((du_mix_def ..).ge.trans (m c i o u).1)

variable (h : Fit C n)
include h

theorem Fit.size (a) : du_size n a ≤ 2 * en_slots n := by have := h.slots; unfold du_size; /-> this : en_slots n ≤ 2000 ∧ 0 < en_slots n ∧ en_states n ≤ 4096  ⊢ (if a % 6 = 3 then en_slots n else if a % 6 = 4 then 1 else 2 * en_slots n) ≤ 2 * en_slots n -/ split_ifs <;> omega

theorem Fit.scale {u X Y Z v ε} {i : Bond n} (hu : u < 48) (k : Rep Y v ε) (ok : Z ≤ du_max) (e : Z = if Y = du_one then X else du_scale (du_index n u i) X Y) :
    X ≤ du_max ∧ Rep Z (dec X + du_ratio n u i * v) (du_gain (du_index n u i) * (ε + 3)) := by
  have r := (h.rest u hu i i.2).1
  --> r : du_rest (du_index n u ↑i) ≤ du_max
  have j : du_index n u i / 8192 % 5 = n ∧ du_index n u i / 8192 / 5 = u ∧ du_index n u i % 8192 = i := by
    have := h.N.lt; have := h.chi
    --> this✝ : n < 5;  this : sp_chi n ≤ 5120
    simp only [du_index, show u % 64 = u ∧ n % 8 = n ∧ i.1 % 8192 = i ∧ i.1 < 8192 by omega, pair_div, pair_mod, h.N.lt, and_self]
  have g : du_gain (du_index n u i) * (du_ratio n u i / (max (du_gain (du_index n u i)) 1 : ℕ)) = du_ratio n u i := by
    simp only [du_gain, j, if_pos i.2, du_whole]; split_ifs with z <;> simp [z]; /-> z : ¬du_ratio n u ↑i = 0;  h✝ : ¬|du_ratio n u ↑i| < 0.99  ⊢ (↑(du_floor |du_ratio n u ↑i|) + 1) * (du_ratio n u ↑i / (↑(du_floor |du_ratio n u ↑i|) + 1)) = du_ratio n u ↑i -/ field
  simp only [du_scale_def, du_rest, j, if_pos i.2] at r e
  --> r : du_enc (du_ratio n u ↑i / ↑(max (du_gain (du_index n u ↑i)) 1)) ≤ du_max
  --> e : Z = if Y = du_one then X else du_axpy X (du_gain (du_index n u ↑i)) (du_mul (du_enc (du_ratio n u ↑i / ↑(max (du_gain (du_index n u ↑i)) 1))) Y)
  subst e
  --> ok : (if Y = du_one then X else du_axpy X (du_gain (du_index n u ↑i)) (du_mul (du_enc (du_ratio n u ↑i / ↑(max (du_gain (du_index n u ↑i)) 1))) Y)) ≤ du_max
  --> ⊢ X ≤ du_max ∧ Rep (if Y = du_one then X else du_axpy X (du_gain (du_index n u ↑i)) (du_mul (du_enc (du_ratio n u ↑i / ↑(max (du_gain (du_index n u ↑i)) 1))) Y)) (dec X + du_ratio n u ↑i * v) …
  suffices _ ∧ ∃ w, dec _ = dec X + du_gain (du_index n u i) * w ∧ |w - du_ratio n u i / (max (du_gain (du_index n u i)) 1 : ℕ) * v| ≤ (ε + 1 + 2) / 2 ^ 59 from
    this.imp_right fun ⟨w, e, le⟩ => (congrArg (|· - _|) e).trans_le <| by
      --> this : X ≤ du_max ∧ ∃ w, dec (if Y = du_one then X else du_axpy X (du_gain (du_index n u ↑i)) (du_mul (du_enc (du_ratio n u ↑i / ↑(max (du_gain (du_index n u ↑i)) 1))) Y)) = dec X + ↑(du_gain (du_index n u ↑i)) * w ∧ |w - du_ratio n u ↑i / ↑(max (du_gain (du_index n u ↑i)) 1) * v| ≤ (ε + 1 + 2) / 2 ^ 59
      --> x✝ : ∃ w, dec (if Y = du_one then X else du_axpy X (du_gain (du_index n u ↑i)) (du_mul (du_enc (du_ratio n u ↑i / ↑(max (du_gain (du_index n u ↑i)) 1))) Y)) = dec X + ↑(du_gain (du_index n u ↑i)) * w ∧ |w - du_ratio n u ↑i / ↑(max (du_gain (du_index n u ↑i)) 1) * v| ≤ (ε + 1 + 2) / 2 ^ 59
      --> w : ℝ;  e : dec (if Y = du_one then X else …) = dec X + ↑(du_gain (du_index n u ↑i)) * w
      --> le : |w - du_ratio n u ↑i / ↑(max (du_gain (du_index n u ↑i)) 1) * v| ≤ (ε + 1 + 2) / 2 ^ 59
      --> ⊢ |dec X + ↑(du_gain (du_index n u ↑i)) * w - (dec X + du_ratio n u ↑i * v)| ≤ ↑(du_gain (du_index n u ↑i)) * (ε + 3) / 2 ^ 59
      grw [show ε + 3 = ε + 1 + 2 by ring, mul_div_assoc, ← le]
      --> ⊢ … ≤ ↑(du_gain (du_index n u ↑i)) * |w - du_ratio n u ↑i / ↑(max (du_gain (du_index n u ↑i)) 1) * v|
      nth_rw 2 [← Nat.abs_cast]
      --> ⊢ … ≤ |↑(du_gain (du_index n u ↑i))| * …
      exact (congrArg _ (by linear_combination v * g)).trans_le (abs_mul ..).le
  --> ⊢ X ≤ du_max ∧ ∃ w, dec … = dec X + ↑(du_gain (du_index n u ↑i)) * w ∧ |w - du_ratio n u ↑i / ↑(max (du_gain (du_index n u ↑i)) 1) * v| ≤ (ε + 1 + 2) / 2 ^ 59
  split_ifs at ok ⊢ with e
  --> e : Y = du_one;  ok : X ≤ du_max  ⊢ X ≤ du_max ∧ ∃ w, dec X = … ∧ …
  · exact ⟨ok, _, by simp [e], (k.product r).trans (by linarith)⟩
  --> e : ¬Y = du_one;  ok : … ≤ du_max
  --> ⊢ X ≤ du_max ∧ ∃ w, dec (du_axpy X (du_gain (du_index n u ↑i)) …) = … ∧ …
  · exact (dec_axpy ok).imp_right fun e => ⟨_, e, k.mul r⟩

theorem Fit.mix {c o X Y v w ε} {i : Bond n} (ha : a < 24) (hx : Rep X v ε) (hy : Rep Y w 11) (ok : du_mix n d t a c i o X Y ≤ du_max) :
    Rep (du_mix n d t a c i o X Y) (du_ratio n a i * v + du_ratio n (a + 24) i * w + du_sigma n a i * (du_gauss d (24 * t + a) c i o - du_mid) / 2 ^ 59)
      (du_gain (du_index n (a + 24) i) * 14 + du_gain (du_index n a i) * (ε + 3)) := by
  rw [du_mix] at *
  --> ok : (let sigma := du_sigma n a ↑i; let u := du_one + sigma * du_gauss d (24 * t + a) c (↑i) o - du_mid * sigma; let v := if Y = du_one then u else du_scale (du_index n (a + 24) ↑i) u Y; du_guard X (if X = du_one then v else du_scale (du_index n a ↑i) v X)) ≤ du_max
  --> ⊢ Rep (let sigma := du_sigma n a ↑i; let u := du_one + sigma * du_gauss d (24 * t + a) c (↑i) o - du_mid * sigma; let v := if Y = du_one then u else du_scale (du_index n (a + 24) ↑i) u Y; du_guard X (if X = du_one then v else du_scale (du_index n a ↑i) v X)) … …
  have : X ≤ du_max := of_not_fail ok
  simp only [du_guard, if_pos this] at ok ⊢
  obtain ⟨ok, p⟩ := h.scale (by omega) hx ok rfl
  --> ok : (if Y = du_one then du_one + du_sigma n a ↑i * du_gauss d (24 * t + a) c (↑i) o - du_mid * du_sigma n a ↑i else du_scale (du_index n (a + 24) ↑i) (du_one + du_sigma n a ↑i * du_gauss d (24 * t + a) c (↑i) o - du_mid * du_sigma n a ↑i) Y) ≤ du_max
  --> ⊢ (long)
  obtain ⟨ok, q⟩ := h.scale (by omega) hy ok rfl
  --> ok : du_one + du_sigma n a ↑i * du_gauss d (24 * t + a) c (↑i) o - du_mid * du_sigma n a ↑i ≤ du_max
  --> q : Rep (if Y = du_one then du_one + du_sigma n a ↑i * du_gauss d (24 * t + a) c (↑i) o - du_mid * du_sigma n a ↑i else du_scale (du_index n (a + 24) ↑i) (du_one + du_sigma n a ↑i * du_gauss d (24 * t + a) c (↑i) o - du_mid * du_sigma n a ↑i) Y) (dec (du_one + du_sigma n a ↑i * du_gauss d (24 * t + a) c (↑i) o - du_mid * du_sigma n a ↑i) + du_ratio n (a + 24) ↑i * w) (↑(du_gain (du_index n (a + 24) ↑i)) * (11 + 3))
  --> ⊢ (long)
  rw [dec_of_le ok, Nat.cast_sub (by grw [← le_self_add, du_sigma, min_le_right]; decide)] at q
  --> q : Rep … ((↑(du_one + …) - ↑(du_mid * du_sigma n a ↑i)) / 2 ^ 59 - 1 + du_ratio n (a + 24) ↑i * w) …
  --> ⊢ (long)
  push_cast [Rep, abs_le, cast_one] at p q ⊢
  constructor <;> linarith only [p, q]

theorem Fit.site {v w : Fin 2 → Bond n → ℕ → ℝ} (m : Made d t a x y z U) (ha : a < 24 ∧ 4 ≤ 24 * t + a ∧ ¬(a % 6 = 1 ∨ a % 6 = 3 ∨ a % 14 = 2))
    (k : ∀ (c : Fin 2) (i : Bond n) o, Used n a i o → Rep (x c i o) (v c i o) (du_carry n a i) ∧ Rep (y c i o) (w c i o) 11) :
    Some d (24 * t + a) (24 * t + a + 1) fun ξ => ∀ (c : Fin 2) (i : Bond n) o, Used n a i o →
      du_unit n a i * dec (z c i o) = du_first n a i * v c i o + du_factor n (a + 24) i * w c i o + U c i o + hiss t a ξ c i o := by
  have (c : Fin 2) (i : Bond n) (o) (u : Used n a i o) : ∃ ζ : ℝ, ζ ^ 2 ≤ du_slack n a i ^ 2 ∧ du_unit n a i * dec (z c i o) = du_factor n a i * v c i o +
      du_factor n (a + 24) i * w c i o + U c i o + du_unit n a i * du_sigma n a i / 2 ^ 59 * (du_gauss d (24 * t + a) c i o - du_mid + ζ) := by
    have e := (m c i o u).2.trans ((congrArg _ (add_sub_add_right_eq_sub ..)).trans_le (h.mix ha.1 (k c i o u).1 (k c i o u).2 (m c i o u).1))
    --> e : Rep (z (↑c) (↑i) o) (du_ratio n a ↑i * v c i o + du_ratio n (a + 24) ↑i * w c i o + ↑(du_sigma n a ↑i) * (↑(du_gauss d (24 * t + a) (↑c) (↑i) o) - ↑du_mid) / 2 ^ 59 + U c i o / du_unit n a ↑i) (↑(du_gain (du_index n (a + 24) ↑i)) * 14 + ↑(du_gain (du_index n a ↑i)) * (du_carry n a ↑i + 3) + du_slip n a (↑i / 32))
    have := unit_pos n a i
    --> this : 0 < du_unit n a ↑i
    have : 0 < du_sigma n a i := le_max_left 1 _
    rw [Rep, add_comm _ (du_slip ..), ← du_error] at e
    --> e : |dec (z (↑c) (↑i) o) - …| ≤ du_error n a ↑i / 2 ^ 59
    generalize eq : dec _ - _ = ζ at e
    --> ζ : ℝ
    --> eq : dec (z (↑c) (↑i) o) - (du_ratio n a ↑i * v c i o + du_ratio n (a + 24) ↑i * w c i o + ↑(du_sigma n a ↑i) * (↑(du_gauss d (24 * t + a) (↑c) (↑i) o) - ↑du_mid) / 2 ^ 59 + U c i o / du_unit n a ↑i) = ζ
    --> e : |ζ| ≤ du_error n a ↑i / 2 ^ 59
    refine ⟨2 ^ 59 * ζ / du_sigma n a i, ?_, by rw [← eq, du_ratio, du_ratio, Nat.add_mod_right, Nat.mod_eq_of_lt ha.1]; /-> ⊢ … = … + … * (… + 2 ^ 59 * (dec (z (↑c) (↑i) o) - (du_factor n a ↑i / du_unit n a ↑i * v c i o + du_factor n (a + 24) ↑i / du_unit n a ↑i * w c i o + ↑(du_sigma n a ↑i) * (↑(du_gauss d (24 * t + a) (↑c) (↑i) o) - ↑du_mid) / 2 ^ 59 + U c i o / du_unit n a ↑i)) / ↑(du_sigma n a ↑i)) -/ field⟩
    --> ⊢ (2 ^ 59 * ζ / ↑(du_sigma n a ↑i)) ^ 2 ≤ du_slack n a ↑i ^ 2
    grw [du_slack, if_pos ⟨u.1, ha.2.2⟩, div_pow, mul_pow, ← sq_abs ζ, e]
    --> ⊢ (2 ^ 59) ^ 2 * (du_error n a ↑i / 2 ^ 59) ^ 2 / ↑(du_sigma n a ↑i) ^ 2 ≤ (du_error n a ↑i / ↑(du_sigma n a ↑i)) ^ 2
    exact le_of_eq (by field)
  choose! ζ le e using this
  --> ζ : Fin 2 → Bond n → ℕ → ℝ
  --> le : ∀ (c : Fin 2) (i : Bond n) (o : ℕ), Used n a (↑i) o → ζ c i o ^ 2 ≤ du_slack n a ↑i ^ 2
  --> e : ∀ (c : Fin 2) (i : Bond n) (o : ℕ), Used n a (↑i) o → du_unit n a ↑i * dec (z (↑c) (↑i) o) = du_factor n a ↑i * v c i o + du_factor n (a + 24) ↑i * w c i o + U c i o + du_unit n a ↑i * ↑(du_sigma n a ↑i) / 2 ^ 59 * (↑(du_gauss d (24 * t + a) (↑c) (↑i) o) - ↑du_mid + ζ c i o)
  refine ⟨fun s c i o => if s = 24 * t + a ∧ Used n a i o then ζ c i o else 0, fun s c i o => ?_, fun ξ k c i o u => ?_⟩
  --> s : ℕ;  c : Fin 2;  i : Bond n;  o : Fin (2 * en_slots n + 1)
  --> ⊢ (fun s c i o => if s = 24 * t + a ∧ Used n a ↑i ↑o then ζ c i ↑o else 0) s c i o ^ 2 ≤ if 4 ≤ s ∧ ↑o < du_size n (s % 24) then du_slack n (s % 24) ↑i ^ 2 else 0
  · dsimp only
    --> ⊢ (if s = 24 * t + a ∧ Used n a ↑i ↑o then ζ c i ↑o else 0) ^ 2 ≤ …
    split
    --> h✝ : s = 24 * t + a ∧ Used n a ↑i ↑o
    --> ⊢ ζ c i ↑o ^ 2 ≤ if 4 ≤ s ∧ ↑o < du_size n (s % 24) then du_slack n (s % 24) ↑i ^ 2 else 0
    · obtain ⟨rfl, u⟩ := ‹_ ∧ _›
      --> u : Used n a ↑i ↑o;  h✝ : 24 * t + a = 24 * t + a ∧ Used n a ↑i ↑o
      --> ⊢ ζ c i ↑o ^ 2 ≤ if 4 ≤ 24 * t + a ∧ ↑o < du_size n ((24 * t + a) % 24) then du_slack n ((24 * t + a) % 24) ↑i ^ 2 else 0
      rw [Nat.mul_add_mod, Nat.mod_eq_of_lt ha.1, if_pos ⟨ha.2.1, u.2.1⟩]; /-> ⊢ ζ c i ↑o ^ 2 ≤ du_slack n a ↑i ^ 2 -/ exact le c i o u
    --> h✝ : ¬(s = 24 * t + a ∧ Used n a ↑i ↑o)
    --> ⊢ 0 ^ 2 ≤ if 4 ≤ s ∧ ↑o < du_size n (s % 24) then du_slack n (s % 24) ↑i ^ 2 else 0
    · rw [sq, zero_mul]; /-> ⊢ 0 ≤ if 4 ≤ s ∧ ↑o < du_size n (s % 24) then du_slack n (s % 24) ↑i ^ 2 else 0 -/ positivity
  --> ξ : Noise n
  --> k : ∀ (s : ℕ), 24 * t + a ≤ s ∧ s < 24 * t + a + 1 → ∀ (c : Fin 2) (i : Bond n) (o : Fin (2 * en_slots n + 1)), ξ s c i o = ↑(du_gauss d s ↑c ↑i ↑o) - ↑du_mid + (fun s c i o => if s = 24 * t + a ∧ Used n a ↑i ↑o then ζ c i ↑o else 0) s c i o
  --> c : Fin 2;  i : Bond n;  o : ℕ;  u : Used n a (↑i) o
  have : (Fin.ofNat (2 * en_slots n + 1) o).1 = o := Nat.mod_eq_of_lt (Nat.lt_succ_of_lt (u.2.1.trans_le (h.size a)))
  simp only [e c i o u, hiss, k (24 * t + a) (by omega), this, true_and, if_pos u, du_factor.eq_1 n a, if_pos ha.1]

theorem Fit.wide {v w : Fin 2 → Bond n → State n → ℝ} {V : Wide n} (m : Made d t a x y z U)
    (hx : ∀ (c : Fin 2) (i : Bond n), i < du_rows n a → Row i (x c i) (v c i) (du_carry n a i)) (hy : ∀ (c : Fin 2) (i : Bond n), Row i (y c i) (w c i) 11)
    (ha : a < 24 ∧ 4 ≤ 24 * t + a ∧ a ≠ 2 ∧ a % 6 ≠ 3 ∧ a % 3 ≠ 1)
    (eq : ∀ c i e, V (i, e) c = du_first n a i * v c i e + du_factor n (a + 24) i * w c i e + mirror i e (U c i)) :
    Some d (24 * t + a) (24 * t + a + 1) fun ξ => Same a (wide n a z) (V + noise t a ξ) := by
  choose! X hx ex using hx
  --> X : Fin 2 → Bond n → ℕ → ℝ
  --> hx : ∀ (c : Fin 2) (i : Bond n), ↑i < du_rows n a → ∀ (o : ℕ), Live n o → Rep (x (↑c) (↑i) o) (X c i o) (du_carry n a ↑i)
  --> ex : ∀ (c : Fin 2) (i : Bond n), ↑i < du_rows n a → ∀ (e : State n), v c i e = mirror (↑i) e (X c i)
  choose Y hy ey using hy
  --> Y : Fin 2 → Bond n → ℕ → ℝ
  --> hy : ∀ (c : Fin 2) (i : Bond n) (o : ℕ), Live n o → Rep (y (↑c) (↑i) o) (Y c i o) 11
  --> ey : ∀ (c : Fin 2) (i : Bond n) (e : State n), w c i e = mirror (↑i) e (Y c i)
  have s := @size_eq n a (by omega)
  --> s : du_size n a = 2 * en_slots n
  refine (h.site m (by omega) fun c i o u => have l := u.2.imp_left (·.trans_eq s); ⟨hx c i u.1 o l, hy c i o l⟩).mono fun ξ k i e c hi => ?_
  --> ξ : Noise n
  --> k : ∀ (c : Fin 2) (i : Bond n) (o : ℕ), Used n a (↑i) o → du_unit n a ↑i * dec (z (↑c) (↑i) o) = du_first n a ↑i * X c i o + du_factor n (a + 24) ↑i * Y c i o + U c i o + hiss t a ξ c i o
  --> i : Bond n;  e : State n;  c : Fin 2;  hi : ↑i < du_rows n a
  --> ⊢ Duo.wide n a z (i, e) c = (V + noise t a ξ) (i, e) c
  simp only [Duo.wide, noise, Matrix.add_apply, Matrix.of_apply, eq, ex c i hi, ey, ← mirror_mul, ← mirror_add]
  --> ⊢ (mirror (↑i) e fun o => du_unit n a ↑i * dec (z (↑c) (↑i) o)) = mirror (↑i) e fun o => du_first n a ↑i * X c i o + du_factor n (a + 24) ↑i * Y c i o + U c i o + hiss t a ξ c i o
  exact h.congr fun o l _ => k c i o ⟨hi, s ▸ l⟩

theorem Fit.narrow {v : Fin 2 → Bond n → ℝ} {V : Narrow n} (m : Made (n := n) d t a x y z fun _ _ _ => 0) (ha : a < 24 ∧ a % 6 = 4 ∧ a ≠ 16)
    (hx : ∀ (c : Fin 2) (i : Bond n), Rep (x c i 0) (v c i) (du_carry n a i))
    (eq : ∀ c i, V i c = du_first n a i * v c i + du_factor n (a + 24) i * dec (y c i 0)) :
    Some d (24 * t + a) (24 * t + a + 1) fun ξ => narrow n a z = V + murmur t a ξ :=
  (h.site (v := fun c i _ => v c i) m (by omega) fun c i o u => ⟨Nat.lt_one_iff.1 (u.2.1.trans_eq (by simp [du_size, ha])) ▸ hx c i, (Rep.refl _).mono rfl (by simp)⟩).mono fun ξ k => Matrix.ext fun i c =>
    (k c i 0 (used_zero i ha.2.1)).trans (by rw [add_zero, ← eq]; /-> ⊢ V i c + hiss t a ξ c i 0 = (V + murmur t a ξ) i c -/ rfl)

end
end Duo
end

section -- Duo.Row
/-! One row of a pass in fixed point. -/
namespace Duo
open Finset Numerics
fast_order
set_option maxHeartbeats 200000
noncomputable section

variable {n a p c i o r k u m N N' : ℕ} {v v' : ℝ} {C : en_Cert} {A : en_Tensor} {X : du_Operand} {x f g f' g' : ℕ → ℕ}

def tensor (C : en_Cert) (p : ℕ) : en_Tensor := [C.Fx, C.Fp, if p < 12 then en_T C.Wx else C.Wx, if p < 12 then en_T C.Wp else C.Wp].getD (du_kind p) C.N
def kernel (C : en_Cert) (p : ℕ) := du_kernel (if du_kind p % 3 = 0 then C.Wp else C.Fp).words (if du_kind p % 3 = 0 then C.Fx else C.Wx).words

theorem kind_lt (p) : du_kind p < 4 := by unfold du_kind; /-> ⊢ (if p = 6 ∨ p = 19 then 3 else if p / 3 = 3 ∨ p = 20 then 2 else if p % 6 < 2 then 1 else 0) < 4 -/ split_ifs <;> omega
theorem filter_lt (p) : du_filter p < 3 := by unfold du_filter; /-> ⊢ (if p % 6 < 3 then 2 else p % 3) < 3 -/ split <;> omega

theorem words_eq : (tensor C p).words = if p % 6 < 2 then (if du_kind p % 3 = 0 then C.Wp else C.Fp).words else (if du_kind p % 3 = 0 then C.Fx else C.Wx).words := by
  have := kind_lt p
  --> this : du_kind p < 4
  simp only [tensor, show p % 6 < 2 ↔ du_kind p % 2 = 1 by unfold du_kind; /-> ⊢ p % 6 < 2 ↔ (if p = 6 ∨ p = 19 then 3 else if p / 3 = 3 ∨ p = 20 then 2 else if p % 6 < 2 then 1 else 0) % 2 = 1 -/ split_ifs <;> simp <;> omega]
  --> ⊢ ([C.Fx, C.Fp, if p < 12 then en_T C.Wx else C.Wx, if p < 12 then en_T C.Wp else C.Wp].getD (du_kind p) C.N).words = if du_kind p % 2 = 1 then … else …
  generalize du_kind p = k at *
  --> k : ℕ;  this : k < 4
  --> ⊢ (… k C.N).words = if k % 2 = 1 then (if k % 3 = 0 then C.Wp else C.Fp).words else (if k % 3 = 0 then C.Fx else C.Wx).words
  interval_cases k <;> simp [en_T, apply_ite en_Tensor.words]

theorem Fit.view (h : Fit C n) (p) : (tensor C p).Ok n ∧ (tensor C p).layout = 5 * n + du_kind p ∧
    9 * (tensor C p).layout + 3 * (tensor C p).mode + du_filter p = du_view n p := by
  have := kind_lt p
  --> this : du_kind p < 4
  have e (A) : (en_T A).layout = A.layout ∧ (en_T A).mode = (2 * A.mode + 1) % 3 := ⟨rfl, rfl⟩
  unfold tensor du_view
  interval_cases du_kind p <;> split <;> simp [h.layouts, h.modes, h.Fx, h.Fp, h.Wx, h.Wp, en_Tensor.Ok.T, e]

def piece (s D : ℕ) := if s < 128 then du_bits s D (du_pow (s % 64)) else 0

theorem piece_eq (s cut D : ℕ) : piece (du_action s cut 0) D + du_split * piece (du_action s cut 1) D = if s < 118 then D * du_split / 2 ^ s else 0 := by
  have k (D) (le : 54 ≤ s) : D * du_split / 2 ^ s = D / 2 ^ (s - 54) ∧ 2 ^ s / du_split = 2 ^ (s - 54) :=
    ⟨pow_sub_mul_pow 2 le ▸ Nat.mul_div_mul_right _ _ (by decide), Nat.pow_div le two_pos⟩
  have lt : 2 ^ s < du_split ↔ s < 54 := Nat.pow_lt_pow_iff_right (m := 54) one_lt_two
  simp only [du_action, if_true, one_ne_zero, if_false, true_and, false_and, piece, du_bits, du_pow]
  by_cases c : s < 54 + cut % 11
  --> c : s < 54 + cut % 11  ⊢ (long)
  · simp only [c, show s + 64 < 128 ∧ s < 128 ∧ s < 118 ∧ (s + 64) / 64 % 2 ≠ 0 ∧ s / 64 % 2 = 0 ∧ (s + 64) % 64 = s ∧ s % 64 = s by omega, if_true, if_false, lt]
    --> ⊢ (if s < 54 then D % 2 ^ s * (du_split / 2 ^ s) else D % 2 ^ s / (2 ^ s / du_split)) + du_split * (D / 2 ^ s) = D * du_split / 2 ^ s
    conv_rhs => rw [← D.mod_add_div (2 ^ s), add_mul, mul_assoc, Nat.add_mul_div_left _ _ s.two_pow_pos, mul_comm (D / _)]
    --> ⊢ … = D % 2 ^ s * du_split / 2 ^ s + du_split * (D / 2 ^ s)
    split
    --> h✝ : s < 54  ⊢ D % 2 ^ s * (du_split / 2 ^ s) + du_split * (D / 2 ^ s) = …
    exacts [by rw [Nat.mul_div_assoc]; exact pow_dvd_pow 2 ‹s < 54›.le, by simp only [k (D % _) (by omega), (k 0 (by omega)).2]]
  --> c : ¬s < 54 + cut % 11  ⊢ (long)
  by_cases e : s < 118
  --> e : s < 118  ⊢ (long)
  · simp [c, e, k D (by omega), show s - 54 < 128 ∧ (s - 54) / 64 = 0 ∧ (s - 54) % 64 = s - 54 by omega]
  --> e : ¬s < 118  ⊢ (long)
  · simp [c, e]

theorem piece_sub {D D' : ℕ} (s cut) (le : |(D - D' : ℝ)| ≤ 2 ^ 64) : letI f := fun job => (piece (du_action s cut job) D - piece (du_action s cut job) D' : ℝ)
    |f 0 + du_split * f 1 - (D - D') * du_split / 2 ^ s| ≤ 1 := by
  have e (D) := congrArg (Nat.cast (R := ℝ)) (piece_eq s cut D)
  --> e : ∀ (D : ℕ), ↑(piece (du_action s cut 0) D + du_split * piece (du_action s cut 1) D) = ↑(if s < 118 then D * du_split / 2 ^ s else 0)
  have f (D) := cast_floor (D * du_split) (2 ^ s)
  --> f : ∀ (D : ℕ), ↑(D * du_split / 2 ^ s) ≤ ↑(D * du_split) / ↑(2 ^ s) ∧ ↑(D * du_split) / ↑(2 ^ s) ≤ ↑(D * du_split / 2 ^ s) + 1
  split at e <;> push_cast at e f
  --> h✝ : s < 118
  --> e : ∀ (D : ℕ), ↑(piece (du_action s cut 0) D) + ↑du_split * ↑(piece (du_action s cut 1) D) = ↑(D * du_split / 2 ^ s)
  --> f : ∀ (D : ℕ), ↑(D * du_split / 2 ^ s) ≤ ↑D * ↑du_split / 2 ^ s ∧ ↑D * ↑du_split / 2 ^ s ≤ ↑(D * du_split / 2 ^ s) + 1
  · exact abs_le.2 ⟨by linear_combination (f D).2 + (f D').1 - e D + e D', by linear_combination (f D).1 + (f D').2 + e D - e D'⟩
  --> h✝ : ¬s < 118
  --> e : ∀ (D : ℕ), ↑(piece (du_action s cut 0) D) + ↑du_split * ↑(piece (du_action s cut 1) D) = 0
  --> f : ∀ (D : ℕ), ↑(D * du_split / 2 ^ s) ≤ ↑D * ↑du_split / 2 ^ s ∧ ↑D * ↑du_split / 2 ^ s ≤ ↑(D * du_split / 2 ^ s) + 1
  grw [abs_sub, abs_eq_zero.2 (by linear_combination e D - e D'), abs_div, abs_mul, le, abs_pow, ← show 118 ≤ s by omega] <;> norm_num [du_split]

theorem sorted_le {lists stride most count groups item L} (e : L = du_sorted lists stride most count groups item) (l g) : L.first l g ≤ count l ∧ L.live l g ≤ count l := by
  subst e
  --> ⊢ (du_sorted lists stride most count groups item).first l g ≤ count l ∧ (du_sorted lists stride most count groups item).live l g ≤ count l
  constructor <;> refine (sum_le_card_nsmul (range (count l)) _ 1 fun _ _ => ?_).trans (by simp)
  --> x✝ : x✝¹ ∈ range (count l)
  --> ⊢ (min ((fun l j => if j < count l then groups l j else 0) l x✝¹ % 4) 1 + l) % 2 - du_alive ((fun l j => if j < count l then groups l j else 0) l x✝¹) g ≤ 1
  exacts [by omega, by unfold du_alive; /-> ⊢ (if … % 4 ≤ g ∧ g < … l x✝¹ / 4 then 1 else 0) ≤ 1 -/ split <;> simp]

def pack (x : ℕ → ℕ) (t : ℕ) := x (2 * t + 1) + x (2 * t) * en_lane

def dot (A : en_Tensor) (r u k : ℕ) (x : ℕ → ℕ) :=
  ∑ t ∈ range 16, (en_cell A r u k (2 * t) + x (2 * t + 1)) * (en_cell A r u k (2 * t + 1) + x (2 * t)) + (du_room - ∑ t ∈ range 16, en_excess (pack x t))

/-- Component `c` of block `m` in the operand's line `o` has the digits `x`. -/
structure Digits (X : du_Operand) (m o c : ℕ) (x : ℕ → ℕ) : Prop where
  le : ∀ j, x j ≤ 2 ^ 30
  words : ∀ t < 16, X.lines ((o * X.span + m) * 34 + c) (2 * t) = pack x t
  excess : X.lines ((o * X.span + m) * 34 + c) 32 + ∑ t ∈ range 16, en_excess (pack x t) = du_room

theorem blank_digits (m o c) : Digits du_blank m o c fun _ => du_half := by
  constructor <;> intros <;> (try unfold du_blank pack; dsimp only) <;> (try rw [if_pos (by omega)]) <;> decide

theorem Digits.dot (D : Digits X m o c x) : (dot A r u k x - dot A r u k fun _ => du_half : ℝ) = ∑ j ∈ range 32, (en_cell A r u k j - en_offset : ℝ) * (x j - du_half) := by
  have e {X m o c x} (D : Digits X m o c x) (t) : en_excess (pack x t) = x (2 * t + 1) * x (2 * t) + en_offset * (x (2 * t + 1) + x (2 * t)) := by
    have : x (2 * t + 1) < 4294967296 := (D.le _).trans_lt (by simp)
    simp only [en_excess, pack, en_lane, Nat.reducePow, add_comm (x (_ + 1)), pair_div this, pair_mod this]
  have B := blank_digits 0 0 0
  --> B : Digits du_blank 0 0 0 fun x => du_half
  simp only [Duo.dot, Nat.cast_add, Nat.cast_sub (le_add_self.trans D.excess.le), Nat.cast_sub (le_add_self.trans B.excess.le)]
  --> ⊢ ↑(∑ t ∈ range 16, (en_cell A r u k (2 * t) + x (2 * t + 1)) * (en_cell A r u k (2 * t + 1) + x (2 * t))) + (↑du_room - ↑(∑ t ∈ range 16, en_excess (pack x t))) - (↑(∑ x ∈ range 16, (en_cell A r u k (2 * x) + du_half) * (en_cell A r u k (2 * x + 1) + du_half)) + (↑du_room - ↑(∑ t ∈ range 16, en_excess (pack (fun x => du_half) t)))) = …
  simp only [add_sub_add_comm, sub_sub_sub_cancel_left, Nat.cast_sum, ← sum_sub_distrib, ← sum_add_distrib, e D, e B]
  --> ⊢ ∑ x_1 ∈ range 16, (↑((en_cell A r u k (2 * x_1) + x (2 * x_1 + 1)) * (en_cell A r u k (2 * x_1 + 1) + x (2 * x_1))) - ↑((en_cell A r u k (2 * x_1) + du_half) * (en_cell A r u k (2 * x_1 + 1) + du_half)) + (↑(du_half * du_half + en_offset * (du_half + du_half)) - ↑(x (2 * x_1 + 1) * x (2 * x_1) + en_offset * (x (2 * x_1 + 1) + x (2 * x_1))))) = …
  exact (sum_congr rfl fun t _ => by simp [sum_range_succ]; ring).trans (en_Tensor.sum_blocks 2 16 _).symm

theorem Digits.term (D : Digits X m o c x) (ok : A.Ok n) (hl : A.layout % 5 ≠ 4) (hu : u < 2 * en_tiles A.layout) (live : A.Live r u) {s P Q} (lt : m < 1024 ∧ s < 128)
    (words : A.words = if a % 6 < 2 then P else Q) : du_term (du_kernel P Q) X.lines (du_across a r i) (du_down a r i) (o * X.span * 34 + c)
      (en_base A.layout (u / 2) * en_lane + m * 17408 + u % 2 * 128 + s) = piece s (Duo.dot A r u (i % 32) x) := by
  rw [Duo.dot, ← ok.line_eq (d := en_label A.layout u) (X := pack x) (by simp only [ok.label hu, and_self]) live (fun j _ => (D.le j).trans (by simp)) fun _ _ => rfl,
    ← D.excess, Nat.add_sub_cancel, piece, if_pos lt.2, en_slot, if_neg hl, du_across, du_down]
  --> ⊢ du_term (du_kernel P Q) X.lines ((r % 16 * 64 + r / 16 * en_span + (i % 32 / 4 * en_page + i % 4)) * en_lane + du_primal a) ((r % 16 * 64 + r / 16 * en_span + i % 32 / 2 * 4) * en_lane + i % 2 * 256 + du_primal a) (o * X.span * 34 + c) … = du_bits s (en_line A.words (en_label A.layout u) (r % 16 * 64 + r / 16 * en_span) (i % 32) (pack x) + X.lines ((o * X.span + m) * 34 + c) 32) (du_pow (s % 64))
  obtain ⟨b, hb, e, words⟩ : ∃ b < 2, du_primal a = b * 2 ^ 31 ∧ A.words = if b = 0 then Q else P := by
    rw [words, du_primal]; split; /-> h✝ : a % 6 < 2  ⊢ ∃ b < 2, 2147483648 = b * 2 ^ 31 ∧ P = if b = 0 then Q else P -/ exacts [⟨1, by simp⟩, ⟨0, by simp⟩]
  rw [e]
  --> ⊢ du_term (du_kernel P Q) X.lines (… + b * 2 ^ 31) (… + b * 2 ^ 31) (o * X.span * 34 + c) … = …
  generalize _ + _ * en_span = slot
  --> slot : ℕ
  --> ⊢ du_term (du_kernel P Q) X.lines ((slot + (i % 32 / 4 * en_page + i % 4)) * en_lane + b * 2 ^ 31) ((slot + i % 32 / 2 * 4) * en_lane + i % 2 * 256 + b * 2 ^ 31) (o * X.span * 34 + c) … = du_bits s (en_line A.words (en_label A.layout u) slot (i % 32) (pack x) + …) (du_pow (s % 64))
  unfold du_term
  extract_lets d p
  --> d p : ℕ
  --> ⊢ du_kernel P Q d (X.lines p 32) (X.lines p 0) (X.lines p 2) (X.lines p 4) (X.lines p 6) (X.lines p 8) (X.lines p 10) (X.lines p 12) (X.lines p 14) (X.lines p 16) (X.lines p 18) (X.lines p 20) (X.lines p 22) (X.lines p 24) (X.lines p 26) (X.lines p 28) (X.lines p 30) = …
  have k : d / en_lane = en_base A.layout (u / 2) + slot + (if u % 2 = 0 then i % 32 / 4 * en_page + i % 32 % 4 else i % 32 / 2 * 4) ∧
      d % en_lane = ((b * 2 ^ 23 + m * 68 + if u % 2 = 0 then 0 else i % 32 % 2) * 2 + u % 2) * 128 + s := by
    simp only [Nat.div_mod_unique (show 0 < en_lane by decide), d, show ∀ b, (b * en_lane + m * 17408 + u % 2 * 128 + s) / 128 % 2 = u % 2 by unfold en_lane; /-> ⊢ ∀ (b : ℕ), (b * 2 ^ 32 + m * 17408 + u % 2 * 128 + s) / 128 % 2 = u % 2 -/ omega]
    unfold en_lane; split <;> omega
  have hp : p = (o * X.span + m) * 34 + c := by simp only [p, en_lane]; clear * - lt; /-> ⊢ (en_base A.layout (u / 2) * 2 ^ 32 + m * 17408 + u % 2 * 128 + s) % 2 ^ 32 / 512 + (o * X.span * 34 + c) = (o * X.span + m) * 34 + c -/ omega
  clear_value p d
  obtain ⟨k, eq⟩ := k
  --> k : d / en_lane = …
  --> eq : d % en_lane = ((b * 2 ^ 23 + m * 68 + if u % 2 = 0 then 0 else i % 32 % 2) * 2 + u % 2) * 128 + s
  replace eq : d % 64 = s % 64 ∧ d / 64 % 2 = s / 64 % 2 ∧ d / 128 % 2 = u % 2 ∧ d / 2 ^ 31 % 2 = b ∧
      (u % 2 ≠ 0 → d / 256 % 2 = i % 32 % 2) := by unfold en_lane at eq; clear * - eq lt hb; /-> eq : d % 2 ^ 32 = ((b * 2 ^ 23 + m * 68 + if u % 2 = 0 then 0 else i % 32 % 2) * 2 + u % 2) * 128 + s -/ interval_cases b <;> split at eq <;> omega
  have tile {y} (e : ∀ t < 16, y t = X.lines p (2 * t)) : du_tile A.words d (d / en_lane + du_nil) y = en_line A.words (en_label A.layout u) slot (i % 32) (pack x) := by
    have this (j t) : (A.words j / en_lane + pack x t / en_lane) % en_lane = (A.words j + pack x t) / en_lane := by
      have := And.intro (ok.small j) (And.intro (D.le (2 * t)) (D.le (2 * t + 1)))
      --> this : (A.words j % en_lane < 2 * en_offset ∧ A.words j / en_lane < 2 * en_offset) ∧ x (2 * t) ≤ 2 ^ 30 ∧ x (2 * t + 1) ≤ 2 ^ 30
      simp only [pack, en_lane, en_offset] at this ⊢; clear * - this; /-> this : (A.words j % 2 ^ 32 < 2 * 2 ^ 27 ∧ A.words j / 2 ^ 32 < 2 * 2 ^ 27) ∧ …  ⊢ (A.words j / 2 ^ 32 + (x (2 * t + 1) + x (2 * t) * 2 ^ 32) / 2 ^ 32) % 2 ^ 32 = (A.words j + (x (2 * t + 1) + x (2 * t) * 2 ^ 32)) / 2 ^ 32 -/ omega
    replace e (t) (ht : t ∈ range 16) : y t = pack x t ∧ 15 - (16 - 1 - t) = t := by
      rw [mem_range] at ht; /-> ht : t < 16 -/ exact ⟨by rw [e t ht, hp, D.words t ht], Nat.sub_sub_self (Nat.le_of_lt_succ ht)⟩
    simp only [du_tile, en_line, ok.label hu, eq.2.2.1, k, show du_nil = 0 from rfl, zero_mul, add_zero]
    refine ite_congr rfl (fun _ => ?_) fun z => if_congr (by rw [eq.2.2.2.2 z]) ?_ ((sum_range_reflect ..).symm.trans ?_) <;>
      exact sum_congr rfl fun t ht => by simp only [e t ht, Nat.mod_add_mod, Nat.add_mod_mod, this]
  have either (p y) : du_either P Q d p y = du_tile A.words d p y := by rw [du_either, eq.2.2.2.1, words]; /-> ⊢ (if b = 0 then du_tile Q d p y else du_tile P d p y) = du_tile (if b = 0 then Q else P) d p y -/ split <;> rfl
  simp only [du_kernel, either]
  --> ⊢ du_bits d ((du_tile A.words d (d / en_lane + du_nil) fun t => [X.lines p 0, X.lines p 2, X.lines p 4, X.lines p 6, X.lines p 8, X.lines p 10, X.lines p 12, X.lines p 14, X.lines p 16, X.lines p 18, X.lines p 20, X.lines p 22, X.lines p 24, X.lines p 26, X.lines p 28, X.lines p 30].getD t 0) + X.lines p 32) (du_pow (d % 64)) = …
  rw [tile fun t _ => by interval_cases t <;> rfl]
  --> ⊢ du_bits d (… + X.lines p 32) (du_pow (d % 64)) = du_bits s (en_line A.words (en_label A.layout u) slot (i % 32) (pack x) + …) (du_pow (s % 64))
  simp only [du_bits, hp, eq]

def limbs (n p q : ℕ) := if q = 0 then du_width n (du_source p) else du_lows n (du_source p)
def items (C : en_Cert) (n p K : ℕ) := (range 2).sigma fun q => (tensor C p).tiles K (limbs n p q) (du_filter p)
def drop (C : en_Cert) (n p K : ℕ) (z : Σ _ : ℕ, ℕ) := du_drop n p K z.1 (en_label (tensor C p).layout z.2)

theorem limbs_le (n p q) : limbs n p q ≤ du_width n (du_source p) := by unfold limbs du_lows; /-> ⊢ (if q = 0 then du_width n (du_source p) else min (du_low n (du_source p)) (du_width n (du_source p))) ≤ du_width n (du_source p) -/ split <;> simp
theorem width_le (n a) : du_width n a ≤ du_width n 0 := by grw [du_width, rows_le]; /-> ⊢ (sp_chi n + 31) / 32 ≤ du_width n 0 -/ rfl
theorem span_le (n a) : du_span n a ≤ 2 * du_width n a := by grw [du_span, du_lows, min_le_right, two_mul]

theorem Fit.small (h : Fit C n) (a) : du_width n a ≤ 160 ∧ du_span n a ≤ 2 * du_width n a ∧ du_size n a ≤ 2 * du_pairs n a ∧ du_pairs n a ≤ 2000 :=
  ⟨(width_le ..).trans h.width, span_le .., by have := h.slots; unfold du_size du_pairs; /-> this : en_slots n ≤ 2000 ∧ 0 < en_slots n ∧ en_states n ≤ 4096  ⊢ ((if a % 6 = 3 then en_slots n else if a % 6 = 4 then 1 else 2 * en_slots n) ≤ 2 * if a % 6 = 4 then 1 else en_slots n) ∧ (if a % 6 = 4 then 1 else en_slots n) ≤ 2000 -/ split_ifs <;> omega⟩

theorem Fit.sum_items (h : Fit C n) (p K) (g : ℕ → ℕ → ℕ) :
    ∑ j ∈ range (du_count n p K), g (du_limb n p K j) (du_label n p K j) = ∑ z ∈ items C n p K, g z.1 (en_label (tensor C p).layout z.2) := by
  obtain ⟨ok, -, view⟩ := h.view p
  --> ok : (tensor C p).Ok n
  --> view : 9 * (tensor C p).layout + 3 * (tensor C p).mode + du_filter p = du_view n p
  simp only [items, sum_sigma, sum_range_succ, sum_range_zero, zero_add, ← ok.sum_tiles (filter_lt p) fun _ => g _, view, du_count, sum_range_add]
  --> ⊢ ∑ j ∈ range (du_high n p K), … + ∑ x ∈ range (en_length (du_view n p) K (du_lows n (du_source p))), g (du_limb n p K (du_high n p K + x)) (du_label n p K (du_high n p K + x)) = ∑ x ∈ range (en_length (du_view n p) K (limbs n p 0)), g 0 (en_list (en_start (du_view n p) K + x)) + ∑ x ∈ range (en_length (du_view n p) K (limbs n p 1)), g 1 (en_list (en_start (du_view n p) K + x))
  exact congrArg₂ _ (sum_congr rfl fun j hj => by simp [du_label, du_limb, mem_range (n := du_high ..).1 hj]) (by simp [du_label, du_limb, limbs])

abbrev Run (p : ℕ) := p < 24 ∧ 2 ≤ p ∧ (p < 14 ∨ 18 ≤ p)

theorem todo_eq (hp : Run p) (hi : i < du_rows n (du_target p)) : du_todo n p (i / 32) = du_count n p (i / 32) := if_pos ⟨lt_width hi, hp.2⟩

theorem loop_eq {F : ℕ → ℕ → ℕ} {t} (e : ∀ q ≤ m + 6 * k, ∀ t, F q t = t + ∑ j ∈ range k, if q + j < N then f (q + j) else 0) :
    du_loop F k m N t = t + ∑ j ∈ range (k * 7), if m + j < N then f (m + j) else 0 := by
  have this (q) (le : q ≤ m + 6 * k) (t) : (if q < N then F q t else t) = F q t :=
    ite_eq_left_iff.2 fun _ => by rw [e q le, sum_eq_zero fun _ _ => if_neg (by omega)]; /-> q : ℕ;  le : q ≤ m + 6 * k;  x✝ : ¬q < N  ⊢ t = t + 0 -/ rfl
  simp (disch := omega) only [du_loop, ↓this]
  --> ⊢ F (m + 6 * k) (F (m + 5 * k) (F (m + 4 * k) (F (m + 3 * k) (F (m + 2 * k) (F (m + k) (F m t)))))) = …
  simp (disch := omega) only [e]
  simp only [en_Tensor.sum_blocks, sum_range_succ, sum_range_zero, add_assoc, zero_add]
  simp only [mul_comm k, zero_mul, one_mul, zero_add]

theorem row_loop {M : du_Machine} {F job} (e : M.list p c i r o job = m * en_lane + N) (le : m < 2 ^ 31 ∧ N ≤ 343) (hc : c < 2) (lt : o < 65536 ∧ X.span < 65536) :
    du_row M F X p c i r o job = ∑ j ∈ range N, du_term F X.lines (du_across p r i) (du_down p r i) (o * X.span * 34 + c) (M.lists.plan (m + j)) := by
  have small {q} (h : q < m + 400) : q < en_lane := by unfold en_lane; /-> ⊢ q < 2 ^ 32 -/ omega
  let f (q) := du_term F X.lines (du_across p r i) (du_down p r i) (o * X.span * 34 + c) (M.lists.plan q)
  simp only [du_row, e, pair_div, pair_mod, @small N (by omega), Nat.mod_eq_of_lt, hc, lt]
  --> ⊢ du_loop (fun q t => du_loop (fun q t => t + ∑ x ∈ range 7, if x < m + N - q % en_lane then du_term F X.lines (du_across p r i) (du_down p r i) (o * X.span * 34 + c) (M.lists.plan (q % en_lane + x % 8)) else 0) 7 (q % en_lane) (m + N) t) 49 m (m + N) 0 = …
  refine (loop_eq (f := f) fun q _ t => ?_).trans ?_
  --> q : ℕ;  x✝ : q ≤ m + 6 * 49;  t : ℕ  ⊢ … = t + ∑ j ∈ range 49, if q + j < m + N then f (q + j) else 0
  · rw [Nat.mod_eq_of_lt (small (by omega))]
    --> ⊢ du_loop … 7 q (m + N) t = …
    refine loop_eq fun q _ t => congrArg _ (sum_congr rfl fun j hj => ?_)
    --> x✝¹ : q✝ ≤ m + 6 * 49;  x✝ : q ≤ q✝ + 6 * 7;  j : ℕ;  hj : j ∈ range 7
    --> ⊢ (if j < m + N - q % en_lane then du_term F X.lines (du_across p r i) (du_down p r i) (o * X.span * 34 + c) (M.lists.plan (q % en_lane + j % 8)) else 0) = …
    simp only [Nat.mod_eq_of_lt (@small q (by omega)), Nat.mod_eq_of_lt (Nat.lt_succ_of_lt (mem_range.1 hj)), lt_tsub_iff_left, f]
  --> ⊢ (0 + ∑ j ∈ range (49 * 7), if m + j < m + N then f (m + j) else 0) = …
  · simp only [add_lt_add_iff_left]
    --> ⊢ (0 + ∑ x ∈ range (49 * 7), if x < N then f (m + x) else 0) = …
    simp only [← mem_range, sum_ite_mem, range_inter_range, min_eq_right le.2, zero_add, f]

theorem Fit.row_sum (h : Fit C n) (hp : p < 24) (hc : c < 2) (hi : i / 32 < 160) (hr : r < en_slots n) (lt : o < 65536 ∧ X.span < 65536) (F) {job} (hj : job < 2) :
    ∃ b < 2, letI l := (i / 32 * 24 + p) * 4 + (job * 2 + b); letI L := du_lists n
    du_row (du_machine C n) F X p c i r o job = ∑ j ∈ range (L.live l (r / 16)),
      du_term F X.lines (du_across p r i) (du_down p r i) (o * X.span * 34 + c) (L.plan (l * L.stride + L.first l (r / 16) + j)) := by
  refine ⟨(if p % 6 = 0 then o else c) % 2, by omega, row_loop (by simp only [du_machine, zero_mul, add_zero, ite_self, pair_div, pair_mod, show r / 16 < en_slots n / 16 + 1 by omega]) ?_ hc lt⟩
  --> ⊢ ((i / 32 * 24 + p) * 4 + (job * 2 + (if p % 6 = 0 then o else c) % 2)) * (du_lists n).stride + (du_lists n).first ((i / 32 * 24 + p) * 4 + (job * 2 + (if p % 6 = 0 then o else c) % 2)) (r / 16) < 2 ^ 31 ∧ (du_lists n).live ((i / 32 * 24 + p) * 4 + (job * 2 + (if p % 6 = 0 then o else c) % 2)) (r / 16) ≤ 343
  generalize e : (_ + p) * 4 + _ = l
  --> l : ℕ;  e : (i / 32 * 24 + p) * 4 + (job * 2 + (if p % 6 = 0 then o else c) % 2) = l
  --> ⊢ l * (du_lists n).stride + (du_lists n).first l (r / 16) < 2 ^ 31 ∧ (du_lists n).live l (r / 16) ≤ 343
  have : l ≤ 96 * 160 ∧ l / 4 / 24 < 160 := by omega
  have k := sorted_le (L := du_lists n) rfl l (r / 16)
  --> k : (du_lists n).first l (r / 16) ≤ du_todo n (l / 4 % 24) (l / 4 / 24) ∧ (du_lists n).live l (r / 16) ≤ du_todo n (l / 4 % 24) (l / 4 / 24)
  have le := not_lt.1 fun lt => (h.count (l / 4 % 24) (by omega) _ this.2 343 lt).1.false
  --> le : du_todo n (l / 4 % 24) (l / 4 / 24) ≤ 343
  grw [k.1, k.2, le, this.1, show (du_lists n).stride ≤ _ from h.longest]; /-> ⊢ 96 * 160 * 343 + 343 < 2 ^ 31 ∧ 343 ≤ 343 -/ decide

theorem Fit.row_eq (h : Fit C n) (hp : Run p) (hc : c < 2) (hi : i < du_rows n (du_target p)) (hr : r < en_slots n) (lt : o < 65536 ∧ X.span < 65536)
    (y : ℕ → ℕ → ℕ → ℕ) (D : ∀ q < 2, ∀ I < limbs n p q, Digits X (q * du_width n (du_source p) + I) o c (y q I)) (job) (hj : job < 2) :
    du_row (du_machine C n) (kernel C p) X p c i r o job = ∑ z ∈ items C n p (i / 32), if (tensor C p).Live r z.2 then
      piece (du_action (drop C n p (i / 32) z) (du_cut n (du_target p) (i / 32)) job) (Duo.dot (tensor C p) r z.2 (i % 32) (y z.1 (en_column (tensor C p).layout z.2))) else 0 := by
  obtain ⟨ok, layout, -⟩ := h.view p
  --> ok : (tensor C p).Ok n;  layout : (tensor C p).layout = 5 * n + du_kind p
  have K := (lt_width hi).trans_le (width_le ..)
  --> K : i / 32 < du_width n 0
  obtain ⟨b, hb, e⟩ := h.row_sum hp.1 hc (K.trans_le h.width) hr lt (kernel C p) hj
  --> b : ℕ;  hb : b < 2
  --> e : du_row (du_machine C n) (kernel C p) X p c i r o job = ∑ j ∈ range ((du_lists n).live ((i / 32 * 24 + p) * 4 + (job * 2 + b)) (r / 16)), du_term (kernel C p) X.lines (du_across p r i) (du_down p r i) (o * X.span * 34 + c) ((du_lists n).plan (((i / 32 * 24 + p) * 4 + (job * 2 + b)) * (du_lists n).stride + (du_lists n).first ((i / 32 * 24 + p) * 4 + (job * 2 + b)) (r / 16) + j))
  rw [e, sorted_spec (L := du_lists n) rfl h.lists (by omega) (by omega)]
  simp only [pair_div, pair_mod, show job * 2 + b < 4 ∧ ∀ l, (l * 4 + (job * 2 + b)) / 2 % 2 = job from ⟨by omega, by omega⟩, hp.1, todo_eq hp hi]
  --> ⊢ ∑ x ∈ range (du_count n p (i / 32)), du_alive (du_groups n p (i / 32) job x) (r / 16) * du_term (kernel C p) X.lines (du_across p r i) (du_down p r i) (o * X.span * 34 + c) (du_item n p (i / 32) job x) = …
  refine (h.sum_items p _ fun q d => letI s := du_action (du_drop n p (i / 32) q d) (du_cut n (du_target p) (i / 32)) job
    du_alive (if s < 128 then d / 2 ^ 49 else 0) _ * du_term _ _ _ _ _
      (d / 131072 % en_lane * en_lane + (q * du_width n (du_source p) + d % 65536 / 256) * 17408 + d / 65536 % 2 * 128 + s)).trans
    (sum_congr rfl fun z hz => ?_)
  --> z : (_ : ℕ) × ℕ;  hz : z ∈ items C n p (i / 32)  ⊢ (long)
  obtain ⟨hq, hu, -, -, hI⟩ := (mem_sigma.1 hz).imp mem_range.1 en_Tensor.mem_tiles.1
  --> hq : z.fst < 2;  hu : z.snd < 2 * en_tiles (tensor C p).layout
  --> hI : en_column (tensor C p).layout z.snd < limbs n p z.fst  ⊢ (long)
  have hl : (tensor C p).layout % 5 ≠ 4 := by have := kind_lt p; /-> this : du_kind p < 4 -/ omega
  have slot : en_slot (tensor C p).layout r / en_span = r / 16 := by rw [en_slot, if_neg hl, en_span, en_page]; /-> ⊢ (r % 16 * 64 + r / 16 * (8 * (16 * 64 + 8) + 8)) / (8 * (16 * 64 + 8) + 8) = r / 16 -/ omega
  rw [drop]
  generalize du_action .. = s
  --> s : ℕ  ⊢ (long)
  split
  swap; /-> h✝ : ¬s < 128  ⊢ du_alive 0 (r / 16) * du_term (kernel C p) X.lines (du_across p r i) (du_down p r i) (o * X.span * 34 + c) (en_label (tensor C p).layout z.snd / 131072 % en_lane * en_lane + (z.fst * du_width n (du_source p) + en_label (tensor C p).layout z.snd % 65536 / 256) * 17408 + en_label (tensor C p).layout z.snd / 65536 % 2 * 128 + s) = if (tensor C p).Live r z.snd then piece s … else 0 -/ simp [piece, du_alive, ‹¬s < _›]
  --> h✝ : s < 128  ⊢ (long)
  simp only [du_alive, show ∀ d, d / 2 ^ 49 / 4 = d / 2 ^ 51 by omega, ok.label hu, boole_mul]
  --> ⊢ (if en_head (tensor C p).layout (z.snd / 2) ≤ r / 16 ∧ r / 16 < en_groups (tensor C p).layout (z.snd / 2) then du_term (kernel C p) X.lines (du_across p r i) (du_down p r i) (o * X.span * 34 + c) (en_base (tensor C p).layout (z.snd / 2) * en_lane + (z.fst * du_width n (du_source p) + en_column (tensor C p).layout z.snd) * 17408 + z.snd % 2 * 128 + s) else 0) = if (tensor C p).Live r z.snd then piece s … else 0
  refine ite_congr (by rw [← slot]) (fun live => (D _ hq _ hI).term ok hl hu live ⟨(pair_lt hq (hI.trans_le (limbs_le ..))).trans_le ?_, ‹_›⟩ words_eq) fun _ => rfl
  --> live : (tensor C p).Live r z.snd  ⊢ 2 * du_width n (du_source p) ≤ 1024
  grw [du_width, rows_le, h.chi]; /-> ⊢ 2 * ((5120 + 31) / 32) ≤ 1024 -/ decide

theorem digit_le (q X) : du_digit q X ≤ 2 ^ 30 := by simp only [du_digit, du_half, du_max, du_base]; /-> ⊢ (if q = 0 then (536870912 + min X 1152921504606846976) / 1073741824 else 268435456 + (536870912 + min X 1152921504606846976) % 1073741824 / 2) ≤ 2 ^ 30 -/ split <;> omega
theorem digit_one (q) : du_digit q du_one = du_half := by rw [du_digit]; /-> ⊢ (if q = 0 then (du_half + min du_one du_max) / du_base else 268435456 + (du_half + min du_one du_max) % du_base / 2) = du_half -/ exact ite_self du_half

def Clean (n : ℕ) (bad : ℕ → ℕ) : Prop := ∀ j < du_big n, bad j = 0

theorem clean_add : (Clean n fun j => f j + g j) ↔ Clean n f ∧ Clean n g := by simp only [Clean, Nat.add_eq_zero_iff, forall_and]
theorem clean_max : (Clean n fun j => max (f j) (g j)) ↔ Clean n f ∧ Clean n g := by simp only [Clean, Nat.max_eq_zero_iff, forall_and]

def padded (n a : ℕ) (x : ℕ → ℕ) (i : ℕ) := if i < du_rows n a then x i else du_one

def rounded (n a : ℕ) (x : ℕ → ℕ → ℕ → ℕ) (c i o : ℕ) := du_round n a i (x c i o)

/-- `P c o m y` holds, where `y` are the digits in block `m` of line `o`. -/
def Blocks (n a : ℕ) (x : ℕ → ℕ → ℕ → ℕ) (P : ℕ → ℕ → ℕ → (ℕ → ℕ) → Prop) : Prop := ∀ c < 2, ∀ o < du_size n a, ∀ q I,
  I < du_width n a ∧ q * du_width n a + I < du_span n a → P c o (q * du_width n a + I) fun j => du_digit q (padded n a (x c · o) (32 * I + j))

def Packs (n a : ℕ) (f : ℕ → ℕ) (x : ℕ → ℕ → ℕ → ℕ) : Prop := Blocks n a x fun c o m y => ∀ j < 32, du_pick o (f ((m * du_pairs n a + o / 2) * 64 + (c + 2 * j))) = y j

def Lines (n a : ℕ) (X : du_Operand) (L : ℕ) (x : ℕ → ℕ → ℕ → ℕ) : Prop :=
  (L ≤ 4000 ∧ X.span ≤ 320) ∧ Blocks n a x fun c o m y => Digits X m (o + L) c y ∧ ∀ j < 32, y j < du_base

/-- From line `L` on, `X` has the words `z` of array `a`. -/
def Keeps (n a : ℕ) (X : du_Operand) (L : ℕ) (z : ℕ → ℕ → ℕ → ℕ) : Prop := ∃ x, z = rounded n a x ∧ Lines n a X L x

theorem pick_eq (le : u ≤ 2 ^ 30) : du_pick o (u + k * en_lane) = if o % 2 = 0 then u else k := by
  have : u < en_lane := le.trans_lt (by decide)
  rw [du_pick, add_comm, pair_div this, pair_mod this]

theorem spare_eq (e : ∀ t < 16, du_zip p (f (p / 2 + t % 16 * 4)) (f (p / 2 + t % 16 * 4 + 2)) = g t) :
    du_transposed f p 16 = du_room - ∑ t ∈ range 16, du_excess (g t) := by
  simp only [du_transposed, du_spare_def, e, Nat.reduceLT, if_false]
  --> ⊢ du_room - ∑ t ∈ range 16, du_excess ([g 0, g 1, g 2, g 3, g 4, g 5, g 6, g 7, g 8, g 9, g 10, g 11, g 12, g 13, g 14, g 15].getD t 0) = …
  exact congrArg _ (sum_congr rfl fun t ht => congrArg _ (by rw [mem_range] at ht; /-> t : ℕ;  ht : t < 16  ⊢ [g 0, g 1, g 2, g 3, g 4, g 5, g 6, g 7, g 8, g 9, g 10, g 11, g 12, g 13, g 14, g 15].getD t 0 = g t -/ interval_cases t <;> rfl))

attribute [local irreducible] du_excess du_digit

theorem Digits.of (le : ∀ j, x j ≤ 2 ^ 30) (e : ∀ j < 32, du_pick p (f (p / 2 + 2 * j)) = x j) (ok : 1 - X.lines ((o * X.span + m) * 34 + c) 32 = 0)
    (lines : ∀ t ≤ 16, X.lines ((o * X.span + m) * 34 + c) (2 * t) = du_transposed f p t) : Digits X m o c x ∧ ∀ j < 32, x j < du_base := by
  replace e (t) (ht : t < 16) : du_zip p (f (p / 2 + t % 16 * 4)) (f (p / 2 + t % 16 * 4 + 2)) = pack x t := by
    rw [pack, ← e _ (by omega), ← e _ (by omega), Nat.mod_eq_of_lt ht, du_zip, show t * 4 = 2 * (2 * t) by ring, mul_add_one, add_assoc]
  have excess := (lines 16 le_rfl).trans (spare_eq e)
  --> excess : X.lines ((o * X.span + m) * 34 + c) (2 * 16) = du_room - ∑ t ∈ range 16, du_excess (pack x t)
  replace ok := Nat.lt_of_sub_pos (excess.le.trans' (Nat.le_of_sub_eq_zero ok))
  --> ok : ∑ t ∈ range 16, du_excess (pack x t) < du_room
  have small (t) (ht : t ∈ range 16) : pack x t % en_lane < du_base ∧ pack x t / en_lane < du_base :=
    by_contra fun k => ok.not_ge ((single_le_sum (by simp) ht).trans' (by rw [du_excess, if_neg k]))
  refine ⟨⟨le, fun t ht => by rw [lines t ht.le, du_transposed, if_pos ht]; exact e t ht, ?_⟩, fun j hj => ?_⟩
  --> ⊢ X.lines ((o * X.span + m) * 34 + c) 32 + ∑ t ∈ range 16, en_excess (pack x t) = du_room
  · rw [excess, ← sum_congr rfl fun t ht => show du_excess (pack x t) = en_excess (pack x t) by rw [du_excess, if_pos (small t ht), en_excess, show en_lane = 4294967296 from rfl], Nat.sub_add_cancel ok.le]
  --> j : ℕ;  hj : j < 32
  have := small (j / 2) (mem_range.2 (by omega))
  --> this : pack x (j / 2) % en_lane < du_base ∧ pack x (j / 2) / en_lane < du_base
  have lt (j) : x j < en_lane := (le j).trans_lt (by decide)
  rw [pack, add_comm, pair_div (lt _), pair_mod (lt _)] at this
  --> this : x (2 * (j / 2) + 1) < du_base ∧ x (2 * (j / 2)) < du_base
  obtain e | e : 2 * (j / 2) + 1 = j ∨ 2 * (j / 2) = j := by clear * -; omega
  exacts [e ▸ this.1, e ▸ this.2]

theorem Fit.lines (h : Fit C n) {x L B} {origin : ℕ → ℕ} (k : Packs n a (fun j => f (B + j)) x) (le : L ≤ 4000 ∧ X.span ≤ 320)
    (e : ∀ p t, X.lines p t = du_transposed f (origin (p + t)) ((p + t) % 34 / 2))
    (ok : ∀ c < 2, ∀ o < du_size n a, ∀ m < du_span n a, letI p := ((o + L) * X.span + m) * 34 + c
      1 - X.lines p 32 = 0 ∧ ∀ t ≤ 16, origin (p + 2 * t) = (B + ((m * du_pairs n a + o / 2) * 64 + c)) * 2 + o % 2) : Lines n a X L x := by
  refine ⟨le, fun c hc o ho q I lt => ?_⟩
  --> c : ℕ;  hc : c < 2;  o : ℕ;  ho : o < du_size n a;  q I : ℕ
  --> lt : I < du_width n a ∧ q * du_width n a + I < du_span n a
  --> ⊢ (fun c o m y => Digits X m (o + L) c y ∧ ∀ j < 32, y j < du_base) c o (q * du_width n a + I) fun j => du_digit q (padded n a (fun x_1 => x c x_1 o) (32 * I + j))
  obtain ⟨ok, eq⟩ := ok c hc o ho _ lt.2
  --> ok : 1 - X.lines (((o + L) * X.span + (q * du_width n a + I)) * 34 + c) 32 = 0
  --> eq : ∀ t ≤ 16, origin (((o + L) * X.span + (q * du_width n a + I)) * 34 + c + 2 * t) = (B + (((q * du_width n a + I) * du_pairs n a + o / 2) * 64 + c)) * 2 + o % 2
  --> ⊢ (Digits X (q * du_width n a + I) (o + L) c …) ∧ ∀ j < 32, (fun j => du_digit q (padded n a (fun x_1 => x c x_1 o) (32 * I + j))) j < du_base
  refine Digits.of (fun _ => digit_le ..) (fun j hj => .trans ?_ (k c hc o ho q I lt j hj)) ok fun t ht => (e ..).trans (congrArg₂ _ (eq t ht) (by clear * - hc ht; /-> t : ℕ;  ht : t ≤ 16  ⊢ (((o + L) * X.span + (q * du_width n a + I)) * 34 + c + 2 * t) % 34 / 2 = t -/ omega))
  --> j : ℕ;  hj : j < 32
  --> ⊢ du_pick ((B + (((q * du_width n a + I) * du_pairs n a + o / 2) * 64 + c)) * 2 + o % 2) (f (((B + (((q * du_width n a + I) * du_pairs n a + o / 2) * 64 + c)) * 2 + o % 2) / 2 + 2 * j)) = du_pick o ((fun j => f (B + j)) (((q * du_width n a + I) * du_pairs n a + o / 2) * 64 + (c + 2 * j)))
  simp only [du_pick, pair_div, pair_mod, o.mod_lt two_pos, add_assoc]

theorem Packs.append (h : Fit C n) {x} (k : Packs n a f x) : Packs n a (du_append (du_packed n a) f m g) x := fun c hc o ho q I lt j hj =>
  (congrArg _ (append_left (pair_lt (pair_lt lt.2 (by have := h.small a; omega)) (by omega)))).trans (k c hc o ho q I lt j hj)

theorem Fit.spare (h : Fit C n) (ok : Clean n fun j => max (f j) (if j < du_lined n a / 17 then g (j % en_lane / 2 * 34 + j % 2) else 0)) (hc : c < 2)
    (lt : m < du_size n a * du_span n a) : g (m * 34 + c) = 0 := by
  have le : m * 2 + c < du_big n := (pair_lt lt hc).trans_le (by grw [span_le, width_le, h.size, du_big, du_length]; /-> ⊢ 2 * en_slots n * (2 * du_width n 0) * 2 ≤ du_width n 0 * (2 * en_slots n) * 64 -/ linarith [(du_width n 0 * en_slots n).zero_le])
  have := ite_eq_right_iff.1 ((clean_max.1 ok).2 _ le) (by unfold du_lined; /-> ⊢ m * 2 + c < du_size n a * du_span n a * 34 / 17 -/ omega)
  --> this : g ((m * 2 + c) % en_lane / 2 * 34 + (m * 2 + c) % 2) = 0
  rwa [Nat.mod_eq_of_lt (le.trans_le (by grw [du_big, du_length, h.width, h.slots.1]; decide)), pair_div hc, pair_mod hc] at this

theorem Fit.operand (h : Fit C n) {x} (e : X = du_operand n a x f m g f') (ok : Clean n X.bad) (k : Packs n a f x) : Lines n a X 0 x := by
  subst e
  --> ok : Clean n (du_operand n a x f m g f').bad  ⊢ Lines n a (du_operand n a x f m g f') 0 x
  refine h.lines (B := 0) (by simp only [zero_add]; exact k.append h) ⟨by simp, (span_le n a).trans (by grw [(h.small a).1])⟩
    (origin := du_origin (du_span n a) (du_pairs n (a % 6)) (du_lined n a) (du_packed n a)) (fun _ _ => rfl)
    fun c hc o ho I hI => ⟨h.spare (g := fun p => 1 - (du_operand n a x f m g f').lines p 32) ok hc (pair_lt ho hI), fun t ht => ?_⟩
  --> c : ℕ;  hc : c < 2;  o : ℕ;  ho : o < du_size n a;  I : ℕ;  hI : I < du_span n a;  t : ℕ;  ht : t ≤ 16
  --> ⊢ du_origin (du_span n a) (du_pairs n (a % 6)) (du_lined n a) (du_packed n a) (((o + 0) * (du_operand n a x f m g f').span + I) * 34 + c + 2 * t) = (0 + ((I * du_pairs n a + o / 2) * 64 + c)) * 2 + o % 2
  have k : c + 2 * t < 34 ∧ ∀ b, (b * 34 + (c + 2 * t)) % 2 = c := by clear * - hc ht; and_intros <;> omega
  simp only [du_operand, du_wrap, du_origin_def, add_zero, zero_add, add_assoc _ c, du_lined, pair_lt (pair_lt ho hI) k.1, if_true, pair_div, pair_mod, k, hI, du_pairs, Nat.mod_mod]

theorem Fit.rear (h : Fit C n) {x y} (e : X = du_operand n a x f 1 g f') (ok : Clean n (du_rear n a X g')) (ha : (a + 2) % 6 = 4) (k : Packs n (a + 2) g y) :
    Lines n (a + 2) X (du_size n a) y := by
  have span : X.span = du_span n a := by subst e; /-> ok : Clean n (du_rear n a (du_operand n a x f 1 g f') g')  ⊢ (du_operand n a x f 1 g f').span = du_span n a -/ rfl
  have one : du_size n (a + 2) = 1 ∧ du_pairs n (a + 2) = 1 := by simp [du_size, du_pairs, ha]
  refine h.lines (f := du_append (du_packed n a) f (du_packed n (a + 2)) g) (fun c hc o ho q I lt j hj => (congrArg _ (append_right ?_)).trans (k c hc o ho q I lt j hj))
    (by have := h.small a; omega) (origin := du_origin (du_span n a) (du_pairs n (a % 6)) (du_lined n a) (du_packed n a)) (fun _ _ => by subst e; rfl) fun c hc o ho I hI => ?_
  --> c : ℕ;  hc : c < 2;  o : ℕ;  ho : o < du_size n (a + 2);  q I : ℕ
  --> lt : I < du_width n (a + 2) ∧ q * du_width n (a + 2) + I < du_span n (a + 2);  j : ℕ;  hj : j < 32
  --> ⊢ du_packed n (a + 2) ≠ 0
  · rw [du_packed, du_length, one.2]; /-> ⊢ du_span n (a + 2) * 1 * 64 ≠ 0 -/ omega
  --> c : ℕ;  hc : c < 2;  o : ℕ;  ho : o < du_size n (a + 2);  I : ℕ;  hI : I < du_span n (a + 2)
  --> ⊢ 1 - X.lines (((o + du_size n a) * X.span + I) * 34 + c) 32 = 0 ∧ ∀ t ≤ 16, du_origin (du_span n a) (du_pairs n (a % 6)) (du_lined n a) (du_packed n a) (((o + du_size n a) * X.span + I) * 34 + c + 2 * t) = (du_packed n a + ((I * du_pairs n (a + 2) + o / 2) * 64 + c)) * 2 + o % 2
  obtain rfl : o = 0 := by omega
  --> ⊢ 1 - X.lines (((0 + du_size n a) * X.span + I) * 34 + c) 32 = 0 ∧ ∀ t ≤ 16, du_origin (du_span n a) (du_pairs n (a % 6)) (du_lined n a) (du_packed n a) (((0 + du_size n a) * X.span + I) * 34 + c + 2 * t) = (du_packed n a + ((I * du_pairs n (a + 2) + 0 / 2) * 64 + c)) * 2 + 0 % 2
  rw [span, zero_add, add_mul, add_assoc, ← du_lined]
  --> ⊢ 1 - X.lines (du_lined n a + (I * 34 + c)) 32 = 0 ∧ ∀ t ≤ 16, du_origin (du_span n a) (du_pairs n (a % 6)) (du_lined n a) (du_packed n a) (du_lined n a + (I * 34 + c) + 2 * t) = …
  refine ⟨h.spare (g := fun p => 1 - X.lines (du_lined n a + p) 32) ok hc (by rwa [one.1, one_mul]), fun t ht => ?_⟩
  --> t : ℕ;  ht : t ≤ 16
  rw [du_origin, one.2, if_neg (by omega), du_lined]; /-> ⊢ (du_packed n a + ((du_size n a * du_span n a * 34 + (I * 34 + c) + 2 * t - du_size n a * du_span n a * 34) / 34 * 64 + (du_size n a * du_span n a * 34 + (I * 34 + c) + 2 * t) % 2)) * 2 = (du_packed n a + ((I * 1 + 0 / 2) * 64 + c)) * 2 + 0 % 2 -/ omega

def join (n a i : ℕ) (f : ℕ → ℕ) : ℕ := f 0 + du_split * if i / 32 < du_low n a then f 1 else 0

theorem round_spec (n a i X) : dec (du_round n a i X) = (du_digit 0 X - du_half) / 2 ^ 29 + (if i / 32 < du_low n a then (du_digit 1 X - du_half : ℝ) / 2 ^ 58 else 0) ∧
    Rep (du_round n a i X) (dec X) (if i / 32 < du_low n a then 1 else 536870912 : ℕ) := by
  have : 2 * (min X du_max / 2) + 2 ^ 30 = 2 ^ 30 * du_digit 0 X + 2 * du_digit 1 X ∧ 2 ^ 30 * du_digit 0 X ≤ 2 ^ 29 + min X du_max ∧
      min X du_max ≤ 2 ^ 29 + 2 ^ 30 * du_digit 0 X ∧ 2 * (min X du_max / 2) ≤ min X du_max ∧ min X du_max ≤ 2 * (min X du_max / 2) + 1 := by
    simp only [du_digit, if_true, one_ne_zero, if_false, du_half, du_base]; /-> ⊢ 2 * (min X du_max / 2) + 2 ^ 30 = 2 ^ 30 * ((536870912 + min X du_max) / 1073741824) + 2 * (268435456 + (536870912 + min X du_max) % 1073741824 / 2) ∧ 2 ^ 30 * ((536870912 + min X du_max) / 1073741824) ≤ 2 ^ 29 + min X du_max ∧ min X du_max ≤ 2 ^ 29 + 2 ^ 30 * ((536870912 + min X du_max) / 1073741824) ∧ … -/ omega
  simp only [← Nat.cast_le (α := ℝ), ← Nat.cast_inj (R := ℝ)] at this
  --> this : ↑(2 * (min X du_max / 2) + 2 ^ 30) = ↑(2 ^ 30 * du_digit 0 X + 2 * du_digit 1 X) ∧ ↑(2 ^ 30 * du_digit 0 X) ≤ ↑(2 ^ 29 + min X du_max) ∧ ↑(min X du_max) ≤ ↑(2 ^ 29 + 2 ^ 30 * du_digit 0 X) ∧ ↑(2 * (min X du_max / 2)) ≤ ↑(min X du_max) ∧ ↑(min X du_max) ≤ ↑(2 * (min X du_max / 2) + 1)
  rw [Rep, du_round, dec_of_le (by split; omega; grw [digit_le]; decide), dec, abs_le]
  split <;> push_cast [du_half, du_base] at this ⊢ <;> and_intros <;> linarith

def terms (n a i p : ℕ) := if du_target p = a then du_count n p (i / 32) else 0

/-- The accumulators `f` of row `i` of array `a`, minus their constants `g`, are within `N` of `v`. -/
def Jobs (n a i : ℕ) (f g : ℕ → ℕ) (v : ℝ) (N : ℕ) : Prop := |(join n a i f : ℝ) - join n a i g - 2 ^ du_exp n a (i / 32) / 2 ^ du_lift n a (i / 32) / 2 ^ 56 * v| ≤ (N : ℝ)

theorem Jobs.add (h : Jobs n a i f g v N) (k : Jobs n a i f' g' v' N') : Jobs n a i (fun j => f j + f' j) (fun j => g j + g' j) (v + v') (N + N') := by
  have (f g : ℕ → ℕ) : join n a i (fun j => f j + g j) = join n a i f + join n a i g := by unfold join; /-> ⊢ ((fun j => f j + g j) 0 + du_split * if i / 32 < du_low n a then (fun j => f j + g j) 1 else 0) = (f 0 + du_split * if i / 32 < du_low n a then f 1 else 0) + (g 0 + du_split * if i / 32 < du_low n a then g 1 else 0) -/ split <;> ring
  simp only [Jobs, abs_le, this, Nat.cast_add] at *
  --> h : -↑N ≤ ↑(join n a i f) - ↑(join n a i g) - 2 ^ du_exp n a (i / 32) / 2 ^ du_lift n a (i / 32) / 2 ^ 56 * v ∧ ↑(join n a i f) - ↑(join n a i g) - 2 ^ du_exp n a (i / 32) / 2 ^ du_lift n a (i / 32) / 2 ^ 56 * v ≤ ↑N
  --> k : -↑N' ≤ ↑(join n a i f') - ↑(join n a i g') - 2 ^ du_exp n a (i / 32) / 2 ^ du_lift n a (i / 32) / 2 ^ 56 * v' ∧ ↑(join n a i f') - ↑(join n a i g') - 2 ^ du_exp n a (i / 32) / 2 ^ du_lift n a (i / 32) / 2 ^ 56 * v' ≤ ↑N'
  --> this : ∀ (f g : ℕ → ℕ), True
  --> ⊢ -(↑N + ↑N') ≤ ↑(join n a i f) + ↑(join n a i f') - (↑(join n a i g) + ↑(join n a i g')) - 2 ^ du_exp n a (i / 32) / 2 ^ du_lift n a (i / 32) / 2 ^ 56 * (v + v') ∧ ↑(join n a i f) + ↑(join n a i f') - (↑(join n a i g) + ↑(join n a i g')) - 2 ^ du_exp n a (i / 32) / 2 ^ du_lift n a (i / 32) / 2 ^ 56 * (v + v') ≤ ↑N + ↑N'
  constructor <;> linarith

theorem Jobs.ite (P : Prop) [Decidable P] (h : ¬P → Jobs n a i f g v N) :
    Jobs n a i (if P then 0 else f ·) (if P then 0 else g ·) (if P then 0 else v) N := by
  split; /-> h✝ : P  ⊢ Jobs n a i (fun x => 0) (fun x => 0) 0 N -/ exacts [by simp [Jobs], h ‹_›]

def line (C : en_Cert) (n p : ℕ) (x : ℕ → ℕ → ℕ → ℕ) (c i r o : ℕ) : ℝ := ∑ j ∈ range (du_rows n (du_source p)), (tensor C p).stored r i j *
  if du_filter p = 2 ∨ du_filter p = en_odd n (j / 32) % 2 then du_unit n (du_source p) j * dec (x c j o) else 0

theorem Fit.line_eq (h : Fit C n) (x) : line C n p (rounded n (du_source p) x) c i r o = ∑ z ∈ items C n p (i / 32), ∑ j ∈ range 32,
    (en_cell (tensor C p) r z.2 (i % 32) j - en_offset : ℝ) / 2 ^ en_shift (tensor C p).layout (z.2 / 2) * letI j := 32 * en_column (tensor C p).layout z.2 + j
      2 ^ 94 / 2 ^ du_exp n (du_source p) (j / 32) / 2 ^ (29 * z.1) * (du_digit z.1 (padded n (du_source p) (x c · o) j) - du_half : ℝ) := by
  have wide (m) (g : ℕ → ℝ) (le : m ≤ 32 * du_width n (du_source p)) : ∑ j ∈ range m, g j = ∑ j ∈ range (32 * du_width n (du_source p)), if j < m then g j else 0 := by
    simp only [← mem_range, sum_ite_mem, range_inter_range, min_eq_right le]
  simp only [items, sum_sigma (range 2), fun q m => (tensor C p).sum_cells (r := r) (K := i / 32) (c := m) (f := du_filter p) (i.mod_lt (by simp)) fun j =>
    2 ^ 94 / 2 ^ du_exp n (du_source p) (j / 32) / 2 ^ (29 * q) * (du_digit q (padded n (du_source p) (x c · o) j) - du_half)]
  --> ⊢ … = ∑ x_1 ∈ range 2, ∑ i_1 ∈ range (32 * limbs n p x_1), if du_filter p = 2 ∨ du_filter p = en_parity (tensor C p).layout (i_1 / 32) then (tensor C p).stored r (32 * (i / 32) + i % 32) i_1 * (2 ^ 94 / 2 ^ du_exp n (du_source p) (i_1 / 32) / 2 ^ (29 * x_1) * (↑(du_digit x_1 (padded n (du_source p) (fun x_2 => x c x_2 o) i_1)) - ↑du_half)) else 0
  rw [sum_range_succ _ 1, sum_range_one, line, Nat.div_add_mod, wide (du_rows ..) _ (by unfold du_width; omega), wide (32 * limbs n p 1) _ (by grw [limbs_le])]
  refine (sum_congr rfl fun j hj => ?_).trans sum_add_distrib
  --> j : ℕ;  hj : j ∈ range (32 * du_width n (du_source p))  ⊢ (long)
  by_cases lt : j < du_rows n (du_source p)
  swap; /-> lt : ¬j < du_rows n (du_source p)  ⊢ (long) -/ simp [lt, padded, digit_one]
  --> lt : j < du_rows n (du_source p)  ⊢ (long)
  obtain ⟨ok, layout, -⟩ := h.view p
  --> ok : (tensor C p).Ok n;  layout : (tensor C p).layout = 5 * n + du_kind p  ⊢ (long)
  rw [en_parity, if_neg (c := _ = 4) (by have := kind_lt p; omega), ok.layout]
  simp only [lt, show j < 32 * limbs n p 1 ↔ j / 32 < du_low n (du_source p) by have := lt_width lt; simp [limbs, du_lows]; omega, if_true,
    rounded, round_spec, du_unit, padded, show (0.5 : ℝ) = 2⁻¹ by norm_num, inv_pow]
  split_ifs <;> field

theorem Fit.row (h : Fit C n) {b o' L z} (hX : Keeps n b X L z) (hp : Run p ∧ du_source p = b ∧ du_target p = a) (hc : c < 2) (hi : i < du_rows n a)
    (lt : r < en_slots n ∧ o < du_size n b ∧ o' < du_size n b) :
    Jobs n a i (du_row (du_machine C n) (kernel C p) X p c i r (o + L)) (du_row (du_machine C n) (kernel C p) du_blank p 0 i r o') (line C n p z c i r o) (terms n a i p) := by
  obtain ⟨hp, rfl, rfl⟩ := hp
  --> hp : Run p;  hX : Keeps n (du_source p) X L z
  --> lt : r < en_slots n ∧ o < du_size n (du_source p) ∧ o' < du_size n (du_source p)
  --> hi : i < du_rows n (du_target p)
  --> ⊢ Jobs n (du_target p) i … … (line C n p z c i r o) (terms n (du_target p) i p)
  obtain ⟨x, rfl, le, D⟩ := hX
  --> x : ℕ → ℕ → ℕ → ℕ;  le : L ≤ 4000 ∧ X.span ≤ 320
  --> D : Blocks n (du_source p) x fun c o m y => Digits X m (o + L) c y ∧ ∀ j < 32, y j < du_base
  --> ⊢ Jobs n (du_target p) i … … (line C n p (rounded n (du_source p) x) c i r o) (terms n (du_target p) i p)
  have small := h.small (du_source p)
  --> small : du_width n (du_source p) ≤ 160 ∧ du_span n (du_source p) ≤ 2 * du_width n (du_source p) ∧ du_size n (du_source p) ≤ 2 * du_pairs n (du_source p) ∧ du_pairs n (du_source p) ≤ 2000
  have D (q) (hq : q < 2) (I) (hI : I < limbs n p q) := (D c hc o lt.2.1 q I (by clear * - hq hI; interval_cases q <;> simp [limbs, du_span, du_lows] at hI ⊢ <;> omega)).1
  --> D : ∀ q < 2, ∀ I < limbs n p q, Digits X (q * du_width n (du_source p) + I) (o + L) c fun j => du_digit q (padded n (du_source p) (fun x_1 => x c x_1 o) (32 * I + j))
  have fine := h.sum_items p (i / 32) fun q d => letI s := du_drop n p (i / 32) q d
    if 0 < s ∧ (i / 32 < du_low n (du_target p) ∨ du_action s (du_cut n (du_target p) (i / 32)) 1 = 128) then 0 else 1
  replace fine (z hz) := zero_ne_one.ite_eq_left_iff.1 <| sum_eq_zero_iff.1 (fine.symm.trans <| sum_eq_zero fun j hj => if_pos 
    (h.count p hp.1 _ ((lt_width hi).trans_le (h.small _).1) j (todo_eq hp hi ▸ mem_range.1 hj)).2) z hz
  --> fine : ∀ z ∈ items C n p (i / 32), 0 < du_drop n p (i / 32) z.fst (en_label (tensor C p).layout z.snd) ∧ (i / 32 < du_low n (du_target p) ∨ du_action (du_drop n p (i / 32) z.fst (en_label (tensor C p).layout z.snd)) (du_cut n (du_target p) (i / 32)) 1 = 128)
  simp only [Jobs, join, h.row_eq hp hc hi lt.1 (by omega) _ D, h.row_eq (X := du_blank) (o := o') hp two_pos hi lt.1 ⟨by omega, by decide⟩ (fun _ _ _ => du_half) fun _ _ _ _ => blank_digits .., Nat.reduceLT,
    h.line_eq, terms, if_true, ← boole_mul (i / 32 < _) (∑ _ ∈ _, _), mul_sum, ← sum_add_distrib, Nat.cast_sum, ← sum_sub_distrib]
  refine (norm_sum_le_of_le (E := ℝ) (n := fun _ => 1) _ fun z hz => ?_).trans (by simpa using (h.sum_items p (i / 32) fun _ _ => 1).ge)
  --> z : (_ : ℕ) × ℕ;  hz : z ∈ items C n p (i / 32)  ⊢ (long)
  obtain ⟨hq, hu, -, -, hI⟩ := (mem_sigma.1 hz).imp mem_range.1 en_Tensor.mem_tiles.1
  --> hq : z.fst < 2;  hu : z.snd < 2 * en_tiles (tensor C p).layout
  --> hI : en_column (tensor C p).layout z.snd < limbs n p z.fst  ⊢ (long)
  obtain ⟨pos, fine⟩ := fine z hz
  --> pos : 0 < du_drop n p (i / 32) z.fst (en_label (tensor C p).layout z.snd)
  --> fine : i / 32 < du_low n (du_target p) ∨ …  ⊢ (long)
  specialize D _ hq _ hI
  --> D : Digits X (z.fst * du_width n (du_source p) + en_column (tensor C p).layout z.snd) (o + L) c fun j => du_digit z.fst (padded n (du_source p) (fun x_1 => x c x_1 o) (32 * en_column (tensor C p).layout z.snd + j))
  --> ⊢ (long)
  by_cases live : (tensor C p).Live r z.2
  swap; simp only [en_cell, if_neg live]; /-> live : ¬(tensor C p).Live r z.snd  ⊢ (long) -/ simp
  --> live : (tensor C p).Live r z.snd  ⊢ (long)
  have e (D) : (if i / 32 < du_low n (du_target p) then 1 else 0) * piece (du_action (drop C n p (i / 32) z) (du_cut n (du_target p) (i / 32)) 1) D = _ :=
    (boole_mul ..).trans (ite_eq_left_iff.2 fun _ => (if_neg (by unfold drop; omega)).symm)
  --> e : ∀ (D : ℕ), (if i / 32 < du_low n (du_target p) then 1 else 0) * piece (du_action (drop C n p (i / 32) z) (du_cut n (du_target p) (i / 32)) 1) D = piece (du_action (drop C n p (i / 32) z) (du_cut n (du_target p) (i / 32)) 1) D
  --> ⊢ (long)
  refine (congrArg _ ?_).trans_le (piece_sub (drop C n p (i / 32) z) (du_cut n (du_target p) (i / 32)) ((congrArg _ (D.dot (A := tensor C p) (r := r) (u := z.2) (k := i % 32))).trans_le ?_))
  · simp only [if_pos live, e, D.dot, sum_mul, sum_div]
    refine congrArg₂ _ (by push_cast; ring) (sum_congr rfl fun j hj => ?_)
    --> j : ℕ;  hj : j ∈ range 32  ⊢ (long)
    rw [drop, du_drop, pow_sub₀ _ two_ne_zero (Nat.lt_of_sub_pos pos).le, mul_comm 32, pair_div (mem_range.1 hj)]
    simp only [(h.view p).1.label hu, du_split]; push_cast; field
  --> ⊢ |∑ j ∈ range 32, (↑(en_cell (tensor C p) r z.snd (i % 32) j) - ↑en_offset) * (↑(du_digit z.fst (padded n (du_source p) (fun x_1 => x c x_1 o) (32 * en_column (tensor C p).layout z.snd + j))) - ↑du_half)| ≤ 2 ^ 64
  · refine (abs_sum_le (ε := 2 ^ 28 * 2 ^ 30) fun j _ => ?_).trans (by norm_num)
    --> j : ℕ;  x✝ : j < 32  ⊢ |…| ≤ 2 ^ 28 * 2 ^ 30
    have k {a b m : ℕ} (h : a ≤ 2 ^ m) (k : b ≤ 2 ^ m) : |(a - b : ℝ)| ≤ 2 ^ m := abs_sub_le_of_nonneg_of_le a.cast_nonneg (mod_cast h) b.cast_nonneg (mod_cast k)
    grw [abs_mul, k (m := 28) ((h.view p).1.cell_lt ..).le (by decide), k (D.le j) (by decide)]

end
end Duo
end

section -- Duo.Block
/-! The stages of a block, as matrix equations. -/
namespace Duo
open Chance Finset Matrix Numerics Spin
fast_order
set_option maxHeartbeats 200000
noncomputable section

variable {n a b p t c i o L : ℕ} {d : Draw} {C : en_Cert} {X T Z : du_Operand} {x y z : ℕ → ℕ → ℕ → ℕ} {f g : ℕ → ℕ}

attribute [local irreducible] du_digit

/-- From line `L` on, `X` has the words `z` of array `a`, which started from `x` and `y`. -/
structure Noisy (n : ℕ) (d : Draw) (t a : ℕ) (x y z : ℕ → ℕ → ℕ → ℕ) (X : du_Operand) (L : ℕ) : Prop where
  eq : z = rounded n a (du_words n d t a x y)
  lines : Lines n a X L (du_words n d t a x y)

abbrev Holds (n a : ℕ) (X : du_Operand) : Prop := Keeps n a X 0 X.word

theorem Noisy.keeps (k : Noisy n d t a x y z X L) : Keeps n a X L z := ⟨_, k.eq, k.lines⟩

theorem Noisy.made (k : Noisy n d t a x y z X L) (ha : a % 2 = 0) : Made (n := n) d t a (du_fold n a x) (du_fold n a y) z fun _ _ _ => 0 := fun c i o u => by
  --> ⊢ du_mix n d t a (↑c) (↑i) o (du_fold n a x (↑c) (↑i) o) (du_fold n a y (↑c) (↑i) o) ≤ du_max ∧ Rep (z (↑c) (↑i) o) (dec (du_mix n d t a (↑c) (↑i) o (du_fold n a x (↑c) (↑i) o) (du_fold n a y (↑c) (↑i) o)) + (fun x x_1 x_2 => 0) c i o / du_unit n a ↑i) (du_slip n a (↑i / 32))
  rw [du_slip, if_pos ha, zero_div, add_zero, k.eq]
  --> ⊢ … ∧ Rep (rounded n a (du_words n d t a x y) (↑c) (↑i) o) (dec …) ↑(if ↑i / 32 < du_low n a then 1 else 536870912)
  refine ⟨?_, (round_spec ..).2.mono (congrArg _ (if_pos u.2.2)) le_rfl⟩
  --> ⊢ du_mix n d t a (↑c) (↑i) o (du_fold n a x (↑c) (↑i) o) (du_fold n a y (↑c) (↑i) o) ≤ du_max
  have := (k.lines.2 c c.2 o u.2.1 0 (i / 32) (by have := lt_width u.1; unfold du_span; omega)).2 (i % 32) (by omega)
  --> this : (fun j => du_digit 0 (padded n a (fun x_1 => du_words n d t a x y (↑c) x_1 o) (32 * (↑i / 32) + j))) (↑i % 32) < du_base
  simp only [Nat.div_add_mod, padded, u.1, du_words, u.2.2, du_digit, if_true, du_max, du_half, du_base] at this ⊢
  --> this : (536870912 + min (du_mix n d t a (↑c) (↑i) o (du_fold n a x (↑c) (↑i) o) (du_fold n a y (↑c) (↑i) o)) 1152921504606846976) / 1073741824 < 1073741824
  --> ⊢ du_mix n d t a (↑c) (↑i) o (du_fold n a x (↑c) (↑i) o) (du_fold n a y (↑c) (↑i) o) ≤ 1152921504606846976
  clear * - this; omega

theorem clean_noisy {G} (e : X = du_noisy G n d t a x y g f) (ok : Clean n X.bad) : Clean n f := by subst e; /-> ok : Clean n (du_noisy G n d t a x y g f).bad -/ exact (clean_max.1 ok).1
theorem clean_output {G Y raw F} (e : Y = du_output G n d t a raw F x y f) (ok : Clean n Y.bad) : Clean n f := by subst e; /-> ok : Clean n (du_output G n d t a raw F x y f).bad -/ exact (clean_max.1 ok).1

theorem both_eq {q I j W m} (lt : q < 2 ∧ I < W ∧ W < 512 ∧ j < 32) (hm : m = du_mult n (o / 2) ∨ m = 1 ∧ o % 2 = 0 ∧ a % 6 ≠ 0) :
    du_pick o (du_both n d t a x y (du_rows n a) W c ((q * W + I) * 32 + j) (o / 2 * 4 + m)) = du_digit q (padded n a (du_words n d t a x y c · o) (32 * I + j)) := by
  have k := mult_cases n (o / 2)
  --> k : du_mult n (o / 2) = 2 ∨ du_mult n (o / 2) = 1
  have : m < 4 ∧ (if q * W + I < W then 0 else W % 512 * 32) = q * W * 32 ∧ (q * W + I) * 32 + j - q * W * 32 = 32 * I + j ∧ (q * W * 32 = 0 ↔ q = 0) := by
    have := lt.1; /-> this : q < 2 -/ interval_cases q <;> split <;> omega
  have digit : du_digit (q * W * 32) = du_digit q := by ext; /-> ⊢ du_digit (q * W * 32) x✝ = du_digit q x✝ -/ simp only [du_digit, this]
  simp only [du_both, du_pair, padded, pair_div, pair_mod, lt, this, digit]
  split
  swap; rw [digit_one]; /-> h✝ : ¬32 * I + j < du_rows n a  ⊢ du_pick o 2305843009750564864 = du_half -/ exact ite_self du_half
  --> h✝ : 32 * I + j < du_rows n a  ⊢ (long)
  rw [pick_eq (digit_le ..), ← apply_ite]
  refine congrArg _ ?_
  clear * - k hm
  obtain ⟨r, rfl | rfl⟩ := o.even_or_odd' <;> by_cases e : a % 6 = 0 <;> simp [Nat.mul_add_div, du_words, du_fold, du_sector, e] at k hm ⊢ <;>
    obtain k | k := k <;> simp [hm, k]

def mat (C : en_Cert) (n p : ℕ) (e : State n) : Matrix (Bond n) (Bond n) ℝ := .of fun i j => (tensor C p).val e i j
def mask (n a : ℕ) := diagonal fun p : Bond n × State n => if p.1 < du_rows n a then (1 : ℝ) else 0
def weight (n a : ℕ) := diagonal fun i : Bond n => du_row_weight n a i
def middle (n a : ℕ) := diagonal fun p : Bond n × State n => du_row_weight n (a + 2) p.1 * du_diagonal n (a / 6 % 2) p.2

def apart (C : en_Cert) (t a : ℕ) (ξ : Noise n) (U : Wide n) : Wide n :=
  mask n (a + 2) * (middle n a * (blockDiagonal (mat C n a) * U) + noise t (a + 2) ξ)

def collect (C : en_Cert) (t a : ℕ) (ξ : Noise n) (U : Wide n) : Narrow n :=
  weight n (a + 4) * ((cols fun e => (mat C n (a + 2) e)ᵀ)ᵀ * U) + murmur t (a + 4) ξ

def block (C : en_Cert) (t a : ℕ) (ξ : Noise n) (U : Wide n) : Wide n :=
  blockDiagonal (mat C n (a + 1)) * apart C t a ξ U + cols (mat C n (a + 3)) * collect C t a ξ U + noise t (a + 5) ξ

theorem blocks_apply (A : State n → Matrix (Bond n) (Bond n) ℝ) (U : Wide n) (i e c) : (blockDiagonal A * U) (i, e) c = ∑ j, A e i j * U (j, e) c := by
  simp [mul_apply, Fintype.sum_prod_type, blockDiagonal_apply]

theorem mask_eq (h : ¬(a % 12 = 7 ∨ a % 12 = 8)) : mask n a = 1 := by simp [mask, rows_eq h]

def turn (n p o : ℕ) := if p % 6 = 3 then p + if du_mult n (o / 2) = 1 then 2 else o % 2 else p

def sweep (C : en_Cert) (n p : ℕ) (x : ℕ → ℕ → ℕ → ℕ) (c i o : ℕ) := line C n (turn n p o) x c i (if p % 6 = 2 then o else o / 2)
  (if p % 6 = 2 then 2 * o + en_odd n (i / 32) % du_mult n o else if p % 6 = 3 then 0 else o)

theorem turn_spec (n o) (hp : p < 24) : letI q := turn n p o
    (q < 24 ∧ du_source q = du_source p ∧ du_target q = du_target p) ∧ du_kind q = du_kind p ∧ (q < 12 ↔ p < 12) ∧ p ≤ q ∧
    (p % 6 = 3 → du_filter q = if du_mult n (o / 2) = 1 then 2 else o % 2) := by
  have : (if du_mult n (o / 2) = 1 then 2 else o % 2) < 3 := by split <;> omega
  unfold turn
  generalize (if du_mult n (o / 2) = 1 then 2 else o % 2) = f at this ⊢
  --> f : ℕ;  this : f < 3
  --> ⊢ ((if p % 6 = 3 then p + f else p) < 24 ∧ du_source (if p % 6 = 3 then p + f else p) = du_source p ∧ du_target (if p % 6 = 3 then p + f else p) = du_target p) ∧ du_kind (if p % 6 = 3 then p + f else p) = du_kind p ∧ ((if p % 6 = 3 then p + f else p) < 12 ↔ p < 12) ∧ (p ≤ if p % 6 = 3 then p + f else p) ∧ (p % 6 = 3 → du_filter (if p % 6 = 3 then p + f else p) = f)
  interval_cases f <;> revert p <;> decide

theorem mirror_line (h : Fit C n) (e : State n) (m) (Y : ℕ → ℕ → ℝ) (le : m ≤ sp_chi n) : mirror i e (fun o => ∑ j ∈ range m, (tensor C p).stored (o / 2) i j * Y j o) =
    ∑ j : Bond n, (tensor C p).val e i j * ((if j < m then 1 else 0) * mirror j e (Y j)) := by
  rw [mirror_pass (h.view p).1 (by have := h.view p; have := kind_lt p; omega), ← inter_eq_right.2 (range_mono le), ← sum_ite_mem, sum_range]
  --> ⊢ (∑ i_1, if ↑i_1 ∈ range m then (tensor C p).val (↑e) i ↑i_1 * mirror (↑i_1) e (Y ↑i_1) else 0) = …
  simp

theorem sweep_apart (h : Fit C n) (hp : p % 6 < 2) (hs : du_source p = a) (c : Fin 2) (i : Bond n) (e) :
    mirror i e (sweep C n p x c i) = (blockDiagonal (mat C n p) * (mask n a * wide n a x)) (i, e) c := by
  unfold sweep
  --> ⊢ (mirror (↑i) e fun o => line C n (turn n p o) x (↑c) (↑i) (if p % 6 = 2 then o else o / 2) (if p % 6 = 2 then 2 * o + en_odd n (↑i / 32) % du_mult n o else if p % 6 = 3 then 0 else o)) = …
  simp only [turn, line, du_filter, show p % 6 < 3 ∧ p % 6 ≠ 2 ∧ p % 6 ≠ 3 by omega, if_true, if_false, true_or, mirror_line h, rows_le, mirror_mul,
    blocks_apply, mask, diagonal_mul, hs]
  --> ⊢ ∑ x_1, (tensor C p).val ↑e ↑i ↑x_1 * ((if ↑x_1 < du_rows n a then 1 else 0) * (du_unit n a ↑x_1 * mirror (↑x_1) e fun o => dec (x (↑c) (↑x_1) o))) = ∑ x_1, mat C n p e i x_1 * ((if ↑x_1 < du_rows n a then 1 else 0) * wide n a x (x_1, e) c)
  rfl

theorem sweep_common (h : Fit C n) (hp : p < 24 ∧ p % 6 = 3) (hs : du_source p = a) (c : Fin 2) (i : Bond n) (e) :
    mirror i e (sweep C n p x c i) = (cols (mat C n p) * narrow n a x) (i, e) c := by
  have this (o) : tensor C (turn n p o) = tensor C p := by simp only [tensor, turn_spec n o hp.1]
  unfold sweep
  --> ⊢ (mirror (↑i) e fun o => line C n (turn n p o) x (↑c) (↑i) (if p % 6 = 2 then o else o / 2) (if p % 6 = 2 then 2 * o + en_odd n (↑i / 32) % du_mult n o else if p % 6 = 3 then 0 else o)) = …
  simp only [line, this, turn_spec _ _ hp.1, hp.2, Nat.reduceEqDiff, if_true, if_false, mirror_line h, rows_le, h.const, hs,
    lt_rows (n := n) (a := a) _ (by simp [← hs, du_source, hp.2]; omega), one_mul]
  --> ⊢ ∑ x_1, (tensor C p).val ↑e ↑i ↑x_1 * (du_unit n a ↑x_1 * dec (x (↑c) (↑x_1) 0)) = …
  rfl

theorem Fit.sum (h : Fit C n) {v : ℕ → ℝ} {ε} (ok : du_sum n x c i o ≤ du_max) (k : ∀ r < en_slots n, x c i r ≤ du_max ∧ Rep (x c i r) (v r) ε) :
    Rep (du_sum n x c i o) (∑ r ∈ range (en_slots n), du_mult n r * v r) (ε * 2 * en_slots n) := by
  suffices dec (du_sum n x c i o) = ∑ r ∈ range (en_slots n), du_mult n r * dec (x c i r) by
    --> this : dec (du_sum n x c i o) = ∑ r ∈ range (en_slots n), ↑(du_mult n r) * dec (x c i r)
    grw [Rep, this, ← sum_sub_distrib, abs_sum_le (ε := 2 * (ε / 2 ^ 59)) fun r hr => by
      --> r : ℕ;  hr : r < en_slots n
      --> ⊢ |↑(du_mult n r) * dec (x c i r) - ↑(du_mult n r) * v r| ≤ 2 * (ε / 2 ^ 59)
      grw [← mul_sub, abs_mul, ← show |_| ≤ _ from (k r hr).2]; /-> ⊢ |↑(du_mult n r)| * |dec (x c i r) - v r| ≤ 2 * |dec (x c i r) - v r| -/ obtain e | e := mult_cases n r <;> simp [e, two_mul]]
    --> ⊢ ↑(en_slots n) * (2 * (ε / 2 ^ 59)) ≤ ε * 2 * ↑(en_slots n) / 2 ^ 59
    linarith
  generalize e : du_sum n x = S at ok
  --> S : ℕ → ℕ → ℕ → ℕ;  e : du_sum n x = S;  ok : S c i o ≤ du_max
  --> ⊢ dec (S c i o) = ∑ r ∈ range (en_slots n), ↑(du_mult n r) * dec (x c i r)
  unfold du_sum at e
  --> e : (have share := fun q c i r => du_share n q r (x c i r); have digits := fun q c i => ∑ r ∈ range (en_slots n), share q c i r; fun c i o => du_merge n (digits 1 c i) (digits 0 c i)) = S
  extract_lets share digits at e
  --> share : ℕ → ℕ → ℕ → ℕ → ℕ;  digits : ℕ → ℕ → ℕ → ℕ
  --> e : (fun c i o => du_merge n (digits 1 c i) (digits 0 c i)) = S
  have : (du_lane * digits 1 c i + digits 0 c i : ℕ) = ∑ r ∈ range (en_slots n), (2 ^ 59 * (du_mult n r * dec (x c i r)) + 2 ^ 60 : ℝ) := by
    simp only [share, digits, mul_sum, ← sum_add_distrib, du_share_def, du_pick, Nat.reduceMod, one_ne_zero, if_true, if_false, show en_lane = du_lane from rfl,
      Nat.div_add_mod, Nat.cast_sum, ← du_many.eq_1, h.many]
    --> ⊢ ∑ x_1 ∈ range (en_slots n), ↑(if du_mult n x_1 = 1 then x c i x_1 + du_one else 2 * x c i x_1) = …
    exact sum_congr rfl fun r hr => by obtain e | e := mult_cases n r <;> simp [e, dec_of_le (k r (mem_range.1 hr)).1, cast_one] <;> ring
  subst e
  --> ok : (fun c i o => du_merge n (digits 1 c i) (digits 0 c i)) c i o ≤ du_max
  --> ⊢ dec ((fun c i o => du_merge n (digits 1 c i) (digits 0 c i)) c i o) = …
  have k := cast_tsub_sub (digits 1 c i) (268435456 * en_slots n)
  --> k : ↑(digits 1 c i - 268435456 * en_slots n) - ↑(268435456 * en_slots n - digits 1 c i) = ↑(digits 1 c i) - ↑(268435456 * en_slots n)
  simp only [du_merge] at ok ⊢
  --> ok : du_move du_one (digits 0 c i + du_lane * (digits 1 c i - 268435456 * en_slots n)) (du_lane * (268435456 * en_slots n - digits 1 c i)) ≤ du_max
  --> ⊢ dec (du_move du_one (digits 0 c i + du_lane * (digits 1 c i - 268435456 * en_slots n)) (du_lane * (268435456 * en_slots n - digits 1 c i))) = …
  push_cast [sum_add_distrib, ← mul_sum, sum_const, card_range, nsmul_eq_mul, ↓(dec_move ok).2, dec_one, du_lane] at k this ⊢
  --> k : … = ↑(digits 1 c i) - 268435456 * ↑(en_slots n)
  --> this : 4294967296 * ↑(digits 1 c i) + ↑(digits 0 c i) = 2 ^ 59 * ∑ i_1 ∈ range (en_slots n), ↑(du_mult n i_1) * dec (x c i i_1) + ↑(en_slots n) * 2 ^ 60
  --> ⊢ 0 + (↑(digits 0 c i) + 4294967296 * ↑… - 4294967296 * ↑…) / 2 ^ 59 = …
  linarith only [k, this]

theorem finish_spec {X k} (ok : du_finish X k (f 0) (g 0) (if i / 32 < du_low n a then f 1 else 0) (if i / 32 < du_low n a then g 1 else 0) = b) (le : b ≤ du_max) :
    X ≤ du_max ∧ Rep b (dec X + 2 ^ k / 2 ^ 67 * (join n a i f - join n a i g)) 1 := by
  rw [du_finish] at ok
  subst ok
  have lt := of_not_fail le
  --> lt : (if k < 8 then g 0 / du_pow (8 - k) else g 0) + du_pow (54 - (8 - k)) * ((if i / 32 < du_low n a then g 1 else 0) - if i / 32 < du_low n a then f 1 else 0) - du_pow (60 - (k - 8)) ≤ (if k < 8 then f 0 / du_pow (8 - k) else f 0) + du_pow (54 - (8 - k)) * ((if i / 32 < du_low n a then f 1 else 0) - if i / 32 < du_low n a then g 1 else 0)
  --> ⊢ (long)
  rw [if_pos lt] at le ⊢
  refine (dec_move le).imp_right fun e => (congrArg (|· - _|) e).trans_le ?_
  clear e le
  have this (p) : (if k < 8 then p / 2 ^ (8 - k) else p) = p / 2 ^ (8 - k) := ite_eq_left_iff.2 fun h => by simp [not_lt.1 h]
  rw [Nat.cast_mul, Nat.cast_mul, Nat.cast_sub lt, Nat.cast_sub (Nat.sub_le ..), ← mul_sub, sub_sub_sub_cancel_right, ← tsub_min (a := ite ..), ← tsub_min (a := ite _ (g 1) _)]
  simp only [join, Nat.cast_mul, Nat.cast_add, Nat.cast_sub, min_le_left, min_le_right, min_comm (ite _ (g 1) _), du_pow, this]
  rw [show 2 ^ (54 - (8 - k)) = du_split / 2 ^ (8 - k) from (Nat.pow_div (by omega) two_pos).symm, Nat.cast_div_charZero (m := du_split) (pow_dvd_pow 2 (n := 54) (by omega)), abs_le]
  obtain ⟨k, rfl⟩ | le := (le_total 8 k).imp_left Nat.exists_eq_add_of_le
  --> lt : (if 8 + k < 8 then g 0 / du_pow (8 - (8 + k)) else g 0) + du_pow (54 - (8 - (8 + k))) * … - du_pow (60 - (8 + k - 8)) ≤ (if 8 + k < 8 then f 0 / du_pow (8 - (8 + k)) else f 0) + du_pow (54 - (8 - (8 + k))) * …
  --> this : ∀ (p : ℕ), (if 8 + k < 8 then p / 2 ^ (8 - (8 + k)) else p) = p / 2 ^ (8 - (8 + k))  ⊢ (long)
  · norm_num [-Nat.cast_ite, pow_add]; constructor <;> linarith
  --> le : k ≤ 8  ⊢ (long)
  have s := cast_floor (f 0) (2 ^ (8 - k)); have t := cast_floor (g 0) (2 ^ (8 - k))
  --> s : ↑(f 0 / 2 ^ (8 - k)) ≤ ↑(f 0) / ↑(2 ^ (8 - k)) ∧ ↑(f 0) / ↑(2 ^ (8 - k)) ≤ ↑(f 0 / 2 ^ (8 - k)) + 1
  --> t : ↑(g 0 / 2 ^ (8 - k)) ≤ ↑(g 0) / ↑(2 ^ (8 - k)) ∧ ↑(g 0) / ↑(2 ^ (8 - k)) ≤ ↑(g 0 / 2 ^ (8 - k)) + 1
  --> ⊢ (long)
  push_cast [Nat.sub_eq_zero_of_le le, div_eq_mul_inv, inv_pow_sub₀, pow_sub₀ (2 : ℝ) two_ne_zero le, mul_inv, inv_inv] at s t ⊢
  --> s : ↑(f 0 / 2 ^ (8 - k)) ≤ ↑(f 0) * ((2 ^ 8)⁻¹ * 2 ^ k) ∧ ↑(f 0) * ((2 ^ 8)⁻¹ * 2 ^ k) ≤ ↑(f 0 / 2 ^ (8 - k)) + 1
  --> t : ↑(g 0 / 2 ^ (8 - k)) ≤ ↑(g 0) * ((2 ^ 8)⁻¹ * 2 ^ k) ∧ ↑(g 0) * ((2 ^ 8)⁻¹ * 2 ^ k) ≤ ↑(g 0 / 2 ^ (8 - k)) + 1
  --> ⊢ (long)
  constructor <;> linarith only [s, t]

def stride (a : ℕ) := if a % 6 = 1 ∨ a = 17 then 2 else 1

local notation "M" => du_machine C n
local notation "G" => du_grid n

def pass (C : en_Cert) (n p : ℕ) (X : du_Operand) (L : ℕ) := du_pass n (fun q c i r o => du_row (du_machine C n) (kernel C p) X q c i r (o + L)) p

theorem pass_eq : du_pass n (du_row M (kernel C p) X) p = pass C n p X 0 := by simp only [pass, add_zero]

def idle (C : en_Cert) (n a i o j : ℕ) := letI f := fun p => pass C n p du_blank 0 0 i (o / stride a * stride a) j
  if a % 6 = 5 then (if a = 5 then 0 else f (a - 4)) + if a = 17 then 0 else f (a - 2) else f (a - 1)

theorem idle_eq : du_row M (du_select M (du_kind p)) du_blank = du_row M (kernel C p) du_blank := by
  simp only [du_row, du_term, du_blank, kernel, du_select]
  by_cases e : du_kind p % 3 = 0 <;> simp [du_machine, e]

theorem cached_spec : ∀ a < 24, a % 2 = 1 ∧ a % 14 ≠ 1 → ∀ b < 2, du_cached (2 * a + b) < 13 ∧ du_column (du_cached (2 * a + b)) = a * 2 + if a % 6 = 5 ∧ a ≠ 17 then b else 0 := by
  decide +kernel

theorem zeros_spec (ha : a < 24 ∧ a % 2 = 1 ∧ a % 14 ≠ 1) (hi : i < du_rows n a) (ho : o < du_size n a) (l : a % 6 = 3 ∨ o % 2 < du_mult n (o / 2)) (X p q) :
    du_zeros n M a i o X p q = du_finish X (du_lift n a (i / 32)) p (idle C n a i o 0) q (if i / 32 < du_low n a then idle C n a i o 1 else 0) := by
  generalize e : du_zeros n M = zero
  --> zero : ℕ → ℕ → ℕ → ℕ → ℕ → ℕ → ℕ;  e : du_zeros n M = zero  ⊢ zero a i o X p q = …
  unfold du_zeros at e
  extract_lets run raw width size Z lifts finish at e
  --> run raw : ℕ → ℕ → ℕ → ℕ → ℕ;  width size : ℕ;  Z lifts : ℕ → ℕ;  finish : ℕ → ℕ → ℕ → ℕ → ℕ → ℕ → ℕ
  --> e : finish = zero
  subst e
  --> ⊢ finish a i o X p q = …
  have : lifts (i / 32 * 24 + a) / 2 = du_lift n a (i / 32) ∧ (lifts (i / 32 * 24 + a) % 2 = 1 ↔ i / 32 < du_low n a) := by
    simp only [lifts, pair_div ha.1, pair_mod ha.1]; clear * -; /-> ⊢ (2 * du_lift n a (i / 32) + if i / 32 < du_low n a then 1 else 0) / 2 = du_lift n a (i / 32) ∧ ((2 * du_lift n a (i / 32) + if i / 32 < du_low n a then 1 else 0) % 2 = 1 ↔ i / 32 < du_low n a) -/ split <;> omega
  simp only [finish, this]
  --> ⊢ du_finish X (du_lift n a (i / 32)) p (Z ((i / 32 * size + ((if a % 6 = 3 then 2 * o else o) / 2 * 13 + du_cached (2 * a + (if a % 6 = 3 then 2 * o else o) % 2))) * 32 + i % 32)) q (if i / 32 < du_low n a then Z (((width + i / 32) * size + ((if a % 6 = 3 then 2 * o else o) / 2 * 13 + du_cached (2 * a + (if a % 6 = 3 then 2 * o else o) % 2))) * 32 + i % 32) else 0) = …
  generalize e : (if a % 6 = 3 then 2 * o else o) = s
  --> s : ℕ;  e : (if a % 6 = 3 then 2 * o else o) = s
  --> ⊢ du_finish X (du_lift n a (i / 32)) p (Z ((i / 32 * size + (s / 2 * 13 + du_cached (2 * a + s % 2))) * 32 + i % 32)) q (if i / 32 < du_low n a then Z (((width + i / 32) * size + (s / 2 * 13 + du_cached (2 * a + s % 2))) * 32 + i % 32) else 0) = …
  obtain ⟨lt, k⟩ := cached_spec a ha.1 ha.2 _ (s.mod_lt two_pos)
  --> lt : du_cached (2 * a + s % 2) < 13
  --> k : du_column (du_cached (2 * a + s % 2)) = a * 2 + if a % 6 = 5 ∧ a ≠ 17 then s % 2 else 0
  generalize eq : (if a % 6 = 5 ∧ a ≠ 17 then s % 2 else 0) = b at k
  --> b : ℕ;  eq : (if a % 6 = 5 ∧ a ≠ 17 then s % 2 else 0) = b
  --> k : du_column (du_cached (2 * a + s % 2)) = a * 2 + b
  replace eq : s / 2 < en_slots n ∧ b < 2 ∧ ¬du_mult n (s / 2) ≤ b ∧ (if a % 6 = 3 then s / 2 else s / 2 * 2 + b) = o / stride a * stride a := by
    have := mult_cases n (s / 2)
    --> this : du_mult n (s / 2) = 2 ∨ du_mult n (s / 2) = 1
    clear * - e eq ha ho l this
    unfold stride du_size at *; /-> ho : o < if a % 6 = 3 then en_slots n else if a % 6 = 4 then 1 else 2 * en_slots n  ⊢ s / 2 < en_slots n ∧ b < 2 ∧ ¬du_mult n (s / 2) ≤ b ∧ … = (o / if a % 6 = 1 ∨ a = 17 then 2 else 1) * if a % 6 = 1 ∨ a = 17 then 2 else 1 -/ split_ifs at e eq ho ⊢ <;> subst e <;> omega
  have key (j) (hj : ¬(j ≠ 0 ∧ du_low n a ≤ i / 32)) : Z (((j * width + i / 32) * size + (s / 2 * 13 + du_cached (2 * a + s % 2))) * 32 + i % 32) = idle C n a i o j := by
    have : i / 32 < width ∧ _ < size ∧ i % 32 < 32 := ⟨(lt_width hi).trans_le (width_le ..), (pair_lt eq.1 lt).trans_eq (mul_comm ..), i.mod_lt (by simp)⟩
    --> this : i / 32 < width ∧ s / 2 * 13 + du_cached (2 * a + s % 2) < size ∧ i % 32 < 32
    simp only [Z, raw, pair_div, pair_mod, this, lt, k, eq, Nat.div_add_mod', hi.not_ge, hj, or_self, if_false, run, idle_eq]
    --> ⊢ (if a % 6 = 5 then (if a = 5 then 0 else du_pass n (du_row M (kernel C (a - 4)) du_blank) (a - 4) 0 i (s / 2 * 2 + b) j) + if a = 17 then 0 else du_pass n (du_row M (kernel C (a - 2)) du_blank) (a - 2) 0 i (s / 2 * 2 + b) j else du_pass n (du_row M (kernel C (a - 1)) du_blank) (a - 1) 0 i (o / stride a * stride a) j) = idle C n a i o j
    exact ite_congr rfl (fun e => by rw [← eq.2.2.2, e]; rfl) fun _ => rfl
  rw [← key 0 (by simp), zero_mul, zero_add]
  --> ⊢ … = du_finish X (du_lift n a (i / 32)) p (Z ((i / 32 * size + (s / 2 * 13 + du_cached (2 * a + s % 2))) * 32 + i % 32)) q …
  exact congrArg _ (ite_congr rfl (fun _ => by rw [← key 1 (by simpa), one_mul]) fun _ => rfl)

variable (h : Fit C n)
include h

theorem Fit.slot (lt : c < 2 ∧ i < 16384 ∧ o < en_slots n) : du_cell (G).keys 0 x (du_at (en_slots n) c i o) = x c i (o * 4 + du_mult n o) :=
  (cell_at (kind := 0) (one_mul _) (by have := h.slots; omega) (by simp)).trans (if_neg (by have := mult_cases n o; change o * 4 + _ ≠ 0; /-> this : du_mult n o = 2 ∨ du_mult n o = 1  ⊢ o * 4 + du_mult n o ≠ 0 -/ omega))

theorem Fit.cell (hc : c < 2) (hi : i < sp_chi n) (l : Live n o) : du_cell (G).keys 1 (fun c i s => x c i (s - 1)) (du_at (du_size n 0) c i o) = x c i o :=
  (cell_at (kind := 1) (size := 2 * en_slots n) rfl (by have := h.slots; have := h.chi; have := l.1; omega) (by simp)).trans (by simp [du_note, l.2])

theorem Fit.packs (ha : a % 2 = 0) : Packs n a (du_digits G n d t a x y) (du_words n d t a x y) := fun c hc o ho q I lt j hj => by
  --> ⊢ du_pick o (du_digits G n d t a x y (((q * du_width n a + I) * du_pairs n a + o / 2) * 64 + (c + 2 * j))) = (fun j => du_digit q (padded n a (fun x_1 => du_words n d t a x y c x_1 o) (32 * I + j))) j
  have rows : du_rows n (if a % 12 = 8 then 8 else 0) = du_rows n a := if_congr (by split <;> omega) rfl rfl
  have small := h.small a
  --> small : du_width n a ≤ 160 ∧ du_span n a ≤ 2 * du_width n a ∧ du_size n a ≤ 2 * du_pairs n a ∧ du_pairs n a ≤ 2000
  have k {m} := @both_eq n a t c o d x y q I j (du_width n a) m ⟨Nat.lt_of_mul_lt_mul_right (a := du_width n a) (by omega), by omega⟩
  --> k : ∀ {m : ℕ}, m = du_mult n (o / 2) ∨ m = 1 ∧ o % 2 = 0 ∧ a % 6 ≠ 0 → du_pick o (du_both n d t a x y (du_rows n a) (du_width n a) c ((q * du_width n a + I) * 32 + j) (o / 2 * 4 + m)) = du_digit q (padded n a (fun x_1 => du_words n d t a x y c x_1 o) (32 * I + j))
  simp only [du_digits, rows, show du_width n (ite ..) = du_width n a from congr(($rows + 31) / 32)]
  --> ⊢ du_pick o (if a % 6 = 4 then du_both n d t a x y (du_rows n a) (du_width n a) (… % 2) ((((q * du_width n a + I) * du_pairs n a + o / 2) * 64 + (c + 2 * j)) / 2) 1 else du_cell G.keys 0 (fun c k note => du_both n d t a x y (du_rows n a) (du_width n a) c k note) (((q * du_width n a + I) * du_pairs n a + o / 2) * 64 + (c + 2 * j))) = …
  unfold du_size du_pairs at *
  --> ho : o < if a % 6 = 3 then en_slots n else if a % 6 = 4 then 1 else 2 * en_slots n
  --> small : du_width n a ≤ 160 ∧ du_span n a ≤ 2 * du_width n a ∧ ((if a % 6 = 3 then en_slots n else if a % 6 = 4 then 1 else 2 * en_slots n) ≤ 2 * if a % 6 = 4 then 1 else en_slots n) ∧ (if a % 6 = 4 then 1 else en_slots n) ≤ 2000
  --> ⊢ du_pick o (if a % 6 = 4 then du_both n d t a x y (du_rows n a) (du_width n a) (((((q * du_width n a + I) * if a % 6 = 4 then 1 else en_slots n) + o / 2) * 64 + (c + 2 * j)) % 2) (((((q * du_width n a + I) * if a % 6 = 4 then 1 else en_slots n) + o / 2) * 64 + (c + 2 * j)) / 2) 1 else du_cell G.keys 0 … ((((q * du_width n a + I) * if a % 6 = 4 then 1 else en_slots n) + o / 2) * 64 + (c + 2 * j))) = …
  by_cases e : a % 6 = 4 <;> simp only [e, show a % 6 ≠ 3 by omega, Nat.reduceEqDiff, if_true, if_false] at ho ⊢
  --> e : a % 6 = 4;  ho : o < 1
  --> ⊢ du_pick o (du_both n d t a x y (du_rows n a) (du_width n a) ((((q * du_width n a + I) * 1 + o / 2) * 64 + (c + 2 * j)) % 2) ((((q * du_width n a + I) * 1 + o / 2) * 64 + (c + 2 * j)) / 2) 1) = …
  · rw [← @k 1 (by omega)]
    --> ⊢ … = du_pick o (du_both n d t a x y (du_rows n a) (du_width n a) c ((q * du_width n a + I) * 32 + j) (o / 2 * 4 + 1))
    exact congr(du_pick o (du_both _ _ _ _ _ _ _ _ $(by omega) $(by omega) $(by omega)))
  --> e : ¬a % 6 = 4;  ho : o < 2 * en_slots n
  --> ⊢ du_pick o (du_cell G.keys 0 … (((q * du_width n a + I) * en_slots n + o / 2) * 64 + (c + 2 * j))) = …
  · have := h.slots
    --> this : en_slots n ≤ 2000 ∧ 0 < en_slots n ∧ en_states n ≤ 4096
    rw [← k (.inl rfl), ← h.slot (x := du_both _ _ _ _ _ _ _ _) (by omega), at_eq (by omega), pair_div hj, pair_mod hj]

theorem Fit.noisy (e : X = du_noisy G n d t a x y g f) (ok : Clean n X.bad) (ha : a % 2 = 0 := by omega) : Noisy n d t a x y X.word X 0 :=
  ⟨by subst e; rfl, h.operand e ok (h.packs ha)⟩

theorem Fit.read (e : X = du_noisy G n d t 12 x y g f) (hc : c < 2) (hi : i < sp_chi n) (ho : o < 2 * en_slots n) : du_read (en_slots n) X c i o = X.word c i o := by
  have k : Packs n 12 X.digits (du_words n d t 12 x y) ∧ X.word = rounded n 12 (du_words n d t 12 x y) := by subst e; simp only [du_noisy, du_operand, du_wrap]; /-> ⊢ Packs n 12 (du_append (du_packed n 12) (du_digits G n d t 12 x y) (if (if 12 % 12 = 8 then 1 else 0) = 1 then du_packed n (12 + 2) else 0) g) (du_words n d t 12 x y) ∧ (fun c i o => du_round n 12 i (du_words n d t 12 x y c i o)) = … -/ exact ⟨.append h (h.packs rfl), rfl⟩
  have := h.slots; have := h.chi; have := lt_width (a := 12) hi
  --> this✝¹ : en_slots n ≤ 2000 ∧ 0 < en_slots n ∧ en_states n ≤ 4096;  this✝ : sp_chi n ≤ 5120
  --> this : i / 32 < du_width n 12
  rw [du_read, at_eq (by omega), k.2, rounded, du_round, h.short, if_neg (by simp)]
  --> ⊢ du_base * du_pick o (X.digits ((i / 32 * en_slots n + o / 2) * 64 + (c + 2 * (i % 32)))) = du_base * du_digit 0 (du_words n d t 12 x y c i o)
  replace k := k.1 c hc o ho 0 (i / 32) (by unfold du_span; omega) (i % 32) (by omega)
  --> k : du_pick o (X.digits (((0 * du_width n 12 + i / 32) * du_pairs n 12 + o / 2) * 64 + (c + 2 * (i % 32)))) = (fun j => du_digit 0 (padded n 12 (fun x_1 => du_words n d t 12 x y c x_1 o) (32 * (i / 32) + j))) (i % 32)
  simp only [zero_mul, zero_add, Nat.div_add_mod] at k
  --> k : du_pick o (X.digits ((i / 32 * du_pairs n 12 + o / 2) * 64 + (c + 2 * (i % 32)))) = du_digit 0 (padded n 12 … i)
  exact congrArg _ (k.trans (congrArg _ (if_pos hi)))

theorem Fit.pass (hX : Keeps n b X L z) (hp : Run p ∧ p % 6 < 4 ∧ du_source p = b ∧ du_target p = a) (hc : c < 2) (hi : i < du_rows n a) (ho : o < du_size n a)
    (l : p % 6 = 2 ∨ o % 2 < du_mult n (o / 2)) :
    Jobs n a i (Duo.pass C n p X L c i o) (Duo.pass C n p du_blank 0 0 i (o / stride a * stride a)) (sweep C n p z c i o) (terms n a i (turn n p o)) := by
  have k := turn_spec n o hp.1.1
  --> k : (turn n p o < 24 ∧ du_source (turn n p o) = du_source p ∧ du_target (turn n p o) = du_target p) ∧ du_kind (turn n p o) = du_kind p ∧ (turn n p o < 12 ↔ p < 12) ∧ p ≤ turn n p o ∧ (p % 6 = 3 → du_filter (turn n p o) = if du_mult n (o / 2) = 1 then 2 else o % 2)
  have run : Run (turn n p o) := by have := hp.1; unfold Run at this ⊢; unfold turn; clear * - this; /-> this : p < 24 ∧ 2 ≤ p ∧ (p < 14 ∨ 18 ≤ p)  ⊢ (if p % 6 = 3 then p + if du_mult n (o / 2) = 1 then 2 else o % 2 else p) < 24 ∧ (2 ≤ if p % 6 = 3 then p + if du_mult n (o / 2) = 1 then 2 else o % 2 else p) ∧ ((if p % 6 = 3 then p + if du_mult n (o / 2) = 1 then 2 else o % 2 else p) < 14 ∨ 18 ≤ if p % 6 = 3 then p + if du_mult n (o / 2) = 1 then 2 else o % 2 else p) -/ split_ifs <;> omega
  have row {r s s'} := h.row (r := r) (o := s) (o' := s') hX ⟨run, by omega⟩ hc hi
  --> row : ∀ {r s s' : ℕ}, r < en_slots n ∧ s < du_size n b ∧ s' < du_size n b → Jobs n a i (du_row M (kernel C (turn n p o)) X (turn n p o) c i r (s + L)) (du_row M (kernel C (turn n p o)) du_blank (turn n p o) 0 i r s') (line C n (turn n p o) z c i r s) (terms n a i (turn n p o))
  rw [show kernel C (turn n p o) = kernel C p by simp only [kernel, tensor, k]] at row
  --> row : ∀ {r s s' : ℕ}, … → Jobs n a i (du_row M (kernel C p) X (turn n p o) c i r (s + L)) (du_row M (kernel C p) du_blank (turn n p o) 0 i r s') (line C n (turn n p o) z c i r s) (terms n a i (turn n p o))
  obtain ⟨⟨lt, hp⟩, four, rfl, rfl⟩ := hp
  --> lt : p < 24;  hp : 2 ≤ p ∧ (p < 14 ∨ 18 ≤ p);  four : p % 6 < 4;  hX : Keeps n (du_source p) X L z
  --> hi : i < du_rows n (du_target p);  ho : o < du_size n (du_target p)
  --> row : ∀ {r s s' : ℕ}, r < en_slots n ∧ s < du_size n (du_source p) ∧ s' < du_size n (du_source p) → Jobs n (du_target p) i … … (line C n (turn n p o) z c i r s) (terms n (du_target p) i (turn n p o))
  --> ⊢ Jobs n (du_target p) i (Duo.pass C n p X L c i o) (Duo.pass C n p du_blank 0 0 i (o / stride (du_target p) * stride (du_target p))) (sweep C n p z c i o) (terms n (du_target p) i (turn n p o))
  clear k run
  obtain e | e : letI a := du_target p; letI b := du_source p
      p % 6 < 2 ∧ (a % 6 ≠ 3 ∧ a % 6 ≠ 4) ∧ b % 6 ≠ 3 ∧ b % 6 ≠ 4 ∨ stride a = 1 ∧ (p % 6 = 2 ∧ a % 6 = 3 ∧ b % 6 = 0 ∨ p % 6 = 3 ∧ a % 6 = 5 ∧ b % 6 = 4) := by
    clear * - lt hp four; interval_cases p <;> revert hp four <;> decide
  · obtain ⟨s, eq, k⟩ : ∃ s, o / stride (du_target p) * stride (du_target p) = s ∧ s / 2 = o / 2 ∧ s ≤ o := ⟨_, rfl, by clear * -; unfold stride; /-> ⊢ ((o / if du_target p % 6 = 1 ∨ du_target p = 17 then 2 else 1) * if du_target p % 6 = 1 ∨ du_target p = 17 then 2 else 1) / 2 = o / 2 ∧ ((o / if du_target p % 6 = 1 ∨ du_target p = 17 then 2 else 1) * if du_target p % 6 = 1 ∨ du_target p = 17 then 2 else 1) ≤ o -/ split <;> omega⟩
    rw [eq]
    --> ⊢ Jobs n (du_target p) i (Duo.pass C n p X L c i o) (Duo.pass C n p du_blank 0 0 i s) (sweep C n p z c i o) …
    unfold Duo.pass du_pass
    simp only [sweep, turn, show p % 6 ≠ 2 ∧ p % 6 ≠ 3 by omega, if_false, k.1, size_eq e.2.1, size_eq e.2.2] at row ho ⊢
    --> row : ∀ {r s s' : ℕ}, r < en_slots n ∧ s < 2 * en_slots n ∧ s' < 2 * en_slots n → Jobs n (du_target p) i (du_row M (kernel C p) X p c i r (s + L)) (du_row M (kernel C p) du_blank p 0 i r s') (line C n p z c i r s) (terms n (du_target p) i p)
    --> ho : o < 2 * en_slots n
    --> ⊢ Jobs n (du_target p) i (fun job => du_row M (kernel C p) X p c i (o / 2) (o + L) job) (fun job => du_row M (kernel C p) du_blank p 0 i (o / 2) (s + 0) job) (line C n p z c i (o / 2) o) (terms n (du_target p) i p)
    exact row (by omega)
  rw [e.1, o.div_one, mul_one]
  --> ⊢ Jobs n (du_target p) i (Duo.pass C n p X L c i o) (Duo.pass C n p du_blank 0 0 i o) (sweep C n p z c i o) …
  unfold Duo.pass du_pass
  have : (if du_mult n o = 1 then 0 else en_odd n (i / 32) % 2) = en_odd n (i / 32) % du_mult n o := by obtain m | m := mult_cases n o <;> simp [m, Nat.mod_one]
  simp only [du_turn, du_even, h.many, h.odd (hi.trans_le (rows_le ..)), this]
  refine row ?_
  --> ⊢ (if p % 6 = 2 then o else o / 2) < en_slots n ∧ (if p % 6 = 2 then 2 * o + en_odd n (i / 32) % du_mult n o else if p % 6 = 3 then 0 else o) < du_size n (du_source p) ∧ (if p % 6 = 2 then 2 * o + en_odd n (i / 32) % du_mult n o else if p % 6 = 3 then 0 else o) + 0 < du_size n (du_source p)
  clear * - e ho
  obtain e | e := e.2 <;> obtain m | m := mult_cases n o <;> simp [du_size, e, m] at ho ⊢ <;> omega

omit h in
theorem stage_spec {f v N} (ok : du_stage n a f (du_zeros n M) x c i o ≤ du_max) (ha : a < 24 ∧ a % 2 = 1 ∧ a % 14 ≠ 1) (hi : i < du_rows n a) (ho : o < du_size n a)
    (l : a % 6 = 3 ∨ o % 2 < du_mult n (o / 2)) (k : Jobs n a i (f c i o) (idle C n a i o) v N) (le : N ≤ ∑ p ∈ range 24, terms n a i p) :
    x c i o ≤ du_max ∧ Rep (du_stage n a f (du_zeros n M) x c i o) (dec (x c i o) + v / du_unit n a i) (du_slip n a (i / 32)) := by
  simp only [du_stage, zeros_spec ha hi ho l] at ok ⊢
  --> ok : du_finish (x c i o) (du_lift n a (i / 32)) (f c i o 0) (idle C n a i o 0) (if i / 32 < du_low n a then f c i o 1 else 0) (if i / 32 < du_low n a then idle C n a i o 1 else 0) ≤ du_max
  --> ⊢ x c i o ≤ du_max ∧ Rep (du_finish (x c i o) (du_lift n a (i / 32)) (f c i o 0) (idle C n a i o 0) (if i / 32 < du_low n a then f c i o 1 else 0) (if i / 32 < du_low n a then idle C n a i o 1 else 0)) (dec (x c i o) + v / du_unit n a i) (du_slip n a (i / 32))
  rw [du_slip, if_neg (c := _ = 0) (by omega), add_comm 1]
  --> ⊢ x c i o ≤ du_max ∧ Rep … (dec (x c i o) + v / du_unit n a i) (2 ^ du_lift n a (i / 32) / 256 * ↑(∑ p ∈ range 24, if du_target p = a then du_count n p (i / 32) else 0) + 1)
  refine (finish_spec (f := f c i o) (g := idle C n a i o) rfl ok).imp_right (·.trans ?_)
  --> x✝ : Rep (du_finish (x c i o) (du_lift n a (i / 32)) (f c i o 0) (idle C n a i o 0) (if i / 32 < du_low n a then f c i o 1 else 0) (if i / 32 < du_low n a then idle C n a i o 1 else 0)) (dec (x c i o) + 2 ^ du_lift n a (i / 32) / 2 ^ 67 * (↑(join n a i (f c i o)) - ↑(join n a i (idle C n a i o)))) 1
  --> ⊢ |dec (x c i o) + 2 ^ du_lift n a (i / 32) / 2 ^ 67 * (↑(join n a i (f c i o)) - ↑(join n a i (idle C n a i o))) - (dec (x c i o) + v / du_unit n a i)| ≤ … / 2 ^ 59
  unfold terms at le
  --> le : N ≤ ∑ p ∈ range 24, if du_target p = a then du_count n p (i / 32) else 0
  grw [← le, ← show |_| ≤ _ from k, mul_div_right_comm (_ / 256), ← abs_of_pos (a := (_ / 256 / _ : ℝ)) (by positivity), ← abs_mul]
  --> ⊢ … ≤ |2 ^ du_lift n a (i / 32) / 256 / 2 ^ 59 * (↑(join n a i (f c i o)) - ↑(join n a i (idle C n a i o)) - 2 ^ du_exp n a (i / 32) / 2 ^ du_lift n a (i / 32) / 2 ^ 56 * v)|
  refine (congrArg abs ?_).le
  --> ⊢ dec (x c i o) + 2 ^ du_lift n a (i / 32) / 2 ^ 67 * (↑(join n a i (f c i o)) - ↑(join n a i (idle C n a i o))) - (dec (x c i o) + v / du_unit n a i) = 2 ^ du_lift n a (i / 32) / 256 / 2 ^ 59 * (↑(join n a i (f c i o)) - ↑(join n a i (idle C n a i o)) - 2 ^ du_exp n a (i / 32) / 2 ^ du_lift n a (i / 32) / 2 ^ 56 * v)
  simp only [du_unit, show (0.5 : ℝ) = 2⁻¹ by norm_num, inv_pow]; /-> ⊢ … - (dec (x c i o) + v / (2 ^ 123 * (2 ^ du_exp n a (i / 32))⁻¹)) = … -/ field

theorem Fit.at_lt {m size} (lt : c < 2 ∧ i < sp_chi n ∧ o < size ∧ size ≤ 2 * en_slots n) (hi : i / 32 < m) : du_at size c i o < du_length m size := by
  rw [at_eq (by have := h.slots; have := h.chi; /-> this✝ : en_slots n ≤ 2000 ∧ 0 < en_slots n ∧ en_states n ≤ 4096;  this : sp_chi n ≤ 5120  ⊢ c < 2 ∧ i < 16384 ∧ o < size ∧ size < 65536 -/ omega)]
  --> ⊢ (i / 32 * size + o) * 64 + (c + 2 * (i % 32)) < du_length m size
  exact pair_lt (pair_lt hi lt.2.2.1) (by omega)

theorem Fit.array {size} (ok : Clean n (du_array (du_length (du_width n 0) size) size g f).bad) (lt : c < 2 ∧ i < sp_chi n ∧ o < size ∧ size ≤ 2 * en_slots n) :
    g (du_at size c i o) ≤ du_max :=
  have k := h.at_lt lt (lt_width (a := 0) lt.2.1)
  Nat.le_of_sub_eq_zero (ite_eq_right_iff.1 ((clean_max.1 ok).2 _ (k.trans_le (by grw [du_length, lt.2.2.2]; rfl))) k)

theorem Fit.written {Y raw F} (e : Y = du_output G n d t a raw F x y f) (ok : Clean n Y.bad) (hc : c < 2) (hi : i < sp_chi n) (l : Live n o) :
    du_word Y c i o = du_stage n a raw F (fun c i o => du_mix n d t a c i o (x c i o) (y c i o)) c i o ∧ du_word Y c i o ≤ du_max := by
  subst e; /-> ok : Clean n (du_output G n d t a raw F x y f).bad  ⊢ du_word (du_output G n d t a raw F x y f) c i o = … ∧ du_word (du_output G n d t a raw F x y f) c i o ≤ du_max -/ exact ⟨h.cell hc hi l, h.array ok ⟨hc, hi, l.1, le_rfl⟩⟩

theorem Fit.summands {Y R F} (e : Y = du_summands G n a R F f) (ok : Clean n Y.bad) (hc : c < 2) (hi : i < sp_chi n) (ho : o < en_slots n) :
    du_word Y c i o = du_plain n (a + 3) R F c i o ∧ du_word Y c i o ≤ du_max := by
  subst e
  --> ok : Clean n (du_summands G n a R F f).bad
  --> ⊢ du_word (du_summands G n a R F f) c i o = du_plain n (a + 3) R F c i o ∧ du_word (du_summands G n a R F f) c i o ≤ du_max
  exact ⟨(append_left (h.at_lt (size := en_slots n) (by omega) (lt_width (a := 0) hi))).trans ((h.slot (by have := h.chi; omega)).trans
    (congrArg _ (by have := mult_cases n o; omega))), h.array ok ⟨hc, hi, ho, Nat.le_mul_of_pos_left _ two_pos⟩⟩

theorem Fit.memo {R F} (ha : a ≠ 0) (hc : c < 2) (hi : i < sp_chi n) (l : Live n o) :
    du_memo n a (du_summands G n a R F f) (du_plain n (a + 1) R F) c i o = du_plain n (a + 1) R F c i o :=
  ite_eq_right_iff.2 fun lt => (append_right ((if_neg ha).trans_ne (h.at_lt ⟨hc, hi, l.1, le_rfl⟩ lt).ne_zero)).trans (h.cell hc hi l)

omit h in
theorem passes_eq (ha : a = 6 ∨ a = 18) (c i o j) : Duo.pass C n (a + 1) T 0 c i o j + Duo.pass C n (a + 3) T (du_size n (a + 2)) c i o j =
    du_passes n a (du_row M (kernel C (a + 1)) T) c i o j := by
  obtain rfl | rfl := ha <;> by_cases e : c = 0 <;> simp [Duo.pass, du_pass, du_passes, kernel, du_kind, du_size, e, add_comm]

attribute [local irreducible] du_stage du_zeros du_row du_operand Rep du_sum du_word

theorem Fit.plain {Y} (hX : Holds n b X) (hp : b < 24 ∧ b % 6 = 0 ∧ (p = b ∨ p = b + 2) ∧ p % 14 ≠ 0)
    (e : Y = du_plain n (p + 1) (du_row M (kernel C p) X) (du_zeros n M) c i o) (ok : Y ≤ du_max)
    (hc : c < 2) (hi : i < du_rows n (p + 1)) (ho : o < du_size n (p + 1)) (l : p % 6 = 2 ∨ o % 2 < du_mult n (o / 2)) :
    Y ≤ du_max ∧ Rep Y ((du_unit n (p + 1) i)⁻¹ * sweep C n p X.word c i o) (du_slip n (p + 1) (i / 32)) := by
  subst e
  --> ok : du_plain n (p + 1) (du_row M (kernel C p) X) (du_zeros n M) c i o ≤ du_max
  --> ⊢ du_plain n (p + 1) (du_row M (kernel C p) X) (du_zeros n M) c i o ≤ du_max ∧ Rep (du_plain n (p + 1) (du_row M (kernel C p) X) (du_zeros n M) c i o) … (du_slip n (p + 1) (i / 32))
  refine ⟨ok, (stage_spec ok (by omega) hi ho (by omega) ?_ (single_le_sum (by simp) (mem_range.2 (turn_spec (p := p) n o (by omega)).1.1))).2.mono
    (by rw [dec_one, zero_add, inv_mul_eq_div]) le_rfl⟩
  --> ⊢ Jobs n (p + 1) i (fun job => du_pass n (du_row M (kernel C p) X) (p + 1 - 1) c i o job) (idle C n (p + 1) i o) (sweep C n p X.word c i o) (terms n (p + 1) i (turn n p o))
  unfold idle
  simp only [if_neg (show (p + 1) % 6 ≠ 5 by omega), Nat.add_sub_cancel, pass_eq]
  --> ⊢ Jobs n (p + 1) i (fun job => Duo.pass C n p X 0 c i o job) (fun j => Duo.pass C n p du_blank 0 0 i (o / stride (p + 1) * stride (p + 1)) j) (sweep C n p X.word c i o) (terms n (p + 1) i (turn n p o))
  exact h.pass hX (by unfold Run du_source du_target; split_ifs <;> omega) hc hi ho l

theorem Fit.apart {inner} (hX : Holds n a X) (ha : a < 24 ∧ a % 6 = 0 ∧ a ≠ 0) (e : T = du_apart G n d t a inner g) (ok : Clean n T.bad)
    (eq : ∀ {c i o}, c < 2 → i < sp_chi n → Live n o → inner c i o = du_plain n (a + 1) (du_row M (kernel C a) X) (du_zeros n M) c i o) :
    Some d (24 * t + a + 2) (24 * t + a + 3) fun ξ => mask n (a + 2) * Duo.wide n (a + 2) T.word = apart C t a ξ (Duo.wide n a X.word) := by
  have m := (h.noisy e ok).made (by omega)
  --> m : Made d t (a + 2) (du_fold n (a + 2) fun c k o => du_weigh n (a / 6 % 2) o (inner c k o)) (du_fold n (a + 2) fun c i o => du_one) T.word fun x x_1 x_2 => 0
  simp only [fold_eq (show (a + 2) % 6 ≠ 0 by omega)] at m
  --> m : Made d t (a + 2) (fun c k o => …) (fun c i o => du_one) T.word fun x x_1 x_2 => 0
  have rows : du_rows n (a + 2) = du_rows n (a + 1) := if_congr (by omega) rfl rfl
  replace ok (c : Fin 2) {i : Bond n} (hi) {o} (l : Live n o) : inner c i o ≤ du_max :=
    of_not_fail ((du_weigh_def ..).ge.trans (m.valid c (i := i) ⟨hi, by rwa [size_eq (by omega)]⟩))
  refine (h.wide m (V := middle n a * (blockDiagonal (mat C n a) * Duo.wide n a X.word))
    (fun c i hi => (h.weight (by omega) ⟨_, fun o l => (h.plain (p := a) hX (by omega) (eq c.2 i.2 l) (ok c hi l) c.2 (rows ▸ hi)
      (l.1.trans_eq (size_eq (by omega)).symm) (.inr l.2)).2, fun _ => rfl⟩ fun o l => ((du_weigh_def ..).trans (if_pos (ok c hi l))).symm).mono ?_)
    (fun _ _ => .refl (by simp)) (by omega) fun c i e => ?_).mono fun ξ k => ?_
  --> c : Fin 2;  i : Bond n;  hi : ↑i < du_rows n (a + 2)
  --> ⊢ du_slip n (a + 1) (↑i / 32) + 1 + 2 ≤ du_carry n (a + 2) ↑i
  · rw [du_carry, if_neg (by omega), if_pos (by omega), Nat.add_succ_sub_one]; /-> ⊢ du_slip n (a + 1) (↑i / 32) + 1 + 2 ≤ du_slip n (a + 1) (↑i / 32) + 3 -/ linarith
  --> c : Fin 2;  i : Bond n;  e : State n
  --> ⊢ (middle n a * (blockDiagonal (mat C n a) * Duo.wide n a X.word)) (i, e) c = (du_first n (a + 2) ↑i * (du_diagonal n (a / 6 % 2) ↑e / du_most n (a / 6 % 2 + 3) * mirror (↑i) e fun o => (du_unit n (a + 1) ↑i)⁻¹ * sweep C n a X.word (↑c) (↑i) o) + du_factor n (a + 2 + 24) ↑i * mirror (↑i) e fun o => dec du_one) + mirror (↑i) e fun x => 0
  · have := unit_pos n (a + 1) i
    --> this : 0 < du_unit n (a + 1) ↑i
    have := h.most (a / 6 % 2 + 3) (by omega)
    --> this : 0 < du_most n (a / 6 % 2 + 3)
    rw [mirror_mul, sweep_apart (a := a) h (by omega) (by unfold du_source; split <;> omega), mask_eq (by omega)]
    --> ⊢ … = (du_first n (a + 2) ↑i * (… * ((du_unit n (a + 1) ↑i)⁻¹ * (blockDiagonal (mat C n a) * (1 * Duo.wide n a X.word)) (i, e) c)) + …) + mirror (↑i) e fun x => 0
    simp only [du_first, show (a + 2) % 2 = 0 ∧ (a + 2) % 6 = 2 ∧ (a + 2 + 23) % 24 = a + 1 ∧ (a + 2) / 6 = a / 6 by omega]
    --> ⊢ … = ((if True then du_row_weight n (a + 2) ↑i * du_unit n (a + 1) ↑i * if 2 = 0 then 2 * du_loss n else if True then du_most n (a / 6 % 2 + 3) else 1 else if (a + 2) % 12 = 5 then du_unit n ((a + 2 + 18) % 24) ↑i else if a + 2 = 23 then -du_notch n * du_unit n (a + 2) ↑i else 0) * … + …) + mirror (↑i) e fun x => 0
    simp [middle]; /-> ⊢ du_row_weight n (a + 2) ↑i * du_diagonal n (a / 6 % 2) ↑e * … (i, e) c = … * du_most n (a / 6 % 2 + 3) * (… * ((du_unit n (a + 1) ↑i)⁻¹ * (blockDiagonal (mat C n a) * Duo.wide n a X.word) (i, e) c)) -/ field
  --> ξ : Noise n
  --> k : Same (a + 2) (Duo.wide n (a + 2) T.word) (middle n a * (blockDiagonal (mat C n a) * Duo.wide n a X.word) + noise t (a + 2) ξ)
  --> ⊢ mask n (a + 2) * Duo.wide n (a + 2) T.word = Duo.apart C t a ξ (Duo.wide n a X.word)
  · ext ⟨i, e⟩ c
    --> i : Bond n;  e : State n;  c : Fin 2
    --> ⊢ (mask n (a + 2) * Duo.wide n (a + 2) T.word) (i, e) c = Duo.apart C t a ξ (Duo.wide n a X.word) (i, e) c
    simp +contextual only [Duo.apart, mask, diagonal_mul, ite_mul, zero_mul, ← k i e c]

theorem Fit.collect {Y} (hX : Holds n a X) (ha : a < 24 ∧ a % 6 = 0 ∧ a ≠ 12) (e : Y = du_summands G n a (du_row M (kernel C (a + 2)) X) (du_zeros n M) f)
    (ok : Clean n Y.bad) (m : Noisy n d t (a + 4) (du_sum n (du_word Y)) (fun _ _ _ => du_one) z Z L) :
    Some d (24 * t + a + 4) (24 * t + a + 5) fun ξ => Duo.narrow n (a + 4) z = collect C t a ξ (Duo.wide n a X.word) := by
  replace m := m.made (by omega)
  --> m : Made d t (a + 4) (du_fold n (a + 4) (du_sum n (du_word Y))) (du_fold n (a + 4) fun x x_1 x_2 => du_one) z fun x x_1 x_2 => 0
  simp only [fold_eq (show (a + 4) % 6 ≠ 0 by omega)] at m
  --> m : Made d t (a + 4) (du_sum n (du_word Y)) (fun x x_1 x_2 => du_one) z fun x x_1 x_2 => 0
  have : (a + 4) % 2 = 0 ∧ (a + 4) % 6 = 4 ∧ (a + 4 + 23) % 24 = a + 3 ∧ (a + 2 + 1) % 6 = 3 ∧ (a + 2) % 6 = 2 ∧ (a + 2) / 6 * 6 + 2 * ((a + 2) % 2) = a := by omega
  refine h.narrow m (by omega) (fun c i => (h.sum (m.valid c (used_zero i this.2.1)) fun r hr =>
    have k := h.summands e ok c.2 i.2 hr
    h.plain (p := a + 2) hX (by omega) k.1 k.2 c.2 (lt_rows i) (by simpa [du_size, this]) (by omega)).mono rfl ?_) fun c i => ?_
  --> c : Fin 2;  i : Bond n  ⊢ du_slip n (a + 2 + 1) (↑i / 32) * 2 * ↑(en_slots n) ≤ du_carry n (a + 4) ↑i
  · simp [du_carry, this]
  --> c : Fin 2;  i : Bond n
  --> ⊢ (Duo.weight n (a + 4) * ((cols fun e => (mat C n (a + 2) e)ᵀ)ᵀ * Duo.wide n a X.word)) i c = du_first n (a + 4) ↑i * ∑ r ∈ range (en_slots n), ↑(du_mult n r) * ((du_unit n (a + 2 + 1) ↑i)⁻¹ * sweep C n (a + 2) X.word (↑c) (↑i) r) + du_factor n (a + 4 + 24) ↑i * dec du_one
  have half (r m) : (2 * r + m % du_mult n r) / 2 = r := by obtain e | e := mult_cases n r <;> rw [e] <;> clear * - <;> omega
  have k := h.gather (i := i) (Y := fun o => line C n (a + 2) X.word c i (o / 2) o)
  --> k : (∑ e, mirror (↑i) e fun o => line C n (a + 2) X.word (↑c) (↑i) (o / 2) o) = ∑ r ∈ range (en_slots n), ↑(du_mult n r) * line C n (a + 2) X.word (↑c) (↑i) ((2 * r + en_odd n (↑i / 32) % du_mult n r) / 2) (2 * r + en_odd n (↑i / 32) % du_mult n r)
  simp only [mul_left_comm _ _⁻¹, ← mul_sum, sweep, turn, this, half, du_first, Nat.reduceEqDiff, if_true, if_false] at k ⊢
  --> k : … = ∑ x ∈ range (en_slots n), ↑(du_mult n x) * line C n (a + 2) X.word (↑c) (↑i) x (2 * x + en_odd n (↑i / 32) % du_mult n x)
  --> ⊢ … = (du_unit n (a + 2 + 1) ↑i)⁻¹ * (du_row_weight n (a + 4) ↑i * du_unit n (a + 3) ↑i * 1 * ∑ i_1 ∈ range (en_slots n), ↑(du_mult n i_1) * line C n (a + 2) X.word (↑c) (↑i) i_1 (2 * i_1 + en_odd n (↑i / 32) % du_mult n i_1)) + …
  rw [← k]
  --> ⊢ … = (du_unit n (a + 2 + 1) ↑i)⁻¹ * (… * ∑ e, mirror (↑i) e fun o => line C n (a + 2) X.word (↑c) (↑i) (o / 2) o) + …
  simp only [line, du_filter, du_source, this, Nat.reduceLT, if_true, true_or, mirror_line h, rows_le, mirror_mul, lt_rows (n := n) (a := a) _, one_mul, Duo.weight, diagonal_mul]
  --> ⊢ du_row_weight n (a + 4) ↑i * … i c = (du_unit n (a + 2 + 1) ↑i)⁻¹ * (… * ∑ x, ∑ x_1, (tensor C (a + 2)).val ↑x ↑i ↑x_1 * (du_unit n a ↑x_1 * mirror (↑x_1) x fun o => dec (X.word (↑c) (↑x_1) o))) + …
  have := unit_pos n (a + 3) i
  --> this : 0 < du_unit n (a + 3) ↑i
  simp [mul_apply, Fintype.sum_prod_type_right, cols, mat, Duo.wide]; /-> ⊢ du_row_weight n (a + 4) ↑i * … = (du_unit n (a + 2 + 1) ↑i)⁻¹ * (du_row_weight n (a + 4) ↑i * du_unit n (a + 3) ↑i * ∑ x, ∑ x_1, (tensor C (a + 2)).val ↑x ↑i ↑x_1 * (du_unit n a ↑x_1 * mirror (↑x_1) x fun o => dec (X.word (↑c) (↑x_1) o))) -/ field

theorem Fit.output {raw Y} (ha : a < 24 ∧ a % 6 = 0) (hT : a ≠ 0 → Holds n (a + 2) T) (hZ : a ≠ 12 → Keeps n (a + 4) T L z)
    (e : Y = du_output G n d t (a + 5) raw (du_zeros n M) x y f) (ok : Clean n Y.bad)
    (eq : ∀ c i o j, (if a = 0 then 0 else Duo.pass C n (a + 1) T 0 c i o j) + (if a = 12 then 0 else Duo.pass C n (a + 3) T L c i o j) = raw c i o j)
    {v w : Fin 2 → Bond n → State n → ℝ} (V : Wide n) (hx : ∀ (c : Fin 2) (i : Bond n), Row i (x c i) (v c i) 0)
    (hy : ∀ (c : Fin 2) (i : Bond n), Row i (y c i) (w c i) 11) (hV : ∀ c i e, V (i, e) c = du_first n (a + 5) i * v c i e + du_factor n (a + 29) i * w c i e) :
    Some d (24 * t + a + 5) (24 * t + a + 6) fun ξ => Duo.wide n (a + 5) (du_word Y) = V + ((if a = 0 then 0 else blockDiagonal (mat C n (a + 1)) *
      (mask n (a + 2) * Duo.wide n (a + 2) T.word)) + if a = 12 then 0 else cols (mat C n (a + 3)) * Duo.narrow n (a + 4) z) + noise t (a + 5) ξ := by
  obtain rfl := funext fun c => funext₃ (eq c)
  --> e : Y = du_output G n d t (a + 5) (fun c a_1 b c_1 => (if a = 0 then 0 else Duo.pass C n (a + 1) T 0 c a_1 b c_1) + if a = 12 then 0 else Duo.pass C n (a + 3) T L c a_1 b c_1) (du_zeros n M) x y f
  --> eq : ∀ (c i o j : ℕ), … = (fun c a_1 b c_1 => (if a = 0 then 0 else Duo.pass C n (a + 1) T 0 c a_1 b c_1) + if a = 12 then 0 else Duo.pass C n (a + 3) T L c a_1 b c_1) c i o j
  have : du_source (a + 1) = a + 2 ∧ du_source (a + 3) = a + 4 ∧ du_target (a + 1) = a + 5 ∧ du_target (a + 3) = a + 5 := by
    simp [du_source, du_target, Nat.add_mod a _ 6, ha]; /-> ⊢ (a + 1) / 6 * 6 + 2 * ((a + 1) % 2) = a + 2 ∧ (a + 3) / 6 * 6 = a ∧ (a + 1) / 6 * 6 = a ∧ (a + 3) / 6 * 6 = a -/ omega
  refine (h.wide (U := fun c i o => (if a = 0 then 0 else sweep C n (a + 1) T.word c i o) + if a = 12 then 0 else sweep C n (a + 3) z c i o)
    (d := d) (t := t) (a := a + 5) (z := du_word Y) (fun c i o u => ?_) (fun c i _ => (hx c i).mono carry_nonneg) hy (by omega) fun c i e => ?_).mono fun _ k => k.eq
  --> c : Fin 2;  i : Bond n;  o : ℕ;  u : Used n (a + 5) (↑i) o
  --> ⊢ du_mix n d t (a + 5) (↑c) (↑i) o (x (↑c) (↑i) o) (y (↑c) (↑i) o) ≤ du_max ∧ Rep (du_word Y (↑c) (↑i) o) (dec (du_mix n d t (a + 5) (↑c) (↑i) o (x (↑c) (↑i) o) (y (↑c) (↑i) o)) + (fun c i o => (if a = 0 then 0 else sweep C n (a + 1) T.word (↑c) (↑i) o) + if a = 12 then 0 else sweep C n (a + 3) z (↑c) (↑i) o) c i o / du_unit n (a + 5) ↑i) (du_slip n (a + 5) (↑i / 32))
  · obtain ⟨eq, ok⟩ := h.written e ok c.2 i.2 (u.2.imp_left (·.trans_le (h.size _)))
    --> eq : du_word Y (↑c) (↑i) o = du_stage n (a + 5) … (du_zeros n M) (fun c i o => du_mix n d t (a + 5) c i o (x c i o) (y c i o)) (↑c) (↑i) o
    --> ok : du_word Y (↑c) (↑i) o ≤ du_max
    have k := turn_spec (p := a + 3) n o (by omega)
    --> k : (turn n (a + 3) o < 24 ∧ du_source (turn n (a + 3) o) = du_source (a + 3) ∧ du_target (turn n (a + 3) o) = du_target (a + 3)) ∧ du_kind (turn n (a + 3) o) = du_kind (a + 3) ∧ (turn n (a + 3) o < 12 ↔ a + 3 < 12) ∧ a + 3 ≤ turn n (a + 3) o ∧ ((a + 3) % 6 = 3 → du_filter (turn n (a + 3) o) = if du_mult n (o / 2) = 1 then 2 else o % 2)
    have e : turn n (a + 1) o = a + 1 := if_neg (by omega)
    rw [eq] at ok ⊢
    --> ok : du_stage n (a + 5) (fun c a_1 b c_1 => (if a = 0 then 0 else Duo.pass C n (a + 1) T 0 c a_1 b c_1) + if a = 12 then 0 else Duo.pass C n (a + 3) T L c a_1 b c_1) (du_zeros n M) (fun c i o => du_mix n d t (a + 5) c i o (x c i o) (y c i o)) (↑c) (↑i) o ≤ du_max
    --> ⊢ … ∧ Rep (du_stage n (a + 5) (fun c a_1 b c_1 => (if a = 0 then 0 else Duo.pass C n (a + 1) T 0 c a_1 b c_1) + if a = 12 then 0 else Duo.pass C n (a + 3) T L c a_1 b c_1) (du_zeros n M) (fun c i o => du_mix n d t (a + 5) c i o (x c i o) (y c i o)) (↑c) (↑i) o) … (du_slip n (a + 5) (↑i / 32))
    refine stage_spec ok (by omega) u.1 u.2.1 (.inr u.2.2) ?_ (add_le_sum (i := turn n (a + 1) o) (by simp) (mem_range.2 (by omega)) (mem_range.2 k.1.1) (by omega))
    --> ⊢ Jobs n (a + 5) (↑i) (fun c_1 => (if a = 0 then 0 else Duo.pass C n (a + 1) T 0 (↑c) (↑i) o c_1) + if a = 12 then 0 else Duo.pass C n (a + 3) T L (↑c) (↑i) o c_1) (idle C n (a + 5) (↑i) o) (… c i o) (terms n (a + 5) (↑i) (turn n (a + 1) o) + terms n (a + 5) (↑i) (turn n (a + 3) o))
    unfold idle
    --> ⊢ Jobs n (a + 5) (↑i) … (fun j => if (a + 5) % 6 = 5 then (if a + 5 = 5 then 0 else (fun p => Duo.pass C n p du_blank 0 0 (↑i) (o / stride (a + 5) * stride (a + 5)) j) (a + 5 - 4)) + if a + 5 = 17 then 0 else (fun p => Duo.pass C n p du_blank 0 0 (↑i) (o / stride (a + 5) * stride (a + 5)) j) (a + 5 - 2) else (fun p => Duo.pass C n p du_blank 0 0 (↑i) (o / stride (a + 5) * stride (a + 5)) j) (a + 5 - 1)) … …
    simp only [if_pos (show (a + 5) % 6 = 5 by omega), Nat.reduceEqDiff, Nat.add_eq_right]
    --> ⊢ Jobs n (a + 5) (↑i) … (fun j => (if a = 0 then 0 else Duo.pass C n (a + 5 - 4) du_blank 0 0 (↑i) … j) + if a = 12 then 0 else Duo.pass C n (a + 5 - 2) du_blank 0 0 (↑i) … j) (… + …) …
    exact (Jobs.ite _ fun k => h.pass (hT k) (by unfold Run; omega) c.2 u.1 u.2.1 (.inr u.2.2)).add
      (.ite _ fun k => h.pass (hZ k) (by unfold Run; omega) c.2 u.1 u.2.1 (.inr u.2.2))
  --> c : Fin 2;  i : Bond n;  e : State n
  --> ⊢ (V + …) (i, e) c = du_first n (a + 5) ↑i * v c i e + du_factor n (a + 5 + 24) ↑i * w c i e + mirror (↑i) e fun o => (if a = 0 then 0 else sweep C n (a + 1) T.word (↑c) (↑i) o) + if a = 12 then 0 else sweep C n (a + 3) z (↑c) (↑i) o
  simp only [Matrix.add_apply, hV, mirror_add]
  --> ⊢ du_first n (a + 5) ↑i * v c i e + du_factor n (a + 29) ↑i * w c i e + (… (i, e) c + (if a = 12 then 0 else …) (i, e) c) = … + ((mirror (↑i) e fun o => if a = 0 then 0 else …) + mirror (↑i) e fun o => …)
  refine congrArg _ (congrArg₂ _ ?_ ?_) <;> split <;> symm
  --> h✝ : a = 0  ⊢ (mirror (↑i) e fun o => 0) = 0 (i, e) c
  exacts [mirror_zero, sweep_apart h (by omega) this.1 .., mirror_zero, sweep_common h (by omega) this.2.1 ..]

end
end Duo
end

section -- Probe.Defs
/-! The vocabulary of the random tests. See docs/probe.md. -/
namespace Probe
open Chance Finset Matrix MeasureTheory

noncomputable section

/-- The last of the `Facts` is `Likely Passes`. -/
def Likely (P : Draw → Prop) : Prop := (1 : ℝ) / 10 ^ 9 < law.real {d | P d}

theorem Likely.mono {P Q : Draw → Prop} (h : Likely P) (H : ∀ d, P d → Q d) : Likely Q :=
  lt_of_lt_of_le h (measureReal_mono H)

theorem Likely.exists {P : Draw → Prop} (h : Likely P) : ∃ d, P d :=
  nonempty_of_measureReal_ne_zero (lt_trans (by norm_num) h).ne'

/-! ### Exact traces -/

/-- `x` is dyadic, and `a` is its residue. -/
def Red (p : ℕ) (x : ℝ) (a : ZMod p) : Prop := ∃ (k : ℕ) (n : ℤ), x * 2 ^ k = n ∧ a * 2 ^ k = n

/-- `x` has at most `h` bits before the point, and `2 h` after it. -/
def Ht (h : ℕ) (x : ℝ) : Prop := (∃ n : ℤ, x * 4 ^ h = n) ∧ |x| ≤ 2 ^ h

/-- `Q` is the quadratic form of an `n` by `n` matrix of height `h`. -/
def Form (n h : ℕ) (Q : (ℕ → ℝ) → ℝ) : Prop :=
  ∃ S : ℕ → ℕ → ℝ, (∀ i k, Ht h (S i k)) ∧ ∀ g, Q g = ∑ i ∈ range n, ∑ k ∈ range n, S i k * (g i * g k)

/-! ### Gaussian probes -/

variable {ι : Type} [Fintype ι]

/-- The Euclidean norm. -/
def len (x : ι → ℝ) : ℝ := √(∑ i, x i ^ 2)

end

end Probe
end

section -- Probe.Law
/-! Upper bounds on probabilities, with no measurability hypotheses. -/
namespace Probe
open Chance Finset Matrix MeasureTheory ProbabilityTheory

noncomputable def prob (P : Draw → Prop) : ℝ := law.real {d | P d}

variable {ι α : Type} {P Q : Draw → Prop} {n : ℕ} {idx : ι → ℕ}

theorem Likely.lt (h : Likely P) : 1 / 10 ^ 9 < prob P := h
theorem prob_nonneg : 0 ≤ prob P := measureReal_nonneg
theorem prob_le_one' : prob P ≤ 1 := measureReal_le_one
theorem prob_mono (H : ∀ d, P d → Q d) : prob P ≤ prob Q := measureReal_mono H
theorem prob_or (P Q : Draw → Prop) : prob (fun d => P d ∨ Q d) ≤ prob P + prob Q := measureReal_union_le _ _

theorem prob_exists (s : Finset ι) (P : ι → Draw → Prop) : prob (fun d => ∃ i ∈ s, P i d) ≤ ∑ i ∈ s, prob (P i) :=
  le_trans (measureReal_mono (fun d h => by simpa using h) (measure_ne_top _ _)) (measureReal_biUnion_finset_le s fun i => {d | P i d})

theorem prob_parts (s : Finset ℕ) (P : ℕ → Draw → Prop) :
    prob (fun d => ∀ i ∈ s, P i (part d i)) ≤ ∏ i ∈ s, prob (P i) := …  -- left out, as it's proved elsewhere

theorem prob_two (P Q : Draw → Prop) : prob (fun d => P (part d 0) ∧ Q (part d 1)) ≤ prob P * prob Q := by
  simpa using prob_parts {0, 1} fun i => if i = 0 then P else Q

theorem prob_part (i : ℕ) (P : Draw → Prop) : prob (fun d => P (part d i)) ≤ prob P := by
  simpa using prob_parts {i} fun _ => P

theorem Likely.of_part (i : ℕ) (h : Likely fun d => P (part d i)) : Likely P := h.lt.trans_le (prob_part i P)

theorem prob_randint (hn : 0 < n) (j : ℕ) (P : ℕ → Prop) [DecidablePred P] :
    prob (fun d => P (randint d j n)) = #{u ∈ range n | P u} / n := by
  have := sum_measureReal_preimage_singleton (μ := law) {u ∈ range n | P u} (f := (randint · j n))
    fun _ _ => measurable_randint j n trivial
  --> this : ∑ b ∈ range n with P b, law.real ((fun x => randint x j n) ⁻¹' {b}) = law.real ((fun x => randint x j n) ⁻¹' ↑({u ∈ range n | P u}))
  simp only [Set.preimage, Set.mem_singleton_iff] at this
  --> this : ∑ x ∈ range n with P x, law.real {x_1 | randint x_1 j n = x} = law.real {x | randint x j n ∈ ↑({u ∈ range n | P u})}
  rw [sum_eq_card_nsmul (b := 1 / (n : ℝ)) fun u hu => law_randint j (by simp_all)] at this
  --> this : #({u ∈ range n | P u}) • (1 / ↑n) = law.real {x | randint x j n ∈ ↑({u ∈ range n | P u})}
  simpa [prob, randint_lt _ _ hn, div_eq_mul_inv] using this.symm

theorem prob_randints [Fintype ι] (inj : idx.Injective) (n : ℕ) (P : ι → ℕ → Prop) :
    prob (fun d => ∀ i, P i (randint d (idx i) n)) = ∏ i, prob fun d => P i (randint d (idx i) n) := by
  have : iIndepFun (fun i d => randint d (idx i) n) law := (indep_uniform.precomp inj).comp (fun _ u => ⌊n * u⌋₊ % n)
    fun _ => (measurable_from_nat (f := … (left out)
  simpa [prob, Measure.real, Set.iInter_ofPred] using congrArg ENNReal.toReal
    (this.measure_inter_preimage_eq_mul univ (sets := fun i => {u | P i u}) fun _ _ => trivial)

/-- `X` has values in `s`, and its law is at most `w`. -/
structure Below (X : Draw → α) (s : Finset α) (w : α → ℝ) : Prop where
  mem : ∀ d, X d ∈ s
  le : ∀ a ∈ s, prob (X · = a) ≤ w a

variable {X : Draw → α} {s : Finset α} {w f : α → ℝ}

theorem Below.markov (h : Below X s w) (h0 : ∀ a, 0 ≤ f a) (h1 : ∀ d, P d → 1 ≤ f (X d)) :
    prob P ≤ ∑ a ∈ s, w a * f a := by
  grw [prob_mono (Q := fun d => ∃ a ∈ {a ∈ s | 1 ≤ f a}, X d = a) fun d hd => by simp [h.mem, h1 d hd], prob_exists, sum_filter]
  --> ⊢ (∑ a ∈ s, if 1 ≤ f a then prob fun d => X d = a else 0) ≤ ∑ a ∈ s, w a * f a
  refine sum_le_sum fun a ha => ?_
  --> a : α;  ha : a ∈ s  ⊢ (if 1 ≤ f a then prob fun d => X d = a else 0) ≤ w a * f a
  have := h.le a ha
  --> this : (prob fun x => X x = a) ≤ w a
  have h2 := prob_nonneg.trans this
  --> h2 : 0 ≤ w a
  split <;> nlinarith [h0 a]

theorem Below.parts (h : Below X s w) (k : ℕ) :
    Below (fun d (i : Fin k) => X (part d i)) (Fintype.piFinset fun _ => s) fun x => ∏ i, w (x i) := by
  refine ⟨by simp [h.mem], fun x hx => ?_⟩
  --> x : Fin k → α;  hx : x ∈ Fintype.piFinset fun x => s
  --> ⊢ (prob fun x_1 => (fun i => X (part x_1 ↑i)) = x) ≤ ∏ i, w (x i)
  refine (prob_mono fun d hd => ?_).trans ((prob_parts (range k) fun i d => ∀ h, X d = x ⟨i, h⟩).trans ?_)
  --> d : Draw;  hd : (fun i => X (part d ↑i)) = x  ⊢ ∀ i ∈ range k, ∀ (h : i < k), X (part d i) = x ⟨i, h⟩
  · simp [← hd]
  --> ⊢ (∏ i ∈ range k, prob fun d => ∀ (h : i < k), X d = x ⟨i, h⟩) ≤ ∏ i, w (x i)
  · rw [prod_range]
    --> ⊢ (∏ i, prob fun d => ∀ (h : ↑i < k), X d = x ⟨↑i, h⟩) ≤ ∏ i, w (x i)
    exact prod_le_prod (fun _ _ => prob_nonneg) fun i _ => by simpa using h.le _ (Fintype.mem_piFinset.1 hx i)

theorem Below.randints [Fintype ι] [DecidableEq ι] (inj : idx.Injective) {g : ℕ → α}
    (h : ∀ j, Below (fun d => g (randint d j n)) s w) :
    Below (fun d i => g (randint d (idx i) n)) (Fintype.piFinset fun _ => s) fun x => ∏ i, w (x i) := by
  refine ⟨by simp [(h _).mem], fun x hx => ?_⟩
  --> x : ι → α;  hx : x ∈ Fintype.piFinset fun x => s
  --> ⊢ (prob fun x_1 => (fun i => g (randint x_1 (idx i) n)) = x) ≤ ∏ i, w (x i)
  simp only [funext_iff, prob_randints inj n fun i u => g u = x i]
  --> ⊢ (∏ i, prob fun d => g (randint d (idx i) n) = x i) ≤ ∏ i, w (x i)
  exact prod_le_prod (fun _ _ => prob_nonneg) fun i _ => (h _).le _ (Fintype.mem_piFinset.1 hx i)

theorem Below.chernoff (h : Below X s w) {k : ℕ} {T : ℝ} (H : ∀ d, P d → ∑ i ∈ range k, f (X (part d i)) ≤ T) :
    prob P ≤ Real.exp T * (∑ a ∈ s, w a * Real.exp (-f a)) ^ k := by
  refine ((h.parts k).markov (f := fun x => Real.exp (T + ∑ i, -f (x i))) (fun _ => by positivity) fun d hd => ?_).trans_eq ?_
  --> d : Draw;  hd : P d  ⊢ 1 ≤ Real.exp (T + ∑ i, -f ((fun i => X (part d ↑i)) i))
  · simpa [sum_range] using H d hd
  --> ⊢ ∑ a ∈ Fintype.piFinset fun x => s, (∏ i, w (a i)) * Real.exp (T + ∑ i, -f (a i)) = …
  · simp only [sum_pow', mul_sum, Real.exp_add, Real.exp_sum, prod_mul_distrib, mul_left_comm]

theorem card_near (s : Finset ℕ) {a c ρ : ℝ} (h0 : 0 ≤ ρ) (h : ∀ u ∈ s, |a * u + c| ≤ ρ) : |a| * (#s - 1) ≤ 2 * ρ := by
  obtain rfl | hs := s.eq_empty_or_nonempty
  --> h : ∀ u ∈ ∅, |a * ↑u + c| ≤ ρ  ⊢ |a| * (↑(#∅) - 1) ≤ 2 * ρ
  · simp; /-> ⊢ -|a| ≤ 2 * ρ -/ linarith [abs_nonneg a]
  --> hs : s.Nonempty
  have h1 := card_le_card (t := Icc (s.min' hs) (s.max' hs)) fun u hu => mem_Icc.2 ⟨min'_le _ _ hu, le_max' _ _ hu⟩
  --> h1 : #s ≤ #(Icc (s.min' hs) (s.max' hs))
  have h2 := min'_le_max' s hs
  --> h2 : s.min' hs ≤ s.max' hs
  have h3 : (#s : ℝ) + s.min' hs ≤ s.max' hs + 1 := by rw [Nat.card_Icc] at h1; norm_cast; /-> h1 : #s ≤ s.max' hs + 1 - s.min' hs  ⊢ #s + s.min' hs ≤ s.max' hs + 1 -/ omega
  have h4 := abs_le.1 (h _ (min'_mem s hs))
  --> h4 : -ρ ≤ a * ↑(s.min' hs) + c ∧ a * ↑(s.min' hs) + c ≤ ρ
  have h5 := abs_le.1 (h _ (max'_mem s hs))
  --> h5 : -ρ ≤ a * ↑(s.max' hs) + c ∧ a * ↑(s.max' hs) + c ≤ ρ
  obtain ⟨e, _⟩ | ⟨e, _⟩ := abs_cases a <;> rw [e] <;> nlinarith

/-- One uniform probe is not nearly orthogonal to a given vector. -/
theorem Likely.small_ball [Fintype ι] (inj : idx.Injective) (hn : 0 < n) {v : ι → ℝ} {c ρ : ℝ}
    (h : Likely fun d => |∑ i, v i * randint d (idx i) n - c| ≤ ρ) (i : ι) : |v i| * (n / 10 ^ 9 - 1) ≤ 2 * ρ := by
  classical
  have : NeZero n := ⟨hn.ne'⟩
  have h0 : 0 ≤ ρ := (abs_nonneg _).trans h.exists.choose_spec
  have B := Below.randints inj (n := n) (g := Fin.ofNat n) (s := univ) (w := fun _ => 1 / n) fun j =>
    ⟨by simp, fun a _ => le_of_le_of_eq (prob_mono fun d hd => by simp [← hd, randint]) (law_randint j a.2)⟩
  --> B : Below (fun d i => Fin.ofNat n (randint d (idx i) n)) (Fintype.piFinset fun x => univ) fun x => ∏ i, 1 / ↑n
  by_contra! big
  --> big : 2 * ρ < |v i| * (↑n / 10 ^ 9 - 1)  ⊢ False
  refine h.lt.not_ge ((B.markov (f := fun x => if |∑ i, v i * (x i : ℕ) - c| ≤ ρ then 1 else 0) (fun _ => by positivity)
    fun d hd => by simp [Nat.mod_eq_of_lt (randint_lt _ _ hn), hd]).trans ?_)
  --> ⊢ (∑ a ∈ Fintype.piFinset fun x => univ, (∏ i, 1 / ↑n) * if |∑ i, v i * ↑↑(a i) - c| ≤ ρ then 1 else 0) ≤ 1 / 10 ^ 9
  have few (c : ℝ) : ∑ u : Fin n, (if |v i * (u : ℕ) + c| ≤ ρ then (1 : ℝ) else 0) ≤ n / 10 ^ 9 := by
    rw [← sum_range fun u => if |v i * u + c| ≤ ρ then (1 : ℝ) else 0, sum_boole]
    --> ⊢ ↑(#({x ∈ range n | |v i * ↑x + c| ≤ ρ})) ≤ ↑n / 10 ^ 9
    simpa using (lt_of_mul_lt_mul_left ((card_near _ h0 fun u hu => (mem_filter.1 hu).2).trans_lt big) (abs_nonneg _)).le
  rw [Fintype.piFinset_univ, ← mul_sum, ← (Equiv.funSplitAt i _).symm.sum_comp, Fintype.sum_prod_type_right]
  --> ⊢ ((∏ i, 1 / ↑n) * ∑ y, ∑ x, if |∑ i_1, v i_1 * ↑↑((Equiv.funSplitAt i (Fin n)).symm (x, y) i_1) - c| ≤ ρ then 1 else 0) ≤ 1 / 10 ^ 9
  grw [sum_le_card_nsmul _ _ (n / 10 ^ 9 : ℝ) fun y _ => ?_]
  --> ⊢ (∏ i, 1 / ↑n) * #univ • (↑n / 10 ^ 9) ≤ 1 / 10 ^ 9
  · obtain ⟨m, e⟩ := Nat.exists_eq_add_one.2 (Fintype.card_pos_iff.2 ⟨i⟩)
    --> m : ℕ;  e : Fintype.card ι = m + 1
    simp [e, pow_succ (n : ℝ), field]
  --> y : { j // j ≠ i } → Fin n;  x✝ : y ∈ univ  ⊢ (∑ x, …) ≤ ↑n / 10 ^ 9
  · simpa [Fintype.sum_eq_add_sum_subtype_ne _ i, add_sub_assoc, fun j : {j // j ≠ i} => j.2] using few (∑ j, v j.1 * (y j : ℕ) - c)

end Probe
end

section -- Probe.Bell
/-! The Laplace transform of a quadratic form of a discrete Gaussian. -/
namespace Probe
open Finset Matrix MeasureTheory Real

theorem theta_le_pi {a : ℝ} (h0 : 0 < a) (h1 : 25 ≤ π / a) (b : ℝ) (s : Finset ℤ) :
    ∑ n ∈ s, exp (-π * a * n ^ 2 + 2 * π * b * n) ≤ 1 / √a * (exp (π / a * b ^ 2) * (1 + 3e-11)) := by
  have hs : Summable fun n : ℤ => exp (-π * a * n ^ 2 + 2 * π * b * n) :=
    ((summable_jacobiTheta₂_term_iff ⟨0, -b⟩ ⟨0, a⟩).2 h0).norm.congr fun n => by rw [norm_jacobiTheta₂_term]; /-> n : ℤ  ⊢ rexp (-π * ↑n ^ 2 * { re := 0, im := a }.im - 2 * π * ↑n * { re := 0, im := -b }.im) = … -/ ring_nf
  have geo := hasSum_geometric_of_lt_one (r := 1.4e-11) (by norm_num) (by norm_num)
  --> geo : HasSum (fun n => 14e-12 ^ n) (1 - 14e-12)⁻¹
  have geo : HasSum (fun n : ℤ => (1.4e-11 : ℝ) ^ n.natAbs) _ := .of_nat_of_neg geo (geo.congr_fun (by simp))
  --> geo : HasSum (fun n => 14e-12 ^ n.natAbs) ((1 - 14e-12)⁻¹ + (1 - 14e-12)⁻¹ - 14e-12 ^ Int.natAbs 0)
  have e := congrArg norm (Complex.tsum_exp_neg_quadratic (a := a) h0 b)
  --> e : ‖∑' (n : ℤ), Complex.exp (-↑π * ↑a * ↑n ^ 2 + 2 * ↑π * ↑b * ↑n)‖ = ‖1 / ↑a ^ (1 / 2) * ∑' (n : ℤ), Complex.exp (-↑π / ↑a * (↑n + Complex.I * ↑b) ^ 2)‖
  refine (hs.sum_le_tsum s fun _ _ => exp_nonneg _).trans ((le_norm_self _).trans ?_)
  --> ⊢ ‖∑' (i : ℤ), rexp (-π * a * ↑i ^ 2 + 2 * π * b * ↑i)‖ ≤ 1 / √a * (rexp (π / a * b ^ 2) * (1 + 3e-11))
  rw [← Complex.norm_real]
  --> ⊢ ‖↑(∑' (i : ℤ), rexp (-π * a * ↑i ^ 2 + 2 * π * b * ↑i))‖ ≤ 1 / √a * (rexp (π / a * b ^ 2) * (1 + 3e-11))
  push_cast [Complex.ofReal_tsum]
  --> ⊢ ‖∑' (a_1 : ℤ), Complex.exp (-↑π * ↑a * ↑a_1 ^ 2 + 2 * ↑π * ↑b * ↑a_1)‖ ≤ …
  grw [e, norm_mul, tsum_of_norm_bounded (geo.mul_left (exp (π / a * b ^ 2))) fun n => ?_]
  --> ⊢ ‖1 / ↑a ^ (1 / 2)‖ * (rexp (π / a * b ^ 2) * ((1 - 14e-12)⁻¹ + (1 - 14e-12)⁻¹ - 14e-12 ^ Int.natAbs 0)) ≤ …
  · gcongr
    --> ⊢ ‖1 / ↑a ^ (1 / 2)‖ ≤ 1 / √a
    · simp [Complex.norm_cpow_eq_rpow_re_of_pos h0, sqrt_eq_rpow]
    --> ⊢ (1 - 14e-12)⁻¹ + (1 - 14e-12)⁻¹ - 14e-12 ^ Int.natAbs 0 ≤ 1 + 3e-11
    · norm_num
  --> n : ℤ
  --> ⊢ ‖Complex.exp (-↑π / ↑a * (↑n + Complex.I * ↑b) ^ 2)‖ ≤ rexp (π / a * b ^ 2) * 14e-12 ^ n.natAbs
  have : exp (-(π / a)) ≤ 1.4e-11 := by
    grw [← h1, exp_neg, ← exp_one_rpow, ← exp_one_gt_d9]; /-> ⊢ (2.7182818283 ^ 25)⁻¹ ≤ 14e-12 -/ norm_num
  grw [← this, ← exp_nat_mul, ← exp_add, Complex.norm_exp, exp_le_exp]
  --> ⊢ (-↑π / ↑a * (↑n + Complex.I * ↑b) ^ 2).re ≤ π / a * b ^ 2 + ↑n.natAbs * -(π / a)
  have : |(n : ℝ)| ≤ n * n := by simpa using (Nat.cast_le (α := ℝ)).2 (Nat.le_mul_self n.natAbs)
  simp [sq, field]; /-> ⊢ b ^ 2 - ↑n ^ 2 + |↑n| ≤ b ^ 2 -/ linarith

theorem theta_le {d : ℝ} (h0 : 0 < d) (h1 : d ≤ 0.39) (t : ℝ) (s : Finset ℤ) :
    ∑ n ∈ s, exp (-d * n ^ 2 + t * n) ≤ (1 + 3e-11) * (√(π / d) * exp (t ^ 2 / (4 * d))) := by
  have := theta_le_pi (a := d / π) (by positivity) (by field_simp; nlinarith [pi_gt_d2]) (t / (2 * π)) s
  --> this : ∑ n ∈ s, rexp (-π * (d / π) * ↑n ^ 2 + 2 * π * (t / (2 * π)) * ↑n) ≤ 1 / √(d / π) * (rexp (π / (d / π) * (t / (2 * π)) ^ 2) * (1 + 3e-11))
  rw [one_div, ← sqrt_inv, inv_div] at this
  --> this : … ≤ √(π / d) * …
  refine le_trans (sum_le_sum fun n _ => ?_) (this.trans_eq ?_) <;> field_simp
  --> n : ℤ;  x✝ : n ∈ s  ⊢ 1 ≤ 1
  · rfl
  --> ⊢ rexp (t ^ 2 / (d * 2 ^ 2)) = rexp (t ^ 2 / (d * 4))
  · norm_num

theorem integral_bell {d : ℝ} (h0 : 0 < d) (t : ℝ) : ∫ x, exp (-d * x ^ 2 + t * x) = √(π / d) * exp (t ^ 2 / (4 * d)) := by
  rw [← integral_gaussian, ← integral_mul_const, ← integral_add_right_eq_self _ (t / (2 * d))]
  --> ⊢ ∫ (x : ℝ), rexp (-d * (x + t / (2 * d)) ^ 2 + t * (x + t / (2 * d))) ∂volume = ∫ (a : ℝ), rexp (-d * a ^ 2) * rexp (t ^ 2 / (4 * d))
  exact congrArg _ (funext fun x => (congrArg _ (by field)).trans (exp_add _ _))

variable {ι α : Type} [Fintype ι]

theorem integral_bells {d : ι → ℝ} (h0 : ∀ i, 0 < d i) (t : ι → ℝ) :
    ∫ x : ι → ℝ, exp (∑ i, (-d i * x i ^ 2 + t i * x i)) = (∏ i, √(π / d i)) * exp (∑ i, t i ^ 2 / (4 * d i)) := by
  simp only [exp_sum, ← prod_mul_distrib, ← integral_bell (h0 _), ← integral_fintype_prod_volume_eq_prod]

theorem integrable_bells {d : ι → ℝ} (h0 : ∀ i, 0 < d i) (t : ι → ℝ) :
    Integrable fun x : ι → ℝ => exp (∑ i, (-d i * x i ^ 2 + t i * x i)) := .of_integral_ne_zero <| by
  --> ⊢ ∫ (a : ι → ℝ), rexp (∑ i, (-d i * a i ^ 2 + t i * a i)) ≠ 0
  rw [integral_bells h0]
  --> ⊢ (∏ i, √(π / d i)) * rexp (∑ i, t i ^ 2 / (4 * d i)) ≠ 0
  exact (mul_pos (prod_pos fun i _ => sqrt_pos.2 (div_pos pi_pos (h0 i))) (exp_pos _)).ne'

variable [DecidableEq ι] {O : Matrix ι ι ℝ}

theorem sum_sq_rot (hO : Oᵀ * O = 1) (x : ι → ℝ) : ∑ i, (O *ᵥ x) i ^ 2 = ∑ i, x i ^ 2 := by
  simp only [sq, ← dotProduct.eq_1, dotProduct_mulVec, vecMul_mulVec, hO, vecMul_one]

theorem laplace_le (hO : Oᵀ * O = 1) {s : Finset α} {w x : α → ℝ} {a d C : ℝ} (ha : 0 < a) (hd : 0 < d) (hw : ∀ n, 0 ≤ w n)
    (H : ∀ t, ∑ n ∈ s, w n * exp ((a - d) * x n ^ 2 + t * x n) ≤ C * √(π / d) * exp (t ^ 2 / (4 * d)))
    {c : ι → ℝ} (h0 : ∀ i, 0 ≤ c i) (h1 : ∀ i, a + c i ≤ d) :
    ∑ n ∈ Fintype.piFinset fun _ => s, (∏ i, w (n i)) * exp (-∑ i, c i * (O *ᵥ (x ∘ n)) i ^ 2) ≤
      ∏ i, C * √(π / (a + c i)) := by
  obtain ⟨r, hr⟩ : ∃ r : ι → ℝ, ∀ y : ι → ℝ, ∑ i, (r i * y i) ^ 2 / (4 * d) = (d - a) * ∑ i, y i ^ 2 - ∑ i, c i * y i ^ 2 := by
    refine ⟨fun i => √(4 * d * (d - (a + c i))), fun y => ?_⟩
    --> y : ι → ℝ  ⊢ ∑ i, ((fun i => √(4 * d * (d - (a + c i)))) i * y i) ^ 2 / (4 * d) = …
    rw [mul_sum, ← sum_sub_distrib]
    --> ⊢ ∑ i, ((fun i => √(4 * d * (d - (a + c i)))) i * y i) ^ 2 / (4 * d) = ∑ x, ((d - a) * y x ^ 2 - c x * y x ^ 2)
    refine sum_congr rfl fun i _ => ?_
    --> i : ι;  x✝ : i ∈ univ
    --> ⊢ ((fun i => √(4 * d * (d - (a + c i)))) i * y i) ^ 2 / (4 * d) = (d - a) * y i ^ 2 - c i * y i ^ 2
    rw [mul_pow, sq_sqrt (by nlinarith [h1 i])]; /-> ⊢ 4 * d * (d - (a + c i)) * y i ^ 2 / (4 * d) = (d - a) * y i ^ 2 - c i * y i ^ 2 -/ field
  have pos (i) : 0 < a + c i := by linarith [h0 i]
  have int (n : ι → α) := (integrable_bells (fun _ => hd) fun i => r i * (O *ᵥ (x ∘ n)) i).const_mul
    ((∏ i, w (n i)) * exp ((a - d) * ∑ i, x (n i) ^ 2))
  --> int : ∀ (n : ι → α), Integrable (fun x_1 => (∏ i, w (n i)) * rexp ((a - d) * ∑ i, x (n i) ^ 2) * rexp (∑ i, (-d * x_1 i ^ 2 + r i * (O *ᵥ x ∘ n) i * x_1 i))) volume
  have := integral_mono (integrable_finsetSum (Fintype.piFinset fun _ => s) fun n _ => int n)
    ((integrable_bells pos 0).const_mul (∏ i : ι, C * √(π / d))) fun g => by
    --> g : ι → ℝ
    --> ⊢ ∑ i ∈ Fintype.piFinset fun x => s, (∏ i_1, w (i i_1)) * rexp ((a - d) * ∑ i_1, x (i i_1) ^ 2) * rexp (∑ i_1, (-d * g i_1 ^ 2 + r i_1 * (O *ᵥ x ∘ i) i_1 * g i_1)) ≤ (∏ i, C * √(π / d)) * rexp (∑ i, (-(a + c i) * g i ^ 2 + 0 i * g i))
    have := mul_le_mul_of_nonneg_right (prod_le_prod (s := univ) (fun _ _ => sum_nonneg fun n _ => mul_nonneg (hw n) (exp_nonneg _))
      fun i _ => H ((Oᵀ *ᵥ (r * g)) i)) (exp_nonneg (-d * ∑ i, g i ^ 2))
    --> this : (∏ i, ∑ i_1 ∈ s, w i_1 * rexp ((a - d) * x i_1 ^ 2 + (Oᵀ *ᵥ (r * g)) i * x i_1)) * rexp (-d * ∑ i, g i ^ 2) ≤ (∏ i, C * √(π / d) * rexp ((Oᵀ *ᵥ (r * g)) i ^ 2 / (4 * d))) * rexp (-d * ∑ i, g i ^ 2)
    rw [prod_univ_sum, sum_mul, prod_mul_distrib, ← exp_sum, ← sum_div, sum_sq_rot (O := Oᵀ) (mul_eq_one_comm.1 hO), sum_div] at this
    --> this : ∑ i ∈ Fintype.piFinset fun i => s, (∏ i_1, w (i i_1) * rexp ((a - d) * x (i i_1) ^ 2 + (Oᵀ *ᵥ (r * g)) i_1 * x (i i_1))) * rexp (-d * ∑ i, g i ^ 2) ≤ (∏ x, C * √(π / d)) * rexp (∑ i, (r * g) i ^ 2 / (4 * d)) * rexp (-d * ∑ i, g i ^ 2)
    refine le_trans (sum_le_sum fun n _ => le_of_eq ?_) (this.trans_eq ?_)
    --> n : ι → α;  x✝ : n ∈ Fintype.piFinset fun x => s
    --> ⊢ (∏ i, w (n i)) * rexp ((a - d) * ∑ i, x (n i) ^ 2) * rexp (∑ i, (-d * g i ^ 2 + r i * (O *ᵥ x ∘ n) i * g i)) = (∏ i, w (n i) * rexp ((a - d) * x (n i) ^ 2 + (Oᵀ *ᵥ (r * g)) i * x (n i))) * rexp (-d * ∑ i, g i ^ 2)
    · have e : ∑ i, (Oᵀ *ᵥ (r * g)) i * x (n i) = ∑ i, r i * (O *ᵥ (x ∘ n)) i * g i := by
        simp only [mul_right_comm _ _ (g _), mulVec_transpose]; /-> ⊢ ∑ x_1, ((r * g) ᵥ* O) x_1 * x (n x_1) = ∑ x_1, r x_1 * g x_1 * (O *ᵥ x ∘ n) x_1 -/ exact (dotProduct_mulVec (r * g) ..).symm
      simp only [prod_mul_distrib, ← exp_sum, sum_add_distrib, e, ← mul_sum]
      --> ⊢ … * rexp (-d * ∑ i, g i ^ 2 + ∑ x_1, r x_1 * (O *ᵥ x ∘ n) x_1 * g x_1) = (∏ i, w (n i)) * rexp ((a - d) * ∑ i, x (n i) ^ 2 + ∑ x_1, r x_1 * (O *ᵥ x ∘ n) x_1 * g x_1) * rexp (-d * ∑ i, g i ^ 2)
      simp only [exp_add]; /-> ⊢ … * (rexp (-d * ∑ i, g i ^ 2) * rexp (∑ x_1, r x_1 * (O *ᵥ x ∘ n) x_1 * g x_1)) = (∏ i, w (n i)) * (rexp ((a - d) * ∑ i, x (n i) ^ 2) * rexp (∑ x_1, r x_1 * (O *ᵥ x ∘ n) x_1 * g x_1)) * rexp (-d * ∑ i, g i ^ 2) -/ ring
    --> ⊢ (∏ x, C * √(π / d)) * rexp (∑ i, (r * g) i ^ 2 / (4 * d)) * rexp (-d * ∑ i, g i ^ 2) = …
    · simp [hr, mul_assoc, ← exp_add, add_mul, sum_add_distrib, ← mul_sum]; left; /-> ⊢ (d - a) * ∑ i, g i ^ 2 - ∑ i, c i * g i ^ 2 + -(d * ∑ i, g i ^ 2) = -∑ x, c x * g x ^ 2 + -(a * ∑ i, g i ^ 2) -/ ring
  --> this : ∫ (x_1 : ι → ℝ), ∑ i ∈ Fintype.piFinset fun x => s, (∏ i_1, w (i i_1)) * rexp ((a - d) * ∑ i_1, x (i i_1) ^ 2) * rexp (∑ i_1, (-d * x_1 i_1 ^ 2 + r i_1 * (O *ᵥ x ∘ i) i_1 * x_1 i_1)) ≤ ∫ (x : ι → ℝ), (∏ i, C * √(π / d)) * rexp (∑ i, (-(a + c i) * x i ^ 2 + 0 i * x i))
  simp only [integral_finsetSum _ fun n _ => int n, integral_const_mul, integral_bells pos, integral_bells fun _ : ι => hd, hr,
    sum_sq_rot hO] at this
  --> this : ∑ x_1 ∈ Fintype.piFinset fun x => s, (∏ i, w (x_1 i)) * rexp ((a - d) * ∑ i, x (x_1 i) ^ 2) * ((∏ i, √(π / d)) * rexp ((d - a) * ∑ i, (x ∘ x_1) i ^ 2 - ∑ i, c i * (O *ᵥ x ∘ x_1) i ^ 2)) ≤ (∏ i, C * √(π / d)) * ((∏ i, √(π / (a + c i))) * rexp (∑ i, 0 i ^ 2 / (4 * (a + c i))))
  refine le_of_mul_le_mul_right ?_ (show 0 < ∏ i : ι, √(π / d) by positivity)
  --> ⊢ (∑ n ∈ Fintype.piFinset fun x => s, …) * ∏ i, √(π / d) ≤ (∏ i, C * √(π / (a + c i))) * ∏ i, √(π / d)
  rw [sum_mul]
  --> ⊢ ∑ i ∈ Fintype.piFinset fun x => s, (∏ i_1, w (i i_1)) * rexp (-∑ i_1, c i_1 * (O *ᵥ x ∘ i) i_1 ^ 2) * ∏ i, √(π / d) ≤ …
  refine le_trans (sum_le_sum fun n _ => le_of_eq ?_) (this.trans_eq ?_)
  --> n : ι → α;  x✝ : n ∈ Fintype.piFinset fun x => s
  --> ⊢ (∏ i, w (n i)) * rexp (-∑ i, c i * (O *ᵥ x ∘ n) i ^ 2) * ∏ i, √(π / d) = (∏ i, w (n i)) * rexp ((a - d) * ∑ i, x (n i) ^ 2) * ((∏ i, √(π / d)) * rexp ((d - a) * ∑ i, (x ∘ n) i ^ 2 - ∑ i, c i * (O *ᵥ x ∘ n) i ^ 2))
  · simp only [Function.comp_apply, sub_mul, exp_sub, exp_neg]; /-> ⊢ (∏ i, w (n i)) * (rexp (∑ i, c i * (O *ᵥ x ∘ n) i ^ 2))⁻¹ * ∏ i, √(π / d) = (∏ i, w (n i)) * (rexp (a * ∑ i, x (n i) ^ 2) / rexp (d * ∑ i, x (n i) ^ 2)) * ((∏ i, √(π / d)) * (rexp (d * ∑ i, x (n i) ^ 2) / rexp (a * ∑ i, x (n i) ^ 2) / rexp (∑ i, c i * (O *ᵥ x ∘ n) i ^ 2))) -/ field
  --> ⊢ (∏ i, C * √(π / d)) * ((∏ i, √(π / (a + c i))) * rexp (∑ i, 0 i ^ 2 / (4 * (a + c i)))) = …
  · simp [prod_mul_distrib]; /-> ⊢ (C * √(π / d)) ^ Fintype.card ι * ∏ i, √(π / (a + c i)) = (C ^ Fintype.card ι * ∏ i, √(π / (a + c i))) * √(π / d) ^ Fintype.card ι -/ ring

end Probe
end

section -- Duo.Causal
/-! Exponential moments of the samples, with coefficients that depend on the earlier ones. -/
namespace Duo
open Probe Chance Finset Matrix MeasureTheory Numerics Real
fast_order
set_option maxHeartbeats 200000
noncomputable section

theorem find_spec {u : ℕ} (n a : ℕ) (h : u ∈ Ico (du_cum a) (du_cum (a + 2 ^ n))) :
    du_find u a (2 ^ n / 2) < a + 2 ^ n ∧ u ∈ Ico (du_cum (du_find u a (2 ^ n / 2))) (du_cum (du_find u a (2 ^ n / 2) + 1)) := by
  induction n generalizing a with
  --> h : u ∈ Ico (du_cum a) (du_cum (a + 2 ^ 0))
  --> ⊢ du_find u a (2 ^ 0 / 2) < a + 2 ^ 0 ∧ u ∈ Ico (du_cum (du_find u a (2 ^ 0 / 2))) (du_cum (du_find u a (2 ^ 0 / 2) + 1))
  | zero => rw [du_find]; /-> ⊢ (if 2 ^ 0 / 2 = 0 then a else du_find u (if u < du_cum (a + 2 ^ 0 / 2) then a else a + 2 ^ 0 / 2) (2 ^ 0 / 2 / 2)) < a + 2 ^ 0 ∧ u ∈ Ico (du_cum (if 2 ^ 0 / 2 = 0 then a else du_find u (if u < du_cum (a + 2 ^ 0 / 2) then a else a + 2 ^ 0 / 2) (2 ^ 0 / 2 / 2))) (du_cum ((if 2 ^ 0 / 2 = 0 then a else du_find u (if u < du_cum (a + 2 ^ 0 / 2) then a else a + 2 ^ 0 / 2) (2 ^ 0 / 2 / 2)) + 1)) -/ simpa using h
  | succ n ih =>
    --> ih : ∀ (a : ℕ), u ∈ Ico (du_cum a) (du_cum (a + 2 ^ n)) → du_find u a (2 ^ n / 2) < a + 2 ^ n ∧ u ∈ Ico (du_cum (du_find u a (2 ^ n / 2))) (du_cum (du_find u a (2 ^ n / 2) + 1))
    --> h : u ∈ Ico (du_cum a) (du_cum (a + 2 ^ (n + 1)))
    --> ⊢ du_find u a (2 ^ (n + 1) / 2) < a + 2 ^ (n + 1) ∧ u ∈ Ico (du_cum (du_find u a (2 ^ (n + 1) / 2))) (du_cum (du_find u a (2 ^ (n + 1) / 2) + 1))
    rw [du_find, Nat.pow_succ, Nat.mul_div_cancel _ two_pos, if_neg (by positivity)]
    --> ⊢ du_find u (if u < du_cum (a + 2 ^ n) then a else a + 2 ^ n) (2 ^ n / 2) < a + 2 ^ n * 2 ∧ u ∈ Ico (du_cum (du_find u (if u < du_cum (a + 2 ^ n) then a else a + 2 ^ n) (2 ^ n / 2))) (du_cum (du_find u (if u < du_cum (a + 2 ^ n) then a else a + 2 ^ n) (2 ^ n / 2) + 1))
    split
    --> h✝ : u < du_cum (a + 2 ^ n)
    --> ⊢ du_find u a (2 ^ n / 2) < a + 2 ^ n * 2 ∧ u ∈ Ico (du_cum (du_find u a (2 ^ n / 2))) (du_cum (du_find u a (2 ^ n / 2) + 1))
    exacts [(ih a (by grind)).imp_left (by omega), (ih (a + 2 ^ n) (by grind)).imp_left (by omega)]

def invert (u : ℕ) := du_find u 0 du_centre

theorem invert_spec {u : ℕ} (h : u < du_cum (2 * du_centre)) : invert u < 2 * du_centre ∧ u ∈ Ico (du_cum (invert u)) (du_cum (invert u + 1)) :=
  find_spec 12 0 (mem_Ico.2 ⟨by rw [du_cum]; simp, h⟩)

def die (d : Draw) (j s : ℕ) := 2 ^ 31 * du_part s (randint d (2 * j) du_total) + du_part s (randint d (2 * j + 1) du_total)

theorem part_lt (d j s) : du_part s (randint d j du_total) < 2 ^ 31 := by
  have : randint d j du_total < 2 ^ 62 := randint_lt _ _ (by decide)
  unfold du_part; /-> ⊢ (if s = 0 then randint d j du_total % 2 ^ 31 else randint d j du_total / 2 ^ 31) < 2 ^ 31 -/ split <;> omega

theorem die_lt (d j s) : die d j s < du_total := by grw [die, Nat.le_pred_of_lt (part_lt ..), Nat.le_pred_of_lt (part_lt ..)]; /-> ⊢ 2 ^ 31 * (2 ^ 31).pred + (2 ^ 31).pred < du_total -/ decide

attribute [local irreducible] du_total

theorem die_inj {d d' j s} (e : die d j s = die d' j s) : letI f := fun d j => du_part s (randint d j du_total); f d (2 * j) = f d' (2 * j) ∧ f d (2 * j + 1) = f d' (2 * j + 1) := by
  have k := congrArg₂ HMod.hMod e (.refl (2 ^ 31))
  --> k : die d j s % 2 ^ 31 = die d' j s % 2 ^ 31
  rw [die, die, Nat.mul_add_mod, Nat.mul_add_mod, Nat.mod_eq_of_lt (part_lt ..), Nat.mod_eq_of_lt (part_lt ..)] at k
  --> k : du_part s (randint d (2 * j + 1) du_total) = du_part s (randint d' (2 * j + 1) du_total)
  rw [die, die, k] at e
  --> e : 2 ^ 31 * du_part s (randint d (2 * j) du_total) + du_part s (randint d' (2 * j + 1) du_total) = 2 ^ 31 * du_part s (randint d' (2 * j) du_total) + du_part s (randint d' (2 * j + 1) du_total)
  exact ⟨Nat.mul_left_cancel (by decide) (Nat.add_right_cancel e), k⟩

theorem invert_eq (d j s) : du_invert d j s (randint d (2 * j) du_total) = invert (die d j s) := by
  have mono : Monotone du_cum := monotone_nat_of_le_succ fun n => by rw [du_cum.eq_1 (n + 1)]; /-> n : ℕ  ⊢ du_cum n ≤ if n + 1 = 0 then 0 else du_cum (n + 1 - 1) + du_search (↑(2 ^ 62 + 2 ^ 24) * du_bell (n + 1 - 1)) 0 (2 ^ 54) -/ simp
  unfold du_invert
  --> ⊢ (have t := du_part s (randint d (2 * j) du_total); have n := (du_guide (t / 2 ^ 20) * (2 ^ 20 - t % 2 ^ 20) + du_guide (t / 2 ^ 20 + 1) * (t % 2 ^ 20)) / 2 ^ 40; if du_cum n ≤ t * 2 ^ 31 ∧ (t + 1) * 2 ^ 31 ≤ du_cum (n + 1) ∧ n < 2 * du_centre then n else du_slow d j s t) = invert (die d j s)
  extract_lets t n
  --> t n : ℕ  ⊢ (if … then n else du_slow d j s t) = invert (die d j s)
  clear_value n
  simp only [du_slow, mul_comm _ (2 ^ 31), t, ← die.eq_1, ← invert.eq_1]
  --> ⊢ (if du_cum n ≤ 2 ^ 31 * du_part s (randint d (2 * j) du_total) ∧ 2 ^ 31 * (du_part s (randint d (2 * j) du_total) + 1) ≤ du_cum (n + 1) ∧ n < 2 * du_centre then n else invert (die d j s)) = invert (die d j s)
  refine ite_eq_right_iff.2 fun ⟨a, b, c⟩ => ?_
  --> x✝ : du_cum n ≤ 2 ^ 31 * du_part s (randint d (2 * j) du_total) ∧ 2 ^ 31 * (du_part s (randint d (2 * j) du_total) + 1) ≤ du_cum (n + 1) ∧ n < 2 * du_centre
  --> a : du_cum n ≤ 2 ^ 31 * du_part s (randint d (2 * j) du_total)
  --> b : 2 ^ 31 * (du_part s (randint d (2 * j) du_total) + 1) ≤ du_cum (n + 1);  c : n < 2 * du_centre
  --> ⊢ n = invert (die d j s)
  replace b : die d j s < _ := b.trans_lt' ((Nat.add_lt_add_left (part_lt ..) _).trans_eq (mul_add_one ..).symm)
  --> b : die d j s < du_cum (n + 1)
  obtain ⟨p, q⟩ := mem_Ico.1 (invert_spec (b.trans_le (mono c))).2
  --> p : du_cum (invert (die d j s)) ≤ die d j s;  q : die d j s < du_cum (invert (die d j s) + 1)
  exact le_antisymm (Nat.le_of_lt_succ (mono.reflect_lt (q.trans_le' (le_add_right a)))) (Nat.le_of_lt_succ (mono.reflect_lt (p.trans_lt b)))

variable {f : ℝ → ℝ} {a c w C : ℝ} {E : Draw → Prop} {ι α : Type} [Fintype ι] {idx : ι → ℕ}

theorem beta_eq : du_beta = 65026 * du_alpha := by unfold du_alpha; /-> ⊢ du_beta = 65026 * (du_beta / 65026) -/ ring
theorem alpha_pos : 0 < du_alpha := by unfold du_alpha du_beta; /-> ⊢ 0 < 25 / 4194304 / 65026 -/ positivity

theorem raw_le (ok : du_sampler = 1) (h0 : 0 < a) (h1 : a ≤ 0.39) (t c) (e : ∀ x, f x = (du_beta - a) * x ^ 2 + t * x + c) :
    ∑ u ∈ range du_total, exp (f (invert u - du_centre)) ≤ du_total * exp (5e-11 + log (du_beta / a) / 2 + t ^ 2 / (4 * a) + c) := by
  have pos : 0 < du_beta := by unfold du_beta; /-> ⊢ 0 < 25 / 4194304 -/ positivity
  obtain ⟨all, ok⟩ := one_ne_zero.ite_eq_left_iff.1 ok
  --> all : du_total ≤ du_cum (2 * du_centre)
  --> ok : ∀ n < 2 * du_centre, ↑(du_cum (n + 1) - du_cum n) ≤ 1.00000000001 * du_bell n * ↑du_total
  have spec (u) (hu : u ∈ range du_total) := invert_spec ((mem_range.1 hu).trans_le all)
  --> spec : ∀ u ∈ range du_total, invert u < 2 * du_centre ∧ u ∈ Ico (du_cum (invert u)) (du_cum (invert u + 1))
  have := theta_le h0 h1 t ((range (2 * du_centre)).image fun n : ℕ => n - du_centre)
  --> this : ∑ n ∈ image (fun n => ↑n - ↑du_centre) (range (2 * du_centre)), rexp (-a * ↑n ^ 2 + t * ↑n) ≤ (1 + 3e-11) * (√(π / a) * rexp (t ^ 2 / (4 * a)))
  rw [sum_image fun _ _ _ _ => by simp] at this
  --> this : ∑ x ∈ range (2 * du_centre), rexp (-a * ↑(↑x - ↑du_centre) ^ 2 + t * ↑(↑x - ↑du_centre)) ≤ …
  refine le_trans ?_ ((mul_le_mul_of_nonneg_left this (a := 1.00000000001 * √(du_beta / π) * du_total * exp c) (by positivity)).trans ?_)
  --> ⊢ … ≤ 1.00000000001 * √(du_beta / π) * ↑du_total * rexp c * ∑ x ∈ range (2 * du_centre), rexp (-a * ↑(↑x - ↑du_centre) ^ 2 + t * ↑(↑x - ↑du_centre))
  · rw [← sum_fiberwise_of_maps_to' (fun u hu => mem_range.2 (spec u hu).1) fun n : ℕ => exp (f (n - du_centre)), mul_sum]
    --> ⊢ ∑ j ∈ range (2 * du_centre), ∑ i ∈ range du_total with invert i = j, rexp (f (↑j - ↑du_centre)) ≤ ∑ i ∈ range (2 * du_centre), … * rexp (-a * ↑(↑i - ↑du_centre) ^ 2 + t * ↑(↑i - ↑du_centre))
    gcongr with n hn
    --> n : ℕ;  hn : n ∈ range (2 * du_centre)
    --> ⊢ ∑ i ∈ range du_total with invert i = n, rexp (f (↑n - ↑du_centre)) ≤ … * rexp (-a * ↑(↑n - ↑du_centre) ^ 2 + t * ↑(↑n - ↑du_centre))
    grw [sum_const, nsmul_eq_mul, card_le_card (s := {u ∈ range du_total | invert u = n}) (t := Ico (du_cum n) (du_cum (n + 1))) fun u hu => (mem_filter.1 hu).2 ▸ (spec u (mem_filter.1 hu).1).2,
      Nat.card_Ico, ok n (mem_range.1 hn), du_bell, e]
    --> ⊢ 1.00000000001 * (√(du_beta / π) * rexp (-du_beta * (↑n - ↑du_centre) ^ 2)) * ↑du_total * rexp ((du_beta - a) * (↑n - ↑du_centre) ^ 2 + t * (↑n - ↑du_centre) + c) ≤ …
    push_cast
    --> ⊢ … ≤ … * rexp (-a * (↑n - ↑du_centre) ^ 2 + t * (↑n - ↑du_centre))
    simp only [sub_mul, neg_mul, exp_add, exp_sub, exp_neg]
    --> ⊢ 1.00000000001 * (√(du_beta / π) * (rexp (du_beta * (↑n - ↑du_centre) ^ 2))⁻¹) * ↑du_total * (rexp (du_beta * (↑n - ↑du_centre) ^ 2) / rexp (a * (↑n - ↑du_centre) ^ 2) * rexp (t * (↑n - ↑du_centre)) * rexp c) ≤ … * ((rexp (a * (↑n - ↑du_centre) ^ 2))⁻¹ * rexp (t * (↑n - ↑du_centre)))
    exact le_of_eq (by field)
  --> ⊢ 1.00000000001 * √(du_beta / π) * ↑du_total * rexp c * ((1 + 3e-11) * (√(π / a) * rexp (t ^ 2 / (4 * a)))) ≤ …
  · grw [exp_add, exp_add, exp_add, exp_half, exp_log (by positivity), ← add_one_le_exp 5e-11, sqrt_div pos.le, sqrt_div pos.le, sqrt_div pi_nonneg]
    --> ⊢ 1.00000000001 * (√du_beta / √π) * ↑du_total * rexp c * ((1 + 3e-11) * (√π / √a * rexp (t ^ 2 / (4 * a)))) ≤ ↑du_total * ((5e-11 + 1) * (√du_beta / √a) * rexp (t ^ 2 / (4 * a)) * rexp c)
    field_simp; norm_num; /-> ⊢ 100000000001 / 100000000000 * ↑du_total * (100000000003 / 100000000000) ≤ ↑du_total * (20000000001 / 20000000000) -/ linarith [du_total.cast_nonneg (α := ℝ)]

def dice (d : Draw) (j : ℕ) := (die d j 0, die d j 1)
def score (p : ℕ × ℕ) := 255 * invert p.1 + invert p.2
def moment (f : ℝ → ℝ) := ∑ p ∈ range du_total ×ˢ range du_total, exp (f (score p - du_mid)) / du_total ^ 2

theorem sample_eq (d j) : du_sample d j = score (dice d j) := by simp only [du_sample, invert_eq, score, dice]

theorem moment_le (ok : du_sampler = 1) (h0 : 0 < a) (h1 : a ≤ 0.389) (t c) (e : ∀ x, f x = (du_alpha - a) * x ^ 2 + t * x + c) :
    moment f ≤ exp (1e-10 + log (du_alpha / a) / 2 + t ^ 2 / (4 * a) + c) := by
  have pos := alpha_pos
  --> pos : 0 < du_alpha
  have small : 65026 ^ 2 * du_alpha ≤ 0.389 := by norm_num [du_alpha, du_beta]
  have inner (y) := raw_le (a := 65025 * du_alpha + a) (f := fun x => f (255 * y + x)) ok (by positivity) (by linarith) (t + 510 * (du_alpha - a) * y) (f (255 * y))
    fun x => by simp only [e, beta_eq]; /-> y x : ℝ  ⊢ (du_alpha - a) * (255 * y + x) ^ 2 + t * (255 * y + x) + c = (65026 * du_alpha - (65025 * du_alpha + a)) * x ^ 2 + (t + 510 * (du_alpha - a) * y) * x + ((du_alpha - a) * (255 * y) ^ 2 + t * (255 * y) + c) -/ ring
  --> inner : ∀ (y : ℝ), ∑ u ∈ range du_total, rexp (f (255 * y + (↑(invert u) - ↑du_centre))) ≤ ↑du_total * rexp (5e-11 + log (du_beta / (65025 * du_alpha + a)) / 2 + (t + 510 * (du_alpha - a) * y) ^ 2 / (4 * (65025 * du_alpha + a)) + f (255 * y))
  have eq (p) : (score p - du_mid : ℝ) = 255 * (invert p.1 - du_centre) + (invert p.2 - du_centre) := by push_cast [score, du_mid, du_centre]; /-> ⊢ 255 * ↑(invert p.1) + ↑(invert p.2) - 524288 = 255 * (↑(invert p.1) - 2048) + (↑(invert p.2) - 2048) -/ ring
  rw [moment, ← sum_div, sum_product]
  --> ⊢ (∑ x ∈ range du_total, ∑ y ∈ range du_total, rexp (f (↑(score (x, y)) - ↑du_mid))) / ↑du_total ^ 2 ≤ …
  refine div_le_of_le_mul₀ (by positivity) (by positivity) ?_
  --> ⊢ ∑ x ∈ range du_total, … ≤ … * ↑du_total ^ 2
  simp only [eq]
  --> ⊢ ∑ x ∈ range du_total, ∑ x_1 ∈ range du_total, rexp (f (255 * (↑(invert x) - ↑du_centre) + (↑(invert x_1) - ↑du_centre))) ≤ …
  grw [inner, ← mul_sum, raw_le (a := 65026 ^ 2 * du_alpha * (a / (65025 * du_alpha + a)))
    (f := fun y => 5e-11 + log (du_beta / (65025 * du_alpha + a)) / 2 + (t + 510 * (du_alpha - a) * y) ^ 2 / (4 * (65025 * du_alpha + a)) + f (255 * y))
    ok (by positivity) (by grw [small, div_le_one_of_le₀] <;> linarith) (255 * t * du_beta / (65025 * du_alpha + a))
    (5e-11 + log (du_beta / (65025 * du_alpha + a)) / 2 + t ^ 2 / (4 * (65025 * du_alpha + a)) + c) fun x => by simp only [e, beta_eq]; field, ← mul_assoc, ← sq, mul_comm]
  --> ⊢ rexp (5e-11 + log (du_beta / (65026 ^ 2 * du_alpha * (a / (65025 * du_alpha + a)))) / 2 + (255 * t * du_beta / (65025 * du_alpha + a)) ^ 2 / (4 * (65026 ^ 2 * du_alpha * (a / (65025 * du_alpha + a)))) + (5e-11 + log (du_beta / (65025 * du_alpha + a)) / 2 + t ^ 2 / (4 * (65025 * du_alpha + a)) + c)) * ↑du_total ^ 2 ≤ …
  refine (congrArg (exp · * _) ?_).le
  --> ⊢ 5e-11 + log (du_beta / (65026 ^ 2 * du_alpha * (a / (65025 * du_alpha + a)))) / 2 + (255 * t * du_beta / (65025 * du_alpha + a)) ^ 2 / (4 * (65026 ^ 2 * du_alpha * (a / (65025 * du_alpha + a)))) + (5e-11 + log (du_beta / (65025 * du_alpha + a)) / 2 + t ^ 2 / (4 * (65025 * du_alpha + a)) + c) = 1e-10 + log (du_alpha / a) / 2 + t ^ 2 / (4 * a) + c
  simp (disch := positivity) only [beta_eq, log_div, log_mul, log_pow]
  --> ⊢ 5e-11 + (log 65026 + log du_alpha - (↑2 * log 65026 + log du_alpha + (log a - log (65025 * du_alpha + a)))) / 2 + (255 * t * (65026 * du_alpha) / (65025 * du_alpha + a)) ^ 2 / … + (5e-11 + (log 65026 + log du_alpha - log (65025 * du_alpha + a)) / 2 + … + c) = 1e-10 + (log du_alpha - log a) / 2 + t ^ 2 / (4 * a) + c
  generalize log (_ + a) = l
  --> l : ℝ
  --> ⊢ 5e-11 + (log 65026 + log du_alpha - (↑2 * log 65026 + log du_alpha + (log a - l))) / 2 + … + (5e-11 + (log 65026 + log du_alpha - l) / 2 + … + c) = …
  field

/-- On the draws in `E`, the samples before `j` determine `X`. -/
def Known (j : ℕ) (X : Subtype E → α) : Prop := ∀ d d' : Subtype E, (∀ k < j, du_sample d k = du_sample d' k) → X d = X d'

theorem causal {F : Subtype E → ℕ → ℝ → ℝ} {b : ℕ → ℝ} (known : ∀ j, Known j (F · j)) (le : ∀ d j, moment (F d j) ≤ exp (b j))
    {N k} (hk : k ≤ N) (S : Finset (Subtype E)) (H : ∀ d ∈ S, ∀ d' ∈ S, (∀ j < k, dice d j = dice d' j) ∧ ((∀ j < N, dice d j = dice d' j) → d = d')) :
    ∑ d ∈ S, ∏ j ∈ Ico k N, exp (F d j (du_sample d j - du_mid)) / du_total ^ 2 ≤ ∏ j ∈ Ico k N, exp (b j) := by
  induction hk using Nat.decreasingInduction generalizing S with
  --> H : ∀ d ∈ S, ∀ d' ∈ S, (∀ j < N, dice (↑d) j = dice (↑d') j) ∧ ((∀ j < N, dice (↑d) j = dice (↑d') j) → d = d')
  --> ⊢ ∑ d ∈ S, ∏ j ∈ Ico N N, … ≤ ∏ j ∈ Ico N N, rexp (b j)
  | self => simpa using card_le_one.2 fun a ha b hb => (H a ha b hb).2 (H a ha b hb).1
  | of_succ k lt ih =>
    --> lt : k < N
    --> ih : ∀ (S : Finset (Subtype E)), (∀ d ∈ S, ∀ d' ∈ S, (∀ j < k + 1, dice (↑d) j = dice (↑d') j) ∧ ((∀ j < N, dice (↑d) j = dice (↑d') j) → d = d')) → ∑ d ∈ S, ∏ j ∈ Ico (k + 1) N, rexp (F d j (↑(du_sample (↑d) j) - ↑du_mid)) / ↑du_total ^ 2 ≤ ∏ j ∈ Ico (k + 1) N, rexp (b j)
    obtain rfl | ⟨e, he⟩ := S.eq_empty_or_nonempty
    --> H : ∀ d ∈ ∅, ∀ d' ∈ ∅, (∀ j < k, dice (↑d) j = dice (↑d') j) ∧ ((∀ j < N, dice (↑d) j = dice (↑d') j) → d = d')
    --> ⊢ ∑ d ∈ ∅, … ≤ ∏ j ∈ Ico k N, rexp (b j)
    · rw [sum_empty]; /-> ⊢ 0 ≤ ∏ j ∈ Ico k N, rexp (b j) -/ positivity
    --> e : Subtype E;  he : e ∈ S
    simp only [prod_eq_prod_Ico_succ_bot lt]
    --> ⊢ ∑ x ∈ S, rexp (F x k (↑(du_sample (↑x) k) - ↑du_mid)) / ↑du_total ^ 2 * ∏ j ∈ Ico (k + 1) N, rexp (F x j (↑(du_sample (↑x) j) - ↑du_mid)) / ↑du_total ^ 2 ≤ rexp (b k) * ∏ j ∈ Ico (k + 1) N, rexp (b j)
    grw [← le e k, moment, sum_mul, ← sum_fiberwise_of_maps_to (s := S) (g := (dice · k)) (t := range du_total ×ˢ range du_total) (by simp [dice, die_lt])]
    --> ⊢ ∑ j ∈ range du_total ×ˢ range du_total, ∑ i ∈ S with dice (↑i) k = j, rexp (F i k (↑(du_sample (↑i) k) - ↑du_mid)) / ↑du_total ^ 2 * ∏ j ∈ Ico (k + 1) N, rexp (F i j (↑(du_sample (↑i) j) - ↑du_mid)) / ↑du_total ^ 2 ≤ ∑ i ∈ range du_total ×ˢ range du_total, rexp (F e k (↑(score i) - ↑du_mid)) / ↑du_total ^ 2 * ∏ j ∈ Ico (k + 1) N, rexp (b j)
    gcongr with p
    --> p : ℕ × ℕ;  a✝ : p ∈ range du_total ×ˢ range du_total
    --> ⊢ ∑ i ∈ S with dice (↑i) k = p, … ≤ rexp (F e k (↑(score p) - ↑du_mid)) / ↑du_total ^ 2 * ∏ j ∈ Ico (k + 1) N, rexp (b j)
    grw [← ih {d ∈ S | dice d k = p} (by simp only [mem_filter, Nat.forall_lt_succ_right]; exact fun a p b q => (H a p.1 b q.1).imp_left (⟨·, p.2.trans q.2.symm⟩)), mul_sum]
    --> ⊢ … ≤ ∑ i ∈ S with dice (↑i) k = p, … * ∏ j ∈ Ico (k + 1) N, rexp (F i j (↑(du_sample (↑i) j) - ↑du_mid)) / ↑du_total ^ 2
    refine sum_le_sum fun d hd => ?_
    --> d : Subtype E;  hd : d ∈ {i ∈ S | dice (↑i) k = p}
    --> ⊢ rexp (F d k (↑(du_sample (↑d) k) - ↑du_mid)) / ↑du_total ^ 2 * ∏ j ∈ Ico (k + 1) N, rexp (F d j (↑(du_sample (↑d) j) - ↑du_mid)) / ↑du_total ^ 2 ≤ … * ∏ j ∈ Ico (k + 1) N, rexp (F d j (↑(du_sample (↑d) j) - ↑du_mid)) / ↑du_total ^ 2
    obtain ⟨mem, rfl⟩ := mem_filter.1 hd
    --> mem : d ∈ S;  a✝ : dice (↑d) k ∈ range du_total ×ˢ range du_total
    --> hd : d ∈ {i ∈ S | dice (↑i) k = dice (↑d) k}
    --> ⊢ … ≤ rexp (F e k (↑(score (dice (↑d) k)) - ↑du_mid)) / ↑du_total ^ 2 * …
    rw [show F d k = F e k from known k d e fun j hj => by simp only [sample_eq, (H d mem e he).1 j hj], sample_eq]

/-- The integral of `exp g` over `E` is at most 1. -/
def Fair (E : Draw → Prop) (g : Draw → ℝ) : Prop := ∃ (S : Finset (Subtype E)) (cell : Subtype E → Draw → Prop) (G : Subtype E → ℝ),
  (∀ d, E d → ∃ e ∈ S, cell e d ∧ g d ≤ G e) ∧ ∑ e ∈ S, prob (cell e) * exp (G e) ≤ 1

theorem Fair.mono {g g'} (h : Fair E g) (k : ∀ d, g' d ≤ g d) : Fair E g' :=
  have ⟨S, cell, G, a, b⟩ := h; ⟨S, cell, G, fun d hd => (a d hd).imp fun _ => .imp_right (.imp_right (k d).trans), b⟩

theorem Fair.prob_le {g} (h : Fair E g) (k : ∀ d, E d → a ≤ g d) : prob E ≤ exp (-a) := by
  obtain ⟨S, cell, G, cover, le⟩ := h
  --> S : Finset (Subtype E);  cell : Subtype E → Draw → Prop;  G : Subtype E → ℝ
  --> cover : ∀ (d : Draw), E d → ∃ e ∈ S, cell e d ∧ g d ≤ G e
  --> le : ∑ e ∈ S, prob (cell e) * rexp (G e) ≤ 1
  grw [prob_mono (Q := fun d => ∃ e ∈ {e ∈ S | a ≤ G e}, cell e d) fun d hd => (cover d hd).imp fun _ h => ⟨mem_filter.2 ⟨h.1, (k d hd).trans h.2.2⟩, h.2.1⟩,
    prob_exists, exp_neg, ← one_div, ← le, sum_filter, sum_div]
  --> ⊢ (∑ a_1 ∈ S, if a ≤ G a_1 then prob (cell a_1) else 0) ≤ ∑ i ∈ S, prob (cell i) * rexp (G i) / rexp a
  gcongr with e
  --> e : Subtype E;  a✝ : e ∈ S
  --> ⊢ (if a ≤ G e then prob (cell e) else 0) ≤ prob (cell e) * rexp (G e) / rexp a
  have := @prob_nonneg (cell e)
  --> this : 0 ≤ prob (cell e)
  split_ifs with h
  --> h : a ≤ G e  ⊢ prob (cell e) ≤ prob (cell e) * rexp (G e) / rexp a
  exacts [by grw [← h]; simp, by positivity]

theorem Fair.parts {k} {E : ℕ → Draw → Prop} {g : ℕ → Draw → ℝ} (h : ∀ n < k, Fair (E n) (g n)) :
    prob (fun d => (∀ n < k, E n (part d n)) ∧ a ≤ ∑ n ∈ range k, g n (part d n)) ≤ exp (-a) := by
  choose S cell G cover le using fun n : Fin k => h n n.2
  --> S : (n : Fin k) → Finset (Subtype (E ↑n));  cell : (n : Fin k) → Subtype (E ↑n) → Draw → Prop
  --> G : (n : Fin k) → Subtype (E ↑n) → ℝ
  --> cover : ∀ (n : Fin k) (d : Draw), E (↑n) d → ∃ e ∈ S n, cell n e d ∧ g (↑n) d ≤ G n e
  --> le : ∀ (n : Fin k), ∑ e ∈ S n, prob (cell n e) * rexp (G n e) ≤ 1
  grw [prob_mono (Q := fun d => ∃ e ∈ {e ∈ Fintype.piFinset S | a ≤ ∑ n, G n (e n)}, ∀ n ∈ range k, ∀ h, cell ⟨n, h⟩ (e _) (part d n)) fun d hd => ?_,
    prob_exists, exp_neg, ← one_div, ← prod_le_one (s := univ) (fun _ _ => sum_nonneg fun _ _ => mul_nonneg prob_nonneg (exp_nonneg _)) fun n _ => le n,
    prod_univ_sum, sum_filter, sum_div]
  --> ⊢ (∑ a_1 ∈ Fintype.piFinset S, if a ≤ ∑ n, G n (a_1 n) then prob fun d => ∀ n ∈ range k, ∀ (h : n < k), cell ⟨n, h⟩ (a_1 ⟨n, h⟩) (part d n) else 0) ≤ ∑ i ∈ Fintype.piFinset S, (∏ i_1, prob (cell i_1 (i i_1)) * rexp (G i_1 (i i_1))) / rexp a
  · gcongr with e
    --> e : (a : Fin k) → Subtype (E ↑a);  a✝ : e ∈ Fintype.piFinset S
    --> ⊢ (if a ≤ ∑ n, G n (e n) then prob fun d => ∀ n ∈ range k, ∀ (h : n < k), cell ⟨n, h⟩ (e ⟨n, h⟩) (part d n) else 0) ≤ (∏ i, prob (cell i (e i)) * rexp (G i (e i))) / rexp a
    have : 0 ≤ ∏ n, prob (cell n (e n)) := prod_nonneg fun _ _ => prob_nonneg
    rw [prod_mul_distrib, ← exp_sum]
    --> ⊢ … ≤ (∏ x, prob (cell x (e x))) * rexp (∑ x, G x (e x)) / rexp a
    split_ifs with h
    --> h : a ≤ ∑ n, G n (e n)  ⊢ (prob …) ≤ (∏ x, prob (cell x (e x))) * rexp (∑ n, G n (e n)) / rexp a
    exacts [by grw [← h, prob_parts _ fun n d => ∀ h, cell ⟨n, h⟩ (e _) d]; simp [prod_range], by positivity]
  --> d : Draw;  hd : (∀ n < k, E n (part d n)) ∧ a ≤ ∑ n ∈ range k, g n (part d n)
  --> ⊢ ∃ e ∈ {e ∈ Fintype.piFinset S | a ≤ ∑ n, G n (e n)}, ∀ n ∈ range k, ∀ (h : n < k), cell ⟨n, h⟩ (e ⟨n, h⟩) (part d n)
  choose e mem p q using fun n => cover n _ (hd.1 n n.2)
  --> e : (n : Fin k) → Subtype (E ↑n);  mem : ∀ (n : Fin k), e n ∈ S n
  --> p : ∀ (n : Fin k), cell n (e n) (part d ↑n);  q : ∀ (n : Fin k), g (↑n) (part d ↑n) ≤ G n (e n)
  exact ⟨e, mem_filter.2 ⟨Fintype.mem_piFinset.2 mem, by grw [hd.2, sum_range, q]⟩, fun n _ h => p ⟨n, h⟩⟩

theorem exists_model (inj : idx.Injective) (E : Draw → Prop) (f : Draw → ℕ) : ∃ (S : Finset (Subtype E)) (w : ℝ), 0 ≤ w ∧
    (∀ {u m : ℝ}, ∑ d ∈ S, w * exp (-(u * f d)) ≤ exp m → 0 ≤ u → Fair E fun d => -(u * f d) - m) ∧
    ∀ {F : Subtype E → ι → ℝ → ℝ} {b : ι → ℝ}, (∀ i, Known (idx i) (F · i)) → (∀ d i, moment (F d i) ≤ exp (b i)) →
      ∑ d ∈ S, w * exp (∑ i, F d i (du_sample d (idx i) - du_mid)) ≤ exp (∑ i, b i) := by
  have h0 : 0 < du_total := by unfold du_total; /-> ⊢ 0 < 2 ^ 62 -/ positivity
  obtain ⟨N, hN⟩ := (univ.image idx).exists_nat_subset_range
  --> N : ℕ;  hN : image idx univ ⊆ range N
  let φ (d : Subtype E) (j : Fin (2 * N)) := Fin.mk _ (randint_lt d j h0)
  obtain ⟨S, least, -, one, all⟩ := {d | ∀ e, φ e = φ d → f d ≤ f e}.exists_subset_bijOn φ
  --> S : Set (Subtype E);  least : S ⊆ {d | ∀ (e : Subtype E), φ e = φ d → f ↑d ≤ f ↑e}
  --> one : Set.InjOn φ S;  all : Set.SurjOn φ S (φ '' {d | ∀ (e : Subtype E), φ e = φ d → f ↑d ≤ f ↑e})
  lift S to Finset (Subtype E) using .of_finite_image (Set.toFinite _) one
  --> S : Finset (Subtype E);  least : ↑S ⊆ {d | ∀ (e : Subtype E), φ e = φ d → f ↑d ≤ f ↑e}
  --> one : Set.InjOn φ ↑S;  all : Set.SurjOn φ (↑S) (φ '' {d | ∀ (e : Subtype E), φ e = φ d → f ↑d ≤ f ↑e})
  refine ⟨S, (1 / du_total) ^ (2 * N), by positivity, fun le _ => ?_, fun {F b} known le => ?_⟩
  --> u✝ m✝ : ℝ;  le : ∑ d ∈ S, (1 / ↑du_total) ^ (2 * N) * rexp (-(u✝ * ↑(f ↑d))) ≤ rexp m✝;  x✝ : 0 ≤ u✝
  --> ⊢ Fair E fun d => -(u✝ * ↑(f d)) - m✝
  · rename_i u m _
    --> u m : ℝ;  le : ∑ d ∈ S, (1 / ↑du_total) ^ (2 * N) * rexp (-(u * ↑(f ↑d))) ≤ rexp m;  x✝ : 0 ≤ u
    --> ⊢ Fair E fun d => -(u * ↑(f d)) - m
    refine ⟨S, fun e d => ∀ j : Fin (2 * N), randint d j du_total = randint e j du_total, fun e => -(u * f e) - m, fun d hd => ?_, ?_⟩
    --> d : Draw;  hd : E d
    --> ⊢ ∃ e ∈ S, (fun e d => ∀ (j : Fin (2 * N)), randint d (↑j) du_total = randint (↑e) (↑j) du_total) e d ∧ (fun d => -(u * ↑(f d)) - m) d ≤ (fun e => -(u * ↑(f ↑e)) - m) e
    · obtain ⟨x, hx : φ x = _, min⟩ := (measure fun x : Subtype E => f x).wf.has_min {x | φ x = φ ⟨d, hd⟩} ⟨_, rfl⟩
      --> x : Subtype E;  hx : φ x = φ ⟨d, hd⟩
      --> min : ∀ x_1 ∈ {x | φ x = φ ⟨d, hd⟩}, ¬WellFoundedRelation.rel x_1 x
      obtain ⟨e, mem, eq⟩ := all ⟨x, fun e h => not_lt.1 (min e (h.trans hx)), hx⟩
      --> e : Subtype E;  mem : e ∈ ↑S;  eq : φ e = φ ⟨d, hd⟩
      exact ⟨e, mem, fun j => congr(($eq j).1).symm, by dsimp only; /-> ⊢ -(u * ↑(f d)) - m ≤ -(u * ↑(f ↑e)) - m -/ grw [least mem _ eq.symm]⟩
    --> ⊢ ∑ e ∈ S, prob ((fun e d => ∀ (j : Fin (2 * N)), randint d (↑j) du_total = randint (↑e) (↑j) du_total) e) * rexp ((fun e => -(u * ↑(f ↑e)) - m) e) ≤ 1
    grw [← div_le_one_of_le₀ le (exp_nonneg _), sum_div]
    --> ⊢ … ≤ ∑ i ∈ S, (1 / ↑du_total) ^ (2 * N) * rexp (-(u * ↑(f ↑i))) / rexp m
    simp only [exp_sub, mul_div_assoc]
    --> ⊢ ∑ x ∈ S, (prob fun d => ∀ (j : Fin (2 * N)), randint d (↑j) du_total = randint (↑x) (↑j) du_total) * (rexp (-(u * ↑(f ↑x))) / rexp m) ≤ ∑ x ∈ S, (1 / ↑du_total) ^ (2 * N) * (rexp (-(u * ↑(f ↑x))) / rexp m)
    gcongr with e
    --> e : Subtype E;  a✝ : e ∈ S
    --> ⊢ (prob fun d => ∀ (j : Fin (2 * N)), randint d (↑j) du_total = randint (↑e) (↑j) du_total) ≤ (1 / ↑du_total) ^ (2 * N)
    rw [prob_randints Fin.val_injective _ fun j u => u = randint e j du_total, ← Fin.prod_const]
    --> ⊢ (∏ i, prob fun d => randint d (↑i) du_total = randint (↑e) (↑i) du_total) ≤ ∏ _i, 1 / ↑du_total
    exact (prod_congr rfl fun j _ => law_randint _ (randint_lt _ _ h0)).le
  --> F : Subtype E → ι → ℝ → ℝ;  b : ι → ℝ;  known : ∀ (i : ι), Known (idx i) fun x => F x i
  --> le : ∀ (d : Subtype E) (i : ι), moment (F d i) ≤ rexp (b i)
  --> ⊢ ∑ d ∈ S, (1 / ↑du_total) ^ (2 * N) * rexp (∑ i, F d i (↑(du_sample (↑d) (idx i)) - ↑du_mid)) ≤ rexp (∑ i, b i)
  have := causal (F := fun d j x => ∑ i with idx i = j, F d i x) (b := fun j => ∑ i with idx i = j, b i)
    (fun j d d' e => funext fun x => sum_congr rfl fun i hi => congrFun (known i d d' ((mem_filter.1 hi).2 ▸ e)) x) (fun d j => ?_) N.zero_le S
    fun d hd d' hd' => ⟨by simp, fun e => one hd hd' (funext fun j => Fin.ext ?_)⟩
  --> this : ∑ d ∈ S, ∏ j ∈ Ico 0 N, rexp (∑ i with idx i = j, F d i (↑(du_sample (↑d) j) - ↑du_mid)) / ↑du_total ^ 2 ≤ ∏ j ∈ Ico 0 N, rexp (∑ i with idx i = j, b i)
  · have k (g : ι → ℕ → ℝ) : ∑ j ∈ range N, ∑ i with idx i = j, g i j = ∑ i, g i (idx i) := by
      simp [sum_filter, sum_comm (s := range N), fun i => mem_range.1 (@hN (idx i) (by simp))]
    simpa [prod_mul_distrib, ← exp_sum, k, pow_mul, div_eq_inv_mul] using this
  --> d : Subtype E;  j : ℕ
  --> ⊢ (moment fun x => ∑ i with idx i = j, F d i x) ≤ rexp (∑ i with idx i = j, b i)
  · obtain ⟨i, rfl⟩ | k := em (∃ i, idx i = j)
    --> i : ι  ⊢ (moment fun x => ∑ i with idx i = idx i, F d i x) ≤ rexp (∑ i with idx i = idx i, b i)
    · classical simpa [inj.eq_iff, sum_filter] using le d i
    --> k : ¬∃ i, idx i = j
    · simp [not_exists.1 k, moment, field]
  --> d : Subtype E;  hd : d ∈ S;  d' : Subtype E;  hd' : d' ∈ S;  e : ∀ j < N, dice (↑d) j = dice (↑d') j
  --> j : Fin (2 * N)  ⊢ ↑(φ d j) = ↑(φ d' j)
  · have := e (j / 2) (by omega)
    --> this : dice (↑d) (↑j / 2) = dice (↑d') (↑j / 2)
    rw [dice, dice, Prod.mk.injEq] at this
    --> this : die (↑d) (↑j / 2) 0 = die (↑d') (↑j / 2) 0 ∧ die (↑d) (↑j / 2) 1 = die (↑d') (↑j / 2) 1
    have a := die_inj this.1; have b := die_inj this.2
    --> le : ∀ (d : Subtype E) (i : ι), moment (F d i) ≤ rexp (b✝ i)
    --> a : (fun d j => du_part 0 (randint d j du_total)) (↑d) (2 * (↑j / 2)) = (fun d j => du_part 0 (randint d j du_total)) (↑d') (2 * (↑j / 2)) ∧ (fun d j => du_part 0 (randint d j du_total)) (↑d) (2 * (↑j / 2) + 1) = (fun d j => du_part 0 (randint d j du_total)) (↑d') (2 * (↑j / 2) + 1)
    --> b : (fun d j => du_part 1 (randint d j du_total)) (↑d) (2 * (↑j / 2)) = (fun d j => du_part 1 (randint d j du_total)) (↑d') (2 * (↑j / 2)) ∧ (fun d j => du_part 1 (randint d j du_total)) (↑d) (2 * (↑j / 2) + 1) = (fun d j => du_part 1 (randint d j du_total)) (↑d') (2 * (↑j / 2) + 1)
    simp only [du_part, if_true, one_ne_zero, if_false] at a b
    --> a : randint (↑d) (2 * (↑j / 2)) du_total % 2 ^ 31 = randint (↑d') (2 * (↑j / 2)) du_total % 2 ^ 31 ∧ randint (↑d) (2 * (↑j / 2) + 1) du_total % 2 ^ 31 = randint (↑d') (2 * (↑j / 2) + 1) du_total % 2 ^ 31
    --> b : randint (↑d) (2 * (↑j / 2)) du_total / 2 ^ 31 = randint (↑d') (2 * (↑j / 2)) du_total / 2 ^ 31 ∧ randint (↑d) (2 * (↑j / 2) + 1) du_total / 2 ^ 31 = randint (↑d') (2 * (↑j / 2) + 1) du_total / 2 ^ 31
    replace := And.intro (Nat.ext_div_mod b.1 a.1) (Nat.ext_div_mod b.2 a.2)
    --> this : randint (↑d) (2 * (↑j / 2)) du_total = randint (↑d') (2 * (↑j / 2)) du_total ∧ randint (↑d) (2 * (↑j / 2) + 1) du_total = randint (↑d') (2 * (↑j / 2) + 1) du_total
    obtain ⟨r, k | k⟩ := j.1.even_or_odd' <;> simp [k, Nat.mul_add_div] at this <;> simp only [φ, k, this]

theorem tangent (a b : ℝ) : exp a * (b - a + 1) ≤ exp b := by grw [add_one_le_exp, ← exp_add, add_sub_cancel]

theorem holder {S : Finset α} {l f : α → ℝ} {A B u} (hw : 0 ≤ w) (hc : 0 < c) (a : ∑ d ∈ S, w * exp (-l d - A - u * f d) ≤ exp C) (b : ∑ d ∈ S, w * exp (c * l d) ≤ exp B) :
    ∑ d ∈ S, w * exp (-(c / (1 + c) * u * f d)) ≤ exp ((c * (A + C) + B) / (1 + c)) := by
  have k := div_mul_cancel₀ c (b := 1 + c) (by positivity)
  --> k : c / (1 + c) * (1 + c) = c
  generalize c / _ = t at *
  --> t : ℝ;  k : t * (1 + c) = c
  --> ⊢ ∑ d ∈ S, w * rexp (-(t * u * f d)) ≤ rexp ((c * (A + C) + B) / (1 + c))
  generalize e : _ / (1 + c) = m
  --> m : ℝ;  e : (c * (A + C) + B) / (1 + c) = m  ⊢ ∑ d ∈ S, w * rexp (-(t * u * f d)) ≤ rexp m
  have pos : 0 < 1 + c := by positivity
  refine le_of_mul_le_mul_right ?_ pos
  --> ⊢ (∑ d ∈ S, w * rexp (-(t * u * f d))) * (1 + c) ≤ rexp m * (1 + c)
  trans c * exp (m - C) * exp C + exp (m - B) * exp B
  swap; simp only [mul_assoc, ← exp_add, sub_add_cancel]; /-> ⊢ c * rexp m + rexp m ≤ rexp m * (1 + c) -/ linarith
  --> ⊢ (∑ d ∈ S, w * rexp (-(t * u * f d))) * (1 + c) ≤ c * rexp (m - C) * rexp C + rexp (m - B) * rexp B
  grw [← a, ← b, mul_sum, mul_sum, sum_mul, ← sum_add_distrib]
  --> ⊢ ∑ i ∈ S, w * rexp (-(t * u * f i)) * (1 + c) ≤ ∑ x ∈ S, (c * rexp (m - C) * (w * rexp (-l x - A - u * f x)) + rexp (m - B) * (w * rexp (c * l x)))
  gcongr with d
  --> d : α;  a✝ : d ∈ S
  --> ⊢ w * rexp (-(t * u * f d)) * (1 + c) ≤ c * rexp (m - C) * (w * rexp (-l d - A - u * f d)) + rexp (m - B) * (w * rexp (c * l d))
  grw [mul_left_comm _ w, mul_left_comm _ w, ← mul_add, mul_assoc, mul_assoc c, ← exp_add, ← exp_add, ← tangent (-(t * u * f d)) (_ + _), ← tangent (-(t * u * f d)) (_ + _)]
  --> ⊢ w * (rexp (-(t * u * f d)) * (1 + c)) ≤ w * (c * (rexp (-(t * u * f d)) * (m - C + (-l d - A - u * f d) - -(t * u * f d) + 1)) + rexp (-(t * u * f d)) * (m - B + c * l d - -(t * u * f d) + 1))
  gcongr w * ?_
  --> ⊢ rexp (-(t * u * f d)) * (1 + c) ≤ … + …
  linear_combination exp (-(t * u * f d)) * ((div_eq_iff pos.ne').1 e - u * f d * k)

theorem laplace [DecidableEq ι] {O : Matrix ι ι ℝ} (hO : Oᵀ * O = 1) {S : Finset α} {W : α → ℝ} {X : α → ι → ℝ} {v : ι → ℝ} (ha : 0 < a) (h0 : ∀ i, 0 < v i) (h1 : ∀ i, v i ≤ a)
    (H : ∀ t : ι → ℝ, ∑ n ∈ S, W n * exp (∑ i, (-a * X n i ^ 2 + t i * X n i)) ≤ C * (∏ _ : ι, √(π / a)) * exp (∑ i, t i ^ 2 / (4 * a))) :
    ∑ n ∈ S, W n * exp (-∑ i, v i * (O *ᵥ X n) i ^ 2) ≤ C * ∏ i, √(π / v i) := by
  obtain ⟨r, hr⟩ : ∃ r : ι → ℝ, ∀ y : ι → ℝ, ∑ i, (r i * y i) ^ 2 / (4 * a) = a * ∑ i, y i ^ 2 - ∑ i, v i * y i ^ 2 := by
    refine ⟨fun i => √(4 * a * (a - v i)), fun y => ?_⟩
    --> y : ι → ℝ
    --> ⊢ ∑ i, ((fun i => √(4 * a * (a - v i))) i * y i) ^ 2 / (4 * a) = a * ∑ i, y i ^ 2 - ∑ i, v i * y i ^ 2
    rw [mul_sum, ← sum_sub_distrib]
    --> ⊢ ∑ i, ((fun i => √(4 * a * (a - v i))) i * y i) ^ 2 / (4 * a) = ∑ x, (a * y x ^ 2 - v x * y x ^ 2)
    refine sum_congr rfl fun i _ => ?_
    --> i : ι;  x✝ : i ∈ univ
    --> ⊢ ((fun i => √(4 * a * (a - v i))) i * y i) ^ 2 / (4 * a) = a * y i ^ 2 - v i * y i ^ 2
    rw [mul_pow, sq_sqrt (by nlinarith [h1 i])]; /-> ⊢ 4 * a * (a - v i) * y i ^ 2 / (4 * a) = a * y i ^ 2 - v i * y i ^ 2 -/ field
  have int (n) := (integrable_bells (fun _ => ha) fun i => r i * (O *ᵥ X n) i).const_mul (W n * exp (-a * ∑ i, X n i ^ 2))
  --> int : ∀ (n : α), Integrable (fun x => W n * rexp (-a * ∑ i, X n i ^ 2) * rexp (∑ i, (-a * x i ^ 2 + r i * (O *ᵥ X n) i * x i))) volume
  have := integral_mono (integrable_finsetSum S fun n _ => int n) ((integrable_bells h0 0).const_mul (C * ∏ i : ι, √(π / a))) fun g => by
    --> g : ι → ℝ
    --> ⊢ ∑ i ∈ S, W i * rexp (-a * ∑ i_1, X i i_1 ^ 2) * rexp (∑ i_1, (-a * g i_1 ^ 2 + r i_1 * (O *ᵥ X i) i_1 * g i_1)) ≤ (C * ∏ i, √(π / a)) * rexp (∑ i, (-v i * g i ^ 2 + 0 i * g i))
    have := mul_le_mul_of_nonneg_right (H (Oᵀ *ᵥ (r * g))) (exp_nonneg (-a * ∑ i, g i ^ 2))
    --> this : (∑ n ∈ S, W n * rexp (∑ i, (-a * X n i ^ 2 + (Oᵀ *ᵥ (r * g)) i * X n i))) * rexp (-a * ∑ i, g i ^ 2) ≤ (C * ∏ x, √(π / a)) * rexp (∑ i, (Oᵀ *ᵥ (r * g)) i ^ 2 / (4 * a)) * rexp (-a * ∑ i, g i ^ 2)
    rw [sum_mul, ← sum_div, sum_sq_rot (O := Oᵀ) (mul_eq_one_comm.1 hO), sum_div] at this
    --> this : ∑ i ∈ S, W i * rexp (∑ i_1, (-a * X i i_1 ^ 2 + (Oᵀ *ᵥ (r * g)) i_1 * X i i_1)) * rexp (-a * ∑ i, g i ^ 2) ≤ (C * ∏ x, √(π / a)) * rexp (∑ i, (r * g) i ^ 2 / (4 * a)) * rexp (-a * ∑ i, g i ^ 2)
    refine le_trans (sum_le_sum fun n _ => le_of_eq ?_) (this.trans_eq ?_)
    --> n : α;  x✝ : n ∈ S
    --> ⊢ W n * rexp (-a * ∑ i, X n i ^ 2) * rexp (∑ i, (-a * g i ^ 2 + r i * (O *ᵥ X n) i * g i)) = W n * rexp (∑ i, (-a * X n i ^ 2 + (Oᵀ *ᵥ (r * g)) i * X n i)) * rexp (-a * ∑ i, g i ^ 2)
    · have e : ∑ i, (Oᵀ *ᵥ (r * g)) i * X n i = ∑ i, r i * (O *ᵥ X n) i * g i := by
        simp only [mul_right_comm _ _ (g _), mulVec_transpose]; /-> ⊢ ∑ x, ((r * g) ᵥ* O) x * X n x = ∑ x, r x * g x * (O *ᵥ X n) x -/ exact (dotProduct_mulVec (r * g) ..).symm
      simp only [sum_add_distrib, e, ← mul_sum, exp_add]; /-> ⊢ W n * rexp (-a * ∑ i, X n i ^ 2) * (rexp (-a * ∑ i, g i ^ 2) * rexp (∑ x, r x * (O *ᵥ X n) x * g x)) = W n * (rexp (-a * ∑ i, X n i ^ 2) * rexp (∑ x, r x * (O *ᵥ X n) x * g x)) * rexp (-a * ∑ i, g i ^ 2) -/ ring
    --> ⊢ (C * ∏ x, √(π / a)) * rexp (∑ i, (r * g) i ^ 2 / (4 * a)) * rexp (-a * ∑ i, g i ^ 2) = …
    · simp [hr, mul_assoc, ← exp_add]; left; left; /-> ⊢ a * ∑ i, g i ^ 2 - ∑ i, v i * g i ^ 2 + -(a * ∑ i, g i ^ 2) = -∑ x, v x * g x ^ 2 -/ ring
  --> this : ∫ (x : ι → ℝ), ∑ i ∈ S, W i * rexp (-a * ∑ i_1, X i i_1 ^ 2) * rexp (∑ i_1, (-a * x i_1 ^ 2 + r i_1 * (O *ᵥ X i) i_1 * x i_1)) ≤ ∫ (x : ι → ℝ), (C * ∏ i, √(π / a)) * rexp (∑ i, (-v i * x i ^ 2 + 0 i * x i))
  simp only [integral_finsetSum _ fun n _ => int n, integral_const_mul, integral_bells h0, integral_bells fun _ : ι => ha, hr, sum_sq_rot hO] at this
  --> this : ∑ x ∈ S, W x * rexp (-a * ∑ i, X x i ^ 2) * ((∏ i, √(π / a)) * rexp (a * ∑ i, X x i ^ 2 - ∑ i, v i * (O *ᵥ X x) i ^ 2)) ≤ (C * ∏ i, √(π / a)) * ((∏ i, √(π / v i)) * rexp (∑ i, 0 i ^ 2 / (4 * v i)))
  refine le_of_mul_le_mul_right ?_ (show 0 < ∏ i : ι, √(π / a) by positivity)
  --> ⊢ (∑ n ∈ S, W n * rexp (-∑ i, v i * (O *ᵥ X n) i ^ 2)) * ∏ i, √(π / a) ≤ (C * ∏ i, √(π / v i)) * ∏ i, √(π / a)
  rw [sum_mul]
  --> ⊢ ∑ i ∈ S, W i * rexp (-∑ i_1, v i_1 * (O *ᵥ X i) i_1 ^ 2) * ∏ i, √(π / a) ≤ …
  refine le_trans (sum_le_sum fun n _ => le_of_eq ?_) (this.trans_eq ?_)
  --> n : α;  x✝ : n ∈ S
  --> ⊢ W n * rexp (-∑ i, v i * (O *ᵥ X n) i ^ 2) * ∏ i, √(π / a) = W n * rexp (-a * ∑ i, X n i ^ 2) * ((∏ i, √(π / a)) * rexp (a * ∑ i, X n i ^ 2 - ∑ i, v i * (O *ᵥ X n) i ^ 2))
  · simp only [neg_mul, exp_sub, exp_neg]; /-> ⊢ W n * (rexp (∑ i, v i * (O *ᵥ X n) i ^ 2))⁻¹ * ∏ i, √(π / a) = W n * (rexp (a * ∑ i, X n i ^ 2))⁻¹ * ((∏ i, √(π / a)) * (rexp (a * ∑ i, X n i ^ 2) / rexp (∑ i, v i * (O *ᵥ X n) i ^ 2))) -/ field
  --> ⊢ (C * ∏ i, √(π / a)) * ((∏ i, √(π / v i)) * rexp (∑ i, 0 i ^ 2 / (4 * v i))) = …
  · simp; /-> ⊢ C * √(π / a) ^ Fintype.card ι * ∏ i, √(π / v i) = (C * ∏ i, √(π / v i)) * √(π / a) ^ Fintype.card ι -/ ring

end
end Duo
end

section -- Duo.Kron
/-! Kronecker products in fixed point, and the square root of the metric. -/
namespace Duo
open Finset Matrix Numerics Spin
fast_order
set_option maxHeartbeats 200000
noncomputable section

variable {n u f a c i : ℕ} {C : en_Cert}

abbrev Cube (n : ℕ) := Fin (sp_dim n 0) × Fin (sp_dim n 1) × Fin (sp_dim n 2) ⊕ State n

def triple (n u e a b c : ℕ) : ℝ := du_matrix n u 0 (sp_digit n e 0) a * du_matrix n u 1 (sp_digit n e 1) b * du_matrix n u 2 (sp_digit n e 2) c
def root (n : ℕ) : Matrix (State n) (Cube n) ℝ := fromCols (.of fun e p => triple n 0 e p.1 p.2.1 p.2.2) (du_gam n 0 • 1)
def metric (n u : ℕ) := if u = 1 then (model n).Gam else (model n).K
def spot : Cube n → ℕ := Sum.elim (fun p => p.1 + 32 * (p.2.2 + 32 * p.2.1)) (· + 4096)

theorem metrics (spin : Spin.Facts) (num : KronNum.Facts) (sh : Shape n) (hn : n < 5) :
    (model n).K.IsSymm ∧ (model n).Gam.PosSemidef ∧ (root n * (root n)ᵀ - (model n).Gam).PosSemidef := by
  let on (f) (A : ℕ → ℕ → ℝ) := of fun e e' : State n => A (sp_digit n e f) (sp_digit n e' f)
  have lift {f A} (hf : f < 3) (p : psd (sp_dim n f) A) (s : ∀ e e', on f A e' e = on f A e e') : (on f A).PosSemidef := by
    refine .of_dotProduct_mulVec_nonneg (Matrix.ext s) fun x => ?_
    --> x : State n → ℝ  ⊢ 0 ≤ star x ⬝ᵥ on f A *ᵥ x
    rw [dotProduct_mulVec]
    --> ⊢ 0 ≤ star x ᵥ* on f A ⬝ᵥ x
    simpa [dotProduct, vecMul, mul_sum, sum_mul, mul_assoc, sum_comm (s := range _) (t := (univ : Finset (State n))), sh.digit_lt _ _ f hf, on]
      using p fun a => ∑ e : State n, if sp_digit n e f = a then x e else 0
  have part {f} (hf : f < 3) (j) (hj : j < 2) := have ⟨p, s⟩ := (spin.1 n hn).2 f hf j hj
    lift hf p fun a b => s _ (sh.digit_lt _ b.2 f hf) _ (sh.digit_lt _ a.2 f hf)
  --> part : ∀ {f : ℕ}, f < 3 → ∀ j < 2, (on f fun a b => sp_part n f j a b).PosSemidef
  have G {f} (hf : f < 3) : (on f fun a b => sp_real (sp_G n f a b)).PosSemidef := by
    convert ((part hf 0 two_pos).add (part hf 1 one_lt_two)).add (posSemidef_vecMulVec_self_star fun e : State n => sp_real (sp_v n f (sp_digit n e f)))
    --> ⊢ … = ((on f fun a b => sp_part n f 0 a b) + on f fun a b => sp_part n f 1 a b) + vecMulVec (fun e => sp_real (sp_v n f (sp_digit n (↑e) f))) (star fun e => sp_real (sp_v n f (sp_digit n (↑e) f)))
    ext; simp [on, sp_part, vecMulVec]; /-> i✝ j✝ : State n  ⊢ (long) -/ ring
  have D (f) (hf : f < 3) := lift hf (num.2.1 n hn f hf) fun a b => congrArg₂ (· - ·) (sum_congr rfl fun _ _ => mul_comm ..) ((G hf).1.apply a b)
  --> D : ∀ f < 3, (on f fun a b => ∑ j ∈ range (sp_dim n f), du_root n f a j * du_root n f b j - sp_real (sp_G n f a b)).PosSemidef
  have mul {A B A' B' : Matrix (State n) (State n) ℝ} (p : B.PosSemidef ∧ (A - B).PosSemidef) (q : B'.PosSemidef ∧ (A' - B').PosSemidef) :
      (B ⊙ B').PosSemidef ∧ (A ⊙ A' - B ⊙ B').PosSemidef :=
    ⟨p.1.hadamard q.1, (congrArg PosSemidef (by ext; simp; ring)).mp ((p.2.hadamard (q.2.add q.1)).add (p.1.hadamard q.2))⟩
  replace D (f hf) : _ ∧ (on f (fun a b => ∑ j ∈ range _, du_root n f a j * du_root n f b j) - on f fun a b => sp_real (sp_G n f a b)).PosSemidef := ⟨G hf, D f hf⟩
  --> D : ∀ f < 3, (on f fun a b => sp_real (sp_G n f a b)).PosSemidef ∧ ((on f fun a b => …) - on f fun a b => sp_real (sp_G n f a b)).PosSemidef
  obtain ⟨p, q⟩ := mul (mul (D 0 (by simp)) (D 1 (by simp))) (D 2 (by simp))
  --> p : (((on 0 fun a b => sp_real (sp_G n 0 a b)) ⊙ on 1 fun a b => sp_real (sp_G n 1 a b)) ⊙ on 2 fun a b => sp_real (sp_G n 2 a b)).PosSemidef
  --> q : ((((on 0 fun a b => ∑ j ∈ range (sp_dim n 0), du_root n 0 a j * du_root n 0 b j) ⊙ on 1 fun a b => ∑ j ∈ range (sp_dim n 1), du_root n 1 a j * du_root n 1 b j) ⊙ on 2 fun a b => ∑ j ∈ range (sp_dim n 2), du_root n 2 a j * du_root n 2 b j) - ((on 0 fun a b => sp_real (sp_G n 0 a b)) ⊙ on 1 fun a b => sp_real (sp_G n 1 a b)) ⊙ on 2 fun a b => sp_real (sp_G n 2 a b)).PosSemidef
  have e (M) : kron n M = on 0 (M 0) ⊙ on 1 (M 1) ⊙ on 2 (M 2) := by ext; /-> i✝ j✝ : Fin (en_states n)  ⊢ kron n M i✝ j✝ = (on 0 (M 0) ⊙ on 1 (M 1) ⊙ on 2 (M 2)) i✝ j✝ -/ simp [kron, on, prod_range_succ]
  refine ⟨.ext fun a b => ?_, ?_⟩
  --> a b : Fin (en_states n)  ⊢ (model n).K b a = (model n).K a b
  · simp only [model, kron, of_apply]
    --> ⊢ ∏ x ∈ range 3, sp_real (sp_K n x (sp_digit n (↑b) x) (sp_digit n (↑a) x)) = ∏ x ∈ range 3, sp_real (sp_K n x (sp_digit n (↑a) x) (sp_digit n (↑b) x))
    refine prod_congr rfl fun f hf => ?_
    --> f : ℕ;  hf : f ∈ range 3
    --> ⊢ sp_real (sp_K n f (sp_digit n (↑b) f) (sp_digit n (↑a) f)) = sp_real (sp_K n f (sp_digit n (↑a) f) (sp_digit n (↑b) f))
    have k (j hj) := (part (mem_range.1 hf) j hj).1.apply a b
    --> k : ∀ j < 2, star (on f (fun a b => sp_part n f j a b) b a) = on f (fun a b => sp_part n f j a b) a b
    simp only [on, sp_part, star_trivial, of_apply] at k
    linear_combination k 0 two_pos - k 1 one_lt_two
  --> ⊢ (model n).Gam.PosSemidef ∧ (root n * (root n)ᵀ - (model n).Gam).PosSemidef
  simp only [model, e, root, transpose_fromCols, fromCols_mul_fromRows]
  refine ⟨p.add (.smul .one (by positivity)), ?_⟩
  --> ⊢ ((of fun e p => triple n 0 ↑e ↑p.1 ↑p.2.1 ↑p.2.2) * (of fun e p => triple n 0 ↑e ↑p.1 ↑p.2.1 ↑p.2.2)ᵀ + du_gam n 0 • 1 * (du_gam n 0 • 1)ᵀ - ((((on 0 fun a b => sp_real (sp_G n 0 a b)) ⊙ on 1 fun a b => sp_real (sp_G n 1 a b)) ⊙ on 2 fun a b => sp_real (sp_G n 2 a b)) + (4 ^ sp_gam n)⁻¹ • 1)).PosSemidef
  rw [← add_sub_add_right_eq_sub _ _ ((4 ^ sp_gam n : ℝ)⁻¹ • 1)] at q
  --> q : (… + (4 ^ sp_gam n)⁻¹ • 1 - ((… ⊙ …) + (4 ^ sp_gam n)⁻¹ • 1)).PosSemidef
  refine (congrArg₂ (fun A B => PosSemidef (A + B - _)) ?_ ?_).mpr q
  --> ⊢ … = ((on 0 fun a b => ∑ j ∈ range (sp_dim n 0), du_root n 0 a j * du_root n 0 b j) ⊙ on 1 fun a b => ∑ j ∈ range (sp_dim n 1), du_root n 1 a j * du_root n 1 b j) ⊙ on 2 fun a b => ∑ j ∈ range (sp_dim n 2), du_root n 2 a j * du_root n 2 b j
  · ext
    --> i✝ j✝ : State n  ⊢ (… * …) i✝ j✝ = (… ⊙ …) i✝ j✝
    simp only [hadamard_apply, on, of_apply, sum_range]
    --> ⊢ … = ((∑ i, du_root n 0 (sp_digit n (↑i✝) 0) ↑i * du_root n 0 (sp_digit n (↑j✝) 0) ↑i) * ∑ i, du_root n 1 (sp_digit n (↑i✝) 1) ↑i * du_root n 1 (sp_digit n (↑j✝) 1) ↑i) * ∑ i, du_root n 2 (sp_digit n (↑i✝) 2) ↑i * du_root n 2 (sp_digit n (↑j✝) 2) ↑i
    rw [mul_assoc, sum_mul_sum, ← sum_product', sum_mul_sum, ← sum_product']
    --> ⊢ … = ∑ x ∈ univ ×ˢ univ ×ˢ univ, du_root n 0 (sp_digit n (↑i✝) 0) ↑x.1 * du_root n 0 (sp_digit n (↑j✝) 0) ↑x.1 * (du_root n 1 (sp_digit n (↑i✝) 1) ↑x.2.1 * du_root n 1 (sp_digit n (↑j✝) 1) ↑x.2.1 * (du_root n 2 (sp_digit n (↑i✝) 2) ↑x.2.2 * du_root n 2 (sp_digit n (↑j✝) 2) ↑x.2.2))
    exact sum_congr rfl fun _ _ => by simp [triple, du_matrix]; /-> x✝¹ : Fin (sp_dim n 0) × Fin (sp_dim n 1) × Fin (sp_dim n 2);  x✝ : x✝¹ ∈ univ ×ˢ univ ×ˢ univ  ⊢ (long) -/ ring
  --> ⊢ du_gam n 0 • 1 * (du_gam n 0 • 1)ᵀ = (4 ^ sp_gam n)⁻¹ • 1
  · simp [du_gam, smul_smul, ← inv_pow, ← mul_pow]; /-> ⊢ (0.5 * 0.5) ^ sp_gam n • 1 = 4⁻¹ ^ sp_gam n • 1 -/ norm_num

theorem find_le (u a b) : du_find u a b ≤ a + 2 * b := by fun_induction du_find <;> grind

theorem loud_le (d s o) : du_loud d s c i o ≤ du_max := by
  have this (j s u) : du_invert d j s u ≤ 0 + 2 * du_centre := by
    unfold du_invert; extract_lets _ n; clear_value n; split; /-> n : ℕ;  h✝ : du_cum n ≤ t✝ * 2 ^ 31 ∧ (t✝ + 1) * 2 ^ 31 ≤ du_cum (n + 1) ∧ n < 2 * du_centre  ⊢ n ≤ 0 + 2 * du_centre -/ exacts [by omega, (du_slow_def ..).trans_le (find_le ..)]
  grw [du_loud, du_gauss, du_sample, this, this]; /-> ⊢ 1099511627776 * (255 * (0 + 2 * du_centre) + (0 + 2 * du_centre)) ≤ du_max -/ decide

theorem dec_loud (d s o) : dec (du_loud d s c i o) = (du_gauss d 0 c i (o + 4096 * s) - du_mid) / du_mid := by
  simp [dec_of_le (loud_le ..)]; simp [du_loud_def, du_gauss, du_mid]; /-> ⊢ 1099511627776 * ↑(du_sample d (du_address 0 c i (o + 4096 * s))) / 2 ^ 59 - 1 = (↑(du_sample d (du_address 0 c i (o + 4096 * s))) - 524288) / 524288 -/ ring

theorem dot_le (p X K) : du_dot p X K ≤ du_max := by rw [du_dot]; /-> ⊢ min (du_one + 144115188075855872 * K + 8 * ∑ t ∈ range K, du_coef (p + t) % du_lane * (X t / du_lane) + (∑ t ∈ range K, du_coef (p + t) % du_lane * (X t % du_lane)) / 536870912 - ((∑ t ∈ range K, X t) / 4 + 1073741824 * ∑ t ∈ range K, du_coef (p + t) % du_lane)) du_max ≤ du_max -/ exact min_le_right ..
theorem short_le (p a b c) : du_short p a b c ≤ du_max := (du_short_def ..).trans_le (dot_le ..)

theorem halves (X p q) : du_line (du_grid n).long X p q =
    min (du_dot p (fun t => X (q + 64 * t)) du_Q + du_dot (p + du_Q) (fun t => X (q + 64 * (du_Q + t))) du_Q - du_one) du_max := by
  have k {p X Y} (e : ∀ t ∈ range du_Q, X t = Y t) : du_dot p X du_Q = du_dot p Y du_Q := by simp +contextual only [du_dot, e]
  simp only [du_line, du_grid, du_long, mul_add, ← add_assoc]
  refine congr(min ($(k ?_) + $(k ?_) - _) _) <;> simp [du_Q, Nat.forall_lt_succ_right, Nat.le_one_iff_eq_zero_or_eq_one]

def factor (n u f a : ℕ) (x : ℕ → ℝ) : ℝ := ∑ b ∈ range (sp_dim n f), du_matrix n u f a b / du_most n f * x b

variable (h : Fit C n) (hu : u < 3)
include h hu

theorem Fit.dot (hf : f < 3) (ha : a < sp_dim n f) {K} (hK : sp_dim n f ≤ K) : ∑ b ∈ range K, |du_entry n u f a b| ≤ 1 ∧
    (∀ b < 32, (du_coef (du_place n u f a + b) % du_lane : ℕ) = 134217728 + 536870912 * du_entry n u f a b) ∧
    ∀ {Z ε η x} {X : ℕ → ℕ}, 0 ≤ ε → (∀ b < sp_dim n f, Rep (X b) (x b) ε) → Rep Z (∑ b ∈ range K, du_entry n u f a b * dec (X b)) η →
      Rep Z (factor n u f a x) (ε + η) := by
  obtain ⟨le, e⟩ := one_ne_zero.ite_eq_left_iff.1 ((du_factors_def ..).symm.trans (h.three f hf).1) u hu a ha
  --> le : ∑ b ∈ range (sp_dim n f), |du_entry n u f a b| ≤ 1
  --> e : ∀ b < 32, ↑(du_coef (du_place n u f a + b) % du_lane) = 134217728 + 536870912 * du_entry n u f a b
  have z (b) (l : sp_dim n f ≤ b) : du_entry n u f a b = 0 := if_neg (by omega)
  refine ⟨(eventually_constant_sum (by simpa) hK).trans_le le, e, fun h0 k r => r.trans ((congrArg _ ?_).trans_le (abs_dot le (by positivity) k))⟩
  --> ε✝ η✝ : ℝ;  x✝ : ℕ → ℝ;  X✝ : ℕ → ℕ;  h0 : 0 ≤ ε✝;  k : ∀ b < sp_dim n f, Rep (X✝ b) (x✝ b) ε✝
  --> r : Rep Z✝ (∑ b ∈ range K, du_entry n u f a b * dec (X✝ b)) η✝
  --> ⊢ ∑ b ∈ range K, du_entry n u f a b * dec (X✝ b) - factor n u f a x✝ = ∑ t ∈ range (sp_dim n f), du_entry n u f a t * (dec (X✝ t) - x✝ t)
  rw [eventually_constant_sum (by simp +contextual [z]) hK, factor, ← sum_sub_distrib]
  --> ⊢ ∑ x ∈ range (sp_dim n f), (du_entry n u f a x * dec (X✝ x) - du_matrix n u f a x / du_most n f * x✝ x) = …
  exact sum_congr rfl fun _ l => by rw [du_entry, if_pos ⟨ha, mem_range.1 l⟩, mul_sub]

theorem Fit.middle (ha : a < sp_dim n 1) (X : ℕ → ℕ) {x} (hX : ∀ b, X b ≤ du_max) (k : ∀ b < sp_dim n 1, Rep (X b) (x b) 1) :
    Rep (du_short (du_place n u 1 a) (X 0) (X 1) (X 2)) (factor n u 1 a x) (1 + 1) := by
  obtain ⟨le, e, r⟩ := h.dot hu (by simp) ha h.dim.2.1
  --> le : ∑ b ∈ range 3, |du_entry n u 1 a b| ≤ 1
  --> e : ∀ b < 32, ↑(du_coef (du_place n u 1 a + b) % du_lane) = 134217728 + 536870912 * du_entry n u 1 a b
  --> r : ∀ {Z : ℕ} {ε η : ℝ} {x : ℕ → ℝ} {X : ℕ → ℕ}, 0 ≤ ε → (∀ b < sp_dim n 1, Rep (X b) (x b) ε) → Rep Z (∑ b ∈ range 3, du_entry n u 1 a b * dec (X b)) η → Rep Z (factor n u 1 a x) (ε + η)
  convert r zero_le_one k (rep_dot (fun t _ => e t (by omega)) le hX)
  --> ⊢ du_short (du_place n u 1 a) (X 0) (X 1) (X 2) = du_dot (du_place n u 1 a) X 3
  simp [du_short_def, du_dot, sum_range_succ]

attribute [local irreducible] du_dot du_line du_cell du_at du_coef du_mul

variable (hc : c < 2) (hi : i < sp_chi n)
include hc hi

theorem Fit.long (hf : f < 3) (le : sp_dim n f ≤ 2 * du_Q) (ha : a < sp_dim n f) {g kind o ε x} (hk : kind < 4 ∧ ¬kind < 2) (hg : ∀ c i o, g c i o ≤ du_max)
    (h0 : 0 ≤ ε) (ho : ∀ b < sp_dim n f, o + b < sp_dim n 1 * sp_dim n 0 * sp_dim n 2)
    (k : ∀ b < sp_dim n f, ¬du_extent n kind ≤ o + b → du_note n kind (o + b) ≠ 0 ∧ Rep (g c i (du_note n kind (o + b))) (x b) ε) :
    Rep (du_line (du_grid n).long (fun j => du_cell (du_grid n).keys kind g j) (du_place n u f a) (du_at (du_extent n 2) c i o)) (factor n u f a x) (ε + 2) := by
  obtain ⟨le, e, r⟩ := h.dot hu hf ha le
  --> le : ∑ b ∈ range (2 * du_Q), |du_entry n u f a b| ≤ 1
  --> e : ∀ b < 32, ↑(du_coef (du_place n u f a + b) % du_lane) = 134217728 + 536870912 * du_entry n u f a b
  --> r : ∀ {Z : ℕ} {ε η : ℝ} {x : ℕ → ℝ} {X : ℕ → ℕ}, 0 ≤ ε → (∀ b < sp_dim n f, Rep (X b) (x b) ε) → Rep Z (∑ b ∈ range (2 * du_Q), du_entry n u f a b * dec (X b)) η → Rep Z (factor n u f a x) (ε + η)
  have : du_Q ≤ 16 := by decide
  let X (b) := du_cell (du_grid n).keys kind g (du_at (du_extent n 2) c i o + 64 * b)
  refine r (X := X) h0 (fun b hb => ?_) ?_
  --> b : ℕ;  hb : b < sp_dim n f  ⊢ Rep (X b) (x b) ε
  · have size : du_extent n kind = du_extent n 2 := if_neg hk.2
    have small : du_extent n 2 < 65536 := by grw [du_extent, if_neg (by simp), h.dim.1, h.dim.2.1, h.dim.2.2]; /-> ⊢ 3 * (2 * du_Q) * (2 * du_Q) < 65536 -/ decide
    replace ho : _ < du_extent n 2 := ho b hb
    --> ho : o + b < du_extent n 2
    obtain ⟨ne, k⟩ := k b hb (by omega)
    --> ne : du_note n kind (o + b) ≠ 0;  k : Rep (g c i (du_note n kind (o + b))) (x b) ε
    simpa only [X, ← at_add (o := o) b (by omega), cell_at size ⟨hc, hi.trans_le (h.chi.trans (by simp)), ho, small⟩ ⟨hk.1, .inr (lt_width hi)⟩, if_neg ne] using k
  --> ⊢ Rep … (∑ b ∈ range (2 * du_Q), du_entry n u f a b * dec (X b)) 2
  have b := abs_dot le zero_le_one fun t _ => abs_dec (X t)
  --> b : |∑ t ∈ range (2 * du_Q), du_entry n u f a t * dec (X t)| ≤ 1
  simp only [two_mul, sum_range_add, halves] at le b ⊢
  --> le : ∑ x ∈ range du_Q, |du_entry n u f a x| + ∑ x ∈ range du_Q, |du_entry n u f a (du_Q + x)| ≤ 1
  --> b : |∑ x ∈ range du_Q, du_entry n u f a x * dec (X x) + ∑ x ∈ range du_Q, du_entry n u f a (du_Q + x) * dec (X (du_Q + x))| ≤ 1
  --> ⊢ Rep (min (du_dot (du_place n u f a) (fun t => du_cell (du_grid n).keys kind g (du_at (du_extent n 2) c i o + 64 * t)) du_Q + du_dot (du_place n u f a + du_Q) (fun t => du_cell (du_grid n).keys kind g (du_at (du_extent n 2) c i o + 64 * (du_Q + t))) du_Q - du_one) du_max) (∑ x ∈ range du_Q, du_entry n u f a x * dec (X x) + ∑ x ∈ range du_Q, du_entry n u f a (du_Q + x) * dec (X (du_Q + x))) 2
  exact .min (.add (rep_dot (fun t _ => e t (by omega)) (le_of_add_le_of_nonneg_left le (by positivity)) fun _ => cell_le hg ..)
    (rep_dot (fun t _ => add_assoc _ _ t ▸ e _ (by omega)) (le_of_add_le_of_nonneg_right le (by positivity)) fun _ => cell_le hg ..)
    (dot_le ..) (dot_le ..) b)

theorem Fit.kron {first extra y} (x : ℕ → ℕ → ℕ → ℝ) (e : State n) (le : ∀ c i w p, first c i w p ≤ du_max) (hy : Rep (extra c i e.1) y 1)
    (hx : ∀ a < sp_dim n 0, ∀ z < sp_dim n 2, a * sp_dim n 2 + z < 1024 → Rep (first c i (du_codes n (a * sp_dim n 2 + z) * 1024 + (a * sp_dim n 2 + z))
      (du_place n u 1 (sp_digit n e 1))) (factor n u 1 (sp_digit n e 1) (x a · z)) (1 + 1)) :
    Rep (du_kron (du_grid n) n u first extra c i e) ((∑ a ∈ range (sp_dim n 0), ∑ b ∈ range (sp_dim n 1), ∑ c ∈ range (sp_dim n 2),
      triple n u e a b c * x a b c + du_gam n u * if u = 2 then 0 else y) / du_loss n) 8 := by
  obtain ⟨f0, f1, f2⟩ : 0 < 3 ∧ 1 < 3 ∧ 2 < 3 := by decide
  have d := h.shape.digit_lt e e.2
  --> d : ∀ f < 3, sp_digit n (↑e) f < sp_dim n f
  have : sp_digit n e 0 < 32 := (d 0 f0).trans_le (h.dim.1.trans (by decide))
  have s : du_spot n e / 32 = (sp_digit n e 2 * sp_dim n 1 + sp_digit n e 1) * sp_dim n 0 ∧ du_spot n e % 32 = sp_digit n e 0 := by rw [du_spot, if_pos e.2]; /-> ⊢ (… * 32 + sp_digit n (↑e) 0) / 32 = (sp_digit n (↑e) 2 * sp_dim n 1 + sp_digit n (↑e) 1) * sp_dim n 0 ∧ ((sp_digit n (↑e) 2 * sp_dim n 1 + sp_digit n (↑e) 1) * sp_dim n 0 * 32 + sp_digit n (↑e) 0) % 32 = sp_digit n (↑e) 0 -/ omega
  simp only [du_kron, s]
  unfold du_store
  refine ((h.long hu hc hi f0 h.dim.1 (d 0 f0) (by simp) (fun _ _ _ => (halves ..).trans_le (min_le_right ..)) (ε := 1 + 1 + 2)
    (x := fun a => factor n u 2 (sp_digit n e 2) fun c => factor n u 1 (sp_digit n e 1) (x a · c))
    (by norm_num) (fun a ha => ?_) fun a ha size => ?_).avg (y := 2 * du_gam n u / du_loss n * if u = 2 then 0 else y) (η := 1 + 1 + 2) ?_).mono ?_ (by norm_num)
  --> a : ℕ;  ha : a < sp_dim n 0
  --> ⊢ (sp_digit n (↑e) 2 * sp_dim n 1 + sp_digit n (↑e) 1) * sp_dim n 0 + a < sp_dim n 1 * sp_dim n 0 * sp_dim n 2
  · linarith [pair_lt (d 2 f2) (pair_lt (d 1 f1) ha)]
  --> a : ℕ;  ha : a < sp_dim n 0
  --> size : ¬du_extent n 3 ≤ (sp_digit n (↑e) 2 * sp_dim n 1 + sp_digit n (↑e) 1) * sp_dim n 0 + a
  --> ⊢ (long)
  · have lt := pair_lt (d 1 f1) ha
    --> lt : sp_digit n (↑e) 1 * sp_dim n 0 + a < sp_dim n 1 * sp_dim n 0  ⊢ (long)
    simp only [du_note, if_neg size, Nat.reduceEqDiff, if_false]
    rw [pair_div ha, if_neg fun z => by simpa [s] using sum_eq_zero_iff.1 z e (by simp), add_mul _ _ (sp_dim n 0), mul_assoc (sp_digit n e 2), add_assoc _ _ a]
    simp only [← Nat.div_div_eq_div_mul _ 2 32, pair_div, pair_mod, lt, Nat.one_lt_two, show _ < 32 from (d 2 f2).trans_le (h.dim.2.2.trans (by decide))]
    refine ⟨Nat.succ_ne_zero _, h.long hu hc hi f2 h.dim.2.2 (d 2 f2) (by simp) (fun _ _ _ => le ..) (by norm_num) (fun c => pair_lt lt) fun z hz size => ?_⟩
    --> z : ℕ;  hz : z < sp_dim n 2
    --> size : ¬du_extent n 2 ≤ (sp_digit n (↑e) 1 * sp_dim n 0 + a) * sp_dim n 2 + z
    --> ⊢ du_note n 2 ((sp_digit n (↑e) 1 * sp_dim n 0 + a) * sp_dim n 2 + z) ≠ 0 ∧ Rep (first c i (du_note n 2 ((sp_digit n (↑e) 1 * sp_dim n 0 + a) * sp_dim n 2 + z) / 8) (du_place n u 1 (du_note n 2 ((sp_digit n (↑e) 1 * sp_dim n 0 + a) * sp_dim n 2 + z) / 2 % 4))) (factor n u 1 (sp_digit n (↑e) 1) fun x_1 => x a x_1 z) (1 + 1)
    simp only [du_note, if_neg size, Nat.reduceEqDiff, if_false, if_true]
    simp only [add_mul _ a, mul_assoc _ (sp_dim n 0), add_assoc _ _ z, ← Nat.div_div_eq_div_mul _ 2 4, pair_div, pair_mod, pair_lt ha hz, Nat.one_lt_two,
      show _ < 4 from (d 1 f1).trans_le (h.dim.2.1.trans (by decide))]
    --> ⊢ ((du_codes n (a * sp_dim n 2 + z) * 1024 + (a * sp_dim n 2 + z)) * 4 + sp_digit n (↑e) 1) * 2 + 1 ≠ 0 ∧ Rep (first c i (du_codes n (a * sp_dim n 2 + z) * 1024 + (a * sp_dim n 2 + z)) (du_place n u 1 (sp_digit n (↑e) 1))) … (1 + 1)
    exact ⟨Nat.succ_ne_zero _, hx a ha z hz ((pair_lt ha hz).trans_le (by grw [h.dim.1, h.dim.2.2]; /-> ⊢ 2 * du_Q * (2 * du_Q) ≤ 1024 -/ decide))⟩
  --> ⊢ Rep (if u = 2 then du_one else du_times (du_pad n u) (extra c i ↑e)) (2 * du_gam n u / du_loss n * if u = 2 then 0 else y) (1 + 1 + 2)
  · split; /-> h✝ : u = 2  ⊢ Rep du_one (2 * du_gam n u / du_loss n * 0) (1 + 1 + 2) -/ exacts [by norm_num [Rep], by rw [du_times, du_pad]; /-> h✝ : ¬u = 2  ⊢ Rep (du_mul (du_enc (2 * du_gam n u / du_loss n)) (extra c i ↑e)) (2 * du_gam n u / du_loss n * y) (1 + 1 + 2) -/ exact hy.mul (h.three u hu).2.1]
  --> ⊢ ((factor n u 0 (sp_digit n (↑e) 0) fun a => factor n u 2 (sp_digit n (↑e) 2) fun c => factor n u 1 (sp_digit n (↑e) 1) fun x_1 => x a x_1 c) + 2 * du_gam n u / du_loss n * if u = 2 then 0 else y) / 2 = … / du_loss n
  simp only [du_loss, add_div, sum_div, mul_sum, triple, factor]
  refine congrArg₂ _ (sum_congr rfl fun a _ => sum_comm.trans (sum_congr rfl fun b _ => sum_congr rfl fun c _ => ?_)) ?_ <;> ring

attribute [local irreducible] du_kron Rep

theorem Fit.product (u0 : u ≠ 0) {y x} (k : Reads n y x) (e : State n) : Rep (du_product (du_grid n) n u y c i e)
    ((∑ e', metric n u e e' * mirror i e' fun o => dec (x c i o)) / 2 / du_loss n) 8 := by
  unfold du_product du_fetch
  --> ⊢ Rep (du_kron (du_grid n) n u (fun c i w p => du_gather y c i (w / 1024) p) (fun c i e => y c i (du_code n e)) c i ↑e) … 8
  refine (h.kron hu hc hi (fun a b z => entry n x c i (sp_index n a b z)) e (by simp [du_gather, apply_ite (· ≤ du_max), short_le]) ((k c i).2 hi e)
    fun a ha z hz small => ?_).mono (congrArg (· / _) ?_) le_rfl
  --> a : ℕ;  ha : a < sp_dim n 0;  z : ℕ;  hz : z < sp_dim n 2;  small : a * sp_dim n 2 + z < 1024
  --> ⊢ Rep (du_gather y c i ((du_codes n (a * sp_dim n 2 + z) * 1024 + (a * sp_dim n 2 + z)) / 1024) (du_place n u 1 (sp_digit n (↑e) 1))) (factor n u 1 (sp_digit n (↑e) 1) fun x_1 => entry n x c i (sp_index n a x_1 z)) (1 + 1)
  · let s := du_codes n (a * sp_dim n 2 + z)
    let part (b) := [s % 16384, s / 16384 % 16384].getD b (s / 16384 / 16384)
    have eq (b) (hb : b < sp_dim n 1) : part b = du_code n (sp_index n a b z) := by
      have lt (b) : du_code n (sp_index n a b z) < 16384 := by
        have := h.N.position (e := sp_index n a b z); have := h.slots; unfold du_code du_mult; split_ifs <;> omega
      simp only [part, s, du_codes, pair_div hz, pair_mod hz]
      --> ⊢ [(∑ x ∈ range 3, if x < sp_dim n 1 then du_code n (sp_index n a x z) * 16384 ^ x else 0) % 16384, (∑ x ∈ range 3, if x < sp_dim n 1 then du_code n (sp_index n a x z) * 16384 ^ x else 0) / 16384 % 16384].getD b ((∑ x ∈ range 3, if x < sp_dim n 1 then du_code n (sp_index n a x z) * 16384 ^ x else 0) / 16384 / 16384) = du_code n (sp_index n a b z)
      generalize 16384 = m at lt
      --> m : ℕ;  lt : ∀ (b : ℕ), du_code n (sp_index n a b z) < m
      --> ⊢ [(∑ x ∈ range 3, if x < sp_dim n 1 then du_code n (sp_index n a x z) * m ^ x else 0) % m, (∑ x ∈ range 3, if x < sp_dim n 1 then du_code n (sp_index n a x z) * m ^ x else 0) / m % m].getD b ((∑ x ∈ range 3, if x < sp_dim n 1 then du_code n (sp_index n a x z) * m ^ x else 0) / m / m) = du_code n (sp_index n a b z)
      have := h.dim.2.1
      --> this : sp_dim n 1 ≤ 3
      interval_cases sp_dim n 1 <;> interval_cases b <;>
        simp [sum_range_succ, sq, ← mul_assoc, Nat.add_mul_div_right _ _ (Nat.zero_lt_of_lt (lt 0)), Nat.div_eq_of_lt (lt _), Nat.mod_eq_of_lt (lt _)]
    simp only [du_gather, pair_div small]
    --> ⊢ Rep (if du_codes n (a * sp_dim n 2 + z) = 0 then du_one else du_short … (y c i (du_codes n (a * sp_dim n 2 + z) % 16384)) (y c i (du_codes n (a * sp_dim n 2 + z) / 16384 % 16384)) (y c i (du_codes n (a * sp_dim n 2 + z) / 16384 / 16384))) … (1 + 1)
    split_ifs with zero
    swap; /-> zero : ¬du_codes n (a * sp_dim n 2 + z) = 0  ⊢ Rep (du_short … … … …) … (1 + 1) -/ exact h.middle hu (h.shape.digit_lt e e.2 1 (by simp)) (y c i <| part ·) (fun _ => (k c i).1 _) fun b hb => eq b hb ▸ (k c i).2 hi _
    --> zero : du_codes n (a * sp_dim n 2 + z) = 0
    --> ⊢ Rep du_one (factor n u 1 (sp_digit n (↑e) 1) fun x_1 => entry n x c i (sp_index n a x_1 z)) (1 + 1)
    refine (Rep.refl _).mono (dec_one.trans (sum_eq_zero fun b hb => mul_eq_zero_of_right _ (dif_neg fun lt => ?_)).symm) (by norm_num)
    --> b : ℕ;  hb : b ∈ range (sp_dim n 1);  lt : sp_index n a b z < en_states n  ⊢ False
    have := eq b (mem_range.1 hb)
    --> this : part b = du_code n (sp_index n a b z)
    rw [show part b = 0 by rcases b with _ | _ | _ <;> simp [part, s, zero], du_code, if_pos lt, du_mult] at this
    --> this : 0 = 4 * en_position n (sp_index n a b z) + if en_position n (sp_index n a b z) / 2 < en_slots n ∧ en_state n (2 * (en_position n (sp_index n a b z) / 2) + 1) < en_states n then 2 else 1
    split at this <;> omega
  --> ⊢ (∑ a ∈ range (sp_dim n 0), ∑ b ∈ range (sp_dim n 1), ∑ c_1 ∈ range (sp_dim n 2), triple n u (↑e) a b c_1 * entry n x c i (sp_index n a b c_1) + du_gam n u * if u = 2 then 0 else entry n x c i ↑e) = …
  have z (t e) : (if e < en_states n then t * entry n x c i e else 0) = t * entry n x c i e := by simp +contextual [entry]
  have := h.shape.sum fun a b z e' => triple n u e a b z * entry n x c i e'
  --> this : ∑ e_1 ∈ range (en_states n), triple n u (↑e) (sp_digit n e_1 0) (sp_digit n e_1 1) (sp_digit n e_1 2) * entry n x c i e_1 = ∑ a ∈ range (sp_dim n 0), ∑ b ∈ range (sp_dim n 1), ∑ c_1 ∈ range (sp_dim n 2), if sp_index n a b c_1 < en_states n then triple n u (↑e) a b c_1 * entry n x c i (sp_index n a b c_1) else 0
  simp only [z] at this
  --> this : … = ∑ x_1 ∈ range (sp_dim n 0), ∑ x_2 ∈ range (sp_dim n 1), ∑ x_3 ∈ range (sp_dim n 2), triple n u (↑e) x_1 x_2 x_3 * entry n x c i (sp_index n x_1 x_2 x_3)
  rw [← this, sum_range, sum_div, metric]
  --> ⊢ (∑ i_1, triple n u (↑e) (sp_digit n (↑i_1) 0) (sp_digit n (↑i_1) 1) (sp_digit n (↑i_1) 2) * entry n x c i ↑i_1 + …) = ∑ i_1, ((if u = 1 then (model n).Gam else (model n).K) e i_1 * mirror i i_1 fun o => dec (x c i o)) / 2
  obtain k | k : u = 1 ∨ u = 2 := by omega
  all_goals simp [k, entry, model, Spin.kron, prod_range_succ, triple, du_matrix, mul_div_assoc, add_mul, add_div, ite_div, sum_add_distrib, one_apply]
  --> ⊢ du_gam n 1 = (4 ^ sp_gam n)⁻¹ ∨ (mirror i e fun o => dec (x c i o)) = 0
  left; /-> ⊢ du_gam n 1 = (4 ^ sp_gam n)⁻¹ -/ norm_num [du_gam, pow_mul, ← inv_pow]

omit hu in
theorem Fit.probe (d) (e : State n) : Rep (du_probe (du_grid n) n d c i e) ((∑ p, root n e p * (du_gauss d 0 c i (spot p) - du_mid)) / du_mid / du_loss n) 8 := by
  have k (s o) := (Rep.refl (du_loud d s c i o)).mono (dec_loud ..) zero_le_one
  --> k : ∀ (s o : ℕ), Rep (du_loud d s c i o) ((↑(du_gauss d 0 c i (o + 4096 * s)) - ↑du_mid) / ↑du_mid) 1
  unfold du_probe
  --> ⊢ Rep (du_kron (du_grid n) n 0 (fun c i w p => du_roar n d c i (w % 1024) p) (fun c i e => du_loud d 1 c i e) c i ↑e) … 8
  refine (h.kron three_pos hc hi (fun a b z => (du_gauss d 0 c i (a + 32 * (z + 32 * b)) - du_mid) / du_mid) e (fun _ _ _ _ => short_le ..) (k 1 e) fun a _ z hz small => ?_).mono
    (by simp [sum_div, root, spot, sum_range, Fintype.sum_prod_type, one_apply, mul_div_assoc, add_div]) le_rfl
  --> a : ℕ;  x✝ : a < sp_dim n 0;  z : ℕ;  hz : z < sp_dim n 2;  small : a * sp_dim n 2 + z < 1024
  --> ⊢ (long)
  rw [pair_mod small]
  simpa [du_roar, pair_div hz, Nat.mod_eq_of_lt hz, mul_add, add_assoc] using
    h.middle three_pos (h.shape.digit_lt e e.2 1 (by simp)) _ (fun _ => loud_le ..) fun b _ => k 0 (a + 32 * (z + 32 * b))

end
end Duo
end

section -- Duo.Game
/-! The rounding errors of an array depend only on the random numbers of earlier arrays. -/
namespace Duo
open Chance Finset Matrix Numerics
fast_order
set_option maxHeartbeats 200000
noncomputable section

variable {n a t s l m l' m' : ℕ} {d d' : Draw} {E : Draw → Prop} {C : en_Cert} {α : Type} {P Q : Subtype E → Noise n → Prop}

def drawn (d : Draw) : Noise n := fun s c i o => du_gauss d s c i o - du_mid
def Agree (s : ℕ) (d d' : Draw) : Prop := ∀ r < s, du_gauss d r = du_gauss d' r

/-- On the draws in `E`, the stages before `s` determine `X`. -/
def Past (s : ℕ) (X : Subtype E → α) : Prop := ∀ d d' : Subtype E, Agree s d d' → X d = X d'

theorem Past.eq {X : Subtype E → α} {d d' : Subtype E} (p : Past l X) (e : Agree s d d') (le : l ≤ s := by omega) : X d = X d' :=
  p d d' fun r h => e r (h.trans_le le)

theorem Agree.mix (e : Agree s d d') (lt : 24 * t + a < s) : du_mix n d t a = du_mix n d' t a := by ext; /-> ⊢ du_mix n d t a x✝⁴ x✝³ x✝² x✝¹ x✝ = du_mix n d' t a x✝⁴ x✝³ x✝² x✝¹ x✝ -/ rw [du_mix, du_mix, e _ lt]

theorem Agree.digits {G} (e : Agree s d d') (lt : 24 * t + a < s := by omega) : du_digits G n d t a = du_digits G n d' t a := by
  delta du_digits du_both; simp only [du_pair_def, e.mix lt]

theorem Agree.noisy {G} (e : Agree s d d') (lt : 24 * t + a < s := by omega) : du_noisy G n d t a = du_noisy G n d' t a := by
  delta du_noisy du_words; rw [e.mix lt, e.digits lt]

/-- `Some` for all the draws in `E`, with changes that depend only on earlier stages. -/
def Game (l m : ℕ) (P : Subtype E → Noise n → Prop) : Prop := ∃ ζ : Subtype E → Noise n,
  (∀ s, Past s (ζ · s) ∧ ∀ d c i o, ζ d s c i o ^ 2 ≤ if 4 ≤ s ∧ o < du_size n (s % 24) then du_slack n (s % 24) i ^ 2 else 0) ∧
  ∀ (d : Subtype E) (ξ : Noise n), (∀ s, l ≤ s ∧ s < m → ξ s = drawn d s + ζ d s) → P d ξ

theorem Game.mono (p : Game l m P) (k : ∀ d ξ, P d ξ → Q d ξ) (le : l' ≤ l ∧ m ≤ m' := by omega) : Game l' m' Q :=
  p.imp fun _ => .imp_right fun p d ξ e => k d ξ (p d ξ fun s _ => e s (by omega))

theorem Game.and (p : Game l m P) (q : Game l' m' Q) (le : l ≤ m ∧ m ≤ l' ∧ l' ≤ m' := by omega) : Game l m' fun d ξ => P d ξ ∧ Q d ξ := by
  obtain ⟨⟨ζ, a, p⟩, ζ', b, q⟩ := And.intro p q
  --> ζ : Subtype E → Noise n
  --> a : ∀ (s : ℕ), (Past s fun x => ζ x s) ∧ ∀ (d : Subtype E) (c : Fin 2) (i : Bond n) (o : Fin (2 * en_slots n + 1)), ζ d s c i o ^ 2 ≤ if 4 ≤ s ∧ ↑o < du_size n (s % 24) then du_slack n (s % 24) ↑i ^ 2 else 0
  --> p : ∀ (d : Subtype E) (ξ : Noise n), (∀ (s : ℕ), l ≤ s ∧ s < m → ξ s = drawn (↑d) s + ζ d s) → P d ξ
  --> ζ' : Subtype E → Noise n
  --> b : ∀ (s : ℕ), (Past s fun x => ζ' x s) ∧ ∀ (d : Subtype E) (c : Fin 2) (i : Bond n) (o : Fin (2 * en_slots n + 1)), ζ' d s c i o ^ 2 ≤ if 4 ≤ s ∧ ↑o < du_size n (s % 24) then du_slack n (s % 24) ↑i ^ 2 else 0
  --> q : ∀ (d : Subtype E) (ξ : Noise n), (∀ (s : ℕ), l' ≤ s ∧ s < m' → ξ s = drawn (↑d) s + ζ' d s) → Q d ξ
  refine ⟨fun d s => (if s < m then ζ else ζ') d s, fun s => ?_, fun d ξ e => ⟨p d ξ fun s h => ?_, q d ξ fun s h => ?_⟩⟩
  --> s : ℕ
  --> ⊢ (Past s fun x => (fun d s => (if s < m then ζ else ζ') d s) x s) ∧ ∀ (d : Subtype E) (c : Fin 2) (i : Bond n) (o : Fin (2 * en_slots n + 1)), (fun d s => (if s < m then ζ else ζ') d s) d s c i o ^ 2 ≤ if 4 ≤ s ∧ ↑o < du_size n (s % 24) then du_slack n (s % 24) ↑i ^ 2 else 0
  · by_cases c : s < m <;> simp only [c]; /-> c : s < m  ⊢ (Past s fun x => (if True then ζ else ζ') x s) ∧ ∀ (d : Subtype E) (c : Fin 2) (i : Bond n) (o : Fin (2 * en_slots n + 1)), (if True then ζ else ζ') d s c i o ^ 2 ≤ … -/ exacts [a s, b s]
  --> d : Subtype E;  ξ : Noise n
  --> e : ∀ (s : ℕ), l ≤ s ∧ s < m' → ξ s = drawn (↑d) s + (fun d s => (if s < m then ζ else ζ') d s) d s
  --> s : ℕ;  h : l ≤ s ∧ s < m  ⊢ ξ s = drawn (↑d) s + ζ d s
  · simpa only [if_pos h.2] using e s (by omega)
  --> d : Subtype E;  ξ : Noise n
  --> e : ∀ (s : ℕ), l ≤ s ∧ s < m' → ξ s = drawn (↑d) s + (fun d s => (if s < m then ζ else ζ') d s) d s
  --> s : ℕ;  h : l' ≤ s ∧ s < m'  ⊢ ξ s = drawn (↑d) s + ζ' d s
  · simpa only [if_neg (le.2.1.trans h.1).not_gt] using e s (by omega)

theorem Game.of (p : ∀ d : Subtype E, Some d s (s + 1) (P d)) (k : ∀ d d' : Subtype E, Agree s d d' → ∀ ξ, P d ξ → P d' (ξ + (drawn d' - drawn d))) :
    Game s (s + 1) P := by
  choose ζ le p using p
  --> ζ : Subtype E → Noise n
  --> le : ∀ (d : Subtype E) (s : ℕ) (c : Fin 2) (i : Bond n) (o : Fin (2 * en_slots n + 1)), ζ d s c i o ^ 2 ≤ if 4 ≤ s ∧ ↑o < du_size n (s % 24) then du_slack n (s % 24) ↑i ^ 2 else 0
  --> p : ∀ (d : Subtype E) (ξ : Noise n), (∀ (s_1 : ℕ), s ≤ s_1 ∧ s_1 < s + 1 → ∀ (c : Fin 2) (i : Bond n) (o : Fin (2 * en_slots n + 1)), ξ s_1 c i o = ↑(du_gauss (↑d) s_1 ↑c ↑i ↑o) - ↑du_mid + ζ d s_1 c i o) → P d ξ
  obtain ⟨r, same, past⟩ : ∃ r : Subtype E → Subtype E, (∀ d, Agree s (r d) d) ∧ Past s r :=
    let S := Setoid.ker fun (d : Subtype E) (r : Fin s) => du_gauss d r
    ⟨fun d => (Quotient.mk S d).out, fun d r h => congrFun (Quotient.mk_out (s := S) d) ⟨r, h⟩, fun _ _ e => congrArg _ (Quotient.sound (funext fun r => e r r.2))⟩
  refine ⟨fun d u => if s = u then ζ (r d) u else 0, fun u => ⟨fun _ _ e => ite_congr rfl (fun _ => by rw [past.eq e]) fun _ => rfl, fun d c i o => ?_⟩, fun d ξ e => ?_⟩
  --> u : ℕ;  d : Subtype E;  c : Fin 2;  i : Bond n;  o : Fin (2 * en_slots n + 1)
  --> ⊢ (fun d u => if s = u then ζ (r d) u else 0) d u c i o ^ 2 ≤ if 4 ≤ u ∧ ↑o < du_size n (u % 24) then du_slack n (u % 24) ↑i ^ 2 else 0
  · by_cases e : s = u <;> simp only [e, if_true, if_false]
    --> e : s = u
    --> ⊢ ζ (r d) u c i o ^ 2 ≤ if 4 ≤ u ∧ ↑o < du_size n (u % 24) then du_slack n (u % 24) ↑i ^ 2 else 0
    exacts [le .., by rw [sq]; /-> e : ¬s = u  ⊢ 0 c i o * 0 c i o ≤ if 4 ≤ u ∧ ↑o < du_size n (u % 24) then du_slack n (u % 24) ↑i ^ 2 else 0 -/ exact (zero_mul _).trans_le (by positivity)]
  --> d : Subtype E;  ξ : Noise n
  --> e : ∀ (s_1 : ℕ), s ≤ s_1 ∧ s_1 < s + 1 → ξ s_1 = drawn (↑d) s_1 + (fun d u => if s = u then ζ (r d) u else 0) d s_1
  --> ⊢ P d ξ
  rw [← sub_add_cancel ξ (drawn d - drawn (r d))]
  --> ⊢ P d (ξ - (drawn ↑d - drawn ↑(r d)) + (drawn ↑d - drawn ↑(r d)))
  refine k _ _ (same d) _ (p _ _ fun u h c i o => ?_)
  --> u : ℕ;  h : s ≤ u ∧ u < s + 1;  c : Fin 2;  i : Bond n;  o : Fin (2 * en_slots n + 1)
  --> ⊢ (ξ - (drawn ↑d - drawn ↑(r d))) u c i o = ↑(du_gauss (↑(r d)) u ↑c ↑i ↑o) - ↑du_mid + ζ (r d) u c i o
  obtain rfl : s = u := by omega
  --> ⊢ (ξ - (drawn ↑d - drawn ↑(r d))) s c i o = ↑(du_gauss (↑(r d)) s ↑c ↑i ↑o) - ↑du_mid + ζ (r d) s c i o
  simp [e s h, drawn]; /-> ⊢ ↑(du_gauss (↑d) s ↑c ↑i ↑o) - ↑du_mid + ζ (r d) s c i o - (↑(du_gauss (↑d) s ↑c ↑i ↑o) - ↑(du_gauss (↑(r d)) s ↑c ↑i ↑o)) = … -/ ring

/-- The words `z` and `z'` differ exactly as their noise does. -/
def Moves (n : ℕ) (d d' : Draw) (t a : ℕ) (z z' : ℕ → ℕ → ℕ → ℕ) : Prop := ∀ (c : Fin 2) (i : Bond n) o, Used n a i o →
  dec (z' c i o) - dec (z c i o) = du_sigma n a i * (du_gauss d' (24 * t + a) c i o - du_gauss d (24 * t + a) c i o) / 2 ^ 59

theorem mix_moves {c i o X Y} (ok : du_mix n d t a c i o X Y ≤ du_max) (ok' : du_mix n d' t a c i o X Y ≤ du_max) :
    dec (du_mix n d' t a c i o X Y) - dec (du_mix n d t a c i o X Y) = du_sigma n a i * (du_gauss d' (24 * t + a) c i o - du_gauss d (24 * t + a) c i o) / 2 ^ 59 := by
  let f (j X Y) := if Y = du_one then X else du_scale j X Y
  have k {j X X' Y} : f j X Y ≤ du_max → f j X' Y ≤ du_max → X ≤ du_max ∧ X' ≤ du_max ∧ dec (f j X' Y) - dec (f j X Y) = dec X' - dec X := by
    simp only [f, du_scale_def]
    --> ⊢ (if Y = du_one then X else du_axpy X (du_gain j) (du_mul (du_rest j) Y)) ≤ du_max → (if Y = du_one then X' else du_axpy X' (du_gain j) (du_mul (du_rest j) Y)) ≤ du_max → X ≤ du_max ∧ X' ≤ du_max ∧ dec (if Y = du_one then X' else du_axpy X' (du_gain j) (du_mul (du_rest j) Y)) - dec (if Y = du_one then X else du_axpy X (du_gain j) (du_mul (du_rest j) Y)) = dec X' - dec X
    split
    --> h✝ : Y = du_one
    --> ⊢ X ≤ du_max → X' ≤ du_max → X ≤ du_max ∧ X' ≤ du_max ∧ dec X' - dec X = dec X' - dec X
    exacts [fun a b => ⟨a, b, rfl⟩, fun a b => ⟨(dec_axpy a).1, (dec_axpy b).1, by rw [(dec_axpy a).2, (dec_axpy b).2, add_sub_add_right_eq_sub]⟩]
  rw [du_mix] at ok ok' ⊢
  --> ok : (let sigma := du_sigma n a i; let u := du_one + sigma * du_gauss d (24 * t + a) c i o - du_mid * sigma; let v := if Y = du_one then u else du_scale (du_index n (a + 24) i) u Y; du_guard X (if X = du_one then v else du_scale (du_index n a i) v X)) ≤ du_max
  --> ok' : (let sigma := du_sigma n a i; let u := du_one + sigma * du_gauss d' (24 * t + a) c i o - du_mid * sigma; let v := if Y = du_one then u else du_scale (du_index n (a + 24) i) u Y; du_guard X (if X = du_one then v else du_scale (du_index n a i) v X)) ≤ du_max
  --> ⊢ dec (let sigma := du_sigma n a i; let u := du_one + sigma * du_gauss d' (24 * t + a) c i o - du_mid * sigma; let v := if Y = du_one then u else du_scale (du_index n (a + 24) i) u Y; du_guard X (if X = du_one then v else du_scale (du_index n a i) v X)) - dec (du_mix n d t a c i o X Y) = …
  rw [du_mix]
  --> ⊢ … - dec (let sigma := du_sigma n a i; let u := du_one + sigma * du_gauss d (24 * t + a) c i o - du_mid * sigma; let v := if Y = du_one then u else du_scale (du_index n (a + 24) i) u Y; du_guard X (if X = du_one then v else du_scale (du_index n a i) v X)) = …
  have : X ≤ du_max := of_not_fail ok
  simp only [du_guard, if_pos this] at ok ok' ⊢
  obtain ⟨ok, ok', p⟩ := k ok ok'
  --> ok : (if Y = du_one then du_one + du_sigma n a i * du_gauss d (24 * t + a) c i o - du_mid * du_sigma n a i else du_scale (du_index n (a + 24) i) (du_one + du_sigma n a i * du_gauss d (24 * t + a) c i o - du_mid * du_sigma n a i) Y) ≤ du_max
  --> ok' : (if Y = du_one then du_one + du_sigma n a i * du_gauss d' (24 * t + a) c i o - du_mid * du_sigma n a i else du_scale (du_index n (a + 24) i) (du_one + du_sigma n a i * du_gauss d' (24 * t + a) c i o - du_mid * du_sigma n a i) Y) ≤ du_max
  --> ⊢ (long)
  obtain ⟨ok, ok', q⟩ := k ok ok'
  --> ok : du_one + du_sigma n a i * du_gauss d (24 * t + a) c i o - du_mid * du_sigma n a i ≤ du_max
  --> ok' : du_one + du_sigma n a i * du_gauss d' (24 * t + a) c i o - du_mid * du_sigma n a i ≤ du_max
  --> q : dec (f (du_index n (a + 24) i) (du_one + du_sigma n a i * du_gauss d' (24 * t + a) c i o - du_mid * du_sigma n a i) Y) - dec (f (du_index n (a + 24) i) (du_one + du_sigma n a i * du_gauss d (24 * t + a) c i o - du_mid * du_sigma n a i) Y) = dec (du_one + du_sigma n a i * du_gauss d' (24 * t + a) c i o - du_mid * du_sigma n a i) - dec (du_one + du_sigma n a i * du_gauss d (24 * t + a) c i o - du_mid * du_sigma n a i)
  --> ⊢ (long)
  refine p.trans (q.trans ?_)
  --> ⊢ dec (du_one + du_sigma n a i * du_gauss d' (24 * t + a) c i o - du_mid * du_sigma n a i) - dec (du_one + du_sigma n a i * du_gauss d (24 * t + a) c i o - du_mid * du_sigma n a i) = …
  have le (x) : du_mid * du_sigma n a i ≤ du_one + x := by grw [← le_self_add, du_sigma, min_le_right]; /-> ⊢ du_mid * max 1 1099511627776 ≤ du_one -/ decide
  rw [dec_of_le ok, dec_of_le ok']
  --> ⊢ ↑… / 2 ^ 59 - 1 - (↑… / 2 ^ 59 - 1) = …
  push_cast [le]; /-> ⊢ (↑du_one + ↑(du_sigma n a i) * ↑(du_gauss d' (24 * t + a) c i o) - ↑du_mid * ↑(du_sigma n a i)) / 2 ^ 59 - 1 - ((↑du_one + ↑(du_sigma n a i) * ↑(du_gauss d (24 * t + a) c i o) - ↑du_mid * ↑(du_sigma n a i)) / 2 ^ 59 - 1) = … -/ ring

theorem round_moves {i X X'} {g g' : ℕ} (ok : X ≤ du_max) (ok' : X' ≤ du_max) (e : dec X' - dec X = s * (g' - g) / 2 ^ 59)
    (k : s % (if i / 32 < du_low n a then 2 else du_base) = 0) : dec (du_round n a i X') - dec (du_round n a i X) = s * (g' - g) / 2 ^ 59 := by
  have iff {X X'} (ok : X ≤ du_max) (ok' : X' ≤ du_max) : dec X' - dec X = s * (g' - g) / 2 ^ 59 ↔ X' + s * g = X + s * g' := by
    rify [dec_of_le ok, dec_of_le ok']; /-> ⊢ ↑X' / 2 ^ 59 - 1 - (↑X / 2 ^ 59 - 1) = ↑s * (↑g' - ↑g) / 2 ^ 59 ↔ ↑X' + ↑s * ↑g = ↑X + ↑s * ↑g' -/ constructor <;> intro k <;> linarith only [k]
  have le {X} : du_round n a i X ≤ du_max := by simp only [du_round, du_digit, if_true, du_max, du_half, du_base]; clear * -; /-> ⊢ (if i / 32 < du_low n a then 2 * (min X 1152921504606846976 / 2) else 1073741824 * ((536870912 + min X 1152921504606846976) / 1073741824)) ≤ 1152921504606846976 -/ split <;> omega
  rw [iff le le]
  --> ⊢ du_round n a i X' + s * g = du_round n a i X + s * g'
  rw [iff ok ok'] at e
  --> e : X' + s * g = X + s * g'
  obtain ⟨k, rfl⟩ := Nat.dvd_of_mod_eq_zero k
  --> e : X' + (if i / 32 < du_low n a then 2 else du_base) * k✝ * g = X + (if i / 32 < du_low n a then 2 else du_base) * k✝ * g'
  --> k : ((if i / 32 < du_low n a then 2 else du_base) * k✝ % if i / 32 < du_low n a then 2 else du_base) = 0
  --> iff : ∀ {X X' : ℕ}, X ≤ du_max → X' ≤ du_max → (dec X' - dec X = ↑((if i / 32 < du_low n a then 2 else du_base) * k✝) * (↑g' - ↑g) / 2 ^ 59 ↔ X' + (if i / 32 < du_low n a then 2 else du_base) * k✝ * g = X + (if i / 32 < du_low n a then 2 else du_base) * k✝ * g')
  --> ⊢ du_round n a i X' + (if i / 32 < du_low n a then 2 else du_base) * k✝ * g = du_round n a i X + (if i / 32 < du_low n a then 2 else du_base) * k✝ * g'
  simp only [du_round, du_digit, if_true, min_eq_left ok, min_eq_left ok', mul_assoc, du_base] at e ⊢
  --> e : X' + (if i / 32 < du_low n a then 2 else 1073741824) * (k✝ * g) = X + (if i / 32 < du_low n a then 2 else 1073741824) * (k✝ * g')
  --> ⊢ (if i / 32 < du_low n a then 2 * (X' / 2) else 1073741824 * ((du_half + X') / 1073741824)) + (if i / 32 < du_low n a then 2 else 1073741824) * (k✝ * g) = (if i / 32 < du_low n a then 2 * (X / 2) else 1073741824 * ((du_half + X) / 1073741824)) + (if i / 32 < du_low n a then 2 else 1073741824) * (k✝ * g')
  clear * - e
  --> k : ℕ;  e : X' + … * (k * g) = X + … * (k * g')  ⊢ … + … * (k * g) = … + … * (k * g')
  split_ifs at * <;> omega

def Shifts (t a : ℕ) (R : (ℕ → ℕ → ℕ → ℕ) → α → Noise n → Prop) : Prop :=
  ∀ {d d' z z'}, Moves n d d' t a z z' → ∀ V ξ, R z V ξ → R z' V (ξ + (drawn d' - drawn d))

variable (h : Fit C n) {R : (ℕ → ℕ → ℕ → ℕ) → α → Noise n → Prop} {V : Subtype E → α} {x y z : Subtype E → ℕ → ℕ → ℕ → ℕ} {f : Subtype E → ℕ → ℕ}
  {X T : Subtype E → du_Operand}
include h

theorem Fit.moves {z z'} (m : Moves n d d' t a z z') (ξ) (c : Fin 2) {i : Bond n} {o} (u : Used n a i o) :
    du_unit n a i * dec (z' c i o) + hiss t a ξ c i o = du_unit n a i * dec (z c i o) + hiss t a (ξ + (drawn d' - drawn d)) c i o := by
  have : (Fin.ofNat (2 * en_slots n + 1) o).1 = o := Nat.mod_eq_of_lt (Nat.lt_succ_of_lt (u.2.1.trans_le (h.size a)))
  simp only [hiss, drawn, Pi.add_apply, Pi.sub_apply, this]
  --> ⊢ … + du_unit n a ↑i * ↑(du_sigma n a ↑i) / 2 ^ 59 * ξ (24 * t + a) c i (Fin.ofNat (2 * en_slots n + 1) o) = … + du_unit n a ↑i * ↑(du_sigma n a ↑i) / 2 ^ 59 * (ξ (24 * t + a) c i (Fin.ofNat (2 * en_slots n + 1) o) + (↑(du_gauss d' (24 * t + a) (↑c) (↑i) o) - ↑du_mid - (↑(du_gauss d (24 * t + a) (↑c) (↑i) o) - ↑du_mid)))
  linear_combination du_unit n a i * m c i o u

theorem Shifts.same (ha : a % 6 ≠ 3 ∧ a % 6 ≠ 4) : Shifts t a fun z V ξ => Same a (wide n a z) (V + noise t a ξ) := fun m V ξ k i e c hi => by
  --> ⊢ wide n a z'✝ (i, e) c = (V + noise t a (ξ + (drawn d'✝ - drawn d✝))) (i, e) c
  have := h.congr (i := i) (e := e) fun o l _ => h.moves m ξ c (o := o) ⟨hi, size_eq ha ▸ l⟩
  --> this : (mirror (↑i) e fun o => du_unit n a ↑i * dec (z'✝ (↑c) (↑i) o) + hiss t a ξ c i o) = mirror (↑i) e fun o => du_unit n a ↑i * dec (z✝ (↑c) (↑i) o) + hiss t a (ξ + (drawn d'✝ - drawn d✝)) c i o
  specialize k i e c hi
  --> k : wide n a z✝ (i, e) c = (V + noise t a ξ) (i, e) c
  simp only [mirror_add, mirror_mul, Duo.wide, noise, Matrix.add_apply, of_apply] at this k ⊢
  --> k : (du_unit n a ↑i * mirror (↑i) e fun o => dec (z✝ (↑c) (↑i) o)) = V (i, e) c + mirror (↑i) e (hiss t a ξ c i)
  --> this : (du_unit n a ↑i * mirror (↑i) e fun o => dec (z'✝ (↑c) (↑i) o)) + mirror (↑i) e (hiss t a ξ c i) = (du_unit n a ↑i * mirror (↑i) e fun o => dec (z✝ (↑c) (↑i) o)) + mirror (↑i) e (hiss t a (ξ + (drawn d'✝ - drawn d✝)) c i)
  --> ⊢ (du_unit n a ↑i * mirror (↑i) e fun o => dec (z'✝ (↑c) (↑i) o)) = V (i, e) c + mirror (↑i) e (hiss t a (ξ + (drawn d'✝ - drawn d✝)) c i)
  linarith only [this, k]

theorem Shifts.wide (t a) (ha : a % 6 = 0 ∨ a % 6 = 5 := by omega) : Shifts t a fun z V ξ => wide n a z = V + noise t a ξ :=
  fun m V ξ k => (Shifts.same h (by omega) m V ξ fun _ _ _ _ => congrFun₂ k ..).eq

theorem Shifts.masked (t a) (ha : a % 6 = 2 := by omega) : Shifts t a fun z V ξ => mask n a * Duo.wide n a z = mask n a * (V + noise t a ξ) := by
  have this (U V : Wide n) : mask n a * U = mask n a * V ↔ Same a U V := by
    simp only [← Matrix.ext_iff, mask, diagonal_mul, Prod.forall]
    --> ⊢ (∀ (a_1 : Bond n) (b : State n) (j : Fin 2), (if ↑a_1 < du_rows n a then 1 else 0) * U (a_1, b) j = (if ↑a_1 < du_rows n a then 1 else 0) * V (a_1, b) j) ↔ Same a U V
    exact forall₃_congr fun _ _ _ => by split <;> simp [*]
  intro _ _ _ _ m V ξ k
  --> d✝ d'✝ : Draw;  z✝ z'✝ : ℕ → ℕ → ℕ → ℕ;  m : Moves n d✝ d'✝ t a z✝ z'✝;  V : Wide n;  ξ : Noise n
  --> k : mask n a * Duo.wide n a z✝ = mask n a * (V + noise t a ξ)
  --> ⊢ mask n a * Duo.wide n a z'✝ = mask n a * (V + noise t a (ξ + (drawn d'✝ - drawn d✝)))
  exact (this ..).2 (Shifts.same h (by omega) m V ξ ((this ..).1 k))

theorem Shifts.narrow (t a) (ha : a % 6 = 4 := by omega) : Shifts t a fun z V ξ => narrow n a z = V + murmur t a ξ := fun m V ξ k => Matrix.ext fun i c => by
  --> ⊢ Duo.narrow n a z'✝ i c = (V + murmur t a (ξ + (drawn d'✝ - drawn d✝))) i c
  replace k := congrFun₂ k i c
  --> k : Duo.narrow n a z✝ i c = (V + murmur t a ξ) i c
  simp only [Duo.narrow, murmur, Matrix.add_apply, of_apply] at k ⊢
  --> k : du_unit n a ↑i * dec (z✝ (↑c) (↑i) 0) = V i c + hiss t a ξ c i 0
  --> ⊢ du_unit n a ↑i * dec (z'✝ (↑c) (↑i) 0) = V i c + hiss t a (ξ + (drawn d'✝ - drawn d✝)) c i 0
  linarith only [h.moves m ξ c (used_zero i ha), k]

local notation "M" => du_machine C n
local notation "G" => du_grid n

theorem Game.noisy (al : du_aligned n = 1) (r : Shifts t a R) (m : ∀ d : Subtype E, Noisy n d t a (x d) (y d) (z d) (X d) l)
    (p : ∀ d : Subtype E, Some d (24 * t + a) (24 * t + a + 1) (R (z d) (V d)))
    (past : Past (24 * t + a) fun d => (x d, y d, V d)) (ha : a < 24 ∧ a % 2 = 0 := by omega) :
    Past (24 * t + a + 1) z ∧ Game (24 * t + a) (24 * t + a + 1) fun d => R (z d) (V d) := by
  refine ⟨fun d d' same => ?_, .of p fun d d' same => ?_⟩ <;> have k := past.eq same <;> simp only [Prod.ext_iff] at k
  --> d d' : Subtype E;  same : Agree (24 * t + a + 1) ↑d ↑d';  k : x d = x d' ∧ y d = y d' ∧ V d = V d'
  --> ⊢ z d = z d'
  · simp only [(m _).eq, k]; delta du_words; /-> ⊢ (rounded n a fun c i o => if o % 2 < du_mult n (o / 2) then du_mix n (↑d) t a c i o (du_fold n a (x d') c i o) (du_fold n a (y d') c i o) else du_one) = rounded n a fun c i o => if o % 2 < du_mult n (o / 2) then du_mix n (↑d') t a c i o (du_fold n a (x d') c i o) (du_fold n a (y d') c i o) else du_one -/ rw [same.mix (lt_add_one _)]
  --> d d' : Subtype E;  same : Agree (24 * t + a) ↑d ↑d';  k : x d = x d' ∧ y d = y d' ∧ V d = V d'
  --> ⊢ ∀ (ξ : Noise n), R (z d) (V d) ξ → R (z d') (V d') (ξ + (drawn ↑d' - drawn ↑d))
  refine k.2.2 ▸ r (fun c i o u => ?_) _
  --> c : Fin 2;  i : Bond n;  o : ℕ;  u : Used n a (↑i) o
  --> ⊢ dec (z d' (↑c) (↑i) o) - dec (z d (↑c) (↑i) o) = ↑(du_sigma n a ↑i) * (↑(du_gauss (↑d') (24 * t + a) (↑c) (↑i) o) - ↑(du_gauss (↑d) (24 * t + a) (↑c) (↑i) o)) / 2 ^ 59
  have a := ((m d).made ha.2 c i o u).1
  --> r : Shifts t a✝ R;  m : ∀ (d : Subtype E), Noisy n (↑d) t a✝ (x d) (y d) (z d) (X d) l
  --> p : ∀ (d : Subtype E), Some (↑d) (24 * t + a✝) (24 * t + a✝ + 1) (R (z d) (V d))
  --> past : Past (24 * t + a✝) fun d => (x d, y d, V d);  ha : a✝ < 24 ∧ a✝ % 2 = 0
  --> same : Agree (24 * t + a✝) ↑d ↑d';  u : Used n a✝ (↑i) o
  --> a : du_mix n (↑d) t a✝ (↑c) (↑i) o (du_fold n a✝ (x d) (↑c) (↑i) o) (du_fold n a✝ (y d) (↑c) (↑i) o) ≤ du_max
  --> ⊢ … = ↑(du_sigma n a✝ ↑i) * (↑(du_gauss (↑d') (24 * t + a✝) (↑c) (↑i) o) - ↑(du_gauss (↑d) (24 * t + a✝) (↑c) (↑i) o)) / 2 ^ 59
  have b := ((m d').made ha.2 c i o u).1
  --> b : du_mix n (↑d') t a✝ (↑c) (↑i) o (du_fold n a✝ (x d') (↑c) (↑i) o) (du_fold n a✝ (y d') (↑c) (↑i) o) ≤ du_max
  simp only [(m _).eq, k, rounded, du_words, if_pos u.2.2] at a ⊢
  --> a : du_mix n (↑d) t a✝ (↑c) (↑i) o (du_fold n a✝ (x d') (↑c) (↑i) o) (du_fold n a✝ (y d') (↑c) (↑i) o) ≤ du_max
  --> ⊢ dec (du_round n a✝ (↑i) (du_mix n (↑d') t a✝ (↑c) (↑i) o (du_fold n a✝ (x d') (↑c) (↑i) o) (du_fold n a✝ (y d') (↑c) (↑i) o))) - dec (du_round n a✝ (↑i) (du_mix n (↑d) t a✝ (↑c) (↑i) o (du_fold n a✝ (x d') (↑c) (↑i) o) (du_fold n a✝ (y d') (↑c) (↑i) o))) = …
  obtain ⟨k, rfl⟩ := Nat.dvd_of_mod_eq_zero ha.2
  --> k : ℕ;  r : Shifts t (2 * k) R
  --> m : ∀ (d : Subtype E), Noisy n (↑d) t (2 * k) (x d) (y d) (z d) (X d) l
  --> p : ∀ (d : Subtype E), Some (↑d) (24 * t + 2 * k) (24 * t + 2 * k + 1) (R (z d) (V d))
  --> past : Past (24 * t + 2 * k) fun d => (x d, y d, V d);  ha : 2 * k < 24 ∧ 2 * k % 2 = 0
  --> same : Agree (24 * t + 2 * k) ↑d ↑d';  u : Used n (2 * k) (↑i) o
  --> b : du_mix n (↑d') t (2 * k) (↑c) (↑i) o (du_fold n (2 * k) (x d') (↑c) (↑i) o) (du_fold n (2 * k) (y d') (↑c) (↑i) o) ≤ du_max
  --> a : du_mix n (↑d) t (2 * k) (↑c) (↑i) o (du_fold n (2 * k) (x d') (↑c) (↑i) o) (du_fold n (2 * k) (y d') (↑c) (↑i) o) ≤ du_max
  --> ⊢ (long)
  exact round_moves a b (mix_moves a b) (one_ne_zero.ite_eq_left_iff.1 ((du_aligned_def n).symm.trans al) k (by clear * - ha; omega) i i.2)

theorem Game.output (t a) {Y : Subtype E → du_Array} {raw : Subtype E → ℕ → ℕ → ℕ → ℕ → ℕ} {V : Subtype E → Wide n}
    (e : ∀ d : Subtype E, Y d = du_output G n d t a (raw d) (du_zeros n M) (x d) (y d) (f d)) (ok : ∀ d, Clean n (Y d).bad)
    (p : ∀ d : Subtype E, Some d (24 * t + a) (24 * t + a + 1) fun ξ => wide n a (du_word (Y d)) = V d + noise t a ξ)
    (past : Past (24 * t + a) fun d => (raw d, x d, y d, f d, V d)) (ha : a % 6 = 5 := by omega) :
    Past (24 * t + a + 1) Y ∧ Game (24 * t + a) (24 * t + a + 1) fun d ξ => wide n a (du_word (Y d)) = V d + noise t a ξ := by
  refine ⟨fun d d' same => ?_, .of p fun d d' same => ?_⟩ <;> have k := past.eq same <;> simp only [Prod.ext_iff] at k
  --> d d' : Subtype E;  same : Agree (24 * t + a + 1) ↑d ↑d'
  --> k : raw d = raw d' ∧ x d = x d' ∧ y d = y d' ∧ f d = f d' ∧ V d = V d'  ⊢ Y d = Y d'
  · simp only [e, k]; delta du_output; rw [same.mix (lt_add_one _)]
  --> d d' : Subtype E;  same : Agree (24 * t + a) ↑d ↑d'
  --> k : raw d = raw d' ∧ x d = x d' ∧ y d = y d' ∧ f d = f d' ∧ V d = V d'
  --> ⊢ ∀ (ξ : Noise n), … → wide n a (du_word (Y d')) = V d' + noise t a (ξ + (drawn ↑d' - drawn ↑d))
  refine k.2.2.2.2 ▸ Shifts.wide h t a (.inr ha) (fun c i o u => ?_) _
  --> c : Fin 2;  i : Bond n;  o : ℕ;  u : Used n a (↑i) o
  --> ⊢ dec (du_word (Y d') (↑c) (↑i) o) - dec (du_word (Y d) (↑c) (↑i) o) = ↑(du_sigma n a ↑i) * (↑(du_gauss (↑d') (24 * t + a) (↑c) (↑i) o) - ↑(du_gauss (↑d) (24 * t + a) (↑c) (↑i) o)) / 2 ^ 59
  have w (d) := h.written (e d) (ok d) c.2 i.2 (u.2.imp_left (·.trans_le (h.size _)))
  --> w : ∀ (d : Subtype E), du_word (Y d) (↑c) (↑i) o = du_stage n a (raw d) (du_zeros n M) (fun c i o => du_mix n (↑d) t a c i o (x d c i o) (y d c i o)) (↑c) (↑i) o ∧ du_word (Y d) (↑c) (↑i) o ≤ du_max
  have a := (w d).2
  --> e : ∀ (d : Subtype E), Y d = du_output G n (↑d) t a✝ (raw d) (du_zeros n M) (x d) (y d) (f d)
  --> p : ∀ (d : Subtype E), Some (↑d) (24 * t + a✝) (24 * t + a✝ + 1) fun ξ => wide n a✝ (du_word (Y d)) = V d + noise t a✝ ξ
  --> past : Past (24 * t + a✝) fun d => (raw d, x d, y d, f d, V d);  ha : a✝ % 6 = 5
  --> same : Agree (24 * t + a✝) ↑d ↑d';  u : Used n a✝ (↑i) o
  --> w : ∀ (d : Subtype E), du_word (Y d) (↑c) (↑i) o = du_stage n a✝ (raw d) (du_zeros n M) (fun c i o => du_mix n (↑d) t a✝ c i o (x d c i o) (y d c i o)) (↑c) (↑i) o ∧ du_word (Y d) (↑c) (↑i) o ≤ du_max
  --> a : du_word (Y d) (↑c) (↑i) o ≤ du_max
  --> ⊢ … = ↑(du_sigma n a✝ ↑i) * (↑(du_gauss (↑d') (24 * t + a✝) (↑c) (↑i) o) - ↑(du_gauss (↑d) (24 * t + a✝) (↑c) (↑i) o)) / 2 ^ 59
  have b := (w d').2
  --> b : du_word (Y d') (↑c) (↑i) o ≤ du_max
  simp only [(w _).1, k, du_stage, du_zeros, du_finish] at a b ⊢
  have := of_not_fail a
  simp only [if_pos this] at a b ⊢
  rw [(dec_move a).2, (dec_move b).2, add_sub_add_right_eq_sub, mix_moves (dec_move a).1 (dec_move b).1]

abbrev summands (C : en_Cert) (n a : ℕ) (X : du_Operand) :=
  du_summands (du_grid n) n a (du_row (du_machine C n) (kernel C (a + 2)) X) (du_zeros n (du_machine C n)) X.bad

omit h in
theorem clean_summands {X} (ok : Clean n (summands C n a X).bad) : Clean n X.bad := (clean_max.1 ok).1

attribute [local irreducible] du_stage du_zeros du_row du_operand du_digits du_summands du_kernel Rep du_sum du_word

variable (al : du_aligned n = 1)
include al

theorem Game.collect (hX : ∀ d, Holds n a (X d)) (past : Past (24 * t + a + 1) X) (ok : ∀ d, Clean n (summands C n a (X d)).bad)
    (m : ∀ d : Subtype E, Noisy n d t (a + 4) (du_sum n (du_word (summands C n a (X d)))) (fun _ _ _ => du_one) (z d) (T d) l)
    (ha : a < 24 ∧ a % 6 = 0 ∧ a ≠ 12 := by omega) : Past (24 * t + a + 5) z ∧
    Game (24 * t + a + 4) (24 * t + a + 5) fun d ξ => narrow n (a + 4) (z d) = collect C t a ξ (wide n a (X d).word) :=
  (Game.noisy h al (Shifts.narrow h t (a + 4)) m (fun d => h.collect (hX d) ha rfl (ok d) (m d)) fun _ _ e => by beta_reduce; rw [past.eq e] :)

theorem Game.block {Y : Subtype E → du_Array} (hX : ∀ d, Clean n (X d).bad → Holds n a (X d)) (ha : a = 6 ∨ a = 18)
    (e : ∀ d : Subtype E, Y d = du_block M n d t a (kernel C (a + 2)) (kernel C (a + 1)) (X d) (du_zeros n M) (x d))
    (ok : ∀ d, Clean n (Y d).bad) (V : (ℕ → ℕ → ℕ → ℕ) → Wide n) (hV : ∀ d c i e, V (x d) (i, e) c = du_first n (a + 5) i * mirror i e fun o => dec (x d c i o)) :
    (∀ d, Clean n (X d).bad) ∧ (Past (24 * t + a + 1) X → Past (24 * t + 5) x → Past (24 * t + a + 6) Y ∧
      Game (24 * t + a + 2) (24 * t + a + 6) fun d ξ => wide n (a + 5) (du_word (Y d)) = V (x d) + block C t a ξ (wide n a (X d).word)) := by
  let A (d) := summands C n a (X d)
  let T (d : Subtype E) := du_apart G n d t a (du_memo n a (A d) (du_plain n (a + 1) (du_row M (kernel C (a + 2)) (X d)) (du_zeros n M)))
    (du_digits G n d t (a + 4) (du_sum n (du_word (A d))) fun _ _ _ => du_one)
  replace e (d : Subtype E) : Y d = du_output G n d t (a + 5) (du_passes n a (du_row M (kernel C (a + 1)) (T d))) (du_zeros n M) (x d) (fun _ _ _ => du_one)
    (du_rear n (a + 2) (T d) fun j => max ((T d).bad j) ((A d).bad j)) := by rw [e, du_block, show (M).grid = G from rfl]
  --> e : ∀ (d : Subtype E), Y d = du_output G n (↑d) t (a + 5) (du_passes n a (du_row M (kernel C (a + 1)) (T d))) (du_zeros n M) (x d) (fun x x_1 x_2 => du_one) (du_rear n (a + 2) (T d) fun j => max ((T d).bad j) ((A d).bad j))
  have kZ (d) := clean_output (e d) (ok d)
  --> kZ : ∀ (d : Subtype E), Clean n (du_rear n (a + 2) (T d) fun j => max ((T d).bad j) ((A d).bad j))
  choose kT kA using fun d => clean_max.1 (clean_max.1 (kZ d)).1
  --> kT : ∀ (d : Subtype E), Clean n (T d).bad;  kA : ∀ (d : Subtype E), Clean n (A d).bad
  refine ⟨fun d => clean_summands (kA d), fun pX px => ?_⟩
  --> pX : Past (24 * t + a + 1) X;  px : Past (24 * t + 5) x
  --> ⊢ Past (24 * t + a + 6) Y ∧ Game (24 * t + a + 2) (24 * t + a + 6) fun d ξ => wide n (a + 5) (du_word (Y d)) = V (x d) + Duo.block C t a ξ (wide n a (X d).word)
  replace hX (d) := hX d (clean_summands (kA d))
  --> hX : ∀ (d : Subtype E), Holds n a (X d)
  have : a ≠ 0 ∧ a ≠ 12 ∧ (a + 2) % 12 = 8 := by omega
  have same : kernel C a = kernel C (a + 2) := by obtain rfl | rfl := ha <;> rfl
  have a2 := (Game.noisy h al (Shifts.masked h t (a + 2)) (fun d => h.noisy (.refl (T d)) (kT d))
    (fun d => h.apart (hX d) (by omega) (.refl (T d)) (kT d) (by rw [same]; exact h.memo this.1)) fun _ _ e => by simp only [A]; rw [pX.eq e]).2
  --> a2 : Game (24 * t + (a + 2)) (24 * t + (a + 2) + 1) fun d ξ => mask n (a + 2) * wide n (a + 2) (T d).word = mask n (a + 2) * (middle n a * (blockDiagonal (mat C n a) * wide n a (X d).word) + noise t (a + 2) ξ)
  have m (d : Subtype E) : Noisy n d t (a + 4) (du_sum n (du_word (A d))) (fun _ _ _ => du_one) _ (T d) _ :=
    ⟨rfl, h.rear (by simp only [T, du_apart, du_noisy, this, if_true]; rfl) (kZ d) (by omega) (h.packs (by omega))⟩
  --> m : ∀ (d : Subtype E), Noisy n (↑d) t (a + 4) (du_sum n (du_word (A d))) (fun x x_1 x_2 => du_one) (rounded n (a + 4) (du_words n (↑d) t (a + 4) (du_sum n (du_word (A d))) fun x x_1 x_2 => du_one)) (T d) (du_size n (a + 2))
  obtain ⟨pZ, a4⟩ := Game.collect h al hX pX kA m
  --> pZ : Past (24 * t + a + 5) fun d => rounded n (a + 4) (du_words n (↑d) t (a + 4) (du_sum n (du_word (A d))) fun x x_1 x_2 => du_one)
  --> a4 : Game (24 * t + a + 4) (24 * t + a + 5) fun d ξ => narrow n (a + 4) (rounded n (a + 4) (du_words n (↑d) t (a + 4) (du_sum n (du_word (A d))) fun x x_1 x_2 => du_one)) = Duo.collect C t a ξ (wide n a (X d).word)
  have pT : Past (24 * t + a + 5) T := fun _ _ e => by simp only [T, A, du_apart]; /-> x✝¹ x✝ : Subtype E;  e : Agree (24 * t + a + 5) ↑x✝¹ ↑x✝  ⊢ (long) -/ rw [pX.eq e, e.noisy, e.digits]
  have p (d : Subtype E) := h.output (a := a) (by omega) (fun _ => (h.noisy (.refl (T d)) (kT d)).keeps) (fun _ => (m d).keeps) (e d) (ok d)
    (by simp only [this, if_false]; exact passes_eq ha) (V (x d)) (fun _ _ => .refl le_rfl) (fun _ _ => .refl (by simp)) (by simp [hV])
  --> p : ∀ (d : Subtype E), Some (↑d) (24 * t + a + 5) (24 * t + a + 6) fun ξ => wide n (a + 5) (du_word (Y d)) = V (x d) + ((if a = 0 then 0 else blockDiagonal (mat C n (a + 1)) * (mask n (a + 2) * wide n (a + 2) (T d).word)) + if a = 12 then 0 else Spin.cols (mat C n (a + 3)) * narrow n (a + 4) (rounded n (a + 4) (du_words n (↑d) t (a + 4) (du_sum n (du_word (A d))) fun x x_1 x_2 => du_one))) + noise t (a + 5) ξ
  refine (Game.output h t (a + 5) e ok p fun _ _ e => ?_).imp_right fun Y => ((a2.and a4).and Y).mono fun d ξ k => ?_
  --> x✝¹ x✝ : Subtype E;  e : Agree (24 * t + (a + 5)) ↑x✝¹ ↑x✝  ⊢ (long)
  · simp only [pZ.eq e]; simp only [pT.eq e, px.eq e, A, pX.eq e]
  --> ok : ∀ (d : Subtype E), Clean n (Y✝ d).bad;  e : ∀ (d : Subtype E), Y✝ d = …
  --> p : ∀ (d : Subtype E), Some (↑d) (24 * t + a + 5) (24 * t + a + 6) fun ξ => wide n (a + 5) (du_word (Y✝ d)) = …
  --> Y : Game (24 * t + (a + 5)) (24 * t + (a + 5) + 1) fun d ξ => wide n (a + 5) (du_word (Y✝ d)) = V (x d) + ((if a = 0 then 0 else blockDiagonal (mat C n (a + 1)) * (mask n (a + 2) * wide n (a + 2) (T d).word)) + if a = 12 then 0 else Spin.cols (mat C n (a + 3)) * narrow n (a + 4) (rounded n (a + 4) (du_words n (↑d) t (a + 4) (du_sum n (du_word (A d))) fun x x_1 x_2 => du_one))) + noise t (a + 5) ξ
  --> d : Subtype E;  ξ : Noise n
  --> ⊢ wide n (a + 5) (du_word (Y✝ d)) = V (x d) + Duo.block C t a ξ (wide n a (X d).word)
  · simp only [k, this, if_false, add_assoc (V _), Duo.block]; rfl

end
end Duo
end

section -- Duo.Spectrum
/-! Sums of a function over the eigenvalues. -/
namespace Duo
open Finset Matrix Numerics Real
fast_order
attribute [-instance] Module.Flat.isTorsionFree -- It would make both kernels replay étale algebras.
set_option maxHeartbeats 200000
noncomputable section

variable {ι κ : Type} [Fintype ι] [Fintype κ] [DecidableEq ι] [DecidableEq κ] {f : ℝ → ℝ} {A B O : Matrix ι ι ℝ} {b c x y : ℝ}

def spec (f : ℝ → ℝ) (A : Matrix ι ι ℝ) : ℝ := (A.charpoly.roots.map f).sum

theorem spec_comm (h : f 0 = 0) (A : Matrix ι κ ℝ) (B : Matrix κ ι ℝ) : spec f (A * B) = spec f (B * A) := by
  simpa [Polynomial.roots_mul, (charpoly_monic _).ne_zero, Multiset.nsmul_singleton, h, spec] using
    congr((($(charpoly_mul_comm' A B)).roots.map f).sum)

theorem spec_conj (hO : O * Oᵀ = 1) (μ) : spec f (Oᵀ * diagonal μ * O) = ∑ i, f (μ i) := by
  rw [spec, charpoly_mul_comm, ← mul_assoc, hO, one_mul, charpoly_diagonal, Polynomial.roots_prod] <;>
    simp [prod_eq_zero_iff, Polynomial.X_sub_C_ne_zero]

theorem pow_conj (hO : O * Oᵀ = 1) (μ) (k : ℕ) : (Oᵀ * diagonal μ * O) ^ k = Oᵀ * diagonal (μ ^ k) * O :=
  diagonal_pow μ k ▸ Units.conj_pow' ⟨O, _, hO, mul_eq_one_comm.1 hO⟩ ..

theorem eigen (h : A.IsHermitian) : ∃ O : Matrix ι ι ℝ, ∃ μ, O * Oᵀ = 1 ∧ A = Oᵀ * diagonal μ * O :=
  ⟨star h.eigenvectorUnitary, _, h.eigenvectorUnitary.2.1, h.spectral_theorem⟩

theorem unconj (hO : O * Oᵀ = 1) : O * (Oᵀ * A * O) * Oᵀ = A := by
  rw [mul_assoc, mul_assoc, hO, mul_one, ← mul_assoc, hO, one_mul]

theorem eigen_nonneg {μ} (hO : O * Oᵀ = 1) (h : (Oᵀ * diagonal μ * O).PosSemidef) (i) : 0 ≤ μ i := by
  simpa [unconj hO] using (h.mul_mul_conjTranspose_same O).diag_nonneg (i := i)

theorem spec_mono (hf : ConcaveOn ℝ (.Ici 0) f ∧ ∀ {x y}, 0 ≤ x → x ≤ y → f x ≤ f y) (hB : B.PosSemidef) (h : (A - B).PosSemidef) :
    spec f B ≤ spec f A := by
  obtain ⟨U, a, hU, rfl⟩ := eigen (sub_add_cancel A B ▸ h.1.add hB.1)
  --> U : Matrix ι ι ℝ;  a : ι → ℝ;  hU : U * Uᵀ = 1;  h : (Uᵀ * diagonal a * U - B).PosSemidef
  --> ⊢ spec f B ≤ spec f (Uᵀ * diagonal a * U)
  obtain ⟨O, b, hO, rfl⟩ := eigen hB.1
  --> O : Matrix ι ι ℝ;  b : ι → ℝ;  hO : O * Oᵀ = 1;  hB : (Oᵀ * diagonal b * O).PosSemidef
  --> h : (Uᵀ * diagonal a * U - Oᵀ * diagonal b * O).PosSemidef
  --> ⊢ spec f (Oᵀ * diagonal b * O) ≤ spec f (Uᵀ * diagonal a * U)
  have pos := eigen_nonneg hO hB
  --> pos : ∀ (i : ι), 0 ≤ b i
  have one {U O : Matrix ι ι ℝ} (hU : U * Uᵀ = 1) (hO : O * Oᵀ = 1) (j) : ∑ i, (U j ⬝ᵥ O i) ^ 2 = 1 := by
    simp only [sq]
    --> ⊢ ∑ x, U j ⬝ᵥ O x * U j ⬝ᵥ O x = 1
    change (U * Oᵀ * (U * Oᵀ)ᵀ) j j = 1
    simp [mul_assoc, ← mul_assoc Oᵀ, mul_eq_one_comm.1 hO, hU]
  rw [spec_conj hU, spec_conj hO]
  --> ⊢ ∑ i, f (b i) ≤ ∑ i, f (a i)
  refine le_trans ?_ (sum_le_sum fun j _ => (hf.1.le_map_sum (fun _ _ => sq_nonneg _) (one hU hO j) fun i _ => pos i).trans
    (hf.2 (sum_nonneg fun i _ => mul_nonneg (sq_nonneg _) (pos i)) ?_))
  --> ⊢ ∑ i, f (b i) ≤ ∑ i, ∑ i_1, (U i ⬝ᵥ O i_1) ^ 2 • f (b i_1)
  · rw [sum_comm]; /-> ⊢ ∑ i, f (b i) ≤ ∑ y, ∑ x, (U x ⬝ᵥ O y) ^ 2 • f (b y) -/ simp only [← sum_smul, dotProduct_comm (U _), one hO hU, one_smul, le_rfl]
  --> j : ι;  x✝ : j ∈ univ  ⊢ ∑ i, (U j ⬝ᵥ O i) ^ 2 • b i ≤ a j
  have := (h.mul_mul_conjTranspose_same U).diag_nonneg (i := j)
  --> this : 0 ≤ (U * (Uᵀ * diagonal a * U - Oᵀ * diagonal b * O) * Uᴴ) j j
  rw [show Uᴴ = Uᵀ from rfl, mul_sub, sub_mul, unconj hU, Matrix.sub_apply, diagonal_apply_eq, sub_nonneg,
    show U * (Oᵀ * diagonal b * O) * Uᵀ = U * Oᵀ * diagonal b * (U * Oᵀ)ᵀ by simp [mul_assoc], mul_apply] at this
  --> this : ∑ j_1, (U * Oᵀ * diagonal b) j j_1 * (U * Oᵀ)ᵀ j_1 j ≤ a j
  exact this.trans' (sum_le_sum fun i _ => by rw [mul_diagonal, mul_right_comm, sq]; /-> i : ι;  x✝ : i ∈ univ  ⊢ (U j ⬝ᵥ O i * U j ⬝ᵥ O i) • b i ≤ (U * Oᵀ) j i * (U * Oᵀ)ᵀ i j * b i -/ rfl)

open MatrixOrder in
theorem spec_form {ι' : Type} [Fintype ι'] [DecidableEq ι'] (f0 : f 0 = 0) (hf : ConcaveOn ℝ (.Ici 0) f ∧ ∀ {x y}, 0 ≤ x → x ≤ y → f x ≤ f y)
    (hA : A.PosSemidef) (C : Matrix ι κ ℝ) (P : Matrix ι ι' ℝ) (h : (P * Pᵀ - C * Cᵀ).PosSemidef) : spec f (Cᵀ * A * C) ≤ spec f (Pᵀ * A * P) := by
  obtain ⟨R, rfl : A = Rᵀ * R⟩ := CStarAlgebra.nonneg_iff_eq_star_mul_self.1 hA.nonneg
  --> R : Matrix ι ι ℝ;  hA : (Rᵀ * R).PosSemidef
  --> ⊢ spec f (Cᵀ * (Rᵀ * R) * C) ≤ spec f (Pᵀ * (Rᵀ * R) * P)
  have := spec_mono (A := R * P * (R * P)ᵀ) hf (posSemidef_self_mul_conjTranspose (R * C))
    (by simpa [mul_sub, sub_mul, Matrix.mul_assoc] using h.mul_mul_conjTranspose_same R)
  --> this : spec f (R * C * (R * C)ᴴ) ≤ spec f (R * P * (R * P)ᵀ)
  rw [spec_comm f0, spec_comm f0 (R * P)] at this
  --> this : spec f ((R * C)ᴴ * (R * C)) ≤ spec f ((R * P)ᵀ * (R * P))
  simpa [Matrix.mul_assoc] using this

theorem cap_zero : du_cap 0 = 0 := by simp [du_cap]

theorem log_mix {p q : ℝ} (hx : 0 ≤ x) (hy : 0 ≤ y) (hp : 0 ≤ p) (hq : 0 ≤ q) (e : p + q = 1) :
    p * log (1 + x) + q * log (1 + y) ≤ log (1 + (p * x + q * y)) :=
  (strictConcaveOn_log_Ioi.concaveOn.2 (add_pos_of_pos_of_nonneg one_pos hx) (add_pos_of_pos_of_nonneg one_pos hy) hp hq e).trans_eq
    (congrArg _ (by simp only [smul_eq_mul]; /-> ⊢ p * (1 + x) + q * (1 + y) = 1 + (p * x + q * y) -/ linarith))

theorem cap_concave : ConcaveOn ℝ (.Ici 0) du_cap ∧ ∀ {x y}, 0 ≤ x → x ≤ y → du_cap x ≤ du_cap y := by
  unfold du_cap
  --> ⊢ (ConcaveOn ℝ (Set.Ici 0) fun y => log (1 + min 4240000000 y)) ∧ ∀ {x y : ℝ}, 0 ≤ x → x ≤ y → log (1 + min 4240000000 x) ≤ log (1 + min 4240000000 y)
  refine ⟨⟨convex_Ici _, fun x (hx : 0 ≤ x) y (hy : 0 ≤ y) p q hp hq one => ?_⟩, fun hx h => by gcongr⟩
  --> x : ℝ;  hx : 0 ≤ x;  y : ℝ;  hy : 0 ≤ y;  p q : ℝ;  hp : 0 ≤ p;  hq : 0 ≤ q;  one : p + q = 1
  --> ⊢ p • (fun y => log (1 + min 4240000000 y)) x + q • (fun y => log (1 + min 4240000000 y)) y ≤ (fun y => log (1 + min 4240000000 y)) (p • x + q • y)
  simp only [smul_eq_mul]
  --> ⊢ p * log (1 + min 4240000000 x) + q * log (1 + min 4240000000 y) ≤ log (1 + min 4240000000 (p * x + q * y))
  grw [log_mix (by positivity) (by positivity) hp hq one]
  --> ⊢ log (1 + (p * min 4240000000 x + q * min 4240000000 y)) ≤ log (1 + min 4240000000 (p * x + q * y))
  gcongr
  --> ⊢ p * min 4240000000 x + q * min 4240000000 y ≤ min 4240000000 (p * x + q * y)
  exact le_min (by grw [min_le_left, min_le_left]; linarith) (by grw [min_le_right, min_le_right])

theorem exists_grid {g : ℕ → ℝ} (h0 : x ≤ g 0) : ∀ m, g (m + 1) ≤ x → ∃ j < m + 1, g (j + 1) ≤ x ∧ x ≤ g j
  | 0, h => ⟨0, one_pos, h, h0⟩
  | m + 1, h => (le_total x (g (m + 1))).elim (⟨_, lt_add_one _, h, ·⟩) fun k => (exists_grid h0 m k).imp fun _ => .imp_left Nat.lt_succ_of_lt

end
end Duo
end

section -- Probe.Moments
/-! Lengths and spectra. -/
namespace Probe
open Finset Matrix Real

variable {ι : Type} [Fintype ι] {x y v μ : ι → ℝ}

theorem len_nonneg (x : ι → ℝ) : 0 ≤ len x := sqrt_nonneg _
theorem len_sq (x : ι → ℝ) : len x ^ 2 = ∑ i, x i ^ 2 := sq_sqrt (by positivity)
theorem dot_self (x : ι → ℝ) : x ⬝ᵥ x = len x ^ 2 := by rw [len_sq]; /-> ⊢ x ⬝ᵥ x = ∑ i, x i ^ 2 -/ simp [sq, dotProduct]
theorem dot_le (x y : ι → ℝ) : x ⬝ᵥ y ≤ len x * len y := sum_mul_le_sqrt_mul_sqrt ..
theorem len_mono (h : ∀ i, x i ^ 2 ≤ y i ^ 2) : len x ≤ len y := sqrt_le_sqrt (sum_le_sum fun i _ => h i)
theorem len_norm (x : ι → ℝ) : len x = ‖WithLp.toLp 2 x‖ := by simp [len, EuclideanSpace.norm_eq]
theorem len_add (x y : ι → ℝ) : len (x + y) ≤ len x + len y := by simp only [len_norm, WithLp.toLp_add, norm_add_le]
theorem len_smul (a : ℝ) (x : ι → ℝ) : len (a • x) = |a| * len x := by simp [len_norm, norm_smul]

theorem len_mul_le (h : ∀ i, v i ^ 2 ≤ 1) (x : ι → ℝ) : len (v * x) ≤ len x :=
  len_mono fun i => by grw [Pi.mul_apply, mul_pow, h, one_mul]

variable [DecidableEq ι]

theorem spectral {Δ : Matrix ι ι ℝ} (h : Δ.PosSemidef) : ∃ (O : Matrix ι ι ℝ) (μ : ι → ℝ),
    O * Oᵀ = 1 ∧ (∀ i, 0 ≤ μ i) ∧ Δ = Oᵀ * diagonal μ * O :=
  ⟨star h.1.eigenvectorUnitary, _, h.1.eigenvectorUnitary.2.1, h.eigenvalues_nonneg, h.1.spectral_theorem⟩

theorem sum_sq_conj {O : Matrix ι ι ℝ} (hO : O * Oᵀ = 1) : ∑ i, ∑ k, (Oᵀ * diagonal μ * O) i k ^ 2 = ∑ i, μ i ^ 2 := by
  simp only [sq]
  --> ⊢ ∑ x, ∑ x_1, (Oᵀ * diagonal μ * O) x x_1 * (Oᵀ * diagonal μ * O) x x_1 = ∑ x, μ x * μ x
  change trace (Oᵀ * diagonal μ * O * (Oᵀ * diagonal μ * O)ᵀ) = _
  --> ⊢ (Oᵀ * diagonal μ * O * (Oᵀ * diagonal μ * O)ᵀ).trace = ∑ x, μ x * μ x
  simp [Matrix.mul_assoc, ← Matrix.mul_assoc O, hO, trace_mul_comm Oᵀ]

end Probe
end

section -- Duo.Gauss
/-! Gaussian probes bound a log determinant, even if each is moved a little by the earlier ones. -/
namespace Duo
open Probe Chance Finset Matrix Numerics Real
fast_order
set_option maxHeartbeats 200000

variable {ι : Type} [Fintype ι] [DecidableEq ι] {idx : ι → ℕ} {E : Draw → Prop} {count : ℕ} {f : Draw → ℕ} {c r s u luck : ℝ}

/-- On `E`, the samples `idx` satisfy `P` after a shift of length `√s`. The shift of each depends only on the earlier ones. -/
def Near (idx : ι → ℕ) (s : ℝ) (E : Draw → Prop) (P : Draw → (ι → ℝ) → Prop) : Prop := ∃ (ζ : Subtype E → ι → ℝ) (b : ι → ℝ),
  (∑ i, b i ≤ s ∧ (∀ i, Known (idx i) (ζ · i)) ∧ ∀ d i, ζ d i ^ 2 ≤ b i) ∧ ∀ d : Subtype E, P d fun i => du_sample d (idx i) - du_mid + ζ d i

theorem Near.mono {P Q} (h : Near idx s E P) (k : ∀ d ξ, P d ξ → Q d ξ) : Near idx s E Q := have ⟨ζ, b, a, p⟩ := h; ⟨ζ, b, a, fun d => k _ _ (p d)⟩

abbrev Pass (f : Draw → ℕ) (d : Draw) : Prop := f d ≤ 65536

structure Trial (idx : ι → ℕ) (count : ℕ) (E : Draw → Prop) (luck : ℝ) : Prop where
  ok : du_sampler = 1
  inj : idx.Injective
  card : Fintype.card ι ≤ count
  pass : exp (-(20.724 * luck)) ≤ prob E

theorem Trial.logdet (h : Trial idx count E luck) {O : Matrix ι ι ℝ} (hO : Oᵀ * O = 1) (hc : 0 < c) {v : ι → ℝ} (h0 : ∀ i, 0 ≤ v i) (h1 : ∀ i, v i ≤ 4240000000)
    (hu : 0 ≤ u) (H : Near idx s E fun d ξ => ∑ i, v i * (O *ᵥ ξ) i ^ 2 ≤ r + u * f d) :
    Fair E fun d => du_temper c * (∑ i, log (1 + v i) - 2 * du_alpha * (r + u * f d) - du_surprise 0 c s count) := by
  obtain ⟨ok, inj, card, pass⟩ := h
  --> ok : du_sampler = 1;  inj : Function.Injective idx;  card : Fintype.card ι ≤ count
  --> pass : rexp (-(20.724 * luck)) ≤ prob E
  obtain ⟨ζ, b, ⟨hs, known, hb⟩, H⟩ := H
  --> ζ : Subtype E → ι → ℝ;  b : ι → ℝ
  --> H : ∀ (d : Subtype E), (fun d ξ => …) ↑d fun i => ↑(du_sample (↑d) (idx i)) - ↑du_mid + ζ d i
  --> hs : ∑ i, b i ≤ s;  known : ∀ (i : ι), Known (idx i) fun x => ζ x i
  --> hb : ∀ (d : Subtype E) (i : ι), ζ d i ^ 2 ≤ b i
  obtain ⟨S, w, hw, le, model⟩ := exists_model inj E f
  --> S : Finset (Subtype E);  w : ℝ;  hw : 0 ≤ w
  --> le : ∀ {u m : ℝ}, ∑ d ∈ S, w * rexp (-(u * ↑(f ↑d))) ≤ rexp m → 0 ≤ u → Fair E fun d => -(u * ↑(f d)) - m
  --> model : ∀ {F : Subtype E → ι → ℝ → ℝ} {b : ι → ℝ}, (∀ (i : ι), Known (idx i) fun x => F x i) → (∀ (d : Subtype E) (i : ι), moment (F d i) ≤ rexp (b i)) → ∑ d ∈ S, w * rexp (∑ i, F d i (↑(du_sample (↑d) (idx i)) - ↑du_mid)) ≤ rexp (∑ i, b i)
  have ha := alpha_pos
  --> ha : 0 < du_alpha
  replace model (F : ι → ℝ → ℝ → ℝ) (b) := @model (fun d i => F i (ζ d i)) b fun i d d' e => congrArg (F i) (known i d d' e)
  --> model : ∀ (F : ι → ℝ → ℝ → ℝ) (b : ι → ℝ), (∀ (d : Subtype E) (i : ι), moment (F i (ζ d i)) ≤ rexp (b i)) → ∑ d ∈ S, w * rexp (∑ i, F i (ζ d i) …) ≤ rexp (∑ i, b i)
  have e {a} (h : 0 < a) : exp 1e-10 * √(du_alpha / π) * √(π / a) = exp (1e-10 + log (du_alpha / a) / 2) := by
    rw [exp_add, exp_half, exp_log (by positivity), mul_assoc, ← sqrt_mul (by positivity), div_mul_div_cancel₀ pi_ne_zero]
  have pos (i) : 0 < du_alpha * (1 + v i) := by have := h0 i; /-> this : 0 ≤ v i -/ positivity
  have a0 : (0 : ℝ) < 0.389 := by norm_num
  have lap := laplace hO (S := S) (W := fun d => w * exp (∑ i, du_alpha * (du_sample d (idx i) - du_mid) ^ 2)) (X := fun d i => du_sample d (idx i) - du_mid + ζ d i)
    (C := ∏ _ : ι, exp 1e-10 * √(du_alpha / π)) a0 pos (fun i => by grw [h1]; norm_num [du_alpha, du_beta]) fun t => by
      --> t : ι → ℝ
      --> ⊢ ∑ n ∈ S, w * rexp (∑ i, du_alpha * (↑(du_sample (↑n) (idx i)) - ↑du_mid) ^ 2) * rexp (∑ i, (-0.389 * (↑(du_sample (↑n) (idx i)) - ↑du_mid + ζ n i) ^ 2 + t i * (↑(du_sample (↑n) (idx i)) - ↑du_mid + ζ n i))) ≤ ((∏ x, rexp 1e-10 * √(du_alpha / π)) * ∏ x, √(π / 0.389)) * rexp (∑ i, t i ^ 2 / (4 * 0.389))
      simp only [← prod_mul_distrib, e a0, ← exp_sum, mul_assoc w, ← exp_add, ← sum_add_distrib]
      --> ⊢ ∑ x ∈ S, w * rexp (∑ x_1, (du_alpha * (↑(du_sample (↑x) (idx x_1)) - ↑du_mid) ^ 2 + (-0.389 * (↑(du_sample (↑x) (idx x_1)) - ↑du_mid + ζ x x_1) ^ 2 + t x_1 * (↑(du_sample (↑x) (idx x_1)) - ↑du_mid + ζ x x_1)))) ≤ rexp (∑ x, (1e-10 + log (du_alpha / 0.389) / 2 + t x ^ 2 / (4 * 0.389)))
      exact model (fun i z x => du_alpha * x ^ 2 + (-0.389 * (x + z) ^ 2 + t i * (x + z))) _ fun d i =>
        (moment_le ok a0 le_rfl (t i - 0.778 * ζ d i) (t i * ζ d i - 0.389 * ζ d i ^ 2) fun x => by ring).trans_eq (congrArg _ (by ring))
  --> lap : ∑ n ∈ S, w * rexp (∑ i, du_alpha * (↑(du_sample (↑n) (idx i)) - ↑du_mid) ^ 2) * rexp (-∑ i, du_alpha * (1 + v i) * (O *ᵥ fun i => ↑(du_sample (↑n) (idx i)) - ↑du_mid + ζ n i) i ^ 2) ≤ (∏ x, rexp 1e-10 * √(du_alpha / π)) * ∏ i, √(π / (du_alpha * (1 + v i)))
  simp only [← prod_mul_distrib, e (pos _), ← exp_sum, mul_assoc w, ← exp_add] at lap
  --> lap : ∑ x ∈ S, w * rexp (∑ i, du_alpha * (↑(du_sample (↑x) (idx i)) - ↑du_mid) ^ 2 + -∑ i, du_alpha * (1 + v i) * (O *ᵥ fun i => ↑(du_sample (↑x) (idx i)) - ↑du_mid + ζ x i) i ^ 2) ≤ rexp (∑ x, (1e-10 + log (du_alpha / (du_alpha * (1 + v x))) / 2))
  have := le (holder (A := du_alpha * r) (u := du_alpha * u) (l := fun d : Subtype E => ∑ i, letI x : ℝ := du_sample d (idx i) - du_mid; du_alpha * ((x + ζ d i) ^ 2 - x ^ 2))
    (B := ∑ i, (1e-10 + c * (1 + c) * du_alpha * b i)) hw hc (le_trans ?_ lap) ?_) (by positivity)
  --> this : Fair E fun d => -(c / (1 + c) * (du_alpha * u) * ↑(f d)) - (c * (du_alpha * r + ∑ x, (1e-10 + log (du_alpha / (du_alpha * (1 + v x))) / 2)) + ∑ i, (1e-10 + c * (1 + c) * du_alpha * b i)) / (1 + c)
  · simp only [div_mul_cancel_left₀ ha.ne', log_inv, sum_add_distrib, ← sum_div, sum_neg_distrib, ← mul_sum, sum_const, card_univ, nsmul_eq_mul] at this
    --> this : Fair E fun d => … - (c * (du_alpha * r + (↑(Fintype.card ι) * 1e-10 + (-∑ x, log (1 + v x)) / 2)) + (↑(Fintype.card ι) * 1e-10 + c * (1 + c) * du_alpha * ∑ i, b i)) / (1 + c)
    refine this.mono fun d => ?_
    --> d : Draw
    --> ⊢ … ≤ -(c / (1 + c) * (du_alpha * u) * ↑(f d)) - (c * (du_alpha * r + (↑(Fintype.card ι) * 1e-10 + (-∑ x, log (1 + v x)) / 2)) + (↑(Fintype.card ι) * 1e-10 + c * (1 + c) * du_alpha * ∑ i, b i)) / (1 + c)
    grw [card, hs, du_surprise, du_temper]
    --> ⊢ c / (1 + c) / 2 * (… - (1 + c) * (2 * du_alpha * s + (41.448 * 0 + ↑count / 5000000000) / c)) ≤ … - (c * (du_alpha * r + (↑count * 1e-10 + (-∑ x, log (1 + v x)) / 2)) + (↑count * 1e-10 + c * (1 + c) * du_alpha * s)) / (1 + c)
    exact le_of_eq (by field)
  --> ⊢ ∑ d ∈ S, w * rexp (-∑ i, du_alpha * ((↑(du_sample (↑d) (idx i)) - ↑du_mid + ζ d i) ^ 2 - (↑(du_sample (↑d) (idx i)) - ↑du_mid) ^ 2) - du_alpha * r - du_alpha * u * ↑(f ↑d)) ≤ ∑ x ∈ S, w * rexp (∑ i, du_alpha * (↑(du_sample (↑x) (idx i)) - ↑du_mid) ^ 2 + -∑ i, du_alpha * (1 + v i) * (O *ᵥ fun i => ↑(du_sample (↑x) (idx i)) - ↑du_mid + ζ x i) i ^ 2)
  · gcongr with d
    --> d : Subtype E;  a✝ : d ∈ S
    --> ⊢ … - du_alpha * u * ↑(f ↑d) ≤ ∑ i, du_alpha * (↑(du_sample (↑d) (idx i)) - ↑du_mid) ^ 2 + -∑ i, du_alpha * (1 + v i) * (O *ᵥ fun i => ↑(du_sample (↑d) (idx i)) - ↑du_mid + ζ d i) i ^ 2
    have := mul_le_mul_of_nonneg_left (H d) ha.le
    --> this : du_alpha * ∑ i, v i * (O *ᵥ fun i => ↑(du_sample (↑d) (idx i)) - ↑du_mid + ζ d i) i ^ 2 ≤ du_alpha * (r + u * ↑(f ↑d))
    simp only [mul_assoc, add_mul, one_mul, ← mul_sum, sum_add_distrib, sum_sub_distrib, sum_sq_rot hO]
    --> ⊢ -(du_alpha * (∑ x, (↑(du_sample (↑d) (idx x)) - ↑du_mid + ζ d x) ^ 2 - ∑ x, (↑(du_sample (↑d) (idx x)) - ↑du_mid) ^ 2)) - du_alpha * r - du_alpha * (u * ↑(f ↑d)) ≤ du_alpha * ∑ x, (↑(du_sample (↑d) (idx x)) - ↑du_mid) ^ 2 + -(du_alpha * (∑ x, (↑(du_sample (↑d) (idx x)) - ↑du_mid + ζ d x) ^ 2 + ∑ x, v x * … x ^ 2))
    linarith
  --> ⊢ ∑ d ∈ S, w * rexp (c * ∑ i, du_alpha * ((↑(du_sample (↑d) (idx i)) - ↑du_mid + ζ d i) ^ 2 - (↑(du_sample (↑d) (idx i)) - ↑du_mid) ^ 2)) ≤ rexp (∑ i, (1e-10 + c * (1 + c) * du_alpha * b i))
  · simp only [mul_sum _ _ c]
    --> ⊢ ∑ x ∈ S, w * rexp (∑ i, c * (du_alpha * ((↑(du_sample (↑x) (idx i)) - ↑du_mid + ζ x i) ^ 2 - (↑(du_sample (↑x) (idx i)) - ↑du_mid) ^ 2))) ≤ …
    refine model (fun i z x => c * (du_alpha * ((x + z) ^ 2 - x ^ 2))) _ fun d i => ?_
    --> d : Subtype E;  i : ι
    --> ⊢ (moment fun x => c * (du_alpha * ((x + ζ d i) ^ 2 - x ^ 2))) ≤ rexp (1e-10 + c * (1 + c) * du_alpha * b i)
    grw [← hb d]
    --> ⊢ … ≤ rexp (1e-10 + c * (1 + c) * du_alpha * ζ d i ^ 2)
    exact (moment_le ok ha (by norm_num [du_alpha, du_beta]) (2 * c * du_alpha * ζ d i) (c * du_alpha * ζ d i ^ 2) fun x => by ring).trans_eq (by simp; /-> ⊢ 1e-10 + (2 * c * du_alpha * ζ d i) ^ 2 / (4 * du_alpha) + c * du_alpha * ζ d i ^ 2 = 1e-10 + c * (1 + c) * du_alpha * ζ d i ^ 2 -/ field)

theorem Trial.spec_le (h : Trial idx count E luck) {Q : Matrix ι ι ℝ} (hQ : Q.PosSemidef) (hc : 0 < c) (hu : 0 ≤ u) (H : Near idx s E fun d ξ => ξ ⬝ᵥ Q *ᵥ ξ ≤ r + u * f d) :
    Fair E fun d => du_temper c * (spec du_cap Q - 2 * du_alpha * (r + u * f d) - du_surprise 0 c s count) := by
  obtain ⟨O, μ, hO, hμ, rfl⟩ := spectral hQ
  --> O : Matrix ι ι ℝ;  μ : ι → ℝ;  hO : O * Oᵀ = 1;  hμ : ∀ (i : ι), 0 ≤ μ i
  --> hQ : (Oᵀ * diagonal μ * O).PosSemidef
  --> H : Near idx s E fun d ξ => ξ ⬝ᵥ (Oᵀ * diagonal μ * O) *ᵥ ξ ≤ r + u * ↑(f d)
  --> ⊢ Fair E fun d => du_temper c * (spec du_cap (Oᵀ * diagonal μ * O) - 2 * du_alpha * (r + u * ↑(f d)) - du_surprise 0 c s count)
  rw [spec_conj hO]
  --> ⊢ Fair E fun d => du_temper c * (∑ i, du_cap (μ i) - 2 * du_alpha * (r + u * ↑(f d)) - du_surprise 0 c s count)
  refine h.logdet (mul_eq_one_comm.1 hO) hc (fun i => by have := hμ i; positivity) (fun _ => min_le_left ..) hu (H.mono fun _ ξ => le_trans ?_)
  --> x✝ : Draw;  ξ : ι → ℝ  ⊢ ∑ i, min 4240000000 (μ i) * (O *ᵥ ξ) i ^ 2 ≤ ξ ⬝ᵥ (Oᵀ * diagonal μ * O) *ᵥ ξ
  rw [← mulVec_mulVec, ← mulVec_mulVec, dotProduct_mulVec, vecMul_transpose]
  --> ⊢ ∑ i, min 4240000000 (μ i) * (O *ᵥ ξ) i ^ 2 ≤ O *ᵥ ξ ⬝ᵥ diagonal μ *ᵥ O *ᵥ ξ
  exact sum_le_sum fun i _ => by grw [min_le_right, mulVec_diagonal, sq, mul_left_comm]

end Duo
end

section -- Duo.Test
/-! The statistics of the two-site test. -/
namespace Duo
open Probe Chance Finset Matrix Numerics Real
fast_order
set_option maxHeartbeats 200000

variable {ι ι' κ : Type} [Fintype ι] [DecidableEq ι] [Fintype ι'] [DecidableEq ι'] [Fintype κ] [DecidableEq κ] {n lv count : ℕ} {s : ℝ} {f : Draw → ℕ}

/-- The third step subtracts a multiple of the first. -/
noncomputable def notch (n t : ℕ) : ℝ := if t = 2 then -du_notch n else 0

noncomputable def poly (n : ℕ) (μ : ℝ) : ℕ → ℝ
  | 0 => μ
  | t + 1 => μ * poly n μ t + notch n (t + 1) * μ

theorem rate_eq (l μ) : μ ^ 2 * du_rate n lv l (μ ^ 2) |μ ^ 2 - du_notch n| = du_odds n lv l 0 * poly n μ 0 ^ 2 + du_odds n lv l 1 * poly n μ (du_steps - 1) ^ 2 := by
  simp [du_rate, du_steps, poly, notch]; /-> ⊢ μ ^ 2 * (du_odds n lv l 0 + du_odds n lv l 1 * (μ ^ 2 * (μ ^ 2 - du_notch n) ^ 2)) = du_odds n lv l 0 * μ ^ 2 + du_odds n lv l 1 * (μ * (μ * (μ * μ) + -(du_notch n * μ))) ^ 2 -/ ring

noncomputable def logs (n lv l : ℕ) (μ : κ → ℝ) := ∑ i, du_cap (μ i ^ 2 * du_rate n lv l (μ i ^ 2) |μ i ^ 2 - du_notch n|)

/-- If `logs` is `K`, then small results `f` are unlikely. -/
def Rare (n lv l : ℕ) (s : ℝ) (count : ℕ) (f : Draw → ℕ) (K : ℝ) : Prop :=
  Fair (Pass f) fun d => du_temper (du_odds n lv l 2) * (K - du_nats n lv l s count) + 20.724 * du_luck lv + du_slope n lv l * (65536 - f d)

theorem Rare.le {l K} (h : Rare n lv l s count f K) (hl : l < 2) (tuned : du_tuned n lv s count = 1) (pass : exp (-(20.724 * du_luck lv)) ≤ prob (Pass f)) :
    K ≤ du_nats n lv l s count := by
  obtain ⟨-, -, _, H, -⟩ := one_ne_zero.ite_eq_left_iff.1 tuned
  --> left✝ : 0 < du_limit n 0
  --> H : ∀ l < 2, 0 < du_odds n lv l 0 ∧ 0 < du_odds n lv l 1 ∧ 0 < du_odds n lv l 2
  obtain ⟨_, -, _⟩ := H l hl
  --> left✝ : 0 < du_odds n lv l 0;  right✝ : 0 < du_odds n lv l 2
  have := alpha_pos
  --> this : 0 < du_alpha
  have := exp_le_exp.1 <| pass.trans <| Fair.prob_le h fun d hd =>
    le_add_of_nonneg_right (mul_nonneg (by unfold du_slope du_temper; positivity) (sub_nonneg.2 (Nat.cast_le_ofNat.2 hd)))
  --> this : -(20.724 * du_luck lv) ≤ -(du_temper (du_odds n lv l 2) * (K - du_nats n lv l s count) + 20.724 * du_luck lv)
  exact le_of_mul_le_mul_left (a := du_temper (du_odds n lv l 2)) (by linarith only [this]) (by unfold du_temper; /-> ⊢ 0 < du_odds n lv l 2 / (1 + du_odds n lv l 2) / 2 -/ positivity)

theorem sum_sq_le (tuned : du_tuned n lv s count = 1) {μ : κ → ℝ} (pair : ∀ i, μ i ≠ 0 → ∃ j, -μ j = μ i)
    (key : logs n lv 0 μ ≤ du_nats n lv 0 s count) : ∑ i, μ i ^ 2 ≤ du_price n lv * logs n lv 1 μ := by
  obtain ⟨top, price, -, H, lt, zero, grid⟩ := one_ne_zero.ite_eq_left_iff.1 tuned
  --> top : 0 < du_top n lv 0;  price : 0 < du_price n lv
  --> H : ∀ l < 2, 0 < du_odds n lv l 0 ∧ 0 < du_odds n lv l 1 ∧ 0 < du_odds n lv l 2
  --> lt : du_nats n lv 0 s count < 2 * du_cap (du_top n lv 0 * du_rate n lv 0 (du_top n lv 0) (du_top n lv 0 - du_notch n))
  --> zero : du_top n lv 20 ≤ 0;  grid : ∀ j < 20, du_cover n lv (du_top n lv (j + 1)) (du_top n lv j) = 1
  have mono {l u u' x x' z z'} (hl : l < 2) (u0 : 0 ≤ u) (hu : u ≤ u') (x0 : 0 ≤ x) (hx : x ≤ x') (hz : z ≤ z') :
      du_cap (u * du_rate n lv l x z) ≤ du_cap (u' * du_rate n lv l x' z') := by
    obtain ⟨_, _, c⟩ := H l hl
    --> left✝¹ : 0 < du_odds n lv l 0;  left✝ : 0 < du_odds n lv l 1;  c : 0 < du_odds n lv l 2
    have := u0.trans hu; have := x0.trans hx
    --> this✝ : 0 ≤ u';  this : 0 ≤ x'
    unfold du_rate
    --> ⊢ du_cap (u * (du_odds n lv l 0 + du_odds n lv l 1 * (x ^ (du_steps - 3) * max z 0 ^ 2))) ≤ du_cap (u' * (du_odds n lv l 0 + du_odds n lv l 1 * (x' ^ (du_steps - 3) * max z' 0 ^ 2)))
    exact cap_concave.2 (by positivity) (by gcongr)
  have small (i) : μ i ^ 2 ≤ du_top n lv 0 := by
    by_contra! big
    --> big : du_top n lv 0 < μ i ^ 2  ⊢ False
    have ne : μ i ≠ 0 := sq_pos_iff.1 (top.trans big)
    obtain ⟨j, e⟩ := pair i ne
    --> j : κ;  e : -μ j = μ i
    grw [← key, logs, mono two_pos top.le big.le top.le big.le ((sub_le_sub_right big.le _).trans (le_abs_self _)),
      ← add_le_sum (fun _ _ => le_trans (by simp [cap_zero]) (mono two_pos le_rfl (sq_nonneg _) (sq_nonneg _) le_rfl le_rfl)) (mem_univ i) (mem_univ j)
        (by rintro rfl; exact ne (neg_eq_self.1 e))] at lt
    --> lt : du_cap (μ i ^ 2 * du_rate n lv 0 (μ i ^ 2) |μ i ^ 2 - du_notch n|) + du_cap (μ j ^ 2 * du_rate n lv 0 (μ j ^ 2) |μ j ^ 2 - du_notch n|) < 2 * du_cap (μ i ^ 2 * du_rate n lv 0 (μ i ^ 2) |μ i ^ 2 - du_notch n|)
    simp [neg_eq_iff_eq_neg.1 e, two_mul] at lt
  rw [logs, mul_sum]
  --> ⊢ ∑ i, μ i ^ 2 ≤ ∑ i, du_price n lv * du_cap (μ i ^ 2 * du_rate n lv 1 (μ i ^ 2) |μ i ^ 2 - du_notch n|)
  gcongr with i
  --> i : κ;  a✝ : i ∈ univ
  --> ⊢ μ i ^ 2 ≤ du_price n lv * du_cap (μ i ^ 2 * du_rate n lv 1 (μ i ^ 2) |μ i ^ 2 - du_notch n|)
  obtain ⟨j, hj, p0, p1⟩ := exists_grid (small i) 19 (zero.trans (sq_nonneg _))
  --> j : ℕ;  hj : j < 19 + 1;  p0 : du_top n lv (j + 1) ≤ μ i ^ 2;  p1 : μ i ^ 2 ≤ du_top n lv j
  obtain ⟨low, pos, grid⟩ := one_ne_zero.ite_eq_left_iff.1 (grid j hj)
  --> low : 0 ≤ du_top n lv (j + 1);  pos : 0 < du_top n lv j
  --> grid : du_top n lv j ≤ du_price n lv * du_cap (du_top n lv j * du_rate n lv 1 (du_top n lv (j + 1)) (max (du_top n lv (j + 1) - du_notch n) (du_notch n - du_top n lv j)))
  obtain ⟨_, _, c⟩ := H 1 one_lt_two
  --> left✝¹ : 0 < du_odds n lv 1 0;  left✝ : 0 < du_odds n lv 1 1;  c : 0 < du_odds n lv 1 2
  have cut {y : ℝ} (h : 0 ≤ y) := cap_concave.1.2 h Set.self_mem_Ici (by positivity) (sub_nonneg.2 ((div_le_one pos).2 p1)) (add_sub_cancel ..)
  --> cut : ∀ {y : ℝ}, 0 ≤ y → (μ i ^ 2 / du_top n lv j) • du_cap y + (1 - μ i ^ 2 / du_top n lv j) • du_cap 0 ≤ du_cap ((μ i ^ 2 / du_top n lv j) • y + (1 - μ i ^ 2 / du_top n lv j) • 0)
  simp only [cap_zero, smul_eq_mul, mul_zero, add_zero] at cut
  --> cut : ∀ {y : ℝ}, 0 ≤ y → μ i ^ 2 / du_top n lv j * du_cap y ≤ du_cap (μ i ^ 2 / du_top n lv j * y)
  refine (div_mul_cancel₀ _ pos.ne').ge.trans ((mul_le_mul_of_nonneg_left grid (by positivity)).trans ?_)
  --> ⊢ μ i ^ 2 / du_top n lv j * (du_price n lv * du_cap (du_top n lv j * du_rate n lv 1 (du_top n lv (j + 1)) (max (du_top n lv (j + 1) - du_notch n) (du_notch n - du_top n lv j)))) ≤ …
  grw [mul_left_comm, cut (by unfold du_rate; positivity), ← mul_assoc, div_mul_cancel₀ _ pos.ne']
  --> ⊢ du_price n lv * du_cap (μ i ^ 2 * …) ≤ …
  exact mul_le_mul_of_nonneg_left (mono one_lt_two (sq_nonneg _) le_rfl low p0 (max_le_max (by grw [p0]) (by grw [neg_sub, p1]))) price.le

/-- If the test passes, the norms `g` of the chains are small for some nearby random numbers. -/
def Quiet (idx : ι → ℕ) (n : ℕ) (s : ℝ) (f : Draw → ℕ) (g : (ι → ℝ) → ℕ → ℝ) : Prop :=
  Near idx s (Pass f) fun d ξ => g ξ 0 ≤ du_limit n 0 / 65536 * f d ∧ g ξ (du_steps - 1) ≤ du_limit n 1

def Bound (n lv : ℕ) (s : ℝ) (count : ℕ) (f : Draw → ℕ) (x : ℝ) : Prop := ∃ K, 0 ≤ K ∧ x ≤ du_price n lv * K ∧ Rare n lv 1 s count f K

open MatrixOrder in
/-- `P` makes the probe, `ι'` is the noise, and `J` pairs the eigenvalues. -/
theorem Trial.trace_le {idx : ι ⊕ ι' → ℕ} (h : Trial idx count (Pass f) (du_luck lv)) (tuned : du_tuned n lv s count = 1)
    {T H J : Matrix κ κ ℝ} {P : Matrix κ ι ℝ} (M : ℕ → Matrix κ (ι ⊕ ι') ℝ) (hT : T.IsHermitian) (hH : H.PosSemidef) (hP : (P * Pᵀ - H).PosSemidef)
    (hJ : Jᵀ * J = 1) (anti : J * (T * H) * Jᵀ = -(T * H)) (first : (M 0).toCols₁ = T * P)
    (next : ∀ t, (M (t + 1)).toCols₁ = T * (H * (M t).toCols₁) + notch n (t + 1) • (M 0).toCols₁)
    (run : Quiet idx n s f fun ξ t => M t *ᵥ ξ ⬝ᵥ H *ᵥ M t *ᵥ ξ) : Bound n lv s count f (trace ((T * H) ^ 2)) := by
  obtain ⟨-, price, _, each, -⟩ := one_ne_zero.ite_eq_left_iff.1 tuned
  --> price : 0 < du_price n lv;  left✝ : 0 < du_limit n 0
  --> each : ∀ l < 2, 0 < du_odds n lv l 0 ∧ 0 < du_odds n lv l 1 ∧ 0 < du_odds n lv l 2
  obtain ⟨C, rfl : H = Cᵀ * C⟩ := CStarAlgebra.nonneg_iff_eq_star_mul_self.1 hH.nonneg
  --> C : Matrix κ κ ℝ;  hH : (Cᵀ * C).PosSemidef;  hP : (P * Pᵀ - Cᵀ * C).PosSemidef
  --> anti : J * (T * (Cᵀ * C)) * Jᵀ = -(T * (Cᵀ * C))
  --> next : ∀ (t : ℕ), (M (t + 1)).toCols₁ = T * (Cᵀ * C * (M t).toCols₁) + notch n (t + 1) • (M 0).toCols₁
  --> run : Quiet idx n s f fun ξ t => M t *ᵥ ξ ⬝ᵥ (Cᵀ * C) *ᵥ M t *ᵥ ξ
  --> ⊢ Bound n lv s count f ((T * (Cᵀ * C)) ^ 2).trace
  obtain ⟨O, μ, hO, e : C * T * Cᵀ = _⟩ := eigen (isHermitian_mul_mul_conjTranspose C hT)
  --> O : Matrix κ κ ℝ;  μ : κ → ℝ;  hO : O * Oᵀ = 1;  e : C * T * Cᵀ = Oᵀ * diagonal μ * O
  suffices key : ∀ l < 2, Rare n lv l s count f (logs n lv l μ) by
    --> key : ∀ l < 2, Rare n lv l s count f (logs n lv l μ)
    have le := sum_sq_le tuned (fun i hi => ?_) ((key 0 two_pos).le two_pos tuned h.pass)
    --> le : ∑ i, μ i ^ 2 ≤ du_price n lv * logs n lv 1 μ
    · refine ⟨_, nonneg_of_mul_nonneg_right (le.trans' (by positivity)) price, le_of_eq_of_le ?_ le, key 1 one_lt_two⟩
      --> ⊢ ((T * (Cᵀ * C)) ^ 2).trace = ∑ i, μ i ^ 2
      have := congrArg trace ((congrArg (· ^ 2) e).trans (pow_conj hO μ 2))
      --> this : ((C * T * Cᵀ) ^ 2).trace = (Oᵀ * diagonal (μ ^ 2) * O).trace
      simpa [mul_assoc, trace_mul_comm C, trace_mul_comm Oᵀ, hO, sq] using this
    --> i : κ;  hi : μ i ≠ 0  ⊢ ∃ j, -μ j = μ i
    have k := spec_comm (ι := κ) (κ := κ) (f := fun x => if x = μ i then 1 else 0) (if_neg hi.symm)
    --> k : ∀ (A B : Matrix κ κ ℝ), spec (fun x => if x = μ i then 1 else 0) (A * B) = spec (fun x => if x = μ i then 1 else 0) (B * A)
    have := k C (-(T * Cᵀ))
    --> this : spec (fun x => if x = μ i then 1 else 0) (C * -(T * Cᵀ)) = spec (fun x => if x = μ i then 1 else 0) (-(T * Cᵀ) * C)
    rw [neg_mul, mul_assoc, ← anti, k _ Jᵀ, ← mul_assoc Jᵀ, hJ, one_mul, ← mul_assoc, k _ C, mul_neg, ← mul_assoc, e, ← neg_mul, ← mul_neg,
      diagonal_neg, spec_conj hO, spec_conj hO] at this
    --> this : (∑ i_1, if -μ i_1 = μ i then 1 else 0) = ∑ i_1, if μ i_1 = μ i then 1 else 0
    by_contra! c
    --> c : ∀ (j : κ), -μ j ≠ μ i  ⊢ False
    simp [c, eq_comm (a := (0 : ℝ))] at this
    --> this : ∀ ⦃x : κ⦄, ¬μ x = μ i
    exact this rfl
  intro l hl
  --> l : ℕ;  hl : l < 2
  have pow (t) : ∃ Z, (M t).toCols₁ = Z * P ∧ C * Z * Cᵀ = Oᵀ * diagonal (fun i => poly n (μ i) t) * O := by
    induction t with
    --> ⊢ ∃ Z, (M 0).toCols₁ = Z * P ∧ C * Z * Cᵀ = (Oᵀ * diagonal fun i => poly n (μ i) 0) * O
    | zero => exact ⟨T, first, e⟩
    | succ t ih =>
      --> ih : ∃ Z, (M t).toCols₁ = Z * P ∧ C * Z * Cᵀ = (Oᵀ * diagonal fun i => poly n (μ i) t) * O
      --> ⊢ ∃ Z, (M (t + 1)).toCols₁ = Z * P ∧ C * Z * Cᵀ = (Oᵀ * diagonal fun i => poly n (μ i) (t + 1)) * O
      obtain ⟨Z, a, b⟩ := ih
      --> Z : Matrix κ κ ℝ;  a : (M t).toCols₁ = Z * P
      --> b : C * Z * Cᵀ = (Oᵀ * diagonal fun i => poly n (μ i) t) * O
      refine ⟨T * Cᵀ * C * Z + notch n (t + 1) • T, by simp [next, a, first, Matrix.add_mul, Matrix.mul_assoc], ?_⟩
      --> ⊢ C * (T * Cᵀ * C * Z + notch n (t + 1) • T) * Cᵀ = (Oᵀ * diagonal fun i => poly n (μ i) (t + 1)) * O
      simp only [poly, ← diagonal_add, ← diagonal_mul_diagonal, ← smul_eq_diagonal_mul]
      --> ⊢ … = Oᵀ * ((diagonal μ * diagonal fun i => poly n (μ i) t) + notch n (t + 1) • diagonal μ) * O
      simpa [mul_add, add_mul, mul_assoc, ← mul_assoc O, hO, -diagonal_mul_diagonal, -diagonal_add] using congr($e * $b + notch n (t + 1) • $e)
  choose Z probe pow using pow
  --> Z : ℕ → Matrix κ κ ℝ;  probe : ∀ (t : ℕ), (M t).toCols₁ = Z t * P
  --> pow : ∀ (t : ℕ), C * Z t * Cᵀ = (Oᵀ * diagonal fun i => poly n (μ i) t) * O
  obtain ⟨b0, b1, c⟩ := each l hl
  --> b0 : 0 < du_odds n lv l 0;  b1 : 0 < du_odds n lv l 1;  c : 0 < du_odds n lv l 2
  let Q {ι : Type} (M : ℕ → Matrix κ ι ℝ) := du_odds n lv l 0 • ((M 0)ᵀ * (Cᵀ * C) * M 0) + du_odds n lv l 1 • ((M (du_steps - 1))ᵀ * (Cᵀ * C) * M (du_steps - 1))
  have pos {ι} [Fintype ι] (M : ℕ → Matrix κ ι ℝ) : (Q M).PosSemidef :=
    ((hH.conjTranspose_mul_mul_same _).smul b0.le).add ((hH.conjTranspose_mul_mul_same _).smul b1.le)
  have mul {ι ι' : Type} [Fintype ι] (M : ℕ → Matrix κ ι ℝ) (P : Matrix ι ι' ℝ) : Pᵀ * Q M * P = Q (M · * P) := by
    simp [Q, Matrix.mul_add, Matrix.add_mul, Matrix.mul_assoc]
  have a := spec_form cap_zero cap_concave (pos Z) Cᵀ P hP
  --> a : spec du_cap (Cᵀᵀ * Q Z * Cᵀ) ≤ spec du_cap (Pᵀ * Q Z * P)
  have b := spec_form cap_zero cap_concave (pos M) (fromRows (1 : Matrix ι ι ℝ) 0) (1 : Matrix _ (ι ⊕ ι') ℝ) <| (congrArg PosSemidef
    (by ext (_ | _) (_ | _) <;> simp [transpose_fromRows, one_apply])).mp (posSemidef_self_mul_conjTranspose (fromRows 0 (1 : Matrix ι' ι' ℝ)))
  --> b : spec du_cap ((fromRows 1 0)ᵀ * Q M * fromRows 1 0) ≤ spec du_cap (1ᵀ * Q M * 1)
  have part (t) : M t * fromRows (1 : Matrix ι ι ℝ) (0 : Matrix ι' ι ℝ) = Z t * P := by rw [← fromCols_toCols (M t), fromCols_mul_fromRows]; /-> ⊢ (M t).toCols₁ * 1 + (M t).toCols₂ * 0 = Z t * P -/ simp [probe]
  simp only [mul, part, Matrix.mul_one] at a b
  --> a : spec du_cap (Q fun x => Z x * Cᵀ) ≤ spec du_cap (Q fun x => Z x * P)
  --> b : spec du_cap (Q fun x => Z x * P) ≤ spec du_cap (Q fun x => M x)
  refine (h.spec_le (f := f) (r := du_odds n lv l 1 * du_limit n 1) (u := du_odds n lv l 0 * (du_limit n 0 / 65536)) (pos M) c (by positivity) (run.mono fun _ ξ k => by
    --> x✝ : Draw;  ξ : ι ⊕ ι' → ℝ
    --> k : (fun ξ t => M t *ᵥ ξ ⬝ᵥ (Cᵀ * C) *ᵥ M t *ᵥ ξ) ξ 0 ≤ du_limit n 0 / 65536 * ↑(f x✝) ∧ (fun ξ t => M t *ᵥ ξ ⬝ᵥ (Cᵀ * C) *ᵥ M t *ᵥ ξ) ξ (du_steps - 1) ≤ du_limit n 1
    --> ⊢ ξ ⬝ᵥ Q M *ᵥ ξ ≤ du_odds n lv l 1 * du_limit n 1 + du_odds n lv l 0 * (du_limit n 0 / 65536) * ↑(f x✝)
    simp only [Q, add_mulVec, smul_mulVec, dotProduct_add, dotProduct_smul, smul_eq_mul, ← mulVec_mulVec, dotProduct_mulVec _ (M _)ᵀ,
      vecMul_transpose] at k ⊢
    --> k : M 0 *ᵥ ξ ⬝ᵥ Cᵀ *ᵥ C *ᵥ M 0 *ᵥ ξ ≤ du_limit n 0 / 65536 * ↑(f x✝) ∧ M (du_steps - 1) *ᵥ ξ ⬝ᵥ Cᵀ *ᵥ C *ᵥ M (du_steps - 1) *ᵥ ξ ≤ du_limit n 1
    --> ⊢ du_odds n lv l 0 * M 0 *ᵥ ξ ⬝ᵥ Cᵀ *ᵥ C *ᵥ M 0 *ᵥ ξ + du_odds n lv l 1 * M (du_steps - 1) *ᵥ ξ ⬝ᵥ Cᵀ *ᵥ C *ᵥ M (du_steps - 1) *ᵥ ξ ≤ …
    grw [k.1, k.2, mul_assoc, add_comm])).mono fun d => ?_
  --> d : Draw
  --> ⊢ du_temper (du_odds n lv l 2) * (logs n lv l μ - du_nats n lv l s count) + 20.724 * du_luck lv + du_slope n lv l * (65536 - ↑(f d)) ≤ du_temper (du_odds n lv l 2) * (spec du_cap (Q M) - 2 * du_alpha * (du_odds n lv l 1 * du_limit n 1 + du_odds n lv l 0 * (du_limit n 0 / 65536) * ↑(f d)) - du_surprise 0 (du_odds n lv l 2) s count)
  have : 0 ≤ du_temper (du_odds n lv l 2) := by unfold du_temper; /-> ⊢ 0 ≤ du_odds n lv l 2 / (1 + du_odds n lv l 2) / 2 -/ positivity
  suffices e : logs n lv l μ = spec du_cap (Q (Z · * Cᵀ)) by
    --> e : logs n lv l μ = spec du_cap (Q fun x => Z x * Cᵀ)
    grw [← b, ← a, e, du_nats, du_slope, du_surprise, du_surprise, du_temper]
    exact le_of_eq (by field)
  simp only [logs, rate_eq, ← spec_conj hO, ← diagonal_add, ← diagonal_mul_diagonal, ← smul_eq_diagonal_mul]
  --> ⊢ spec du_cap (Oᵀ * ((du_odds n lv l 0 • diagonal fun i => poly n (μ i) 0 ^ 2) + du_odds n lv l 1 • diagonal fun i => poly n (μ i) (du_steps - 1) ^ 2) * O) = spec du_cap (Q fun x => Z x * Cᵀ)
  have this (t) : Oᵀ * diagonal (fun i => poly n (μ i) t ^ 2) * O = (C * Z t * Cᵀ)ᵀ * (C * Z t * Cᵀ) :=
    (pow_conj hO _ 2).symm.trans (by rw [pow]; /-> t : ℕ  ⊢ ((Oᵀ * diagonal fun i => poly n (μ i) t) * O) ^ 2 = ((Oᵀ * diagonal fun i => poly n (μ i) t) * O)ᵀ * ((Oᵀ * diagonal fun i => poly n (μ i) t) * O) -/ simp [sq, mul_assoc])
  simp only [mul_add, add_mul, Matrix.mul_smul, Matrix.smul_mul, this]
  --> ⊢ spec du_cap (du_odds n lv l 0 • ((C * Z 0 * Cᵀ)ᵀ * (C * Z 0 * Cᵀ)) + du_odds n lv l 1 • ((C * Z (du_steps - 1) * Cᵀ)ᵀ * (C * Z (du_steps - 1) * Cᵀ))) = spec du_cap (Q fun x => Z x * Cᵀ)
  simp [Q, mul_assoc]

theorem lt_prob {P} (h : Likely P) : exp (-20.724) < prob P := h.lt.trans_le' <| by
  --> ⊢ rexp (-20.724) ≤ 1 / 10 ^ 9
  grw [show (-20.724 : ℝ) = (64 : ℕ) * (69 / 16000) - 21 by norm_num, exp_sub, exp_nat_mul, ← exp_one_rpow 21, ← exp_one_gt_d9,
    exp_bound_div_one_sub_of_interval] <;> norm_num

/-- The five tests share one allowance of luck. -/
theorem exists_luck {P : ℕ → Draw → Prop} (h : Likely fun d => ∀ n < 5, P n (part d n)) :
    ∃ θ : ℕ → ℝ, ∑ n ∈ range 5, θ n < 1 ∧ (∀ n, 0 ≤ θ n) ∧ ∀ n < 5, exp (-(20.724 * θ n)) ≤ prob (P n) := by
  have pos (n) (hn : n < 5) : 0 < prob (P n) := ((h.mono fun _ h => h n hn).of_part n).lt.trans' (by simp)
  refine ⟨fun n => -log (prob (P n)) / 20.724, ?_, fun _ => div_nonneg (neg_nonneg.2 (log_nonpos prob_nonneg prob_le_one')) (by norm_num), fun n hn => ?_⟩
  --> ⊢ ∑ n ∈ range 5, (fun n => -log (prob (P n)) / 20.724) n < 1
  · simp only [← mem_range] at h pos
    --> h : Likely fun d => ∀ n ∈ range 5, P n (part d n);  pos : ∀ n ∈ range 5, 0 < prob (P n)
    have := log_lt_log (exp_pos _) ((lt_prob h).trans_le (prob_parts _ P))
    --> this : log (rexp (-20.724)) < log (∏ i ∈ range 5, prob (P i))
    rw [log_exp, log_prod fun n hn => (pos n hn).ne'] at this
    --> this : -20.724 < ∑ i ∈ range 5, log (prob (P i))
    rw [← sum_div, sum_neg_distrib]
    --> ⊢ (-∑ x ∈ range 5, log (prob (P x))) / 20.724 < 1
    norm_num; /-> ⊢ (-∑ x ∈ range 5, log (prob (P x))) / (5181 / 250) < 1 -/ linarith
  --> n : ℕ;  hn : n < 5  ⊢ rexp (-(20.724 * (fun n => -log (prob (P n)) / 20.724) n)) ≤ prob (P n)
  · rw [mul_div_cancel₀ _ (by norm_num), neg_neg, exp_log (pos n hn)]

theorem exists_case {θ : ℕ → ℝ} (lt : ∑ n ∈ range 5, θ n < 1) (pos : ∀ n, 0 ≤ θ n) : ∃ t < 5, ∀ n < 5, θ n ≤ du_luck (du_case t n) := by
  obtain ⟨m, hm, max⟩ := (range 5).exists_max_image θ ⟨0, by decide⟩
  --> m : ℕ;  hm : m ∈ range 5;  max : ∀ x' ∈ range 5, θ x' ≤ θ m
  have one := (single_le_sum (fun n _ => pos n) hm).trans lt.le
  --> one : θ m ≤ 1
  refine ⟨m, mem_range.1 hm, fun n hn => ?_⟩
  --> n : ℕ;  hn : n < 5  ⊢ θ n ≤ du_luck (du_case m n)
  obtain rfl | ne := eq_or_ne n m
  --> hm : n ∈ range 5;  max : ∀ x' ∈ range 5, θ x' ≤ θ n;  one : θ n ≤ 1  ⊢ θ n ≤ du_luck (du_case n n)
  · simpa [du_case, du_luck]
  --> ne : n ≠ m
  rw [du_luck, du_case, if_neg ne, if_pos rfl]
  --> ⊢ θ n ≤ 1 / 2
  linarith [add_le_sum (fun n _ => pos n) (mem_range.2 hn) hm ne, max n (mem_range.2 hn)]

end Duo
end

section -- Duo.Pair
/-! Two symmetric matrices are tested at once, as the real and imaginary parts of an antilinear map. -/
namespace Duo
open Matrix Kronecker Numerics
set_option maxHeartbeats 200000

variable {ι ι' κ : Type} [Fintype ι] [DecidableEq ι] [Fintype ι'] [DecidableEq ι'] [Fintype κ] [DecidableEq κ] {n lv count : ℕ} {s : ℝ}

def σx : Matrix (Fin 2) (Fin 2) ℝ := !![0, 1; 1, 0]
def σz : Matrix (Fin 2) (Fin 2) ℝ := !![1, 0; 0, -1]

theorem Trial.pair_le {idx : Fin 2 × ι ⊕ ι' → ℕ} {f} (h : Trial idx count (Pass f) (du_luck lv)) (tuned : du_tuned n lv s count = 1)
    {A B H : Matrix κ κ ℝ} {P : Matrix κ ι ℝ} (hA : Aᵀ = A) (hB : Bᵀ = B) (hH : H.PosSemidef) (hP : (P * Pᵀ - H).PosSemidef)
    (w : (Fin 2 × ι ⊕ ι' → ℝ) → ℕ → Matrix κ (Fin 2) ℝ) (lin : ∀ (r : ℝ) ξ η t, w (ξ + r • η) t = w ξ t + r • w η t)
    (probe : ∀ g t, letI v := w (Sum.elim (vec g) 0); letI u := if t = 0 then P * g else H * v t; v (t + 1) = A * u * σz + B * u * σx + notch n t • v 1)
    (run : Quiet idx n s f fun ξ t => trace ((w ξ (t + 1))ᵀ * (H * w ξ (t + 1)))) :
    Bound n lv s count f (2 * (trace ((A * H) ^ 2) + trace ((B * H) ^ 2))) := by
  have e : σxᵀ = σx ∧ σzᵀ = σz ∧ σx * σx = 1 ∧ σz * σz = 1 ∧ σz * σx = (-1 : ℝ) • (σx * σz) ∧ trace (σx * σz) = 0 := by
    simp [σx, σz, ← Matrix.ext_iff, trace_fin_two]
  have e' (M) : σx * (σx * M) = M ∧ σz * (σz * M) = M ∧ σz * (σx * M) = (-1 : ℝ) • (σx * (σz * M : Matrix (Fin 2) (Fin 2) ℝ)) := by simp [← mul_assoc, e]
  have this (t) : ∃ M : Matrix _ _ ℝ, ∀ ξ, M *ᵥ ξ = vec (w ξ (t + 1)) :=
    have zero : w 0 (t + 1) = 0 := by simpa using lin 1 0 0 (t + 1)
    ⟨_, LinearMap.toMatrix'_mulVec ⟨⟨fun ξ => vec (w ξ (t + 1)), fun ξ η => by simpa [vec_add] using congrArg vec (lin 1 ξ η _)⟩,
      fun r ξ => by simpa [zero, vec_smul] using congrArg vec (lin r 0 ξ (t + 1))⟩⟩
  --> this : ∀ (t : ℕ), ∃ M, ∀ (ξ : Fin 2 × ι ⊕ ι' → ℝ), M *ᵥ ξ = (w ξ (t + 1)).vec
  choose M hM using this
  --> M : ℕ → Matrix (Fin 2 × κ) (Fin 2 × ι ⊕ ι') ℝ
  --> hM : ∀ (t : ℕ) (ξ : Fin 2 × ι ⊕ ι' → ℝ), M t *ᵥ ξ = (w ξ (t + 1)).vec
  have k (u) : vec (A * u * σz + B * u * σx) = (σz ⊗ₖ A + σx ⊗ₖ B) *ᵥ vec u := by simp only [add_mulVec, kronecker_mulVec_vec, e, vec_add]
  have part (t x) : (M t).toCols₁ *ᵥ x = vec (w (Sum.elim x 0) (t + 1)) := by rw [← hM, ← fromCols_toCols (M t), fromCols_mulVec_sumElim]; /-> ⊢ ((M t).toCols₁.fromCols (M t).toCols₂).toCols₁ *ᵥ x = (M t).toCols₁ *ᵥ x + (M t).toCols₂ *ᵥ 0 -/ simp
  refine (congrArg _ ?_).mpr (h.trace_le tuned (T := σz ⊗ₖ A + σx ⊗ₖ B) (J := (σx * σz) ⊗ₖ 1) (P := 1 ⊗ₖ P) M ?_ (.kronecker .one hH) ?_ ?_ ?_ ?_ (fun t => ?_)
    (by simpa only [← vec_dotProduct_vec, vec_mul_eq_mulVec, hM] using run))
  --> ⊢ 2 * … = (((kroneckerMap (fun x1 x2 => x1 * x2) σz A + kroneckerMap (fun x1 x2 => x1 * x2) σx B) * kroneckerMap (fun x1 x2 => x1 * x2) 1 H) ^ 2).trace
  · simp [sq, add_mul, mul_add, ← mul_kronecker_mul, trace_kronecker, e]
  --> ⊢ (kroneckerMap (fun x1 x2 => x1 * x2) σz A + kroneckerMap (fun x1 x2 => x1 * x2) σx B).IsHermitian
  · simp [IsHermitian, ← kroneckerMap_transpose, e, hA, hB]
  --> ⊢ (kroneckerMap (fun x1 x2 => x1 * x2) 1 P * (kroneckerMap (fun x1 x2 => x1 * x2) 1 P)ᵀ - kroneckerMap (fun x1 x2 => x1 * x2) 1 H).PosSemidef
  · rw [← kroneckerMap_transpose, ← mul_kronecker_mul, ← sub_add_cancel (P * Pᵀ) H, transpose_one, mul_one, kronecker_add, add_sub_cancel_right]
    --> ⊢ (kroneckerMap (fun x1 x2 => x1 * x2) 1 (P * Pᵀ - H)).PosSemidef
    exact .kronecker .one hP
  --> ⊢ (kroneckerMap (fun x1 x2 => x1 * x2) (σx * σz) 1)ᵀ * kroneckerMap (fun x1 x2 => x1 * x2) (σx * σz) 1 = 1
  · simp [← kroneckerMap_transpose, ← mul_kronecker_mul, mul_assoc, e, e']
  --> ⊢ kroneckerMap (fun x1 x2 => x1 * x2) (σx * σz) 1 * ((kroneckerMap (fun x1 x2 => x1 * x2) σz A + kroneckerMap (fun x1 x2 => x1 * x2) σx B) * kroneckerMap (fun x1 x2 => x1 * x2) 1 H) * (kroneckerMap (fun x1 x2 => x1 * x2) (σx * σz) 1)ᵀ = -((kroneckerMap (fun x1 x2 => x1 * x2) σz A + kroneckerMap (fun x1 x2 => x1 * x2) σx B) * kroneckerMap (fun x1 x2 => x1 * x2) 1 H)
  · rw [← neg_one_smul ℝ]
    --> ⊢ kroneckerMap (fun x1 x2 => x1 * x2) (σx * σz) 1 * ((kroneckerMap (fun x1 x2 => x1 * x2) σz A + kroneckerMap (fun x1 x2 => x1 * x2) σx B) * kroneckerMap (fun x1 x2 => x1 * x2) 1 H) * (kroneckerMap (fun x1 x2 => x1 * x2) (σx * σz) 1)ᵀ = -1 • ((kroneckerMap (fun x1 x2 => x1 * x2) σz A + kroneckerMap (fun x1 x2 => x1 * x2) σx B) * kroneckerMap (fun x1 x2 => x1 * x2) 1 H)
    simp [← kroneckerMap_transpose, ← mul_kronecker_mul, add_mul, mul_add, mul_assoc, e, e', smul_kronecker, smul_smul, -neg_smul]
  --> ⊢ (M 0).toCols₁ = (kroneckerMap (fun x1 x2 => x1 * x2) σz A + kroneckerMap (fun x1 x2 => x1 * x2) σx B) * kroneckerMap (fun x1 x2 => x1 * x2) 1 P
  all_goals
    refine ext_iff_mulVec.2 (vec_bijective.2.forall.2 fun g => ?_)
    rw [part, probe, vec_add, k]
    simp only [add_mulVec (_ * _), smul_mulVec, ← mulVec_mulVec, part, ← vec_mul_eq_mulVec, vec_smul]
    simp [notch]

end Duo
end

section -- Duo.Step
/-! A chain is an exact linear recursion, for slightly different noise. -/
namespace Duo
open Chance Finset Matrix Kronecker Numerics Spin
fast_order
set_option maxHeartbeats 200000
noncomputable section

abbrev Leg (n : ℕ) := Bond n × State n
abbrev Square (n : ℕ) := Matrix (Leg n) (Leg n) ℝ
abbrev Both (n : ℕ) := Matrix (Leg n ⊕ Bond n) (Fin 2) ℝ

variable {n a t u : ℕ} {d : Draw} {C : en_Cert} {x y : ℕ → ℕ → ℕ → ℕ} {V : Wide n}

def gate (n a u : ℕ) := weight n a ⊗ₖ metric n u
def gram (n : ℕ) := fromBlocks (gate n 0 1) 0 0 (diagonal fun i : Bond n => (sp_real (sp_m n i))⁻¹)
def both (n : ℕ) (S : du_State) : Both n := fromRows (wide n 23 S.y) (narrow n 4 S.Z.word)

def twist (C : en_Cert) (t : ℕ) (ξ : Noise n) (U : Wide n) : Wide n :=
  letI x := gate n 12 2 * (U * σx) + noise t 12 ξ
  U * σz + diagonal (fun p : Leg n => sp_real (sp_mu2 n p.2)) * x + blockDiagonal (mat C n 13) * apart C t 12 ξ x + noise t 17 ξ

def step (C : en_Cert) (t : ℕ) (ξ : Noise n) (w : Both n) (V V' : Wide n) : Both n :=
  letI x := gate n 6 1 * (fromCols (1 : Square n) (cols (mat C n 3)) * w + noise t 5 ξ) + V + noise t 6 ξ
  letI y := V' + block C t 18 ξ (gate n 18 2 * twist C t ξ (block C t 6 ξ x) + noise t 18 ξ)
  fromRows y (collect C (t + 1) 0 ξ (gate n 0 1 * y + noise (t + 1) 0 ξ))

def run (C : en_Cert) (ξ : Noise n) (q : Both n) : ℕ → Both n
  | 0 => fromRows 0 (weight n 4 * q.toRows₂ + murmur 0 4 ξ)
  | t + 1 => step C t ξ (run C ξ q t) (if t = 0 then q.toRows₁ else 0) (notch n t • (run C ξ q (t - 1)).toRows₁)

abbrev length (w : Both n) := trace (wᵀ * (gram n * w))

def states (C : en_Cert) (n : ℕ) (d : Draw) : ℕ → du_State
  | 0 => du_begin (du_machine C n) n d
  | t + 1 => du_step (du_machine C n) n d t (du_zeros n (du_machine C n)) (states C n d t)

abbrev Seed (n : ℕ) := Bond n × Cube n ⊕ Bond n

def colour (n : ℕ) : Matrix (Leg n ⊕ Bond n) (Seed n) ℝ :=
  fromBlocks (diagonal (fun i : Bond n => sp_real (sp_rho n i)) ⊗ₖ root n) 0 0 (diagonal fun i => (√(sp_real (sp_m n i)))⁻¹)

def seat : Seed n → Bond n × ℕ := Sum.elim (.map id spot) (·, 8192)
def white (n : ℕ) (d : Draw) : Matrix (Seed n) (Fin 2) ℝ := .of fun p c => du_gauss d 0 c (seat p).1 (seat p).2 - du_mid

def Start (a : ℕ) (y : ℕ → ℕ → ℕ → ℕ) (V : Wide n) : Prop := ∃ w : Fin 2 → Bond n → State n → ℝ,
  (∀ (c : Fin 2) (i : Bond n), Row i (du_fold n a y c i) (w c i) 11) ∧ ∀ c i e, V (i, e) c = du_factor n (a + 24) i * w c i e

theorem start_zero : Start a (fun _ _ _ => du_one) (0 : Wide n) := ⟨_, fun _ _ => .refl (by simp), by simp [fold_one]⟩

theorem kron_apply {κ} [Fintype κ] (f : Bond n → ℝ) (A : Matrix (State n) κ ℝ) (U : Matrix (Bond n × κ) (Fin 2) ℝ) (i e c) :
    (diagonal f ⊗ₖ A * U) (i, e) c = f i * ∑ k, A e k * U (i, k) c := by
  simp [mul_apply, Fintype.sum_prod_type, diagonal_apply, mul_sum, mul_assoc]

theorem gate_apply (b i e c) : (gate n a u * wide n b x) (i, e) c =
    du_row_weight n a i * (du_unit n b i * ∑ k, metric n u e k * mirror i k fun o => dec (x c i o)) := by
  simp only [gate, weight, kron_apply, wide, of_apply, mul_left_comm (metric ..), ← mul_sum]

variable (h : Fit C n)
include h

local notation "M" => du_machine C n
local notation "G" => du_grid n
attribute [local irreducible] du_stage du_zeros du_row du_operand Rep du_sum du_kron du_word du_state du_digits du_summands du_kernel du_mul

theorem Fit.loss : 0 < du_loss n := mul_pos two_pos (mul_pos (mul_pos (h.most 0 (by simp)) (h.most 1 (by simp))) (h.most 2 (by simp)))

theorem Fit.input {X s f} (e : X = du_input G n d t a (du_product G n u s) y f) (hx : Reads n s x) (ok : Clean n X.bad) (hy : Start a y V)
    (ha : a < 24 ∧ a % 6 = 0 ∧ 4 ≤ 24 * t + a ∧ u < 3 ∧ u ≠ 0 := by omega) :
    Some d (24 * t + a) (24 * t + a + 1) fun ξ => Duo.wide n a X.word = gate n a u * Duo.wide n ((a + 23) % 24) x + V + noise t a ξ := by
  obtain ⟨w, hy, hV⟩ := hy
  --> w : Fin 2 → Bond n → State n → ℝ
  --> hy : ∀ (c : Fin 2) (i : Bond n), Row (↑i) (du_fold n a y ↑c ↑i) (w c i) 11
  --> hV : ∀ (c : Fin 2) (i : Bond n) (e : State n), V (i, e) c = du_factor n (a + 24) ↑i * w c i e
  subst e
  --> ok : Clean n (du_input G n d t a (du_product G n u s) y f).bad
  --> ⊢ Some d (24 * t + a) (24 * t + a + 1) fun ξ => Duo.wide n a (du_input G n d t a (du_product G n u s) y f).word = …
  refine (h.wide ((h.noisy rfl ok).made (by omega)) (fun c i _ => h.sector ha.2.1 i.2 (h.product (by omega) c.2 i.2 (by omega) hx) (by norm_num [du_carry, ha]))
    hy (by omega) fun c i e => ?_).mono fun _ k => k.eq
  --> c : Fin 2;  i : Bond n;  e : State n
  --> ⊢ (… + V) (i, e) c = du_first n a ↑i * ((∑ e', metric n u e e' * mirror (↑i) e' fun o => dec (x (↑c) (↑i) o)) / 2 / du_loss n) + du_factor n (a + 24) ↑i * w c i e + mirror (↑i) e fun x => 0
  have := h.loss
  --> this : 0 < du_loss n
  simp [gate_apply, hV, du_first, ha, show a % 2 = 0 by omega]; /-> ⊢ du_row_weight n a ↑i * (du_unit n ((a + 23) % 24) ↑i * ∑ k, metric n u e k * mirror (↑i) k fun o => dec (x (↑c) (↑i) o)) = du_row_weight n a ↑i * du_unit n ((a + 23) % 24) ↑i * (2 * du_loss n) * ((∑ k, metric n u e k * mirror (↑i) k fun o => dec (x (↑c) (↑i) o)) / 2 / du_loss n) -/ field

theorem Fit.norm {S : du_State} (k : Reads n y S.y) : length (both n S) ≤ ∑ j ∈ range (2 * sp_chi n), du_norm n y (du_product G n 1 y) S.Z.word (j % 2) (j / 2) := by
  rw [en_Tensor.sum_blocks, sum_comm, length, gram, both, fromBlocks_mul_fromRows, transpose_fromRows, fromCols_mul_fromRows]
  --> ⊢ ((Duo.wide n 23 S.y)ᵀ * (gate n 0 1 * Duo.wide n 23 S.y + 0 * Duo.narrow n 4 S.Z.word) + (Duo.narrow n 4 S.Z.word)ᵀ * (0 * Duo.wide n 23 S.y + (diagonal fun i => (sp_real (sp_m n ↑i))⁻¹) * Duo.narrow n 4 S.Z.word)).trace ≤ ∑ y_1 ∈ range 2, ∑ x ∈ range (sp_chi n), du_norm n y (du_product G n 1 y) S.Z.word ((2 * x + y_1) % 2) ((2 * x + y_1) / 2)
  simp only [sum_range, Matrix.zero_mul, add_zero, zero_add, mul_comm 2, pair_div, pair_mod, Fin.is_lt]
  --> ⊢ ((Duo.wide n 23 S.y)ᵀ * (gate n 0 1 * Duo.wide n 23 S.y) + (Duo.narrow n 4 S.Z.word)ᵀ * (… * Duo.narrow n 4 S.Z.word)).trace ≤ ∑ x, ∑ x_1, du_norm n y (du_product G n 1 y) S.Z.word ↑x ↑x_1
  refine sum_le_sum fun c _ => ?_
  --> c : Fin 2;  x✝ : c ∈ univ  ⊢ ….diag c ≤ ∑ x, du_norm n y (du_product G n 1 y) S.Z.word ↑c ↑x
  rw [diag_apply, Matrix.add_apply, mul_apply, mul_apply, Fintype.sum_prod_type, ← sum_add_distrib]
  --> ⊢ ∑ x, (∑ y, (Duo.wide n 23 S.y)ᵀ c (x, y) * (gate n 0 1 * Duo.wide n 23 S.y) (x, y) c + (Duo.narrow n 4 S.Z.word)ᵀ c x * … x c) ≤ …
  refine sum_le_sum fun i _ => ?_
  --> i : Bond n;  x✝ : i ∈ univ
  --> ⊢ ∑ y, (Duo.wide n 23 S.y)ᵀ c (i, y) * (gate n 0 1 * Duo.wide n 23 S.y) (i, y) c + (Duo.narrow n 4 S.Z.word)ᵀ c i * … i c ≤ du_norm n y (du_product G n 1 y) S.Z.word ↑c ↑i
  have := h.loss
  --> this : 0 < du_loss n
  replace k := sum_le_sum fun (e : State n) (_ : e ∈ univ) => ((k c i).2 i.2 e).upper (h.product (u := 1) (by simp) c.2 i.2 (by simp) k e)
  --> k : ∑ i_1, entry n S.y ↑c ↑i ↑i_1 * ((∑ e', metric n 1 i_1 e' * mirror (↑i) e' fun o => dec (S.y (↑c) (↑i) o)) / 2 / du_loss n) ≤ ∑ i_1, (↑(du_times (y (↑c) (↑i) (du_code n ↑i_1)) (du_product G n 1 y ↑c ↑i ↑i_1) - 571957152676052992) - 4503599627370483) / ↑du_one
  rw [← sum_div, sum_sub_distrib, Fin.sum_const, nsmul_eq_mul'] at k
  --> k : … ≤ (∑ x, ↑(du_times (y (↑c) (↑i) (du_code n ↑x)) (du_product G n 1 y ↑c ↑i ↑x) - 571957152676052992) - 4503599627370483 * ↑(en_states n)) / ↑du_one
  grw [du_norm, Nat.cast_sum, sum_range, ← k, mul_sum]
  --> ⊢ … ≤ ∑ i_1, 4 * du_loss n * (sp_real (sp_rho n ↑i) * du_unit n 23 ↑i) ^ 2 * (entry n S.y ↑c ↑i ↑i_1 * ((∑ e', metric n 1 i_1 e' * mirror (↑i) e' fun o => dec (S.y (↑c) (↑i) o)) / 2 / du_loss n)) + (du_unit n 4 ↑i * (↑(min (S.Z.word (↑c) (↑i) 0) du_max) / ↑du_one - 1)) ^ 2 / sp_real (sp_m n ↑i)
  refine (congrArg₂ _ (sum_congr rfl fun e _ => ?_) ?_).le
  --> e : State n;  x✝ : e ∈ univ
  --> ⊢ (Duo.wide n 23 S.y)ᵀ c (i, e) * (gate n 0 1 * Duo.wide n 23 S.y) (i, e) c = … * (entry n S.y ↑c ↑i ↑e * ((∑ e', metric n 1 e e' * …) / 2 / du_loss n))
  · rw [gate_apply]; simp [Duo.wide, entry, du_row_weight]; /-> ⊢ (du_unit n 23 ↑i * mirror (↑i) e fun o => dec (S.y (↑c) (↑i) o)) * (sp_real (sp_rho n ↑i) ^ 2 * (du_unit n 23 ↑i * ∑ k, metric n 1 e k * mirror (↑i) k fun o => dec (S.y (↑c) (↑i) o))) = … * ((mirror (↑i) e fun o => dec (S.y (↑c) (↑i) o)) / 2 * ((∑ k, metric n 1 e k * mirror (↑i) k fun o => dec (S.y (↑c) (↑i) o)) / 2 / du_loss n)) -/ field
  --> ⊢ (Duo.narrow n 4 S.Z.word)ᵀ c i * ((diagonal fun i => (sp_real (sp_m n ↑i))⁻¹) * Duo.narrow n 4 S.Z.word) i c = (du_unit n 4 ↑i * (↑(min (S.Z.word (↑c) (↑i) 0) du_max) / ↑du_one - 1)) ^ 2 / sp_real (sp_m n ↑i)
  · simp [Duo.narrow, dec, cast_one]; /-> ⊢ du_unit n 4 ↑i * (min ↑(S.Z.word (↑c) (↑i) 0) ↑du_max / 2 ^ 59 - 1) * ((sp_real (sp_m n ↑i))⁻¹ * (du_unit n 4 ↑i * (min ↑(S.Z.word (↑c) (↑i) 0) ↑du_max / 2 ^ 59 - 1))) = (du_unit n 4 ↑i * (min ↑(S.Z.word (↑c) (↑i) 0) ↑du_max / 2 ^ 59 - 1)) ^ 2 / sp_real (sp_m n ↑i) -/ ring

variable (al : du_aligned n = 1) {E : Draw → Prop} {S S' : Subtype E → du_State} {V : Subtype E → Wide n}
include al

theorem Game.input (t a u) {X : Subtype E → du_Operand} {s x y : Subtype E → ℕ → ℕ → ℕ → ℕ} {f : Subtype E → ℕ → ℕ}
    (e : ∀ d : Subtype E, X d = du_input G n d t a (du_product G n u (s d)) (y d) (f d)) (hx : ∀ d, Reads n (s d) (x d)) (ok : ∀ d, Clean n (X d).bad)
    (hy : ∀ d, Start a (y d) (V d)) (past : Past (24 * t + a) fun d => (s d, x d, y d, f d, V d))
    (ha : a < 24 ∧ a % 6 = 0 ∧ 4 ≤ 24 * t + a ∧ u < 3 ∧ u ≠ 0 := by omega) : Past (24 * t + a + 1) X ∧
    Game (24 * t + a) (24 * t + a + 1) fun d ξ => wide n a (X d).word = gate n a u * wide n ((a + 23) % 24) (x d) + V d + noise t a ξ := by
  have k (d d') (e) := past d d' e
  --> k : ∀ (d d' : Subtype E), Agree (24 * t + a) ↑d ↑d' → (fun d => (s d, x d, y d, f d, V d)) d = (fun d => (s d, x d, y d, f d, V d)) d'
  simp only [Prod.ext_iff] at k
  --> k : ∀ (d d' : Subtype E), Agree (24 * t + a) ↑d ↑d' → s d = s d' ∧ x d = x d' ∧ y d = y d' ∧ f d = f d' ∧ V d = V d'
  refine ⟨fun d d' same => ?_, (Game.noisy h al (Shifts.wide h t a) (fun d => h.noisy (e d) (ok d)) (fun d => h.input (e d) (hx d) (ok d) (hy d) ha)
    fun _ _ e => by simp only [k _ _ e]).2⟩
  --> d d' : Subtype E;  same : Agree (24 * t + a + 1) ↑d ↑d'  ⊢ X d = X d'
  simp only [e, k d d' fun r h => same r (by omega), du_input, same.noisy (lt_add_one _)]

theorem Game.twist {A Y : Subtype E → du_Array} (e : ∀ d : Subtype E, Y d = du_omega n d t M (du_zeros n M) (A d)) (ok : ∀ d, Clean n (Y d).bad) :
    (∀ d, Clean n (A d).bad) ∧ (Past (24 * t + 12) A → Past (24 * t + 18) Y ∧
      Game (24 * t + 12) (24 * t + 18) fun d ξ => wide n 17 (du_word (Y d)) = twist C t ξ (wide n 11 (du_word (A d)))) := by
  let X (d : Subtype E) := du_input G n d t 12 (du_product G n 2 fun c => du_state n (A d) (1 - c)) (fun _ _ _ => du_one) (A d).bad
  let T (d : Subtype E) := du_apart G n d t 12 (du_plain n 13 (du_row M (M).Fp (X d)) (du_zeros n M)) fun _ => 0
  replace e (d : Subtype E) : Y d = du_output G n d t 17 (pass C n 13 (T d) 0) (du_zeros n M) (fun c i o => du_flip c (du_word (A d) c i o))
    (fun c i o => du_times (du_weight n 2 (o / 2)) (du_read (en_slots n) (X d) c i o)) fun j => (T d).bad j + (X d).bad j := by rw [← pass_eq]; /-> ⊢ Y d = du_output G n (↑d) t 17 (du_pass n (du_row M (kernel C 13) (T d)) 13) (du_zeros n M) … … fun j => (T d).bad j + (X d).bad j -/ exact e d
  have k (d) : Clean n (T d).bad ∧ Clean n (X d).bad := clean_add.1 (clean_output (e d) (ok d))
  choose kT kX using k
  --> kT : ∀ (d : Subtype E), Clean n (T d).bad;  kX : ∀ (d : Subtype E), Clean n (X d).bad
  have hX (d) : Holds n 12 (X d) := (h.noisy rfl (kX d)).keeps
  have swap (y) : wide n 11 y * σx = wide n 11 fun c => y (1 - c) := by ext p c; /-> p : Bond n × State n;  c : Fin 2  ⊢ (wide n 11 y * σx) p c = wide n 11 (fun c => y (1 - c)) p c -/ fin_cases c <;> simp [mul_apply, σx, wide]
  refine ⟨fun d => clean_noisy rfl (kX d), fun pA => ?_⟩
  --> pA : Past (24 * t + 12) A
  --> ⊢ Past (24 * t + 18) Y ∧ Game (24 * t + 12) (24 * t + 18) fun d ξ => wide n 17 (du_word (Y d)) = Duo.twist C t ξ (wide n 11 (du_word (A d)))
  obtain ⟨pX, a⟩ := Game.input h al t 12 2 (x := fun d c => du_word (A d) (1 - c)) (fun d => .refl (X d)) (fun d _ => h.reads (A d) _) kX (fun _ => start_zero)
    fun _ _ e => by simp only [pA.eq e]
  --> pX : Past (24 * t + 12 + 1) X
  --> a : Game (24 * t + 12) (24 * t + 12 + 1) fun d ξ => wide n 12 (X d).word = (gate n 12 2 * wide n ((12 + 23) % 24) fun c => du_word (A d) (1 - c)) + 0 + noise t 12 ξ
  have b := (Game.noisy h al (Shifts.masked h t 14) (fun d => h.noisy (.refl (T d)) (kT d))
    (fun d => h.apart (hX d) (by omega) (.refl (T d)) (kT d) fun _ _ _ => rfl) fun _ _ e => by beta_reduce; rw [pX.eq e]).2
  --> b : Game (24 * t + 14) (24 * t + 14 + 1) fun d ξ => mask n 14 * wide n 14 (T d).word = mask n 14 * (middle n 12 * (blockDiagonal (mat C n 12) * wide n 12 (X d).word) + noise t 14 ξ)
  have pT : Past (24 * t + 15) T := fun _ _ e => by simp only [T, du_apart]; /-> x✝¹ x✝ : Subtype E;  e : Agree (24 * t + 15) ↑x✝¹ ↑x✝  ⊢ (du_noisy G n (↑x✝¹) t (12 + 2) (fun c k o => du_weigh n (12 / 6 % 2) o (du_plain n 13 (du_row M M.Fp (X x✝¹)) (du_zeros n M) c k o)) (fun c i o => du_one) (fun x => 0) fun x => 0) = du_noisy G n (↑x✝) t (12 + 2) (fun c k o => du_weigh n (12 / 6 % 2) o (du_plain n 13 (du_row M M.Fp (X x✝)) (du_zeros n M) c k o)) (fun c i o => du_one) (fun x => 0) fun x => 0 -/ rw [pX.eq e, e.noisy]
  have p (d : Subtype E) := h.output (a := 12) (T := T d) (L := 0) (z := 0) (by omega) (fun _ => (h.noisy rfl (kT d)).keeps) (absurd rfl) (e d) (ok d) (fun _ _ _ _ => rfl)
    (wide n 11 (du_word (A d)) * σz + diagonal (fun p : Leg n => sp_real (sp_mu2 n p.2)) * wide n 12 (X d).word) (fun _ _ => .flip (.refl le_rfl) _)
    (fun c i => (h.weight (j := 2) (x := (X d).word c i) (by simp) (.refl le_rfl) fun o l => by
      --> d : Subtype E;  c : Fin 2;  i : Bond n;  o : ℕ;  l : Live n o
      --> ⊢ du_mul (du_weight n 2 (o / 2)) ((X d).word (↑c) (↑i) o) = du_times (du_weight n 2 (o / 2)) (du_read (en_slots n) (X d) (↑c) (↑i) o)
      rw [du_times, h.read (.refl (X d)) c.2 i.2 l.1]).mono (by norm_num))
    fun c i e => by
    --> d : Subtype E;  c : Fin 2;  i : Bond n;  e : State n
    --> ⊢ (wide n 11 (du_word (A d)) * σz + (diagonal fun p => sp_real (sp_mu2 n ↑p.2)) * wide n 12 (X d).word) (i, e) c = du_first n (12 + 5) ↑i * ((-1) ^ ↑c * mirror (↑i) e fun o => dec (du_word (A d) (↑c) (↑i) o)) + du_factor n (12 + 29) ↑i * (du_diagonal n 2 ↑e / du_most n (2 + 3) * mirror (↑i) e fun o => dec ((X d).word (↑c) (↑i) o))
    have := h.most 5 (by simp)
    --> this : 0 < du_most n 5
    rw [Matrix.add_apply, diagonal_mul]
    --> ⊢ (wide n 11 (du_word (A d)) * σz) (i, e) c + sp_real (sp_mu2 n ↑(i, e).2) * wide n 12 (X d).word (i, e) c = …
    congr 1
    --> ⊢ (wide n 11 (du_word (A d)) * σz) (i, e) c = du_first n (12 + 5) ↑i * ((-1) ^ ↑c * mirror (↑i) e fun o => dec (du_word (A d) (↑c) (↑i) o))
    · fin_cases c <;> simp [mul_apply, σz, wide, du_first]
    --> ⊢ sp_real (sp_mu2 n ↑(i, e).2) * wide n 12 (X d).word (i, e) c = du_factor n (12 + 29) ↑i * (du_diagonal n 2 ↑e / du_most n (2 + 3) * mirror (↑i) e fun o => dec ((X d).word (↑c) (↑i) o))
    · simp [du_factor, wide, du_diagonal]; /-> ⊢ sp_real (sp_mu2 n ↑e) * (du_unit n 12 ↑i * …) = du_most n 5 * du_unit n 12 ↑i * (sp_real (sp_mu2 n ↑e) / du_most n 5 * mirror (↑i) e fun o => dec ((X d).word (↑c) (↑i) o)) -/ field
  --> p : ∀ (d : Subtype E), Some (↑d) (24 * t + 12 + 5) (24 * t + 12 + 6) fun ξ => wide n (12 + 5) (du_word (Y d)) = wide n 11 (du_word (A d)) * σz + (diagonal fun p => sp_real (sp_mu2 n ↑p.2)) * wide n 12 (X d).word + ((if 12 = 0 then 0 else blockDiagonal (mat C n (12 + 1)) * (mask n (12 + 2) * wide n (12 + 2) (T d).word)) + if 12 = 12 then 0 else cols (mat C n (12 + 3)) * narrow n (12 + 4) 0) + noise t (12 + 5) ξ
  refine (Game.output h t 17 e ok p fun _ _ e => ?_).imp_right fun c => ((a.and b).and c).mono fun d ξ k => ?_
  --> x✝¹ x✝ : Subtype E;  e : Agree (24 * t + 17) ↑x✝¹ ↑x✝  ⊢ (long)
  · beta_reduce; rw [pT.eq e, pX.eq e, pA.eq e]
  --> c : Game (24 * t + 17) (24 * t + 17 + 1) fun d ξ => wide n 17 (du_word (Y d)) = wide n 11 (du_word (A d)) * σz + (diagonal fun p => sp_real (sp_mu2 n ↑p.2)) * wide n 12 (X d).word + ((if 12 = 0 then 0 else blockDiagonal (mat C n (12 + 1)) * (mask n (12 + 2) * wide n (12 + 2) (T d).word)) + if 12 = 12 then 0 else cols (mat C n (12 + 3)) * narrow n (12 + 4) 0) + noise t 17 ξ
  --> d : Subtype E;  ξ : Noise n
  --> ⊢ wide n 17 (du_word (Y d)) = Duo.twist C t ξ (wide n 11 (du_word (A d)))
  · simp only [k, swap, Duo.twist, Nat.reduceEqDiff, if_true, if_false, add_zero]; rfl

theorem Game.step (e : ∀ d : Subtype E, S' d = du_step M n d t (du_zeros n M) (S d)) (ok : ∀ d, Clean n (S' d).Z.bad) :
    (∀ d, Clean n (S d).Z.bad ∧ Holds n 4 (S' d).Z ∧ Start 6 (S' d).start (0 : Wide n) ∧ length (both n (S' d)) ≤ (S' d).last ∧ (S' d).old = (S d).y ∧
      (S' d).first = if t = 0 then (S' d).last else (S d).first) ∧
    ((∀ d, Holds n 4 (S d).Z ∧ Start 6 (S d).start (V d)) → Past (24 * t + 5) S → Past 1 V → Past (24 * (t + 1) + 5) S' ∧
      Game (24 * t + 5) (24 * (t + 1) + 5) fun d ξ => both n (S' d) = step C t ξ (both n (S d)) (V d) (notch n t • wide n 23 (S d).old)) := by
  let Y0 (d : Subtype E) := du_output G n d t 5 (du_pass n (du_row M (kernel C 3) (S d).Z) 3) (du_zeros n M) (S d).y (fun _ _ _ => du_one) (S d).Z.bad
  let X1 (d : Subtype E) := du_input G n d t 6 (du_product G n 1 (du_state n (Y0 d))) (S d).start (Y0 d).bad
  let Y1 (d : Subtype E) := du_block M n d t 6 (M).Wp (M).Fp (X1 d) (du_zeros n M) fun _ _ _ => du_one
  let Y2 (d : Subtype E) := du_omega n d t M (du_zeros n M) (Y1 d)
  let X3 (d : Subtype E) := du_input G n d t 18 (du_product G n 2 (du_state n (Y2 d))) (fun _ _ _ => du_one) (Y2 d).bad
  let Y3 (d : Subtype E) := du_block M n d t 18 (M).Fp (M).Wp (X3 d) (du_zeros n M) fun c i o => if t = 2 then (S d).old c i o else du_one
  let X4 (d : Subtype E) := du_input G n d (t + 1) 0 (du_product G n 1 (du_state n (Y3 d))) (fun _ _ _ => du_one) (Y3 d).bad
  let Z (d : Subtype E) := du_collect M n d (t + 1) (X4 d) (du_zeros n M)
  let norm (d) := letI y := du_state n (Y3 d); ∑ j ∈ range (2 * sp_chi n), du_norm n y (du_product G n 1 y) (Z d).word (j % 2) (j / 2)
  obtain rfl : S' = fun d => ⟨du_word (Y3 d), Z d, fun _ _ _ => du_one, (S d).y, if t = 0 then norm d else (S d).first, norm d⟩ := funext e
  --> e : ∀ (d : Subtype E), (fun d => { y := du_word (Y3 d), Z := Z d, start := fun x x_1 x_2 => du_one, old := (S d).y, first := if t = 0 then norm d else (S d).first, last := norm d }) d = …
  --> ok : ∀ (d : Subtype E), Clean n ((fun d => { y := du_word (Y3 d), Z := Z d, start := fun x x_1 x_2 => du_one, old := (S d).y, first := if t = 0 then norm d else (S d).first, last := norm d }) d).Z.bad
  --> ⊢ (long)
  have kA (d) : Clean n (summands C n 0 (X4 d)).bad := clean_noisy (.refl (Z d)) (ok d)
  have k4 (d) := clean_summands (kA d)
  --> k4 : ∀ (d : Subtype E), Clean n (X4 d).bad  ⊢ (long)
  have m (d) := h.noisy (.refl (Z d)) (ok d)
  --> m : ∀ (d : Subtype E), Noisy n (↑d) (t + 1) 4 (du_sum n (du_word (du_summands M.grid n 0 (du_row M M.Wp (X4 d)) (du_zeros n M) (X4 d).bad))) (fun c i o => du_one) (Z d).word (Z d) 0
  --> ⊢ (long)
  obtain ⟨k3, b3⟩ := Game.block h al (X := X3) (a := 18) (fun _ ok => (h.noisy rfl ok).keeps) (by simp) (fun d => .refl (Y3 d)) (fun d => clean_noisy rfl (k4 d))
    (-du_notch n • wide n 23 ·) (by simp [wide, du_first, mul_assoc])
  --> k3 : ∀ (d : Subtype E), Clean n (X3 d).bad
  --> b3 : Past (24 * t + 18 + 1) X3 → (Past (24 * t + 5) fun d c i o => if t = 2 then (S d).old c i o else du_one) → Past (24 * t + 18 + 6) Y3 ∧ Game (24 * t + 18 + 2) (24 * t + 18 + 6) fun d ξ => wide n (18 + 5) (du_word (Y3 d)) = (-du_notch n • wide n 23 fun c i o => if t = 2 then (S d).old c i o else du_one) + Duo.block C t 18 ξ (wide n 18 (X3 d).word)
  --> ⊢ (long)
  obtain ⟨k2, b2⟩ := Game.twist h al (fun d => .refl (Y2 d)) fun d => clean_noisy rfl (k3 d)
  --> k2 : ∀ (d : Subtype E), Clean n (Y1 d).bad
  --> b2 : Past (24 * t + 12) Y1 → Past (24 * t + 18) Y2 ∧ Game (24 * t + 12) (24 * t + 18) fun d ξ => wide n 17 (du_word (Y2 d)) = Duo.twist C t ξ (wide n 11 (du_word (Y1 d)))
  --> ⊢ (long)
  obtain ⟨k1, b1⟩ := Game.block h al (X := X1) (a := 6) (fun _ ok => (h.noisy rfl ok).keeps) (by simp) (fun d => .refl (Y1 d)) k2 (fun _ => 0) (by simp)
  --> k1 : ∀ (d : Subtype E), Clean n (X1 d).bad
  --> b1 : Past (24 * t + 6 + 1) X1 → (Past (24 * t + 5) fun d x x_1 x_2 => du_one) → Past (24 * t + 6 + 6) Y1 ∧ Game (24 * t + 6 + 2) (24 * t + 6 + 6) fun d ξ => wide n (6 + 5) (du_word (Y1 d)) = 0 + Duo.block C t 6 ξ (wide n 6 (X1 d).word)
  --> ⊢ (long)
  have k0 (d) : Clean n (Y0 d).bad := clean_noisy rfl (k1 d)
  refine ⟨fun d => ⟨clean_output (.refl (Y0 d)) (k0 d), (m d).keeps, start_zero, h.norm (h.reads (Y3 d)), rfl, rfl⟩, fun hS pS pV => ?_⟩
  --> hS : ∀ (d : Subtype E), Holds n 4 (S d).Z ∧ Start 6 (S d).start (V d);  pS : Past (24 * t + 5) S
  --> pV : Past 1 V
  --> ⊢ (Past (24 * (t + 1) + 5) fun d => { y := du_word (Y3 d), Z := Z d, start := fun x x_1 x_2 => du_one, old := (S d).y, first := if t = 0 then norm d else (S d).first, last := norm d }) ∧ Game (24 * t + 5) (24 * (t + 1) + 5) fun d ξ => both n ((fun d => { y := du_word (Y3 d), Z := Z d, start := fun x x_1 x_2 => du_one, old := (S d).y, first := if t = 0 then norm d else (S d).first, last := norm d }) d) = …
  have p (d : Subtype E) := h.output (a := 0) (T := (S d).Z) (by simp) (absurd rfl) (fun _ => (hS d).1) (.refl (Y0 d)) (k0 d) (by simp [pass_eq])
    (wide n 23 (S d).y) (fun _ _ => .refl le_rfl) (fun _ _ => .refl (by simp)) (by simp [wide, du_first])
  --> p : ∀ (d : Subtype E), Some (↑d) (24 * t + 0 + 5) (24 * t + 0 + 6) fun ξ => wide n (0 + 5) (du_word (Y0 d)) = wide n 23 (S d).y + ((if 0 = 0 then 0 else blockDiagonal (mat C n (0 + 1)) * (mask n (0 + 2) * wide n (0 + 2) (S d).Z.word)) + if 0 = 12 then 0 else cols (mat C n (0 + 3)) * narrow n (0 + 4) (S d).Z.word) + noise t (0 + 5) ξ
  obtain ⟨p0, b0⟩ := Game.output h t 5 (fun d => .refl (Y0 d)) k0 p fun _ _ e => by simp only [pS.eq e]
  --> p0 : Past (24 * t + 5 + 1) Y0
  --> b0 : Game (24 * t + 5) (24 * t + 5 + 1) fun d ξ => wide n 5 (du_word (Y0 d)) = wide n 23 (S d).y + ((if 0 = 0 then 0 else blockDiagonal (mat C n (0 + 1)) * (mask n (0 + 2) * wide n (0 + 2) (S d).Z.word)) + if 0 = 12 then 0 else cols (mat C n (0 + 3)) * narrow n (0 + 4) (S d).Z.word) + noise t 5 ξ
  obtain ⟨p1, a1⟩ := Game.input h al t 6 1 (fun d => .refl (X1 d)) (fun _ => h.reads _) k1 (fun d => (hS d).2) fun _ _ e => by simp only [p0.eq e, pS.eq e, pV.eq e]
  --> p1 : Past (24 * t + 6 + 1) X1
  --> a1 : Game (24 * t + 6) (24 * t + 6 + 1) fun d ξ => wide n 6 (X1 d).word = gate n 6 1 * wide n ((6 + 23) % 24) (du_word (Y0 d)) + V d + noise t 6 ξ
  obtain ⟨p1, b1⟩ := b1 p1 fun _ _ _ => rfl
  --> p1 : Past (24 * t + 6 + 6) Y1
  --> b1 : Game (24 * t + 6 + 2) (24 * t + 6 + 6) fun d ξ => wide n (6 + 5) (du_word (Y1 d)) = 0 + Duo.block C t 6 ξ (wide n 6 (X1 d).word)
  obtain ⟨p2, b2⟩ := b2 p1
  --> p2 : Past (24 * t + 18) Y2
  --> b2 : Game (24 * t + 12) (24 * t + 18) fun d ξ => wide n 17 (du_word (Y2 d)) = Duo.twist C t ξ (wide n 11 (du_word (Y1 d)))
  obtain ⟨p3, a3⟩ := Game.input h al t 18 2 (fun d => .refl (X3 d)) (fun _ => h.reads _) k3 (fun _ => start_zero) fun _ _ e => by simp only [p2.eq e]
  --> p3 : Past (24 * t + 18 + 1) X3
  --> a3 : Game (24 * t + 18) (24 * t + 18 + 1) fun d ξ => wide n 18 (X3 d).word = gate n 18 2 * wide n ((18 + 23) % 24) (du_word (Y2 d)) + 0 + noise t 18 ξ
  obtain ⟨p3, b3⟩ := b3 p3 fun _ _ e => by simp only [pS.eq e]
  --> p3 : Past (24 * t + 18 + 6) Y3
  --> b3 : Game (24 * t + 18 + 2) (24 * t + 18 + 6) fun d ξ => wide n (18 + 5) (du_word (Y3 d)) = (-du_notch n • wide n 23 fun c i o => if t = 2 then (S d).old c i o else du_one) + Duo.block C t 18 ξ (wide n 18 (X3 d).word)
  obtain ⟨p4, a4⟩ := Game.input h al (t + 1) 0 1 (fun d => .refl (X4 d)) (fun _ => h.reads _) k4 (fun _ => start_zero) fun _ _ e => by simp only [p3.eq e]
  --> p4 : Past (24 * (t + 1) + 0 + 1) X4
  --> a4 : Game (24 * (t + 1) + 0) (24 * (t + 1) + 0 + 1) fun d ξ => wide n 0 (X4 d).word = gate n 0 1 * wide n ((0 + 23) % 24) (du_word (Y3 d)) + 0 + noise (t + 1) 0 ξ
  obtain ⟨-, b4⟩ := Game.collect h al (X := X4) (fun d => (h.noisy rfl (k4 d)).keeps) p4 kA m
  --> b4 : Game (24 * (t + 1) + 0 + 4) (24 * (t + 1) + 0 + 5) fun d ξ => narrow n (0 + 4) (Z d).word = Duo.collect C (t + 1) 0 ξ (wide n 0 (X4 d).word)
  replace p4 : Past (24 * (t + 1) + 5) Z := fun _ _ e => by simp only [Z, du_collect]; /-> x✝¹ x✝ : Subtype E;  e : Agree (24 * (t + 1) + 5) ↑x✝¹ ↑x✝  ⊢ (long) -/ rw [p4.eq e, e.noisy]
  refine ⟨fun _ _ e => by simp only [norm, p3.eq e, p4.eq e, pS.eq e], (((((((b0.and a1).and b1).and b2).and a3).and b3).and a4).and b4).mono fun d ξ k => ?_⟩
  --> d : Subtype E;  ξ : Noise n
  --> ⊢ both n ((fun d => { y := du_word (Y3 d), Z := Z d, start := fun x x_1 x_2 => du_one, old := (S d).y, first := if t = 0 then norm d else (S d).first, last := norm d }) d) = Duo.step C t ξ (both n (S d)) (V d) (notch n t • wide n 23 (S d).old)
  have : -du_notch n • wide n 23 (fun c i o => if t = 2 then (S d).old c i o else du_one) = notch n t • wide n 23 (S d).old := by
    ext; unfold notch; /-> i✝ : Bond n × State n;  j✝ : Fin 2  ⊢ … i✝ j✝ = ((if t = 2 then -du_notch n else 0) • wide n 23 (S d).old) i✝ j✝ -/ split <;> simp [wide]
  simp only [both, k, this, Duo.step, fromCols_mul_fromRows, Matrix.one_mul, Nat.reduceEqDiff, if_true, if_false, add_zero, zero_add]

theorem Game.run (t) (ok : ∀ d : Subtype E, Clean n (states C n d t).Z.bad) :
    (∀ d : Subtype E, Holds n 4 (states C n d t).Z ∧ Start 6 (states C n d t).start (if t = 0 then (colour n * white n d).toRows₁ else 0)) ∧
    Past (E := E) (24 * t + 5) (states C n · t) ∧ Game (E := E) 4 (24 * t + 5) fun d ξ => letI S := states C n d t; letI w := run C ξ (colour n * white n d)
      both n S = w t ∧ wide n 23 S.old = (w (t - 1)).toRows₁ ∧ (t ≠ 0 → length (w 1) ≤ S.first ∧ length (w t) ≤ S.last) := by
  induction t with
  | zero =>
    --> ok : ∀ (d : Subtype E), Clean n (states C n (↑d) 0).Z.bad  ⊢ (long)
    have k (d) : (colour n * white n d).toRows₁ = diagonal (fun i : Bond n => sp_real (sp_rho n i)) ⊗ₖ root n * (white n d).toRows₁ ∧
        (colour n * white n d).toRows₂ = diagonal (fun i : Bond n => (√(sp_real (sp_m n i)))⁻¹) * (white n d).toRows₂ := by
      rw [← fromRows_toRows (white n d)]
      --> ⊢ (colour n * (white n d).toRows₁.fromRows (white n d).toRows₂).toRows₁ = … * ((white n d).toRows₁.fromRows (white n d).toRows₂).toRows₁ ∧ (colour n * (white n d).toRows₁.fromRows (white n d).toRows₂).toRows₂ = … * ((white n d).toRows₁.fromRows (white n d).toRows₂).toRows₂
      simp only [colour, fromBlocks_mul_fromRows, Matrix.zero_mul, add_zero, zero_add, toRows₁_fromRows, toRows₂_fromRows, and_self]
    simp only [Duo.run, k, if_true]
    have := h.loss
    --> this : 0 < du_loss n  ⊢ (long)
    have m (d) := h.noisy (t := 0) (a := 4) rfl (ok d)
    --> m : ∀ (d : Subtype E), Noisy n (↑d) 0 4 (fun c i o => du_one) (fun c i o => du_loud (↑d) 2 c i 0) (du_noisy G n (↑d) 0 4 (fun c i o => du_one) (fun c i o => du_loud (↑d) 2 c i 0) (fun j => 0) fun j => 0).word (du_noisy G n (↑d) 0 4 (fun c i o => du_one) (fun c i o => du_loud (↑d) 2 c i 0) (fun j => 0) fun j => 0) 0
    --> ⊢ (long)
    refine ⟨fun d => ⟨(m d).keeps, _, fun c i => h.sector rfl i.2 (h.probe c.2 i.2 d) (by norm_num), fun c i e => ?_⟩,
      (Game.noisy h al (Shifts.narrow h 0 4) (V := fun d : Subtype E => weight n 4 * (colour n * white n d).toRows₂) m
        (fun d => h.narrow ((m d).made rfl) (by simp) (fun _ _ => (Rep.refl _).mono dec_one carry_nonneg) fun c i => ?_) fun _ _ e => ?_).imp
          (fun _ _ _ e => ?_) fun p => p.mono fun _ _ e => ⟨congrArg₂ _ ?_ (e.trans (by rw [(k _).2])), ?_, by simp⟩⟩
    --> d : Subtype E;  c : Fin 2;  i : Bond n;  e : State n
    --> ⊢ (kroneckerMap (fun x1 x2 => x1 * x2) (diagonal fun i => sp_real (sp_rho n ↑i)) (root n) * (white n ↑d).toRows₁) (i, e) c = du_factor n (6 + 24) ↑i * ((∑ p, root n e p * (↑(du_gauss (↑d) 0 (↑c) (↑i) (spot p)) - ↑du_mid)) / ↑du_mid / du_loss n)
    · simp [kron_apply, du_factor, white, seat, du_mid]; field
    --> d : Subtype E;  c : Fin 2;  i : Bond n
    --> ⊢ (weight n 4 * (colour n * white n ↑d).toRows₂) i c = du_first n 4 ↑i * 0 + du_factor n (4 + 24) ↑i * dec (du_fold n 4 (fun c i o => du_loud (↑d) 2 c i 0) (↑c) (↑i) 0)
    · rw [(k _).2]; simp [du_fold, Duo.weight, du_row_weight, du_factor, dec_loud, white, seat, du_mid, ← mul_assoc, ← div_eq_mul_inv]; /-> ⊢ √(sp_real (sp_m n ↑i)) * (↑(du_gauss (↑d) 0 (↑c) (↑i) 8192) - 524288) = 524288 * √(sp_real (sp_m n ↑i)) * ((↑(du_gauss (↑d) 0 (↑c) (↑i) 8192) - 524288) / 524288) -/ ring
    --> x✝¹ x✝ : Subtype E;  e : Agree (24 * 0 + 4) ↑x✝¹ ↑x✝
    --> ⊢ (fun d => (fun c i o => du_one, fun c i o => du_loud (↑d) 2 c i 0, weight n 4 * (colour n * white n ↑d).toRows₂)) x✝¹ = (fun d => (fun c i o => du_one, fun c i o => du_loud (↑d) 2 c i 0, weight n 4 * (colour n * white n ↑d).toRows₂)) x✝
    · simp only [du_loud_def, white, e 0 (by simp)]
    --> x✝² : Past (24 * 0 + 4 + 1) fun d => (du_noisy G n (↑d) 0 4 (fun c i o => du_one) (fun c i o => du_loud (↑d) 2 c i 0) (fun j => 0) fun j => 0).word
    --> x✝¹ x✝ : Subtype E;  e : Agree (24 * 0 + 5) ↑x✝¹ ↑x✝
    --> ⊢ (fun x => states C n (↑x) 0) x✝¹ = (fun x => states C n (↑x) 0) x✝
    · simp only [states, du_begin, du_probe, du_roar, du_loud_def, e 0 (by simp), e.noisy (lt_add_one (24 * 0 + 4))]
    --> p : Game (24 * 0 + 4) (24 * 0 + 4 + 1) fun d ξ => narrow n 4 (du_noisy G n (↑d) 0 4 (fun c i o => du_one) (fun c i o => du_loud (↑d) 2 c i 0) (fun j => 0) fun j => 0).word = weight n 4 * (colour n * white n ↑d).toRows₂ + murmur 0 4 ξ
    --> x✝¹ : Subtype E;  x✝ : Noise n
    --> e : narrow n 4 (du_noisy G n (↑x✝¹) 0 4 (fun c i o => du_one) (fun c i o => du_loud (↑x✝¹) 2 c i 0) (fun j => 0) fun j => 0).word = weight n 4 * (colour n * white n ↑x✝¹).toRows₂ + murmur 0 4 x✝
    --> ⊢ wide n 23 (states C n (↑x✝¹) 0).y = 0
    all_goals ext; simp [Duo.run, wide, states, du_begin]
  | succ t ih =>
    --> ok : ∀ (d : Subtype E), Clean n (states C n (↑d) (t + 1)).Z.bad  ⊢ (long)
    obtain ⟨a, k⟩ := Game.step h al (V := fun d : Subtype E => if t = 0 then (colour n * white n d).toRows₁ else 0) (states.eq_2 C n · t) ok
    --> a : ∀ (d : Subtype E), Clean n (states C n (↑d) t).Z.bad ∧ Holds n 4 (states C n (↑d) t.succ).Z ∧ Start 6 (states C n (↑d) t.succ).start 0 ∧ length (both n (states C n (↑d) t.succ)) ≤ (states C n (↑d) t.succ).last ∧ (states C n (↑d) t.succ).old = (states C n (↑d) t).y ∧ (states C n (↑d) t.succ).first = if t = 0 then (states C n (↑d) t.succ).last else (states C n (↑d) t).first
    --> ⊢ (long)
    choose ok a b le old first using a
    --> ok : ∀ (d : Subtype E), Clean n (states C n (↑d) t).Z.bad
    --> a : ∀ (d : Subtype E), Holds n 4 (states C n (↑d) t.succ).Z
    --> b : ∀ (d : Subtype E), Start 6 (states C n (↑d) t.succ).start 0
    --> le : ∀ (d : Subtype E), length (both n (states C n (↑d) t.succ)) ≤ (states C n (↑d) t.succ).last
    --> old : ∀ (d : Subtype E), (states C n (↑d) t.succ).old = (states C n (↑d) t).y
    --> first : ∀ (d : Subtype E), (states C n (↑d) t.succ).first = if t = 0 then (states C n (↑d) t.succ).last else (states C n (↑d) t).first
    --> ⊢ (long)
    obtain ⟨hS, pS, e⟩ := ih ok
    --> hS : ∀ (d : Subtype E), Holds n 4 (states C n (↑d) t).Z ∧ Start 6 (states C n (↑d) t).start (if t = 0 then (colour n * white n ↑d).toRows₁ else 0)
    --> pS : Past (24 * t + 5) fun x => states C n (↑x) t
    --> e : Game 4 (24 * t + 5) fun d ξ => both n (states C n (↑d) t) = Duo.run C ξ (colour n * white n ↑d) t ∧ wide n 23 (states C n (↑d) t).old = toRows₁ (Duo.run C ξ (colour n * white n ↑d) (t - 1)) ∧ (t ≠ 0 → length (Duo.run C ξ (colour n * white n ↑d) 1) ≤ (states C n (↑d) t).first ∧ length (Duo.run C ξ (colour n * white n ↑d) t) ≤ (states C n (↑d) t).last)
    --> ⊢ (long)
    refine ⟨fun d => ⟨a d, b d⟩, (k hS pS fun _ _ e => by simp only [white, e 0 one_pos]).imp_right fun k => (e.and k).mono fun d ξ ⟨k, e⟩ => ?_⟩
    --> k✝ : Game (24 * t + 5) (24 * (t + 1) + 5) fun d ξ => both n (states C n (↑d) t.succ) = Duo.step C t ξ (both n (states C n (↑d) t)) (if t = 0 then (colour n * white n ↑d).toRows₁ else 0) (notch n t • wide n 23 (states C n (↑d) t).old)
    --> d : Subtype E;  ξ : Noise n
    --> k : both n (states C n (↑d) t) = Duo.run C ξ (colour n * white n ↑d) t ∧ wide n 23 (states C n (↑d) t).old = toRows₁ (Duo.run C ξ (colour n * white n ↑d) (t - 1)) ∧ (t ≠ 0 → length (Duo.run C ξ (colour n * white n ↑d) 1) ≤ (states C n (↑d) t).first ∧ length (Duo.run C ξ (colour n * white n ↑d) t) ≤ (states C n (↑d) t).last)
    --> e : both n (states C n (↑d) t.succ) = Duo.step C t ξ (both n (states C n (↑d) t)) (if t = 0 then (colour n * white n ↑d).toRows₁ else 0) (notch n t • wide n 23 (states C n (↑d) t).old)
    --> ⊢ both n (states C n (↑d) (t + 1)) = Duo.run C ξ (colour n * white n ↑d) (t + 1) ∧ wide n 23 (states C n (↑d) (t + 1)).old = toRows₁ (Duo.run C ξ (colour n * white n ↑d) (t + 1 - 1)) ∧ (t + 1 ≠ 0 → … ≤ (states C n (↑d) (t + 1)).first ∧ length (Duo.run C ξ (colour n * white n ↑d) (t + 1)) ≤ (states C n (↑d) (t + 1)).last)
    specialize le d
    --> le : length (both n (states C n (↑d) t.succ)) ≤ (states C n (↑d) t.succ).last
    rw [k.1, k.2.1, ← Duo.run] at e
    --> e : both n (states C n (↑d) t.succ) = Duo.run C ξ (colour n * white n ↑d) t.succ
    rw [e] at le
    --> le : length (Duo.run C ξ (colour n * white n ↑d) t.succ) ≤ (states C n (↑d) t.succ).last
    refine ⟨e, old d ▸ congrArg toRows₁ k.1, fun _ => ⟨first d ▸ ?_, le⟩⟩
    --> x✝ : t + 1 ≠ 0  ⊢ … ≤ if t = 0 then (states C n (↑d) t.succ).last else (states C n (↑d) t).first
    split
    --> h✝ : t = 0  ⊢ length (Duo.run C ξ (colour n * white n ↑d) 1) ≤ (states C n (↑d) t.succ).last
    exacts [by subst t; exact le, (k.2.2 ‹_›).1]

end
end Duo
end

section -- Sig.Par
/-- The primed gaps are those of the twin. See exp/x2/signed.txt. -/
structure Sig.Claims extends X2.Par where
  (w3 w4 q3 a' β' θ' H' : ℝ)
end

section -- Sig.Defs
/-! The signed certificate. These replace the definitions of the same names in Spin/Defs.lean. See docs/x2.md. -/
namespace Spin
open Finset Matrix Kronecker Numerics
noncomputable section

structure Full (E X : Type) extends Arrays E X, Sig.Claims where
  (mu nu mu2 nu2 : E → ℝ)

def full (n : ℕ) (Fx Fp Wx Wp N : ℕ → ℕ → ℕ → ℝ) : Full (Fin (en_states n)) (Fin (sp_chi n)) :=
  ⟨arrays n Fx Fp Wx Wp N, sp_real (sp_w3 n), sp_real (sp_w4 n), x2_q3 n, x2_aT n, x2_betaT n, x2_thetaT n, x2_HT n,
    fun e => sp_real (sp_mu n e), fun e => sp_real (sp_nu n e), fun e => sp_real (sp_mu2 n e), fun e => sp_real (sp_nu2 n e)⟩

namespace Full
variable {E X : Type} [Fintype E] [Fintype X] [DecidableEq E] [DecidableEq X] (c : Full E X)

def Sg := c.S ⊗ₖ c.K
def ωF := form (onE X (diagonal c.nu)) (blockDiagonal c.Fp)
def ω := onE X (diagonal c.mu) + c.ωF

/-- The two-site defect has weights of its own, fitted to its largest modes. -/
def tuned : Full E X := {c with mu := c.mu2, nu := c.nu2}

def two : ℝ := trace ((form c.L c.δ * c.Sg) ^ 2) + trace ((form c.L c.δ * form c.tuned.ω c.Sg) ^ 2)

def rp := onX E c.S * (onE X c.K * c.rx + c.re)

/-- The first list gives `|trace c.rayleigh| ≤ c.ray`. -/
def rayleigh := c.S * ((c.rx + c.lam1 • c.ux)ᵀ * c.rp - (c.r0 + c.lam0 • c.e)ᵀ * c.S * (c.t • c.r0 + c.η • c.e))

def res := c.w0 • (form c.Γ (c.fx * (c.S * c.r0)) + c.ig • form 1 (c.fe * (c.S * c.r0))) + c.w1 • form c.ωF c.rp +
  c.w3 • (form 1 c.r0 + (form c.Γ c.rx + c.ig • form 1 c.re))

def vp := c.Sg * c.wx * c.ρ
def ve := onX E c.S * c.we * c.ρ

def one := form c.L (c.δ * c.vp) + (2 * c.ig) • form 1 (onX E c.ρ * c.lam • (c.fe * c.S * c.wxᵀ) * c.vp) +
  c.w4 • form c.Γ (onX E c.ρ * blockDiagonal (fun e => c.w e • ((c.Wp e)ᵀ * c.S * c.Fp e)) * c.ve) + c.w2 • form c.ω c.ve

/-- The second list gives `c.total + trace (Gap.terms ..) ≤ c.q1`. -/
def total : ℝ := trace (c.res + c.one)

variable [Zero X]

/-- The third list gives `c.size + trace (form c.Γ (Gap.scaled n 2 c.fx)) ≤ c.q3`. -/
def size : ℝ := trace (form c.Γ (c.wx * diagonal c.d)) - c.d 0 ^ 2 * c.v0

def Split := ∀ e, 0 < c.mu e ∧ 0 < c.nu e ∧ c.w e ^ 2 * c.Gam e e ≤ 1.92 * c.mu e * c.nu e

structure Sizes : Prop where
  s_sq : ∀ i, c.s i * c.s i = 1
  each : ∀ i, 0 < c.rho i ∧ 0 < c.m i ∧ (1 + 2 / c.w4) * (c.room i + 1 / c.m i) ≤ c.g * c.rho i ^ 2 ∧
    c.q3 * c.rho i ^ 2 ≤ (c.v2 - c.v0) * c.d i ^ 2 ∧ c.q3 ≤ (c.G / 4 - c.v0) * c.d i ^ 2
  split : c.Split ∧ c.tuned.Split
  state : ∀ e, c.nu e ≤ 8 * c.nu2 e ∧ c.mu2 e ≤ 32 * c.mu e ∧ c.nu2 e ≤ 32 * c.nu e ∧ 32 * |c.w e| ≤ c.nu e ∧
    32 * |c.w e| * ∑ e', c.Gam e e' ^ 2 * |c.w e'| ≤ c.nu e
  mu : ∑ e, ∑ e', c.mu2 e * c.mu2 e' * c.Gam e e' ^ 2 ≤ 0.1
  rho : c.rho 0 = 1 ∧ ∑ i, c.rho i ^ 2 ≤ 4
  e0 : 0.95 ≤ |∑ k, c.s k * c.N k 0 ^ 2|
  v0 : c.v0 ≤ (∑ e, c.v e * c.Wx e 0 0) ^ 2
  v1 : c.q3 ≤ (c.v1 - c.v0) * c.d 0 ^ 2

end Full
end
end Spin
end

section -- Duo.Exact
/-! What a step computes without noise. -/
namespace Duo
open Finset Matrix Kronecker Numerics Spin
set_option maxHeartbeats 200000
noncomputable section

variable {n t : ℕ} {C : en_Cert}

theorem run_linear (r : ℝ) (ξ η : Noise n) (p q t) : run C (ξ + r • η) (p + r • q) t = run C ξ p t + r • run C η q t := by
  have k (t a c i) : hiss t a (ξ + r • η) c i = fun o => hiss t a ξ c i o + r * hiss t a η c i o := by ext; simp [hiss]; /-> ⊢ du_unit n a ↑i * ↑(du_sigma n a ↑i) / 2 ^ 59 * (ξ (24 * t + a) c i ↑x✝ + r * η (24 * t + a) c i ↑x✝) = du_unit n a ↑i * ↑(du_sigma n a ↑i) / 2 ^ 59 * ξ (24 * t + a) c i ↑x✝ + r * (du_unit n a ↑i * ↑(du_sigma n a ↑i) / 2 ^ 59 * η (24 * t + a) c i ↑x✝) -/ ring
  have a (t a) : noise t a (ξ + r • η) = noise t a ξ + r • noise t a η ∧ murmur t a (ξ + r • η) = murmur t a ξ + r • murmur t a η := by
    constructor <;> ext <;> simp [noise, murmur, k, mirror_add, mirror_mul]
  have add {ι : Type} (A B A' B' : Matrix ι (Fin 2) ℝ) : A + r • A' + (B + r • B') = A + B + r • (A' + B') := by module
  have left {ι κ : Type} [Fintype ι] (M : Matrix κ ι ℝ) (A B : Matrix ι (Fin 2) ℝ) : M * (A + r • B) = M * A + r • (M * B) := by simp [Matrix.mul_add]
  have right (M : Matrix (Fin 2) (Fin 2) ℝ) (A B : Wide n) : (A + r • B) * M = A * M + r • (B * M) := by simp [Matrix.add_mul]
  have rows (A B A' B') : (fromRows (A + r • A') (B + r • B') : Both n) = fromRows A B + r • fromRows A' B' := by ext (_ | _) <;> rfl
  have parts (p q : Both n) : (p + r • q).toRows₁ = p.toRows₁ + r • q.toRows₁ ∧ (p + r • q).toRows₂ = p.toRows₂ + r • q.toRows₂ := ⟨rfl, rfl⟩
  have pick (t) (A B : Wide n) : (if t = 0 then A + r • B else 0) = (if t = 0 then A else 0) + r • if t = 0 then B else 0 := by split <;> simp
  have smul (s : ℝ) (A B : Wide n) : s • (A + r • B) = s • A + r • s • B := by module
  induction t using Nat.case_strong_induction_on with
  --> ⊢ run C (ξ + r • η) (p + r • q) 0 = run C ξ p 0 + r • run C η q 0
  | hz => simp only [run, parts, a, left, add, ← rows, smul_zero, add_zero]
  --> ih : ∀ m ≤ t, run C (ξ + r • η) (p + r • q) m = run C ξ p m + r • run C η q m
  --> ⊢ run C (ξ + r • η) (p + r • q) (t + 1) = run C ξ p (t + 1) + r • run C η q (t + 1)
  | hi t ih => simp only [run, step, block, twist, apart, collect, ih t le_rfl, ih _ (t.sub_le 1), smul (notch ..), parts, pick, a, left, right, add, rows]

theorem quiet (t a) : noise (n := n) t a 0 = 0 ∧ murmur (n := n) t a 0 = 0 := by constructor <;> ext <;> simp +unfoldPartialApp [noise, murmur, hiss]

def net (C : en_Cert) (n : ℕ) := full n C.Fx.val C.Fp.val C.Wx.val C.Wp.val C.N.val

local notation "𝐜" => net C n

def defect (C : en_Cert) (n : ℕ) := (blockDiagonal (net C n).Wp)ᵀ * middle n 6 * blockDiagonal (net C n).Fp + (net C n).fx * weight n 10 * (net C n).wxᵀ

def lift (C : en_Cert) (n : ℕ) := fromRows (1 : Square n) (weight n 4 * (net C n).fxᵀ * gate n 0 1)

def tested (C : en_Cert) (n : ℕ) (M : Square n) := (du_most n 6)⁻¹ • form M (lift C n * defect C n)ᵀ

theorem weight_four : weight n 4 = diagonal 𝐜.m := rfl

theorem onE_diagonal (f : State n → ℝ) : onE (Bond n) (diagonal f) = diagonal (f ·.2) := by
  simp only [onE, ← diagonal_one, diagonal_kronecker_diagonal, one_mul]

theorem kron_symm {ι κ} {A : Matrix ι ι ℝ} {B : Matrix κ κ ℝ} (a : Aᵀ = A) (b : Bᵀ = B) : (A ⊗ₖ B)ᵀ = A ⊗ₖ B := by rw [← kroneckerMap_transpose, a, b]

structure Ready (C : en_Cert) (n : ℕ) : Prop extends Fit C n where
  K : (model n).K.IsSymm
  Gam : (model n).Gam.PosSemidef
  cover : (root n * (root n)ᵀ - (model n).Gam).PosSemidef

variable (h : Ready C n)
include h

theorem Ready.gate_T (a u) : (gate n a u)ᵀ = gate n a u := kron_symm (diagonal_transpose _) (by unfold metric; split; /-> h✝ : u = 1  ⊢ (model n).Gamᵀ = (model n).Gam -/ exacts [h.Gam.1, h.K])

theorem Ready.F_T : (fun e => (𝐜.Fx e)ᵀ) = 𝐜.Fx ∧ (blockDiagonal 𝐜.Fp)ᵀ = blockDiagonal 𝐜.Fp :=
  ⟨funext₃ fun _ _ _ => en_Tensor.val_symm h.modes.1 .., (blockDiagonal_transpose _).trans (congrArg _ (funext₃ fun _ _ _ => en_Tensor.val_symm h.modes.2.1 ..))⟩

theorem Ready.masked : mask n 8 * blockDiagonal 𝐜.Wp = blockDiagonal 𝐜.Wp := by
  ext ⟨k, e⟩ ⟨i, _⟩
  --> k : Bond n;  e : State n;  i : Fin (sp_chi n);  snd✝ : Fin (en_states n)
  --> ⊢ (mask n 8 * blockDiagonal 𝐜.Wp) (k, e) (i, snd✝) = blockDiagonal 𝐜.Wp (k, e) (i, snd✝)
  rw [mask, diagonal_mul, boole_mul, ite_eq_left_iff]
  --> ⊢ ¬↑(k, e).1 < du_rows n 8 → 0 = blockDiagonal 𝐜.Wp (k, e) (i, snd✝)
  intro (hk : ¬k.1 < min ..)
  --> hk : ¬↑k < min (32 * du_inner n) (sp_chi n)
  have this (r) : C.Wp.stored r i k = 0 := sum_eq_zero fun u hu => if_neg fun e => by
    --> r u : ℕ;  hu : u ∈ range (2 * en_tiles C.Wp.layout)
    --> e : (C.Wp.mode = 2 ∨ C.Wp.mode = u % 2) ∧ en_block C.Wp.layout u = ↑i / 32 ∧ en_column C.Wp.layout u = ↑k / 32
    --> ⊢ False
    simp only [h.modes, h.layouts, mem_range, en_column] at e hu
    --> e : (0 = 2 ∨ 0 = u % 2) ∧ en_block (5 * n + 3) u = ↑i / 32 ∧ en_block (5 * n + 3) (u + 1 - 2 * (u % 2)) = ↑k / 32
    --> hu : u < 2 * en_tiles (5 * n + 3)
    have := h.inner (u / 2) (by omega)
    --> this : en_block (5 * n + 3) (2 * (u / 2) + 1) < du_inner n
    rw [show 2 * (u / 2) + 1 = u + 1 - 2 * (u % 2) by omega] at this; /-> this : en_block (5 * n + 3) (u + 1 - 2 * (u % 2)) < du_inner n -/ omega
  simp [blockDiagonal_apply, net, full, arrays, en_Tensor.val, this]

theorem Ready.step_zero {w u V} {V' : Wide n} (e : (lift C n)ᵀ * (u : Both n) = gate n 0 1 * (fromCols (1 : Square n) 𝐜.fx * (w : Both n)) + V) :
    step C t 0 w V V' = tested C n 𝐜.Sg * u * σz + tested C n (form 𝐜.tuned.ω 𝐜.Sg) * u * σx + lift C n * V' := by
  have F : mat C n 2 = 𝐜.Fx ∧ mat C n 3 = 𝐜.Fx ∧ mat C n 8 = 𝐜.Fx ∧ mat C n 21 = 𝐜.Fx ∧ mat C n 7 = 𝐜.Fp ∧ mat C n 12 = 𝐜.Fp ∧
    mat C n 13 = 𝐜.Fp ∧ mat C n 18 = 𝐜.Fp ∧ (fun e => (mat C n 20 e)ᵀ) = 𝐜.Wx ∧ middle n 18 = middle n 6 ∧ weight n 22 = weight n 10 ∧
    gate n 6 1 = gate n 0 1 ∧ 𝐜.Sg = gate n 12 2 := by and_intros <;> rfl
  have W : mat C n 6 = 𝐜.Wp ∧ mat C n 9 = 𝐜.Wx := ⟨funext₃ fun _ _ _ => h.Wp.val_T .., funext₃ fun _ _ _ => h.Wx.val_T ..⟩
  have T (a) : (middle n a)ᵀ = middle n a ∧ (weight n a)ᵀ = weight n a := ⟨diagonal_transpose _, diagonal_transpose _⟩
  have m (U : Wide n) : mask n 8 * (middle n 6 * (blockDiagonal 𝐜.Wp * U)) = middle n 6 * (blockDiagonal 𝐜.Wp * U) ∧
      blockDiagonal (mat C n 19) * (mask n 20 * U) = (blockDiagonal 𝐜.Wp)ᵀ * U := by
    nth_rw 2 3 [← h.masked]
    --> ⊢ … = middle n 6 * (mask n 8 * blockDiagonal 𝐜.Wp * U) ∧ … = (mask n 8 * blockDiagonal 𝐜.Wp)ᵀ * U
    simp only [← Matrix.mul_assoc, mask, middle, transpose_mul, diagonal_transpose, blockDiagonal_transpose]
    exact ⟨by rw [commute_diagonal], rfl⟩
  have g : gate n 18 2 = (du_most n 6)⁻¹ • gate n 12 2 := by simp only [gate, weight, ← smul_kronecker, ← diagonal_smul, Pi.smul_def, smul_eq_mul, inv_mul_eq_div]; /-> ⊢ kroneckerMap (fun x1 x2 => x1 * x2) (diagonal fun i => du_row_weight n 18 ↑i) (metric n 2) = kroneckerMap (fun x1 x2 => x1 * x2) (diagonal fun i => du_row_weight n 12 ↑i / du_most n 6) (metric n 2) -/ rfl
  have ω : 𝐜.tuned.ω = diagonal (fun p : Leg n => sp_real (sp_mu2 n p.2)) + form (middle n 12) (blockDiagonal 𝐜.Fp) := by
    simp [Full.ω, Full.ωF, onE_diagonal, middle, du_row_weight]; /-> ⊢ (diagonal fun x => 𝐜.tuned.mu x.2) + form (diagonal fun x => 𝐜.tuned.nu x.2) (blockDiagonal 𝐜.tuned.Fp) = … + form (diagonal fun p => du_diagonal n 0 ↑p.2) (blockDiagonal 𝐜.Fp) -/ rfl
  simp only [step, block, twist, apart, collect, quiet, Nat.reduceAdd, add_zero, F, W, m, g, ω, mask_eq (a := 14) (by simp), Matrix.one_mul, h.F_T,
    tested, form, transpose_mul, transpose_transpose, Matrix.smul_mul, Matrix.mul_assoc _ _ u, e, h.gate_T, defect, transpose_add, T, Arrays.fx, Arrays.wx]
  generalize _ + V = U
  --> U : Wide n  ⊢ (long)
  have this (U : Wide n) : fromRows U (weight n 4 * ((cols 𝐜.Fx)ᵀ * (gate n 0 1 * U))) = lift C n * U := by simp [lift, Matrix.mul_assoc, Arrays.fx]
  rw [this]
  simp only [Matrix.mul_add, Matrix.add_mul, Matrix.mul_assoc, Matrix.mul_smul, Matrix.smul_mul]
  module

theorem Ready.lifted (q) : lift C n * (notch n t • (Duo.run C 0 q (t - 1)).toRows₁ : Wide n) = notch n t • Duo.run C 0 q 1 := by
  obtain ne | rfl := ne_or_eq t 2
  --> ne : t ≠ 2
  · simp [notch, ne]
  --> ⊢ lift C n * notch n 2 • toRows₁ (run C 0 q (2 - 1)) = notch n 2 • run C 0 q 1
  rw [Matrix.mul_smul, Duo.run, Duo.step, toRows₁_fromRows, Duo.collect, (quiet ..).2, show mat C n (0 + 2) = 𝐜.Fx from rfl, h.F_T.1]
  simp only [lift, fromRows_mul, Matrix.one_mul, Matrix.mul_assoc, Arrays.fx, add_zero, quiet]

theorem Ready.m_pos (i : Bond n) : 0 < sp_real (sp_m n i) := (h.rest 0 (by simp) i i.2).2

theorem Ready.lift_gram : (lift C n)ᵀ * gram n = gate n 0 1 * fromCols (1 : Square n) 𝐜.fx := by
  simp [lift, gram, transpose_fromRows, fromCols_mul_fromBlocks, h.gate_T, Matrix.mul_assoc, weight, du_row_weight, (h.m_pos _).ne']

theorem Ready.trace_eq (M) : trace ((form 𝐜.L 𝐜.δ * M) ^ 2) = du_most n 6 ^ 2 * trace ((tested C n M * gram n) ^ 2) := by
  have ρ : (onX (State n) 𝐜.ρ)ᵀ = onX _ 𝐜.ρ := kron_symm (diagonal_transpose _) transpose_one
  --> ρ : (onX (State n) 𝐜.ρ)ᵀ = onX (State n) 𝐜.ρ
  have Γ : 𝐜.Γᵀ = 𝐜.Γ := kron_symm transpose_one h.Gam.1
  have g : gate n 0 1 = onX _ 𝐜.ρ * 𝐜.Γ * onX _ 𝐜.ρ := by simp [onX, onE, Arrays.Γ, Arrays.ρ, ← mul_kronecker_mul, ← sq, diagonal_pow]; /-> ⊢ gate n 0 1 = kroneckerMap (fun x1 x2 => x1 * x2) (diagonal (𝐜.rho ^ 2)) 𝐜.Gam -/ rfl
  --> g : gate n 0 1 = onX (Fin (en_states n)) 𝐜.ρ * 𝐜.Γ * onX (Fin (en_states n)) 𝐜.ρ
  have δ : 𝐜.δ = onX _ 𝐜.ρ * defect C n := by
    have a : middle n 6 = blockDiagonal fun e => 𝐜.w e • 𝐜.S := by
      simp only [Arrays.S, ← diagonal_smul, blockDiagonal_diagonal, middle, mul_comm (du_row_weight ..)]; /-> ⊢ (diagonal fun p => du_diagonal n (6 / 6 % 2) ↑p.2 * du_row_weight n (6 + 2) ↑p.1) = diagonal fun ik => (𝐜.w ik.2 • 𝐜.s) ik.1 -/ rfl
    have b : weight n 10 = -𝐜.lam • 𝐜.S := diagonal_smul (-𝐜.lam) 𝐜.s
    simp [Arrays.δ, defect, a, b, ← blockDiagonal_mul, sub_eq_add_neg]
  --> δ : 𝐜.δ = onX (Fin (en_states n)) 𝐜.ρ * defect C n
  have : form 𝐜.L 𝐜.δ = form (gram n) (lift C n * defect C n) := by
    simp only [form, transpose_mul, Matrix.mul_assoc _ _ (gram n), h.lift_gram]
    --> ⊢ 𝐜.δᵀ * 𝐜.L * 𝐜.δ = (defect C n)ᵀ * (gate n 0 1 * fromCols 1 𝐜.fx) * (lift C n * defect C n)
    simp [lift, fromCols_mul_fromRows, Arrays.L, form, δ, g, ρ, Γ, weight_four (C := C), Matrix.mul_assoc, mul_add, add_mul]
  rw [this, tested]
  --> ⊢ ((form (gram n) (lift C n * defect C n) * M) ^ 2).trace = du_most n 6 ^ 2 * (((du_most n 6)⁻¹ • form M (lift C n * defect C n)ᵀ * gram n) ^ 2).trace
  generalize lift C n * defect C n = B
  --> B : Matrix (Leg n ⊕ Bond n) (Fin (sp_chi n) × Fin (en_states n)) ℝ
  --> ⊢ ((form (gram n) B * M) ^ 2).trace = du_most n 6 ^ 2 * (((du_most n 6)⁻¹ • form M Bᵀ * gram n) ^ 2).trace
  simp [form, sq, Matrix.mul_assoc, trace_mul_comm B, (h.most 6 (by simp)).ne', mul_assoc, trace_mul_comm M]

theorem Ready.psd : (gram n).PosSemidef ∧ (colour n * (colour n)ᵀ - gram n).PosSemidef := by
  have k {A B} (p : PosSemidef (A : Matrix (State n) _ ℝ)) (q : PosSemidef (B : Matrix (Bond n) _ ℝ)) : (fromBlocks (weight n 0 ⊗ₖ A) 0 0 B).PosSemidef := by
    replace p : (weight n 0 ⊗ₖ A).PosSemidef := .kronecker (.diagonal fun _ => sq_nonneg _) p
    exact (congrArg PosSemidef (by ext (_ | _) (_ | _) <;> simp [transpose_fromCols])).mp <| (p.conjTranspose_mul_mul_same (fromCols (1 : Square n) 0)).add
      (q.conjTranspose_mul_mul_same (fromCols (n₂ := Bond n) 0 1))
  refine ⟨k h.Gam (.diagonal fun i => inv_nonneg.2 (h.m_pos i).le), (congrArg _ (eq_sub_of_add_eq ?_)).mp (k h.cover .zero)⟩
  --> ⊢ fromBlocks (kroneckerMap (fun x1 x2 => x1 * x2) (weight n 0) (root n * (root n)ᵀ - (model n).Gam)) 0 0 0 + gram n = colour n * (colour n)ᵀ
  simp [gram, colour, fromBlocks_add, fromBlocks_transpose, fromBlocks_multiply, ← kroneckerMap_transpose, ← mul_kronecker_mul, gate, metric, ← kronecker_add,
    weight, du_row_weight, sq, ← mul_inv, (h.m_pos _).le]

end
end Duo
end

section -- Duo.Main
/-! The two-site test is sound. See docs/duo.md. -/
namespace Duo
open Chance Probe Finset Matrix Numerics Spin
fast_order
set_option maxHeartbeats 200000
noncomputable section

variable {n l : ℕ} {C : en_Cert} {d : Draw}

abbrev Index (n : ℕ) := Fin 2 × Seed n ⊕ Fin (24 * du_steps + 1) × Fin 2 × Bond n × Fin (2 * en_slots n + 1)

def address : Index n → ℕ := Sum.elim (fun p => du_address 0 p.1 (seat p.2).1 (seat p.2).2) fun p => du_address (4 + p.1) p.2.1 p.2.2.1 p.2.2.2

def heard (v : Index n → ℝ) : Noise n := fun s c i o => v (.inr (.ofNat _ (s - 4), c, i, o))

theorem Game.near {E} {P : Subtype E → Noise n → Prop} {Q : Draw → _ → Prop} (p : Game 4 (24 * du_steps + 5) P)
    (k : ∀ (d : Subtype E) v, (Matrix.of fun p c => v (.inl (c, p))) = white n d → P d (heard v) → Q d.1 v) : Near address (du_shift n) E Q := by
  obtain ⟨ζ, le, p⟩ := p
  --> ζ : Subtype E → Noise n
  --> le : ∀ (s : ℕ), (Past s fun x => ζ x s) ∧ ∀ (d : Subtype E) (c : Fin 2) (i : Bond n) (o : Fin (2 * en_slots n + 1)), ζ d s c i o ^ 2 ≤ if 4 ≤ s ∧ ↑o < du_size n (s % 24) then du_slack n (s % 24) ↑i ^ 2 else 0
  --> p : ∀ (d : Subtype E) (ξ : Noise n), (∀ (s : ℕ), 4 ≤ s ∧ s < 24 * du_steps + 5 → ξ s = drawn (↑d) s + ζ d s) → P d ξ
  refine ⟨fun d => Sum.elim 0 fun (s, c, i, o) => ζ d (4 + s) c i o,
    Sum.elim 0 fun (s, _, i, o) => if 4 ≤ 4 + s.1 ∧ o < du_size n ((4 + s) % 24) then du_slack n ((4 + s) % 24) i ^ 2 else 0,
    ⟨?_, Sum.rec (fun _ _ _ _ => rfl) fun (s, c, i, o) d d' e => congrFun₃ ((le _).1 d d' fun r h => funext₃ fun _ _ _ => e _ ?_) c i o,
      fun d => Sum.rec (by simp) fun _ => (le _).2 ..⟩, fun d => k d _ (by simp [address, white, du_gauss]) (p _ _ fun s hs => ?_)⟩
  --> ⊢ ∑ i, (0 ⊕ᵥ fun x => match x with | (s, fst, i, o) => if 4 ≤ 4 + ↑s ∧ ↑o < du_size n ((4 + ↑s) % 24) then du_slack n ((4 + ↑s) % 24) ↑i ^ 2 else 0) i ≤ du_shift n
  · rw [du_shift, show _ + 5 = 4 + (24 * du_steps + 1) from add_left_comm _ 4 1, sum_range_add, sum_range, sum_range, Fintype.sum_sum_type]
    --> ⊢ ∑ a₁, … (Sum.inl a₁) + ∑ a₂, (0 ⊕ᵥ fun x => match x with | (s, fst, i, o) => if 4 ≤ 4 + ↑s ∧ ↑o < du_size n ((4 + ↑s) % 24) then du_slack n ((4 + ↑s) % 24) ↑i ^ 2 else 0) (Sum.inr a₂) ≤ (∑ i, if ↑i < 4 then 0 else du_drift n (↑i % 24)) + ∑ i, if 4 + ↑i < 4 then 0 else du_drift n ((4 + ↑i) % 24)
    refine add_le_add (by simp) ?_
    --> ⊢ ∑ a₂, (0 ⊕ᵥ fun x => match x with | (s, fst, i, o) => if 4 ≤ 4 + ↑s ∧ ↑o < du_size n ((4 + ↑s) % 24) then du_slack n ((4 + ↑s) % 24) ↑i ^ 2 else 0) (Sum.inr a₂) ≤ ∑ i, if 4 + ↑i < 4 then 0 else du_drift n ((4 + ↑i) % 24)
    simp only [Fintype.sum_prod_type, Sum.elim_inr]
    --> ⊢ (∑ x, ∑ x_1, ∑ x_2, ∑ x_3, if 4 ≤ 4 + ↑x ∧ ↑x_3 < du_size n ((4 + ↑x) % 24) then du_slack n ((4 + ↑x) % 24) ↑x_2 ^ 2 else 0) ≤ …
    gcongr with s
    --> s : Fin (24 * du_steps + 1);  a✝ : s ∈ univ
    --> ⊢ (∑ x, ∑ x, ∑ x_1, if 4 ≤ 4 + ↑s ∧ ↑x_1 < du_size n ((4 + ↑s) % 24) then du_slack n ((4 + ↑s) % 24) ↑x ^ 2 else 0) ≤ if 4 + ↑s < 4 then 0 else du_drift n ((4 + ↑s) % 24)
    simp [du_drift, sum_range, ← sum_filter, ← mul_sum, mul_assoc]
    --> ⊢ ↑(#{a | ↑a < du_size n ((4 + ↑s) % 24)}) * ∑ i, du_slack n ((4 + ↑s) % 24) ↑i ^ 2 ≤ ↑(du_size n ((4 + ↑s) % 24)) * ∑ i, du_slack n ((4 + ↑s) % 24) ↑i ^ 2
    gcongr
    --> ⊢ #{a | ↑a < du_size n ((4 + ↑s) % 24)} ≤ du_size n ((4 + ↑s) % 24)
    exact Fin.card_filter_val_lt.trans_le (min_le_right ..)
  --> d : Subtype E;  s : ℕ;  hs : 4 ≤ s ∧ s < 24 * du_steps + 5
  --> ⊢ heard (fun i => ↑(du_sample (↑d) (address i)) - ↑du_mid + (fun d => 0 ⊕ᵥ fun x => match x with | (s, c, i, o) => ζ d (4 + ↑s) c i o) d i) s = drawn (↑d) s + ζ d s
  · ext; /-> x✝² : Fin 2;  x✝¹ : Bond n;  x✝ : Fin (2 * en_slots n + 1)  ⊢ heard … s x✝² x✝¹ x✝ = (drawn (↑d) s + ζ d s) x✝² x✝¹ x✝ -/ simp [heard, address, drawn, du_gauss, Nat.mod_eq_of_lt (show s - 4 < 24 * du_steps + 1 by omega), hs]
  --> x✝³ : Fin (24 * du_steps + 1) × Fin 2 × Bond n × Fin (2 * en_slots n + 1);  d d' : Subtype E
  --> s : Fin (24 * du_steps + 1);  c : Fin 2;  i : Bond n;  o : Fin (2 * en_slots n + 1)
  --> e : ∀ k < address (Sum.inr (s, c, i, o)), du_sample (↑d) k = du_sample (↑d') k;  r : ℕ
  --> h : r < 4 + ↑s  ⊢ du_address r x✝² x✝¹ x✝ < address (Sum.inr (s, c, i, o))
  · simp only [address, du_address, Sum.elim_inr]; clear * - h; /-> ⊢ (x✝² + 2 * (x✝¹ + 8192 * x✝)) % 268435456 + 268435456 * r < (↑c + 2 * (↑i + 8192 * ↑o)) % 268435456 + 268435456 * (4 + ↑s) -/ omega

theorem Fit.index (h : Fit C n) : (@address n).Injective ∧ Fintype.card (Index n) ≤ du_samples n := by
  obtain ⟨a, b, c⟩ := h.dim
  --> a : sp_dim n 0 ≤ 2 * du_Q;  b : sp_dim n 1 ≤ 3;  c : sp_dim n 2 ≤ 2 * du_Q
  have Q : 2 * du_Q ≤ 32 := by decide
  have R := h.slots.2.2
  --> R : en_states n ≤ 4096
  have := h.chi; have := h.slots.1
  --> this✝ : sp_chi n ≤ 5120;  this : en_slots n ≤ 2000
  constructor
  --> ⊢ Function.Injective address
  · have e {a b m x y : ℕ} (h : a < m ∧ b < m) : a + m * x = b + m * y ↔ a = b ∧ x = y := by
      refine ⟨fun e => ?_, by simp +contextual⟩
      --> e : a + m * x = b + m * y  ⊢ a = b ∧ x = y
      simpa [Nat.add_mul_div_left _ _ (Nat.zero_lt_of_lt h.1), Nat.mod_eq_of_lt, Nat.div_eq_of_lt, h] using And.intro congr($e % m) congr($e / m)
    have k (p q : Seed n) : (seat p).2 < 16384 ∧ ((seat p).1.1 = (seat q).1 ∧ (seat p).2 = (seat q).2 ↔ p = q) := by
      rcases p with ⟨i, p | p⟩ | i <;> rcases q with ⟨j, q | q⟩ | j <;> simp (disch := omega) [seat, spot, Prod.ext_iff, Fin.ext_iff, e] <;> omega
    have eq {s c i o s' c' i' o'} (h : c < 2 ∧ c' < 2 ∧ i < 8192 ∧ i' < 8192 ∧ o < 16384 ∧ o' < 16384) :
        du_address s c i o = du_address s' c' i' o' ↔ (c = c' ∧ i = i' ∧ o = o') ∧ s = s' := by
      rw [du_address, du_address, Nat.mod_eq_of_lt (by omega), Nat.mod_eq_of_lt (by omega)]; /-> ⊢ c + 2 * (i + 8192 * o) + 268435456 * s = c' + 2 * (i' + 8192 * o') + 268435456 * s' ↔ (c = c' ∧ i = i' ∧ o = o') ∧ s = s' -/ simp (disch := omega) only [e]
    have lt (p) := (k p p).1
    --> lt : ∀ (p : Seed n), (seat p).2 < 16384
    rintro (p | p) (q | q) e <;> replace e := (eq (by simp only [lt, Fin.is_lt, and_true, true_and]; omega)).1 e
    --> p q : Fin 2 × Seed n
    --> e : (↑p.1 = ↑q.1 ∧ ↑(seat p.2).1 = ↑(seat q.2).1 ∧ (seat p.2).2 = (seat q.2).2) ∧ 0 = 0
    --> ⊢ Sum.inl p = Sum.inl q
    exacts [congrArg _ (Prod.ext (by omega) ((k ..).2.1 e.1.2)), by omega, by omega, congrArg _ (by ext <;> omega)]
  --> ⊢ Fintype.card (Index n) ≤ du_samples n
  · simp only [Index, Seed, Cube, Fintype.card_sum, Fintype.card_prod, Fintype.card_fin]
    --> ⊢ 2 * (sp_chi n * (sp_dim n 0 * (sp_dim n 1 * sp_dim n 2) + en_states n) + sp_chi n) + (24 * du_steps + 1) * (2 * (sp_chi n * (2 * en_slots n + 1))) ≤ du_samples n
    grw [a.trans Q, b, c.trans Q, R, du_samples]; /-> ⊢ 2 * (sp_chi n * (32 * (3 * 32) + 4096) + sp_chi n) + … ≤ 2 * sp_chi n * (8192 + (24 * du_steps + 1) * (2 * en_slots n + 1)) -/ linarith [(sp_chi n).zero_le]

attribute [local irreducible] du_step du_begin du_zeros du_machine

theorem of_pass {P x} [Decidable P] (h : (if P then x else 65537) ≤ 65536) : P ∧ x ≤ 65536 := by split_ifs at h with p; /-> p : P;  h : x ≤ 65536 -/ exacts [⟨p, h⟩, by omega]

theorem two_le {lv} (hC : C.Ok n) (sh : Shape n) (spin : Spin.Facts) (num : KronNum.Facts) (level : lv < 3)
    (pass : Real.exp (-(20.724 * du_luck lv)) ≤ prob (Pass (du_trial C n))) :
    (net C n).two ≤ du_q2 n lv ∧ ∃ K, 0 ≤ K ∧ max 0 (net C n).two ≤ du_most n 6 ^ 2 / 2 * du_price n lv * K ∧ Rare n lv 1 (du_shift n) (du_samples n) (du_trial C n) K := by
  have pass' {d} (e : Pass (du_trial C n) d) := of_pass ((du_trial.eq_1 ..).ge.trans e)
  --> pass' : ∀ {d : Draw}, Pass (du_trial C n) d → (du_sizes n = 1 ∧ (du_machine C n).lists.ok = 1 ∧ du_claims n = 1) ∧ du_chain (du_machine C n) n (du_zeros n (du_machine C n)) d ≤ 65536
  obtain ⟨_, e⟩ := MeasureTheory.nonempty_of_measureReal_ne_zero ((Real.exp_pos _).trans_le pass).ne'
  --> w✝ : Draw;  e : w✝ ∈ {d | Pass (du_trial C n) d}
  obtain ⟨sizes, lists, claims⟩ := (pass' e).1
  --> sizes : du_sizes n = 1;  lists : (du_machine C n).lists.ok = 1;  claims : du_claims n = 1
  obtain ⟨al, each⟩ := one_ne_zero.ite_eq_left_iff.1 claims
  --> al : du_aligned n = 1
  --> each : ∀ v < 3, du_tuned n v (du_shift n) (du_samples n) = 1 ∧ du_bound n v ≤ du_q2 n v
  obtain ⟨tuned, q2⟩ := each lv level
  --> tuned : du_tuned n lv (du_shift n) (du_samples n) = 1;  q2 : du_bound n lv ≤ du_q2 n lv
  obtain ⟨a, b, c⟩ := metrics spin num sh hC.N.lt
  --> a : (model n).K.IsSymm;  b : (model n).Gam.PosSemidef
  --> c : (root n * (root n)ᵀ - (model n).Gam).PosSemidef
  have h : Ready C n := ⟨fit hC sh (by rwa [du_machine] at lists) sizes, a, b, c⟩
  have S : (net C n).Sgᵀ = (net C n).Sg := h.gate_T 12 2
  have bound := Trial.pair_le ⟨num.1, h.index.1, h.index.2, pass⟩ tuned (A := tested C n (net C n).Sg)
    (B := tested C n (form (net C n).tuned.ω (net C n).Sg)) ?_ ?_ h.psd.1 h.psd.2 (fun v => run C (heard v) (colour n * of fun p c => v (.inl (c, p))))
    (fun r ξ η t => ?_) (fun g t => (run.eq_2 ..).trans ((h.step_zero ?_).trans (congrArg _ (h.lifted _)))) ?test
  --> bound : Bound n lv (du_shift n) (du_samples n) (du_trial C n) (2 * (((tested C n (net C n).Sg * gram n) ^ 2).trace + ((tested C n (form (net C n).tuned.ω (net C n).Sg) * gram n) ^ 2).trace))
  · obtain ⟨K, pos, le, rare⟩ := bound
    --> K : ℝ;  pos : 0 ≤ K
    --> le : 2 * (((tested C n (net C n).Sg * gram n) ^ 2).trace + ((tested C n (form (net C n).tuned.ω (net C n).Sg) * gram n) ^ 2).trace) ≤ du_price n lv * K
    --> rare : Rare n lv 1 (du_shift n) (du_samples n) (du_trial C n) K
    have k : (net C n).two ≤ du_most n 6 ^ 2 / 2 * (du_price n lv * K) := by grw [Full.two, h.trace_eq, h.trace_eq, ← le]; /-> ⊢ du_most n 6 ^ 2 * ((tested C n (net C n).Sg * gram n) ^ 2).trace + du_most n 6 ^ 2 * ((tested C n (form (net C n).tuned.ω (net C n).Sg) * gram n) ^ 2).trace ≤ du_most n 6 ^ 2 / 2 * (2 * (((tested C n (net C n).Sg * gram n) ^ 2).trace + ((tested C n (form (net C n).tuned.ω (net C n).Sg) * gram n) ^ 2).trace)) -/ linarith only
    have := (one_ne_zero.ite_eq_left_iff.1 tuned).2.1
    --> this : 0 < du_price n lv
    exact ⟨by grw [k, ← q2, du_bound, rare.le one_lt_two tuned pass], K, pos, max_le (by positivity) (by rwa [mul_assoc]), rare⟩
  --> ⊢ (tested C n (net C n).Sg)ᵀ = tested C n (net C n).Sg
  · simp [tested, form, S, Matrix.mul_assoc]
  --> ⊢ (tested C n (form (net C n).tuned.ω (net C n).Sg))ᵀ = tested C n (form (net C n).tuned.ω (net C n).Sg)
  · simp [tested, form, S, Matrix.mul_assoc, Full.ω, Full.ωF, onE_diagonal]
  --> r : ℝ;  ξ η : Fin 2 × Seed n ⊕ Fin (24 * du_steps + 1) × Fin 2 × Bond n × Fin (2 * en_slots n + 1) → ℝ
  --> t : ℕ
  --> ⊢ run C (heard (ξ + r • η)) (colour n * of fun p c => (ξ + r • η) (Sum.inl (c, p))) t = run C (heard ξ) (colour n * of fun p c => ξ (Sum.inl (c, p))) t + r • run C (heard η) (colour n * of fun p c => η (Sum.inl (c, p))) t
  · rw [← run_linear, ← Matrix.mul_smul, ← Matrix.mul_add]; /-> ⊢ … = run C (heard ξ + r • heard η) (colour n * ((of fun p c => ξ (Sum.inl (c, p))) + r • of fun p c => η (Sum.inl (c, p)))) t -/ rfl
  --> g : Matrix (Seed n) (Fin 2) ℝ;  t : ℕ
  --> ⊢ ((lift C n)ᵀ * if t = 0 then colour n * g else gram n * run C (heard (g.vec ⊕ᵥ 0)) (colour n * of fun p c => (g.vec ⊕ᵥ 0) (Sum.inl (c, p))) t) = gate n 0 1 * (fromCols 1 (net C n).fx * run C (heard (g.vec ⊕ᵥ 0)) (colour n * of fun p c => (g.vec ⊕ᵥ 0) (Sum.inl (c, p))) t) + if t = 0 then (colour n * of fun p c => (g.vec ⊕ᵥ 0) (Sum.inl (c, p))).toRows₁ else 0
  · split
    swap
    --> h✝ : ¬t = 0  ⊢ (lift C n)ᵀ * (gram n * …) = … + 0
    · rw [← Matrix.mul_assoc, h.lift_gram, Matrix.mul_assoc, add_zero]
    --> h✝ : t = 0  ⊢ (lift C n)ᵀ * (colour n * g) = … + …
    subst t
    --> ⊢ (lift C n)ᵀ * (colour n * g) = gate n 0 1 * (fromCols 1 (net C n).fx * run C (heard (g.vec ⊕ᵥ 0)) … 0) + …
    change _ * (colour n * g) = _ * (_ * run C 0 (colour n * g) 0) + (colour n * g).toRows₁
    --> ⊢ (lift C n)ᵀ * (colour n * g) = gate n 0 1 * (fromCols 1 (net C n).fx * run C 0 (colour n * g) 0) + (colour n * g).toRows₁
    nth_rw 1 [← fromRows_toRows (colour n * g)]
    --> ⊢ (lift C n)ᵀ * (colour n * g).toRows₁.fromRows (colour n * g).toRows₂ = …
    simp [run, lift, transpose_fromRows, fromCols_mul_fromRows, h.gate_T, quiet, Matrix.mul_assoc, add_comm, weight, -fromRows_toRows]
  --> ⊢ Quiet address n (du_shift n) (du_trial C n) fun ξ t => ((run C (heard ξ) (colour n * of fun p c => ξ (Sum.inl (c, p))) (t + 1))ᵀ * (gram n * run C (heard ξ) (colour n * of fun p c => ξ (Sum.inl (c, p))) (t + 1))).trace
  refine (Game.run h.toFit al du_steps fun d => ?_).2.2.near fun d v e p => ?_
  --> d : Subtype (Pass (du_trial C n))  ⊢ Clean n (states C n (↑d) du_steps).Z.bad
  · exact (of_pass (pass' d.2).2).1
  --> d : Subtype (Pass (du_trial C n));  v : Index n → ℝ
  --> e : (of fun p c => v (Sum.inl (c, p))) = white n ↑d
  --> p : both n (states C n (↑d) du_steps) = run C (heard v) (colour n * white n ↑d) du_steps ∧ wide n 23 (states C n (↑d) du_steps).old = toRows₁ (run C (heard v) (colour n * white n ↑d) (du_steps - 1)) ∧ (du_steps ≠ 0 → length (run C (heard v) (colour n * white n ↑d) 1) ≤ (states C n (↑d) du_steps).first ∧ length (run C (heard v) (colour n * white n ↑d) du_steps) ≤ (states C n (↑d) du_steps).last)
  --> ⊢ (fun ξ t => …) v 0 ≤ du_limit n 0 / 65536 * ↑(du_trial C n ↑d) ∧ (fun ξ t => ((run C (heard ξ) (colour n * of fun p c => ξ (Sum.inl (c, p))) (t + 1))ᵀ * (gram n * run C (heard ξ) (colour n * of fun p c => ξ (Sum.inl (c, p))) (t + 1))).trace) v (du_steps - 1) ≤ du_limit n 1
  obtain ⟨a, b⟩ := pass' d.2
  --> a : du_sizes n = 1 ∧ (du_machine C n).lists.ok = 1 ∧ du_claims n = 1
  --> b : du_chain (du_machine C n) n (du_zeros n (du_machine C n)) ↑d ≤ 65536
  simp only [du_chain] at b
  --> b : (if ∀ j < du_big n, (du_run (du_machine C n) n (↑d) (du_zeros n (du_machine C n))).Z.bad j = 0 then du_marks n (du_run (du_machine C n) n (↑d) (du_zeros n (du_machine C n))).first (du_run (du_machine C n) n (↑d) (du_zeros n (du_machine C n))).last else 65537) ≤ 65536
  have c := (of_pass (of_pass b).2).1
  --> c : (du_run (du_machine C n) n (↑d) (du_zeros n (du_machine C n))).first ≤ du_limit n 0 / 65536 * ↑(du_search ((du_run (du_machine C n) n (↑d) (du_zeros n (du_machine C n))).first / du_limit n 0 * 65536) 0 65536 + 1) ∧ (du_run (du_machine C n) n (↑d) (du_zeros n (du_machine C n))).last / du_limit n 1 ≤ 1 ∧ 0 < du_limit n 1
  simp only [e, du_trial, du_chain, du_marks]
  rw [if_pos a, if_pos (of_pass b).1, if_pos c]
  exact (p.2.2 (by decide)).imp c.1.trans' ((div_le_one c.2.2).1 c.2.1).trans'

theorem levels {C : ℕ → en_Cert} (hC : ∀ n < 5, (C n).Ok n) (sh : ∀ n < 5, Shape n) (spin : Spin.Facts) (num : KronNum.Facts) {w u : ℕ → ℝ} {W U}
    (pass : Likely fun d => (∀ n < 5, du_test (C n) n d ≤ 65536) ∧ ∑ n ∈ range 5, w n * du_test (C n) n d ≤ W) (u0 : ∀ n < 5, 0 ≤ u n)
    (tuned : ∀ t < 5, letI v := du_case t; letI κ n := du_temper (du_odds n (v n) 1 2)
      (∀ n < 5, du_slope n (v n) 1 ≤ w n ∧ u n * (du_most n 6 ^ 2 / 2 * du_price n (v n)) ≤ κ n) ∧
      20.724 + W + ∑ n ∈ range 5, (κ n * du_nats n (v n) 1 (du_shift n) (du_samples n) - 20.724 * du_luck (v n) - 65536 * du_slope n (v n) 1) ≤ U) :
    (∀ n < 5, (net (C n) n).two ≤ du_q2 n 2) ∧ ∑ n ∈ range 5, u n * max 0 (net (C n) n).two ≤ U := by
  obtain ⟨θ, lt, pos, k⟩ := exists_luck (P := fun n => Pass (du_trial (C n) n)) (pass.mono fun _ h => h.1)
  --> θ : ℕ → ℝ;  lt : ∑ n ∈ range 5, θ n < 1;  pos : ∀ (n : ℕ), 0 ≤ θ n
  --> k : ∀ n < 5, Real.exp (-(20.724 * θ n)) ≤ prob (Pass (du_trial (C n) n))
  obtain ⟨t, ht, le⟩ := exists_case lt pos
  --> t : ℕ;  ht : t < 5;  le : ∀ n < 5, θ n ≤ du_luck (du_case t n)
  have two (n) (hn : n < 5) (v hv) (le : θ n ≤ du_luck v) := two_le (lv := v) (hC n hn) (sh n hn) spin num hv (le_trans (by grw [← le]) (k n hn))
  --> two : ∀ n < 5, ∀ v < 3, θ n ≤ du_luck v → (net (C n) n).two ≤ du_q2 n v ∧ ∃ K, 0 ≤ K ∧ max 0 (net (C n) n).two ≤ du_most n 6 ^ 2 / 2 * du_price n v * K ∧ Rare n v 1 (du_shift n) (du_samples n) (du_trial (C n) n) K
  refine ⟨fun n hn => (two n hn 2 (by decide) ((single_le_sum (fun n _ => pos n) (mem_range.2 hn)).trans lt.le)).1, ?_⟩
  --> ⊢ ∑ n ∈ range 5, u n * max 0 (net (C n) n).two ≤ U
  choose! K K0 le rare using fun n hn => (two n hn _ (by unfold du_case; split <;> decide) (le n hn)).2
  --> K : ℕ → ℝ;  K0 : ∀ n < 5, 0 ≤ K n
  --> le : ∀ n < 5, max 0 (net (C n) n).two ≤ du_most n 6 ^ 2 / 2 * du_price n (du_case t n) * K n
  --> rare : ∀ n < 5, Rare n (du_case t n) 1 (du_shift n) (du_samples n) (du_trial (C n) n) (K n)
  obtain ⟨each, sum⟩ := tuned t ht
  --> each : ∀ n < 5, du_slope n (du_case t n) 1 ≤ w n ∧ u n * (du_most n 6 ^ 2 / 2 * du_price n (du_case t n)) ≤ (fun n => du_temper (du_odds n (du_case t n) 1 2)) n
  --> sum : 20.724 + W + ∑ n ∈ range 5, ((fun n => du_temper (du_odds n (du_case t n) 1 2)) n * du_nats n (du_case t n) 1 (du_shift n) (du_samples n) - 20.724 * du_luck (du_case t n) - 65536 * du_slope n (du_case t n) 1) ≤ U
  by_contra! big
  --> big : U < ∑ n ∈ range 5, u n * max 0 (net (C n) n).two  ⊢ False
  refine (lt_prob pass).not_ge (le_trans (prob_mono fun d h => ⟨h.1, ?_⟩) (Fair.parts rare))
  --> d : Draw;  h : (∀ n < 5, du_test (C n) n d ≤ 65536) ∧ ∑ n ∈ range 5, w n * ↑(du_test (C n) n d) ≤ W
  --> ⊢ 20.724 ≤ ∑ n ∈ range 5, (du_temper (du_odds n (du_case t n) 1 2) * (K n - du_nats n (du_case t n) 1 (du_shift n) (du_samples n)) + 20.724 * du_luck (du_case t n) + du_slope n (du_case t n) 1 * (65536 - ↑(du_trial (C n) n (part d n))))
  refine le_trans ?_ (sum_le_sum fun n hn => sub_le_iff_le_add'.2 (show (_ + (u n * max 0 (net (C n) n).two + du_slope n (du_case t n) 1 * du_test (C n) n d)) ≤
    du_temper (du_odds n (du_case t n) 1 2) * K n + w n * du_test (C n) n d + _ from (add_comm ..).trans_le (add_le_add_left ?_ _)))
  --> ⊢ 20.724 ≤ ∑ i ∈ range 5, (du_temper (du_odds i (du_case t i) 1 2) * (K i - du_nats i (du_case t i) 1 (du_shift i) (du_samples i)) + 20.724 * du_luck (du_case t i) + du_slope i (du_case t i) 1 * (65536 - ↑(du_trial (C i) i (part d i))) + (u i * max 0 (net (C i) i).two + du_slope i (du_case t i) 1 * ↑(du_test (C i) i d)) - (du_temper (du_odds i (du_case t i) 1 2) * K i + w i * ↑(du_test (C i) i d)))
  · simp only [mul_sub, sum_add_distrib, sum_sub_distrib, mul_comm _ (65536 : ℝ)] at sum ⊢
    --> sum : 20.724 + W + (∑ x ∈ range 5, du_temper (du_odds x (du_case t x) 1 2) * du_nats x (du_case t x) 1 (du_shift x) (du_samples x) - ∑ x ∈ range 5, 20.724 * du_luck (du_case t x) - ∑ x ∈ range 5, 65536 * du_slope x (du_case t x) 1) ≤ U
    --> ⊢ (long)
    simp only [du_test] at h ⊢
    --> h : (∀ n < 5, du_trial (C n) n (part d n) ≤ 65536) ∧ ∑ n ∈ range 5, w n * ↑(du_trial (C n) n (part d n)) ≤ W
    --> ⊢ (long)
    linarith only [sum, big, h.2]
  --> n : ℕ;  hn : n ∈ range 5
  --> ⊢ u n * max 0 (net (C n) n).two + du_slope n (du_case t n) 1 * ↑(du_test (C n) n d) ≤ … * K n + w n * ↑(du_test (C n) n d)
  rw [mem_range] at hn
  --> hn : n < 5
  obtain ⟨a, b⟩ := each n hn
  --> a : du_slope n (du_case t n) 1 ≤ w n
  --> b : u n * (du_most n 6 ^ 2 / 2 * du_price n (du_case t n)) ≤ (fun n => du_temper (du_odds n (du_case t n) 1 2)) n
  have := K0 n hn; have := u0 n hn
  --> this✝ : 0 ≤ K n;  this : 0 ≤ u n
  beta_reduce at b
  --> b : u n * (du_most n 6 ^ 2 / 2 * du_price n (du_case t n)) ≤ du_temper (du_odds n (du_case t n) 1 2)
  grw [a, ← b, mul_assoc, le n hn]

end
end Duo
end

section -- Duo.TrySpec
end

section -- Eng.CertForm
/-- The only proof that unfolds `en_cert`, so the only one that a bundle can't freeze. -/
theorem Numerics.en_cert_form (n : ℕ) : ∃ a b c d e, en_cert n = ⟨en_tensor n (5 * n) 2 a, en_tensor n (5 * n + 1) 2 b,
    en_tensor n (5 * n + 2) 0 c, en_tensor n (5 * n + 3) 0 d, en_tensor n (5 * n + 4) 2 e⟩ := ⟨_, _, _, _, _, rfl⟩
end

section -- Eng.Cert
namespace Numerics

theorem en_cert_ok {n : ℕ} (h : Eng.Tiles.Facts) (hn : n < 5) : (en_cert n).Ok n :=
  have ok (t mode) (hm : t < 5 ∧ mode < 3 := by decide) := en_Tensor.ok_tensor (l := 5 * n + t) h hn (by have := hm.1; omega) hm.2
  have ⟨_, _, _, _, _, e⟩ := en_cert_form n
  e ▸ ⟨(ok 0 2) _, (ok 1 2) _, (ok 2 0) _, (ok 3 0) _, (ok 4 2) _, ⟨rfl, rfl, rfl, rfl, rfl⟩, rfl, rfl, rfl, rfl, rfl⟩

end Numerics
end

section -- Gap.Dom
/-! Weighted operator norm bounds, and how they compose along a bond. See docs/gap.md. -/
namespace Gap
open Finset Function
set_option maxHeartbeats 100000

variable {α β γ δ B ι : Type} [Fintype α] [Fintype β] [Fintype γ] [Fintype δ] [Fintype B]

/-- `M = √a C √b` for a contraction `C`. -/
def Dom (M : α → β → ℝ) (a : α → ℝ) (b : β → ℝ) : Prop :=
  ∀ (x : α → ℝ) (y : β → ℝ), 2 * ∑ i, ∑ k, x i * M i k * y k ≤ ∑ i, a i * x i ^ 2 + ∑ k, b k * y k ^ 2

/-- The operator norm is at most `n`. -/
abbrev Nrm (M : α → β → ℝ) (n : ℝ) : Prop := Dom M (fun _ => n) fun _ => n

variable {M M' : α → β → ℝ} {a a' : α → ℝ} {b b' : β → ℝ} {c : γ → ℝ} {d : δ → ℝ} {n : ℝ}

theorem Dom.flip (h : Dom M a b) : Dom (fun k i => M i k) b a := fun y x => by
  --> ⊢ 2 * ∑ i, ∑ k, y i * (fun k i => M i k) i k * x k ≤ ∑ i, b i * y i ^ 2 + ∑ k, a k * x k ^ 2
  rw [sum_comm, add_comm]
  --> ⊢ 2 * ∑ y_1, ∑ x_1, y x_1 * (fun k i => M i k) x_1 y_1 * x y_1 ≤ ∑ k, a k * x k ^ 2 + ∑ i, b i * y i ^ 2
  convert h x y using 4
  --> x✝¹ : α;  a✝¹ : x✝¹ ∈ univ;  x✝ : β;  a✝ : x✝ ∈ univ
  --> ⊢ y x✝ * (fun k i => M i k) x✝ x✝¹ * x x✝¹ = x x✝¹ * M x✝¹ x✝ * y x✝
  ring

theorem Dom.nonneg (h : Dom M a b) (i : α) : 0 ≤ a i := by
  classical
  simpa [Pi.single_apply] using h (Pi.single i 1) 0

theorem Dom.scale (h : Dom M a b) (f : α → ℝ) (g : β → ℝ) (hM : ∀ i k, M' i k = f i * M i k * g k)
    (ha : ∀ i, a i * f i ^ 2 ≤ a' i) (hb : ∀ k, b k * g k ^ 2 ≤ b' k) : Dom M' a' b' := fun x y => by
  --> ⊢ 2 * ∑ i, ∑ k, x i * M' i k * y k ≤ ∑ i, a' i * x i ^ 2 + ∑ k, b' k * y k ^ 2
  refine le_trans (le_of_eq ?_) ((h (f * x) (g * y)).trans ?_)
  --> ⊢ 2 * ∑ i, ∑ k, x i * M' i k * y k = 2 * ∑ i, ∑ k, (f * x) i * M i k * (g * y) k
  · congr! 3 with i _ k
    --> i : α;  a✝¹ : i ∈ univ;  k : β;  a✝ : k ∈ univ  ⊢ x i * M' i k * y k = (f * x) i * M i k * (g * y) k
    simp only [hM, Pi.mul_apply]
    --> ⊢ x i * (f i * M i k * g k) * y k = f i * x i * M i k * (g k * y k)
    ring
  --> ⊢ ∑ i, a i * (f * x) i ^ 2 + ∑ k, b k * (g * y) k ^ 2 ≤ ∑ i, a' i * x i ^ 2 + ∑ k, b' k * y k ^ 2
  · simp only [Pi.mul_apply, mul_pow, ← mul_assoc]
    --> ⊢ ∑ x_1, a x_1 * f x_1 ^ 2 * x x_1 ^ 2 + ∑ x, b x * g x ^ 2 * y x ^ 2 ≤ …
    gcongr with i _ k
    --> i : α;  a✝ : i ∈ univ  ⊢ a i * f i ^ 2 ≤ a' i
    exacts [ha i, hb k]

theorem Dom.mono (h : Dom M a b) (hM : ∀ i k, M' i k = M i k) (ha : ∀ i, a i ≤ a' i) (hb : ∀ k, b k ≤ b' k) :
    Dom M' a' b' := h.scale 1 1 (by simpa) (by simpa) (by simpa)

theorem Dom.congr (h : Dom M a b) (hM : ∀ i k, M' i k = M i k) : Dom M' a b := h.mono hM (by simp) (by simp)

theorem Dom.zero (ha : ∀ i, 0 ≤ a i) (hb : ∀ k, 0 ≤ b k) (hM : ∀ i k, M i k = 0) : Dom M a b :=
  Dom.mono (M := 0) (a := 0) (b := 0) (by simp [Dom]) hM ha hb

theorem Dom.add (h : Dom M a b) (h' : Dom M' a' b') :
    Dom (fun i k => M i k + M' i k) (fun i => a i + a' i) fun k => b k + b' k := fun x y => by
  --> ⊢ 2 * ∑ i, ∑ k, x i * (fun i k => M i k + M' i k) i k * y k ≤ ∑ i, (fun i => a i + a' i) i * x i ^ 2 + ∑ k, (fun k => b k + b' k) k * y k ^ 2
  simp only [mul_add, add_mul, sum_add_distrib]
  --> ⊢ 2 * ∑ x_1, ∑ x_2, x x_1 * M x_1 x_2 * y x_2 + 2 * ∑ x_1, ∑ x_2, x x_1 * M' x_1 x_2 * y x_2 ≤ ∑ x_1, a x_1 * x x_1 ^ 2 + ∑ x_1, a' x_1 * x x_1 ^ 2 + (∑ x, b x * y x ^ 2 + ∑ x, b' x * y x ^ 2)
  linarith [h x y, h' x y]

theorem Dom.sum {M : ι → α → β → ℝ} {a : ι → α → ℝ} {b : ι → β → ℝ} (s : Finset ι)
    (h : ∀ t ∈ s, Dom (M t) (a t) (b t)) :
    Dom (fun i k => ∑ t ∈ s, M t i k) (fun i => ∑ t ∈ s, a t i) fun k => ∑ t ∈ s, b t k := by
  induction s using Finset.cons_induction with
  --> h : ∀ t ∈ ∅, Dom (M t) (a t) (b t)
  --> ⊢ Dom (fun i k => ∑ t ∈ ∅, M t i k) (fun i => ∑ t ∈ ∅, a t i) fun k => ∑ t ∈ ∅, b t k
  | empty => simp [Dom]
  --> t : ι;  h✝ : t ∉ s
  --> ih : (∀ t ∈ s, Dom (M t) (a t) (b t)) → Dom (fun i k => ∑ t ∈ s, M t i k) (fun i => ∑ t ∈ s, a t i) fun k => ∑ t ∈ s, b t k
  --> h : ∀ t_1 ∈ cons t s h✝, Dom (M t_1) (a t_1) (b t_1)
  --> ⊢ Dom (fun i k => ∑ t ∈ cons t s h✝, M t i k) (fun i => ∑ t ∈ cons t s h✝, a t i) fun k => ∑ t ∈ cons t s h✝, b t k
  | cons t s _ ih => simpa only [sum_cons] using (h t (by simp)).add (ih fun t ht => h t (by simp [ht]))

theorem Dom.eq_zero (h : Dom M a b) {i : α} (hi : a i = 0) (k : β) : M i k = 0 := by
  classical
  by_contra h0
  --> h0 : ¬M i k = 0  ⊢ False
  have := h (Pi.single i ((b k + 1) / 2 / M i k)) (Pi.single k 1)
  --> this : 2 * ∑ i_1, ∑ k_1, Pi.single i ((b k + 1) / 2 / M i k) i_1 * M i_1 k_1 * Pi.single k 1 k_1 ≤ ∑ i_1, a i_1 * Pi.single i ((b k + 1) / 2 / M i k) i_1 ^ 2 + ∑ k_1, b k_1 * Pi.single k 1 k_1 ^ 2
  simp [Pi.single_apply, hi, h0] at this
  --> this : 2 * ((b k + 1) / 2) ≤ b k
  linarith

/-- Multiplying by `t`, and shifting weight between the two sides. -/
theorem Dom.smul (h : Dom M a b) {t r s : ℝ} (hr : 0 ≤ r) (hs : 0 ≤ s) (ht : t ^ 2 ≤ r * s) :
    Dom (fun i k => t * M i k) (fun i => r * a i) fun k => s * b k := by
  obtain rfl | h0 := hr.eq_or_lt
  --> hr : 0 ≤ 0;  ht : t ^ 2 ≤ 0 * s  ⊢ Dom (fun i k => t * M i k) (fun i => 0 * a i) fun k => s * b k
  · obtain rfl : t = 0 := by simpa using ht
    --> ⊢ Dom (fun i k => 0 * M i k) (fun i => 0 * a i) fun k => s * b k
    exact .zero (by simp) (fun k => mul_nonneg hs (h.flip.nonneg k)) (by simp)
  --> h0 : 0 < r
  refine h.scale (fun _ => √r) (fun _ => t / √r) (fun _ _ => by field_simp) (by simp [hr, mul_comm]) fun k => ?_
  --> k : β  ⊢ b k * (t / √r) ^ 2 ≤ s * b k
  rw [div_pow, Real.sq_sqrt hr, mul_comm]
  --> ⊢ t ^ 2 / r * b k ≤ s * b k
  exact mul_le_mul_of_nonneg_right ((div_le_iff₀' h0).2 ht) (h.flip.nonneg k)

theorem Dom.comap (h : Dom M a b) {f : γ → α} {g : δ → β} (hf : Injective f) (hg : Injective g) :
    Dom (fun i k => M (f i) (g k)) (fun i => a (f i)) fun k => b (g k) := fun x y => by
  --> ⊢ 2 * ∑ i, ∑ k, x i * (fun i k => M (f i) (g k)) i k * y k ≤ ∑ i, (fun i => a (f i)) i * x i ^ 2 + ∑ k, (fun k => b (g k)) k * y k ^ 2
  have key {α γ : Type} [Fintype α] [Fintype γ] {f : γ → α} (hf : Injective f) (x : γ → ℝ) (F : α → ℝ → ℝ)
      (h0 : ∀ i, F i 0 = 0) : ∑ i, F i (extend f x 0 i) = ∑ i, F (f i) (x i) :=
    (Fintype.sum_of_injective f hf _ _ (fun i hi => by simp [extend_apply' _ _ _ hi, h0])
      (by simp [hf.extend_apply])).symm
  have := h (extend f x 0) (extend g y 0)
  --> this : 2 * ∑ i, ∑ k, extend f x 0 i * M i k * extend g y 0 k ≤ ∑ i, a i * extend f x 0 i ^ 2 + ∑ k, b k * extend g y 0 k ^ 2
  simp only [fun r i => key hg y (fun k t => r * M i k * t) (by simp)] at this
  --> this : 2 * ∑ x_1, ∑ i, extend f x 0 x_1 * M x_1 (g i) * y i ≤ …
  rwa [key hf x (fun i t => a i * t ^ 2) (by simp), key hg y (fun i t => b i * t ^ 2) (by simp),
    key hf x (fun i t => ∑ k, t * M i (g k) * y k) (by simp)] at this

theorem Dom.factor (h : Dom M a b) (x : α → ℝ) :
    ∃ z : β → ℝ, (∀ k, ∑ i, x i * M i k = b k * z k) ∧ ∑ k, b k * z k ^ 2 ≤ ∑ i, a i * x i ^ 2 := by
  have (k : β) : ∃ z, ∑ i, x i * M i k = b k * z := by
    by_cases hk : b k = 0
    --> hk : b k = 0
    · simp [hk, fun i => h.flip.eq_zero hk i]
    --> hk : ¬b k = 0
    · exact ⟨_, (mul_div_cancel₀ _ hk).symm⟩
  choose z hz using this
  --> z : β → ℝ;  hz : ∀ (k : β), ∑ i, x i * M i k = b k * z k
  have := h x z
  --> this : 2 * ∑ i, ∑ k, x i * M i k * z k ≤ ∑ i, a i * x i ^ 2 + ∑ k, b k * z k ^ 2
  rw [sum_comm] at this
  --> this : 2 * ∑ y, ∑ x_1, x x_1 * M x_1 y * z y ≤ ∑ i, a i * x i ^ 2 + ∑ k, b k * z k ^ 2
  simp only [← sum_mul, hz] at this
  --> this : 2 * ∑ x, b x * z x * z x ≤ ∑ i, a i * x i ^ 2 + ∑ k, b k * z k ^ 2
  simp only [mul_assoc, ← sq] at this
  --> this : 2 * ∑ x, b x * z x ^ 2 ≤ ∑ i, a i * x i ^ 2 + ∑ k, b k * z k ^ 2
  exact ⟨z, hz, by linarith⟩

theorem Dom.sq_le (h : Nrm M n) (y : β → ℝ) : ∑ i, (∑ k, M i k * y k) ^ 2 ≤ n ^ 2 * ∑ k, y k ^ 2 := by
  obtain _ | ⟨⟨i⟩⟩ := isEmpty_or_nonempty α
  --> h✝ : IsEmpty α
  · simp only [univ_eq_empty, sum_empty]
    --> ⊢ 0 ≤ n ^ 2 * ∑ k, y k ^ 2
    positivity
  --> i : α
  obtain ⟨z, hz, h2⟩ := h.flip.factor y
  --> z : α → ℝ;  hz : ∀ (k : α), ∑ i, y i * M k i = n * z k;  h2 : ∑ k, n * z k ^ 2 ≤ ∑ i, n * y i ^ 2
  simp only [mul_comm (M _ _), hz, mul_pow, ← mul_sum] at h2 ⊢
  --> h2 : n * ∑ i, z i ^ 2 ≤ n * ∑ i, y i ^ 2  ⊢ n ^ 2 * ∑ i, z i ^ 2 ≤ n ^ 2 * ∑ k, y k ^ 2
  nlinarith [h.nonneg i]

theorem nrm_of_sq (hn : 0 ≤ n) (h : ∀ y : β → ℝ, ∑ i, (∑ k, M i k * y k) ^ 2 ≤ n ^ 2 * ∑ k, y k ^ 2) : Nrm M n := by
  intro x y
  --> x : α → ℝ;  y : β → ℝ
  --> ⊢ 2 * ∑ i, ∑ k, x i * M i k * y k ≤ ∑ i, (fun x => n) i * x i ^ 2 + ∑ k, (fun x => n) k * y k ^ 2
  obtain rfl | hn := hn.eq_or_lt
  --> hn : 0 ≤ 0;  h : ∀ (y : β → ℝ), ∑ i, (∑ k, M i k * y k) ^ 2 ≤ 0 ^ 2 * ∑ k, y k ^ 2
  --> ⊢ 2 * ∑ i, ∑ k, x i * M i k * y k ≤ ∑ i, (fun x => 0) i * x i ^ 2 + ∑ k, (fun x => 0) k * y k ^ 2
  · have := (sum_eq_zero_iff_of_nonneg fun _ _ => sq_nonneg _).1 (((h y).trans_eq (by simp)).antisymm (by positivity))
    --> this : ∀ i ∈ univ, (∑ k, M i k * y k) ^ 2 = 0
    simp_all [mul_assoc, ← mul_sum]
  --> hn : 0 < n
  have := sum_le_sum (s := univ) fun i _ => two_mul_le_add_sq (n * x i) (∑ k, M i k * y k)
  --> this : ∑ i, 2 * (n * x i) * ∑ k, M i k * y k ≤ ∑ i, ((n * x i) ^ 2 + (∑ k, M i k * y k) ^ 2)
  simp only [sum_add_distrib, mul_pow, mul_assoc, ← mul_sum] at this ⊢
  --> this : 2 * (n * ∑ i, x i * ∑ k, M i k * y k) ≤ n ^ 2 * ∑ i, x i ^ 2 + ∑ x, (∑ k, M x k * y k) ^ 2
  --> ⊢ 2 * ∑ x_1, x x_1 * ∑ i, M x_1 i * y i ≤ n * ∑ i, x i ^ 2 + n * ∑ i, y i ^ 2
  exact le_of_mul_le_mul_left (by nlinarith [h y]) hn

/-- An operator with an open bond, which counts as a column index if `o`, and as a row index otherwise. -/
def View : Bool → (α → β → B → ℝ) → (α → ℝ) → (β → ℝ) → Prop
  | false, X, a, b => Dom (fun (p : α × B) k => X p.1 k p.2) (fun p => a p.1) b
  | true, X, a, b => Dom (fun i (q : β × B) => X i q.1 q.2) a fun q => b q.1

variable {o o' : Bool} {X X' : α → β → B → ℝ}

theorem View.scale (h : View o X a b) (f : α → ℝ) (g : β → ℝ) (hM : ∀ i k h, X' i k h = f i * X i k h * g k)
    (ha : ∀ i, a i * f i ^ 2 ≤ a' i) (hb : ∀ k, b k * g k ^ 2 ≤ b' k) : View o X' a' b' := by
  cases o
  --> h : View false X a b  ⊢ View false X' a' b'
  · exact Dom.scale h _ _ (fun _ _ => hM ..) (fun _ => ha _) hb
  --> h : View true X a b  ⊢ View true X' a' b'
  · exact Dom.scale h _ _ (fun _ _ => hM ..) ha fun _ => hb _

theorem View.congr (h : View o X a b) (hM : ∀ i k h, X' i k h = X i k h) : View o X' a b :=
  h.scale 1 1 (by simpa) (by simp) (by simp)

theorem View.comap (h : View o X a b) {f : γ → α} {g : δ → β} (hf : Injective f) (hg : Injective g) :
    View o (fun i k => X (f i) (g k)) (fun i => a (f i)) fun k => b (g k) := by
  cases o
  --> h : View false X a b  ⊢ View false (fun i k => X (f i) (g k)) (fun i => a (f i)) fun k => b (g k)
  · exact (Dom.comap h (hf.prodMap injective_id) hg :)
  --> h : View true X a b  ⊢ View true (fun i k => X (f i) (g k)) (fun i => a (f i)) fun k => b (g k)
  · exact (Dom.comap h hf (hg.prodMap injective_id) :)

variable [Nonempty B]

theorem View.join_true {G : γ → δ → B → ℝ} (h : View true X a b) (hG : View false G c d) :
    Dom (fun (p : α × γ) (q : β × δ) => ∑ h, G p.2 q.2 h * X p.1 q.1 h) (fun p => a p.1 * c p.2)
      fun q => b q.1 * d q.2 := fun x y => by
  --> ⊢ 2 * ∑ i, ∑ k, x i * (fun p q => ∑ h, G p.2 q.2 h * X p.1 q.1 h) i k * y k ≤ ∑ i, (fun p => a p.1 * c p.2) i * x i ^ 2 + ∑ k, (fun q => b q.1 * d q.2) k * y k ^ 2
  obtain ⟨h0⟩ := ‹Nonempty B›
  --> h0 : B
  choose z hz h1 using fun v => Dom.factor h fun i => x (i, v)
  --> z : γ → β × B → ℝ;  hz : ∀ (v : γ) (k : β × B), ∑ i, x (i, v) * X i k.1 k.2 = b k.1 * z v k
  --> h1 : ∀ (v : γ), ∑ k, b k.1 * z v k ^ 2 ≤ ∑ i, a i * x (i, v) ^ 2
  replace h1 := sum_le_sum (s := univ) fun v _ => mul_le_mul_of_nonneg_left (h1 v) (Dom.nonneg hG (v, h0))
  --> h1 : ∑ i, c (i, h0).1 * ∑ k, b k.1 * z i k ^ 2 ≤ ∑ i, c (i, h0).1 * ∑ i_1, a i_1 * x (i_1, i) ^ 2
  have h2 := sum_le_sum (s := univ) fun k _ => mul_le_mul_of_nonneg_left
    (hG (fun p => z p.1 (k, p.2)) fun w => y (k, w)) ((Dom.flip h).nonneg (k, h0))
  --> h2 : ∑ i, b (i, h0).1 * (2 * ∑ i_1, ∑ k, z i_1.1 (i, i_1.2) * (fun p k => G p.1 k p.2) i_1 k * y (i, k)) ≤ ∑ i, b (i, h0).1 * (∑ i_1, (fun p => c p.1) i_1 * z i_1.1 (i, i_1.2) ^ 2 + ∑ k, d k * y (i, k) ^ 2)
  refine le_trans (le_of_eq ?_) (h2.trans ?_)
  --> ⊢ … = ∑ i, b (i, h0).1 * (2 * ∑ i_1, ∑ k, z i_1.1 (i, i_1.2) * (fun p k => G p.1 k p.2) i_1 k * y (i, k))
  · trans 2 * ∑ k, ∑ v, ∑ h, ∑ w, (∑ i, x (i, v) * X i k h) * G v w h * y (k, w)
    --> ⊢ … = 2 * ∑ k, ∑ v, ∑ h, ∑ w, (∑ i, x (i, v) * X i k h) * G v w h * y (k, w)
    · simp only [mul_sum, sum_mul]
      --> ⊢ ∑ x_1, ∑ x_2, ∑ i, 2 * (x x_1 * (G x_1.2 x_2.2 i * X x_1.1 x_2.1 i) * y x_2) = ∑ x_1, ∑ x_2, ∑ x_3, ∑ x_4, ∑ i, 2 * (x (i, x_2) * X i x_1 x_3 * G x_2 x_4 x_3 * y (x_1, x_4))
      simp only [← Fintype.sum_prod_type']
      --> ⊢ ∑ x_1, 2 * (x x_1.1 * (G x_1.1.2 x_1.2.1.2 x_1.2.2 * X x_1.1.1 x_1.2.1.1 x_1.2.2) * y x_1.2.1) = ∑ x_1, 2 * (x (x_1.2.2.2.2, x_1.2.1) * X x_1.2.2.2.2 x_1.1 x_1.2.2.1 * G x_1.2.1 x_1.2.2.2.1 x_1.2.2.1 * y (x_1.1, x_1.2.2.2.1))
      exact Fintype.sum_equiv ⟨fun ((i, v), (k, w), h) => (k, v, h, w, i), fun (k, v, h, w, i) => ((i, v), (k, w), h),
        fun _ => rfl, fun _ => rfl⟩ _ _ fun _ => by dsimp; /-> x✝ : (α × γ) × (β × δ) × B  ⊢ 2 * (x x✝.1 * (G x✝.1.2 x✝.2.1.2 x✝.2.2 * X x✝.1.1 x✝.2.1.1 x✝.2.2) * y x✝.2.1) = 2 * (x (x✝.1.1, x✝.1.2) * X x✝.1.1 x✝.2.1.1 x✝.2.2 * G x✝.1.2 x✝.2.1.2 x✝.2.2 * y (x✝.2.1.1, x✝.2.1.2)) -/ ring
    --> ⊢ 2 * ∑ k, ∑ v, ∑ h, ∑ w, (∑ i, x (i, v) * X i k h) * G v w h * y (k, w) = …
    · simp only [fun v k h => hz v (k, h), Fintype.sum_prod_type, mul_sum]
      --> ⊢ ∑ x, ∑ x_1, ∑ x_2, ∑ i, 2 * (b x * z x_1 (x, x_2) * G x_1 i x_2 * y (x, i)) = ∑ x, ∑ x_1, ∑ x_2, ∑ i, b x * (2 * (z x_1 (x, x_2) * G x_1 i x_2 * y (x, i)))
      congr! 4
      --> x✝³ : β;  a✝³ : x✝³ ∈ univ;  x✝² : γ;  a✝² : x✝² ∈ univ;  a✝¹ : x✝¹ ∈ univ;  x✝ : δ;  a✝ : x✝ ∈ univ
      --> ⊢ 2 * (b x✝³ * z x✝² (x✝³, x✝¹) * G x✝² x✝ x✝¹ * y (x✝³, x✝)) = b x✝³ * (2 * (z x✝² (x✝³, x✝¹) * G x✝² x✝ x✝¹ * y (x✝³, x✝)))
      ring
  --> ⊢ ∑ i, b (i, h0).1 * (∑ i_1, (fun p => c p.1) i_1 * z i_1.1 (i, i_1.2) ^ 2 + ∑ k, d k * y (i, k) ^ 2) ≤ …
  simp only [mul_add, sum_add_distrib]
  --> ⊢ ∑ x, b x * ∑ x_1, c x_1.1 * z x_1.1 (x, x_1.2) ^ 2 + ∑ x, b x * ∑ k, d k * y (x, k) ^ 2 ≤ ∑ x_1, a x_1.1 * c x_1.2 * x x_1 ^ 2 + ∑ x, b x.1 * d x.2 * y x ^ 2
  refine add_le_add (le_trans (le_of_eq ?_) (h1.trans_eq ?_)) (le_of_eq ?_) <;>
    simp only [Fintype.sum_prod_type, mul_sum, mul_assoc, mul_left_comm (c _)] <;> exact sum_comm

theorem View.join {G : γ → δ → B → ℝ} (h : View o X a b) (hG : View (!o) G c d) :
    Dom (fun (p : α × γ) (q : β × δ) => ∑ h, G p.2 q.2 h * X p.1 q.1 h) (fun p => a p.1 * c p.2)
      fun q => b q.1 * d q.2 := by
  cases o
  --> h : View false X a b;  hG : View (!false) G c d
  · have h' : View true (swap X) b a := Dom.flip h
    have hG' : View false (swap G) d c := Dom.flip hG
    exact ((h'.join_true hG').flip :)
  --> h : View true X a b;  hG : View (!true) G c d
  · exact h.join_true hG

/-- An operator with two open bonds. -/
def Gate : Bool → Bool → (γ → δ → Matrix B B ℝ) → (γ → ℝ) → (δ → ℝ) → Prop
  | false, o, G, c, d => View o (fun (p : γ × B) w => G p.1 w p.2) (fun p => c p.1) d
  | true, o, G, c, d => View o (fun v (q : δ × B) => G v q.1 q.2) c fun q => d q.1

theorem Gate.scale {G G' : α → β → Matrix B B ℝ} (h : Gate o o' G a b) (f : α → ℝ) (g : β → ℝ)
    (hM : ∀ i k h h', G' i k h h' = f i * G i k h h' * g k)
    (ha : ∀ i, a i * f i ^ 2 ≤ a' i) (hb : ∀ k, b k * g k ^ 2 ≤ b' k) : Gate o o' G' a' b' := by
  cases o
  --> h : Gate false o' G a b  ⊢ Gate false o' G' a' b'
  · exact View.scale h _ _ (fun _ _ _ => hM ..) (fun _ => ha _) hb
  --> h : Gate true o' G a b  ⊢ Gate true o' G' a' b'
  · exact View.scale h _ _ (fun _ _ _ => hM ..) ha fun _ => hb _

theorem View.grow {G : γ → δ → Matrix B B ℝ} (h : View o' X a b) (hG : Gate o (!o') G c d) :
    View o (fun (p : α × γ) (q : β × δ) h => ∑ h', G p.2 q.2 h h' * X p.1 q.1 h') (fun p => a p.1 * c p.2)
      fun q => b q.1 * d q.2 := by
  cases o
  --> hG : Gate false (!o') G c d
  --> ⊢ View false (fun p q h => ∑ h', G p.2 q.2 h h' * X p.1 q.1 h') (fun p => a p.1 * c p.2) fun q => b q.1 * d q.2
  · exact ((h.join (G := fun (p : γ × B) w => G p.1 w p.2) hG).comap (Equiv.prodAssoc ..).injective injective_id :)
  --> hG : Gate true (!o') G c d
  --> ⊢ View true (fun p q h => ∑ h', G p.2 q.2 h h' * X p.1 q.1 h') (fun p => a p.1 * c p.2) fun q => b q.1 * d q.2
  · exact ((h.join (G := fun v (q : δ × B) => G v q.1 q.2) hG).comap injective_id (Equiv.prodAssoc ..).injective :)

theorem tail_head_injective (n : ℕ) : Injective fun u : Fin (n + 1) → ι => (Fin.tail u, u 0) :=
  LeftInverse.injective (g := fun p : (Fin n → ι) × ι => Fin.cons p.2 p.1) fun u => Fin.cons_self_tail u

end Gap
end

section -- Gap.Kernel
/-! Positive kernels, and the norms that they bound. -/
namespace Gap
open Finset Matrix
fast_order
attribute [-instance] Module.Flat.isTorsionFree -- It would make both kernels replay étale algebras.
set_option maxHeartbeats 100000
noncomputable section

variable {E F I J ι : Type} [Fintype E] [Fintype F] [Fintype I] [Fintype J] {A B C A' B' C' : E → E → ℝ}

def dot (L R : E → I → ℝ) (a b : E) : ℝ := ∑ i, L a i * R b i

def quad (A : E → E → ℝ) (x : E → ℝ) : ℝ := ∑ a, ∑ b, x a * A a b * x b

/-- The matrix with the blocks `A, C, Cᵀ, B` is positive semidefinite. -/
def Pair (A B C : E → E → ℝ) : Prop :=
  ∃ (I : Type) (_ : Fintype I) (L R : E → I → ℝ), dot L L = A ∧ dot R R = B ∧ dot L R = C

abbrev Psd (A : E → E → ℝ) := Pair A A A

abbrev Le (A B : E → E → ℝ) := Psd fun a b => B a b - A a b

theorem pair_dot (L R : E → I → ℝ) : Pair (dot L L) (dot R R) (dot L R) := ⟨I, _, L, R, rfl, rfl, rfl⟩

theorem pair_outer (f g : E → ℝ) : Pair (fun a b => f a * f b) (fun a b => g a * g b) fun a b => f a * g b :=
  ⟨Unit, inferInstance, fun a _ => f a, fun a _ => g a, by simp [funext_iff, dot]⟩

theorem Pair.congr (h : Psd A) (e : ∀ a b, B a b = A a b) : Psd B := funext₂ e ▸ h

theorem Pair.comap (h : Pair A B C) (f : F → E) : Pair (fun a b => A (f a) (f b)) (fun a b => B (f a) (f b)) fun a b => C (f a) (f b) := by
  obtain ⟨I, _, L, R, rfl, rfl, rfl⟩ := h
  --> I : Type;  w✝ : Fintype I;  L R : E → I → ℝ
  --> ⊢ Pair (fun a b => dot L L (f a) (f b)) (fun a b => dot R R (f a) (f b)) fun a b => dot L R (f a) (f b)
  exact pair_dot (L ∘ f) (R ∘ f)

theorem Pair.add (h : Pair A B C) (k : Pair A' B' C') :
    Pair (fun a b => A a b + A' a b) (fun a b => B a b + B' a b) fun a b => C a b + C' a b := by
  obtain ⟨⟨I, _, L, R, rfl, rfl, rfl⟩, J, _, P, Q, rfl, rfl, rfl⟩ := And.intro h k
  --> I : Type;  w✝¹ : Fintype I;  L R : E → I → ℝ;  h : Pair (dot L L) (dot R R) (dot L R);  J : Type
  --> w✝ : Fintype J;  P Q : E → J → ℝ;  k : Pair (dot P P) (dot Q Q) (dot P Q)
  --> ⊢ Pair (fun a b => dot L L a b + dot P P a b) (fun a b => dot R R a b + dot Q Q a b) fun a b => dot L R a b + dot P Q a b
  exact ⟨I ⊕ J, inferInstance, fun a => Sum.elim (L a) (P a), fun a => Sum.elim (R a) (Q a), by simp [funext_iff, dot]⟩

theorem dot_mul (L R : E → I → ℝ) (P Q : E → J → ℝ) :
    dot (fun a (p : I × J) => L a p.1 * P a p.2) (fun a p => R a p.1 * Q a p.2) = fun a b => dot L R a b * dot P Q a b := by
  ext
  --> x✝¹ x✝ : E
  --> ⊢ dot (fun a p => L a p.1 * P a p.2) (fun a p => R a p.1 * Q a p.2) x✝¹ x✝ = dot L R x✝¹ x✝ * dot P Q x✝¹ x✝
  simp only [dot, sum_mul_sum, Fintype.sum_prod_type, mul_mul_mul_comm (L ..) (P ..)]

theorem Pair.mul (h : Pair A B C) (k : Pair A' B' C') :
    Pair (fun a b => A a b * A' a b) (fun a b => B a b * B' a b) fun a b => C a b * C' a b := by
  obtain ⟨⟨I, _, L, R, rfl, rfl, rfl⟩, J, _, P, Q, rfl, rfl, rfl⟩ := And.intro h k
  --> I : Type;  w✝¹ : Fintype I;  L R : E → I → ℝ;  h : Pair (dot L L) (dot R R) (dot L R);  J : Type
  --> w✝ : Fintype J;  P Q : E → J → ℝ;  k : Pair (dot P P) (dot Q Q) (dot P Q)
  --> ⊢ Pair (fun a b => dot L L a b * dot P P a b) (fun a b => dot R R a b * dot Q Q a b) fun a b => dot L R a b * dot P Q a b
  exact ⟨_, _, _, _, dot_mul .., dot_mul .., dot_mul ..⟩

theorem pair_const {x y z : ℝ} (hx : 0 ≤ x) (hy : 0 ≤ y) (h : z ^ 2 ≤ x * y) : Pair (fun _ _ : E => x) (fun _ _ => y) fun _ _ => z := by
  have := (pair_outer (fun _ : E => √x) fun _ => z / √x).add (pair_outer 0 fun _ => √(y - z ^ 2 / x))
  --> this : Pair (fun a b => √x * √x + 0 a * 0 b) (fun a b => z / √x * (z / √x) + √(y - z ^ 2 / x) * √(y - z ^ 2 / x)) fun a b => √x * (z / √x) + 0 a * √(y - z ^ 2 / x)
  simp only [div_mul_div_comm, Real.mul_self_sqrt hx, Real.mul_self_sqrt (sub_nonneg.2 (div_le_of_le_mul₀ hx hy (mul_comm x y ▸ h))),
    mul_div_cancel_of_imp' fun e : √x = 0 => show z = 0 by simpa [(Real.sqrt_eq_zero hx).1 e] using h] at this
  --> this : Pair (fun a b => x + 0 a * 0 b) (fun a b => z * z / x + (y - z ^ 2 / x)) fun a b => z + 0 a * √(y - z ^ 2 / x)
  simpa [sq] using this

theorem psd_const {x : ℝ} (h : 0 ≤ x) : Psd fun _ _ : E => x := pair_const h h (sq x).le

theorem Pair.sum {A B C : ι → E → E → ℝ} (s : Finset ι) (h : ∀ t ∈ s, Pair (A t) (B t) (C t)) :
    Pair (fun a b => ∑ t ∈ s, A t a b) (fun a b => ∑ t ∈ s, B t a b) fun a b => ∑ t ∈ s, C t a b := by
  induction s using Finset.cons_induction with
  --> h : ∀ t ∈ ∅, Pair (A t) (B t) (C t)
  --> ⊢ Pair (fun a b => ∑ t ∈ ∅, A t a b) (fun a b => ∑ t ∈ ∅, B t a b) fun a b => ∑ t ∈ ∅, C t a b
  | empty => exact psd_const le_rfl
  --> t : ι;  h✝ : t ∉ s
  --> ih : (∀ t ∈ s, Pair (A t) (B t) (C t)) → Pair (fun a b => ∑ t ∈ s, A t a b) (fun a b => ∑ t ∈ s, B t a b) fun a b => ∑ t ∈ s, C t a b
  --> h : ∀ t_1 ∈ cons t s h✝, Pair (A t_1) (B t_1) (C t_1)
  --> ⊢ Pair (fun a b => ∑ t ∈ cons t s h✝, A t a b) (fun a b => ∑ t ∈ cons t s h✝, B t a b) fun a b => ∑ t ∈ cons t s h✝, C t a b
  | cons t s _ ih => simpa only [sum_cons] using (h t (by simp)).add (ih fun t ht => h t (by simp [ht]))

theorem le_refl' (h : ∀ a b, A a b = B a b) : Le A B := (psd_const le_rfl).congr (by simp [h])

theorem Pair.trans (h : Le A B) (k : Le B C) : Le A C := (k.add h).congr (by simp)

theorem Pair.psd (h : Le A B) (k : Psd A) : Psd B := (k.add h).congr (by simp)

theorem Pair.mul_le (h : Le A B) (k : Le A' B') (p : Psd A) (q : Psd A') : Le (fun a b => A a b * A' a b) fun a b => B a b * B' a b :=
  ((h.mul (k.psd q)).add (p.mul k)).congr fun _ _ => by ring

theorem le_prod {A B : ι → E → E → ℝ} (s : Finset ι) (h : ∀ t ∈ s, Psd (A t) ∧ Le (A t) (B t)) :
    Psd (fun a b => ∏ t ∈ s, A t a b) ∧ Le (fun a b => ∏ t ∈ s, A t a b) fun a b => ∏ t ∈ s, B t a b := by
  induction s using Finset.cons_induction with
  --> h : ∀ t ∈ ∅, Psd (A t) ∧ Le (A t) (B t)
  --> ⊢ (Psd fun a b => ∏ t ∈ ∅, A t a b) ∧ Le (fun a b => ∏ t ∈ ∅, A t a b) fun a b => ∏ t ∈ ∅, B t a b
  | empty => exact ⟨psd_const zero_le_one, le_refl' fun _ _ => rfl⟩
  | cons t s _ ih =>
    --> t : ι;  h✝ : t ∉ s
    --> ih : (∀ t ∈ s, Psd (A t) ∧ Le (A t) (B t)) → (Psd fun a b => ∏ t ∈ s, A t a b) ∧ Le (fun a b => ∏ t ∈ s, A t a b) fun a b => ∏ t ∈ s, B t a b
    --> h : ∀ t_1 ∈ cons t s h✝, Psd (A t_1) ∧ Le (A t_1) (B t_1)
    --> ⊢ (Psd fun a b => ∏ t ∈ cons t s h✝, A t a b) ∧ Le (fun a b => ∏ t ∈ cons t s h✝, A t a b) fun a b => ∏ t ∈ cons t s h✝, B t a b
    obtain ⟨h, k⟩ := (forall_mem_cons ..).1 h
    --> h✝ : ∀ t_1 ∈ cons t s h✝¹, Psd (A t_1) ∧ Le (A t_1) (B t_1);  h : Psd (A t) ∧ Le (A t) (B t)
    --> k : ∀ x ∈ s, Psd (A x) ∧ Le (A x) (B x)
    --> ⊢ (Psd fun a b => ∏ t ∈ cons t s h✝¹, A t a b) ∧ Le (fun a b => ∏ t ∈ cons t s h✝¹, A t a b) fun a b => ∏ t ∈ cons t s h✝¹, B t a b
    simp only [prod_cons]
    --> ⊢ (Psd fun a b => A t a b * ∏ t ∈ s, A t a b) ∧ Le (fun a b => A t a b * ∏ t ∈ s, A t a b) fun a b => B t a b * ∏ t ∈ s, B t a b
    exact ⟨h.1.mul (ih k).1, h.2.mul_le (ih k).2 h.1 (ih k).1⟩

theorem quad_dot (L : E → I → ℝ) (x) : quad (dot L L) x = ∑ i, (∑ a, L a i * x a) ^ 2 := by
  simp only [quad, dot, sq, mul_sum, sum_mul, sum_comm (γ := I)]
  --> ⊢ ∑ x_1, ∑ x_2, ∑ i, x x_1 * (L x_1 i * L x_2 i) * x x_2 = ∑ x_1, ∑ y, ∑ x_2, L y x_2 * x y * (L x_1 x_2 * x x_1)
  congr! 3
  --> x✝² : E;  a✝² : x✝² ∈ univ;  x✝¹ : E;  a✝¹ : x✝¹ ∈ univ;  x✝ : I;  a✝ : x✝ ∈ univ
  --> ⊢ x x✝² * (L x✝² x✝ * L x✝¹ x✝) * x x✝¹ = L x✝¹ x✝ * x x✝¹ * (L x✝² x✝ * x x✝²)
  ring

theorem quad_sub (x) : quad (fun a b => B a b - A a b) x = quad B x - quad A x := by simp [quad, mul_sub, sub_mul]

theorem Pair.nonneg (h : Psd A) (x) : 0 ≤ quad A x := by
  obtain ⟨I, _, L, -, rfl, -⟩ := h
  --> I : Type;  w✝ : Fintype I;  L : E → I → ℝ  ⊢ 0 ≤ quad (dot L L) x
  rw [quad_dot]
  --> ⊢ 0 ≤ ∑ i, (∑ a, L a i * x a) ^ 2
  positivity

theorem Pair.symm (h : Psd A) (a b) : A a b = A b a := by
  obtain ⟨I, _, L, -, rfl, -⟩ := h
  --> I : Type;  w✝ : Fintype I;  L : E → I → ℝ  ⊢ dot L L a b = dot L L b a
  exact dotProduct_comm ..

/-- The spectral theorem. The eigenvectors are the rows of `O`. -/
theorem eigen [DecidableEq E] (h : ∀ a b, A a b = A b a) : ∃ (O : Matrix E E ℝ) (μ : E → ℝ),
    O * Oᵀ = 1 ∧ (∀ i, O i ᵥ* of A = μ i • O i) ∧ ∀ a b, A a b = ∑ i, μ i * (O i a * O i b) := by
  have h : (of A).IsHermitian := .ext fun _ _ => h ..
  obtain ⟨O, μ, hO, e⟩ : ∃ (O : Matrix E E ℝ) (μ : E → ℝ), O * Oᵀ = 1 ∧ of A = Oᵀ * diagonal μ * O :=
    ⟨star h.eigenvectorUnitary, _, h.eigenvectorUnitary.2.1, h.spectral_theorem⟩
  refine ⟨O, μ, hO, fun i => funext fun a => ?_, fun a b => ?_⟩
  --> i a : E  ⊢ (O i ᵥ* of A) a = (μ i • O i) a
  · simp [← mul_apply_eq_vecMul, e, ← mul_assoc, hO]
  --> a b : E
  · rw [← of_apply A, e, mul_apply]
    --> ⊢ ∑ j, (Oᵀ * diagonal μ) a j * O j b = ∑ i, μ i * (O i a * O i b)
    simp [mul_assoc, mul_left_comm]

/-- No eigenvalue exceeds `t`. -/
def Top (M : Matrix E E ℝ) (t : ℝ) : Prop := ∀ (u : E → ℝ) (μ : ℝ), 0 < u ⬝ᵥ u → u ᵥ* M = μ • u → μ ≤ t

theorem Top.le [DecidableEq E] {t} (k : Top (of A) t) (h : ∀ a b, A a b = A b a) : Le A fun a b => t * (1 : Matrix E E ℝ) a b := by
  obtain ⟨O, μ, hO, hμ, e⟩ := eigen h
  --> O : Matrix E E ℝ;  μ : E → ℝ;  hO : O * Oᵀ = 1;  hμ : ∀ (i : E), O i ᵥ* of A = μ i • O i
  --> e : ∀ (a b : E), A a b = ∑ i, μ i * (O i a * O i b)
  refine (Pair.sum univ fun i _ => (psd_const (sub_nonneg.2 (k _ _ (?_ : 0 < (O * Oᵀ) i i) (hμ i)))).mul (pair_outer (O i) (O i))).congr ?_
  --> i : E;  x✝ : i ∈ univ  ⊢ 0 < (O * Oᵀ) i i
  · simp [hO]
  --> ⊢ ∀ (a b : E), (fun a b => t * 1 a b) a b - A a b = ∑ t_1, (t - μ t_1) * (O t_1 a * O t_1 b)
  · simp [← mul_eq_one_comm.1 hO, mul_apply, e, sub_mul, mul_sum]

theorem quad_eq (x) : quad A x = x ᵥ* of A ⬝ᵥ x := sum_comm.trans (by simp only [← sum_mul]; /-> ⊢ ∑ x_1, (∑ i, x i * A i x_1) * x x_1 = x ᵥ* of A ⬝ᵥ x -/ rfl)

theorem Top.quad {t} (k : Top (of A) t) (h : ∀ a b, A a b = A b a) (x) : quad A x ≤ t * ∑ a, x a ^ 2 := by
  classical
  refine (sub_nonneg.1 (((k.le h).nonneg x).trans_eq (quad_sub x))).trans_eq ?_
  --> ⊢ Gap.quad (fun a b => t * 1 a b) x = t * ∑ a, x a ^ 2
  simp [Gap.quad, one_apply, mul_sum, sq, mul_comm _ t, mul_assoc]

theorem psd_of_quad (h : ∀ a b, A a b = A b a) (k : ∀ x, 0 ≤ quad A x) : Psd A := by
  classical
  refine (Top.le (A := -A) (t := 0) (fun u μ hu e => ?_) (by simpa)).congr (by simp)
  --> u : E → ℝ;  μ : ℝ;  hu : 0 < u ⬝ᵥ u;  e : u ᵥ* of (-A) = μ • u  ⊢ μ ≤ 0
  have := k u
  --> this : 0 ≤ quad A u
  rw [← neg_of, vecMul_neg, neg_eq_iff_eq_neg] at e
  --> e : u ᵥ* of A = -(μ • u)
  rw [quad_eq, e, neg_dotProduct, smul_dotProduct, smul_eq_mul] at this
  --> this : 0 ≤ -(μ * u ⬝ᵥ u)
  nlinarith

theorem Pair.root (h : Psd A) : ∃ L : E → E → ℝ, dot L L = A := by
  classical
  obtain ⟨O, μ, hO, hμ, e⟩ := eigen h.symm
  --> O : Matrix E E ℝ;  μ : E → ℝ;  hO : O * Oᵀ = 1;  hμ : ∀ (i : E), O i ᵥ* of A = μ i • O i
  --> e : ∀ (a b : E), A a b = ∑ i, μ i * (O i a * O i b)
  have this (i) : 0 ≤ μ i := by simpa [quad_eq, hμ, show O i ⬝ᵥ O i = _ from congrFun₂ hO i i] using h.nonneg (O i)
  exact ⟨fun a i => √(μ i) * O i a, by simp [funext_iff, dot, e, mul_mul_mul_comm _ (O ..), this]⟩

theorem Pair.roots (h : Pair A B C) : ∃ L R : E → E ⊕ E → ℝ, dot L L = A ∧ dot R R = B ∧ dot L R = C := by
  obtain ⟨I, _, L, R, rfl, rfl, rfl⟩ := h
  --> I : Type;  w✝ : Fintype I;  L R : E → I → ℝ
  --> ⊢ ∃ L_1 R_1, dot L_1 L_1 = dot L L ∧ dot R_1 R_1 = dot R R ∧ dot L_1 R_1 = dot L R
  obtain ⟨P, h⟩ := (pair_dot (Sum.elim L R) _).root
  --> P : E ⊕ E → E ⊕ E → ℝ;  h : dot P P = dot (L ⊕ᵥ R) (L ⊕ᵥ R)
  refine ⟨P ∘ .inl, P ∘ .inr, ?_, ?_, ?_⟩ <;> exact funext₂ fun _ _ => congrFun₂ h ..

theorem Pair.lift {L : E → I → ℝ} {v : E → ℝ} {t : ℝ} (h : Le (fun a b => t * (v a * v b)) (dot L L)) (ht : 0 < t) :
    ∃ p, of L *ᵥ p = v ∧ t * ∑ i, p i ^ 2 ≤ 1 := by
  classical
  obtain ⟨O, μ, one, eig, -⟩ := eigen (pair_dot L L).symm
  --> O : Matrix E E ℝ;  μ : E → ℝ;  one : O * Oᵀ = 1;  eig : ∀ (i : E), O i ᵥ* of (dot L L) = μ i • O i
  replace h (x) : t * (v ⬝ᵥ x) ^ 2 ≤ quad (dot L L) x := by
    refine le_of_eq_of_le ?_ (sub_nonneg.1 ((h.nonneg x).trans_eq (quad_sub x)))
    --> ⊢ t * (v ⬝ᵥ x) ^ 2 = quad (fun a b => t * (v a * v b)) x
    simp only [sq, dotProduct, quad, mul_sum, sum_mul]
    --> ⊢ ∑ x_1, ∑ i, t * (v i * x i * (v x_1 * x x_1)) = ∑ x_1, ∑ x_2, x x_1 * (t * (v x_1 * v x_2)) * x x_2
    congr! 2
    --> x✝¹ : E;  a✝¹ : x✝¹ ∈ univ;  x✝ : E;  a✝ : x✝ ∈ univ
    --> ⊢ t * (v x✝ * x x✝ * (v x✝¹ * x x✝¹)) = x x✝¹ * (t * (v x✝¹ * v x✝)) * x x✝
    ring
  obtain ⟨y, hy⟩ : ∃ y, y ᵥ* of (dot L L) = v := ⟨∑ i, (v ⬝ᵥ O i / μ i) • O i, by
    --> ⊢ (∑ i, (v ⬝ᵥ O i / μ i) • O i) ᵥ* of (dot L L) = v
    conv_rhs => rw [← vecMul_one v, ← mul_eq_one_comm.1 one, ← vecMul_vecMul, vecMul_eq_sum]
    --> ⊢ (∑ i, (v ⬝ᵥ O i / μ i) • O i) ᵥ* of (dot L L) = ∑ i, (v ᵥ* Oᵀ) i • O i
    simp only [sum_vecMul, smul_vecMul, eig, smul_smul]
    --> ⊢ ∑ x, (v ⬝ᵥ O x / μ x * μ x) • O x = ∑ i, (v ᵥ* Oᵀ) i • O i
    congr! 2 with i
    --> i : E;  a✝ : i ∈ univ  ⊢ v ⬝ᵥ O i / μ i * μ i = (v ᵥ* Oᵀ) i
    exact div_mul_cancel_of_imp fun z => by simpa [quad_eq, eig, z, ← le_div_iff₀' ht] using h (O i)⟩
  refine ⟨(of L)ᵀ *ᵥ y, by rw [mulVec_mulVec, ← vecMul_transpose, transpose_mul]; exact hy, ?_⟩
  --> ⊢ t * ∑ i, ((of L)ᵀ *ᵥ y) i ^ 2 ≤ 1
  specialize h y
  --> h : t * (v ⬝ᵥ y) ^ 2 ≤ quad (dot L L) y
  rw [← hy, ← quad_eq] at h
  --> h : t * quad (dot L L) y ^ 2 ≤ quad (dot L L) y
  refine le_of_eq_of_le (congrArg (t * ·) (quad_dot L y).symm) ?_
  --> ⊢ t * quad (dot L L) y ≤ 1
  nlinarith [mul_le_mul_of_nonneg_left h ht.le]

theorem sq_le_frob (M : I → J → ℝ) (y : J → ℝ) : ∑ i, (∑ k, M i k * y k) ^ 2 ≤ (∑ i, ∑ k, M i k ^ 2) * ∑ k, y k ^ 2 :=
  (sum_le_sum fun _ _ => sum_mul_sq_le_sq_mul_sq ..).trans (sum_mul ..).ge

theorem pair_one [DecidableEq E] (h : ∑ a, ∑ b, C a b ^ 2 ≤ 1) : Pair (fun a b => if a = b then 1 else 0) (fun a b => if a = b then 1 else 0) C := by
  have : Le (dot C C) fun a b => if a = b then 1 else 0 := psd_of_quad (by simp [dot, mul_comm, eq_comm]) fun x => by
    --> x : E → ℝ  ⊢ 0 ≤ quad (fun a b => (fun a b => if a = b then 1 else 0) a b - dot C C a b) x
    grw [quad_sub, quad_dot, sq_le_frob, sum_comm, h]
    --> ⊢ 0 ≤ quad (fun a b => if a = b then 1 else 0) x - 1 * ∑ k, x k ^ 2
    simp [quad, sq]
  convert ((pair_const (z := 0) zero_le_one le_rfl (by simp)).mul this).add (pair_dot C fun a b => if a = b then 1 else 0) using 3 <;> simp [dot]

/-- The product of two families of vectors, weighted by `D`. -/
def glue (D : E → ℝ) (P : E → I → ℝ) (Q : E → J → ℝ) (i : I) (k : J) : ℝ := ∑ e, P e i * (D e * Q e k)

variable {θ : ℝ} {D : E → ℝ} {P : E → I → ℝ} {Q : E → J → ℝ} {P' : E → F → ℝ}

theorem Dom.sub (h : Nrm (fun i k => ∑ e, P e i * Q e k) θ) (h0 : 0 ≤ θ) (k : Le (dot P' P') (dot P P)) :
    Nrm (fun i k => ∑ e, P' e i * Q e k) θ := nrm_of_sq h0 fun y => le_trans (by
  --> ⊢ ∑ i, (∑ k, (∑ e, P' e i * Q e k) * y k) ^ 2 ≤ ∑ i, (∑ k, (∑ e, P e i * Q e k) * y k) ^ 2
  simpa only [quad_sub, quad_dot, sub_nonneg, mul_sum, sum_mul, mul_assoc, sum_comm (γ := J)] using k.nonneg fun e => ∑ k, Q e k * y k) (h.sq_le y)

theorem Dom.swap (h : Nrm (glue D P Q) θ) (h0 : 0 ≤ θ) (k : Le (dot P' P') (dot P P)) : Nrm (glue D Q P') θ :=
  (Dom.sub h h0 k).flip.congr fun _ _ => sum_congr rfl fun _ _ => by ring

theorem nrm_of_top {t} (h0 : 0 ≤ t) (h : Top (of (dot P P) * of (dot Q Q)) t) : Nrm (glue 1 P Q) √t := by
  let N := (of Q)ᵀ * of P
  have : Top (N * Nᵀ) t := fun u μ hu e => by
    --> u : J → ℝ;  μ : ℝ;  hu : 0 < u ⬝ᵥ u;  e : u ᵥ* (N * Nᵀ) = μ • u  ⊢ μ ≤ t
    refine (le_or_gt μ 0).elim h0.trans' fun hμ => h (u ᵥ* (of Q)ᵀ) μ (dotProduct_self_star_pos_iff.2 fun z => ?_) ?_
    --> hμ : 0 < μ;  z : u ᵥ* (of Q)ᵀ = 0  ⊢ False
    · simp only [N, ← vecMul_vecMul, z, zero_vecMul] at e
      --> e : 0 = μ • u
      simp [(smul_eq_zero.1 e.symm).resolve_left hμ.ne'] at hu
    --> hμ : 0 < μ  ⊢ u ᵥ* (of Q)ᵀ ᵥ* (of (dot P P) * of (dot Q Q)) = μ • u ᵥ* (of Q)ᵀ
    · change _ ᵥ* (of P * (of P)ᵀ * (of Q * (of Q)ᵀ)) = _
      --> ⊢ u ᵥ* (of Q)ᵀ ᵥ* (of P * (of P)ᵀ * (of Q * (of Q)ᵀ)) = μ • u ᵥ* (of Q)ᵀ
      simp [← smul_vecMul, ← e, N, Matrix.mul_assoc]
  refine (nrm_of_sq (M := fun i k => N k i) (by simp) fun y => ?_).congr (by simp [glue, N, mul_apply, mul_comm])
  --> y : J → ℝ  ⊢ ∑ i, (∑ k, N k i * y k) ^ 2 ≤ √t ^ 2 * ∑ k, y k ^ 2
  rw [Real.sq_sqrt h0, ← quad_dot (N · ·)]
  --> ⊢ quad (dot (fun x1 x2 => N x1 x2) fun x1 x2 => N x1 x2) y ≤ t * ∑ k, y k ^ 2
  exact Top.quad this (pair_dot ..).symm y

theorem nrm_of_trace {t} (h : ∑ a, ∑ b, dot P P a b * dot Q Q a b ≤ t) : Nrm (glue 1 P Q) √t := nrm_of_sq (by simp) fun y => by
  --> ⊢ ∑ i, (∑ k, glue 1 P Q i k * y k) ^ 2 ≤ √t ^ 2 * ∑ k, y k ^ 2
  have := quad_dot (fun a (p : I × J) => P a p.1 * Q a p.2) 1
  --> this : quad (dot (fun a p => P a p.1 * Q a p.2) fun a p => P a p.1 * Q a p.2) 1 = ∑ i, (∑ a, P a i.1 * Q a i.2 * 1 a) ^ 2
  simp [dot_mul, quad, Fintype.sum_prod_type] at this
  --> this : ∑ x, ∑ x_1, dot P P x x_1 * dot Q Q x x_1 = ∑ x, ∑ x_1, (∑ x_2, P x_2 x * Q x_2 x_1) ^ 2
  grw [sq_le_frob, Real.sq_sqrt', ← le_max_left, ← h, this]
  --> ⊢ (∑ i, ∑ k, glue 1 P Q i k ^ 2) * ∑ k, y k ^ 2 ≤ (∑ x, ∑ x_1, (∑ x_2, P x_2 x * Q x_2 x_1) ^ 2) * ∑ k, y k ^ 2
  simp [glue]

end
end Gap
end

section -- Gap.Legs
/-! The Gram matrices of the legs, and the factorisations of a bond. -/
namespace Gap
open Finset Matrix Numerics Spin
fast_order
set_option backward.isDefEq.respectTransparency false
set_option maxHeartbeats 200000
noncomputable section

variable (n : ℕ)

structure Good : Prop where
  (lt : n < 5) (shape : Shape n) (sampler : pr_sampler = 1) (leg : LegNum.Facts) (norm : NormNum.Facts) (row : RowNum.Facts)

abbrev St := Fin (en_states n)

def span (M : ℕ → ℕ → ℕ → ℕ → ℝ) (ω : ℕ → ℕ → ℕ → ℝ) (a b : St n) : ℝ :=
  let N f i := M f i (sp_digit n a f) (sp_digit n b f)
  ∑ i ∈ range gp_classes, ∑ j ∈ range gp_classes, ∑ k ∈ range gp_classes, ω i j k * (N 0 i * N 1 j * N 2 k)

def Leg (m : ℕ) := span n (gp_atom n (gp_frame m)) (gp_omega n m)

def bond (x y : ℝ) (a b : St n) : ℝ := y * (model n).K a b + (x - y) * (gp_v n a * gp_v n b)

variable {n} {m : ℕ} {M N X : ℕ → ℕ → ℕ → ℕ → ℝ} {x y z : ℕ → ℕ → ℕ → ℝ}

theorem flag {p : Prop} [Decidable p] (h : (if p then 1 else 0) = 1) : p := one_ne_zero.ite_eq_left_iff.1 h

theorem span_prod (t : ℕ → ℕ → ℝ) (a b) : span n M (fun i j k => t 0 i * t 1 j * t 2 k) a b =
    ∏ f ∈ range 3, ∑ i ∈ range gp_classes, t f i * M f i (sp_digit n a f) (sp_digit n b f) := by
  rw [prod_range_succ, prod_range_succ, prod_range_one, mul_assoc, sum_mul_sum, sum_mul_sum]
  --> ⊢ … = ∑ i ∈ range gp_classes, ∑ j ∈ range gp_classes, t 0 i * M 0 i (sp_digit n (↑a) 0) (sp_digit n (↑b) 0) * ∑ j_1 ∈ range gp_classes, t 1 j * M 1 j (sp_digit n (↑a) 1) (sp_digit n (↑b) 1) * (t 2 j_1 * M 2 j_1 (sp_digit n (↑a) 2) (sp_digit n (↑b) 2))
  simp only [span, mul_sum]
  congr! 3
  --> a✝² : x✝² ∈ range gp_classes;  a✝¹ : x✝¹ ∈ range gp_classes;  a✝ : x✝ ∈ range gp_classes
  --> ⊢ t 0 x✝² * t 1 x✝¹ * t 2 x✝ * (M 0 x✝² (sp_digit n (↑a) 0) (sp_digit n (↑b) 0) * M 1 x✝¹ (sp_digit n (↑a) 1) (sp_digit n (↑b) 1) * M 2 x✝ (sp_digit n (↑a) 2) (sp_digit n (↑b) 2)) = t 0 x✝² * M 0 x✝² (sp_digit n (↑a) 0) (sp_digit n (↑b) 0) * (t 1 x✝¹ * M 1 x✝¹ (sp_digit n (↑a) 1) (sp_digit n (↑b) 1) * (t 2 x✝ * M 2 x✝ (sp_digit n (↑a) 2) (sp_digit n (↑b) 2)))
  ring

theorem span_only (c r s a b) : span n M (gp_only c r s) a b =
    ∏ f ∈ range 3, ∑ i ∈ range gp_classes, (if i = c then r else s) * M f i (sp_digit n a f) (sp_digit n b f) :=
  span_prod (fun _ i => if i = c then r else s) a b

theorem span_add (a b) : span n M (fun i j k => x i j k + y i j k) a b = span n M x a b + span n M y a b := by
  simp only [span, add_mul, sum_add_distrib]

theorem span_smul (r a b) : span n M (fun i j k => r * x i j k) a b = r * span n M x a b := by simp only [span, mul_sum, mul_assoc]

theorem span_sum (x : ℕ → ℕ → ℕ → ℕ → ℝ) (a b) :
    span n M (fun i j k => ∑ t ∈ range m, x t i j k) a b = ∑ t ∈ range m, span n M (x t) a b := by
  induction m
  --> ⊢ span n M (fun i j k => ∑ t ∈ range 0, x t i j k) a b = ∑ t ∈ range 0, span n M (x t) a b
  · simp [span]
  --> a✝ : span n M (fun i j k => ∑ t ∈ range n✝, x t i j k) a b = ∑ t ∈ range n✝, span n M (x t) a b
  --> ⊢ span n M (fun i j k => ∑ t ∈ range (n✝ + 1), x t i j k) a b = ∑ t ∈ range (n✝ + 1), span n M (x t) a b
  · simp only [sum_range_succ, span_add, *]

theorem pair_span (sh : Shape n)
    (h : ∀ f < 3, ∀ i < gp_classes, Pair (E := Fin (sp_dim n f)) (M f i · ·) (N f i · ·) (X f i · ·))
    (H : ∀ i < gp_classes, ∀ j < gp_classes, ∀ k < gp_classes, Pair (fun _ _ : St n => x i j k) (fun _ _ => y i j k) fun _ _ => z i j k) :
    Pair (span n M x) (span n N y) (span n X z) := by
  simp only [← mem_range (n := gp_classes)] at h H
  --> h : ∀ f < 3, ∀ i ∈ range gp_classes, …
  --> H : ∀ i ∈ range gp_classes, ∀ j ∈ range gp_classes, ∀ k ∈ range gp_classes, …
  replace h := fun f hf i hi => (h f hf i hi).comap fun e : St n => ⟨_, sh.digit_lt e e.2 f hf⟩
  --> h : ∀ (f : ℕ) (hf : f < 3), ∀ i ∈ range gp_classes, Pair (fun a b => M f i ↑⟨sp_digit n (↑a) f, ⋯⟩ ↑⟨sp_digit n (↑b) f, ⋯⟩) (fun a b => N f i ↑⟨sp_digit n (↑a) f, ⋯⟩ ↑⟨sp_digit n (↑b) f, ⋯⟩) fun a b => X f i ↑⟨sp_digit n (↑a) f, ⋯⟩ ↑⟨sp_digit n (↑b) f, ⋯⟩
  exact .sum _ fun i hi => .sum _ fun j hj => .sum _ fun k hk =>
    (H i hi j hj k hk).mul (((h 0 (by simp) i hi).mul (h 1 (by simp) j hj)).mul (h 2 (by simp) k hk))

theorem psd_atom (g f i) : Psd (E := Fin m) (gp_atom n g f i · ·) := by
  unfold gp_atom
  --> ⊢ Psd fun x1 x2 => if i = 1 then gp_unit ↑x1 ↑x2 else if i = 0 then sp_real (sp_v n f ↑x1) * sp_real (sp_v n f ↑x2) else ∑ k ∈ range (gp_rank n g f i), gp_column n g f i k ↑x1 * gp_column n g f i k ↑x2
  split_ifs
  --> h✝ : i = 1  ⊢ Psd fun x1 x2 => gp_unit ↑x1 ↑x2
  · exact (pair_dot (fun a b : Fin m => gp_unit a b) _).congr (by simp [dot, gp_unit, Fin.val_inj])
  --> h✝¹ : ¬i = 1;  h✝ : i = 0  ⊢ Psd fun x1 x2 => sp_real (sp_v n f ↑x1) * sp_real (sp_v n f ↑x2)
  exacts [pair_outer .., .sum _ fun _ _ => pair_outer ..]

theorem psd_fin {A : ℕ → ℕ → ℝ} (h : psd m A) (x : Fin m → ℝ) : 0 ≤ quad (fun i k : Fin m => A i k) x := by
  simpa [sum_range, quad] using h fun i => if h : i < m then x ⟨i, h⟩ else 0

namespace Good
variable (g : Good n)
include g

theorem letters : 1 < gp_letters ∧ gp_letters ≤ gp_legs := ⟨g.leg.1.2.1, g.leg.1.2.2.1⟩

theorem vac : ∃ e : St n, gp_v n e ≠ 0 := have h := g.leg.1.2.2.2.2.2.2 n g.lt; ⟨⟨0, h.1⟩, h.2⟩

theorem span_vac (h : ∀ f a b, M f 0 a b = sp_real (sp_v n f a) * sp_real (sp_v n f b)) (a b) :
    span n M (gp_only 0 1 0) a b = gp_v n a * gp_v n b := by simp [span_only, g.leg.1.1.pos, h, prod_mul_distrib, gp_v]

theorem leg_zero (a b) : Leg n 0 a b = gp_v n a * gp_v n b := by
  rw [← g.span_vac (M := gp_atom n (gp_frame 0)) fun _ _ _ => rfl]
  --> ⊢ Leg n 0 a b = span n (gp_atom n (gp_frame 0)) (gp_only 0 1 0) a b
  simp only [Leg, span]
  congr! 4 with i hi j hj k hk
  --> i : ℕ;  hi : i ∈ range gp_classes;  j : ℕ;  hj : j ∈ range gp_classes;  k : ℕ
  --> hk : k ∈ range gp_classes  ⊢ gp_omega n 0 i j k = gp_only 0 1 0 i j k
  exact (g.leg.2.2.1 n g.lt i (mem_range.1 hi) j (mem_range.1 hj) k (mem_range.1 hk)).1

theorem scale_pos (hm : m < gp_legs) : 0 < gp_scale n m := (flag (g.leg.2.1 n g.lt m hm)).2.1

theorem leg_psd (hm : m < gp_legs) : Psd (Leg n m) := pair_span g.shape (fun _ _ _ _ => psd_atom ..)
  fun i hi j hj k hk => psd_const ((flag (g.leg.2.1 n g.lt m hm)).2.2.2.2.1 i hi j hj k hk).1

theorem leg_pair (hm : m < gp_legs) : Pair (Leg n m) (Leg n (gp_dual m)) (bond n (gp_carry m 0) (gp_carry m 1)) := by
  obtain ⟨hd, -, -, -, H, tol, h⟩ := flag (g.leg.2.1 n g.lt m hm)
  --> hd : gp_dual m < gp_legs
  --> H : ∀ i < gp_classes, ∀ j < gp_classes, ∀ k < gp_classes, 0 ≤ gp_omega n m i j k ∧ gp_need n m i j k ^ 2 ≤ gp_omega n m i j k * gp_omega n (gp_dual m) i j k
  --> tol : 0 < gp_tol n m
  --> h : ∀ f < 3, ∑ a ∈ range (sp_dim n f), ∑ b ∈ range (sp_dim n f), gp_rest n (gp_frame m) (gp_frame (gp_dual m)) f a b ^ 2 ≤ gp_tol n m ^ 2 ∧ ∀ i < gp_classes, gp_rank n (gp_frame (gp_dual m)) f i = gp_rank n (gp_frame m) f i ∧ ∀ k < gp_rank n (gp_frame m) f i, gp_sign n (gp_frame m) f i k ^ 2 = 1
  unfold Leg
  --> ⊢ Pair (span n (gp_atom n (gp_frame m)) (gp_omega n m)) (span n (gp_atom n (gp_frame (gp_dual m))) (gp_omega n (gp_dual m))) …
  generalize gp_frame m = p, gp_frame (gp_dual m) = q at h
  --> p q : ℕ
  --> h : ∀ f < 3, ∑ a ∈ range (sp_dim n f), ∑ b ∈ range (sp_dim n f), gp_rest n p q f a b ^ 2 ≤ gp_tol n m ^ 2 ∧ ∀ i < gp_classes, gp_rank n q f i = gp_rank n p f i ∧ ∀ k < gp_rank n p f i, gp_sign n p f i k ^ 2 = 1
  --> ⊢ Pair (span n (gp_atom n p) (gp_omega n m)) (span n (gp_atom n q) (gp_omega n (gp_dual m))) …
  convert pair_span (X := fun f i a b => if i = 1 then gp_rest n p q f a b / gp_tol n m else gp_cross n p q f i a b) g.shape (fun f hf i hi => ?_)
    fun i hi j hj k hk => pair_const (H i hi j hj k hk).1 ((flag (g.leg.2.1 n g.lt _ hd)).2.2.2.2.1 i hi j hj k hk).1 (H i hi j hj k hk).2
  --> ⊢ bond n (gp_carry m 0) (gp_carry m 1) = span n (fun f i a b => if i = 1 then gp_rest n p q f a b / gp_tol n m else gp_cross n p q f i a b) (gp_need n m)
  · ext a b
    --> a b : St n  ⊢ bond n (gp_carry m 0) (gp_carry m 1) a b = span n … (gp_need n m) a b
    have this (f i a b r) : (if i = 1 then gp_tol n m else 1) * (if i = 1 then r / gp_tol n m else gp_cross n p q f i a b) =
        (if i = 1 then r else 0) + gp_cross n p q f i a b := by split <;> simp [gp_cross, *, mul_div_cancel₀, tol.ne']
    unfold gp_need
    --> ⊢ … = span n … (fun i j k => gp_carry m 1 * gp_only 1 (gp_tol n m) 1 i j k + (gp_carry m 0 - gp_carry m 1) * gp_only 0 1 0 i j k) a b
    simp only [span_add, span_smul]
    --> ⊢ … = gp_carry m 1 * span n … (gp_only 1 (gp_tol n m) 1) a b + (gp_carry m 0 - gp_carry m 1) * span n (fun f i a b => if i = 1 then gp_rest n p q f a b / gp_tol n m else gp_cross n p q f i a b) (gp_only 0 1 0) a b
    rw [g.span_vac fun _ _ _ => rfl, span_only]
    --> ⊢ … = (gp_carry m 1 * ∏ f ∈ range 3, ∑ i ∈ range gp_classes, (if i = 1 then gp_tol n m else 1) * if i = 1 then gp_rest n p q f (sp_digit n (↑a) f) (sp_digit n (↑b) f) / gp_tol n m else gp_cross n p q f i (sp_digit n (↑a) f) (sp_digit n (↑b) f)) + (gp_carry m 0 - gp_carry m 1) * (gp_v n ↑a * gp_v n ↑b)
    simp only [this, sum_add_distrib]
    --> ⊢ … = gp_carry m 1 * ∏ x ∈ range 3, ((∑ x_1 ∈ range gp_classes, if x_1 = 1 then gp_rest n p q x (sp_digit n (↑a) x) (sp_digit n (↑b) x) else 0) + ∑ x_1 ∈ range gp_classes, gp_cross n p q x x_1 (sp_digit n (↑a) x) (sp_digit n (↑b) x)) + …
    simp [g.leg.1.1, gp_rest, bond, model, kron]
  --> f : ℕ;  hf : f < 3;  i : ℕ;  hi : i < gp_classes
  --> ⊢ Pair (fun x1 x2 => gp_atom n p f i ↑x1 ↑x2) (fun x1 x2 => gp_atom n q f i ↑x1 ↑x2) fun x1 x2 => if i = 1 then gp_rest n p q f ↑x1 ↑x2 / gp_tol n m else gp_cross n p q f i ↑x1 ↑x2
  unfold gp_atom gp_cross
  split_ifs
  --> h✝ : i = 1  ⊢ Pair (fun x1 x2 => gp_unit ↑x1 ↑x2) (fun x1 x2 => gp_unit ↑x1 ↑x2) fun x1 x2 => …
  · simp only [gp_unit, Fin.val_inj]
    --> ⊢ Pair (fun x1 x2 => if x1 = x2 then 1 else 0) (fun x1 x2 => if x1 = x2 then 1 else 0) …
    exact pair_one (by simpa only [div_pow, sum_div, sum_range] using div_le_one_of_le₀ (h f hf).1 (sq_nonneg _))
  --> h✝¹ : ¬i = 1;  h✝ : i = 0
  --> ⊢ Pair (fun x1 x2 => sp_real (sp_v n f ↑x1) * sp_real (sp_v n f ↑x2)) (fun x1 x2 => sp_real (sp_v n f ↑x1) * sp_real (sp_v n f ↑x2)) fun x1 x2 => sp_real (sp_v n f ↑x1) * sp_real (sp_v n f ↑x2)
  · exact pair_outer ..
  --> h✝¹ : ¬i = 1;  h✝ : ¬i = 0
  --> ⊢ Pair (fun x1 x2 => ∑ k ∈ range (gp_rank n p f i), gp_column n p f i k ↑x1 * gp_column n p f i k ↑x2) (fun x1 x2 => ∑ k ∈ range (gp_rank n q f i), gp_column n q f i k ↑x1 * gp_column n q f i k ↑x2) fun x1 x2 => ∑ k ∈ range (gp_rank n p f i), gp_column n p f i k ↑x1 * (gp_sign n p f i k * gp_column n q f i k ↑x2)
  obtain ⟨e, h⟩ := (h f hf).2 i hi
  --> e : gp_rank n q f i = gp_rank n p f i;  h : ∀ k < gp_rank n p f i, gp_sign n p f i k ^ 2 = 1
  rw [e]
  --> ⊢ Pair … (fun x1 x2 => ∑ k ∈ range (gp_rank n p f i), …) …
  refine .sum _ fun k hk => ?_
  --> k : ℕ;  hk : k ∈ range (gp_rank n p f i)  ⊢ Pair (fun x1 x2 => …) (fun x1 x2 => …) fun x1 x2 => …
  convert pair_outer (E := Fin _) (gp_column n p f i k ·) (gp_sign n p f i k * gp_column n q f i k ·) using 3
  --> x✝¹ x✝ : Fin (sp_dim n f)
  --> ⊢ gp_column n q f i k ↑x✝¹ * gp_column n q f i k ↑x✝ = gp_sign n p f i k * gp_column n q f i k ↑x✝¹ * (gp_sign n p f i k * gp_column n q f i k ↑x✝)
  rw [mul_mul_mul_comm, ← sq, h k (mem_range.1 hk), one_mul]

theorem vac_le (hm : m < gp_legs) : Le (fun a b : St n => gp_omega n m 0 0 0 * (gp_v n a * gp_v n b)) (Leg n m) := by
  refine (pair_span g.shape (fun f _ i _ => psd_atom (n := n) (gp_frame m) f i) fun i hi j hj k hk =>
    psd_const (x := gp_omega n m i j k + -gp_omega n m 0 0 0 * gp_only 0 1 0 i j k) ?_).congr fun a b => ?_
  --> i : ℕ;  hi : i < gp_classes;  j : ℕ;  hj : j < gp_classes;  k : ℕ;  hk : k < gp_classes
  --> ⊢ 0 ≤ gp_omega n m i j k + -gp_omega n m 0 0 0 * gp_only 0 1 0 i j k
  · have := ((flag (g.leg.2.1 n g.lt m hm)).2.2.2.2.1 i hi j hj k hk).1
    --> this : 0 ≤ gp_omega n m i j k
    unfold gp_only
    --> ⊢ 0 ≤ gp_omega n m i j k + -gp_omega n m 0 0 0 * (((if i = 0 then 1 else 0) * if j = 0 then 1 else 0) * if k = 0 then 1 else 0)
    split_ifs <;> simp_all
  --> a b : St n
  --> ⊢ Leg n m a b - … a b = span n (gp_atom n (gp_frame m)) (fun i j k => gp_omega n m i j k + -gp_omega n m 0 0 0 * gp_only 0 1 0 i j k) a b
  rw [span_add, span_smul, g.span_vac fun _ _ _ => rfl, neg_mul]
  --> ⊢ … = span n (gp_atom n (gp_frame m)) (gp_omega n m) a b + -(gp_omega n m 0 0 0 * (gp_v n ↑a * gp_v n ↑b))
  rfl

theorem lift {I : Type} [Fintype I] {L R : Matrix (St n) I ℝ} (hm : m < gp_legs) (c : gp_carry m 0 = 1) (hL : dot L L = Leg n m)
    (hR : dot R R = Leg n (gp_dual m)) : ∃ p q, L *ᵥ p = (gp_v n ·.1) ∧ R *ᵥ q = (gp_v n ·.1) ∧ (∑ i, p i ^ 2) * ∑ i, q i ^ 2 ≤ 1 := by
  have hd := (flag (g.leg.2.1 n g.lt m hm)).1
  --> hd : gp_dual m < gp_legs
  have H (m hm) := (flag (g.leg.2.1 n g.lt m hm)).2.2.2.2.1 0 g.leg.1.1.pos 0 g.leg.1.1.pos 0 g.leg.1.1.pos
  --> H : ∀ m < gp_legs, 0 ≤ gp_omega n m 0 0 0 ∧ gp_need n m 0 0 0 ^ 2 ≤ gp_omega n m 0 0 0 * gp_omega n (gp_dual m) 0 0 0
  have k := (H m hm).2
  --> k : gp_need n m 0 0 0 ^ 2 ≤ gp_omega n m 0 0 0 * gp_omega n (gp_dual m) 0 0 0
  simp [gp_need, gp_only, c] at k
  --> k : 1 ≤ gp_omega n m 0 0 0 * gp_omega n (gp_dual m) 0 0 0
  obtain ⟨p, hp, a⟩ := Pair.lift (hL ▸ g.vac_le hm) (pos_of_mul_pos_left (one_pos.trans_le k) (H _ hd).1)
  --> p : I → ℝ;  hp : of L *ᵥ p = fun a => gp_v n ↑a;  a : gp_omega n m 0 0 0 * ∑ i, p i ^ 2 ≤ 1
  obtain ⟨q, hq, b⟩ := Pair.lift (hR ▸ g.vac_le hd) (pos_of_mul_pos_right (one_pos.trans_le k) (H _ hm).1)
  --> q : I → ℝ;  hq : of R *ᵥ q = fun a => gp_v n ↑a;  b : gp_omega n (gp_dual m) 0 0 0 * ∑ i, q i ^ 2 ≤ 1
  exact ⟨p, q, hp, hq, by linear_combination mul_le_one₀ a (by have := (H _ hd).1; positivity) b + ((∑ i, p i ^ 2) * ∑ i, q i ^ 2) * k⟩

theorem gam_le : Le (model n).Gam fun a b => ∑ m ∈ range gp_letters, Leg n m a b := by
  have h1 := pair_span g.shape (fun f _ i _ => psd_atom (n := n) 0 f i) fun i hi j hj k hk =>
    psd_const (sub_nonneg.2 (g.leg.2.2.1 n g.lt i hi j hj k hk).2)
  have h2 : Le (kron n fun f a b => sp_real (sp_G n f a b)) (span n (gp_atom n 0) (gp_only 1 0 1)) := by
    simp only [Le, span_only, kron, of_apply]
    --> ⊢ Psd fun a b => ∏ f ∈ range 3, ∑ i ∈ range gp_classes, (if i = 1 then 0 else 1) * gp_atom n 0 f i (sp_digit n (↑a) f) (sp_digit n (↑b) f) - ∏ x ∈ range 3, sp_real (sp_G n x (sp_digit n (↑a) x) (sp_digit n (↑b) x))
    refine (le_prod (E := St n) _ fun f hf => ?_).2
    --> f : ℕ;  hf : f ∈ range 3
    --> ⊢ (Psd fun a b => sp_real (sp_G n f (sp_digit n (↑a) f) (sp_digit n (↑b) f))) ∧ Le (fun a b => sp_real (sp_G n f (sp_digit n (↑a) f) (sp_digit n (↑b) f))) fun a b => …
    obtain ⟨s, p, q⟩ := g.leg.2.2.2.1 n g.lt f (mem_range.1 hf)
    --> s : ∀ a < sp_dim n f, ∀ b < sp_dim n f, sp_G n f a b = sp_G n f b a
    --> p : psd (sp_dim n f) fun a b => sp_real (sp_G n f a b)
    --> q : psd (sp_dim n f) fun a b => ∑ i ∈ range gp_classes, (if i = 1 then 0 else 1) * gp_atom n 0 f i a b - sp_real (sp_G n f a b)
    let d (e : St n) : Fin _ := ⟨_, g.shape.digit_lt e e.2 f (mem_range.1 hf)⟩
    exact ⟨(psd_of_quad (fun a b => by rw [s a a.2 b b.2]) (psd_fin p)).comap d,
      (psd_of_quad (fun a b => by simp only [s a a.2 b b.2, fun i => (psd_atom (n := n) 0 f i).symm a b]) (psd_fin q)).comap d⟩
  refine (h1.add h2).congr fun a b => ?_
  --> a b : St n
  --> ⊢ (fun a b => ∑ m ∈ range gp_letters, Leg n m a b) a b - (model n).Gam a b = span n (gp_atom n 0) (fun i j k => ∑ m ∈ range gp_letters, gp_omega n m i j k - (gp_only 1 0 1 i j k + 1 / 4 ^ sp_gam n * gp_only 1 1 0 i j k)) a b + (span n (gp_atom n 0) (gp_only 1 0 1) a b - kron n (fun f a b => sp_real (sp_G n f a b)) a b)
  have : span n (gp_atom n 0) (gp_only 1 1 0) a b = (1 : Matrix _ _ ℝ) a b := by
    simp [span_only, g.leg.1.1, gp_atom, gp_unit, prod_boole, one_apply, -mul_ite]
    --> ⊢ (if ∀ i < 3, sp_digit n (↑a) i = sp_digit n (↑b) i then 1 else 0) = if a = b then 1 else 0
    refine if_congr ⟨fun h => Fin.ext ?_, by simp +contextual⟩ rfl rfl
    --> h : ∀ i < 3, sp_digit n (↑a) i = sp_digit n (↑b) i  ⊢ ↑a = ↑b
    rw [← g.shape.index_digit a a.2]
    --> ⊢ sp_index n (sp_digit n (↑a) 0) (sp_digit n (↑a) 1) (sp_digit n (↑a) 2) = ↑b
    simp [h, g.shape.index_digit]
  --> this : span n (gp_atom n 0) (gp_only 1 1 0) a b = 1 a b
  simp only
  --> ⊢ ∑ m ∈ range gp_letters, Leg n m a b - (model n).Gam a b = …
  rw [sum_congr rfl fun m hm => by rw [Leg, gp_frame, Nat.sub_eq_zero_of_le (mem_range.1 hm)]]
  --> ⊢ ∑ m ∈ range gp_letters, span n (gp_atom n 0) (gp_omega n m) a b - (model n).Gam a b = …
  simp only [show ∀ x y : ℝ, x - y = x + -1 * y by grind, span_add, span_smul, span_sum, this]
  --> ⊢ … + -1 * (model n).Gam a b = ∑ m ∈ range gp_letters, span n (gp_atom n 0) (gp_omega n m) a b + -1 * (… + 1 / 4 ^ sp_gam n * 1 a b) + (span n (gp_atom n 0) (gp_only 1 0 1) a b + -1 * …)
  simp [model]
  --> ⊢ … + (-((4 ^ sp_gam n)⁻¹ * 1 a b) + -…) = ∑ m ∈ range gp_letters, span n (gp_atom n 0) (gp_omega n m) a b + (-((4 ^ sp_gam n)⁻¹ * 1 a b) + -span n (gp_atom n 0) (gp_only 1 0 1) a b) + (span n (gp_atom n 0) (gp_only 1 0 1) a b + -kron n (fun f a b => sp_real (sp_G n f a b)) a b)
  ring

/-- The Gram matrix `m` belongs to `L m`, and its dual to `R m`. -/
theorem roots : ∃ (L R : ℕ → Matrix (St n) (St n ⊕ St n) ℝ) (o : _), (∀ x e, (L 0 *ᵥ x) e = gp_v n e * x o) ∧
    ∀ m < gp_legs, dot (L m) (L m) = Leg n m ∧ dot (R m) (R m) = Leg n (gp_dual m) ∧ L m * (R m)ᵀ = of (bond n (gp_carry m 0) (gp_carry m 1)) := by
  choose! L R h using fun m hm => (g.leg_pair (m := m) hm).roots
  --> L R : ℕ → St n → St n ⊕ St n → ℝ
  --> h : ∀ m < gp_legs, dot (L m) (L m) = Leg n m ∧ dot (R m) (R m) = Leg n (gp_dual m) ∧ dot (L m) (R m) = bond n (gp_carry m 0) (gp_carry m 1)
  obtain ⟨o, -⟩ := g.vac
  --> o : St n
  let V := of fun (e : St n) (i : St n ⊕ St n) => if i = .inl o then gp_v n e else 0
  refine ⟨(·.casesOn V (L ·.succ)), (·.casesOn V (R ·.succ)), .inl o, by simp [V, mulVec, dotProduct], fun | 0, _ => ?_ | m + 1, hm => h _ hm⟩
  --> x✝ : 0 < gp_legs
  --> ⊢ dot ((fun x => Nat.casesOn x V fun x => L x.succ) 0) ((fun x => Nat.casesOn x V fun x => L x.succ) 0) = Leg n 0 ∧ dot ((fun x => Nat.casesOn x V fun x => R x.succ) 0) ((fun x => Nat.casesOn x V fun x => R x.succ) 0) = Leg n (gp_dual 0) ∧ (fun x => Nat.casesOn x V fun x => L x.succ) 0 * ((fun x => Nat.casesOn x V fun x => R x.succ) 0)ᵀ = of (bond n (gp_carry 0 0) (gp_carry 0 1))
  obtain ⟨-, -, -, h1, h2, h3, -⟩ := g.leg.1
  --> h1 : gp_dual 0 = 0;  h2 : gp_carry 0 0 = 1;  h3 : gp_carry 0 1 = 0
  change _ ∧ _ ∧ dot V V = bond _ _ _
  --> ⊢ … ∧ … ∧ dot V V = bond n (gp_carry 0 0) (gp_carry 0 1)
  simp [funext_iff, dot, V, h1, h2, h3, g.leg_zero, bond]

end Good

end
end Gap
end

section -- Gap.Fixed
/-! The matrices of a check, in fixed point. -/
namespace Gap
open Finset Matrix Numerics Spin
fast_order
set_option backward.isDefEq.respectTransparency false
set_option maxHeartbeats 200000
noncomputable section

def Near (x : ℕ) (r ε : ℝ) : Prop := |r| ≤ 1 ∧ |x - 2 ^ 57 * (r + 1)| ≤ ε

variable {x y k : ℕ} {r s ε δ η : ℝ}

theorem floor_near (k a : ℕ) (h : a - 1 ≤ r ∧ r ≤ a + 2 ^ k) : |pr_floor (r + 0.5) a (2 ^ k / 2) - r| ≤ 1 := by
  induction k generalizing a with
  --> h : ↑a - 1 ≤ r ∧ r ≤ ↑a + 2 ^ 0  ⊢ |↑(pr_floor (r + 0.5) a (2 ^ 0 / 2)) - r| ≤ 1
  | zero => rw [pr_floor]; simp; /-> ⊢ |↑a - r| ≤ 1 -/ grind
  | succ k ih =>
    --> ih : ∀ (a : ℕ), ↑a - 1 ≤ r ∧ r ≤ ↑a + 2 ^ k → |↑(pr_floor (r + 0.5) a (2 ^ k / 2)) - r| ≤ 1
    --> h : ↑a - 1 ≤ r ∧ r ≤ ↑a + 2 ^ (k + 1)  ⊢ |↑(pr_floor (r + 0.5) a (2 ^ (k + 1) / 2)) - r| ≤ 1
    rw [pr_floor, Nat.pow_succ, Nat.mul_div_cancel _ two_pos, if_neg (by positivity)]
    --> ⊢ |↑(pr_floor (r + 0.5) (if r + 0.5 < ↑(a + 2 ^ k) then a else a + 2 ^ k) (2 ^ k / 2)) - r| ≤ 1
    split <;> apply ih <;> push_cast [pow_succ] at * <;> constructor <;> linarith

theorem near_round (h : |r| ≤ 1) : Near (gp_round r) r 1 :=
  ⟨h, by rw [show (2 : ℝ) ^ 57 = 144115188075855872 by norm_num]; /-> ⊢ |↑(gp_round r) - 144115188075855872 * (r + 1)| ≤ 1 -/ exact floor_near 58 0 (by norm_num; /-> ⊢ -1 ≤ 144115188075855872 * (r + 1) ∧ 144115188075855872 * (r + 1) ≤ 288230376151711744 -/ grind)⟩

theorem mul_spec (x y : ℕ) : ∃ T, gp_mul x y = T - (x + y) ∧ 2 ^ 57 * T ≤ 2 ^ 115 + x * y ∧ 2 ^ 115 + 10 ^ 8 + x * y ≤ 2 ^ 57 * (T + 3) := by
  refine ⟨_, rfl, ?_⟩
  --> ⊢ 2 ^ 57 * (288230376151711744 + 2 * (x / 536870912 * (y / 536870912)) + (x / 536870912 * (y % 536870912) + y / 536870912 * (x % 536870912)) / 268435456) ≤ 2 ^ 115 + x * y ∧ 2 ^ 115 + 10 ^ 8 + x * y ≤ 2 ^ 57 * (288230376151711744 + 2 * (x / 536870912 * (y / 536870912)) + (x / 536870912 * (y % 536870912) + y / 536870912 * (x % 536870912)) / 268435456 + 3)
  have this (c) : x * y = c * c * (x / c * (y / c)) + c * (x / c * (y % c) + y / c * (x % c)) + x % c * (y % c) := by
    conv_lhs => rw [← x.div_add_mod c, ← y.div_add_mod c]
    --> ⊢ (c * (x / c) + x % c) * (c * (y / c) + y % c) = …
    ring
  have : x % 536870912 * (y % 536870912) ≤ 536870911 * 536870911 := by apply Nat.mul_le_mul <;> omega
  rw [‹∀ c, x * y = _› 536870912]
  omega

theorem Near.mul (h : Near x r ε) (k : Near y s δ) (H : ε + δ + 3 ≤ η ∧ ε * δ ≤ 10 ^ 8 := by norm_num) : Near (gp_mul x y) (r * s) η := by
  have m {a b c d : ℝ} (h : |a| ≤ b) (k : |c| ≤ d) : |a * c| ≤ b * d := norm_mul_le_of_le (a₁ := a) h k
  obtain ⟨T, e, h1, h2⟩ := mul_spec x y
  --> T : ℕ;  e : gp_mul x y = T - (x + y);  h1 : 2 ^ 57 * T ≤ 2 ^ 115 + x * y
  --> h2 : 2 ^ 115 + 10 ^ 8 + x * y ≤ 2 ^ 57 * (T + 3)
  have := abs_le.1 (m h.1 k.1); have := abs_le.1 (m h.1 k.2); have := abs_le.1 (m h.2 k.1); have := abs_le.1 (m h.2 k.2)
  --> this✝² : -(1 * 1) ≤ r * s ∧ r * s ≤ 1 * 1
  --> this✝¹ : -(1 * δ) ≤ r * (↑y - 2 ^ 57 * (s + 1)) ∧ r * (↑y - 2 ^ 57 * (s + 1)) ≤ 1 * δ
  --> this✝ : -(ε * 1) ≤ (↑x - 2 ^ 57 * (r + 1)) * s ∧ (↑x - 2 ^ 57 * (r + 1)) * s ≤ ε * 1
  --> this : -(ε * δ) ≤ (↑x - 2 ^ 57 * (r + 1)) * (↑y - 2 ^ 57 * (s + 1)) ∧ (↑x - 2 ^ 57 * (r + 1)) * (↑y - 2 ^ 57 * (s + 1)) ≤ ε * δ
  refine ⟨by simpa using m h.1 k.1, abs_le.2 ?_⟩
  --> ⊢ -η ≤ ↑(gp_mul x y) - 2 ^ 57 * (r * s + 1) ∧ ↑(gp_mul x y) - 2 ^ 57 * (r * s + 1) ≤ η
  obtain e | e : T = gp_mul x y + x + y ∨ gp_mul x y = 0 ∧ T ≤ x + y := by clear * - e; omega
  all_goals rify at e h1 h2; constructor <;> linarith

theorem div_near (x k : ℕ) : |(x / k : ℕ) - (x / k : ℝ)| ≤ 1 := by
  rw [← Nat.floor_div_eq_div (K := ℝ)]
  exact Nat.abs_floor_sub_le (by positivity)

theorem near_mix {w x : ℕ → ℕ} {r : ℕ → ℝ} (hw : ∑ i ∈ range k, w i = 16384) (h : ∀ i < k, Near (x i) (r i) ε) :
    Near ((∑ i ∈ range k, w i * (x i / 512)) / 32) (∑ i ∈ range k, w i / 16384 * r i) (1 + (512 * 1 + ε)) := by
  replace hw : ∑ i ∈ range k, (w i / 16384 : ℝ) = 1 := by simp [← sum_div, ← Nat.cast_sum, hw]
  have avg {g : ℕ → ℝ} {c} (h : ∀ i < k, |g i| ≤ c) : |∑ i ∈ range k, w i / 16384 * g i| ≤ c :=
    abs_le.2 ((convex_Icc _ _).sum_mem (fun _ _ => by positivity) hw fun i hi => abs_le.1 (h i (mem_range.1 hi)))
  refine ⟨avg fun i hi => (h i hi).1, (abs_sub_le ..).trans (add_le_add (div_near ..) (le_of_eq_of_le ?_
    (avg (g := fun i => 512 * (x i / 512 : ℕ) - 2 ^ 57 * (r i + 1)) fun i hi => (abs_sub_le ..).trans (add_le_add ?_ (h i hi).2))))⟩
  --> ⊢ |↑(∑ i ∈ range k, w i * (x i / 512)) / ↑32 - 2 ^ 57 * (∑ i ∈ range k, ↑(w i) / 16384 * r i + 1)| = |∑ i ∈ range k, ↑(w i) / 16384 * (512 * ↑(x i / 512) - 2 ^ 57 * (r i + 1))|
  · conv_lhs => rw [← hw, ← sum_add_distrib, mul_sum, Nat.cast_sum, sum_div, ← sum_sub_distrib]
    --> ⊢ |∑ x_1 ∈ range k, (↑(w x_1 * (x x_1 / 512)) / ↑32 - 2 ^ 57 * (↑(w x_1) / 16384 * r x_1 + ↑(w x_1) / 16384))| = …
    congr! 2
    --> a✝ : x✝ ∈ range k
    --> ⊢ ↑(w x✝ * (x x✝ / 512)) / ↑32 - 2 ^ 57 * (↑(w x✝) / 16384 * r x✝ + ↑(w x✝) / 16384) = ↑(w x✝) / 16384 * (512 * ↑(x x✝ / 512) - 2 ^ 57 * (r x✝ + 1))
    push_cast
    --> ⊢ ↑(w x✝) * ↑(x x✝ / 512) / 32 - … = …
    ring
  --> i : ℕ;  hi : i < k  ⊢ |512 * ↑(x i / 512) - ↑(x i)| ≤ 512 * 1
  · have := div_near (x i) 512
    --> this : |↑(x i / 512) - ↑(x i) / ↑512| ≤ 1
    push_cast [abs_le] at this ⊢
    --> this : -1 ≤ ↑(x i / 512) - ↑(x i) / 512 ∧ ↑(x i / 512) - ↑(x i) / 512 ≤ 1
    --> ⊢ -(512 * 1) ≤ 512 * ↑(x i / 512) - ↑(x i) ∧ 512 * ↑(x i / 512) - ↑(x i) ≤ 512 * 1
    constructor <;> linarith

theorem quot_lt (x y k) : gp_quot x y k < 4294967296 := by simp only [gp_quot]; /-> ⊢ (if (134217729 * k + x - y) / (2 * k) < 4294967296 then (134217729 * k + x - y) / (2 * k) else 0) < 4294967296 -/ split <;> omega

theorem quot_near (h : 0 < gp_quot x y k) : |gp_quot x y k - 67108864 - (x - y) / (2 * k : ℝ)| ≤ 1 / 2 := by
  have e : (134217729 * k + x - y) / (2 * k) = gp_quot x y k := by simp only [gp_quot] at *; /-> h : 0 < if (134217729 * k + x - y) / (2 * k) < 4294967296 then (134217729 * k + x - y) / (2 * k) else 0  ⊢ (134217729 * k + x - y) / (2 * k) = if (134217729 * k + x - y) / (2 * k) < 4294967296 then (134217729 * k + x - y) / (2 * k) else 0 -/ split <;> simp_all
  generalize gp_quot x y k = q at *
  --> q : ℕ;  h : 0 < q;  e : (134217729 * k + x - y) / (2 * k) = q
  --> ⊢ |↑q - 67108864 - (↑x - ↑y) / (2 * ↑k)| ≤ 1 / 2
  obtain ⟨h0, h1⟩ := Nat.div_pos_iff.1 (e ▸ h)
  --> h0 : 0 < 2 * k;  h1 : 2 * k ≤ 134217729 * k + x - y
  rw [Nat.div_eq_iff h0] at e
  --> e : q * (2 * k) ≤ 134217729 * k + x - y ∧ 134217729 * k + x - y ≤ q * (2 * k) + 2 * k - 1
  have : q * (2 * k) + y ≤ 134217729 * k + x ∧ 134217729 * k + x ≤ q * (2 * k) + 2 * k + y := by omega
  rify at this h0
  --> this : ↑q * (2 * ↑k) + ↑y ≤ 134217729 * ↑k + ↑x ∧ 134217729 * ↑k + ↑x ≤ ↑q * (2 * ↑k) + 2 * ↑k + ↑y
  --> h0 : 0 < 2 * ↑k
  rw [sub_div' h0.ne', abs_div, abs_of_pos h0, div_le_iff₀ h0, abs_le]
  --> ⊢ -(1 / 2 * (2 * ↑k)) ≤ (↑q - 67108864) * (2 * ↑k) - (↑x - ↑y) ∧ (↑q - 67108864) * (2 * ↑k) - (↑x - ↑y) ≤ 1 / 2 * (2 * ↑k)
  constructor <;> linarith

theorem div_mod_flat (h : y < k) (x) : (x * k + y) / k = x ∧ (x * k + y) % k = y := (Nat.div_mod_unique h.pos).2 ⟨by ring, h⟩

variable (n c : ℕ)

def mixture (l : ℕ) (a b : St n) : ℝ :=
  ∑ i ∈ range (gp_count n c l), gp_coef n c l i / 16384 * ((gp_scale n (gp_first n c l + i))⁻¹ * Leg n (gp_first n c l + i) a b)

def side {E : Type} (o : ℕ → ℕ) (G : ℕ → E → E → ℝ) (s : ℕ) (a b : E) : ℝ := ∏ l ∈ range 4, if o l = s then G l a b else 1

def legWord (m a b : ℕ) : ℕ :=
  let M t f := if t < gp_terms m ∧ sp_digit n a f < sp_dim n f ∧ sp_digit n b f < sp_dim n f then
    gp_round (gp_factor n m t f (sp_digit n a f) (sp_digit n b f)) else 0
  if b ≤ a then (∑ t ∈ range (gp_terms m), gp_part n m t * (gp_mul (gp_mul (M t 0) (M t 1)) (M t 2) / 512)) / 32 else 0

def sideWord (s a b : ℕ) : ℕ → ℕ
  | 0 => let W e := gp_round (gp_W n c ((e * 2 + s) % 2) ((e * 2 + s) / 2)); gp_mul (W a) (W b)
  | l + 1 =>
    let R := en_states n
    let L m := let i := (m * R + a) * R + b; legWord n (i / R / R) (i / R % R) (i % R) / 512
    if gp_side n c l = s then gp_mul (sideWord s a b l) ((if gp_count n c l = 1 then 16384 * L (gp_first n c l) else
      ∑ i ∈ range (gp_count n c l), gp_coef n c ((i * 4 + l) % 4) ((i * 4 + l) / 4) * L (gp_first n c l + i)) / 32) else sideWord s a b l

variable {n c} {a b : St n}
attribute [local irreducible] gp_mul gp_round

theorem Good.near_leg (g : Good n) {m} (hm : m < gp_legs) (h : b.1 ≤ a) : Near (legWord n m a b) ((gp_scale n m)⁻¹ * Leg n m a b) (1 + (512 * 1 + 9)) := by
  obtain ⟨-, h0, hw, H, -⟩ := flag (g.leg.2.1 n g.lt m hm)
  --> h0 : 0 < gp_scale n m;  hw : ∑ t ∈ range (gp_terms m), gp_part n m t = 16384
  --> H : ∀ t < gp_terms m, ∀ f < 3, ∀ a < sp_dim n f, ∀ b < sp_dim n f, |gp_factor n m t f a b| ≤ 1
  unfold Leg gp_omega
  --> ⊢ Near (legWord n m ↑a ↑b) ((gp_scale n m)⁻¹ * span n (gp_atom n (gp_frame m)) (fun i j k => gp_scale n m * ∑ t ∈ range (gp_terms m), ↑(gp_part n m t) / 16384 * (gp_tone n m t 0 i * gp_tone n m t 1 j * gp_tone n m t 2 k)) a b) (1 + (512 * 1 + 9))
  simp only [span_smul, span_sum, span_prod, inv_mul_cancel_left₀ h0.ne', legWord, if_pos h]
  refine near_mix hw fun t ht => ?_
  --> t : ℕ;  ht : t < gp_terms m  ⊢ (long)
  have this (f hf) := near_round (H t ht f hf _ (g.shape.digit_lt a a.2 f hf) _ (g.shape.digit_lt b b.2 f hf))
  --> this : ∀ f < 3, Near (gp_round (gp_factor n m t f (sp_digit n (↑a) f) (sp_digit n (↑b) f))) (gp_factor n m t f (sp_digit n (↑a) f) (sp_digit n (↑b) f)) 1
  --> ⊢ (long)
  simp [ht, g.shape.digit_lt, prod_range_succ]
  exact ((this 0 (by simp)).mul (η := 5) (this 1 (by simp))).mul (this 2 (by simp))

theorem Good.near_side (g : Good n) (hc : c < gp_checks n) {s} (hs : s < 2) (h : b ≤ a) :
    Near (sideWord n c s a b 4) (gp_W n c s a * gp_W n c s b * side (gp_side n c) (mixture n c) s a b) 4157 := by
  obtain ⟨-, H, W, -⟩ := flag (g.norm.2.1 n g.lt c hc)
  --> H : ∀ l < 4, gp_first n c l + gp_count n c l ≤ gp_legs ∧ ∑ i ∈ range (gp_count n c l), gp_coef n c l i = 16384
  --> W : ∀ s < 2, 4157 ≤ gp_grain n c s ∧ ∀ e < en_states n, |gp_W n c s e| ≤ 1
  suffices ∀ k ≤ 4, Near (sideWord n c s a b k) (gp_W n c s a * gp_W n c s b * ∏ l ∈ range k, if gp_side n c l = s then mixture n c l a b else 1)
      (5 + 1038 * k) from (this 4 le_rfl).imp_right (le_trans · (by norm_num))
  intro k hk
  --> k : ℕ;  hk : k ≤ 4
  induction k with
  --> hk : 0 ≤ 4
  --> ⊢ Near (sideWord n c s (↑a) (↑b) 0) (gp_W n c s ↑a * gp_W n c s ↑b * ∏ l ∈ range 0, …) (5 + 1038 * ↑0)
  | zero => simpa [sideWord, div_mod_flat hs] using (near_round ((W s hs).2 a a.2)).mul (η := 5) (near_round ((W s hs).2 b b.2))
  | succ k ih =>
    --> ih : k ≤ 4 → Near (sideWord n c s (↑a) (↑b) k) (gp_W n c s ↑a * gp_W n c s ↑b * ∏ l ∈ range k, if gp_side n c l = s then mixture n c l a b else 1) (5 + 1038 * ↑k)
    --> hk : k + 1 ≤ 4
    --> ⊢ Near (sideWord n c s (↑a) (↑b) (k + 1)) (gp_W n c s ↑a * gp_W n c s ↑b * ∏ l ∈ range (k + 1), …) (5 + 1038 * ↑(k + 1))
    specialize ih (by omega)
    --> ih : Near (sideWord n c s (↑a) (↑b) k) (gp_W n c s ↑a * gp_W n c s ↑b * ∏ l ∈ range k, if gp_side n c l = s then mixture n c l a b else 1) (5 + 1038 * ↑k)
    rw [sideWord, prod_range_succ, ← mul_assoc]
    simp only [div_mod_flat a.2, div_mod_flat b.2, div_mod_flat hk]
    split
    --> h✝ : gp_side n c k = s
    --> ⊢ Near (gp_mul (sideWord n c s (↑a) (↑b) k) ((if gp_count n c k = 1 then 16384 * (legWord n (gp_first n c k) ↑a ↑b / 512) else ∑ x ∈ range (gp_count n c k), gp_coef n c k x * (legWord n (gp_first n c k + x) ↑a ↑b / 512)) / 32)) ((gp_W n c s ↑a * gp_W n c s ↑b * ∏ x ∈ range k, if gp_side n c x = s then mixture n c x a b else 1) * mixture n c k a b) (5 + 1038 * ↑(k + 1))
    · rw [ite_eq_right_iff.2 fun h => by simp [← (H k hk).2, h]]
      --> ⊢ Near (gp_mul (sideWord n c s (↑a) (↑b) k) ((∑ x ∈ range (gp_count n c k), …) / 32)) … (5 + 1038 * ↑(k + 1))
      exact ih.mul (near_mix (H k hk).2 fun i hi => g.near_leg (by linarith [(H k hk).1]) h) (by rify at hk ⊢; /-> hk : ↑k + 1 ≤ 4  ⊢ 5 + 1038 * ↑k + (1 + (512 * 1 + (1 + (512 * 1 + 9)))) + 3 ≤ 5 + 1038 * (↑k + 1) ∧ (5 + 1038 * ↑k) * (1 + (512 * 1 + (1 + (512 * 1 + 9)))) ≤ 10 ^ 8 -/ constructor <;> linarith)
    --> h✝ : ¬gp_side n c k = s
    --> ⊢ Near (sideWord n c s (↑a) (↑b) k) ((gp_W n c s ↑a * gp_W n c s ↑b * ∏ x ∈ range k, if gp_side n c x = s then mixture n c x a b else 1) * 1) (5 + 1038 * ↑(k + 1))
    · exact (mul_one (_ : ℝ)).symm ▸ ih.imp_right (le_trans · (by simp))

theorem le_side {E : Type} [Fintype E] {G H : ℕ → E → E → ℝ} (h : ∀ l < 4, Psd (G l) ∧ Le (G l) (H l)) (o s) :
    Psd (side o G s) ∧ Le (side o G s) (side o H s) := le_prod _ fun l hl => by
  --> ⊢ (Psd fun a b => if o l = s then G l a b else 1) ∧ Le (fun a b => if o l = s then G l a b else 1) fun a b => if o l = s then H l a b else 1
  split
  --> h✝ : o l = s  ⊢ (Psd fun a b => G l a b) ∧ Le (fun a b => G l a b) fun a b => H l a b
  exacts [h l (mem_range.1 hl), ⟨psd_const zero_le_one, le_refl' fun _ _ => rfl⟩]

theorem Good.psd_side (g : Good n) (hc : c < gp_checks n) (s) : Psd (side (gp_side n c) (mixture n c) s) := by
  refine (le_side (fun l hl => ⟨.sum _ fun i hi => ?_, le_refl' fun _ _ => rfl⟩) _ s).1
  --> l : ℕ;  hl : l < 4;  i : ℕ;  hi : i ∈ range (gp_count n c l)
  --> ⊢ Pair (fun a b => ↑(gp_coef n c l i) / 16384 * ((gp_scale n (gp_first n c l + i))⁻¹ * Leg n (gp_first n c l + i) a b)) (fun a b => ↑(gp_coef n c l i) / 16384 * ((gp_scale n (gp_first n c l + i))⁻¹ * Leg n (gp_first n c l + i) a b)) fun a b => ↑(gp_coef n c l i) / 16384 * ((gp_scale n (gp_first n c l + i))⁻¹ * Leg n (gp_first n c l + i) a b)
  have : gp_first n c l + i < gp_legs := by linarith [((flag (g.norm.2.1 n g.lt c hc)).2.1 l hl).1, mem_range.1 hi]
  exact (psd_const (by positivity)).mul ((psd_const (inv_pos.2 (g.scale_pos this)).le).mul (g.leg_psd this))

end
end Gap
end

section -- Probe.Gauss
/-! The Gaussian test. -/
namespace Probe
open Chance Finset Matrix Numerics Real

theorem find_spec {u : ℕ} (n a : ℕ) (h : u ∈ Ico (pr_cum a) (pr_cum (a + 2 ^ n))) :
    pr_find u a (2 ^ n / 2) < a + 2 ^ n ∧ u ∈ Ico (pr_cum (pr_find u a (2 ^ n / 2))) (pr_cum (pr_find u a (2 ^ n / 2) + 1)) := by
  induction n generalizing a with
  --> h : u ∈ Ico (pr_cum a) (pr_cum (a + 2 ^ 0))
  --> ⊢ pr_find u a (2 ^ 0 / 2) < a + 2 ^ 0 ∧ u ∈ Ico (pr_cum (pr_find u a (2 ^ 0 / 2))) (pr_cum (pr_find u a (2 ^ 0 / 2) + 1))
  | zero => rw [pr_find]; /-> ⊢ (if 2 ^ 0 / 2 = 0 then a else pr_find u (if u < pr_cum (a + 2 ^ 0 / 2) then a else a + 2 ^ 0 / 2) (2 ^ 0 / 2 / 2)) < a + 2 ^ 0 ∧ u ∈ Ico (pr_cum (if 2 ^ 0 / 2 = 0 then a else pr_find u (if u < pr_cum (a + 2 ^ 0 / 2) then a else a + 2 ^ 0 / 2) (2 ^ 0 / 2 / 2))) (pr_cum ((if 2 ^ 0 / 2 = 0 then a else pr_find u (if u < pr_cum (a + 2 ^ 0 / 2) then a else a + 2 ^ 0 / 2) (2 ^ 0 / 2 / 2)) + 1)) -/ simpa using h
  | succ n ih =>
    --> ih : ∀ (a : ℕ), u ∈ Ico (pr_cum a) (pr_cum (a + 2 ^ n)) → pr_find u a (2 ^ n / 2) < a + 2 ^ n ∧ u ∈ Ico (pr_cum (pr_find u a (2 ^ n / 2))) (pr_cum (pr_find u a (2 ^ n / 2) + 1))
    --> h : u ∈ Ico (pr_cum a) (pr_cum (a + 2 ^ (n + 1)))
    --> ⊢ pr_find u a (2 ^ (n + 1) / 2) < a + 2 ^ (n + 1) ∧ u ∈ Ico (pr_cum (pr_find u a (2 ^ (n + 1) / 2))) (pr_cum (pr_find u a (2 ^ (n + 1) / 2) + 1))
    rw [pr_find, Nat.pow_succ, Nat.mul_div_cancel _ two_pos, if_neg (by positivity)]
    --> ⊢ pr_find u (if u < pr_cum (a + 2 ^ n) then a else a + 2 ^ n) (2 ^ n / 2) < a + 2 ^ n * 2 ∧ u ∈ Ico (pr_cum (pr_find u (if u < pr_cum (a + 2 ^ n) then a else a + 2 ^ n) (2 ^ n / 2))) (pr_cum (pr_find u (if u < pr_cum (a + 2 ^ n) then a else a + 2 ^ n) (2 ^ n / 2) + 1))
    split
    --> h✝ : u < pr_cum (a + 2 ^ n)
    --> ⊢ pr_find u a (2 ^ n / 2) < a + 2 ^ n * 2 ∧ u ∈ Ico (pr_cum (pr_find u a (2 ^ n / 2))) (pr_cum (pr_find u a (2 ^ n / 2) + 1))
    exacts [(ih a (by grind)).imp_left (by omega), (ih (a + 2 ^ n) (by grind)).imp_left (by omega)]

theorem invert_spec {u : ℕ} (h : u < pr_total) :
    pr_invert u < 2 * pr_mid ∧ u ∈ Ico (pr_cum (pr_invert u)) (pr_cum (pr_invert u + 1)) := by
  simp only [pr_invert]
  split
  --> h✝ : pr_cum (pr_guide (u / 281474976710656)) ≤ u ∧ u < pr_cum (pr_guide (u / 281474976710656) + 1) ∧ pr_guide (u / 281474976710656) < 2 * pr_mid
  --> ⊢ pr_guide (u / 281474976710656) < 2 * pr_mid ∧ u ∈ Ico (pr_cum (pr_guide (u / 281474976710656))) (pr_cum (pr_guide (u / 281474976710656) + 1))
  · grind
  --> h✝ : ¬(pr_cum (pr_guide (u / 281474976710656)) ≤ u ∧ u < pr_cum (pr_guide (u / 281474976710656) + 1) ∧ pr_guide (u / 281474976710656) < 2 * pr_mid)
  --> ⊢ pr_find u 0 pr_mid < 2 * pr_mid ∧ u ∈ Ico (pr_cum (pr_find u 0 pr_mid)) (pr_cum (pr_find u 0 pr_mid + 1))
  · simpa [pow_succ', pr_mid] using find_spec (u := u) (pr_bits + 1) 0 (by rw [pr_cum]; /-> ⊢ u ∈ Ico (if 0 = 0 then 0 else pr_cum (0 - 1) + pr_floor (↑(2 ^ 62) * pr_bell (0 - 1)) 0 (2 ^ 62)) (pr_cum (0 + 2 ^ (pr_bits + 1))) -/ simpa [pow_succ'] using! h)

theorem bell_pos (n : ℕ) : 0 < pr_bell n := by unfold pr_bell pr_alpha pr_mid; /-> ⊢ 0 < √(25 / ↑(2 ^ pr_bits) ^ 2 / π) * rexp (-(25 / ↑(2 ^ pr_bits) ^ 2) * (↑n - ↑(2 ^ pr_bits)) ^ 2) -/ positivity

theorem below_gauss (ok : pr_sampler = 1) (j : ℕ) :
    Below (pr_gauss · j) (range (2 * pr_mid)) fun n => 1.00000000001 * pr_bell n := by
  obtain ⟨h0, H⟩ := one_ne_zero.ite_eq_left_iff.1 ok
  --> h0 : 0 < pr_total
  --> H : ∀ pn < 2 * pr_mid, ↑(pr_cum (pn + 1) - pr_cum pn) ≤ 1.00000000001 * pr_bell pn * ↑pr_total
  refine ⟨fun d => mem_range.2 (invert_spec (randint_lt d j h0)).1, fun n hn => (prob_randint h0 j (pr_invert · = n)).trans_le ?_⟩
  --> n : ℕ;  hn : n ∈ range (2 * pr_mid)
  --> ⊢ ↑(#({u ∈ range pr_total | pr_invert u = n})) / ↑pr_total ≤ 1.00000000001 * pr_bell n
  grw [div_le_iff₀ (by positivity), ← H n (mem_range.1 hn), ← Nat.card_Ico, Nat.cast_le]
  --> ⊢ #({u ∈ range pr_total | pr_invert u = n}) ≤ #(Ico (pr_cum n) (pr_cum (n + 1)))
  exact card_le_card fun u hu => (mem_filter.1 hu).2 ▸ (invert_spec (by simp_all)).2

variable {ι : Type} [Fintype ι] [DecidableEq ι] {idx : ι → ℕ} {r : Draw → ℝ}

theorem logdet_le (ok : pr_sampler = 1) (inj : idx.Injective) (hc : Fintype.card ι ≤ 10 ^ 8) {O : Matrix ι ι ℝ} (hO : Oᵀ * O = 1)
    {k : ℕ} (hk : 0 < k) (pass : Likely fun d => ∑ i ∈ range k, r (part d i) ^ 2 ≤ k) {v : ι → ℝ} (hv : ∀ i, v i ^ 2 ≤ 1)
    {b ρ : ℝ} (h0 : 0 < b) (h1 : pr_alpha * (1 + b) ≤ 0.39)
    (H : ∀ d, len (v * O *ᵥ fun i => pr_gauss d (idx i) - pr_mid) ≤ r d * ρ) :
    ∑ i, log (1 + b * v i ^ 2) ≤ 2 * pr_alpha * b * ρ ^ 2 + 41.5 / k + 0.01 := by
  have ha : 0 < pr_alpha := by unfold pr_alpha pr_mid; /-> ⊢ 0 < 25 / ↑(2 ^ pr_bits) ^ 2 -/ positivity
  have hw (n) : 0 ≤ 1.00000000001 * pr_bell n := by have := bell_pos n; /-> this : 0 < pr_bell n -/ positivity
  have lap := laplace_le hO (s := range (2 * pr_mid)) (x := fun n => n - pr_mid) (d := 0.39) (C := exp 5e-11 * √(pr_alpha / π))
    ha (by norm_num) hw (fun t => by
      --> t : ℝ
      --> ⊢ ∑ n ∈ range (2 * pr_mid), 1.00000000001 * pr_bell n * rexp ((pr_alpha - 0.39) * (↑n - ↑pr_mid) ^ 2 + t * (↑n - ↑pr_mid)) ≤ rexp 5e-11 * √(pr_alpha / π) * √(π / 0.39) * rexp (t ^ 2 / (4 * 0.39))
      have := theta_le (by norm_num) le_rfl t ((range (2 * pr_mid)).image fun n : ℕ => n - pr_mid)
      --> this : ∑ n ∈ image (fun n => ↑n - ↑pr_mid) (range (2 * pr_mid)), rexp (-0.39 * ↑n ^ 2 + t * ↑n) ≤ (1 + 3e-11) * (√(π / 0.39) * rexp (t ^ 2 / (4 * 0.39)))
      rw [sum_image fun _ _ _ _ => by simp] at this
      --> this : ∑ x ∈ range (2 * pr_mid), rexp (-0.39 * ↑(↑x - ↑pr_mid) ^ 2 + t * ↑(↑x - ↑pr_mid)) ≤ …
      refine le_trans ?_ ((mul_le_mul_of_nonneg_left this (a := 1.00000000001 * √(pr_alpha / π)) (by positivity)).trans ?_)
      --> ⊢ … ≤ 1.00000000001 * √(pr_alpha / π) * ∑ x ∈ range (2 * pr_mid), rexp (-0.39 * ↑(↑x - ↑pr_mid) ^ 2 + t * ↑(↑x - ↑pr_mid))
      · simp only [mul_sum, pr_bell, mul_assoc, ← exp_add]
        --> ⊢ ∑ n ∈ range (2 * pr_mid), 1.00000000001 * (√(pr_alpha / π) * rexp (-pr_alpha * (↑n - ↑pr_mid) ^ 2 + …)) ≤ ∑ x ∈ range (2 * pr_mid), 1.00000000001 * (√(pr_alpha / π) * …)
        gcongr 4; push_cast; /-> n : ℕ;  a✝ : n ∈ range (2 * pr_mid)  ⊢ -pr_alpha * (↑n - ↑pr_mid) ^ 2 + … ≤ -0.39 * (↑n - ↑pr_mid) ^ 2 + t * (↑n - ↑pr_mid) -/ linarith
      --> ⊢ 1.00000000001 * √(pr_alpha / π) * ((1 + 3e-11) * (√(π / 0.39) * rexp (t ^ 2 / (4 * 0.39)))) ≤ …
      · grw [← add_one_le_exp 5e-11]; field_simp; /-> ⊢ 1.00000000001 * (1 + 3e-11) ≤ 5e-11 + 1 -/ norm_num)
    (c := fun i => pr_alpha * b * v i ^ 2) (fun _ => by positivity) fun i => by grw [hv]; /-> i : ι  ⊢ pr_alpha + pr_alpha * b * 1 ≤ 0.39 -/ linarith
  --> lap : ∑ n ∈ Fintype.piFinset fun x => range (2 * pr_mid), (∏ i, 1.00000000001 * pr_bell (n i)) * rexp (-∑ i, pr_alpha * b * v i ^ 2 * (O *ᵥ (fun n => ↑n - ↑pr_mid) ∘ n) i ^ 2) ≤ ∏ i, rexp 5e-11 * √(pr_alpha / π) * √(π / (pr_alpha + pr_alpha * b * v i ^ 2))
  have := pass.lt.trans_le ((Below.randints inj (below_gauss ok)).chernoff (k := k) (T := k * (pr_alpha * b * ρ ^ 2))
    (f := fun n => ∑ i, pr_alpha * b * v i ^ 2 * (O *ᵥ (fun n : ℕ => (n - pr_mid : ℝ)) ∘ n) i ^ 2) fun d hd => by
      --> d : Draw;  hd : ∑ i ∈ range k, r (part d i) ^ 2 ≤ ↑k
      --> ⊢ ∑ i ∈ range k, ∑ i_1, pr_alpha * b * v i_1 ^ 2 * (O *ᵥ (fun n => ↑n - ↑pr_mid) ∘ fun i_2 => pr_invert (randint (part d i) (idx i_2) pr_total)) i_1 ^ 2 ≤ ↑k * (pr_alpha * b * ρ ^ 2)
      grw [← hd, sum_mul]
      --> ⊢ … ≤ ∑ i ∈ range k, r (part d i) ^ 2 * (pr_alpha * b * ρ ^ 2)
      refine sum_le_sum fun j _ => ?_
      --> j : ℕ;  x✝ : j ∈ range k
      --> ⊢ ∑ i, pr_alpha * b * v i ^ 2 * (O *ᵥ (fun n => ↑n - ↑pr_mid) ∘ fun i => pr_invert (randint (part d j) (idx i) pr_total)) i ^ 2 ≤ r (part d j) ^ 2 * (pr_alpha * b * ρ ^ 2)
      grw [mul_left_comm, ← mul_pow, ← pow_le_pow_left₀ (len_nonneg _) (H _), len_sq, mul_sum]
      --> ⊢ … ≤ ∑ i, pr_alpha * b * (v * O *ᵥ fun i => ↑(pr_gauss (part d j) (idx i)) - ↑pr_mid) i ^ 2
      simp only [Pi.mul_apply, mul_pow, mul_assoc]; /-> ⊢ ∑ x, pr_alpha * (b * (v x ^ 2 * … x ^ 2)) ≤ ∑ x, pr_alpha * (b * (v x ^ 2 * (O *ᵥ …) x ^ 2)) -/ rfl)
  --> this : 1 / 10 ^ 9 < rexp (↑k * (pr_alpha * b * ρ ^ 2)) * (∑ a ∈ Fintype.piFinset fun x => range (2 * pr_mid), (∏ i, 1.00000000001 * pr_bell (a i)) * rexp (-∑ i, pr_alpha * b * v i ^ 2 * (O *ᵥ (fun n => ↑n - ↑pr_mid) ∘ a) i ^ 2)) ^ k
  have e (i) : exp 5e-11 * √(pr_alpha / π) * √(π / (pr_alpha + pr_alpha * b * v i ^ 2)) = exp (5e-11 - log (1 + b * v i ^ 2) / 2) := by
    rw [exp_sub, exp_half, exp_log (by positivity), mul_assoc, ← sqrt_mul (by positivity), div_eq_mul_inv (exp _), ← sqrt_inv]
    --> ⊢ rexp 5e-11 * √(pr_alpha / π * (π / (pr_alpha + pr_alpha * b * v i ^ 2))) = rexp 5e-11 * √(1 + b * v i ^ 2)⁻¹
    field_simp
  grw [pow_le_pow_left₀ (sum_nonneg fun _ _ => mul_nonneg (prod_nonneg fun _ _ => hw _) (exp_nonneg _)) lap] at this
  --> this : 1 / 10 ^ 9 < rexp (↑k * (pr_alpha * b * ρ ^ 2)) * (∏ i, rexp 5e-11 * √(pr_alpha / π) * √(π / (pr_alpha + pr_alpha * b * v i ^ 2))) ^ k
  have small : exp (-20.75) ≤ 1 / 10 ^ 9 := by
    grw [show (-20.75 : ℝ) = (4 : ℕ) * (1 / 16) - 21 by norm_num, exp_sub, exp_nat_mul, ← exp_one_rpow 21, ← exp_one_gt_d9,
      exp_bound_div_one_sub_of_interval] <;> norm_num
  grw [← small] at this
  --> this : rexp (-20.75) < …
  simp only [e, ← exp_sum, ← exp_nat_mul, ← exp_add, exp_lt_exp, sum_sub_distrib, ← sum_div, sum_const, card_univ, nsmul_eq_mul] at this
  --> this : -20.75 < ↑k * (pr_alpha * b * ρ ^ 2) + ↑k * (↑(Fintype.card ι) * 5e-11 - (∑ i, log (1 + b * v i ^ 2)) / 2)
  grw [hc] at this
  --> this : -20.75 < ↑k * (pr_alpha * b * ρ ^ 2) + ↑k * (↑(10 ^ 8) * 5e-11 - (∑ i, log (1 + b * v i ^ 2)) / 2)
  field_simp; push_cast at this; /-> this : -20.75 < ↑k * (pr_alpha * b * ρ ^ 2) + ↑k * (100000000 * 5e-11 - (∑ i, log (1 + b * v i ^ 2)) / 2)  ⊢ (∑ x, log (1 + b * v x ^ 2)) * ↑k ≤ b * 2 * pr_alpha * ρ ^ 2 * ↑k + 41.5 + ↑k * 1e-2 -/ linarith

end Probe
end

section -- Gap.Test
/-! A check bounds a norm. -/
namespace Gap
open Finset Matrix Numerics Spin Probe
fast_order
set_option backward.isDefEq.respectTransparency false
set_option maxHeartbeats 200000
noncomputable section

theorem Good.small_ball {n ι} [Fintype ι] [DecidableEq ι] (g : Good n) {idx : ι → ℕ} (inj : idx.Injective) (hc : Fintype.card ι ≤ 10 ^ 8)
    (o : ι) {U : ι → ℝ} (hU : len U = 1) :
    ¬Likely fun d => ∀ p < gp_probes, |U ⬝ᵥ fun i => pr_gauss (Chance.part d p) (idx i) - pr_mid| ≤ gp_rho := fun pass => by
  --> ⊢ False
  obtain ⟨hk, hb, h1, h2⟩ := g.norm.1
  --> hk : 0 < gp_probes;  hb : 0 < gp_odds;  h1 : pr_alpha * (1 + gp_odds) ≤ 0.39
  --> h2 : 1 + 41.5 / ↑gp_probes + 1e-2 < Real.log (1 + gp_odds)
  obtain ⟨b, e⟩ := Orthonormal.exists_orthonormalBasis_extension_of_card_eq (𝕜 := ℝ) (v := fun _ => WithLp.toLp 2 U) (s := {o})
    (by simp) (by simp [← len_norm, hU])
  --> b : OrthonormalBasis ι ℝ (WithLp 2 (ι → ℝ));  e : ∀ i ∈ {o}, b i = WithLp.toLp 2 U
  have ha : 0 < pr_alpha := by unfold pr_alpha pr_mid; positivity
  have hρ : 0 < gp_rho := by unfold gp_rho; /-> ⊢ 0 < √(1 / (2 * pr_alpha * gp_odds)) -/ positivity
  have := logdet_le g.sampler inj hc (O := of (b · ·)) (v := Pi.single o 1) (ρ := gp_rho)
    (r := fun d => |U ⬝ᵥ fun i => pr_gauss d (idx i) - pr_mid| / gp_rho)
    ((EuclideanSpace.basisFun ι ℝ).toMatrix_orthonormalBasis_self_mul_conjTranspose b) hk
    (pass.mono fun d h => (sum_le_sum fun p hp => pow_le_one₀ (by positivity) ((div_le_one hρ).2 (h p (mem_range.1 hp)))).trans (by simp))
    (by simp [Pi.single_apply]; grind) hb h1 fun d => by simp [len, Pi.single_apply, mulVec, e, Real.sqrt_sq_eq_abs, hρ.ne']
  --> this : ∑ i, Real.log (1 + gp_odds * Pi.single o 1 i ^ 2) ≤ 2 * pr_alpha * gp_odds * gp_rho ^ 2 + 41.5 / ↑gp_probes + 1e-2
  rw [Fintype.sum_eq_single o (by simp +contextual), gp_rho, Real.sq_sqrt (by positivity), mul_one_div_cancel (by positivity)] at this
  --> this : Real.log (1 + gp_odds * Pi.single o 1 o ^ 2) ≤ 1 + 41.5 / ↑gp_probes + 1e-2
  exact h2.not_ge (by simpa using this)

theorem sum_blocks (f : ℕ → ℕ) (m k) : ∑ i ∈ range (m * k), f i = ∑ i ∈ range m, ∑ j ∈ range k, f (k * i + j) := by
  induction m <;> simp [add_mul, sum_range_add, mul_comm k, *]

theorem sum_pairs {f g : ℕ → ℕ} (R) (hf : ∀ i, f i < 4294967296) (hg : ∀ i, g i < 4294967296) : ∑ k ∈ range ((R + 7) / 8 * 4),
    gp_two ((if 2 * k < R then f (2 * k) else 0) + 4294967296 * if 2 * k + 1 < R then f (2 * k + 1) else 0)
      (g (2 * k) + 4294967296 * g (2 * k + 1)) = ∑ i ∈ range R, f i * g i := by
  have two (a x y) {b} (hb : b < 4294967296) (ha : a < 4294967296) : gp_two (a + 4294967296 * x) (b + 4294967296 * y) = a * b + x * y := by
    simp [gp_two, Nat.add_mul_div_left, Nat.mod_eq_of_lt, Nat.div_eq_of_lt, ha, hb]
  have lt (b) : (if b < R then f b else 0) < 4294967296 := by split <;> simp [hf]
  rw [← show {i ∈ range ((R + 7) / 8 * 4 * 2) | i < R} = range R by ext; simp; omega, sum_filter, sum_blocks _ _ 2]
  --> ⊢ … = ∑ i ∈ range ((R + 7) / 8 * 4), ∑ j ∈ range 2, if 2 * i + j < R then f (2 * i + j) * g (2 * i + j) else 0
  simp only [two _ _ _ (hg _) (lt _)]
  --> ⊢ ∑ x ∈ range ((R + 7) / 8 * 4), ((if 2 * x < R then f (2 * x) else 0) * g (2 * x) + (if 2 * x + 1 < R then f (2 * x + 1) else 0) * g (2 * x + 1)) = …
  simp [sum_range_succ]

theorem sum_triangle {m} {A : Fin m → Fin m → ℝ} (h : ∀ a b, A a b = A b a) : ∑ a, ∑ b, A a b =
    ∑ a : Fin m, (2 * ∑ b ∈ range a, A a ⟨min b a, by omega⟩ + A a a) := by
  induction m with
  --> A : Fin 0 → Fin 0 → ℝ;  h : ∀ (a b : Fin 0), A a b = A b a
  | zero => rfl
  | succ m ih =>
    --> ih : ∀ {A : Fin m → Fin m → ℝ}, (∀ (a b : Fin m), A a b = A b a) → ∑ a, ∑ b, A a b = ∑ a, (2 * ∑ b ∈ range ↑a, A a ⟨min b ↑a, ⋯⟩ + A a a)
    --> A : Fin (m + 1) → Fin (m + 1) → ℝ;  h : ∀ (a b : Fin (m + 1)), A a b = A b a
    simp [Fin.sum_univ_castSucc, sum_add_distrib, ih fun _ _ => h .., sum_range (n := m), h _ (.last m), add_assoc]
    --> ⊢ ∑ x, A x.castSucc x.castSucc + (∑ i, A (Fin.last m) i.castSucc + (∑ i, A (Fin.last m) i.castSucc + A (Fin.last m) (Fin.last m))) = 2 * ∑ x, A (Fin.last m) ⟨↑x, ⋯⟩ + (∑ x, A x.castSucc x.castSucc + A (Fin.last m) (Fin.last m))
    simp only [Fin.castSucc, Fin.castAdd, Fin.castLE, Fin.last]
    --> ⊢ ∑ x, A ⟨↑x, ⋯⟩ ⟨↑x, ⋯⟩ + (∑ x, A ⟨m, ⋯⟩ ⟨↑x, ⋯⟩ + (∑ x, A ⟨m, ⋯⟩ ⟨↑x, ⋯⟩ + A ⟨m, ⋯⟩ ⟨m, ⋯⟩)) = 2 * ∑ x, A ⟨m, ⋯⟩ ⟨↑x, ⋯⟩ + (∑ x, A ⟨↑x, ⋯⟩ ⟨↑x, ⋯⟩ + A ⟨m, ⋯⟩ ⟨m, ⋯⟩)
    ring

theorem psd_of_near {E} [Fintype E] [LinearOrder E] {A : E → E → ℝ} (h : ∀ a b, A a b = A b a)
    (k : ∀ a b, b ≤ a → |A a b - if a = b then (Fintype.card E : ℝ) else 0| ≤ 1) : Psd A := psd_of_quad h fun x => by
  --> ⊢ 0 ≤ quad A x
  refine le_trans ?_ (sum_le_sum fun a _ => sum_le_sum fun b _ =>
    show x a * (if a = b then (Fintype.card E : ℝ) else 0) * x b - (x a * x a + x b * x b) / 2 ≤ _ from ?_)
  --> ⊢ 0 ≤ ∑ i, ∑ i_1, ((x i * if i = i_1 then ↑(Fintype.card E) else 0) * x i_1 - (x i * x i + x i_1 * x i_1) / 2)
  · simp [← sum_div, sum_add_distrib, mul_comm _ (_ : ℕ).cast, mul_assoc, ← mul_sum]
  --> a : E;  x✝¹ : a ∈ univ;  b : E;  x✝ : b ∈ univ
  --> ⊢ (x a * if a = b then ↑(Fintype.card E) else 0) * x b - (x a * x a + x b * x b) / 2 ≤ x a * A a b * x b
  have := abs_le.1 ((le_total b a).elim (k a b) (by simpa only [h b, eq_comm] using k b a))
  --> this : (-1 ≤ A a b - if a = b then ↑(Fintype.card E) else 0) ∧ (A a b - if a = b then ↑(Fintype.card E) else 0) ≤ 1
  nlinarith only [this, sq_nonneg (x a + x b), sq_nonneg (x a - x b)]

variable (n c : ℕ) (T : ℕ → ℕ → ℕ → ℕ) (d : Chance.Draw) (p : ℕ)

local notation "pairsOf" n:max => (en_states n + 7) / 8 * 4

def packed (i : ℕ) : ℕ :=
  let A b := if b < en_states n then T (i / pairsOf n % 2) (i / pairsOf n / 2) b else 0
  A (2 * (i % pairsOf n)) + 4294967296 * A (2 * (i % pairsOf n) + 1)

def rowDot (r : ℕ) (y : ℕ → ℕ) : ℕ := ∑ k ∈ range (pairsOf n), gp_two (packed n T (r * pairsOf n + k)) (y k)

def mat (s : ℕ) (a b : St n) : ℝ := T s a b - 67108864

def table (t e : ℕ) := gp_norms.Y d n (en_states n) ((en_states n + 7) / 8) (en_states n + 5) c (packed n T)
  (rowDot n T · fun _ => 1 + 4294967296 * 1) ((t * (en_states n + 5) + e) * 5 + p)

def vec (k : ℕ) (e : St n) : ℝ := table n c T d p (2 * k) e - 67108864

def Valid (k : ℕ) : Prop := ∀ e < en_states n, 0 < table n c T d p (2 * k) e

def coarse (s a b : ℕ) : ℕ :=
  let R := en_states n
  let i := max a b * R + min a b
  let q s a b := gp_quot (sideWord n c s a b 4 + if a = b then 2 * gp_grain n c s * R else 0) 144115188075855872 (gp_grain n c s)
  let T := if i % R ≤ i / R then q 0 (i / R) (i % R) + 4294967296 * q 1 (i / R) (i % R) else 0
  if s = 0 then T % 4294967296 else T / 4294967296

variable {n c T d p} {k : ℕ}
attribute [local irreducible] gp_quot gp_mul gp_round

theorem amp_le : gp_amp * pr_mid ≤ 67108864 := (Nat.div_mul_le_self ..).trans (by simp)

theorem coarse_lt (s a b) : coarse n c s a b < 4294967296 := by
  have this {x y} (hx : x < 4294967296) (hy : y < 4294967296) : (x + 4294967296 * y) / 4294967296 < 4294967296 := by omega
  simp only [coarse]
  split
  --> h✝ : s = 0  ⊢ (long)
  · exact Nat.mod_lt _ (by simp)
  --> h✝ : ¬s = 0  ⊢ (long)
  split
  --> h✝ : (max a b * en_states n + min a b) % en_states n ≤ (max a b * en_states n + min a b) / en_states n
  --> ⊢ (long)
  exacts [this (quot_lt ..) (quot_lt ..), by simp]

theorem coarse_eq {s} (hs : s < 2) {a b : St n} (h : b.1 ≤ a) : coarse n c s a b =
    gp_quot (sideWord n c s a b 4 + if a.1 = b then 2 * gp_grain n c s * en_states n else 0) 144115188075855872 (gp_grain n c s) := by
  simp only [coarse, h, sup_of_le_left, inf_of_le_right, div_mod_flat b.2, if_true, add_comm (gp_quot ..), mul_comm 4294967296, div_mod_flat (quot_lt ..)]
  --> ⊢ (if s = 0 then gp_quot (sideWord n c 0 (↑a) (↑b) 4 + if ↑a = ↑b then 2 * gp_grain n c 0 * en_states n else 0) 144115188075855872 (gp_grain n c 0) else gp_quot (sideWord n c 1 (↑a) (↑b) 4 + if ↑a = ↑b then 2 * gp_grain n c 1 * en_states n else 0) 144115188075855872 (gp_grain n c 1)) = …
  interval_cases s <;> simp

variable (hp : p < 5)

include hp in
theorem table_eq (t) {e} (he : e < en_states n + 5) : table n c T d p t e =
    let (R, y, r, q) := (en_states n, table n c T d p (t - 1), if t % 4 = 0 then gp_pull n c (t / 4 - 1) else 0, 2 * e + t / 2 % 2)
    if t % 2 = 1 then if e = 0 then ∑ k ∈ range R, y k else y (min (2 * (e - 1)) R) + 4294967296 * y (min (2 * (e - 1) + 1) R)
    else if R ≤ e then 0 else if t < 4 then 67108864 - gp_amp * pr_mid + gp_amp * pr_gauss (Chance.part d p) q
    else gp_quot (67108864 * (67108864 * R + r) + rowDot n T q fun k => y (k + 1))
      (67108864 * (rowDot n T q (fun _ => 1 + 4294967296 * 1) + y 0) + r * table n c T d p (t - 4) e) (2 ^ gp_shift n c ((t - 2) / 4) (t / 2 % 2)) := by
  have lt {s k} (h : s < t) (hk : k < en_states n + 5) : (s * (en_states n + 5) + k) * 5 + p < (t * (en_states n + 5) + e) * 5 + p := by
    nlinarith only [h, hk]
  rw [table, gp_norms.Y]
  simp only [div_mod_flat hp, div_mod_flat he, table]
  generalize gp_norms.Y _ _ _ _ _ _ _ _ = Y
  --> Y : ℕ → ℕ  ⊢ (long)
  refine if_ctx_congr .rfl (fun h => ?_) fun _ => if_congr .rfl rfl (if_ctx_congr .rfl (fun _ => rfl) fun h => ?_)
  --> h : t % 2 = 1  ⊢ (long)
  all_goals have lt' {k} := @lt (t - 1) k (by omega)
  --> lt' : ∀ {k : ℕ}, k < en_states n + 5 → ((t - 1) * (en_states n + 5) + k) * 5 + p < (t * (en_states n + 5) + e) * 5 + p
  --> ⊢ (long)
  · simp (disch := omega) only [sum_range, if_pos (lt' _)]
  --> x✝ : ¬t % 2 = 1;  h : ¬t < 4
  --> lt' : ∀ {k : ℕ}, k < en_states n + 5 → ((t - 1) * (en_states n + 5) + k) * 5 + p < (t * (en_states n + 5) + e) * 5 + p
  --> ⊢ (long)
  rw [if_pos (lt' (by omega)), if_pos (lt (by omega) he), rowDot.eq_1 _ _ _ fun _ => Y _, sum_blocks]
  congr! 3 with k hk
  --> k : ℕ;  hk : k ∈ range ((en_states n + 7) / 8)  ⊢ (long)
  have this {j i} (hi : i < 4 * k + 5) (h : j = ((t - 1) * (en_states n + 5) + i) * 5 + p) {P x z u v} :
      @ite _ (True ∧ True ∧ True) u (@ite _ ((t * (en_states n + 5) + e) * 5 + p ≤ j ∧ P) v x (Y j)) z =
        Y (((t - 1) * (en_states n + 5) + i) * 5 + p) := by
    rw [if_pos (by simp), if_neg fun l => (lt' (by have := mem_range.1 hk; omega)).not_ge (h ▸ l.1), h]
  --> this : ∀ {j i : ℕ}, i < 4 * k + 5 → j = ((t - 1) * (en_states n + 5) + i) * 5 + p → ∀ {P : Prop} {x z : ℕ} {u : Decidable (True ∧ True ∧ True)} {v : Decidable ((t * (en_states n + 5) + e) * 5 + p ≤ j ∧ P)}, (if True ∧ True ∧ True then if (t * (en_states n + 5) + e) * 5 + p ≤ j ∧ P then x else Y j else z) = Y (((t - 1) * (en_states n + 5) + i) * 5 + p)
  --> ⊢ (long)
  simp only [sum_range_succ, sum_range_zero, zero_add]
  iterate 3 refine congrArg₂ _ ?_ ?_
  all_goals refine congrArg₂ gp_two ((if_pos (by simp)).trans (congrArg _ (by omega))) ?_
  all_goals refine this ?_ ?_ <;> omega

include hp in
theorem vec_start (h : k < 2) : vec n c T d p k = (gp_amp : ℝ) • fun e : St n => (pr_gauss (Chance.part d p) (2 * e + k) - pr_mid : ℝ) := by
  ext e
  --> e : St n
  --> ⊢ vec n c T d p k e = (↑gp_amp • fun e => ↑(pr_gauss (Chance.part d p) (2 * ↑e + k)) - ↑pr_mid) e
  rw [vec, table_eq hp _ (by omega)]
  simp [show 2 * k < 4 by omega, e.2.not_ge, amp_le, Nat.mod_eq_of_lt h]
  --> ⊢ 67108864 - ↑gp_amp * ↑pr_mid + ↑gp_amp * … - 67108864 = ↑gp_amp * (↑(pr_gauss (Chance.part d p) (2 * ↑e + k)) - ↑pr_mid)
  ring

namespace Good
variable (g : Good n) (hT : ∀ s a b, T s a b < 4294967296)
include g

include hp in
theorem table_lt (e) : table n c T d p (2 * k) (min e (en_states n)) < 4294967296 := by
  rw [table_eq hp _ (by omega)]
  simp only [Nat.mul_mod_right, zero_ne_one, if_false]
  split
  --> h✝ : en_states n ≤ min e (en_states n)  ⊢ 0 < 4294967296
  · simp
  --> h✝ : ¬en_states n ≤ min e (en_states n)  ⊢ (long)
  split
  --> h✝ : 2 * k < 4
  --> ⊢ 67108864 - gp_amp * pr_mid + gp_amp * pr_gauss (Chance.part d p) (2 * min e (en_states n) + 2 * k / 2 % 2) < 4294967296
  · grw [(mem_range.1 ((below_gauss g.sampler _).mem _)).le, mul_left_comm]
    --> ⊢ 67108864 - gp_amp * pr_mid + 2 * (gp_amp * pr_mid) < 4294967296
    have := amp_le
    --> this : gp_amp * pr_mid ≤ 67108864
    omega
  --> h✝ : ¬2 * k < 4  ⊢ (long)
  exact quot_lt ..

include hp hT in
theorem vec_step (h : Valid n c T d p (k + 2)) (u : St n → ℝ) :
    |u ⬝ᵥ (vec n c T d p (k + 2) - (2 * 2 ^ gp_shift n c ((k + 1) / 2) (k % 2) : ℝ)⁻¹ • (of (mat n T (k % 2)) *ᵥ vec n c T d p (k + 1) -
      (if k % 2 = 0 then gp_pull n c (k / 2) else 0 : ℝ) • vec n c T d p k))| ≤ len u * (√(en_states n) / 2) := by
  have key (x : St n → ℝ) (h : ∀ e, |x e| ≤ 1 / 2) : |u ⬝ᵥ x| ≤ len u * (√(en_states n) / 2) := by
    refine abs_le_of_sq_le_sq ?_ (by unfold len; /-> ⊢ 0 ≤ √(∑ i, u i ^ 2) * (√↑(en_states n) / 2) -/ positivity)
    --> ⊢ (u ⬝ᵥ x) ^ 2 ≤ (len u * (√↑(en_states n) / 2)) ^ 2
    grw [dotProduct, sum_mul_sq_le_sq_mul_sq, sum_le_sum fun e _ => sq_le_sq.2 ((h e).trans (le_abs_self _))]
    --> ⊢ (∑ i, u i ^ 2) * ∑ i, (1 / 2) ^ 2 ≤ (len u * (√↑(en_states n) / 2)) ^ 2
    simp [mul_pow, len_sq, div_eq_mul_inv]
  refine key _ fun e => ?_
  --> e : St n  ⊢ |… e| ≤ 1 / 2
  have odd {e} := @table_eq n c T d p hp (2 * (k + 1) + 1) e
  have even := @table_eq n c T d p hp (2 * (k + 2)) e (by omega)
  have dot {y z : ℕ → ℕ} (hz : ∀ i, z i < 4294967296) (h : ∀ k < pairsOf n, y k = z (2 * k) + 4294967296 * z (2 * k + 1)) (r) : rowDot n T r y = _ :=
    .trans (sum_congr rfl fun k hk => by simp only [packed, div_mod_flat (mem_range.1 hk), h k (mem_range.1 hk)]) (sum_pairs _ (hT (r % 2) (r / 2)) hz)
  --> dot : ∀ {y z : ℕ → ℕ}, (∀ (i : ℕ), z i < 4294967296) → (∀ k < (en_states n + 7) / 8 * 4, y k = z (2 * k) + 4294967296 * z (2 * k + 1)) → ∀ (r : ℕ), rowDot n T r y = ∑ i ∈ range (en_states n), T (r % 2) (r / 2) i * z i
  have : 2 * (k + 2) - 1 = 2 * (k + 1) + 1 ∧ 2 * (k + 2) - 4 = 2 * k ∧ (2 * (k + 2) - 2) / 4 = (k + 1) / 2 ∧ 2 * (k + 2) / 2 % 2 = k % 2 ∧
    2 * (k + 2) / 4 - 1 = k / 2 ∧ (2 * (k + 2) % 4 = 0 ↔ k % 2 = 0) ∧ ¬2 * (k + 2) < 4 ∧ 2 * (k + 2) % 2 ≠ 1 ∧ (2 * (k + 1) + 1) % 2 = 1 ∧
    (2 * e + k % 2) % 2 = k % 2 ∧ (2 * e + k % 2) / 2 = e := by clear * -; omega
  simp only [this, e.2.not_ge, if_true, if_false] at odd even
  --> odd : ∀ {e : ℕ}, e < en_states n + 5 → table n c T d p (2 * (k + 1) + 1) e = if e = 0 then ∑ k_1 ∈ range (en_states n), table n c T d p (2 * (k + 1) + 1 - 1) k_1 else table n c T d p (2 * (k + 1) + 1 - 1) (min (2 * (e - 1)) (en_states n)) + 4294967296 * table n c T d p (2 * (k + 1) + 1 - 1) (min (2 * (e - 1) + 1) (en_states n))
  rw [dot (g.table_lt hp) fun i hi => (odd (e := i + 1) (by clear * - hi; omega)).trans (if_neg i.succ_ne_zero),
    dot (z := fun _ => 1) (by simp) fun _ _ => rfl, odd (by simp)] at even
  simp only [this, if_true] at even
  convert quot_near ((h e e.2).trans_eq even) using 2
  rw [← even]
  simp [vec, mat, mulVec, dotProduct, sub_mul, mul_sub, ← mul_sum, ← sum_mul]
  simp [sum_range]
  split <;> simp [vec, table] <;> ring

include hp hT in
theorem signal_le {u : St n → ℝ} {μ : ℝ} (e : u ᵥ* (of (mat n T 0) * of (mat n T 1)) = μ • u) (hμ : gp_limit n c ≤ μ)
    (h1 : len (u ᵥ* of (mat n T 0)) ≤ 1) (h2 : len u ≤ (gp_pull n c 0 : ℝ)⁻¹)
    (hρ : gp_amp * gp_rho ≤ |u ᵥ* of (mat n T 0) ⬝ᵥ vec n c T d p 1 - gp_pull n c 0 * u ⬝ᵥ vec n c T d p 0|) (t)
    (h : ∀ k < 2 * t + 3, Valid n c T d p k) : gp_signal n c t ≤ |u ⬝ᵥ vec n c T d p (2 * t + 2)| := by
  have tri {x y q s ε : ℝ} (h : |x - q⁻¹ * y| ≤ ε) (hq : 0 < q) (k : s ≤ |y|) : s / q - ε ≤ |x| := by
    grw [k, ← h, abs_sub_comm, ← abs_sub_abs_le_abs_sub, inv_mul_eq_div, abs_div, abs_of_pos hq, sub_sub_cancel]
  induction t using Nat.strong_induction_on with | _ t ih => ?_
  --> ih : ∀ m < t, (∀ k < 2 * m + 3, Valid n c T d p k) → gp_signal n c m ≤ |u ⬝ᵥ vec n c T d p (2 * m + 2)|
  have A := g.vec_step hp hT (h (2 * t + 2) (by omega)) u
  --> A : |u ⬝ᵥ (vec n c T d p (2 * t + 2) - (2 * 2 ^ gp_shift n c ((2 * t + 1) / 2) (2 * t % 2))⁻¹ • (of (mat n T (2 * t % 2)) *ᵥ vec n c T d p (2 * t + 1) - (if 2 * t % 2 = 0 then ↑(gp_pull n c (2 * t / 2)) else 0) • vec n c T d p (2 * t)))| ≤ len u * (√↑(en_states n) / 2)
  grw [h2, inv_mul_eq_div, dotProduct_sub, dotProduct_smul, show (2 * t + 1) / 2 = t by omega, Nat.mul_mod_right] at A
  --> A : |u ⬝ᵥ vec n c T d p (2 * t + 2) - (2 * 2 ^ gp_shift n c t 0)⁻¹ • (u ⬝ᵥ (of (mat n T 0) *ᵥ vec n c T d p (2 * t + 1) - (if 0 = 0 then ↑(gp_pull n c (2 * t / 2)) else 0) • vec n c T d p (2 * t)))| ≤ √↑(en_states n) / 2 / ↑(gp_pull n c 0)
  rw [gp_signal]
  --> ⊢ (if t = 0 then ↑gp_amp * gp_rho else max (gp_limit n c / ↑(2 * 2 ^ gp_shift n c t 1) - ↑(gp_pull n c t)) 0 * gp_signal n c (t - 1) - √↑(en_states n) / 2) / ↑(2 * 2 ^ gp_shift n c t 0) - √↑(en_states n) / 2 / ↑(gp_pull n c 0) ≤ |u ⬝ᵥ vec n c T d p (2 * t + 2)|
  push_cast
  --> ⊢ (if t = 0 then ↑gp_amp * gp_rho else max (gp_limit n c / (2 * 2 ^ gp_shift n c t 1) - ↑(gp_pull n c t)) 0 * gp_signal n c (t - 1) - √↑(en_states n) / 2) / (2 * 2 ^ gp_shift n c t 0) - … ≤ |u ⬝ᵥ vec n c T d p (2 * t + 2)|
  refine tri A (by positivity) ?_
  --> ⊢ … ≤ |u ⬝ᵥ (of (mat n T 0) *ᵥ vec n c T d p (2 * t + 1) - (if 0 = 0 then ↑(gp_pull n c (2 * t / 2)) else 0) • vec n c T d p (2 * t))|
  obtain _ | t := t
  --> ih : ∀ m < 0, (∀ k < 2 * m + 3, Valid n c T d p k) → gp_signal n c m ≤ |u ⬝ᵥ vec n c T d p (2 * m + 2)|
  --> h : ∀ k < 2 * 0 + 3, Valid n c T d p k
  --> A : |u ⬝ᵥ vec n c T d p (2 * 0 + 2) - (2 * 2 ^ gp_shift n c 0 0)⁻¹ • (u ⬝ᵥ (of (mat n T 0) *ᵥ vec n c T d p (2 * 0 + 1) - (if 0 = 0 then ↑(gp_pull n c (2 * 0 / 2)) else 0) • vec n c T d p (2 * 0)))| ≤ …
  --> ⊢ (if 0 = 0 then ↑gp_amp * gp_rho else max (gp_limit n c / (2 * 2 ^ gp_shift n c 0 1) - ↑(gp_pull n c 0)) 0 * gp_signal n c (0 - 1) - √↑(en_states n) / 2) ≤ |u ⬝ᵥ (of (mat n T 0) *ᵥ vec n c T d p (2 * 0 + 1) - (if 0 = 0 then ↑(gp_pull n c (2 * 0 / 2)) else 0) • vec n c T d p (2 * 0))|
  · simpa [dotProduct_mulVec] using hρ
  --> ih : ∀ m < t + 1, (∀ k < 2 * m + 3, Valid n c T d p k) → gp_signal n c m ≤ |u ⬝ᵥ vec n c T d p (2 * m + 2)|
  --> h : ∀ k < 2 * (t + 1) + 3, Valid n c T d p k
  --> A : |u ⬝ᵥ vec n c T d p (2 * (t + 1) + 2) - (2 * 2 ^ gp_shift n c (t + 1) 0)⁻¹ • (u ⬝ᵥ (of (mat n T 0) *ᵥ vec n c T d p (2 * (t + 1) + 1) - (if 0 = 0 then ↑(gp_pull n c (2 * (t + 1) / 2)) else 0) • vec n c T d p (2 * (t + 1))))| ≤ …
  --> ⊢ (if t + 1 = 0 then ↑gp_amp * gp_rho else max (gp_limit n c / (2 * 2 ^ gp_shift n c (t + 1) 1) - ↑(gp_pull n c (t + 1))) 0 * gp_signal n c (t + 1 - 1) - √↑(en_states n) / 2) ≤ |u ⬝ᵥ (of (mat n T 0) *ᵥ vec n c T d p (2 * (t + 1) + 1) - (if 0 = 0 then ↑(gp_pull n c (2 * (t + 1) / 2)) else 0) • vec n c T d p (2 * (t + 1)))|
  specialize ih t (by omega) fun k _ => h k (by omega)
  --> ih : gp_signal n c t ≤ |u ⬝ᵥ vec n c T d p (2 * t + 2)|
  have B := g.vec_step hp hT (h (2 * t + 1 + 2) (by omega)) (u ᵥ* of (mat n T 0))
  --> B : |u ᵥ* of (mat n T 0) ⬝ᵥ (vec n c T d p (2 * t + 1 + 2) - (2 * 2 ^ gp_shift n c ((2 * t + 1 + 1) / 2) ((2 * t + 1) % 2))⁻¹ • (of (mat n T ((2 * t + 1) % 2)) *ᵥ vec n c T d p (2 * t + 1 + 1) - (if (2 * t + 1) % 2 = 0 then ↑(gp_pull n c ((2 * t + 1) / 2)) else 0) • vec n c T d p (2 * t + 1)))| ≤ len (u ᵥ* of (mat n T 0)) * (√↑(en_states n) / 2)
  grw [h1, show (2 * t + 1 + 1) / 2 = t + 1 by omega] at B
  --> B : |u ᵥ* of (mat n T 0) ⬝ᵥ (vec n c T d p (2 * t + 1 + 2) - (2 * 2 ^ gp_shift n c (t + 1) ((2 * t + 1) % 2))⁻¹ • …)| ≤ 1 * (√↑(en_states n) / 2)
  grw [if_neg t.succ_ne_zero, t.add_sub_cancel, ih, hμ, max_le (le_abs_self (_ : ℝ)) (abs_nonneg _), ← abs_mul, sub_le_comm,
    abs_sub_abs_le_abs_sub, ← B.trans_eq (one_mul _), abs_sub_comm]
  --> ⊢ |… - (μ / (2 * 2 ^ gp_shift n c (t + 1) 1) - ↑(gp_pull n c (t + 1))) * u ⬝ᵥ vec n c T d p (2 * t + 2)| ≤ |u ᵥ* of (mat n T 0) ⬝ᵥ (vec n c T d p (2 * t + 1 + 2) - (2 * 2 ^ gp_shift n c (t + 1) ((2 * t + 1) % 2))⁻¹ • (of (mat n T ((2 * t + 1) % 2)) *ᵥ vec n c T d p (2 * t + 1 + 1) - (if (2 * t + 1) % 2 = 0 then ↑(gp_pull n c ((2 * t + 1) / 2)) else 0) • vec n c T d p (2 * t + 1)))|
  refine (congrArg abs ?_).le
  simp [dotProduct_mulVec, e, mul_add]
  --> ⊢ u ᵥ* of (mat n T 0) ⬝ᵥ vec n c T d p (2 * t + 2 + 1) - ↑(gp_pull n c (t + 1)) * u ⬝ᵥ vec n c T d p (2 * t + 2) - … = u ᵥ* of (mat n T 0) ⬝ᵥ vec n c T d p (2 * t + 1 + 2) - (2 ^ gp_shift n c (t + 1) 1)⁻¹ * 2⁻¹ * (μ * u ⬝ᵥ vec n c T d p (2 * t + 1 + 1))
  ring

variable (hc : c < gp_checks n)
include hc

include hT in
theorem top (pass : Likely fun d => ∀ p < gp_probes, (∀ k < 2 * gp_steps n c + 3, Valid n c T d p k) ∧
    len (vec n c T d p (2 * gp_steps n c + 2)) < gp_pull n c 0 * gp_signal n c (gp_steps n c)) :
    Top (of (mat n T 0) * of (mat n T 1)) (gp_limit n c) := fun u μ hu e => le_of_not_ge fun hμ => by
  --> ⊢ False
  obtain ⟨-, -, -, -, h0, hR, -⟩ := flag (g.norm.2.1 n g.lt c hc)
  --> h0 : 0 < gp_pull n c 0;  hR : en_states n ≤ 10000
  obtain ⟨u, e, h⟩ : ∃ u, u ᵥ* (of (mat n T 0) * of (mat n T 1)) = μ • u ∧ len (u ᵥ* of (mat n T 0)) ^ 2 + (gp_pull n c 0 * len u) ^ 2 = 1 := by
    refine ⟨(√(len (u ᵥ* of (mat n T 0)) ^ 2 + gp_pull n c 0 ^ 2 * u ⬝ᵥ u))⁻¹ • u, by rw [smul_vecMul, e, smul_comm], ?_⟩
    --> ⊢ len (((√(len (u ᵥ* of (mat n T 0)) ^ 2 + ↑(gp_pull n c 0) ^ 2 * u ⬝ᵥ u))⁻¹ • u) ᵥ* of (mat n T 0)) ^ 2 + (↑(gp_pull n c 0) * len ((√(len (u ᵥ* of (mat n T 0)) ^ 2 + ↑(gp_pull n c 0) ^ 2 * u ⬝ᵥ u))⁻¹ • u)) ^ 2 = 1
    simp (disch := positivity) only [smul_vecMul, len_smul, mul_pow, sq_abs, inv_pow, Real.sq_sqrt, ← dot_self u]
    --> ⊢ …⁻¹ * len (u ᵥ* of (mat n T 0)) ^ 2 + ↑(gp_pull n c 0) ^ 2 * (…⁻¹ * u ⬝ᵥ u) = 1
    field_simp
  refine g.small_ball (idx := Sum.elim (2 * ·.1 + 1) (2 * ·.1)) (U := Sum.elim (u ᵥ* of (mat n T 0)) (-(gp_pull n c 0 : ℝ) • u))
    (by rintro (_ | _) (_ | _) <;> simp <;> grind) (by simp; omega) (.inl g.vac.choose) (by simpa [len, mul_pow, mul_sum, sum_nonneg, sq_nonneg] using h)
    (pass.mono fun d H p hp => le_of_not_ge fun hρ => (H p hp).2.not_ge ?_)
  --> d : Chance.Draw
  --> H : ∀ p < gp_probes, (∀ k < 2 * gp_steps n c + 3, Valid n c T d p k) ∧ len (vec n c T d p (2 * gp_steps n c + 2)) < ↑(gp_pull n c 0) * gp_signal n c (gp_steps n c)
  --> p : ℕ;  hp : p < gp_probes
  --> hρ : gp_rho ≤ |(u ᵥ* of (mat n T 0) ⊕ᵥ -↑(gp_pull n c 0) • u) ⬝ᵥ fun i => ↑(pr_gauss (Chance.part d p) (((fun x => 2 * ↑x + 1) ⊕ᵥ fun x => 2 * ↑x) i)) - ↑pr_mid|
  --> ⊢ ↑(gp_pull n c 0) * gp_signal n c (gp_steps n c) ≤ len (vec n c T d p (2 * gp_steps n c + 2))
  have h2 : len u ≤ (gp_pull n c 0 : ℝ)⁻¹ := by field_simp; /-> ⊢ len u * ↑(gp_pull n c 0) ≤ 1 -/ nlinarith only [h]
  grw [g.signal_le hp hT e hμ (by nlinarith only [h]) h2 ?_ _ (H p hp).1, abs_le.2 ⟨neg_le.1 (by simpa [len] using dot_le (-u) _), dot_le u _⟩]
  --> ⊢ ↑(gp_pull n c 0) * (len u * …) ≤ len (vec n c T d p (2 * gp_steps n c + 2))
  · exact (mul_assoc ..).symm.trans_le (mul_le_of_le_one_left (len_nonneg _) (by grw [h2, mul_inv_le_one]))
  --> ⊢ ↑gp_amp * gp_rho ≤ |u ᵥ* of (mat n T 0) ⬝ᵥ vec n c T d p 1 - ↑(gp_pull n c 0) * u ⬝ᵥ vec n c T d p 0|
  grw [hρ, ← Nat.abs_cast, ← abs_mul]
  --> ⊢ |↑gp_amp * (u ᵥ* of (mat n T 0) ⊕ᵥ -↑(gp_pull n c 0) • u) ⬝ᵥ fun i => ↑(pr_gauss (Chance.part d p) (((fun x => 2 * ↑x + 1) ⊕ᵥ fun x => 2 * ↑x) i)) - ↑pr_mid| ≤ …
  refine (congrArg abs ?_).le
  --> ⊢ (↑gp_amp * …) = …
  simp [vec_start hp, dotProduct, mul_add, mul_sum, sub_eq_add_neg (∑ _, _), mul_assoc, mul_left_comm (gp_amp : ℝ)]

theorem le_coarse {s} (hs : s < 2) (h : ∀ a b : St n, b ≤ a → 0 < coarse n c s a b) :
    Le (fun a b : St n => gp_gain n c s * (gp_W n c s a * gp_W n c s b * side (gp_side n c) (mixture n c) s a b))
      (mat n (coarse n c) s) := by
  refine psd_of_near (fun a b => by simp only [mat]; rw [coarse, max_comm, min_comm, ← coarse, mul_comm (gp_W ..), (g.psd_side hc s).symm a]) fun a b hab => ?_
  --> a b : St n;  hab : b ≤ a
  --> ⊢ |mat n (coarse n c) s a b - … a b - if a = b then ↑(Fintype.card (St n)) else 0| ≤ 1
  have h1 := ((flag (g.norm.2.1 n g.lt c hc)).2.2.1 s hs).1
  --> h1 : 4157 ≤ gp_grain n c s
  have h2 := abs_le.1 (g.near_side hc hs hab).2
  --> h2 : -4157 ≤ ↑(sideWord n c s (↑a) (↑b) 4) - 2 ^ 57 * (gp_W n c s ↑a * gp_W n c s ↑b * side (gp_side n c) (mixture n c) s a b + 1) ∧ ↑(sideWord n c s (↑a) (↑b) 4) - 2 ^ 57 * (gp_W n c s ↑a * gp_W n c s ↑b * side (gp_side n c) (mixture n c) s a b + 1) ≤ 4157
  specialize h a b hab
  --> h : 0 < coarse n c s ↑a ↑b
  simp only [mat, coarse_eq hs hab, gp_gain, Fintype.card_fin] at h ⊢
  --> h : 0 < gp_quot (sideWord n c s (↑a) (↑b) 4 + if ↑a = ↑b then 2 * gp_grain n c s * en_states n else 0) 144115188075855872 (gp_grain n c s)
  --> ⊢ |↑(gp_quot (sideWord n c s (↑a) (↑b) 4 + if ↑a = ↑b then 2 * gp_grain n c s * en_states n else 0) 144115188075855872 (gp_grain n c s)) - 67108864 - 72057594037927936 / ↑(gp_grain n c s) * … - if a = b then ↑(en_states n) else 0| ≤ 1
  rw [sub_sub]
  --> ⊢ |… - (… + if a = b then ↑(en_states n) else 0)| ≤ 1
  refine (abs_sub_le ..).trans ((add_le_add (quot_near h) (abs_le.2 ?_)).trans_eq (add_halves 1))
  --> ⊢ -(1 / 2) ≤ (↑… - ↑144115188075855872) / (2 * ↑(gp_grain n c s)) - … ∧ (↑(sideWord n c s (↑a) (↑b) 4 + if ↑a = ↑b then 2 * gp_grain n c s * en_states n else 0) - ↑144115188075855872) / (2 * ↑(gp_grain n c s)) - (72057594037927936 / ↑(gp_grain n c s) * (gp_W n c s ↑a * gp_W n c s ↑b * side (gp_side n c) (mixture n c) s a b) + if a = b then ↑(en_states n) else 0) ≤ 1 / 2
  rify at h1
  --> h1 : 4157 ≤ ↑(gp_grain n c s)
  simp only [Fin.val_inj]
  --> ⊢ -(1 / 2) ≤ (↑(sideWord n c s (↑a) (↑b) 4 + if a = b then 2 * gp_grain n c s * en_states n else 0) - ↑144115188075855872) / (2 * ↑(gp_grain n c s)) - … ∧ (↑(sideWord n c s (↑a) (↑b) 4 + if a = b then 2 * gp_grain n c s * en_states n else 0) - ↑144115188075855872) / (2 * ↑(gp_grain n c s)) - … ≤ 1 / 2
  split <;> push_cast <;> constructor <;> field_simp <;> linarith only [h1, h2]

theorem check_nrm {P : ℕ → St n → St n → ℝ} (hP : ∀ s, dot (P s) (P s) = side (gp_side n c) (mixture n c) s) :
    Nrm (glue (gp_D n c ·.1) (P 0) (P 1)) √(gp_nsq n c) := by
  obtain ⟨h0, -, hW, hz, -, -, hb⟩ := flag (g.norm.2.1 n g.lt c hc)
  --> h0 : 0 < gp_nsq n c;  hW : ∀ s < 2, 4157 ≤ gp_grain n c s ∧ ∀ e < en_states n, |gp_W n c s e| ≤ 1
  --> hz : 0 < gp_zoom n c;  hb : ∀ e < en_states n, 0 < gp_balance n e
  let Q (γ : ℕ → ℝ) s e i := √(γ s) * (gp_W n c s e.1 * P s e i)
  have hQ {γ s} (h : 0 < γ s) : dot (Q γ s) (Q γ s) = fun a b => γ s * (gp_W n c s a.1 * gp_W n c s b.1 * side (gp_side n c) (mixture n c) s a b) := by
    simp only [← hP, funext_iff, dot, Q, mul_sum]
    --> ⊢ ∀ (x x_1 : St n), ∑ x_2, √(γ s) * (gp_W n c s ↑x * P s x x_2) * (√(γ s) * (gp_W n c s ↑x_1 * P s x_1 x_2)) = ∑ i, γ s * (gp_W n c s ↑x * gp_W n c s ↑x_1 * (P s x i * P s x_1 i))
    exact fun _ _ => sum_congr rfl fun _ _ => by grind only [Real.sq_sqrt h.le]
  suffices ∃ γ, 0 < γ 0 ∧ 0 < γ 1 ∧ Nrm (glue 1 (Q γ 0) (Q γ 1)) √(γ 0 * γ 1 * (gp_zoom n c ^ 2 * gp_nsq n c)) by
    --> this : ∃ γ, 0 < γ 0 ∧ 0 < γ 1 ∧ Nrm (glue 1 (Q γ 0) (Q γ 1)) √(γ 0 * γ 1 * (gp_zoom n c ^ 2 * gp_nsq n c))
    obtain ⟨γ, h1, h2, h⟩ := this
    --> γ : ℕ → ℝ;  h1 : 0 < γ 0;  h2 : 0 < γ 1
    --> h : Nrm (glue 1 (Q γ 0) (Q γ 1)) √(γ 0 * γ 1 * (gp_zoom n c ^ 2 * gp_nsq n c))
    refine (h.smul (by positivity) (by positivity) (sq (√(γ 0) * √(γ 1) * gp_zoom n c)⁻¹).le).mono (fun i k => ?_) (fun _ => ?_) fun _ => ?_
    --> i k : St n
    --> ⊢ glue (fun x => gp_D n c ↑x) (P 0) (P 1) i k = (√(γ 0) * √(γ 1) * gp_zoom n c)⁻¹ * glue 1 (Q γ 0) (Q γ 1) i k
    · simp only [glue, mul_sum]
      --> ⊢ ∑ x, P 0 x i * (gp_D n c ↑x * P 1 x k) = ∑ i_1, (√(γ 0) * √(γ 1) * gp_zoom n c)⁻¹ * (Q γ 0 i_1 i * (1 i_1 * Q γ 1 i_1 k))
      refine sum_congr rfl fun e _ => ?_
      --> e : St n;  x✝ : e ∈ univ
      --> ⊢ P 0 e i * (gp_D n c ↑e * P 1 e k) = (√(γ 0) * √(γ 1) * gp_zoom n c)⁻¹ * (Q γ 0 e i * (1 e * Q γ 1 e k))
      have := hb e e.2
      --> this : 0 < gp_balance n ↑e
      simp [Q, gp_W, field]
    --> x✝ : St n
    --> ⊢ (√(γ 0) * √(γ 1) * gp_zoom n c)⁻¹ * √(γ 0 * γ 1 * (gp_zoom n c ^ 2 * gp_nsq n c)) ≤ √(gp_nsq n c)
    all_goals simp (disch := positivity) only [Real.sqrt_mul, Real.sqrt_sq, inv_mul_cancel_left₀, ← mul_assoc _ (gp_zoom ..), le_rfl]
  have pass := Likely.mono g.norm.2.2.1 fun d h => flag (h.1 n g.lt) c hc
  by_cases hs : 0 < gp_steps n c
  --> hs : 0 < gp_steps n c
  · replace pass := pass.mono fun d h => flag ((if_pos hs).symm.trans h)
    have pos (s) (hs : s < 2) : 0 < gp_gain n c s := by have := (hW s hs).1; unfold gp_gain; /-> this : 4157 ≤ gp_grain n c s  ⊢ 0 < 72057594037927936 / ↑(gp_grain n c s) -/ positivity
    obtain ⟨-, H, -⟩ := (pass.mono fun _ h => And.intro h.1 trivial).exists
    have le (s hs) := g.le_coarse hc hs fun a b hab => (H s hs a a.2 b (Nat.lt_succ_of_le hab)).trans_eq (if_pos b.2)
    --> le : ∀ s < 2, Le (fun a b => gp_gain n c s * (gp_W n c s ↑a * gp_W n c s ↑b * side (gp_side n c) (mixture n c) s a b)) (mat n (coarse n c) s)
    choose! R hR using fun s hs => ((le s hs).psd (hQ (pos s hs) ▸ pair_dot ..)).root
    --> R : ℕ → St n → St n → ℝ;  hR : ∀ s < 2, dot (R s) (R s) = mat n (coarse n c) s
    replace le (s hs) : Le (dot (Q (gp_gain n c) s) (Q (gp_gain n c) s)) (dot (R s) (R s)) := hQ (pos s hs) ▸ hR s hs ▸ le s hs
    have := pos 0 two_pos
    --> this : 0 < gp_gain n c 0
    have := pos 1 one_lt_two
    --> this : 0 < gp_gain n c 1
    refine ⟨gp_gain n c, ‹_›, ‹_›, ((nrm_of_top (by positivity) ?_).swap (by simp) (le 0 two_pos)).swap (by simp) (le 1 one_lt_two)⟩
    --> ⊢ Top (of (dot (R 0) (R 0)) * of (dot (R 1) (R 1))) (gp_gain n c 0 * gp_gain n c 1 * (gp_zoom n c ^ 2 * gp_nsq n c))
    rw [hR 0 two_pos, hR 1 one_lt_two]
    --> ⊢ Top (of (mat n (coarse n c) 0) * of (mat n (coarse n c) 1)) …
    exact g.top coarse_lt hc (pass.mono fun d h p hp => (flag (h.2 p hp)).imp id fun h => by rwa [sum_range] at h)
  --> hs : ¬0 < gp_steps n c
  obtain ⟨_, H⟩ := pass.exists
  --> w✝ : Chance.Draw
  refine ⟨1, one_pos, one_pos, nrm_of_trace ?_⟩
  --> ⊢ ∑ a, ∑ b, dot (Q 1 0) (Q 1 0) a b * dot (Q 1 1) (Q 1 1) a b ≤ 1 0 * 1 1 * (gp_zoom n c ^ 2 * gp_nsq n c)
  grw [Pi.one_apply, Pi.one_apply, ← flag ((if_neg hs).symm.trans H)]
  rw [sum_triangle ((pair_dot ..).mul (pair_dot ..)).symm, hQ one_pos, hQ one_pos]
  simp only [Pi.one_apply, one_mul, sum_range (n := en_states n)]
  have sum {k} {f : ℕ → ℝ} {x : ℕ → ℕ} {c} (h : ∀ b ∈ range k, f b ≤ x b / c - 1) : ∑ b ∈ range k, f b ≤ (∑ b ∈ range k, x b : ℕ) / c - k := by
    simpa [sum_div] using sum_le_sum h
  have key {a b : St n} (hab : b ≤ a) : let S s := gp_W n c s a * gp_W n c s b * side (gp_side n c) (mixture n c) s a b
      S 0 * S 1 ≤ (200 + gp_mul (sideWord n c 0 a b 4) (sideWord n c 1 a b 4) / 64 : ℕ) / 2251799813685248 - 1 := by
    have h1 := ((g.near_side hc two_pos hab).mul (η := 9000) (g.near_side hc one_lt_two hab)).2
    --> h1 : |↑(gp_mul (sideWord n c 0 (↑a) (↑b) 4) (sideWord n c 1 (↑a) (↑b) 4)) - 2 ^ 57 * (gp_W n c 0 ↑a * gp_W n c 0 ↑b * side (gp_side n c) (mixture n c) 0 a b * (gp_W n c 1 ↑a * gp_W n c 1 ↑b * side (gp_side n c) (mixture n c) 1 a b) + 1)| ≤ 9000
    have h2 := div_near (gp_mul (sideWord n c 0 a b 4) (sideWord n c 1 a b 4)) 64
    --> h2 : |↑(gp_mul (sideWord n c 0 (↑a) (↑b) 4) (sideWord n c 1 (↑a) (↑b) 4) / 64) - ↑(gp_mul (sideWord n c 0 (↑a) (↑b) 4) (sideWord n c 1 (↑a) (↑b) 4)) / ↑64| ≤ 1
    push_cast [abs_le] at h1 h2 ⊢
    --> h1 : -9000 ≤ … ∧ ↑(gp_mul (sideWord n c 0 (↑a) (↑b) 4) (sideWord n c 1 (↑a) (↑b) 4)) - 2 ^ 57 * (gp_W n c 0 ↑a * gp_W n c 0 ↑b * side (gp_side n c) (mixture n c) 0 a b * (gp_W n c 1 ↑a * gp_W n c 1 ↑b * side (gp_side n c) (mixture n c) 1 a b) + 1) ≤ 9000
    --> h2 : -1 ≤ … - … / 64 ∧ ↑(gp_mul (sideWord n c 0 (↑a) (↑b) 4) (sideWord n c 1 (↑a) (↑b) 4) / 64) - ↑(gp_mul (sideWord n c 0 (↑a) (↑b) 4) (sideWord n c 1 (↑a) (↑b) 4)) / 64 ≤ 1
    --> ⊢ gp_W n c 0 ↑a * gp_W n c 0 ↑b * side (gp_side n c) (mixture n c) 0 a b * (gp_W n c 1 ↑a * gp_W n c 1 ↑b * side (gp_side n c) (mixture n c) 1 a b) ≤ (200 + ↑(… / 64)) / 2251799813685248 - 1
    linarith only [h1, h2]
  refine sum_le_sum fun a _ => add_le_add (mul_le_mul_of_nonneg_left (sum fun b hb => ?_) zero_le_two) (key le_rfl)
  --> a : Fin (en_states n);  x✝ : a ∈ univ;  b : ℕ;  hb : b ∈ range ↑a  ⊢ (long)
  simp only [min_eq_left (mem_range.1 hb).le]
  exact key (b := ⟨b, _⟩) (mem_range.1 hb).le

end Good

end
end Gap
end

section -- Gap.Ring
/-! Rings and chains of matrices. -/
namespace Gap
open Finset Function Matrix X2
fast_order
set_option backward.isDefEq.respectTransparency false
set_option maxHeartbeats 100000
noncomputable section

variable {α β B E ι : Type} [Fintype α] [Fintype β] [Fintype B] [DecidableEq B] [Fintype E] {n : ℕ}

def mprod (G : Fin n → Matrix B B ℝ) : Matrix B B ℝ := (List.ofFn G).prod

theorem mprod_zero (G : Fin 0 → Matrix B B ℝ) : mprod G = 1 := by simp [mprod]

theorem mprod_succ (G : Fin (n + 1) → Matrix B B ℝ) : mprod G = G 0 * mprod fun x => G x.succ := by simp [mprod]

theorem sum_tuple (f : (Fin (n + 1) → α) → ℝ) : ∑ c, f c = ∑ c, ∑ a, f (Fin.cons a c) := by
  rw [← (Fin.consEquiv _).sum_comp, Fintype.sum_prod_type_right]
  --> ⊢ ∑ y, ∑ x, f ((Fin.consEquiv fun i => α) (x, y)) = ∑ c, ∑ a, f (Fin.cons a c)
  rfl

def cyc (G : Fin (n + 1) → Matrix B B ℝ) : ℝ := ∑ h : Fin (n + 1) → B, ∏ x, G x (h (x - 1)) (h x)

theorem sum_paths (G : Fin n → Matrix B B ℝ) (M : Matrix B B ℝ) :
    ∑ h : Fin (n + 1) → B, M (h (.last n)) (h 0) * ∏ x, G x (h x.castSucc) (h x.succ) = trace (M * mprod G) := by
  induction n generalizing M with
  --> G : Fin 0 → Matrix B B ℝ
  --> ⊢ ∑ h, M (h (Fin.last 0)) (h 0) * ∏ x, G x (h x.castSucc) (h x.succ) = (M * mprod G).trace
  | zero => rw [sum_tuple]; /-> ⊢ ∑ c, ∑ a, M (Fin.cons a c (Fin.last 0)) (Fin.cons a c 0) * ∏ x, G x (Fin.cons a c x.castSucc) (Fin.cons a c x.succ) = (M * mprod G).trace -/ simp [mprod, trace]
  | succ n ih =>
    --> ih : ∀ (G : Fin n → Matrix B B ℝ) (M : Matrix B B ℝ), ∑ h, M (h (Fin.last n)) (h 0) * ∏ x, G x (h x.castSucc) (h x.succ) = (M * mprod G).trace
    --> G : Fin (n + 1) → Matrix B B ℝ
    --> ⊢ ∑ h, M (h (Fin.last (n + 1))) (h 0) * ∏ x, G x (h x.castSucc) (h x.succ) = (M * mprod G).trace
    rw [sum_tuple, mprod_succ, ← mul_assoc, ← ih]
    --> ⊢ ∑ c, ∑ a, M (Fin.cons a c (Fin.last (n + 1))) (Fin.cons a c 0) * ∏ x, G x (Fin.cons a c x.castSucc) (Fin.cons a c x.succ) = ∑ h, (M * G 0) (h (Fin.last n)) (h 0) * ∏ x, G x.succ (h x.castSucc) (h x.succ)
    simp [Fin.prod_univ_succ, mul_apply, sum_mul, mul_assoc]

theorem cyc_eq (G : Fin (n + 1) → Matrix B B ℝ) : cyc G = trace (mprod G) := by
  have h0 : (0 - 1 : Fin (n + 1)) = .last n := sub_eq_of_eq_add (by simp)
  have h1 (x : Fin n) : x.succ - 1 = x.castSucc := sub_eq_of_eq_add (by simp)
  simp only [cyc, mprod_succ, ← sum_paths, Fin.prod_univ_succ, h0, h1]

theorem cyc_rot (G : Fin (n + 1) → Matrix B B ℝ) (r : Fin (n + 1)) : cyc G = cyc fun x => G (x + r) :=
  Fintype.sum_equiv (.arrowCongr (.subRight r) (.refl B)) _ _ fun h =>
    Fintype.prod_equiv (.subRight r) _ _ (by simp [sub_right_comm _ r])

theorem cyc_sum (G : Fin (n + 1) → α → Matrix B B ℝ) :
    cyc (fun x => ∑ c, G x c) = ∑ c : Fin (n + 1) → α, cyc fun x => G x (c x) := by
  simp only [cyc, Matrix.sum_apply, Fintype.prod_sum]
  --> ⊢ ∑ x, ∑ x_1, ∏ i, G i (x_1 i) (x (i - 1)) (x i) = ∑ x, ∑ x_1, ∏ x_2, G x_2 (x x_2) (x_1 (x_2 - 1)) (x_1 x_2)
  exact sum_comm

theorem cyc_smul (g : Fin (n + 1) → ℝ) (G : Fin (n + 1) → Matrix B B ℝ) : cyc (fun x => g x • G x) = (∏ x, g x) * cyc G := by
  simp [cyc, mul_sum, prod_mul_distrib]

theorem cyc_comm [DecidableEq E] (L : Matrix B E ℝ) (G : Fin (n + 1) → Matrix E B ℝ) : cyc (fun x => L * G x) = cyc fun x => G x * L := by
  have {n} (G : Fin n → Matrix E B ℝ) : L * mprod (fun x => G x * L) = mprod (fun x => L * G x) * L := by
    induction n <;> simp [mprod_zero, mprod_succ, Matrix.mul_assoc, *]
  simp only [cyc_eq, mprod_succ, Matrix.mul_assoc, this, trace_mul_comm L]

theorem glue_eq [DecidableEq E] (D) (L R : Matrix E B ℝ) : of (glue D L R) = Lᵀ * diagonal D * R := by
  ext
  --> i✝ j✝ : B  ⊢ of (glue D L R) i✝ j✝ = (Lᵀ * diagonal D * R) i✝ j✝
  rw [mul_apply]
  --> ⊢ of (glue D L R) i✝ j✝ = ∑ j, (Lᵀ * diagonal D) i✝ j * R j j✝
  simp [glue, mul_assoc]

theorem cyc_glue [DecidableEq E] (L R : Matrix E B ℝ) (D : Fin (n + 1) → E → ℝ) :
    cyc (fun x => L * Rᵀ * diagonal (D x)) = cyc fun x => of (glue (D x) R L) := by simp only [Matrix.mul_assoc, cyc_comm L, glue_eq]

/-- A pattern is an average over its cuts, unless it has none. -/
theorem cyc_cut (G : Fin (n + 1) → α → Matrix B B ℝ) (z : α → ℕ) :
    cyc (fun x => ∑ c, G x c) = ∑ r, ∑ c : Fin (n + 1) → α, z (c 0) / (∑ x, z (c x) : ℕ) * cyc (fun x => G (x + r) (c x)) +
      cyc fun x => ∑ c, (if z c = 0 then 1 else 0 : ℝ) • G x c := by
  have this (r) : ∑ c : Fin (n + 1) → α, z (c r) / (∑ x, z (c x) : ℕ) * cyc (fun x => G x (c x)) =
      ∑ c : Fin (n + 1) → α, z (c 0) / (∑ x, z (c x) : ℕ) * cyc fun x => G (x + r) (c x) :=
    Fintype.sum_equiv (.arrowCongr (.subRight r) (.refl α)) _ _ fun c => by
      --> r : Fin (n + 1);  c : Fin (n + 1) → α
      --> ⊢ (↑(z (c r)) / ↑(∑ x, z (c x)) * cyc fun x => G x (c x)) = ↑(z (((Equiv.subRight r).arrowCongr (Equiv.refl α)) c 0)) / ↑(∑ x, z (((Equiv.subRight r).arrowCongr (Equiv.refl α)) c x)) * cyc fun x => G (x + r) (((Equiv.subRight r).arrowCongr (Equiv.refl α)) c x)
      rw [cyc_rot _ r, ← Equiv.sum_comp (.addRight r)]
      --> ⊢ (↑(z (c r)) / ↑(∑ i, z (c ((Equiv.addRight r) i))) * cyc fun x => G (x + r) (c (x + r))) = …
      simp
  simp only [← this, cyc_sum, cyc_smul]
  --> ⊢ (∑ c, cyc fun x => G x (c x)) = (∑ x, ∑ c, ↑(z (c x)) / ↑(∑ x, z (c x)) * cyc fun x => G x (c x)) + ∑ x, (∏ x_1, if z (x x_1) = 0 then 1 else 0) * cyc fun x_1 => G x_1 (x x_1)
  rw [sum_comm, ← sum_add_distrib]
  --> ⊢ (∑ c, cyc fun x => G x (c x)) = ∑ x, ((∑ x_1, ↑(z (x x_1)) / ↑(∑ x_2, z (x x_2)) * cyc fun x_2 => G x_2 (x x_2)) + …)
  congr! with c
  --> c : Fin (n + 1) → α;  a✝ : c ∈ univ
  --> ⊢ (cyc fun x => G x (c x)) = (∑ x, ↑(z (c x)) / ↑(∑ x, z (c x)) * cyc fun x => G x (c x)) + (∏ x, if z (c x) = 0 then 1 else 0) * cyc fun x => G x (c x)
  simp only [← sum_mul, ← sum_div, ← Nat.cast_sum, prod_boole, ← sum_eq_zero_iff]
  --> ⊢ (cyc fun x => G x (c x)) = (↑(∑ x, z (c x)) / ↑(∑ x, z (c x)) * cyc fun x => G x (c x)) + (if ∑ x, z (c x) = 0 then 1 else 0) * cyc fun x => G x (c x)
  generalize ∑ x, z (c x) = m
  --> m : ℕ
  --> ⊢ (cyc fun x => G x (c x)) = (↑m / ↑m * cyc fun x => G x (c x)) + (if m = 0 then 1 else 0) * cyc fun x => G x (c x)
  by_cases h : m = 0 <;> simp [h]

theorem prod_sign {j : α → ℝ} (h : ∀ a, j a * j a = 1) : (∏ x, j x) ^ 2 = 1 := by simp [sq, ← prod_mul_distrib, h]

theorem sum_cyc_sq (G : α → Matrix B B ℝ) {a b : ℝ} (ha : 0 ≤ a) (hb : 0 ≤ b) (h0 : ∑ w, fsq (G w) ≤ a)
    (h1 : ∀ y : B → ℝ, ∑ w, ∑ i, (∑ k, G w i k * y k) ^ 2 ≤ b * ∑ k, y k ^ 2) :
    ∑ w : Fin (n + 2) → α, cyc (fun x => G (w x)) ^ 2 ≤ a * (a * b ^ n) := by
  have tr (M N : Matrix B B ℝ) : trace (M * N) ^ 2 ≤ fsq M * fsq N := by
    simp only [trace, Matrix.diag, mul_apply, fsq, sum_comm (f := (N · · ^ 2))]
    --> ⊢ (∑ x, ∑ j, M x j * N j x) ^ 2 ≤ (∑ i, ∑ k, M i k ^ 2) * ∑ y, ∑ x, N x y ^ 2
    simpa only [← Fintype.sum_prod_type'] using sum_mul_sq_le_sq_mul_sq ..
  have step (M : Matrix B B ℝ) : ∑ w, fsq (G w * M) ≤ b * fsq M := by
    simp only [show ∀ M : Matrix B B ℝ, fsq M = _ from fun _ => sum_comm]
    --> ⊢ ∑ x, ∑ y, ∑ x_1, (G x * M) x_1 y ^ 2 ≤ b * ∑ y, ∑ x, M x y ^ 2
    rw [sum_comm, mul_sum]
    --> ⊢ ∑ y, ∑ x, ∑ x_1, (G x * M) x_1 y ^ 2 ≤ ∑ i, b * ∑ x, M x i ^ 2
    exact sum_le_sum fun k _ => h1 (M · k)
  rw [sum_tuple]
  --> ⊢ ∑ c, ∑ a, (cyc fun x => G (Fin.cons a c x)) ^ 2 ≤ a * (a * b ^ n)
  simp only [cyc_eq, mprod_succ (n := n + 1), Fin.cons_zero, Fin.cons_succ]
  --> ⊢ ∑ x, ∑ x_1, (G x_1 * mprod fun x_2 => G (x x_2)).trace ^ 2 ≤ a * (a * b ^ n)
  grw [sum_le_sum fun _ _ => sum_le_sum fun _ _ => tr .., sum_comm, ← sum_mul_sum]
  --> ⊢ (∑ i, fsq (G i)) * ∑ j, fsq (mprod fun x => G (j x)) ≤ a * (a * b ^ n)
  refine mul_le_mul h0 ?_ (by unfold fsq; positivity) ha
  --> ⊢ ∑ j, fsq (mprod fun x => G (j x)) ≤ a * b ^ n
  induction n with
  --> ⊢ ∑ j, fsq (mprod fun x => G (j x)) ≤ a * b ^ 0
  | zero => rw [sum_tuple]; /-> ⊢ ∑ c, ∑ a, fsq (mprod fun x => G (Fin.cons a c x)) ≤ a * b ^ 0 -/ simpa [mprod]
  | succ n ih =>
    --> ih : ∑ j, fsq (mprod fun x => G (j x)) ≤ a * b ^ n
    --> ⊢ ∑ j, fsq (mprod fun x => G (j x)) ≤ a * b ^ (n + 1)
    grw [pow_succ', mul_left_comm, ← ih, sum_tuple, mul_sum]
    --> ⊢ ∑ c, ∑ a, fsq (mprod fun x => G (Fin.cons a c x)) ≤ ∑ i, b * fsq (mprod fun x => G (i x))
    exact sum_le_sum fun w _ => by simpa [mprod_succ (n := n + 1)] using step _

def Tall (G : α → Matrix B B ℝ) (b : ℝ) : Prop := ∀ y, ∑ w, nsq (G w *ᵥ y) ≤ b * nsq y

/-- A bond that has rank one with probability 1/9 nearly always opens the ring. -/
theorem sum_cyc_mix (G : α → Matrix B B ℝ) {a b : ℝ} (ha : 0 ≤ a) (hb : 0 ≤ b) (h0 : ∑ w, fsq (G w) ≤ a) (h1 : Tall G b)
    {p q : B → ℝ} (h : nsq p * nsq q ≤ 1) {C} (hC : C = (8 / 9 : ℝ) • 1 + (1 / 9 : ℝ) • vecMulVec p q) :
    ∑ w : Fin (n + 2) → α, cyc (fun x => C * G (w x)) ^ 2 ≤ 4 / 3 * b ^ (n + 2) + 4 * ((8 / 9) ^ (n + 2)) ^ 2 * (a * (a * b ^ n)) := by
  have pos (y : B → ℝ) : 0 ≤ nsq y := by unfold nsq; /-> ⊢ 0 ≤ ∑ i, y i ^ 2 -/ positivity
  have cs (y) : (q ⬝ᵥ y) ^ 2 ≤ nsq q * nsq y := sum_mul_sq_le_sq_mul_sq ..
  have mix (x y : ℝ) : (8 / 9 * x + 1 / 9 * y) ^ 2 ≤ 8 / 9 * x ^ 2 + 1 / 9 * y ^ 2 := by nlinarith only [sq_nonneg (x - y)]
  have short (y) : nsq (C *ᵥ y) ≤ nsq y := by
    simp only [hC, add_mulVec, smul_mulVec, one_mulVec, vecMulVec_mulVec]
    --> ⊢ nsq ((8 / 9) • y + (1 / 9) • MulOpposite.op (q ⬝ᵥ y) • p) ≤ nsq y
    refine (sum_le_sum fun i _ => mix (y i) (p i * q ⬝ᵥ y)).trans ?_
    --> ⊢ ∑ i, (8 / 9 * y i ^ 2 + 1 / 9 * (p i * q ⬝ᵥ y) ^ 2) ≤ nsq y
    simp only [sum_add_distrib, ← mul_sum, mul_pow, ← sum_mul, ← nsq.eq_1]
    --> ⊢ 8 / 9 * nsq y + 1 / 9 * (nsq p * (q ⬝ᵥ y) ^ 2) ≤ nsq y
    have := pos p
    --> this : 0 ≤ nsq p
    have := pos y
    --> this : 0 ≤ nsq y
    linear_combination nsq p / 9 * cs y + nsq y / 9 * h
  have chain (n) : Tall (fun w : Fin n → α => mprod fun x => C * G (w x)) (b ^ n) := fun y => by
    --> y : B → ℝ  ⊢ ∑ w, nsq ((fun w => mprod fun x => C * G (w x)) w *ᵥ y) ≤ b ^ n * nsq y
    induction n with
    --> ⊢ ∑ w, nsq ((fun w => mprod fun x => C * G (w x)) w *ᵥ y) ≤ b ^ 0 * nsq y
    | zero => simp [mprod]
    | succ n ih =>
      --> ih : ∑ w, nsq ((fun w => mprod fun x => C * G (w x)) w *ᵥ y) ≤ b ^ n * nsq y
      --> ⊢ ∑ w, nsq ((fun w => mprod fun x => C * G (w x)) w *ᵥ y) ≤ b ^ (n + 1) * nsq y
      grw [pow_succ', mul_assoc, ← ih, sum_tuple, mul_sum, ← h1 _]
      --> ⊢ ∑ c, ∑ a, nsq (… (Fin.cons a c) *ᵥ y) ≤ ∑ i, ∑ w, nsq (G w *ᵥ (fun w => mprod fun x => C * G (w x)) i *ᵥ y)
      exact sum_le_sum fun _ _ => sum_le_sum fun _ _ => by simp [mprod_succ, ← mulVec_mulVec, short]
  let D {n} (w : Fin n → α) := mprod (fun x => C * G (w x)) - (8 / 9 : ℝ) ^ n • mprod fun x => G (w x)
  have key (n) {ι : Type} [Fintype ι] {M : ι → Matrix B B ℝ} {c} (hc : 0 ≤ c) (k : Tall M c) :
      ∑ w : Fin n → α, ∑ i, trace (M i * D w) ^ 2 ≤ c * b ^ n := by
    induction n generalizing ι c with
    --> ⊢ ∑ w, ∑ i, (M i * D w).trace ^ 2 ≤ c * b ^ 0
    | zero => simpa [D, mprod]
    | succ n ih => ?_
    --> ih : ∀ {ι : Type} [inst : Fintype ι] {M : ι → Matrix B B ℝ} {c : ℝ}, 0 ≤ c → Tall M c → ∑ w, ∑ i, (M i * D w).trace ^ 2 ≤ c * b ^ n
    --> ⊢ ∑ w, ∑ i, (M i * D w).trace ^ 2 ≤ c * b ^ (n + 1)
    specialize ih (M := fun i : α × ι => M i.2 * G i.1) (mul_nonneg hc hb) fun y => by
      --> y : B → ℝ  ⊢ ∑ w, nsq ((fun i => M i.2 * G i.1) w *ᵥ y) ≤ c * b * nsq y
      simp only [Fintype.sum_prod_type, ← mulVec_mulVec]
      --> ⊢ ∑ x, ∑ x_1, nsq (M x_1 *ᵥ G x *ᵥ y) ≤ c * b * nsq y
      grw [k _, ← mul_sum, h1 _, mul_assoc]
    --> ih : ∑ w, ∑ i, (M i.2 * G i.1 * D w).trace ^ 2 ≤ c * b * b ^ n
    have e (M u) (w : Fin n → α) : trace (M * D (Fin.cons u w)) =
        8 / 9 * trace (M * G u * D w) + 1 / 9 * q ⬝ᵥ G u *ᵥ mprod (fun x => C * G (w x)) *ᵥ M *ᵥ p := by
      simp only [D, mprod_succ, Fin.cons_zero, Fin.cons_succ, mulVec_mulVec]
      --> ⊢ (M * ((C * G u * mprod fun x => C * G (w x)) - (8 / 9) ^ (n + 1) • (G u * mprod fun x => G (w x)))).trace = 8 / 9 * (M * G u * ((mprod fun x => C * G (w x)) - (8 / 9) ^ n • mprod fun x => G (w x))).trace + 1 / 9 * q ⬝ᵥ (G u * ((mprod fun x => C * G (w x)) * M)) *ᵥ p
      generalize mprod (fun x => C * G (w x)) = P
      --> P : Matrix B B ℝ
      --> ⊢ (M * (C * G u * P - …)).trace = 8 / 9 * (M * G u * (P - …)).trace + 1 / 9 * q ⬝ᵥ (G u * (P * M)) *ᵥ p
      rw [dotProduct_comm, ← trace_vecMulVec, ← mul_vecMulVec, ← mul_assoc (G u), mul_assoc _ M, trace_mul_comm (G u * P)]
      --> ⊢ … = … + 1 / 9 * (M * vecMulVec p q * (G u * P)).trace
      simp [hC, mul_sub, mul_add, add_mul, mul_assoc, pow_succ']
      --> ⊢ 8 / 9 * (M * (G u * P)).trace + 9⁻¹ * (M * (vecMulVec p q * (G u * P))).trace - 8 / 9 * ((8 / 9) ^ n * (M * (G u * mprod fun x => G (w x))).trace) = 8 / 9 * (M * (G u * P)).trace - 8 / 9 * ((8 / 9) ^ n * (M * (G u * mprod fun x => G (w x))).trace) + 9⁻¹ * (M * (vecMulVec p q * (G u * P))).trace
      ring
    have := pos q
    --> this : 0 ≤ nsq q
    rw [sum_tuple]
    --> ⊢ ∑ c, ∑ a, ∑ i, (M i * D (Fin.cons a c)).trace ^ 2 ≤ c * b ^ (n + 1)
    simp only [e, Fintype.sum_prod_type] at ih ⊢
    --> ih : ∑ x, ∑ x_1, ∑ x_2, (M x_2 * G x_1 * D x).trace ^ 2 ≤ c * b * b ^ n
    --> ⊢ ∑ x, ∑ x_1, ∑ x_2, (8 / 9 * (M x_2 * G x_1 * D x).trace + 1 / 9 * q ⬝ᵥ G x_1 *ᵥ (mprod fun x_3 => C * G (x x_3)) *ᵥ M x_2 *ᵥ p) ^ 2 ≤ c * b ^ (n + 1)
    grw [mix, cs]
    --> ⊢ ∑ x, ∑ x_1, ∑ x_2, (8 / 9 * (M x_2 * G x_1 * D x).trace ^ 2 + 1 / 9 * (nsq q * nsq (G x_1 *ᵥ …))) ≤ c * b ^ (n + 1)
    simp only [sum_add_distrib, ← mul_sum]
    --> ⊢ 8 / 9 * ∑ i, ∑ i_1, ∑ i_2, (M i_2 * G i_1 * D i).trace ^ 2 + 1 / 9 * (nsq q * ∑ i, ∑ i_1, ∑ i_2, nsq (G i_1 *ᵥ (mprod fun x => C * G (i x)) *ᵥ M i_2 *ᵥ p)) ≤ c * b ^ (n + 1)
    grw [ih, sum_congr rfl fun _ _ => sum_comm, h1 _, sum_comm]
    --> ⊢ 8 / 9 * (c * b * b ^ n) + 1 / 9 * (nsq q * ∑ y, ∑ x, b * nsq ((mprod fun x_1 => C * G (x x_1)) *ᵥ M y *ᵥ p)) ≤ c * b ^ (n + 1)
    simp only [← mul_sum]
    --> ⊢ 8 / 9 * (c * b * b ^ n) + 1 / 9 * (nsq q * (b * ∑ i, ∑ i_1, nsq ((mprod fun x => C * G (i_1 x)) *ᵥ M i *ᵥ p))) ≤ c * b ^ (n + 1)
    grw [chain _ _, ← mul_sum, k _]
    --> ⊢ 8 / 9 * (c * b * b ^ n) + 1 / 9 * (nsq q * (b * (b ^ n * (c * nsq p)))) ≤ c * b ^ (n + 1)
    linear_combination c * b ^ (n + 1) / 9 * h
  have k := key (n + 2) (M := fun _ : Unit => 1) zero_le_one (by simp [Tall])
  --> k : ∑ w, ∑ i, (1 * D w).trace ^ 2 ≤ 1 * b ^ (n + 2)
  simp only [one_mul, Fintype.sum_unique] at k
  --> k : ∑ x, (D x).trace ^ 2 ≤ b ^ (n + 2)
  grw [← k, ← sum_cyc_sq G ha hb h0 h1, mul_sum, mul_sum, ← sum_add_distrib]
  --> ⊢ ∑ w, (cyc fun x => C * G (w x)) ^ 2 ≤ ∑ x, (4 / 3 * (D x).trace ^ 2 + 4 * ((8 / 9) ^ (n + 2)) ^ 2 * (cyc fun x_1 => G (x x_1)) ^ 2)
  have (x y t : ℝ) : x ^ 2 ≤ 4 / 3 * (x - t * y) ^ 2 + 4 * t ^ 2 * y ^ 2 := by nlinarith only [sq_nonneg (x - 4 * t * y)]
  exact sum_le_sum (by simp [cyc_eq, D, this])

variable [Nonempty B] {o o' : Bool} {a a' : α → ℝ} {b b' : β → ℝ}

theorem View.sum {X : ι → α → β → B → ℝ} {a : ι → α → ℝ} {b : ι → β → ℝ} (s : Finset ι)
    (h : ∀ t ∈ s, View o (X t) (a t) (b t)) :
    View o (fun i k h => ∑ t ∈ s, X t i k h) (fun i => ∑ t ∈ s, a t i) fun k => ∑ t ∈ s, b t k := by
  cases o <;> simp only [View] at h ⊢ <;> exact (Dom.sum s h :)

theorem View.nil (i : B) : View o (fun (_ : Fin 0 → α) (_ : Fin 0 → β) => Pi.single i 1) (fun _ => 1) fun _ => 1 := by
  have (α β : Type) [Fintype α] [Fintype β] : Nrm (fun (p : (Fin 0 → α) × B) (_ : Fin 0 → β) => (Pi.single i 1 : B → ℝ) p.2) 1 :=
    nrm_of_sq zero_le_one (by simp [Fintype.sum_prod_type, Pi.single_apply])
  --> this : ∀ (α β : Type) [inst : Fintype α] [inst_1 : Fintype β], Nrm (fun p x => Pi.single i 1 p.2) 1
  cases o
  --> ⊢ View false (fun x x_1 => Pi.single i 1) (fun x => 1) fun x => 1
  exacts [this α β, ((this β α).flip :)]

theorem View.cons {X : (Fin n → α) → (Fin n → β) → B → ℝ} {G : α → β → Matrix B B ℝ} {c d} (h : View o' X c d)
    (hG : Gate o (!o') G a b) : View o (fun u d => G (u 0) (d 0) *ᵥ X (Fin.tail u) (Fin.tail d))
      (fun u : Fin (n + 1) → α => c (Fin.tail u) * a (u 0)) fun u : Fin (n + 1) → β => d (Fin.tail u) * b (u 0) :=
  (((h.grow hG).comap (tail_head_injective n) (tail_head_injective n)).congr fun _ _ _ => rfl :)

theorem nrm_cyc {G : ι → α → β → Matrix B B ℝ} {a : ι → α → ℝ} {b : ι → β → ℝ} {θ : ℝ} (s : Finset ι) (h0 : 0 ≤ θ)
    (h : ∀ t ∈ s, Gate false true (G t) (a t) (b t)) (ha : ∀ u, ∑ t ∈ s, a t u ≤ θ) (hb : ∀ u, ∑ t ∈ s, b t u ≤ θ) :
    Nrm (fun (u : Fin (n + 1) → α) (d : Fin (n + 1) → β) => cyc fun x => ∑ t ∈ s, G t (u x) (d x)) (Fintype.card B * θ ^ (n + 1)) := by
  have this (i n) : View false (fun (u : Fin n → α) (d : Fin n → β) h => mprod (fun x => ∑ t ∈ s, G t (u x) (d x)) h i)
      (fun _ => θ ^ n) fun _ => θ ^ n := by
    induction n with
    --> ⊢ View false (fun u d h => mprod (fun x => ∑ t ∈ s, G t (u x) (d x)) h i) (fun x => θ ^ 0) fun x => θ ^ 0
    | zero => exact (View.nil i).scale 1 1 (by simp [mprod, one_apply, Pi.single_apply]) (by simp) (by simp)
    | succ n ih =>
      --> ih : View false (fun u d h => mprod (fun x => ∑ t ∈ s, G t (u x) (d x)) h i) (fun x => θ ^ n) fun x => θ ^ n
      --> ⊢ View false … (fun x => θ ^ (n + 1)) fun x => θ ^ (n + 1)
      refine (View.sum s fun t ht => ih.cons (h t ht)).scale 1 1 (fun u d h => ?_) (fun u => ?_) fun u => ?_
      --> u : Fin (n + 1) → α;  d : Fin (n + 1) → β;  h : B
      --> ⊢ … = (1 u * ∑ t ∈ s, (G t (u 0) (d 0) *ᵥ fun h => mprod (fun x => ∑ t ∈ s, G t (Fin.tail u x) (Fin.tail d x)) h i) h) * 1 d
      · rw [mprod_succ, sum_mul]
        --> ⊢ (∑ i ∈ s, G i (u 0) (d 0) * mprod fun x => ∑ t ∈ s, G t (u x.succ) (d x.succ)) h i = …
        simp [Matrix.sum_apply, mul_apply, mulVec, dotProduct, Fin.tail]
      --> u : Fin (n + 1) → α  ⊢ (∑ t ∈ s, θ ^ n * a t (u 0)) * 1 u ^ 2 ≤ θ ^ (n + 1)
      all_goals simp only [← mul_sum, Pi.one_apply, one_pow, mul_one, pow_succ θ]; gcongr; simp [ha, hb]
  --> this : ∀ (i : B) (n : ℕ), View false (fun u d h => mprod (fun x => ∑ t ∈ s, G t (u x) (d x)) h i) (fun x => θ ^ n) fun x => θ ^ n
  exact (Dom.sum univ fun i _ => Dom.comap (this i (n + 1)) (Prod.mk_left_injective i) injective_id).mono
    (fun _ _ => cyc_eq _) (by simp) (by simp)

/-- A chain whose open bond ends in `L`. -/
def Chain (L : Matrix E B ℝ) (o : Bool) (R : α → β → E → ℝ) (a : α → ℝ) (b : β → ℝ) : Prop :=
  ∃ X, View o X a b ∧ ∀ u d, R u d = L *ᵥ X u d

theorem Chain.sum {L : Matrix E B ℝ} {R : ι → α → β → E → ℝ} {R' : α → β → E → ℝ} {a : ι → α → ℝ} {b : ι → β → ℝ} (s : Finset ι)
    (h : ∀ t ∈ s, Chain L o (R t) (a t) (b t)) (hR : ∀ u d, R' u d = ∑ t ∈ s, R t u d)
    (ha : ∀ u, ∑ t ∈ s, a t u ≤ a' u) (hb : ∀ u, ∑ t ∈ s, b t u ≤ b' u) : Chain L o R' a' b' := by
  choose! X h e using h
  --> X : ι → α → β → B → ℝ;  h : ∀ t ∈ s, View o (X t) (a t) (b t)
  --> e : ∀ t ∈ s, ∀ (u : α) (d : β), R t u d = L *ᵥ X t u d
  refine ⟨fun u d => ∑ t ∈ s, X t u d, (View.sum s h).scale 1 1 (by simp) (by simpa) (by simpa), fun u d => ?_⟩
  --> u : α;  d : β  ⊢ R' u d = L *ᵥ (fun u d => ∑ t ∈ s, X t u d) u d
  simp +contextual only [hR, mulVec_sum, e]

theorem View.entry {X : α → β → B → ℝ} (h : View o X a b) (i : B) : Dom (X · · i) a b := by
  cases o
  --> h : View false X a b
  exacts [(Dom.comap h (Prod.mk_left_injective i) injective_id :), (Dom.comap h injective_id (Prod.mk_left_injective i) :)]

omit [Nonempty B]
variable [DecidableEq α] [DecidableEq β] [Zero α] [Zero β]

def sec (a : α) : ℕ := if a = 0 then 0 else 1

def ind (t : ℕ) (a : α) : ℝ := if sec a = t then 1 else 0

theorem sec_lt (a : α) : sec a < 2 := by unfold sec; /-> ⊢ (if a = 0 then 0 else 1) < 2 -/ split <;> simp

theorem ind_sq (t) (a : α) (x : ℝ) : (ind t a * x) ^ 2 = ind t a * x ^ 2 := by simp [ind]

theorem ind_one (a : α) : ind 1 a = 1 - ind 0 a := by by_cases h : a = 0 <;> simp [ind, sec, h]

/-- `H = O C`, for a contraction `C` that fixes the vacuum. -/
def Emb (H : E → α → ℝ) (O : E → β → ℝ) : Prop := Le (dot H H) (dot O O) ∧ ∀ e, H e 0 = O e 0

def sand (H : E → α → ℝ) (M : E → E → ℝ) (p q : α) : ℝ := ∑ a, ∑ b, H a p * (M a b * H b q)

theorem sand_mul {F} [Fintype F] (H : E → α → ℝ) (O : F → β → ℝ) (m : B → ℝ) (M : B → E → E → ℝ) (N : B → F → F → ℝ) (p q) :
    sand (fun (e : E × F) (p : α × β) => H e.1 p.1 * O e.2 p.2) (fun x y => ∑ a, m a * M a x.1 y.1 * N a x.2 y.2) p q =
      ∑ a, m a * sand H (M a) p.1 q.1 * sand O (N a) p.2 q.2 := by
  simp only [sand, mul_sum, sum_mul]
  --> ⊢ ∑ x, ∑ x_1, ∑ i, H x.1 p.1 * O x.2 p.2 * (m i * M i x.1 x_1.1 * N i x.2 x_1.2 * (H x_1.1 q.1 * O x_1.2 q.2)) = ∑ x, ∑ x_1, ∑ x_2, ∑ x_3, ∑ i, m x * (H x_3 p.1 * (M x x_3 i * H i q.1)) * (O x_1 p.2 * (N x x_1 x_2 * O x_2 q.2))
  simp only [← Fintype.sum_prod_type']
  --> ⊢ ∑ x, H x.1.1 p.1 * O x.1.2 p.2 * (m x.2.2 * M x.2.2 x.1.1 x.2.1.1 * N x.2.2 x.1.2 x.2.1.2 * (H x.2.1.1 q.1 * O x.2.1.2 q.2)) = ∑ x, m x.1 * (H x.2.2.2.1 p.1 * (M x.1 x.2.2.2.1 x.2.2.2.2 * H x.2.2.2.2 q.1)) * (O x.2.1 p.2 * (N x.1 x.2.1 x.2.2.1 * O x.2.2.1 q.2))
  exact Fintype.sum_equiv ⟨fun ((a, b), (c, d), e) => (e, b, d, a, c), fun (e, b, d, a, c) => ((a, b), (c, d), e), fun _ => rfl, fun _ => rfl⟩ _ _
    fun _ => by dsimp; /-> x✝ : (E × F) × (E × F) × B  ⊢ H x✝.1.1 p.1 * O x✝.1.2 p.2 * (m x✝.2.2 * M x✝.2.2 x✝.1.1 x✝.2.1.1 * N x✝.2.2 x✝.1.2 x✝.2.1.2 * (H x✝.2.1.1 q.1 * O x✝.2.1.2 q.2)) = m x✝.2.2 * (H x✝.1.1 p.1 * (M x✝.2.2 x✝.1.1 x✝.2.1.1 * H x✝.2.1.1 q.1)) * (O x✝.1.2 p.2 * (N x✝.2.2 x✝.1.2 x✝.2.1.2 * O x✝.2.1.2 q.2)) -/ ring

theorem emb_one : Emb (fun a b : α => if a = b then 1 else 0) fun a b : α => if a = b then 1 else 0 := ⟨le_refl' fun _ _ => rfl, fun _ => rfl⟩

variable {H : E → α → ℝ} {O : E → β → ℝ} {M : E → E → ℝ} {θ : ℝ}

theorem Emb.prod {F γ} [Fintype F] [Fintype γ] [Zero γ] [Zero B] {P : F → B → ℝ} {Q : F → γ → ℝ} (h : Emb H O) (k : Emb P Q) :
    Emb (fun (e : E × F) (p : α × B) => H e.1 p.1 * P e.2 p.2) fun e (p : β × γ) => O e.1 p.1 * Q e.2 p.2 :=
  ⟨((h.1.comap Prod.fst).mul_le (k.1.comap Prod.snd) ((pair_dot ..).comap _) ((pair_dot ..).comap _)).congr fun a b =>
    congrArg₂ _ (congrFun₂ (dot_mul (O ·.1) (O ·.1) (Q ·.2) (Q ·.2)) a b) (congrFun₂ (dot_mul (H ·.1) (H ·.1) (P ·.2) (P ·.2)) a b), by simp [h.2, k.2]⟩

theorem dot_cut (φ : ℕ → ℝ) (a b) :
    dot (fun e p => H e p * φ (sec p)) (fun e p => H e p * φ (sec p)) a b = φ 1 ^ 2 * dot H H a b + (φ 0 ^ 2 - φ 1 ^ 2) * H a 0 * H b 0 := by
  rw [← sub_eq_iff_eq_add', dot, dot, mul_sum, ← sum_sub_distrib, Fintype.sum_eq_single 0] <;> intros <;> simp [sec, *] <;> ring

theorem Emb.nrm (h : Emb H O) (φ ψ : ℕ → ℝ) (k : Nrm (fun p q => φ (sec p) * sand O M p q * ψ (sec q)) θ) :
    Nrm (fun p q => φ (sec p) * sand H M p q * ψ (sec q)) θ := by
  have sub {J} [Fintype J] (φ : ℕ → ℝ) (Q : E → J → ℝ) (d) := (Dom.sub (Q := Q) (P := fun e p => O e p * φ (sec p))
    (P' := fun e p => H e p * φ (sec p)) d (k.nonneg 0) (((psd_const (sq_nonneg (φ 1))).mul h.1).congr fun _ _ => by simp [dot_cut, h.2, mul_sub])).flip
  --> sub : ∀ {J : Type} [inst : Fintype J] (φ : ℕ → ℝ) (Q : E → J → ℝ), Nrm (fun i k => ∑ e, O e i * φ (sec i) * Q e k) θ → Dom (fun k i => ∑ e, H e i * φ (sec i) * Q e k) (fun x => θ) fun x => θ
  refine (sub ψ (fun b p => ∑ a, H a p * φ (sec p) * M a b) ((sub φ (fun a q => ∑ b, M a b * O b q * ψ (sec q)) (k.congr ?_)).congr ?_)).congr ?_
  --> ⊢ ∀ (i k : β), ∑ e, O e i * φ (sec i) * ∑ b, M e b * O b k * ψ (sec k) = φ (sec i) * sand O M i k * ψ (sec k)
  all_goals
    intros
    simp only [sand, mul_sum, sum_mul]
    first | congr! 2; ring1 | rw [sum_comm]; congr! 2; ring

end
end Gap
end

section -- Gap.Site
/-! From checks to single sites. -/
namespace Gap
open Finset Matrix Numerics Spin
fast_order
set_option backward.isDefEq.respectTransparency false
set_option maxHeartbeats 200000
noncomputable section

variable {α I J : Type} [Fintype α] [DecidableEq α] [Zero α] [Fintype I] [Fintype J] (n r l o : ℕ)

def budget (a b : St n) : ℝ := if gp_side n (r / 512) (gp_perm r l) < 2 then mixture n (r / 512) (gp_perm r l) a b else gp_v n a * gp_v n b

structure Fits (G : St n → St n → ℝ) (z : ℝ) : Prop where
  (pos : 0 < z) (psd : Psd G) (le : Le (fun a b => z * G a b) (budget n r l))
  side : gp_side n (r / 512) (gp_perm r l) < 2 → gp_side n (r / 512) (gp_perm r l) = (o + r / 256) % 2

variable (α) in
/-- A bond space in which each letter is a set of coordinates. -/
structure Letters where
  (O : St n → α → ℝ) (ℓ : α → ℕ) (lt : ∀ a, ℓ a < gp_letters) (sec : ∀ a, min (ℓ a) 1 = sec a) (vac : ∀ e, O e 0 = gp_v n e)
  gram : ∀ (x : ℕ → ℝ) a b, dot (fun e p => x (ℓ p) * O e p) (fun e p => x (ℓ p) * O e p) a b = ∑ m ∈ range gp_letters, x m * x m * Leg n m a b

variable {n r l o} {z t θ : ℝ} {L R : St n → I → ℝ}

def Letters.piece (f : Letters α n) (u d : ℕ) (a b : α) (e : St n) : ℝ := (model n).w e * (ind u a * f.O e a) * (ind d b * f.O e b)

abbrev Under (L : St n → I → ℝ) (m k : ℕ) : Prop := Le (dot L L) fun a b => ∑ i ∈ Icc m (m + k), Leg n i a b

theorem dot_smul (f : St n → ℝ) : dot (fun e i => f e * L e i) (fun e i => f e * L e i) = fun a b => f a * f b * dot L L a b := by
  ext
  --> x✝¹ x✝ : St n
  --> ⊢ dot (fun e i => f e * L e i) (fun e i => f e * L e i) x✝¹ x✝ = f x✝¹ * f x✝ * dot L L x✝¹ x✝
  simp only [dot, mul_sum, mul_mul_mul_comm (f _) (L ..)]

instance : Fintype (WithZero I) := inferInstanceAs (Fintype (Option I))
instance [DecidableEq I] : DecidableEq (WithZero I) := inferInstanceAs (DecidableEq (Option I))

namespace Good
variable (g : Good n)
include g

theorem exists_letters : Nonempty (Letters (WithZero (Fin (gp_letters - 1) × St n)) n) := by
  have h := g.letters
  --> h : 1 < gp_letters ∧ gp_letters ≤ gp_legs
  choose P hP using fun m : Fin (gp_letters - 1) => (g.leg_psd (m := m + 1) (by omega)).root
  --> P : Fin (gp_letters - 1) → St n → St n → ℝ
  --> hP : ∀ (m : Fin (gp_letters - 1)), dot (P m) (P m) = Leg n (↑m + 1)
  refine ⟨fun e => (Option.elim · (gp_v n e) fun p => P p.1 e p.2), (Option.elim · 0 (·.1 + 1)), ?_, ?_, fun _ => rfl, fun x a b => ?_⟩
  --> ⊢ ∀ (a : WithZero (Fin (gp_letters - 1) × St n)), (Option.elim a 0 fun x => ↑x.1 + 1) < gp_letters
  · rintro (_ | _) <;> simp <;> omega
  --> ⊢ ∀ (a : WithZero (Fin (gp_letters - 1) × St n)), min (Option.elim a 0 fun x => ↑x.1 + 1) 1 = sec a
  · rintro (_ | _)
    --> ⊢ min (none.elim 0 fun x => ↑x.1 + 1) 1 = sec none
    exacts [rfl, min_eq_right (by simp)]
  --> x : ℕ → ℝ;  a b : St n
  --> ⊢ dot (fun e p => x (Option.elim p 0 fun x => ↑x.1 + 1) * Option.elim p (gp_v n ↑e) fun p => P p.1 e p.2) (fun e p => x (Option.elim p 0 fun x => ↑x.1 + 1) * Option.elim p (gp_v n ↑e) fun p => P p.1 e p.2) a b = ∑ m ∈ range gp_letters, x m * x m * Leg n m a b
  conv_rhs => rw [← Nat.sub_add_cancel h.1.le, sum_range, Fin.sum_univ_succ]
  --> ⊢ … = x ↑0 * x ↑0 * Leg n (↑0) a b + ∑ i, x ↑i.succ * x ↑i.succ * Leg n (↑i.succ) a b
  refine (Fintype.sum_option _).trans ?_
  --> ⊢ … a none * … b none + ∑ i, (fun e p => x (Option.elim p 0 fun x => ↑x.1 + 1) * Option.elim p (gp_v n ↑e) fun p => P p.1 e p.2) a (some i) * (fun e p => x (Option.elim p 0 fun x => ↑x.1 + 1) * Option.elim p (gp_v n ↑e) fun p => P p.1 e p.2) b (some i) = …
  simp [g.leg_zero, ← hP, dot, Fintype.sum_prod_type, mul_sum, mul_mul_mul_comm _ (P ..)]
  --> ⊢ x 0 * gp_v n ↑a * (x 0 * gp_v n ↑b) = x 0 * x 0 * (gp_v n ↑a * gp_v n ↑b)
  ring

theorem weight_nonneg {m} (hm : m < gp_legs) : 0 ≤ gp_weight n r l o m := by
  have := g.scale_pos hm
  --> this : 0 < gp_scale n m
  simp only [gp_weight, gp_unit]
  --> ⊢ 0 ≤ if gp_side n (r / 512) (gp_perm r l) < 2 then if gp_side n (r / 512) (gp_perm r l) = (o + r / 256) % 2 then if gp_first n (r / 512) (gp_perm r l) ≤ m ∧ m < gp_first n (r / 512) (gp_perm r l) + gp_count n (r / 512) (gp_perm r l) then ↑(gp_coef n (r / 512) (gp_perm r l) (m - gp_first n (r / 512) (gp_perm r l))) / 16384 / gp_scale n m else 0 else 0 else if m = 0 then 1 else 0
  positivity

theorem fits {m} (hr : gp_valid n r = 1) (h0 : gp_weight n r l o m ≠ 0) (hz : 0 < z) {s : Finset ℕ} (x : ℕ → ℝ)
    (le : Le (dot L L) fun a b => ∑ m ∈ s, x m * Leg n m a b) (h : ∀ m ∈ s, m < gp_legs ∧ z * x m ≤ gp_weight n r l o m) :
    Fits n r l o (dot L L) z := by
  have side (h : gp_side n (r / 512) (gp_perm r l) < 2) := by_contra fun k => h0 ((if_pos h).trans (if_neg k))
  --> side : gp_side n (r / 512) (gp_perm r l) < 2 → gp_side n (r / 512) (gp_perm r l) = (o + r / 256) % 2
  have H := ((flag (g.norm.2.1 n g.lt _ (flag hr).1)).2.1 (gp_perm r l) (Nat.mod_lt _ four_pos)).1
  --> H : gp_first n (r / 512) (gp_perm r l) + gp_count n (r / 512) (gp_perm r l) ≤ gp_legs
  have this (a b) : budget n r l a b = ∑ m ∈ range gp_legs, gp_weight n r l o m * Leg n m a b := by
    simp only [budget, gp_weight]
    split
    --> h✝ : gp_side n (r / 512) (gp_perm r l) < 2
    --> ⊢ mixture n (r / 512) (gp_perm r l) a b = ∑ x ∈ range gp_legs, (if gp_side n (r / 512) (gp_perm r l) = (o + r / 256) % 2 then if gp_first n (r / 512) (gp_perm r l) ≤ x ∧ x < gp_first n (r / 512) (gp_perm r l) + gp_count n (r / 512) (gp_perm r l) then ↑(gp_coef n (r / 512) (gp_perm r l) (x - gp_first n (r / 512) (gp_perm r l))) / 16384 / gp_scale n x else 0 else 0) * Leg n x a b
    · simp only [side ‹_›, if_true, ← mem_Ico, ite_mul, zero_mul, sum_ite_mem]
      --> ⊢ … = ∑ i ∈ range gp_legs ∩ Ico (gp_first n (r / 512) (gp_perm r l)) (gp_first n (r / 512) (gp_perm r l) + gp_count n (r / 512) (gp_perm r l)), ↑(gp_coef n (r / 512) (gp_perm r l) (i - gp_first n (r / 512) (gp_perm r l))) / 16384 / gp_scale n i * Leg n i a b
      rw [inter_eq_right.2 fun _ h => mem_range.2 ((mem_Ico.1 h).2.trans_le H)]
      --> ⊢ mixture n (r / 512) (gp_perm r l) a b = ∑ i ∈ Ico (gp_first n (r / 512) (gp_perm r l)) (gp_first n (r / 512) (gp_perm r l) + gp_count n (r / 512) (gp_perm r l)), ↑(gp_coef n (r / 512) (gp_perm r l) (i - gp_first n (r / 512) (gp_perm r l))) / 16384 / gp_scale n i * Leg n i a b
      simp [sum_Ico_eq_sum_range, mixture, div_eq_mul_inv, mul_assoc]
    --> h✝ : ¬gp_side n (r / 512) (gp_perm r l) < 2
    --> ⊢ gp_v n ↑a * gp_v n ↑b = ∑ x ∈ range gp_legs, gp_unit x 0 * Leg n x a b
    · simp [gp_unit, g.letters.1.pos.trans_le g.letters.2, g.leg_zero]
  refine ⟨hz, pair_dot .., (((psd_const hz.le).mul le).add (.sum _ fun m hm =>
    (psd_const (x := gp_weight n r l o m - if m ∈ s then z * x m else 0) ?_).mul (g.leg_psd (mem_range.1 hm)))).congr ?_, side⟩
  --> h0 : gp_weight n r l o m✝ ≠ 0;  hm : m ∈ range gp_legs
  --> ⊢ 0 ≤ gp_weight n r l o m - if m ∈ s then z * x m else 0
  · split <;> rw [sub_nonneg]
    --> h✝ : m ∈ s  ⊢ z * x m ≤ gp_weight n r l o m
    exacts [(h m ‹_›).2, g.weight_nonneg (mem_range.1 hm)]
  --> ⊢ ∀ (a b : St n), budget n r l a b - (fun a b => z * dot L L a b) a b = z * ((fun a b => ∑ m ∈ s, x m * Leg n m a b) a b - dot L L a b) + ∑ t ∈ range gp_legs, (gp_weight n r l o t - if t ∈ s then z * x t else 0) * Leg n t a b
  simp [this, sub_mul, mul_sub, inter_eq_right.2 fun m hm => mem_range.2 (h m hm).1, mul_sum, mul_assoc]

theorem covers {m k} (hr : gp_valid n r = 1) (h : gp_covers n r l o m k = 1) (le : Under L m k) : Fits n r l o (dot L L) (gp_weight n r l o m) := by
  obtain ⟨h1, h2, h3⟩ := flag h
  --> h1 : m + k < gp_legs;  h2 : 0 < gp_weight n r l o m
  --> h3 : ∀ i < k, gp_weight n r l o m ≤ gp_weight n r l o (m + (i + 1))
  refine g.fits (s := Icc m (m + k)) hr h2.ne' h2 1 (by simpa) fun i hi => ?_
  --> i : ℕ;  hi : i ∈ Icc m (m + k)  ⊢ i < gp_legs ∧ gp_weight n r l o m * 1 i ≤ gp_weight n r l o i
  rw [mem_Icc] at hi
  --> hi : m ≤ i ∧ i ≤ m + k
  obtain ⟨_ | i, rfl⟩ := Nat.exists_eq_add_of_le hi.1 <;> refine ⟨by omega, (mul_one _).trans_le ?_⟩
  --> h : gp_covers n r l o i k = 1;  le : Under L i k;  h1 : i + k < gp_legs;  h2 : 0 < gp_weight n r l o i
  --> h3 : ∀ i_1 < k, gp_weight n r l o i ≤ gp_weight n r l o (i + (i_1 + 1));  hi : i ≤ i ∧ i ≤ i + k
  --> ⊢ gp_weight n r l o i ≤ gp_weight n r l o i
  exacts [le_rfl, h3 i (by omega)]

theorem site {o : ℕ → ℕ} {G} {z : ℕ → ℝ} {Q : St n → J → ℝ} (hr : gp_valid n r = 1) (h : ∀ l < 4, Fits n r l (o l) (G l) (z l)) (hθ : 0 ≤ θ)
    (ht : t ^ 2 * gp_nsq n (r / 512) ≤ z 0 * z 1 * z 2 * z 3 * θ) (hL : dot L L = side (o · % 2) G 0) (hQ : dot Q Q = side (o · % 2) G 1) :
    Nrm (glue (t * (model n).w ·) L Q) √θ := by
  obtain ⟨hc, H⟩ := flag hr
  --> hc : r / 512 < gp_checks n;  H : ∀ l < 4, ∀ k < l, gp_perm r k ≠ gp_perm r l
  have perm (f : ℕ → ℝ) : ∏ l ∈ range 4, f l = ∏ l ∈ range 4, f (gp_perm r l) := by
    rw [prod_range, prod_range]
    --> ⊢ ∏ i, f ↑i = ∏ i, f (gp_perm r ↑i)
    symm
    --> ⊢ ∏ i, f (gp_perm r ↑i) = ∏ i, f ↑i
    exact Fintype.prod_bijective (fun l => ⟨gp_perm r l, Nat.mod_lt _ four_pos⟩)
      (Finite.injective_iff_bijective.1 (.of_lt_imp_ne fun k l h => Fin.ne_of_val_ne (H l l.2 k h))) _ _ fun _ => rfl
  choose P hP using fun s => (g.psd_side hc s).root
  --> P : ℕ → St n → St n → ℝ
  --> hP : ∀ (s : ℕ), dot (P s) (P s) = side (gp_side n (r / 512)) (mixture n (r / 512)) s
  have N : Nrm (glue (gp_D n (r / 512) ·.1) (P ((0 + r / 256) % 2)) (P ((1 + r / 256) % 2))) √(gp_nsq n (r / 512)) := by
    obtain e | e := (r / 256).mod_two_eq_zero_or_one <;> rw [Nat.add_mod, Nat.add_mod 1, e]
    --> e : r / 256 % 2 = 0
    --> ⊢ Nrm (glue (fun x => gp_D n (r / 512) ↑x) (P ((0 % 2 + 0) % 2)) (P ((1 % 2 + 0) % 2))) √(gp_nsq n (r / 512))
    exacts [g.check_nrm hc hP, (g.check_nrm hc hP).swap (by simp) (le_refl' fun _ _ => rfl)]
  let f s (e : St n) := ∏ l ∈ range 4, if o l % 2 = s then if gp_side n (r / 512) (gp_perm r l) < 2 then 1 else gp_v n e else 1
  let y s := ∏ l ∈ range 4, if o l % 2 = s then √(z l) else 1
  let R s e i := f s e * P ((s + r / 256) % 2) e i
  have le {I s} [Fintype I] {L : St n → I → ℝ} (hL : dot L L = side (o · % 2) G s) (hs : s < 2) : Le (dot (y s * L · ·) (y s * L · ·)) (dot (R s) (R s)) := by
    convert (le_side (fun l hl => ⟨(psd_const (h l hl).pos.le).mul (h l hl).psd, (h l hl).le⟩) (o · % 2) s).2 <;> ext a b <;>
      simp only [R, dot_smul, hL, hP, side]
    on_goal 2 => rw [perm]
    --> a b : St n
    --> ⊢ (y s * y s * ∏ x ∈ range 4, if o x % 2 = s then G x a b else 1) = ∏ x ∈ range 4, if o x % 2 = s then z x * G x a b else 1
    all_goals
      simp only [f, y, budget, ← prod_mul_distrib]
      refine prod_congr rfl fun l hl => ?_
      obtain ⟨h0, -, -, h1⟩ := h l (mem_range.1 hl)
      clear * - h0 h1 hs
      split_ifs <;> first | omega | simp [h0.le]
  replace N : Nrm (glue (model n).w (R 0) (R 1)) _ := N.congr fun i k => sum_congr rfl fun e _ => by
    --> i k : St n;  e : Fin (en_states n);  x✝ : e ∈ univ
    --> ⊢ R 0 e i * ((model n).w e * R 1 e k) = P ((0 + r / 256) % 2) e i * ((fun x => gp_D n (r / 512) ↑x) e * P ((1 + r / 256) % 2) e k)
    suffices gp_D n (r / 512) e = (model n).w e * (f 0 e * f 1 e) by simp only [this, R]; /-> this : gp_D n (r / 512) ↑e = (model n).w e * (f 0 e * f 1 e)  ⊢ f 0 e * P ((0 + r / 256) % 2) e i * ((model n).w e * (f 1 e * P ((1 + r / 256) % 2) e k)) = P ((0 + r / 256) % 2) e i * ((model n).w e * (f 0 e * f 1 e) * P ((1 + r / 256) % 2) e k) -/ ring
    rw [gp_D, perm, ← prod_mul_distrib]
    --> ⊢ (sp_real (sp_w n ↑e) * ∏ l ∈ range 4, if gp_side n (r / 512) (gp_perm r l) < 2 then 1 else gp_v n ↑e) = (model n).w e * ∏ x ∈ range 4, (if o x % 2 = 0 then if gp_side n (r / 512) (gp_perm r x) < 2 then 1 else gp_v n ↑e else 1) * if o x % 2 = 1 then if gp_side n (r / 512) (gp_perm r x) < 2 then 1 else gp_v n ↑e else 1
    congr! 2 with l
    --> l : ℕ;  a✝ : l ∈ range 4
    --> ⊢ (if … then 1 else gp_v n ↑e) = (if o l % 2 = 0 then if gp_side n (r / 512) (gp_perm r l) < 2 then 1 else gp_v n ↑e else 1) * if o l % 2 = 1 then if gp_side n (r / 512) (gp_perm r l) < 2 then 1 else gp_v n ↑e else 1
    obtain e | e := (o l).mod_two_eq_zero_or_one <;> simp [e]
  --> N : Nrm (glue (model n).w (R 0) (R 1)) √(gp_nsq n (r / 512))
  have h0 := (flag (g.norm.2.1 n g.lt _ hc)).1
  --> h0 : 0 < gp_nsq n (r / 512)
  have : (y 0 * y 1) ^ 2 = ∏ l ∈ range 4, z l := by
    rw [← prod_mul_distrib, ← prod_pow]
    --> ⊢ ∏ x ∈ range 4, ((if o x % 2 = 0 then √(z x) else 1) * if o x % 2 = 1 then √(z x) else 1) ^ 2 = ∏ l ∈ range 4, z l
    congr! 1 with l hl
    --> l : ℕ;  hl : l ∈ range 4
    --> ⊢ ((if o l % 2 = 0 then √(z l) else 1) * if o l % 2 = 1 then √(z l) else 1) ^ 2 = z l
    obtain e | e := (o l).mod_two_eq_zero_or_one <;> simp [e, (h l (mem_range.1 hl)).pos.le]
  obtain ⟨y0, y1⟩ := mul_ne_zero_iff.1 (sq_pos_iff.1 (this ▸ prod_pos fun l hl => (h l (mem_range.1 hl)).pos))
  --> y0 : y 0 ≠ 0;  y1 : y 1 ≠ 0
  simp only [prod_range_succ, prod_range_zero, one_mul] at this
  --> this : (y 0 * y 1) ^ 2 = z 0 * z 1 * z 2 * z 3
  replace N := (N.swap (by simp) (le hL two_pos)).swap (by simp) (le hQ one_lt_two)
  --> N : Nrm (glue (model n).w (fun x1 x2 => y 0 * L x1 x2) fun x1 x2 => y 1 * Q x1 x2) √(gp_nsq n (r / 512))
  clear_value y
  refine (N.smul (t := t / (y 0 * y 1)) (Real.sqrt_nonneg (θ / gp_nsq n (r / 512))) (Real.sqrt_nonneg (θ / gp_nsq n (r / 512))) ?_).mono
    (fun _ _ => ?_) (by simp [hθ, field]) (by simp [hθ, field])
  --> ⊢ (t / (y 0 * y 1)) ^ 2 ≤ √(θ / gp_nsq n (r / 512)) * √(θ / gp_nsq n (r / 512))
  · rw [Real.mul_self_sqrt (by positivity), div_pow, div_le_div_iff₀ (by positivity) h0, this]
    --> ⊢ t ^ 2 * gp_nsq n (r / 512) ≤ θ * (z 0 * z 1 * z 2 * z 3)
    linarith only [ht]
  --> x✝¹ : I;  x✝ : J
  --> ⊢ glue (fun x => t * (model n).w x) L Q x✝¹ x✝ = t / (y 0 * y 1) * glue (model n).w (fun x1 x2 => y 0 * L x1 x2) (fun x1 x2 => y 1 * Q x1 x2) x✝¹ x✝
  simp only [glue, mul_sum]
  --> ⊢ ∑ x, L x x✝¹ * (t * (model n).w x * Q x x✝) = ∑ i, t / (y 0 * y 1) * (y 0 * L i x✝¹ * ((model n).w i * (y 1 * Q i x✝)))
  congr! 1
  --> x✝ : Fin (en_states n);  a✝ : x✝ ∈ univ
  --> ⊢ L x✝ x✝² * (t * (model n).w x✝ * Q x✝ x✝¹) = t / (y 0 * y 1) * (y 0 * L x✝ x✝² * ((model n).w x✝ * (y 1 * Q x✝ x✝¹)))
  field_simp

theorem gate {β} [Fintype β] {p q G H z0 z1 z2 z3} (U : St n → J → ℝ) (D : St n → β → ℝ) (hr : gp_valid n r = 1) (h0 : Fits n r 0 o (dot L L) z0)
    (h1 : Fits n r 1 0 G z1) (h2 : Fits n r 2 p (dot R R) z2) (h3 : Fits n r 3 q H z3) (hθ : 0 ≤ θ)
    (ht : t ^ 2 * gp_nsq n (r / 512) ≤ z0 * z1 * z2 * z3 * θ)
    (h : ∀ a b, dot U U a b = G a b * (if q % 2 = 0 then H a b else 1) ∧ dot D D a b = if q % 2 = 1 then H a b else 1) :
    Gate o.bodd p.bodd (fun u d => glue (fun e => t * ((model n).w e * U e u * D e d)) L R) (fun _ => √θ) fun _ => √θ := by
  have {I J} [Fintype I] [Fintype J] (P : St n → I → ℝ) (Q : St n → J → ℝ) := g.site (o := ([o, 0, p].getD · q)) (L := P) (Q := Q)
    (G := ([dot L L, G, dot R R].getD · H)) (z := ([z0, z1, z2].getD · z3)) hr (fun | 0, _ => h0 | 1, _ => h1 | 2, _ => h2 | 3, _ => h3) hθ ht
  --> this : ∀ {I_1 J : Type} [inst : Fintype I_1] [inst_1 : Fintype J] (P : St n → I_1 → ℝ) (Q : St n → J → ℝ), dot P P = side (fun x => [o, 0, p].getD x q % 2) (fun x => [dot L L, G, dot R R].getD x H) 0 → dot Q Q = side (fun x => [o, 0, p].getD x q % 2) (fun x => [dot L L, G, dot R R].getD x H) 1 → Nrm (glue (fun x => t * (model n).w x) P Q) √θ
  let m {I J} (P : St n → I → ℝ) (Q : St n → J → ℝ) e (p : I × J) := P e p.1 * Q e p.2
  have hm {I J} [Fintype I] [Fintype J] (P Q) : dot (@m I J P Q) (m P Q) = _ := dot_mul ..
  --> m : {I J : Type} → (St n → I → ℝ) → (St n → J → ℝ) → St n → I × J → ℝ
  --> hm : ∀ {I J : Type} [inst : Fintype I] [inst_1 : Fintype J] (P : St n → I → ℝ) (Q : St n → J → ℝ), dot (m P Q) (m P Q) = fun a b => dot P P a b * dot Q Q a b
  cases ho : o.bodd <;> cases hp : p.bodd <;> simp only [Gate, View] <;>
    [specialize this (m (m U L) R) D; specialize this (m U L) (m D R); specialize this (m U R) (m D L); specialize this U (m (m D L) R)]
  --> this : dot (m (m U L) R) (m (m U L) R) = … → dot D D = … → Nrm (glue (fun x => t * (model n).w x) (m (m U L) R) D) √θ
  --> ho : o.bodd = false;  hp : p.bodd = false
  --> ⊢ Dom (fun p k => glue (fun e => t * ((model n).w e * U e p.1.1 * D e k)) L R p.1.2 p.2) (fun p => √θ) fun x => √θ
  all_goals
    refine (this ?_ ?_).congr fun _ _ => sum_congr rfl fun _ _ => by simp only [m]; ring
    all_goals ext; simp [hm, h, side, prod_range_succ, o.mod_two_of_bodd, p.mod_two_of_bodd, ho, hp, -mul_ite, -ite_mul, -mul_eq_mul_right_iff] <;> ring

theorem record [Nonempty I] (f : Letters α n) {e a i p b k u d} (h : gp_site n e o a i p b k u d z = 1) (hL : Under L a i) (hR : Under R b k)
    (hu : u < 2 := by omega) (hd : d < 2 := by omega) :
    Gate o.bodd p.bodd (fun x y => z • of (glue (f.piece u d x y) L R)) (fun x => gp_schur n 0 (f.ℓ x) e) fun x => gp_schur n 1 (f.ℓ x) e := by
  obtain ⟨hr, h0, h1, h2, h3, ht⟩ := flag h
  --> hr : gp_valid n (gp_ref n e) = 1;  h0 : gp_covers n (gp_ref n e) 0 o a i = 1
  --> h1 : gp_outer n e 0 u = 1;  h2 : gp_covers n (gp_ref n e) 2 p b k = 1;  h3 : gp_outer n e 1 d = 1
  --> ht : z ^ 2 * gp_nsq n (gp_ref n e / 512) ≤ gp_weight n (gp_ref n e) 0 o a * gp_share n 0 e * gp_weight n (gp_ref n e) 2 p b * gp_share n 1 e
  let x s u m := (if min m 1 = u then 1 else 0) / √(gp_schur n s m e)
  let U s u e p := x s u (f.ℓ p) * f.O e p
  have nn (s m) : 0 ≤ gp_schur n s m e := by unfold gp_schur; /-> ⊢ 0 ≤ ↑(gp_alpha n s m e) / 16777216 -/ positivity
  have pos {s u m} (h : gp_outer n e s u = 1) (hm) (k) := mul_ne_zero_iff.1 ((flag h).1.trans_le (((flag h).2 m hm).neg_resolve_left k)).ne'
  --> pos : ∀ {s u m : ℕ}, gp_outer n e s u = 1 → m < gp_letters → min m 1 = u → gp_schur n s m e ≠ 0 ∧ gp_weight n (gp_ref n e) (2 * s + 1) s m ≠ 0
  have fits {s u} (h : gp_outer n e s u = 1) (hu : u < 2) : Fits n (gp_ref n e) (2 * s + 1) s (dot (U s u) (U s u)) (gp_share n s e) := by
    refine g.fits hr (pos (m := u) h (hu.trans_le g.letters.1) (by omega)).2 (flag h).1 _ (le_refl' (f.gram _)) fun m hm => ?_
    --> m : ℕ;  hm : m ∈ range gp_letters
    --> ⊢ m < gp_legs ∧ gp_share n s e * (x s u m * x s u m) ≤ gp_weight n (gp_ref n e) (2 * s + 1) s m
    rw [mem_range] at hm
    --> hm : m < gp_letters
    refine ⟨hm.trans_le g.letters.2, ?_⟩
    --> ⊢ gp_share n s e * (x s u m * x s u m) ≤ gp_weight n (gp_ref n e) (2 * s + 1) s m
    by_cases k : min m 1 = u <;> simp [x, k, ← mul_inv, nn, -_root_.mul_inv_rev]
    --> h✝ : gp_site n e o a i p b k✝ u✝ d z = 1;  hR : Under R b k✝
    --> h2 : gp_covers n (gp_ref n e) 2 p b k✝ = 1;  k : min m 1 = u
    --> ⊢ gp_share n s e * (gp_schur n s m e)⁻¹ ≤ gp_weight n (gp_ref n e) (2 * s + 1) s m
    · exact (mul_inv_le_iff₀' ((nn ..).lt_of_ne' (pos h hm k).1)).2 (((flag h).2 m hm).neg_resolve_left k)
    --> h✝ : gp_site n e o a i p b k✝ u✝ d z = 1;  hR : Under R b k✝
    --> h2 : gp_covers n (gp_ref n e) 2 p b k✝ = 1;  k : ¬min m 1 = u
    --> ⊢ 0 ≤ gp_weight n (gp_ref n e) (2 * s + 1) s m
    · exact g.weight_nonneg (hm.trans_le g.letters.2)
  have this {s u} (h : gp_outer n e s u = 1) (p) : ind u p = x s u (f.ℓ p) * √(gp_schur n s (f.ℓ p) e) := by
    by_cases k : min (f.ℓ p) 1 = u <;> simp [x, k, ind, ← f.sec, nn, pos h (f.lt p)]
  refine (g.gate (U 0 u) (U 1 d) hr (g.covers hr h0 hL) (fits h1 hu) (g.covers hr h2 hR) (fits h3 hd) zero_le_one (ht.trans (mul_one _).ge) (by simp)).scale
    (fun p => √(gp_schur n 0 (f.ℓ p) e)) (fun p => √(gp_schur n 1 (f.ℓ p) e)) (fun _ _ _ _ => ?_) (by simp [nn]) (by simp [nn])
  --> x✝³ x✝² : α;  x✝¹ x✝ : I
  --> ⊢ (z • of (glue (f.piece u d x✝³ x✝²) L R)) x✝¹ x✝ = √(gp_schur n 0 (f.ℓ x✝³) e) * glue (fun e => z * ((model n).w e * U 0 u e x✝³ * U 1 d e x✝²)) L R x✝¹ x✝ * √(gp_schur n 1 (f.ℓ x✝²) e)
  simp only [Matrix.smul_apply, of_apply, glue, smul_eq_mul, mul_sum, sum_mul, Letters.piece, this h1 _, U]
  --> ⊢ ∑ i, z * (L i x✝¹ * ((model n).w i * (x 0 u (f.ℓ x✝³) * √(gp_schur n 0 (f.ℓ x✝³) e) * f.O i x✝³) * (ind d x✝² * f.O i x✝²) * R i x✝)) = ∑ i, √(gp_schur n 0 (f.ℓ x✝³) e) * (L i x✝¹ * (z * ((model n).w i * (x 0 u (f.ℓ x✝³) * f.O i x✝³) * (x 1 d (f.ℓ x✝²) * f.O i x✝²)) * R i x✝)) * √(gp_schur n 1 (f.ℓ x✝²) e)
  congr! 1
  --> x✝ : St n;  a✝ : x✝ ∈ univ
  --> ⊢ z * (L x✝ x✝² * ((model n).w x✝ * (x 0 u (f.ℓ x✝⁴) * √(gp_schur n 0 (f.ℓ x✝⁴) e) * f.O x✝ x✝⁴) * (ind d x✝³ * f.O x✝ x✝³) * R x✝ x✝¹)) = √(gp_schur n 0 (f.ℓ x✝⁴) e) * (L x✝ x✝² * (z * ((model n).w x✝ * (x 0 u (f.ℓ x✝⁴) * f.O x✝ x✝⁴) * (x 1 d (f.ℓ x✝³) * f.O x✝ x✝³)) * R x✝ x✝¹)) * √(gp_schur n 1 (f.ℓ x✝³) e)
  rw [this h3]
  --> ⊢ z * (L x✝ x✝² * (… * (x 1 d (f.ℓ x✝³) * √(gp_schur n 1 (f.ℓ x✝³) e) * f.O x✝ x✝³) * R x✝ x✝¹)) = …
  ring

theorem full {j a p b k} {H : St n → J → ℝ} (h : gp_full n j a p b k = 1) (hL : Under L a k) (hR : Under R b k) (hH : Under H 0 (gp_letters - 1)) :
    letI G (w : J × J) := glue (fun e => (model n).w e * H e w.1 * H e w.2) L R
    0 ≤ gp_bulk n j ∧ if p.bodd then ∀ y : I → ℝ, ∑ w, ∑ i, (∑ k, G w i k * y k) ^ 2 ≤ gp_bulk n j * ∑ k, y k ^ 2
      else ∑ w, ∑ i, ∑ k, G w i k ^ 2 ≤ gp_bulk n j := by
  obtain ⟨hr, h0, h1, h2, h3, hθ, ht⟩ := flag h
  --> hr : gp_valid n (gp_whole n j) = 1;  h0 : gp_covers n (gp_whole n j) 0 0 a k = 1
  --> h1 : gp_covers n (gp_whole n j) 1 0 0 (gp_letters - 1) = 1
  --> h2 : gp_covers n (gp_whole n j) 2 p b k = 1
  --> h3 : gp_covers n (gp_whole n j) 3 0 0 (gp_letters - 1) = 1;  hθ : 0 < gp_bulk n j
  --> ht : gp_nsq n (gp_whole n j / 512) ≤ gp_weight n (gp_whole n j) 0 0 a * gp_weight n (gp_whole n j) 1 0 0 * gp_weight n (gp_whole n j) 2 p b * gp_weight n (gp_whole n j) 3 0 0 * gp_bulk n j
  have := g.gate (t := 1) (fun e (w : J × J) => H e w.1 * H e w.2) (fun _ (_ : Unit) => 1) hr (g.covers hr h0 hL) (g.covers hr h1 hH) (g.covers hr h2 hR)
    (g.covers hr h3 hH) hθ.le (by simpa) (by rw [dot_mul]; /-> ⊢ ∀ (a b : St n), ((fun a b => dot H H a b * dot H H a b) a b = dot H H a b * if 0 % 2 = 0 then dot H H a b else 1) ∧ dot (fun x x_1 => 1) (fun x x_1 => 1) a b = if 0 % 2 = 1 then dot H H a b else 1 -/ simp [dot])
  --> this : Gate (Nat.bodd 0) p.bodd (fun u d => glue (fun e => 1 * ((model n).w e * (H e u.1 * H e u.2) * 1)) L R) (fun x => √(gp_bulk n j)) fun x => √(gp_bulk n j)
  refine ⟨hθ.le, ?_⟩
  --> ⊢ if p.bodd = true then ∀ (y : I → ℝ), ∑ w, ∑ i, (∑ k, (fun w => glue (fun e => (model n).w e * H e w.1 * H e w.2) L R) w i k * y k) ^ 2 ≤ gp_bulk n j * ∑ k, y k ^ 2 else ∑ w, ∑ i, ∑ k, (fun w => glue (fun e => (model n).w e * H e w.1 * H e w.2) L R) w i k ^ 2 ≤ gp_bulk n j
  revert this
  --> ⊢ (Gate (Nat.bodd 0) p.bodd (fun u d => glue (fun e => 1 * ((model n).w e * (H e u.1 * H e u.2) * 1)) L R) (fun x => √(gp_bulk n j)) fun x => √(gp_bulk n j)) → …
  cases p.bodd <;> simp only [Nat.bodd_zero, Gate, View] <;> intro h
  --> h : Dom (fun p k => glue (fun e => 1 * ((model n).w e * (H e p.1.1.1 * H e p.1.1.2) * 1)) L R p.1.2 p.2) (fun p => √(gp_bulk n j)) fun x => √(gp_bulk n j)
  --> ⊢ if false = true then ∀ (y : I → ℝ), ∑ x, ∑ x_1, (∑ x_2, glue (fun e => (model n).w e * H e x.1 * H e x.2) L R x_1 x_2 * y x_2) ^ 2 ≤ gp_bulk n j * ∑ k, y k ^ 2 else ∑ x, ∑ x_1, ∑ x_2, glue (fun e => (model n).w e * H e x.1 * H e x.2) L R x_1 x_2 ^ 2 ≤ gp_bulk n j
  · simpa [Fintype.sum_prod_type, hθ.le, mul_assoc] using h.sq_le 1
  --> h : Dom (fun i q => glue (fun e => 1 * ((model n).w e * (H e i.1.1 * H e i.1.2) * 1)) L R i.2 q.2) (fun p => √(gp_bulk n j)) fun q => √(gp_bulk n j)
  --> ⊢ if True then ∀ (y : I → ℝ), ∑ x, ∑ x_1, (∑ x_2, glue (fun e => (model n).w e * H e x.1 * H e x.2) L R x_1 x_2 * y x_2) ^ 2 ≤ gp_bulk n j * ∑ k, y k ^ 2 else ∑ x, ∑ x_1, ∑ x_2, glue (fun e => (model n).w e * H e x.1 * H e x.2) L R x_1 x_2 ^ 2 ≤ gp_bulk n j
  · simpa [Fintype.sum_prod_type, hθ.le, mul_assoc] using fun y : I → ℝ => h.sq_le (y ·.2)

theorem under (h : dot L L = (model n).Gam) : Under L 0 (gp_letters - 1) := by
  rw [Under, zero_add, ← Nat.range_eq_Icc_zero_sub_one _ g.letters.1.pos.ne', h]
  --> ⊢ Le (model n).Gam fun a b => ∑ i ∈ range gp_letters, Leg n i a b
  exact g.gam_le

theorem emb [DecidableEq I] [Zero I] (p : Pad (model n) I) (f : Letters α n) : Emb p.h f.O :=
  ⟨g.gam_le.congr fun a b => congrArg₂ _ (by simpa using f.gram 1 a b) (congrFun₂ p.hh a b), fun e => (p.h_vac e).trans (f.vac e).symm⟩

end Good

end
end Gap
end

section -- Gap.Foot
/-! What the columns need to know about F. -/
namespace Gap
open Finset Matrix Numerics Spin
fast_order
set_option backward.isDefEq.respectTransparency false
set_option maxHeartbeats 200000
noncomputable section

variable {B X : Type} [Fintype B] [DecidableEq B] [Zero B] [Fintype X] [DecidableEq X] [Zero X]

def energy (F : X → B → X → ℝ) (l : X → ℝ) (m : B → ℝ) (y : X → ℝ) : ℝ := ∑ i, l i * ∑ a, m a * (∑ k, F i a k * y k) ^ 2

def mass (F : X → B → X → ℝ) : ℝ := ∑ k, ∑ i, ∑ a, F i a k ^ 2

def Blocks (n z : ℕ) (F : X → B → X → ℝ) : Prop :=
  ∀ p < 2, ∀ t < 2, ∀ q < 2, ∀ y, (∀ k, sec k ≠ q → y k = 0) → energy F (ind p) (ind t) y ≤ gp_block n z p t q ^ 2 * ∑ k, y k ^ 2

structure Foot (n z : ℕ) (F : X → B → X → ℝ) : Prop where
  (symm : ∀ i a k, F k a i = F i a k) (blocks : Blocks n z F) (mass : Gap.mass F ≤ gp_mass n z) (vac : gp_fvac n ≤ F 0 0 0 ^ 2)

end
end Gap
end

section -- Gap.Column
/-! The gaps of the columns, from the blocks of F. -/
namespace Gap
open Finset Matrix Numerics Spin
fast_order
set_option backward.isDefEq.respectTransparency false
set_option maxHeartbeats 200000
noncomputable section

variable {B X Y α β Z W : Type} [Fintype B] [DecidableEq B] [Zero B] [Fintype X] [DecidableEq X] [Zero X] [Fintype Y] [DecidableEq Y] [Zero Y]
  [Fintype α] [DecidableEq α] [Zero α] [Fintype β] [DecidableEq β] [Zero β] [Fintype Z] [Fintype W]

def cut (F : X → B → X → ℝ) (u : ℕ) (i k : X) (a : B) : ℝ := ind (u % 2) i * F i a k * ind (u / 2 % 2) k

variable (α Z) in
/-- `F` is a compression of the sum of the pieces `P u`. -/
structure Half (n z g : ℕ) (x : ℝ) (F : Y → B → Y → ℝ) where
  {H : Z → Y → ℝ} {O : Z → α → ℝ} (emb : Emb H O) (M : B → Z → Z → ℝ) (P : ℕ → α → α → B → ℝ) (κ : α → ℕ) (lt : ∀ p, κ p < 2 * gp_letters)
  eq : ∀ p q a, F p a q = sand H (M a) p q
  sum : ∀ p q a, sand O (M a) p q = ∑ u ∈ range (4 * 8 ^ g), P u p q a
  flag : ∀ u < 4 * 8 ^ g, ∀ p q a, P u p q a ≠ 0 → gp_flag u 0 = sec p ∧ gp_flag u 1 = sec q
  vac : P 0 0 0 0 = x * gp_vacuum n ^ g
  view : ∀ u < 4 * 8 ^ g, ∀ t < 2, ∀ o < 2, View (Nat.bodd o) (fun p q a => ind t a * P u p q a) (gp_piece n z g u t o 0 ∘ κ) (gp_piece n z g u t o 1 ∘ κ)
  mass : Gap.mass F ≤ gp_bulk n 2 ^ g * gp_mass n z

variable {n z : ℕ} {F : X → B → X → ℝ} {A : X2.Mps B X} {m : B → ℝ} (g : Good n) (num : Facts) (hz : z < 2)

theorem sec_pair (p : α × β) : sec p = max (sec p.1) (sec p.2) := by
  by_cases h : p.1 = 0 <;> by_cases k : p.2 = 0 <;> simp [sec, Prod.ext_iff, h, k]

theorem ind_zero (a : α) : ind 0 a = if a = 0 then 1 else 0 := by simp [ind, sec]

theorem sum_ind (f : α → ℝ) : ∑ a ∈ univ.erase 0, f a = ∑ a, ind 1 a * f a := by simp [ind_one, ind_zero, sub_mul]

theorem View.sign {P : α → β → B → ℝ} {o a b} (h : View o P a b) (hm : ∀ a, m a * m a = 1) : View o (fun p q a => m a * P p q a) a b := by
  cases o
  --> h : View false P a b  ⊢ View false (fun p q a => m a * P p q a) a b
  exacts [Dom.scale h (m ·.2) 1 (by simp) (by simp [sq, hm]) (by simp), Dom.scale h 1 (m ·.2) (by simp [mul_comm]) (by simp) (by simp [sq, hm])]

include g

theorem Good.under_cut (p : Pad (model n) B) (hm : ∀ a, m a * m a = 1) {t} (ht : t < 2) :
    Under (fun e a => m a * (ind t a * p.h e a)) t (t * (gp_letters - 2)) := by
  have this (a b) : dot (fun e a => m a * (ind t a * p.h e a)) (fun e a => m a * (ind t a * p.h e a)) a b = ∑ i, ind t i * (p.h a i * p.h b i) := by
    simp +contextual [dot, mul_mul_mul_comm (m _), hm, ind]
  have h := g.letters.1
  --> h : 1 < gp_letters
  obtain rfl | rfl : t = 0 ∨ t = 1 := by omega
  --> ⊢ Under (fun e a => m a * (ind 0 a * p.h e a)) 0 (0 * (gp_letters - 2))
  · exact le_refl' (by simp only [this]; /-> ⊢ ∀ (a b : St n), ∑ i, ind 0 i * (p.h a i * p.h b i) = ∑ i ∈ Icc 0 (0 + 0 * (gp_letters - 2)), Leg n i a b -/ simp [ind_zero, g.leg_zero, p.h_vac, model, gp_v])
  --> ⊢ Under (fun e a => m a * (ind 1 a * p.h e a)) 1 (1 * (gp_letters - 2))
  refine (g.under p.hh).congr fun a b => ?_
  --> a b : St n
  --> ⊢ (fun a b => ∑ i ∈ Icc 1 (1 + 1 * (gp_letters - 2)), Leg n i a b) a b - dot … (fun e a => m a * (ind 1 a * p.h e a)) a b = (fun a b => ∑ i ∈ Icc 0 (0 + (gp_letters - 1)), Leg n i a b) a b - dot (fun a j => p.h a j) (fun a j => p.h a j) a b
  rw [this, show Icc 1 (1 + 1 * (gp_letters - 2)) = (Icc 0 (gp_letters - 1)).erase 0 by ext; simp; /-> ⊢ 1 ≤ a✝ ∧ a✝ ≤ 1 + (gp_letters - 2) ↔ 0 < a✝ ∧ a✝ ≤ gp_letters - 1 -/ omega]
  --> ⊢ (fun a b => ∑ i ∈ (Icc 0 (gp_letters - 1)).erase 0, Leg n i a b) a b - ∑ i, ind 1 i * (p.h a i * p.h b i) = …
  simp [← sum_ind, -Icc_erase_left, g.leg_zero, p.h_vac, model, gp_v, dot]

include num hz

theorem Foot.view (h : Foot n z F) (u) {t} (ht : t < 2) (o : ℕ) :
    View o.bodd (fun i k a => ind t a * cut F u i k a) (gp_foot n z u t o 0 ∘ sec) (gp_foot n z u t o 1 ∘ sec) := by
  have this (p q : ℕ) : Nrm (fun (i : X × B) k => ind (p % 2) i.1 * (ind t i.2 * (F i.1 i.2 k * ind (q % 2) k))) (gp_block n z (p % 2) t (q % 2)) := by
    refine nrm_of_sq ((num.2.2.1 n g.lt).1 z hz _ (by omega) t ht _ (by omega)).le fun y => ?_
    --> y : X → ℝ  ⊢ ∑ i, (∑ k, … * y k) ^ 2 ≤ gp_block n z (p % 2) t (q % 2) ^ 2 * ∑ k, y k ^ 2
    refine le_trans (le_of_eq_of_le ?_ (h.blocks (p % 2) (by omega) t ht (q % 2) (by omega) (ind (q % 2) * y) (by simp +contextual [ind]))) ?_
    --> ⊢ … = energy F (ind (p % 2)) (ind t) (ind (q % 2) * y)
    · simp only [energy, Fintype.sum_prod_type, mul_assoc, ← mul_sum, ind_sq, Pi.mul_apply]
    --> ⊢ gp_block n z (p % 2) t (q % 2) ^ 2 * ∑ k, (ind (q % 2) * y) k ^ 2 ≤ …
    gcongr 2
    --> k : X;  a✝ : k ∈ univ  ⊢ (ind (q % 2) * y) k ^ 2 ≤ y k ^ 2
    simp [ind]
    --> ⊢ (if sec k = q % 2 then y k ^ 2 else 0) ≤ y k ^ 2
    split <;> simp [sq_nonneg]
  cases ho : o.bodd <;> simp only [View] <;> [refine (this u (u / 2)).scale (ind (u % 2) ·.1) (ind (u / 2 % 2)) ?_ ?_ ?_;
    refine (this (u / 2) u).flip.scale (ind (u % 2)) (ind (u / 2 % 2) ·.1) ?_ ?_ ?_]
  --> ho : o.bodd = false
  --> ⊢ ∀ (i : X × B) (k : X), ind t i.2 * cut F u i.1 k i.2 = ind (u % 2) i.1 * (ind (u % 2) i.1 * (ind t i.2 * (F i.1 i.2 k * ind (u / 2 % 2) k))) * ind (u / 2 % 2) k
  all_goals intros; simp [cut, gp_foot, o.mod_two_of_bodd, ho, ind, gp_unit] <;> split_ifs <;> simp only [h.symm]

theorem Foot.half (h : Foot n z F) : Nonempty (Half X X n z 0 (F 0 0 0) F) := by
  refine ⟨emb_one, fun a => (F · a ·), cut F, sec, fun p => by linarith [sec_lt p, g.letters.1], by simp [sand], fun p q a => ?_, fun u hu p q a => ?_,
    by simp [cut, ind_zero], fun u _ t ht o _ => h.view g num hz u ht o, by simpa using h.mass⟩
  --> p q : X;  a : B
  --> ⊢ sand (fun a b => if a = b then 1 else 0) (fun x1 x2 => F x1 a x2) p q = ∑ u ∈ range (4 * 8 ^ 0), cut F u p q a
  · simp [sand, cut, sum_range_succ, ind_one]
    --> ⊢ F p a q = ind 0 p * F p a q * ind 0 q + (1 - ind 0 p) * F p a q * ind 0 q + ind 0 p * F p a q * (1 - ind 0 q) + (1 - ind 0 p) * F p a q * (1 - ind 0 q)
    ring
  --> u : ℕ;  hu : u < 4 * 8 ^ 0;  p q : X;  a : B
  --> ⊢ cut F u p q a ≠ 0 → gp_flag u 0 = sec p ∧ gp_flag u 1 = sec q
  simp [cut, ind, gp_flag]
  --> ⊢ sec q = u / 2 % 2 → sec p = u % 2 → ¬F p a q = 0 → max (u % 2) (u / 4 % 2) = sec p ∧ max (u / 2 % 2) (u / 8 % 2) = sec q
  omega

theorem Foot.grow (h : Foot n z A.F) (p : Pad (model n) B) (f : Letters α n) : Nonempty (Half (X × α) (X × St n) n z 1 (A.F 0 0 0) (p.net.grow A).F) := by
  let P u (x y : X × α) a := ∑ d, glue (f.piece (u / 4 % 2) (u / 8 % 2) x.2 y.2) p.h p.h a d * (p.j d * (ind (u / 16) d * cut A.F u x.1 y.1 d))
  refine ⟨emb_one.prod (g.emb p f), fun a x y => if x.2 = y.2 then ∑ d, A.F x.1 d y.1 * p.j d * (model n).w x.2 * p.h x.2 a * p.h x.2 d else 0,
    P, fun x => 2 * f.ℓ x.2 + sec x.1, fun x => by linarith [sec_lt x.1, f.lt x.2], fun x y a => ?_, fun x y a => ?_, fun u hu x y a k => ?_, ?_,
    fun u hu t ht o ho => ?_, ?_⟩
  --> x y : X × B;  a : B
  --> ⊢ (p.net.grow A).F x a y = sand (fun e p_1 => (if e.1 = p_1.1 then 1 else 0) * p.h e.2 p_1.2) (fun x y => if x.2 = y.2 then ∑ d, A.F x.1 d y.1 * p.j d * (model n).w x.2 * p.h x.2 a * p.h x.2 d else 0) x y
  · simp [sand, Fintype.sum_prod_type]
    --> ⊢ (p.net.grow A).F x a y = ∑ x_1, p.h x_1 x.2 * ((∑ x_2, A.F x.1 x_2 y.1 * p.j x_2 * (model n).w x_1 * p.h x_1 a * p.h x_1 x_2) * p.h x_1 y.2)
    simp only [X2.Net.grow, Pad.net, mul_sum, sum_mul, sum_comm (γ := B)]
    --> ⊢ ∑ y_1, ∑ x_1, A.F x.1 x_1 y.1 * p.j x_1 * ((model n).w y_1 * (p.h y_1 x.2 * p.h y_1 a * p.h y_1 y.2 * p.h y_1 x_1)) = ∑ x_1, ∑ i, p.h x_1 x.2 * (A.F x.1 i y.1 * p.j i * (model n).w x_1 * p.h x_1 a * p.h x_1 i * p.h x_1 y.2)
    congr! 2
    --> x✝¹ : Fin (en_states n);  a✝¹ : x✝¹ ∈ univ;  a✝ : x✝ ∈ univ
    --> ⊢ A.F x.1 x✝ y.1 * p.j x✝ * ((model n).w x✝¹ * (p.h x✝¹ x.2 * p.h x✝¹ a * p.h x✝¹ y.2 * p.h x✝¹ x✝)) = p.h x✝¹ x.2 * (A.F x.1 x✝ y.1 * p.j x✝ * (model n).w x✝¹ * p.h x✝¹ a * p.h x✝¹ x✝ * p.h x✝¹ y.2)
    ring
  --> x y : X × α;  a : B
  --> ⊢ sand (fun e p => (if e.1 = p.1 then 1 else 0) * f.O e.2 p.2) (fun x y => if x.2 = y.2 then ∑ d, A.F x.1 d y.1 * p.j d * (model n).w x.2 * p.h x.2 a * p.h x.2 d else 0) x y = ∑ u ∈ range (4 * 8 ^ 1), P u x y a
  · simp [sand, Fintype.sum_prod_type]
    --> ⊢ ∑ x_1, f.O x_1 x.2 * ((∑ x_2, A.F x.1 x_2 y.1 * p.j x_2 * (model n).w x_1 * p.h x_1 a * p.h x_1 x_2) * f.O x_1 y.2) = ∑ x_1 ∈ range 32, P x_1 x y a
    simp only [P, glue, mul_sum, sum_mul, sum_comm (γ := ℕ), sum_comm (γ := B) (α := St n)]
    --> ⊢ ∑ x_1, ∑ i, f.O x_1 x.2 * (A.F x.1 i y.1 * p.j i * (model n).w x_1 * p.h x_1 a * p.h x_1 i * f.O x_1 y.2) = ∑ x_1, ∑ y_1, ∑ x_2 ∈ range 32, p.h x_1 a * (f.piece (x_2 / 4 % 2) (x_2 / 8 % 2) x.2 y.2 x_1 * p.h x_1 y_1) * (p.j y_1 * (ind (x_2 / 16) y_1 * cut A.F x_2 x.1 y.1 y_1))
    congr! 2
    --> x✝¹ : St n;  a✝¹ : x✝¹ ∈ univ;  a✝ : x✝ ∈ univ
    --> ⊢ f.O x✝¹ x.2 * (A.F x.1 x✝ y.1 * p.j x✝ * (model n).w x✝¹ * p.h x✝¹ a * p.h x✝¹ x✝ * f.O x✝¹ y.2) = ∑ x_1 ∈ range 32, p.h x✝¹ a * (f.piece (x_1 / 4 % 2) (x_1 / 8 % 2) x.2 y.2 x✝¹ * p.h x✝¹ x✝) * (p.j x✝ * (ind (x_1 / 16) x✝ * cut A.F x_1 x.1 y.1 x✝))
    simp only [sum_range_succ, sum_range_zero, Letters.piece, cut, Nat.reduceDiv, Nat.reduceMod, ind_one]
    ring
  --> u : ℕ;  hu : u < 4 * 8 ^ 1;  x y : X × α;  a : B;  k : P u x y a ≠ 0
  --> ⊢ gp_flag u 0 = sec x ∧ gp_flag u 1 = sec y
  · obtain ⟨d, -, k⟩ := exists_ne_zero_of_sum_ne_zero k
    --> d : B
    --> k : glue (f.piece (u / 4 % 2) (u / 8 % 2) x.2 y.2) p.h p.h a d * (p.j d * (ind (u / 16) d * cut A.F u x.1 y.1 d)) ≠ 0
    obtain ⟨e, -, k⟩ := exists_ne_zero_of_sum_ne_zero ((sum_mul ..).symm.trans_ne k)
    --> e : St n;  k : p.h e a * (f.piece (u / 4 % 2) (u / 8 % 2) x.2 y.2 e * p.h e d) * … ≠ 0
    simp [Letters.piece, cut, ind, -mul_ite, -ite_mul] at k
    --> k : (¬p.h e a = 0 ∧ ((¬(model n).w e = 0 ∧ sec x.2 = u / 4 % 2 ∧ ¬f.O e x.2 = 0) ∧ sec y.2 = u / 8 % 2 ∧ ¬f.O e y.2 = 0) ∧ ¬p.h e d = 0) ∧ ¬p.j d = 0 ∧ sec d = u / 16 ∧ (sec x.1 = u % 2 ∧ ¬A.F x.1 d y.1 = 0) ∧ sec y.1 = u / 2 % 2
    simp [gp_flag, sec_pair, k]
  --> ⊢ P 0 0 0 0 = A.F 0 0 0 * gp_vacuum n ^ 1
  · simp [P, cut, ind_zero, p.j_vac, glue, Letters.piece, f.vac, p.h_vac, gp_vacuum, sum_range, mul_sum, sum_mul, model, gp_v]
    --> ⊢ ∑ x, (∏ f ∈ range 3, sp_real (sp_v n f (sp_digit n (↑x) f))) * (((sp_real (sp_w n ↑x) * ∏ f ∈ range 3, sp_real (sp_v n f (sp_digit n (↑x) f))) * ∏ f ∈ range 3, sp_real (sp_v n f (sp_digit n (↑x) f))) * ∏ f ∈ range 3, sp_real (sp_v n f (sp_digit n (↑x) f))) * A.F 0 0 0 = ∑ i, A.F 0 0 0 * (sp_real (sp_w n ↑i) * (∏ f ∈ range 3, sp_real (sp_v n f (sp_digit n (↑i) f))) ^ 4)
    congr! 1
    --> x✝ : St n;  a✝ : x✝ ∈ univ
    --> ⊢ (∏ f ∈ range 3, sp_real (sp_v n f (sp_digit n (↑x✝) f))) * (((sp_real (sp_w n ↑x✝) * ∏ f ∈ range 3, sp_real (sp_v n f (sp_digit n (↑x✝) f))) * ∏ f ∈ range 3, sp_real (sp_v n f (sp_digit n (↑x✝) f))) * ∏ f ∈ range 3, sp_real (sp_v n f (sp_digit n (↑x✝) f))) * A.F 0 0 0 = A.F 0 0 0 * (sp_real (sp_w n ↑x✝) * (∏ f ∈ range 3, sp_real (sp_v n f (sp_digit n (↑x✝) f))) ^ 4)
    ring
  --> u : ℕ;  hu : u < 4 * 8 ^ 1;  t : ℕ;  ht : t < 2;  o : ℕ;  ho : o < 2
  --> ⊢ View o.bodd (fun p q a => ind t a * P u p q a) (gp_piece n z 1 u t o 0 ∘ fun x => 2 * f.ℓ x.2 + sec x.1) (gp_piece n z 1 u t o 1 ∘ fun x => 2 * f.ℓ x.2 + sec x.1)
  · have := g.record f (num.2.1 n g.lt z hz u hu t ht o ho) (g.under_cut (m := 1) p (by simp) ht) (g.under_cut p p.j_sq (by omega))
    --> this : Gate o.bodd (gp_inner n z u t o + 1).bodd (fun x y => 1 • of (glue (f.piece (u / 4 % 2) (u / 8 % 2) x y) (fun e a => 1 a * (ind t a * p.h e a)) fun e a => p.j a * (ind (u / 16) a * p.h e a))) (fun x => gp_schur n 0 (f.ℓ x) (gp_record n z u t o)) fun x => gp_schur n 1 (f.ℓ x) (gp_record n z u t o)
    refine ((h.view g num hz u (t := u / 16) (by omega) _).grow (Nat.bodd_succ _ ▸ this)).scale 1 1 (fun x y a => ?_) ?_ ?_
    --> x y : X × α;  a : B
    --> ⊢ ind t a * P u x y a = (1 x * ∑ h', (1 • of (glue (f.piece (u / 4 % 2) (u / 8 % 2) x.2 y.2) (fun e a => 1 a * (ind t a * p.h e a)) fun e a => p.j a * (ind (u / 16) a * p.h e a))) a h' * (ind (u / 16) h' * cut A.F u x.1 y.1 h')) * 1 y
    · simp only [P, glue, mul_sum, sum_mul, one_smul, of_apply, Pi.one_apply, ind]
      congr! 2
      --> a✝¹ : x✝¹ ∈ univ;  x✝ : St n;  a✝ : x✝ ∈ univ
      --> ⊢ (if sec a = t then 1 else 0) * (p.h x✝ a * (f.piece (u / 4 % 2) (u / 8 % 2) x.2 y.2 x✝ * p.h x✝ x✝¹) * (p.j x✝¹ * ((if sec x✝¹ = u / 16 then 1 else 0) * cut A.F u x.1 y.1 x✝¹))) = 1 * (1 * ((if sec a = t then 1 else 0) * p.h x✝ a) * (f.piece (u / 4 % 2) (u / 8 % 2) x.2 y.2 x✝ * (p.j x✝¹ * ((if sec x✝¹ = u / 16 then 1 else 0) * p.h x✝ x✝¹))) * ((if sec x✝¹ = u / 16 then 1 else 0) * cut A.F u x.1 y.1 x✝¹)) * 1
      split_ifs <;> ring
    --> ⊢ ∀ (i : X × α), (gp_foot n z u (u / 16) (gp_inner n z u t o) 0 ∘ sec) i.1 * gp_schur n 0 (f.ℓ i.2) (gp_record n z u t o) * 1 i ^ 2 ≤ … i
    all_goals simp [gp_piece, Nat.mod_eq_of_lt (sec_lt _), Nat.mul_add_div, Nat.div_eq_of_lt (sec_lt _)]
  --> ⊢ Gap.mass (p.net.grow A).F ≤ gp_bulk n 2 ^ 1 * gp_mass n z
  obtain ⟨h0, N⟩ := g.full (num.2.2.1 n g.lt).2.1 (g.under p.hh) (g.under p.hh) (g.under p.hh)
  --> h0 : 0 ≤ gp_bulk n 2
  --> N : if Nat.bodd 1 = true then ∀ (y : B → ℝ), ∑ w, ∑ i, (∑ k, (fun w => glue (fun e => (model n).w e * p.h e w.1 * p.h e w.2) (fun a j => p.h a j) fun a j => p.h a j) w i k * y k) ^ 2 ≤ gp_bulk n 2 * ∑ k, y k ^ 2 else ∑ w, ∑ i, ∑ k, (fun w => glue (fun e => (model n).w e * p.h e w.1 * p.h e w.2) (fun a j => p.h a j) fun a j => p.h a j) w i k ^ 2 ≤ gp_bulk n 2
  grw [pow_one, ← h.mass]
  --> ⊢ Gap.mass (p.net.grow A).F ≤ gp_bulk n 2 * Gap.mass A.F
  simp only [Gap.mass, Fintype.sum_prod_type, sum_comm (γ := B) (α := X), mul_sum (ι := X)]
  --> ⊢ ∑ x, ∑ y, ∑ x_1, ∑ y_1, ∑ a, (p.net.grow A).F (y, y_1) a (x, x_1) ^ 2 ≤ ∑ x, ∑ i, gp_bulk n 2 * ∑ a, A.F i a x ^ 2
  gcongr with k _ i
  --> k : X;  a✝¹ : k ∈ univ;  i : X;  a✝ : i ∈ univ
  --> ⊢ ∑ x, ∑ y, ∑ a, (p.net.grow A).F (i, y) a (k, x) ^ 2 ≤ gp_bulk n 2 * ∑ a, A.F i a k ^ 2
  refine le_of_eq_of_le ?_ ((N fun d => A.F i d k * p.j d).trans_eq ?_)
  --> ⊢ … = ∑ w, ∑ i_1, (∑ k_1, (fun w => glue (fun e => (model n).w e * p.h e w.1 * p.h e w.2) (fun a j => p.h a j) fun a j => p.h a j) w i_1 k_1 * (A.F i k_1 k * p.j k_1)) ^ 2
  · simp only [Fintype.sum_prod_type, X2.Net.grow, Pad.net, glue, mul_sum, sum_mul]
    --> ⊢ ∑ x, ∑ x_1, ∑ x_2, (∑ x_3, ∑ x_4, A.F i x_3 k * p.j x_3 * ((model n).w x_4 * (p.h x_4 x_1 * p.h x_4 x_2 * p.h x_4 x * p.h x_4 x_3))) ^ 2 = ∑ x, ∑ x_1, ∑ x_2, (∑ x_3, ∑ x_4, p.h x_4 x_2 * ((model n).w x_4 * p.h x_4 x * p.h x_4 x_1 * p.h x_4 x_3) * (A.F i x_3 k * p.j x_3)) ^ 2
    rw [sum_comm]
    --> ⊢ ∑ y, ∑ x, ∑ x_1, (∑ x_2, ∑ x_3, A.F i x_2 k * p.j x_2 * ((model n).w x_3 * (p.h x_3 y * p.h x_3 x_1 * p.h x_3 x * p.h x_3 x_2))) ^ 2 = …
    congr! 6
    --> x✝⁴ : B;  a✝⁴ : x✝⁴ ∈ univ;  x✝³ : B;  a✝³ : x✝³ ∈ univ;  x✝² : B;  a✝² : x✝² ∈ univ;  x✝¹ : B
    --> a✝¹ : x✝¹ ∈ univ;  x✝ : Fin (en_states n);  a✝ : x✝ ∈ univ
    --> ⊢ A.F i x✝¹ k * p.j x✝¹ * ((model n).w x✝ * (p.h x✝ x✝⁴ * p.h x✝ x✝² * p.h x✝ x✝³ * p.h x✝ x✝¹)) = p.h x✝ x✝² * ((model n).w x✝ * p.h x✝ x✝⁴ * p.h x✝ x✝³ * p.h x✝ x✝¹) * (A.F i x✝¹ k * p.j x✝¹)
    ring
  --> ⊢ gp_bulk n 2 * ∑ k_1, (A.F i k_1 k * p.j k_1) ^ 2 = gp_bulk n 2 * ∑ a, A.F i a k ^ 2
  simp [mul_pow, sq (p.j _), p.j_sq]

variable {i k : ℕ} {x : ℝ} {C : X2.Mps B Y} (hm : ∀ a, m a * m a = 1) (m0 : m 0 = 1) (a : Half α Z n z i x A.F) (c : Half β W n z k x C.F)
include hm m0

theorem Half.join (h : i ≤ k ∧ k < 2) (w) (hw : w < 3) : Nrm (fun p q : α × β => ind (min w 1) p *
    (∑ b, m b * sand a.O (a.M b) p.1 q.1 * sand c.O (c.M b) p.2 q.2 - gp_unit w 0 * (a.P 0 p.1 q.1 0 * c.P 0 p.2 q.2 0)) * ind (w - 1) q)
    (gp_goal n z (i + k) w) := by
  let T u v t (p q : α × β) := ∑ b, ind t b * c.P v p.2 q.2 b * (m b * (ind t b * a.P u p.1 q.1 b))
  let R u v t s (p : α × β) := if gp_mask w u v t = 1 then gp_pair n z i k s (a.κ p.1) (c.κ p.2) u v t else 0
  have H := fun p : α × β => Gap.flag ((num.2.2.1 n g.lt).2.2.1 z hz k h.2 i (by omega)).1 _ (c.lt p.2) _ (a.lt p.1) w hw
  --> H : ∀ (p : α × β), ∀ s < 2, (∑ u ∈ range (4 * 8 ^ i), ∑ v ∈ range (4 * 8 ^ k), ∑ t ∈ range 2, if gp_mask w u v t = 1 then gp_pair n z i k s (a.κ p.1) (c.κ p.2) u v t else 0) ≤ gp_goal n z (i + k) w
  have : ∀ u < 4 * 8 ^ i, ∀ v < 4 * 8 ^ k, ∀ t < 2, Dom (if gp_mask w u v t = 1 then T u v t · · else 0) (R u v t 0) (R u v t 1) := fun u hu v hv t ht => by
    --> u : ℕ;  hu : u < 4 * 8 ^ i;  v : ℕ;  hv : v < 4 * 8 ^ k;  t : ℕ;  ht : t < 2
    --> ⊢ Dom (fun x1 x2 => if gp_mask w u v t = 1 then T u v t x1 x2 else 0) (R u v t 0) (R u v t 1)
    simp only [R]
    --> ⊢ Dom … (fun p => if gp_mask w u v t = 1 then gp_pair n z i k 0 (a.κ p.1) (c.κ p.2) u v t else 0) fun p => if gp_mask w u v t = 1 then gp_pair n z i k 1 (a.κ p.1) (c.κ p.2) u v t else 0
    split
    --> h✝ : gp_mask w u v t = 1  ⊢ Dom (fun x1 x2 => T u v t x1 x2) (fun p => …) fun p => …
    · obtain ⟨h0, h1, h2⟩ := num.1 (gp_split n z (i + k) u v t % 256) (by omega)
      --> h0 : 0 ≤ gp_ratio 0 (gp_split n z (i + k) u v t % 256)
      --> h1 : 0 ≤ gp_ratio 1 (gp_split n z (i + k) u v t % 256)
      --> h2 : 1 ≤ gp_ratio 0 (gp_split n z (i + k) u v t % 256) * gp_ratio 1 (gp_split n z (i + k) u v t % 256)
      have flip (b : ℕ) : ((b + 1) % 2).bodd = !(b % 2).bodd := by cases h : b.bodd <;> simp [Nat.mod_two_of_bodd, h]
      have := ((a.view u hu t ht _ ((gp_split n z (i + k) u v t % 256).mod_lt two_pos)).sign hm).join (flip _ ▸ c.view v hv t ht _ (Nat.mod_lt _ two_pos))
      --> this : Dom (fun p q => ∑ h, ind t h * c.P v p.2 q.2 h * (m h * (ind t h * a.P u p.1 q.1 h))) (fun p => (gp_piece n z i u t (gp_split n z (i + k) u v t % 256 % 2) 0 ∘ a.κ) p.1 * (gp_piece n z k v t ((gp_split n z (i + k) u v t % 256 + 1) % 2) 0 ∘ c.κ) p.2) fun q => (gp_piece n z i u t (gp_split n z (i + k) u v t % 256 % 2) 1 ∘ a.κ) q.1 * (gp_piece n z k v t ((gp_split n z (i + k) u v t % 256 + 1) % 2) 1 ∘ c.κ) q.2
      exact (this.smul (t := 1) h0 h1 (by simpa)).mono (fun _ _ => (one_mul _).symm) (fun _ => le_rfl) fun _ => le_rfl
    --> h✝ : ¬gp_mask w u v t = 1  ⊢ Dom (fun x1 x2 => 0) (fun p => 0) fun p => 0
    simp [Dom]
  simp only [← mem_range] at this
  --> this : ∀ u ∈ range (4 * 8 ^ i), ∀ v ∈ range (4 * 8 ^ k), ∀ t ∈ range 2, …
  refine (Dom.sum _ fun u hu => .sum _ fun v hv => .sum _ (this u hu v hv)).mono (fun p q => ?_) (H · 0 two_pos) (H · 1 one_lt_two)
  --> p q : α × β
  --> ⊢ … = ∑ t ∈ range (4 * 8 ^ i), ∑ t_1 ∈ range (4 * 8 ^ k), ∑ t_2 ∈ range 2, if gp_mask w t t_1 t_2 = 1 then T t t_1 t_2 p q else 0
  trans ∑ u ∈ range (4 * 8 ^ i), ∑ v ∈ range (4 * 8 ^ k), ∑ t ∈ range 2,
    ind (min w 1) p * (T u v t p q - if u = 0 ∧ v = 0 ∧ t = 0 then gp_unit w 0 * T u v t p q else 0) * ind (w - 1) q
  --> ⊢ … = ∑ u ∈ range (4 * 8 ^ i), ∑ v ∈ range (4 * 8 ^ k), ∑ t ∈ range 2, ind (min w 1) p * (T u v t p q - if u = 0 ∧ v = 0 ∧ t = 0 then gp_unit w 0 * T u v t p q else 0) * ind (w - 1) q
  · simp only [← mul_sum, ← sum_mul, sum_sub_distrib]
    --> ⊢ … = ind (min w 1) p * (∑ x ∈ range (4 * 8 ^ i), ∑ x_1 ∈ range (4 * 8 ^ k), ∑ x_2 ∈ range 2, T x x_1 x_2 p q - ∑ x ∈ range (4 * 8 ^ i), ∑ x_1 ∈ range (4 * 8 ^ k), ∑ x_2 ∈ range 2, if x = 0 ∧ x_1 = 0 ∧ x_2 = 0 then gp_unit w 0 * T x x_1 x_2 p q else 0) * ind (w - 1) q
    congr 3
    --> ⊢ ∑ b, m b * sand a.O (a.M b) p.1 q.1 * sand c.O (c.M b) p.2 q.2 = ∑ x ∈ range (4 * 8 ^ i), ∑ x_1 ∈ range (4 * 8 ^ k), ∑ x_2 ∈ range 2, T x x_1 x_2 p q
    · simp only [a.sum, c.sum, T, mul_assoc, sum_mul_sum, sum_comm (α := B), mul_sum _ _ (m _)]
      --> ⊢ ∑ x_1, ∑ x_2 ∈ range (4 * 8 ^ i), ∑ x_3 ∈ range (4 * 8 ^ k), m x_1 * (a.P x_2 p.1 q.1 x_1 * c.P x_3 p.2 q.2 x_1) = ∑ y, ∑ x_1 ∈ range (4 * 8 ^ i), ∑ x_2 ∈ range (4 * 8 ^ k), ∑ x_3 ∈ range 2, ind x_3 y * (c.P x_2 p.2 q.2 y * (m y * (ind x_3 y * a.P x_1 p.1 q.1 y)))
      congr! 3
      --> x✝² : B;  a✝² : x✝² ∈ univ;  a✝¹ : x✝¹ ∈ range (4 * 8 ^ i);  a✝ : x✝ ∈ range (4 * 8 ^ k)
      --> ⊢ m x✝² * (a.P x✝¹ p.1 q.1 x✝² * c.P x✝ p.2 q.2 x✝²) = ∑ x_1 ∈ range 2, ind x_1 x✝² * (c.P x✝ p.2 q.2 x✝² * (m x✝² * (ind x_1 x✝² * a.P x✝¹ p.1 q.1 x✝²)))
      simp only [sum_range_succ, sum_range_zero, ind_one, ind_zero]
      --> ⊢ … = 0 + (if x✝² = 0 then 1 else 0) * (c.P x✝ p.2 q.2 x✝² * (m x✝² * ((if x✝² = 0 then 1 else 0) * a.P x✝¹ p.1 q.1 x✝²))) + (1 - if x✝² = 0 then 1 else 0) * (c.P x✝ p.2 q.2 x✝² * (m x✝² * ((1 - if x✝² = 0 then 1 else 0) * a.P x✝¹ p.1 q.1 x✝²)))
      split <;> ring
    --> ⊢ gp_unit w 0 * (a.P 0 p.1 q.1 0 * c.P 0 p.2 q.2 0) = ∑ x ∈ range (4 * 8 ^ i), ∑ x_1 ∈ range (4 * 8 ^ k), ∑ x_2 ∈ range 2, if x = 0 ∧ x_1 = 0 ∧ x_2 = 0 then gp_unit w 0 * T x x_1 x_2 p q else 0
    simp [ite_and, T, ind_zero, m0, mul_comm (c.P ..)]
  --> ⊢ ∑ u ∈ range (4 * 8 ^ i), ∑ v ∈ range (4 * 8 ^ k), ∑ t ∈ range 2, ind (min w 1) p * (T u v t p q - if u = 0 ∧ v = 0 ∧ t = 0 then gp_unit w 0 * T u v t p q else 0) * ind (w - 1) q = …
  congr! 3 with u hu v hv t
  --> u : ℕ;  hu : u ∈ range (4 * 8 ^ i);  v : ℕ;  hv : v ∈ range (4 * 8 ^ k);  t : ℕ;  a✝ : t ∈ range 2
  --> ⊢ … = if gp_mask w u v t = 1 then T u v t p q else 0
  by_cases h0 : T u v t p q = 0
  --> h0 : T u v t p q = 0
  · simp [h0]
  --> h0 : ¬T u v t p q = 0
  obtain ⟨b, -, h0⟩ := exists_ne_zero_of_sum_ne_zero h0
  --> b : B;  h0 : ind t b * c.P v p.2 q.2 b * (m b * (ind t b * a.P u p.1 q.1 b)) ≠ 0
  simp only [mul_ne_zero_iff] at h0
  --> h0 : (ind t b ≠ 0 ∧ c.P v p.2 q.2 b ≠ 0) ∧ m b ≠ 0 ∧ ind t b ≠ 0 ∧ a.P u p.1 q.1 b ≠ 0
  have h1 := a.flag u (mem_range.1 hu) _ _ _ h0.2.2.2
  --> h1 : gp_flag u 0 = sec p.1 ∧ gp_flag u 1 = sec q.1
  have h2 := c.flag v (mem_range.1 hv) _ _ _ h0.1.2
  --> h2 : gp_flag v 0 = sec p.2 ∧ gp_flag v 1 = sec q.2
  have : u = 0 → v = 0 → sec p = 0 := by simp +contextual [sec_pair, ← h1.1, ← h2.1, gp_flag]
  simp only [gp_mask, h1, h2, ← sec_pair, ind, gp_unit, one_ne_zero.ite_eq_left_iff]
  --> ⊢ ((if sec p = min w 1 then 1 else 0) * (T u v t p q - if u = 0 ∧ v = 0 ∧ t = 0 then (if w = 0 then 1 else 0) * T u v t p q else 0) * if sec q = w - 1 then 1 else 0) = if u + v + t ≠ 0 ∧ sec p = min w 1 ∧ sec q = w - 1 then T u v t p q else 0
  clear * - this
  split_ifs <;> first | omega | simp

include a c in
theorem Half.gap (hx : gp_fvac n ≤ x ^ 2) (hA : ∀ i, A.s i * A.s i = 1) (hC : ∀ i, C.s i * C.s i = 1) (s0 : C.s 0 = A.s 0) (h : i ≤ k ∧ k < 2)
    {θ} (hθ : gp_goal n z (i + k) 2 ^ 2 ≤ θ ^ 2) : X2.Gap (X2.mix m A C) 0 (gp_claim n z 0) (gp_claim n z 1) θ (gp_claim n z 3) := by
  have J := a.join g num hz hm m0 c h
  --> J : ∀ w < 3, Nrm (fun p q => ind (min w 1) p * (∑ b, m b * sand a.O (a.M b) p.1 q.1 * sand c.O (c.M b) p.2 q.2 - gp_unit w 0 * (a.P 0 p.1 q.1 0 * c.P 0 p.2 q.2 0)) * ind (w - 1) q) (gp_goal n z (i + k) w)
  have N (w) (hw : w < 2) (y : X × Y → ℝ) (hy : ∀ q, ind w q * y q = y q) :
      ∑ p ∈ univ.erase 0, (X2.mix m A C *ᵥ y) p ^ 2 ≤ gp_goal n z (i + k) (w + 1) ^ 2 * ∑ q, y q ^ 2 := by
    convert ((a.emb.prod c.emb).nrm (M := fun x y => ∑ b, m b * a.M b x.1 y.1 * c.M b x.2 y.2) (if · = 1 then 1 else 0) (if · = w then 1 else 0)
      ((J (w + 1) (by omega)).congr (by simp [sand_mul, ind, gp_unit]))).sq_le fun q => y q * (A.s q.1 * C.s q.2) using 1
    --> ⊢ … = ∑ i_1, (∑ k_1, ((if sec i_1 = 1 then 1 else 0) * sand (fun e p => a.H e.1 p.1 * c.H e.2 p.2) (fun x_1 y => ∑ b, m b * a.M b x_1.1 y.1 * c.M b x_1.2 y.2) i_1 k_1 * if sec k_1 = w then 1 else 0) * (y k_1 * (A.s k_1.1 * C.s k_1.2))) ^ 2
    · simp only [← ind.eq_1, sand_mul, ← a.eq, ← c.eq, mul_assoc (ind 1 _), ← mul_sum, ind_sq, sum_ind, mulVec, dotProduct, X2.mix, of_apply]
      --> ⊢ ∑ a, ind 1 a * (∑ x, (∑ a_1, m a_1 * A.F a.1 a_1 x.1 * C.F a.2 a_1 x.2) * (A.s x.1 * C.s x.2) * y x) ^ 2 = ∑ x, ind 1 x * (∑ i, (∑ x_1, m x_1 * A.F x.1 x_1 i.1 * C.F x.2 x_1 i.2) * ind w i * (y i * (A.s i.1 * C.s i.2))) ^ 2
      congr! 4 with p _ q
      --> p : X × Y;  a✝¹ : p ∈ univ;  q : X × Y;  a✝ : q ∈ univ
      --> ⊢ (∑ a, m a * A.F p.1 a q.1 * C.F p.2 a q.2) * (A.s q.1 * C.s q.2) * y q = (∑ x, m x * A.F p.1 x q.1 * C.F p.2 x q.2) * ind w q * (y q * (A.s q.1 * C.s q.2))
      rw [mul_assoc _ (ind ..), ← mul_assoc (ind ..), hy]
      --> ⊢ … = … * (y q * (A.s q.1 * C.s q.2))
      ring
    --> ⊢ … = gp_goal n z (i + k) (w + 1) ^ 2 * ∑ k, (y k * (A.s k.1 * C.s k.2)) ^ 2
    simp [mul_pow, sq (A.s _), sq (C.s _), hA, hC]
  obtain ⟨-, -, H, h0⟩ := num.2.2.1 n g.lt
  --> H : ∀ z < 2, ∀ h < 2, ∀ g < h + 1, gp_join n z g h = 1 ∧ gp_bulk n 2 ^ g * gp_mass n z * (gp_bulk n 2 ^ h * gp_mass n z) ≤ gp_claim n z 3
  --> h0 : 0 ≤ gp_vacuum n
  refine ⟨?_, by simpa [Pi.single_apply, gp_goal] using N 0 two_pos (Pi.single 0 1) (by simp +contextual [ind_zero, Pi.single_apply, -Prod.forall]),
    fun y h => (N 1 one_lt_two y (by simp +contextual [ind, sec, h, -Prod.forall])).trans (mul_le_mul_of_nonneg_right hθ (by positivity)), ?_⟩
  --> ⊢ gp_claim n z 0 ≤ X2.mix m A C 0 0
  · have := J 0 three_pos (Pi.single 0 1) (Pi.single 0 (-1))
    --> this : 2 * ∑ i_1, ∑ k_1, Pi.single 0 1 i_1 * (fun p q => ind (min 0 1) p * (∑ b, m b * sand a.O (a.M b) p.1 q.1 * sand c.O (c.M b) p.2 q.2 - gp_unit 0 0 * (a.P 0 p.1 q.1 0 * c.P 0 p.2 q.2 0)) * ind (0 - 1) q) i_1 k_1 * Pi.single 0 (-1) k_1 ≤ ∑ i_1, (fun x => gp_goal n z (i + k) 0) i_1 * Pi.single 0 1 i_1 ^ 2 + ∑ k_1, (fun x => gp_goal n z (i + k) 0) k_1 * Pi.single 0 (-1) k_1 ^ 2
    simp [Pi.single_apply, ind_zero, gp_unit, a.vac, c.vac, gp_goal, pow_add] at this
    --> this : 2 * (x * gp_vacuum n ^ i * (x * gp_vacuum n ^ k) - ∑ x_1, m x_1 * sand a.O (a.M x_1) 0 0 * sand c.O (c.M x_1) 0 0) ≤ gp_fvac n * (gp_vacuum n ^ i * gp_vacuum n ^ k) - gp_claim n z 0 + (gp_fvac n * (gp_vacuum n ^ i * gp_vacuum n ^ k) - gp_claim n z 0)
    grw [hx] at this
    --> this : … ≤ x ^ 2 * (gp_vacuum n ^ i * gp_vacuum n ^ k) - gp_claim n z 0 + (x ^ 2 * (gp_vacuum n ^ i * gp_vacuum n ^ k) - gp_claim n z 0)
    simp [X2.mix, s0, hA, a.eq, c.eq, sand, a.emb.2, c.emb.2] at this ⊢
    --> this : 2 * (… - ∑ x_1, (m x_1 * ∑ a_1, ∑ b, a.O a_1 0 * (a.M x_1 a_1 b * a.O b 0)) * ∑ a, ∑ b, c.O a 0 * (c.M x_1 a b * c.O b 0)) ≤ …
    --> ⊢ gp_claim n z 0 ≤ ∑ x_1, (m x_1 * ∑ x_2, ∑ x_3, a.O x_2 0 * (a.M x_1 x_2 x_3 * a.O x_3 0)) * ∑ x_2, ∑ x_3, c.O x_2 0 * (c.M x_1 x_2 x_3 * c.O x_3 0)
    linarith only [this]
  --> ⊢ X2.fsq (X2.mix m A C) ≤ gp_claim n z 3
  have h0 : 0 ≤ Gap.mass A.F ∧ 0 ≤ Gap.mass C.F := by unfold Gap.mass; /-> ⊢ 0 ≤ ∑ k, ∑ i, ∑ a, A.F i a k ^ 2 ∧ 0 ≤ ∑ k, ∑ i, ∑ a, C.F i a k ^ 2 -/ constructor <;> positivity
  grw [← (H z hz k h.2 i (by omega)).2, ← mul_le_mul a.mass c.mass h0.2 (h0.1.trans a.mass), X2.fsq, sum_comm]
  --> ⊢ ∑ y, ∑ x, X2.mix m A C x y ^ 2 ≤ Gap.mass A.F * Gap.mass C.F
  simp only [Gap.mass, Fintype.sum_prod_type, sum_mul_sum (ι := X)]
  --> ⊢ ∑ x, ∑ y, ∑ x_1, ∑ y_1, X2.mix m A C (x_1, y_1) (x, y) ^ 2 ≤ ∑ x, ∑ x_1, ∑ i, ∑ j, (∑ a, A.F i a x ^ 2) * ∑ a, C.F j a x_1 ^ 2
  gcongr
  --> a : Half α Z n z i x✝¹ A.F;  c : Half β W n z k x✝¹ C.F;  hx : gp_fvac n ≤ x✝¹ ^ 2;  x✝ : X
  --> a✝³ : x✝ ∈ univ;  y✝ : Y;  a✝² : y✝ ∈ univ;  x : X;  a✝¹ : x ∈ univ;  y : Y;  a✝ : y ∈ univ
  --> ⊢ X2.mix m A C (x, y) (x✝, y✝) ^ 2 ≤ (∑ a, A.F x a x✝ ^ 2) * ∑ a, C.F y a y✝ ^ 2
  grw [X2.mix, of_apply, mul_pow, sum_mul_sq_le_sq_mul_sq]
  --> ⊢ ((∑ i, (m i * A.F (x, y).1 i (x✝, y✝).1) ^ 2) * ∑ i, C.F (x, y).2 i (x✝, y✝).2 ^ 2) * (A.s (x✝, y✝).1 * C.s (x✝, y✝).2) ^ 2 ≤ …
  simp [mul_pow, sq (A.s _), sq (C.s _), sq (m _), hA, hC, hm]

omit hm m0 in
theorem Foot.gaps (h : Foot n z A.F) (hs : ∀ i, A.s i * A.s i = 1) (p : Pad (model n) B) :
    X2.HGaps p.net A 0 0 (gp_claim n z 0) (gp_claim n z 1) (gp_claim n z 2) (gp_claim n z 3) := by
  obtain ⟨a⟩ := h.half g num hz
  --> a : Half X X n z 0 (A.F 0 0 0) A.F
  obtain ⟨c⟩ := h.grow g num hz p g.exists_letters.some
  --> c : Half (X × WithZero (Fin (gp_letters - 1) × St n)) (X × St n) n z 1 (A.F 0 0 0) (p.net.grow A).F
  have θ {i} : gp_goal n z i 2 ^ 2 ≤ gp_claim n z 2 ^ 2 := by
    rw [gp_goal, if_neg two_ne_zero]
    --> ⊢ ((if z = 1 ∧ i < 2 ∧ 2 = 2 then 0.92 else 1) * gp_claim n z 2) ^ 2 ≤ gp_claim n z 2 ^ 2
    split <;> linarith only [sq_nonneg (gp_claim n z 2)]
  refine ⟨a.gap g num hz p.j_sq ?_ a h.vac hs hs rfl ?_ θ, a.gap g num hz p.j_sq ?_ c h.vac hs ?_ ?_ ?_ θ, a.gap g num hz ?_ rfl a h.vac hs hs rfl ?_ θ,
    a.gap g num hz ?_ rfl c h.vac hs ?_ ?_ ?_ θ, c.gap g num hz ?_ rfl c h.vac ?_ ?_ rfl ?_ θ⟩ <;>
    simp [X2.Net.grow, Pad.net, p.j_vac, mul_mul_mul_comm _ (p.j _), hs, p.j_sq]

omit hz in
theorem Foot.quick (h : Foot n 1 A.F) (hs : ∀ i, A.s i * A.s i = 1) (p : Pad (model n) B) : letI x := gp_twin n
    X2.Gap (X2.mix m A A) 0 (x 0) (x 1) (0.92 * x 2) (x 3) ∧ X2.Gap (X2.mix m A (p.net.grow A)) 0 (x 0) (x 1) (0.92 * x 2) (x 3) := by
  have hz : 1 < 2 := one_lt_two
  obtain ⟨a⟩ := h.half g num hz
  --> a : Half X X n 1 0 (A.F 0 0 0) A.F
  obtain ⟨c⟩ := h.grow g num hz p g.exists_letters.some
  --> c : Half (X × WithZero (Fin (gp_letters - 1) × St n)) (X × St n) n 1 1 (A.F 0 0 0) (p.net.grow A).F
  refine ⟨a.gap g num hz hm m0 a h.vac hs hs rfl ?_ ?_, a.gap g num hz hm m0 c h.vac hs ?_ ?_ ?_ ?_⟩ <;>
    simp [X2.Net.grow, Pad.net, p.j_vac, mul_mul_mul_comm _ (p.j _), hs, p.j_sq, gp_goal, gp_claim]

end
end Gap
end

section -- X2.Norm
/-! Euclidean norms, signed inner products and logarithms. -/
namespace X2.Pf
open Finset Matrix Real
fast_order

noncomputable section

variable {ι : Type} [Fintype ι] (J x y z : ι → ℝ) {c : ℝ}

abbrev nrm : ℝ := ‖(WithLp.toLp 2 x : EuclideanSpace ℝ ι)‖

theorem nsq_eq : nsq x = nrm x ^ 2 := by simp [nsq, EuclideanSpace.norm_sq_eq]

theorem nrm_sq : nrm x ^ 2 = x ⬝ᵥ x := by rw [← nsq_eq]; /-> ⊢ nsq x = x ⬝ᵥ x -/ simp [nsq, dotProduct, sq]

theorem nrm_add : nrm (x + y) ≤ nrm x + nrm y := norm_add_le (WithLp.toLp 2 x) (WithLp.toLp 2 y)

theorem nrm_sub : nrm (x - y) ≤ nrm x + nrm y := norm_sub_le (WithLp.toLp 2 x) (WithLp.toLp 2 y)

theorem nrm_smul (c : ℝ) : nrm (c • x) = |c| * nrm x := norm_smul c (WithLp.toLp 2 x)

theorem dot_le : |x ⬝ᵥ y| ≤ nrm x * nrm y := by
  refine abs_le_of_sq_le_sq ?_ (by positivity)
  --> ⊢ (x ⬝ᵥ y) ^ 2 ≤ (nrm x * nrm y) ^ 2
  rw [mul_pow, ← nsq_eq, ← nsq_eq]
  --> ⊢ (x ⬝ᵥ y) ^ 2 ≤ nsq x * nsq y
  exact sum_mul_sq_le_sq_mul_sq ..

theorem apply_le (i : ι) : |x i| ≤ nrm x := PiLp.norm_apply_le (WithLp.toLp 2 x) i

theorem le_of_sq {a b : ℝ} (h : a ^ 2 ≤ b ^ 2) (hb : 0 ≤ b := by positivity) : a ≤ b := le_of_sq_le_sq h hb

theorem pyth (t : ℝ) : nrm (x - t • y) ^ 2 = nrm x ^ 2 - 2 * t * (y ⬝ᵥ x) + t ^ 2 * nrm y ^ 2 := by
  simp only [nrm_sq]; simp [dotProduct_comm x y]; /-> ⊢ x ⬝ᵥ x - t * y ⬝ᵥ x - t * (y ⬝ᵥ x - t * y ⬝ᵥ y) = x ⬝ᵥ x - 2 * t * y ⬝ᵥ x + t ^ 2 * y ⬝ᵥ y -/ ring

theorem nrm_single [DecidableEq ι] (o : ι) : nrm (Pi.single o 1) = 1 := by simp [nrm]

theorem sum_erase_sq [DecidableEq ι] (o : ι) : ∑ i ∈ univ.erase o, x i ^ 2 = nrm (x - x o • Pi.single o 1) ^ 2 := by
  rw [pyth, nrm_single, ← nsq_eq]; simp [nsq]; /-> ⊢ ∑ i, x i ^ 2 - x o ^ 2 = ∑ i, x i ^ 2 - 2 * x o * x o + x o ^ 2 -/ ring

/-- The norm of an oblique projection. -/
theorem geo {l w : ι → ℝ} (h : l ⬝ᵥ w = 0) (x : ι → ℝ) (t : ℝ) :
    |l ⬝ᵥ x| * nrm w ≤ nrm l * nrm x * nrm (w + t • x) := by
  obtain hw | hw := (show 0 ≤ nrm w by positivity).eq_or_lt
  --> hw : 0 = nrm w
  · rw [← hw, mul_zero]; /-> ⊢ 0 ≤ nrm l * nrm x * nrm (w + t • x) -/ positivity
  --> hw : 0 < nrm w
  have h1 := pow_le_pow_left₀ (abs_nonneg _) (dot_le l (nrm w ^ 2 • x - (x ⬝ᵥ w) • w)) 2
  --> h1 : |l ⬝ᵥ (nrm w ^ 2 • x - (x ⬝ᵥ w) • w)| ^ 2 ≤ (nrm l * nrm (nrm w ^ 2 • x - (x ⬝ᵥ w) • w)) ^ 2
  rw [sq_abs, mul_pow, pyth, nrm_smul] at h1
  --> h1 : (l ⬝ᵥ (nrm w ^ 2 • x - (x ⬝ᵥ w) • w)) ^ 2 ≤ nrm l ^ 2 * ((|nrm w ^ 2| * nrm x) ^ 2 - 2 * x ⬝ᵥ w * w ⬝ᵥ nrm w ^ 2 • x + (x ⬝ᵥ w) ^ 2 * nrm w ^ 2)
  simp only [dotProduct_sub, dotProduct_smul, h, smul_eq_mul, abs_sq, dotProduct_comm w x] at h1
  --> h1 : (nrm w ^ 2 * l ⬝ᵥ x - x ⬝ᵥ w * 0) ^ 2 ≤ nrm l ^ 2 * ((nrm w ^ 2 * nrm x) ^ 2 - 2 * x ⬝ᵥ w * (nrm w ^ 2 * x ⬝ᵥ w) + (x ⬝ᵥ w) ^ 2 * nrm w ^ 2)
  refine le_of_sq (le_of_mul_le_mul_left ?_ (pow_pos hw 2))
  --> ⊢ nrm w ^ 2 * (|l ⬝ᵥ x| * nrm w) ^ 2 ≤ nrm w ^ 2 * (nrm l * nrm x * nrm (w + t • x)) ^ 2
  rw [← sub_neg_eq_add, ← neg_smul, mul_pow, mul_pow, sq_abs, pyth]
  --> ⊢ nrm w ^ 2 * ((l ⬝ᵥ x) ^ 2 * nrm w ^ 2) ≤ nrm w ^ 2 * ((nrm l * nrm x) ^ 2 * (nrm w ^ 2 - 2 * -t * x ⬝ᵥ w + (-t) ^ 2 * nrm x ^ 2))
  linarith [sq_nonneg (nrm w * nrm l * (x ⬝ᵥ w + t * nrm x ^ 2))]

theorem fixed_point {f : (ι → ℝ) → ι → ℝ} {S : Set (ι → ℝ)} (hS : IsClosed S) (h0 : x ∈ S) (hf : S.MapsTo f S)
    (c0 : 0 ≤ c) (c1 : c < 1) (h : ∀ x ∈ S, ∀ y ∈ S, nrm (f x - f y) ≤ c * nrm (x - y)) : ∃ x ∈ S, f x = x := by
  obtain ⟨y, hy, e, -⟩ := ContractingWith.exists_fixedPoint' (K := ⟨c, c0⟩) (x := WithLp.toLp 2 x)
    (f := fun x : EuclideanSpace ℝ ι => .toLp 2 (f x)) (hS.preimage (PiLp.continuous_ofLp 2 _)).isComplete
    (fun _ h => hf h) ⟨c1, .of_dist_le_mul fun x y => by
      --> h0 : x✝ ∈ S;  x y : ↑(WithLp.ofLp ⁻¹' S)
      --> ⊢ dist (Set.MapsTo.restrict (fun x => WithLp.toLp 2 (f x.ofLp)) (WithLp.ofLp ⁻¹' S) (WithLp.ofLp ⁻¹' S) ⋯ x) (Set.MapsTo.restrict (fun x => WithLp.toLp 2 (f x.ofLp)) (WithLp.ofLp ⁻¹' S) (WithLp.ofLp ⁻¹' S) ⋯ y) ≤ ↑⟨c, c0⟩ * dist x y
      simp only [Subtype.dist_eq, dist_eq_norm]; exact h _ x.2 _ y.2⟩ h0 (edist_ne_top _ _)
  --> y : EuclideanSpace ℝ ι;  hy : y ∈ WithLp.ofLp ⁻¹' S
  --> e : Function.IsFixedPt (fun x => WithLp.toLp 2 (f x.ofLp)) y
  exact ⟨_, hy, congrArg WithLp.ofLp e⟩

def ip : ℝ := (J * x) ⬝ᵥ y

theorem ip_comm : ip J x y = ip J y x := sum_congr rfl fun _ _ => mul_right_comm ..

theorem ip_add : ip J x (y + z) = ip J x y + ip J x z := dotProduct_add ..

theorem ip_sub : ip J x (y - z) = ip J x y - ip J x z := dotProduct_sub ..

theorem ip_smul : ip J x (c • y) = c * ip J x y := dotProduct_smul ..

theorem add_ip : ip J (y + z) x = ip J y x + ip J z x := by simp only [← ip_comm J x, ip_add]

theorem sub_ip : ip J (y - z) x = ip J y x - ip J z x := by simp only [← ip_comm J x, ip_sub]

theorem smul_ip : ip J (c • y) x = c * ip J y x := by simp only [← ip_comm J x, ip_smul]

/-- `M` is symmetric for the signs `J`. -/
structure Sy (M : Matrix ι ι ℝ) (J : ι → ℝ) : Prop where
  sq : ∀ i, J i * J i = 1
  symm : ∀ i k, J i * M i k = J k * M k i

variable {J} {M : Matrix ι ι ℝ} (h : Sy M J) (x y : ι → ℝ)

section
include h

theorem Sy.ip_mul : ip J (J * x) y = x ⬝ᵥ y := by simp [ip, dotProduct, ← mul_assoc, h.sq]

theorem Sy.nrm_mul : nrm (J * x) = nrm x := by
  rw [← sq_eq_sq₀ (by positivity) (by positivity), nrm_sq, nrm_sq, ← ip, ip_comm, h.ip_mul]

theorem Sy.ip_le : |ip J x y| ≤ nrm x * nrm y := h.nrm_mul x ▸ dot_le ..

theorem Sy.adj : ip J x (M *ᵥ y) = ip J (M *ᵥ x) y := by
  simp only [ip, dotProduct, mulVec, Pi.mul_apply, mul_sum, sum_mul]
  --> ⊢ ∑ x_1, ∑ i, J x_1 * x x_1 * (M x_1 i * y i) = ∑ x_1, ∑ i, J x_1 * (M x_1 i * x i) * y x_1
  exact sum_comm.trans (sum_congr rfl fun i _ => sum_congr rfl fun k _ => by linear_combination x k * y i * h.symm k i)

theorem Sy.adj_pow [DecidableEq ι] (n : ℕ) (x y) : ip J x (M ^ n *ᵥ y) = ip J y (M ^ n *ᵥ x) := by
  induction n generalizing y with
  --> ⊢ ip J x (M ^ 0 *ᵥ y) = ip J y (M ^ 0 *ᵥ x)
  | zero => simp only [pow_zero, one_mulVec, ip_comm J x]
  --> ih : ∀ (y : ι → ℝ), ip J x (M ^ n *ᵥ y) = ip J y (M ^ n *ᵥ x)
  --> ⊢ ip J x (M ^ (n + 1) *ᵥ y) = ip J y (M ^ (n + 1) *ᵥ x)
  | succ n ih => rw [pow_succ, ← mulVec_mulVec, ih, ← h.adj, mulVec_mulVec, pow_mul_comm']

end

theorem abs_log_sub_le {m x y τ : ℝ} (hm : 0 < m) (hx : m ≤ x) (hy : m ≤ y) (h : |x - y| ≤ τ * m) :
    |log x - log y| ≤ τ := by
  wlog e : y ≤ x generalizing x y
  --> this : ∀ {x y : ℝ}, m ≤ x → m ≤ y → |x - y| ≤ τ * m → y ≤ x → |log x - log y| ≤ τ;  e : ¬y ≤ x
  · rw [abs_sub_comm] at h ⊢; /-> h : |y - x| ≤ τ * m  ⊢ |log y - log x| ≤ τ -/ exact this hy hx h (by linarith)
  --> e : y ≤ x
  have y0 := hm.trans_le hy
  --> y0 : 0 < y
  have x0 := hm.trans_le hx
  --> x0 : 0 < x
  have : 0 ≤ τ := nonneg_of_mul_nonneg_left ((abs_nonneg _).trans h) hm
  rw [abs_of_nonneg (sub_nonneg.2 (log_le_log y0 e)), ← log_div x0.ne' y0.ne']
  --> ⊢ log (x / y) ≤ τ
  grw [log_le_sub_one_of_pos (by positivity), div_sub_one y0.ne', div_le_iff₀ y0, le_abs_self (x - y), h, hy]

/-- `x = exp (l ± τ)`. -/
def Near (x l τ : ℝ) : Prop := 0 < x ∧ l - τ ≤ log x ∧ log x ≤ l + τ

theorem near_of_abs {x y τ : ℝ} (hy : 0 < y) (h : 1.01 * |x - y| ≤ τ * y) (hτ : τ ≤ 0.01) : Near x (log y) τ := by
  have h1 : y / 1.01 ≤ x := by norm_num; /-> ⊢ y / (101 / 100) ≤ x -/ nlinarith [neg_abs_le (x - y)]
  have := abs_le.1 (abs_log_sub_le (τ := τ) (y := y) (by positivity) h1 (by norm_num; linarith) (by norm_num; /-> ⊢ |x - y| ≤ τ * (y / (101 / 100)) -/ linarith))
  --> this : -τ ≤ log x - log y ∧ log x - log y ≤ τ
  exact ⟨lt_of_lt_of_le (by positivity) h1, by linarith [this.1], by linarith [this.2]⟩

end

end X2.Pf
end

section -- X2.Dom
/-! A dominant eigenvalue: existence, mixing, traces and Kato-Temple. -/
namespace X2.Pf
open Finset Matrix Real
fast_order

variable {ι : Type} [Fintype ι] {M : Matrix ι ι ℝ} {J x w o : ι → ℝ} {Λ κ ν ξ β βc θ lo : ℝ}

theorem Sy.riccati (h : Sy M J) (ho : nrm o = 1) (β0 : 0 ≤ β) (θ0 : 0 ≤ θ) (ξ0 : 0 ≤ ξ)
    (vac : lo + β * ξ ≤ o ⬝ᵥ M *ᵥ o) (col : nrm (M *ᵥ o - (o ⬝ᵥ M *ᵥ o) • o) ≤ βc)
    (rest : ∀ w, o ⬝ᵥ w = 0 → |o ⬝ᵥ M *ᵥ w| ≤ β * nrm w ∧ nrm (M *ᵥ w - (o ⬝ᵥ M *ᵥ w) • o) ≤ θ * nrm w)
    (h1 : βc + θ * ξ ≤ lo * ξ) (h2 : θ + β * ξ < lo) :
    ∃ x Λ, o ⬝ᵥ x = 1 ∧ nrm (x - o) ≤ ξ ∧ nrm x ^ 2 = 1 + nrm (x - o) ^ 2 ∧ |Λ - o ⬝ᵥ M *ᵥ o| ≤ β * ξ ∧
      M *ᵥ x = Λ • x ∧ ∀ w, ip J x w = 0 → nrm (M *ᵥ w) ≤ (θ + β * ξ) * (1 + ξ ^ 2 / 2) * nrm w := by
  have oo : o ⬝ᵥ o = 1 := by rw [← nrm_sq, ho, one_pow]
  have lo0 : 0 < lo := lt_of_le_of_lt (by positivity) h2
  let S := {x | o ⬝ᵥ x = 1 ∧ nrm (x - o) ≤ ξ}
  have perp {x} (hx : x ∈ S) := rest (x - o) (by simp [hx.1, oo])
  --> perp : ∀ {x : ι → ℝ}, x ∈ S → |o ⬝ᵥ M *ᵥ (x - o)| ≤ β * nrm (x - o) ∧ nrm (M *ᵥ (x - o) - (o ⬝ᵥ M *ᵥ (x - o)) • o) ≤ θ * nrm (x - o)
  have val {x} (hx : x ∈ S) : |o ⬝ᵥ M *ᵥ x - o ⬝ᵥ M *ᵥ o| ≤ β * ξ := by
    grw [← dotProduct_sub, ← mulVec_sub, (perp hx).1, hx.2]
  have low {x} (hx : x ∈ S) : lo ≤ o ⬝ᵥ M *ᵥ x := by linarith [(abs_le.1 (val hx)).1]
  have key {x} (hx : x ∈ S) {w} (hw : o ⬝ᵥ w = 0) : nrm (M *ᵥ w - (o ⬝ᵥ M *ᵥ w) • x) ≤ (θ + β * ξ) * nrm w := by
    grw [← sub_sub_sub_cancel_right _ _ ((o ⬝ᵥ M *ᵥ w) • o), ← smul_sub, nrm_sub, nrm_smul, hx.2,
      (rest w hw).1, (rest w hw).2]
    --> ⊢ θ * nrm w + β * nrm w * ξ ≤ (θ + β * ξ) * nrm w
    linarith
  obtain ⟨f, hf⟩ : ∃ f : (ι → ℝ) → ι → ℝ, ∀ {x}, x ∈ S → (o ⬝ᵥ M *ᵥ x) • f x = M *ᵥ x :=
    ⟨fun x => (o ⬝ᵥ M *ᵥ x)⁻¹ • M *ᵥ x, fun hx => smul_inv_smul₀ (lo0.trans_le (low hx)).ne' _⟩
  have scale {x} (hx : x ∈ S) {v u} (e : (o ⬝ᵥ M *ᵥ x) • v = u) : lo * nrm v ≤ nrm (ι := ι) u := by
    grw [← e, nrm_smul, ← le_abs_self, low hx]
  have maps : S.MapsTo f S := fun x hx => by
    --> x : ι → ℝ;  hx : x ∈ S  ⊢ f x ∈ S
    refine ⟨by simpa [(lo0.trans_le (low hx)).ne'] using congr(o ⬝ᵥ $(hf hx)), le_of_mul_le_mul_left ?_ lo0⟩
    --> ⊢ lo * nrm (f x - o) ≤ lo * ξ
    grw [scale hx (u := M *ᵥ o - (o ⬝ᵥ M *ᵥ o) • o + (M *ᵥ (x - o) - (o ⬝ᵥ M *ᵥ (x - o)) • o)), nrm_add, col,
      (perp hx).2, hx.2, h1]
    --> ⊢ (o ⬝ᵥ M *ᵥ x) • (f x - o) = M *ᵥ o - (o ⬝ᵥ M *ᵥ o) • o + (M *ᵥ (x - o) - (o ⬝ᵥ M *ᵥ (x - o)) • o)
    rw [smul_sub, hf hx, mulVec_sub, dotProduct_sub]; /-> ⊢ M *ᵥ x - (o ⬝ᵥ M *ᵥ x) • o = M *ᵥ o - (o ⬝ᵥ M *ᵥ o) • o + (M *ᵥ x - M *ᵥ o - (o ⬝ᵥ M *ᵥ x - o ⬝ᵥ M *ᵥ o) • o) -/ module
  obtain ⟨x, hx, e⟩ := fixed_point o (S := S) (c := (θ + β * ξ) / lo)
    ((isClosed_eq (by fun_prop) (by fun_prop)).and (isClosed_le (by fun_prop) (by fun_prop)))
    ⟨oo, by simpa [nrm]⟩ maps (by positivity) ((div_lt_one lo0).2 h2) fun x hx y hy => by
      --> x : ι → ℝ;  hx : x ∈ S;  y : ι → ℝ;  hy : y ∈ S  ⊢ nrm (f x - f y) ≤ (θ + β * ξ) / lo * nrm (x - y)
      rw [div_mul_eq_mul_div, le_div_iff₀' lo0]
      --> ⊢ lo * nrm (f x - f y) ≤ (θ + β * ξ) * nrm (x - y)
      refine (scale hx ?_).trans (key (maps hy) (by simp [hx.1, hy.1]))
      --> ⊢ (o ⬝ᵥ M *ᵥ x) • (f x - f y) = M *ᵥ (x - y) - (o ⬝ᵥ M *ᵥ (x - y)) • f y
      rw [smul_sub, hf hx, mulVec_sub, dotProduct_sub, sub_smul, hf hy]; /-> ⊢ M *ᵥ x - (o ⬝ᵥ M *ᵥ x) • f y = M *ᵥ x - M *ᵥ y - ((o ⬝ᵥ M *ᵥ x) • f y - M *ᵥ y) -/ abel
  --> x : ι → ℝ;  hx : x ∈ S;  e : f x = x
  have eig := (e ▸ hf hx).symm
  --> eig : M *ᵥ x = (o ⬝ᵥ M *ᵥ x) • x
  have hv := val hx
  --> hv : |o ⬝ᵥ M *ᵥ x - o ⬝ᵥ M *ᵥ o| ≤ β * ξ
  generalize o ⬝ᵥ M *ᵥ x = Λ at eig hv
  --> Λ : ℝ;  eig : M *ᵥ x = Λ • x;  hv : |Λ - o ⬝ᵥ M *ᵥ o| ≤ β * ξ
  have nx : nrm x ^ 2 = 1 + nrm (x - o) ^ 2 := by rw [← one_smul ℝ o, pyth, hx.1, ho]; /-> ⊢ nrm x ^ 2 = 1 + (nrm x ^ 2 - 2 * 1 * 1 + 1 ^ 2 * 1 ^ 2) -/ ring
  have nx' : nrm x ≤ 1 + ξ ^ 2 / 2 := le_of_sq (by grw [nx, hx.2]; /-> ⊢ 1 + ξ ^ 2 ≤ (1 + ξ ^ 2 / 2) ^ 2 -/ linarith [sq_nonneg (ξ ^ 2)])
  refine ⟨x, Λ, hx.1, hx.2, nx, hv, eig, fun w hw => ?_⟩
  --> w : ι → ℝ;  hw : ip J x w = 0
  have dual (v) : ip J v (M *ᵥ w) ≤ (θ + β * ξ) * ((1 + ξ ^ 2 / 2) * nrm v) * nrm w := by
    obtain ⟨u, t, hu, rfl⟩ : ∃ (u : _) (t : ℝ), o ⬝ᵥ u = 0 ∧ v = u + t • x :=
      ⟨v - (o ⬝ᵥ v) • x, o ⬝ᵥ v, by simp [hx.1]⟩
    --> u : ι → ℝ;  t : ℝ;  hu : o ⬝ᵥ u = 0
    --> ⊢ ip J (u + t • x) (M *ᵥ w) ≤ (θ + β * ξ) * ((1 + ξ ^ 2 / 2) * nrm (u + t • x)) * nrm w
    have := geo hu x t
    --> this : |o ⬝ᵥ x| * nrm u ≤ nrm o * nrm x * nrm (u + t • x)
    rw [hx.1, ho, abs_one, one_mul, one_mul] at this
    --> this : nrm u ≤ nrm x * nrm (u + t • x)
    grw [← nx', ← this, ← key hx hu, ← h.ip_le, ← le_abs_self, h.adj]
    --> ⊢ ip J (M *ᵥ (u + t • x)) w ≤ ip J (M *ᵥ u - (o ⬝ᵥ M *ᵥ u) • x) w
    simp [mulVec_add, mulVec_smul, eig, add_ip, sub_ip, smul_ip, hw]
  have := dual (J * M *ᵥ w)
  --> this : ip J (J * M *ᵥ w) (M *ᵥ w) ≤ (θ + β * ξ) * ((1 + ξ ^ 2 / 2) * nrm (J * M *ᵥ w)) * nrm w
  rw [h.ip_mul, h.nrm_mul, ← nrm_sq] at this
  --> this : nrm (M *ᵥ w) ^ 2 ≤ (θ + β * ξ) * ((1 + ξ ^ 2 / 2) * nrm (M *ᵥ w)) * nrm w
  have : 0 ≤ (θ + β * ξ) * (1 + ξ ^ 2 / 2) * nrm w := by positivity
  by_contra! hc
  --> hc : (θ + β * ξ) * (1 + ξ ^ 2 / 2) * nrm w < nrm (M *ᵥ w)  ⊢ False
  linarith [mul_lt_mul_of_pos_left hc (this.trans_lt hc)]

structure Dom (M : Matrix ι ι ℝ) (J x : ι → ℝ) (Λ κ ν : ℝ) : Prop extends Sy M J where
  eig : M *ᵥ x = Λ • x
  ν_pos : 0 < ν
  κ_nonneg : 0 ≤ κ
  one : 1 ≤ nrm x
  cone : ν * nrm x ^ 2 ≤ ip J x x
  gap : ∀ w, ip J x w = 0 → nrm (M *ᵥ w) ≤ κ * nrm w

namespace Dom

variable (h : Dom M J x Λ κ ν)
include h

theorem ν_le : ν ≤ ip J x x := by have := h.ν_pos; grw [← h.cone, ← h.one]; /-> this : 0 < ν  ⊢ ν ≤ ν * 1 ^ 2 -/ simp

theorem pos : 0 < ip J x x := h.ν_pos.trans_le h.ν_le

theorem left (w) : ip J x (M *ᵥ w) = Λ * ip J x w := by rw [h.adj, h.eig, smul_ip]

theorem split (v) : ∃ (w : _) (t : ℝ), ip J x w = 0 ∧ v = w + t • x :=
  ⟨v - (ip J x v / ip J x x) • x, ip J x v / ip J x x, by simp [ip_sub, ip_smul, h.pos.ne']⟩

theorem comp (hw : ip J x w = 0) (t : ℝ) : ν * nrm w ≤ nrm (w + t • x) := by
  have := geo hw x t
  --> this : |(J * x) ⬝ᵥ x| * nrm w ≤ nrm (J * x) * nrm x * nrm (w + t • x)
  grw [h.nrm_mul, ← le_abs_self, ← ip, ← h.cone] at this
  --> this : ν * nrm x ^ 2 * nrm w ≤ nrm x * nrm x * nrm (w + t • x)
  exact le_of_mul_le_mul_left (by linarith) (pow_pos (one_pos.trans_le h.one) 2)

theorem coef (hw : ip J x w = 0) (t : ℝ) : ν * |t| ≤ nrm (w + t • x) := by
  have := h.ip_le x (w + t • x)
  --> this : |ip J x (w + t • x)| ≤ nrm x * nrm (w + t • x)
  have := h.ν_pos
  --> this : 0 < ν
  refine le_of_mul_le_mul_left (le_trans ?_ ‹_›) (one_pos.trans_le h.one)
  --> ⊢ nrm x * (ν * |t|) ≤ |ip J x (w + t • x)|
  grw [ip_add, hw, zero_add, ip_smul, abs_mul, ← le_abs_self (ip ..), ← h.cone, ← le_self_pow₀ h.one two_ne_zero]
  --> ⊢ nrm x * (ν * |t|) ≤ |t| * (ν * nrm x)
  linarith

theorem temple {r ρ : ι → ℝ} {μ : ℝ} (hρ : ρ = M *ᵥ r - μ • r) : ∃ (w : _) (s : ℝ), ip J x w = 0 ∧ r = w + s • x ∧
    ν * (μ - κ) * nrm w ≤ nrm ρ ∧ ν * |s * (Λ - μ)| ≤ nrm ρ ∧ ∀ t,
    |s ^ 2 * ip J x x * (1 + t * (Λ - μ)) * (Λ - μ) - (ip J r ρ + t * ip J ρ ρ)| ≤
      (|1 - t * μ| + |t| * κ) * nrm w * nrm ρ := by
  obtain ⟨w, s, hw, rfl⟩ := h.split r
  --> w : ι → ℝ;  s : ℝ;  hw : ip J x w = 0;  hρ : ρ = M *ᵥ (w + s • x) - μ • (w + s • x)
  --> ⊢ ∃ w_1 s_1, ip J x w_1 = 0 ∧ w + s • x = w_1 + s_1 • x ∧ ν * (μ - κ) * nrm w_1 ≤ nrm ρ ∧ ν * |s_1 * (Λ - μ)| ≤ nrm ρ ∧ ∀ (t : ℝ), |s_1 ^ 2 * ip J x x * (1 + t * (Λ - μ)) * (Λ - μ) - (ip J (w + s • x) ρ + t * ip J ρ ρ)| ≤ (|1 - t * μ| + |t| * κ) * nrm w_1 * nrm ρ
  have e : ρ = M *ᵥ w - μ • w + (s * (Λ - μ)) • x := by rw [hρ, mulVec_add, mulVec_smul, h.eig]; /-> ⊢ M *ᵥ w + s • Λ • x - μ • (w + s • x) = M *ᵥ w - μ • w + (s * (Λ - μ)) • x -/ module
  have hw' : ip J x (M *ᵥ w - μ • w) = 0 := by simp [ip_sub, h.left, ip_smul, hw]
  have := h.ν_pos
  --> this : 0 < ν
  refine ⟨w, s, hw, rfl, ?_, e ▸ h.coef hw' _, fun t => ?_⟩
  --> ⊢ ν * (μ - κ) * nrm w ≤ nrm ρ
  · grw [e, ← h.comp hw', mul_assoc]
    --> ⊢ ν * ((μ - κ) * nrm w) ≤ ν * nrm (M *ᵥ w - μ • w)
    gcongr
    --> ⊢ (μ - κ) * nrm w ≤ nrm (M *ᵥ w - μ • w)
    have := nrm_sub (M *ᵥ w) (M *ᵥ w - μ • w)
    --> this : nrm (M *ᵥ w - (M *ᵥ w - μ • w)) ≤ nrm (M *ᵥ w) + nrm (M *ᵥ w - μ • w)
    grw [sub_sub_cancel, nrm_smul, ← le_abs_self, h.gap w hw] at this
    --> this : μ * nrm w ≤ κ * nrm w + nrm (M *ᵥ w - μ • w)
    linarith
  --> t : ℝ
  --> ⊢ |s ^ 2 * ip J x x * (1 + t * (Λ - μ)) * (Λ - μ) - (ip J (w + s • x) ρ + t * ip J ρ ρ)| ≤ (|1 - t * μ| + |t| * κ) * nrm w * nrm ρ
  · have b := h.ip_le ((1 - t * μ) • w + t • M *ᵥ w) ρ
    --> b : |ip J ((1 - t * μ) • w + t • M *ᵥ w) ρ| ≤ nrm ((1 - t * μ) • w + t • M *ᵥ w) * nrm ρ
    grw [nrm_add, nrm_smul, nrm_smul, h.gap w hw] at b
    --> b : |ip J ((1 - t * μ) • w + t • M *ᵥ w) ρ| ≤ (|1 - t * μ| * nrm w + |t| * (κ * nrm w)) * nrm ρ
    have e1 := congr(ip J x $e)
    --> e1 : ip J x ρ = ip J x (M *ᵥ w - μ • w + (s * (Λ - μ)) • x)
    have e2 := congr(ip J $e ρ)
    --> e2 : ip J ρ ρ = ip J (M *ᵥ w - μ • w + (s * (Λ - μ)) • x) ρ
    simp only [ip_add, hw', ip_smul, add_ip, sub_ip, smul_ip] at e1 e2 b ⊢
    --> e1 : ip J x ρ = 0 + s * (Λ - μ) * ip J x x
    --> e2 : ip J ρ ρ = ip J (M *ᵥ w) ρ - μ * ip J w ρ + s * (Λ - μ) * ip J x ρ
    --> b : |(1 - t * μ) * ip J w ρ + t * ip J (M *ᵥ w) ρ| ≤ (|1 - t * μ| * nrm w + |t| * (κ * nrm w)) * nrm ρ
    --> ⊢ |… - (ip J w ρ + s * ip J x ρ + t * ip J ρ ρ)| ≤ …
    rw [e2, abs_sub_comm]
    --> ⊢ |ip J w ρ + s * ip J x ρ + t * (ip J (M *ᵥ w) ρ - μ * ip J w ρ + s * (Λ - μ) * ip J x ρ) - …| ≤ …
    rw [e1]
    --> ⊢ |ip J w ρ + s * (0 + s * (Λ - μ) * ip J x x) + t * (ip J (M *ᵥ w) ρ - μ * ip J w ρ + s * (Λ - μ) * (0 + s * (Λ - μ) * ip J x x)) - …| ≤ …
    exact le_trans (congrArg abs (by ring)).le (b.trans_eq (by ring))

variable [DecidableEq ι]

theorem pow_eig (n : ℕ) : M ^ n *ᵥ x = Λ ^ n • x := by
  induction n with
  --> ⊢ M ^ 0 *ᵥ x = Λ ^ 0 • x
  | zero => simp
  --> ih : M ^ n *ᵥ x = Λ ^ n • x  ⊢ M ^ (n + 1) *ᵥ x = Λ ^ (n + 1) • x
  | succ n ih => rw [pow_succ, ← mulVec_mulVec, h.eig, mulVec_smul, ih]; /-> ⊢ Λ • Λ ^ n • x = Λ ^ (n + 1) • x -/ module

theorem pow_gap (hw : ip J x w = 0) (n : ℕ) : nrm (M ^ n *ᵥ w) ≤ κ ^ n * nrm w := by
  have := h.κ_nonneg
  --> this : 0 ≤ κ
  induction n generalizing w with
  --> ⊢ nrm (M ^ 0 *ᵥ w) ≤ κ ^ 0 * nrm w
  | zero => simp
  --> ih : ∀ {w : ι → ℝ}, ip J x w = 0 → nrm (M ^ n *ᵥ w) ≤ κ ^ n * nrm w
  --> ⊢ nrm (M ^ (n + 1) *ᵥ w) ≤ κ ^ (n + 1) * nrm w
  | succ n ih => grw [pow_succ, ← mulVec_mulVec, ih (by simp [h.left, hw]), h.gap w hw, pow_succ, mul_assoc]

theorem mixing (u v : ι → ℝ) (n : ℕ) :
    |u ⬝ᵥ M ^ n *ᵥ v - Λ ^ n * (u ⬝ᵥ x * ip J x v / ip J x x)| ≤ κ ^ n * (nrm u * nrm v) / ν := by
  obtain ⟨w, s, hw, rfl⟩ := h.split v
  --> w : ι → ℝ;  s : ℝ;  hw : ip J x w = 0
  --> ⊢ |u ⬝ᵥ M ^ n *ᵥ (w + s • x) - Λ ^ n * (u ⬝ᵥ x * ip J x (w + s • x) / ip J x x)| ≤ κ ^ n * (nrm u * nrm (w + s • x)) / ν
  have := h.κ_nonneg
  --> this : 0 ≤ κ
  have := h.ν_pos
  --> this : 0 < ν
  have := h.pos
  --> this : 0 < ip J x x
  grw [← h.comp hw]
  --> ⊢ … ≤ κ ^ n * (nrm u * (ν * nrm w)) / ν
  calc _ = |u ⬝ᵥ M ^ n *ᵥ w| :=
        congrArg abs (by simp [mulVec_add, mulVec_smul, h.pow_eig, ip_add, ip_smul, hw]; /-> ⊢ u ⬝ᵥ M ^ n *ᵥ w + s * (Λ ^ n * u ⬝ᵥ x) - Λ ^ n * (u ⬝ᵥ x * (s * ip J x x) / ip J x x) = u ⬝ᵥ M ^ n *ᵥ w -/ field)
    _ ≤ _ := by grw [dot_le, h.pow_gap hw]; /-> ⊢ nrm u * (κ ^ n * nrm w) ≤ κ ^ n * (nrm u * (ν * nrm w)) / ν -/ exact le_of_eq (by field)

end Dom

end X2.Pf
end

section -- X2.Trace
/-! Without its dominant eigenvalue, a matrix is its excited block plus a matrix of rank one. -/
namespace X2.Pf
open Finset Matrix Real
fast_order

variable {ι : Type} [Fintype ι] {M A C : Matrix ι ι ℝ} {x z b w : ι → ℝ} {o : ι} {Λ κ ξ β θ H : ℝ}

def Op (A : Matrix ι ι ℝ) (θ : ℝ) : Prop := 0 ≤ θ ∧ ∀ v, nrm (A *ᵥ v) ≤ θ * nrm v

theorem Op.mul (a : Op A θ) (c : Op C κ) : Op (A * C) (θ * κ) :=
  ⟨mul_nonneg a.1 c.1, fun v => by have := a.1; /-> this : 0 ≤ θ  ⊢ nrm ((A * C) *ᵥ v) ≤ θ * κ * nrm v -/ grw [← mulVec_mulVec, a.2, c.2, mul_assoc]⟩

variable [DecidableEq ι]

theorem Op.pow (a : Op A θ) : ∀ n : ℕ, Op (A ^ n) (θ ^ n)
  | 0 => by simp [Op]
  | n + 1 => by rw [pow_succ, pow_succ]; /-> ⊢ Op (A ^ n * A) (θ ^ n * θ) -/ exact (a.pow n).mul a

theorem Op.trace_le (a : Op A θ) (n : ℕ) : |trace (A ^ (n + 2))| ≤ θ ^ n * fsq A := by
  have := a.1
  --> this : 0 ≤ θ
  have e : trace (A ^ (n + 2)) = ∑ i, A i ⬝ᵥ A ^ n *ᵥ A.col i := by rw [pow_succ', pow_succ]; /-> ⊢ (A * (A ^ n * A)).trace = ∑ i, A i ⬝ᵥ A ^ n *ᵥ A.col i -/ rfl
  have cs : ∑ i, nrm (A i) * nrm (A.col i) ≤ fsq A := by
    have := sum_le_sum (s := univ) fun i _ => two_mul_le_add_sq (nrm (A i)) (nrm (A.col i))
    --> this : ∑ i, 2 * nrm (A i) * nrm (A.col i) ≤ ∑ i, (nrm (A i) ^ 2 + nrm (A.col i) ^ 2)
    simp only [← nsq_eq, sum_add_distrib, mul_assoc, ← mul_sum] at this
    --> this : 2 * ∑ i, nrm (A i) * nrm (A.col i) ≤ ∑ x, nsq (A x) + ∑ x, nsq (A.col x)
    linarith [show ∑ i, nsq (A.col i) = fsq A from sum_comm, show ∑ i, nsq (A i) = fsq A from rfl]
  grw [e, abs_sum_le_sum_abs, dot_le, (a.pow n).2, ← cs, mul_sum]
  --> ⊢ ∑ i, nrm (A i) * (θ ^ n * nrm (A.col i)) ≤ ∑ i, θ ^ n * (nrm (A i) * nrm (A.col i))
  simp only [mul_left_comm, le_rfl]

theorem Op.rank_one (a : Op A θ) (β0 : 0 ≤ β) (hb : ∀ v, |b ⬝ᵥ v| ≤ β * nrm v) (hz : nrm z ≤ ξ) (c : Op C κ) (n : ℕ) :
    |trace (C * (A - vecMulVec z b) ^ n) - trace (C * A ^ n)| ≤ κ * ((θ + β * ξ) ^ n - θ ^ n) := by
  have ξ0 := (norm_nonneg _).trans hz
  --> ξ0 : 0 ≤ ξ
  have := a.1
  --> this : 0 ≤ θ
  have N : Op (A - vecMulVec z b) (θ + β * ξ) := ⟨by positivity, fun v => by
    --> v : ι → ℝ  ⊢ nrm ((A - vecMulVec z b) *ᵥ v) ≤ (θ + β * ξ) * nrm v
    grw [sub_mulVec, nrm_sub, a.2, vecMulVec_mulVec, op_smul_eq_smul, nrm_smul, hb, hz]; /-> ⊢ θ * nrm v + β * nrm v * ξ ≤ (θ + β * ξ) * nrm v -/ linarith only⟩
  induction n generalizing C κ with
  --> ⊢ |(C * (A - vecMulVec z b) ^ 0).trace - (C * A ^ 0).trace| ≤ κ * ((θ + β * ξ) ^ 0 - θ ^ 0)
  | zero => simp
  | succ n ih =>
    --> ih : ∀ {C : Matrix ι ι ℝ} {κ : ℝ}, Op C κ → |(C * (A - vecMulVec z b) ^ n).trace - (C * A ^ n).trace| ≤ κ * ((θ + β * ξ) ^ n - θ ^ n)
    --> ⊢ |(C * (A - vecMulVec z b) ^ (n + 1)).trace - (C * A ^ (n + 1)).trace| ≤ κ * ((θ + β * ξ) ^ (n + 1) - θ ^ (n + 1))
    have := c.1
    --> this : 0 ≤ κ
    have e : trace (C * A ^ (n + 1)) = trace (C * (A - vecMulVec z b) * A ^ n) + b ⬝ᵥ (A ^ n * C) *ᵥ z := by
      rw [dotProduct_comm, ← trace_vecMulVec, ← mul_vecMulVec, ← trace_mul_cycle _ _ (A ^ n), ← trace_add, pow_succ']
      --> ⊢ (C * (A * A ^ n)).trace = (C * (A - vecMulVec z b) * A ^ n + C * vecMulVec z b * A ^ n).trace
      congr 1; /-> ⊢ C * (A * A ^ n) = C * (A - vecMulVec z b) * A ^ n + C * vecMulVec z b * A ^ n -/ noncomm_ring
    grw [e, pow_succ', ← mul_assoc, ← sub_sub, abs_sub, ih (c.mul N), hb, ((a.pow n).mul c).2, hz]
    --> ⊢ κ * (θ + β * ξ) * ((θ + β * ξ) ^ n - θ ^ n) + β * (θ ^ n * κ * ξ) ≤ κ * ((θ + β * ξ) ^ (n + 1) - θ ^ (n + 1))
    exact le_of_eq (by ring)

/-- Without its row and column `o`, `M` has norm at most `θ`. -/
structure Rest (M : Matrix ι ι ℝ) (o : ι) (θ H : ℝ) : Prop where
  op : ∀ x, x o = 0 → ∑ i ∈ univ.erase o, (M *ᵥ x) i ^ 2 ≤ θ ^ 2 * nsq x
  hs : fsq M ≤ H

variable (g : Rest M o θ H) (θ0 : 0 ≤ θ)
include g θ0

theorem Rest.le (hw : w o = 0) : nrm (M *ᵥ w - (M *ᵥ w) o • Pi.single o 1) ≤ θ * nrm w :=
  le_of_sq (by rw [← sum_erase_sq, mul_pow, ← nsq_eq]; /-> ⊢ ∑ i ∈ univ.erase o, (M *ᵥ w) i ^ 2 ≤ θ ^ 2 * nsq w -/ exact g.op w hw)

theorem Rest.trace_le (β0 : 0 ≤ β) (row : ∀ w, w o = 0 → |(M *ᵥ w) o| ≤ β * nrm w) (eig : M *ᵥ x = Λ • x) (vac : x o = 1)
    (near : nrm (x - Pi.single o 1) ≤ ξ) {L : ℕ} (hL : 2 ≤ L) : |trace (M ^ L) - Λ ^ L| ≤ θ ^ (L - 2) * H + (θ + β * ξ) ^ L := by
  obtain ⟨n, rfl⟩ := Nat.exists_eq_add_of_le' hL
  --> n : ℕ;  hL : 2 ≤ n + 2
  --> ⊢ |(M ^ (n + 2)).trace - Λ ^ (n + 2)| ≤ θ ^ (n + 2 - 2) * H + (θ + β * ξ) ^ (n + 2)
  let P (x : ι → ℝ) := 1 - vecMulVec x (Pi.single o 1)
  have p (x v) : P x *ᵥ v = v - v o • x := by simp [P, sub_mulVec, vecMulVec_mulVec]
  have hs : fsq (P (Pi.single o 1) * M * P (Pi.single o 1)) ≤ H := by
    grw [← g.hs, show P _ = diagonal (if · = o then 0 else 1) by ext; simp [P, vecMulVec, one_apply, diagonal, Pi.single_apply]; /-> ⊢ ((if i✝ = j✝ then 1 else 0) - if j✝ = o then if i✝ = o then 1 else 0 else 0) = if i✝ = j✝ then if i✝ = o then 0 else 1 else 0 -/ grind]
    --> ⊢ fsq ((diagonal fun x => if x = o then 0 else 1) * M * diagonal fun x => if x = o then 0 else 1) ≤ fsq M
    refine sum_le_sum fun i _ => sum_le_sum fun k _ => ?_
    --> i : ι;  x✝¹ : i ∈ univ;  k : ι;  x✝ : k ∈ univ  ⊢ … i k ^ 2 ≤ M i k ^ 2
    rw [mul_diagonal, diagonal_mul]; /-> ⊢ ((if i = o then 0 else 1) * M i k * if k = o then 0 else 1) ^ 2 ≤ M i k ^ 2 -/ split_ifs <;> simp [sq_nonneg]
  have pow (n : ℕ) : M ^ n *ᵥ x = Λ ^ n • x := by
    induction n <;> simp [pow_succ', ← mulVec_mulVec, mulVec_smul, smul_smul, mul_comm, *]
  have tr : trace (M ^ (n + 2)) - Λ ^ (n + 2) = trace (P x * M ^ (n + 2)) := by
    simp [trace_mul_comm (P x), P, mul_sub, mul_vecMulVec, pow, vac]
  clear_value P
  have cut (v : ι → ℝ) : nrm (v - v o • Pi.single o 1) ≤ nrm v := le_of_sq (by rw [← sum_erase_sq, ← nsq_eq]; /-> v : ι → ℝ  ⊢ ∑ i ∈ univ.erase o, v i ^ 2 ≤ nsq v -/ simp [nsq, sq_nonneg])
  have a : Op (P (Pi.single o 1) * M * P (Pi.single o 1)) θ := ⟨θ0, fun v => by
    --> v : ι → ℝ  ⊢ nrm ((P (Pi.single o 1) * M * P (Pi.single o 1)) *ᵥ v) ≤ θ * nrm v
    grw [← mulVec_mulVec, ← mulVec_mulVec, p, p, g.le θ0 (by simp), cut]⟩
  have k := a.rank_one (b := M o ᵥ* P (Pi.single o 1)) β0
    (fun v => by grw [← dotProduct_mulVec, p, ← cut v]; exact row _ (by simp)) near (a.pow 0) (n + 2)
  --> k : |((P (Pi.single o 1) * M * P (Pi.single o 1)) ^ 0 * (P (Pi.single o 1) * M * P (Pi.single o 1) - vecMulVec (x - Pi.single o 1) (M o ᵥ* P (Pi.single o 1))) ^ (n + 2)).trace - ((P (Pi.single o 1) * M * P (Pi.single o 1)) ^ 0 * (P (Pi.single o 1) * M * P (Pi.single o 1)) ^ (n + 2)).trace| ≤ θ ^ 0 * ((θ + β * ξ) ^ (n + 2) - θ ^ (n + 2))
  have s : SemiconjBy (P x) M (P x * M * P (Pi.single o 1)) := ext_iff_mulVec.2 fun v => by
    --> v : ι → ℝ  ⊢ (P x * M) *ᵥ v = (P x * M * P (Pi.single o 1) * P x) *ᵥ v
    simp [← mulVec_mulVec, p, vac, mulVec_sub M, mulVec_smul M, eig]; /-> ⊢ M *ᵥ v - (M *ᵥ v) o • x = M *ᵥ v - v o • Λ • x - ((M *ᵥ v) o - v o * Λ) • x -/ module
  have idem : P x * P x = P x := ext_iff_mulVec.2 fun v => by simp [← mulVec_mulVec, p, vac]
  rw [show _ - vecMulVec _ _ = P x * M * P (Pi.single o 1) from ext_iff_mulVec.2 fun v => by
    --> v : ι → ℝ
    --> ⊢ (P (Pi.single o 1) * M * P (Pi.single o 1) - vecMulVec (x - Pi.single o 1) (M o ᵥ* P (Pi.single o 1))) *ᵥ v = (P x * M * P (Pi.single o 1)) *ᵥ v
    simp only [sub_mulVec, vecMulVec_mulVec, op_smul_eq_smul, ← dotProduct_mulVec, ← mulVec_mulVec, p _ (M *ᵥ _), mulVec]; module] at k
  --> k : |(… * (P x * M * P (Pi.single o 1)) ^ (n + 2)).trace - …| ≤ …
  simp only [pow_zero, one_mul] at k
  --> k : |((P x * M * P (Pi.single o 1)) ^ (n + 2)).trace - (… ^ (n + 2)).trace| ≤ (θ + β * ξ) ^ (n + 2) - θ ^ (n + 2)
  rw [tr, (s.pow_right _).eq, trace_mul_comm, pow_succ', ← mul_assoc, ← mul_assoc, ← mul_assoc, idem, ← pow_succ', Nat.add_sub_cancel]
  --> ⊢ |((P x * M * P (Pi.single o 1)) ^ (n + 1 + 1)).trace| ≤ θ ^ n * H + (θ + β * ξ) ^ (n + 2)
  grw [← abs_sub_abs_le_abs_sub, a.trace_le, hs] at k
  --> k : |((P x * M * P (Pi.single o 1)) ^ (n + 2)).trace| - θ ^ n * H ≤ (θ + β * ξ) ^ (n + 2) - θ ^ (n + 2)
  linarith only [k, pow_nonneg θ0 (n + 2)]

end X2.Pf
end

section -- X2.Ring
/-! Periodic states, traces and symmetries. -/
namespace X2.Pf
open Finset Matrix

variable {B X Y : Type} [Fintype B] [Fintype X] [Fintype Y] [DecidableEq B] [DecidableEq X] [DecidableEq Y]

theorem pow_paths (M : Matrix X X ℝ) (n : ℕ) (a b : X) :
    (M ^ (n + 1)) a b = ∑ f : Fin n → X, ∏ x, M (Fin.cons (α := fun _ => X) a f x) (Fin.snoc (α := fun _ => X) f b x) := by
  induction n generalizing a with
  --> ⊢ (M ^ (0 + 1)) a b = ∑ f, ∏ x, M (Fin.cons a f x) (Fin.snoc f b x)
  | zero => simp [Fin.snoc]
  | succ n ih =>
    --> ih : ∀ (a : X), (M ^ (n + 1)) a b = ∑ f, ∏ x, M (Fin.cons a f x) (Fin.snoc f b x)
    --> ⊢ (M ^ (n + 1 + 1)) a b = ∑ f, ∏ x, M (Fin.cons a f x) (Fin.snoc f b x)
    rw [pow_succ', Matrix.mul_apply, ← (Fin.consEquiv fun _ => X).sum_comp, Fintype.sum_prod_type]
    --> ⊢ ∑ j, M a j * (M ^ (n + 1)) j b = ∑ x, ∑ y, ∏ x_1, M (Fin.cons a ((Fin.consEquiv fun x => X) (x, y)) x_1) (Fin.snoc ((Fin.consEquiv fun x => X) (x, y)) b x_1)
    simp [ih, mul_sum, Fin.prod_univ_succ (n := n + 1), Fin.consEquiv, ← Fin.cons_snoc_eq_snoc_cons]

theorem trace_paths (M : Matrix X X ℝ) (L : ℕ) [NeZero L] :
    trace (M ^ L) = ∑ i : ZMod L → X, ∏ x, M (i (x - 1)) (i x) := by
  obtain ⟨n, rfl⟩ := Nat.exists_eq_succ_of_ne_zero (NeZero.ne L)
  --> n : ℕ  ⊢ (M ^ n.succ).trace = ∑ i, ∏ x, M (i (x - 1)) (i x)
  change _ = ∑ i : Fin (n + 1) → X, ∏ x, M (i (x - 1)) (i x)
  rw [← (Fin.consEquiv fun _ => X).sum_comp, Fintype.sum_prod_type]
  --> ⊢ (M ^ n.succ).trace = ∑ x, ∑ y, ∏ x_1, M ((Fin.consEquiv fun x => X) (x, y) (x_1 - 1)) ((Fin.consEquiv fun x => X) (x, y) x_1)
  refine sum_congr rfl fun a _ => (pow_paths ..).trans (sum_congr rfl fun f _ => ?_)
  --> a : X;  x✝¹ : a ∈ univ;  f : Fin n → X;  x✝ : f ∈ univ
  --> ⊢ ∏ x, M (Fin.cons a f x) (Fin.snoc f a x) = ∏ x, M ((Fin.consEquiv fun x => X) (a, f) (x - 1)) ((Fin.consEquiv fun x => X) (a, f) x)
  exact Fintype.prod_equiv (finRotate _) _ _ fun x => by simp [Fin.snoc_eq_cons_rotate]

theorem sum_pairs {Γ : Type} [Fintype Γ] [DecidableEq Γ] (f : (Γ → X × Y) → ℝ) :
    ∑ p, f p = ∑ i : Γ → X, ∑ k : Γ → Y, f fun x => (i x, k x) := by
  rw [← (Equiv.arrowProdEquivProdArrow ..).symm.sum_comp, Fintype.sum_prod_type]; /-> ⊢ ∑ x, ∑ y, f ((Equiv.arrowProdEquivProdArrow Γ (fun i => X) fun i => Y).symm (x, y)) = ∑ i, ∑ k, f fun x => (i x, k x) -/ rfl

variable (N : Net B) (m : B → ℝ) (A : Mps B X) (C : Mps B Y) (L L' : ℕ) [NeZero L] [NeZero L']

def tens (v : X → ℝ) (w : Y → ℝ) (p : X × Y) : ℝ := v p.1 * w p.2

def state (u : ZMod L → B) : ℝ := ∑ i : ZMod L → X, ∏ x, A.F (i (x - 1)) (u x) (i x) * A.s (i x)

theorem ip_state : ip (fun u => ∏ x, m (u x)) (state A L) (state C L) = trace (mix m A C ^ L) := by
  simp only [trace_paths, sum_pairs, mix, of_apply, sum_mul, Fintype.prod_sum]
  --> ⊢ … = ∑ x, ∑ x_1, ∑ x_2, ∏ x_3, m (x_2 x_3) * A.F (x (x_3 - 1)) (x_2 x_3) (x x_3) * C.F (x_1 (x_3 - 1)) (x_2 x_3) (x_1 x_3) * (A.s (x x_3) * C.s (x_1 x_3))
  simp only [ip, dotProduct, Pi.mul_apply, mul_assoc, state, sum_mul_sum]
  --> ⊢ ∑ i, (∏ x, m (i x)) * ∑ i_1, ∑ j, (∏ x, A.F (i_1 (x - 1)) (i x) (i_1 x) * A.s (i_1 x)) * ∏ x, C.F (j (x - 1)) (i x) (j x) * C.s (j x) = ∑ x, ∑ x_1, ∑ x_2, ∏ x_3, m (x_2 x_3) * (A.F (x (x_3 - 1)) (x_2 x_3) (x x_3) * (… * (A.s (x x_3) * C.s (x_1 x_3))))
  simp only [mul_sum, ← prod_mul_distrib]
  --> ⊢ ∑ x, ∑ x_1, ∑ x_2, ∏ x_3, m (x x_3) * (A.F (x_1 (x_3 - 1)) (x x_3) (x_1 x_3) * A.s (x_1 x_3) * (C.F (x_2 (x_3 - 1)) (x x_3) (x_2 x_3) * C.s (x_2 x_3))) = …
  rw [eq_comm, sum_comm_cycle]
  --> ⊢ ∑ z, ∑ x, ∑ y, ∏ x_1, m (z x_1) * (A.F (x (x_1 - 1)) (z x_1) (x x_1) * (C.F (y (x_1 - 1)) (z x_1) (y x_1) * (A.s (x x_1) * C.s (y x_1)))) = …
  exact sum_congr rfl fun _ _ => sum_congr rfl fun _ _ => sum_congr rfl fun _ _ => prod_congr rfl fun _ _ => by ring

theorem dot_state : state A L ⬝ᵥ state C L = trace (mix 1 A C ^ L) := by simp [← ip_state, ip, dotProduct]

theorem row_state : N.row L *ᵥ state A L = state (N.grow A) L := by
  ext u
  --> u : ZMod L → B  ⊢ (N.row L *ᵥ state A L) u = state (N.grow A) L u
  simp only [state, sum_pairs, Net.grow, sum_mul, Fintype.prod_sum]
  --> ⊢ (N.row L *ᵥ state A L) u = ∑ x, ∑ x_1, ∑ x_2, ∏ x_3, A.F (x (x_3 - 1)) (x_2 x_3) (x x_3) * N.j (x_2 x_3) * N.T (x_1 (x_3 - 1)) (u x_3) (x_1 x_3) (x_2 x_3) * (A.s (x x_3) * N.j (x_1 x_3))
  simp only [mulVec, dotProduct, state, Net.row, of_apply, mul_sum, sum_mul, ← prod_mul_distrib]
  --> ⊢ ∑ i, ∑ x, ∑ x_1, ∏ x_2, N.j (x_1 x_2) * N.j (i x_2) * N.T (x_1 (x_2 - 1)) (u x_2) (x_1 x_2) (i x_2) * (A.F (x (x_2 - 1)) (i x_2) (x x_2) * A.s (x x_2)) = …
  rw [eq_comm, sum_comm_cycle]
  --> ⊢ ∑ z, ∑ x, ∑ y, ∏ x_1, A.F (x (x_1 - 1)) (z x_1) (x x_1) * N.j (z x_1) * N.T (y (x_1 - 1)) (u x_1) (y x_1) (z x_1) * (A.s (x x_1) * N.j (y x_1)) = …
  exact sum_congr rfl fun _ _ => sum_congr rfl fun _ _ => sum_congr rfl fun _ _ => prod_congr rfl fun _ _ => by ring

theorem Z_eq : N.Z L L' = trace (N.row L ^ L') := by
  have e (f : (ZMod L × ZMod L' → B) → ℝ) : ∑ h, f h = ∑ h : ZMod L' → ZMod L → B, f fun x => h x.2 x.1 :=
    Fintype.sum_equiv ⟨fun h y x => h (x, y), fun h x => h x.2 x.1, fun _ => rfl, fun _ => rfl⟩ _ _ fun _ => rfl
  rw [← trace_transpose, transpose_pow, trace_paths, Net.Z, contract, sum_comm]
  --> ⊢ ∑ y, ∑ x, ∏ x_1, N.j (x x_1) * N.j (y x_1) * N.T (x (x_1 - (1, 0))) (y x_1) (x x_1) (y (x_1 - (0, 1))) = ∑ i, ∏ x, (N.row L)ᵀ (i (x - 1)) (i x)
  simp only [e, transpose_apply, Net.row, of_apply, Fintype.prod_sum]
  --> ⊢ ∑ x, ∑ x_1, ∏ x_2, N.j (x_1 x_2.2 x_2.1) * N.j (x x_2.2 x_2.1) * N.T (x_1 (x_2 - (1, 0)).2 (x_2 - (1, 0)).1) (x x_2.2 x_2.1) (x_1 x_2.2 x_2.1) (x (x_2 - (0, 1)).2 (x_2 - (0, 1)).1) = ∑ i, ∑ x, ∏ i_1, ∏ x_1, N.j (x i_1 x_1) * N.j (i (i_1 - 1) x_1) * N.T (x i_1 (x_1 - 1)) (i i_1 x_1) (x i_1 x_1) (i (i_1 - 1) x_1)
  refine sum_congr rfl fun v _ => sum_congr rfl fun h _ => ?_
  --> v : ZMod L' → ZMod L → B;  x✝¹ : v ∈ univ;  h : ZMod L' → ZMod L → B;  x✝ : h ∈ univ
  --> ⊢ ∏ x, N.j (h x.2 x.1) * N.j (v x.2 x.1) * N.T (h (x - (1, 0)).2 (x - (1, 0)).1) (v x.2 x.1) (h x.2 x.1) (v (x - (0, 1)).2 (x - (0, 1)).1) = ∏ i, ∏ x, N.j (h i x) * N.j (v (i - 1) x) * N.T (h i (x - 1)) (v i x) (h i x) (v (i - 1) x)
  simp only [Fintype.prod_prod_type_right, prod_mul_distrib, Prod.mk_sub_mk, sub_zero,
    ← (Equiv.subRight 1).prod_comp fun y => ∏ x, N.j (v y x), Equiv.subRight_apply]

variable {N A C} {σ : B → ℝ}

theorem sy_row (h : N.Symm σ) : Sy (N.row L) fun u => ∏ x, N.j (u x) := by
  refine ⟨fun _ => by simp [← prod_mul_distrib, h.j_sq], fun u d => ?_⟩
  --> u d : ZMod L → B  ⊢ (∏ x, N.j (u x)) * N.row L u d = (∏ x, N.j (d x)) * N.row L d u
  have e (l r x) : N.T l (d x) r (u x) = σ r * σ l * N.T l (u x) r (d x) := by rw [h.flipD, h.flipX, h.flipD]
  simp only [Net.row, of_apply, mul_sum, e, prod_mul_distrib]
  --> ⊢ ∑ i, (∏ x, N.j (u x)) * (((∏ x, N.j (i x)) * ∏ x, N.j (d x)) * ∏ x, N.T (i (x - 1)) (u x) (i x) (d x)) = ∑ i, (∏ x, N.j (d x)) * (((∏ x, N.j (i x)) * ∏ x, N.j (u x)) * (((∏ x, σ (i x)) * ∏ x, σ (i (x - 1))) * ∏ x, N.T (i (x - 1)) (u x) (i x) (d x)))
  refine sum_congr rfl fun i _ => ?_
  --> i : ZMod L → B;  x✝ : i ∈ univ
  --> ⊢ (∏ x, N.j (u x)) * (((∏ x, N.j (i x)) * ∏ x, N.j (d x)) * ∏ x, N.T (i (x - 1)) (u x) (i x) (d x)) = (∏ x, N.j (d x)) * (((∏ x, N.j (i x)) * ∏ x, N.j (u x)) * (((∏ x, σ (i x)) * ∏ x, σ (i (x - 1))) * ∏ x, N.T (i (x - 1)) (u x) (i x) (d x)))
  rw [show ∏ x, σ (i (x - 1)) = _ from (Equiv.subRight 1).prod_comp fun x => σ (i x),
    show (∏ x, σ (i x)) * ∏ x, σ (i x) = 1 by simp [← prod_mul_distrib, h.σ_sq]]
  --> ⊢ … = (∏ x, N.j (d x)) * (((∏ x, N.j (i x)) * ∏ x, N.j (u x)) * (1 * …))
  ring

theorem symm_grow (h : N.Symm σ) (hA : A.Symm σ) : (N.grow A).Symm σ := by
  refine ⟨fun p => by simp [Net.grow, mul_mul_mul_comm _ (N.j _), h.j_sq, hA.s_sq], fun p u q => ?_⟩
  --> p : X × B;  u : B;  q : X × B  ⊢ (N.grow A).F q u p = σ u * (N.grow A).F p u q
  simp only [Net.grow, mul_sum, hA.flip p.1, h.flipX p.2]
  --> ⊢ ∑ x, σ x * A.F p.1 x q.1 * N.j x * (σ u * σ x * N.T p.2 u q.2 x) = ∑ i, σ u * (A.F p.1 i q.1 * N.j i * N.T p.2 u q.2 i)
  exact sum_congr rfl fun d _ => by have := h.σ_sq d; /-> d : B;  x✝ : d ∈ univ;  this : σ d * σ d = 1  ⊢ σ d * A.F p.1 d q.1 * N.j d * (σ u * σ d * N.T p.2 u q.2 d) = σ u * (A.F p.1 d q.1 * N.j d * N.T p.2 u q.2 d) -/ grind

theorem sy_mix (h : N.Symm σ) (hA : A.Symm σ) (hC : C.Symm σ) : Sy (mix m A C) (tens A.s C.s) := by
  refine ⟨fun p => by simp [tens, mul_mul_mul_comm _ (C.s _), hC.s_sq, hA.s_sq], fun p q => ?_⟩
  --> p q : X × Y  ⊢ tens A.s C.s p * mix m A C p q = tens A.s C.s q * mix m A C q p
  have e (a) : m a * A.F q.1 a p.1 * C.F q.2 a p.2 = m a * A.F p.1 a q.1 * C.F p.2 a q.2 := by
    rw [hA.flip, hC.flip]; have := h.σ_sq a; /-> this : σ a * σ a = 1  ⊢ m a * (σ a * A.F p.1 a q.1) * (σ a * C.F p.2 a q.2) = m a * A.F p.1 a q.1 * C.F p.2 a q.2 -/ grind
  simp only [mix, of_apply, tens, e]
  --> ⊢ A.s p.1 * C.s p.2 * ((∑ a, m a * A.F p.1 a q.1 * C.F p.2 a q.2) * (A.s q.1 * C.s q.2)) = A.s q.1 * C.s q.2 * ((∑ a, m a * A.F p.1 a q.1 * C.F p.2 a q.2) * (A.s p.1 * C.s p.2))
  ring

end X2.Pf
end

section -- Sig.Eig
/-! The dominant eigenvalue of a horizontal transfer matrix. A similar matrix gives the rate of mixing. -/
namespace Sig
open Finset Matrix Real Kronecker X2 X2.Pf
fast_order
set_option maxHeartbeats 200000

variable {B X Y : Type} [Fintype B] [Fintype X] [Fintype Y] {a b : ℝ}

theorem nsq_kron {X' Y'} [Fintype X'] [Fintype Y'] {P : Matrix X' X ℝ} {Q : Matrix Y' Y ℝ} (hP : ∀ v, nsq (P *ᵥ v) ≤ a * nsq v)
    (hQ : ∀ v, nsq (Q *ᵥ v) ≤ b * nsq v) (a0 : 0 ≤ a) (R) : nsq (P ⊗ₖ Q *ᵥ R) ≤ a * b * nsq R :=
  calc _ = ∑ k, nsq (P *ᵥ fun i => (Q *ᵥ fun l => R (i, l)) k) := (Fintype.sum_prod_type_right _).trans <| by
        --> ⊢ ∑ y, ∑ x, (kroneckerMap (fun x1 x2 => x1 * x2) P Q *ᵥ R) (x, y) ^ 2 = ∑ k, nsq (P *ᵥ fun i => (Q *ᵥ fun l => R (i, l)) k)
        simp only [nsq, mulVec, dotProduct, Fintype.sum_prod_type, mul_sum, kroneckerMap_apply, mul_assoc]
    _ ≤ a * ∑ i, nsq (Q *ᵥ fun l => R (i, l)) := by grw [hP, ← mul_sum]; /-> ⊢ (a * ∑ i, nsq fun i_1 => (Q *ᵥ fun l => R (i_1, l)) i) ≤ a * ∑ i, nsq (Q *ᵥ fun l => R (i, l)) -/ exact (congrArg _ sum_comm).le
    _ ≤ _ := by grw [hQ, ← mul_sum, mul_assoc, nsq, Fintype.sum_prod_type]; /-> ⊢ a * (b * ∑ i, nsq fun l => R (i, l)) ≤ a * (b * ∑ x, ∑ y, R (x, y) ^ 2) -/ rfl

variable [DecidableEq B] [DecidableEq X] [DecidableEq Y] {M M' P : Matrix X X ℝ} {Q : Matrix Y Y ℝ} {J J' x : X → ℝ} {o : X} {o' : Y}
  {Λ β θ ξ H : ℝ} {p : Claims} {L1 L2 : ℕ}

theorem nsq_one (v : X → ℝ) : nsq ((1 : Matrix X X ℝ) *ᵥ v) ≤ 1 * nsq v := by rw [one_mulVec, one_mul]

theorem signs (ok : p.Ok L1 L2) : 0 ≤ p.κ' ∧ 0 ≤ p.κ ∧ 0 < p.lo ∧ 0 < p.ν ∧ p.κ < p.lo := by
  obtain ⟨_, _, _, -⟩ := ok.gap
  --> left✝² : 0 ≤ p.β;  left✝¹ : 0 ≤ p.θ;  left✝ : 0 ≤ p.ξ
  obtain ⟨_, _, _, -⟩ := ok.gapT
  --> left✝² : 0 ≤ p.β';  left✝¹ : 0 ≤ p.θ';  left✝ : 0 ≤ p.ξ'
  obtain ⟨a, b, c, -⟩ := ok.eig
  --> a : 0.7 ≤ p.ν;  b : p.κ ≤ 0.75;  c : 0.96 ≤ p.lo
  refine ⟨by unfold Claims.κ'; positivity, by unfold Claims.κ; positivity, ?_, ?_, ?_⟩ <;> linarith only [a, b, c]

theorem exists_dom (h : Sy M J) (g : Gap M o a β θ H) (hJ : J o = 1)
    (ok : 0 ≤ β ∧ 0 ≤ θ ∧ 0 ≤ ξ ∧ ξ < 1 ∧ β + θ * ξ ≤ (a - β * ξ) * ξ ∧ (θ + β * ξ) * (1 + ξ ^ 2 / 2) < a - β * ξ) :
    ∃ x Λ, Dom M J x Λ ((θ + β * ξ) * (1 + ξ ^ 2 / 2)) ((1 - ξ ^ 2) / (1 + ξ ^ 2)) ∧ x o = 1 ∧ (Λ - θ) * nrm (x - Pi.single o 1) ≤ β ∧
      nrm x ^ 2 ≤ 1 + ξ ^ 2 ∧ a - β * ξ ≤ Λ ∧ a - θ * ξ ^ 2 ≤ Λ * (2 - ip J x x) ∧
      ∀ {L} t, t = θ ∨ Gap M o a β t H → 0 ≤ t → 2 ≤ L → |trace (M ^ L) - Λ ^ L| ≤ t ^ (L - 2) * H + (t + β * ξ) ^ L := by
  obtain ⟨β0, θ0, ξ0, ξ1, h1, h2⟩ := ok
  --> β0 : 0 ≤ β;  θ0 : 0 ≤ θ;  ξ0 : 0 ≤ ξ;  ξ1 : ξ < 1;  h1 : β + θ * ξ ≤ (a - β * ξ) * ξ
  --> h2 : (θ + β * ξ) * (1 + ξ ^ 2 / 2) < a - β * ξ
  have ν0 : 0 < 1 - ξ ^ 2 := sub_pos.2 (pow_lt_one₀ ξ0 ξ1 two_ne_zero)
  have one (w : X → ℝ) : Pi.single o 1 ⬝ᵥ w = w o := single_one_dotProduct ..
  have one' (w) : ip J w (Pi.single o 1) = w o := by simp [ip, hJ]
  have col := le_of_sq ((sum_erase_sq (M.col o) o).ge.trans g.col)
  --> col : nrm (M.col o - M.col o o • Pi.single o 1) ≤ β
  have rest : Rest M o θ H := ⟨g.rest, g.hs⟩
  have row (w : X → ℝ) (hw : w o = 0) : |(M *ᵥ w) o| ≤ β * nrm w := by
    grw [← col, mul_comm, ← h.ip_le, ← mulVec_single_one, ip_sub, h.adj, ip_smul]
    --> ⊢ |(M *ᵥ w) o| ≤ |ip J (M *ᵥ w) (Pi.single o 1) - (M *ᵥ Pi.single o 1) o * ip J w (Pi.single o 1)|
    simp [one', hw]
  obtain ⟨x, Λ, x1, x2, x3, hΛ, eig, gap⟩ := h.riccati (nrm_single o) β0 θ0 ξ0 (by simpa using g.vac)
    (by rwa [one, mulVec_single_one]) (fun w hw => by rw [one] at hw ⊢; exact ⟨row w hw, rest.le θ0 hw⟩) h1
    ((le_mul_of_one_le_right (by positivity) (by linarith only [sq_nonneg ξ])).trans_lt h2)
  --> x : X → ℝ;  Λ : ℝ;  x1 : Pi.single o 1 ⬝ᵥ x = 1;  x2 : nrm (x - Pi.single o 1) ≤ ξ
  --> x3 : nrm x ^ 2 = 1 + nrm (x - Pi.single o 1) ^ 2
  --> hΛ : |Λ - Pi.single o 1 ⬝ᵥ M *ᵥ Pi.single o 1| ≤ β * ξ;  eig : M *ᵥ x = Λ • x
  --> gap : ∀ (w : X → ℝ), ip J x w = 0 → nrm (M *ᵥ w) ≤ (θ + β * ξ) * (1 + ξ ^ 2 / 2) * nrm w
  rw [one] at x1 hΛ
  --> x1 : x o = 1;  hΛ : |Λ - (M *ᵥ Pi.single o 1) o| ≤ β * ξ
  rw [mulVec_single_one, col_apply] at hΛ
  --> hΛ : |Λ - M o o| ≤ β * ξ
  have size : nrm x ^ 2 ≤ 1 + ξ ^ 2 := by grw [x3, x2]
  have near : |Λ| * nrm (x - Pi.single o 1) ≤ θ * nrm (x - Pi.single o 1) + β := by
    rw [← nrm_smul]
    --> ⊢ nrm (Λ • (x - Pi.single o 1)) ≤ θ * nrm (x - Pi.single o 1) + β
    refine le_trans (le_of_eq_of_le (congrArg nrm ?_) (nrm_add _ _)) (add_le_add (rest.le θ0 (by simp [x1])) col)
    --> ⊢ Λ • (x - Pi.single o 1) = M *ᵥ (x - Pi.single o 1) - (M *ᵥ (x - Pi.single o 1)) o • Pi.single o 1 + (M.col o - M.col o o • Pi.single o 1)
    rw [mulVec_sub, eig, mulVec_single_one, Pi.sub_apply, Pi.smul_apply, x1, smul_eq_mul]; /-> ⊢ Λ • (x - Pi.single o 1) = Λ • x - M.col o - (Λ * 1 - M.col o o) • Pi.single o 1 + … -/ module
  refine ⟨x, Λ, ⟨h, eig, by positivity, by positivity, by simpa [x1] using apply_le x o, ?_, gap⟩, x1, by grw [le_abs_self Λ]; linarith only [near], size,
    by linarith only [(abs_le.1 hΛ).1, g.vac], ?_, fun _ k θ0 => Rest.trace_le (k.elim (· ▸ rest) fun g => ⟨g.rest, g.hs⟩) θ0 β0 row eig x1 x2⟩
  swap
  --> ⊢ a - θ * ξ ^ 2 ≤ Λ * (2 - ip J x x)
  · have := (le_abs_self _).trans (h.ip_le (x - Pi.single o 1) (M *ᵥ (x - Pi.single o 1) - (M *ᵥ (x - Pi.single o 1)) o • Pi.single o 1))
    --> this : ip J (x - Pi.single o 1) (M *ᵥ (x - Pi.single o 1) - (M *ᵥ (x - Pi.single o 1)) o • Pi.single o 1) ≤ nrm (x - Pi.single o 1) * nrm (M *ᵥ (x - Pi.single o 1) - (M *ᵥ (x - Pi.single o 1)) o • Pi.single o 1)
    have z : (x - Pi.single o 1 : X → ℝ) o = 0 := by simp [x1]
    grw [rest.le θ0 z, x2, x2] at this
    --> this : … ≤ ξ * (θ * ξ)
    rw [ip_sub, ip_smul, one', z, mul_zero, mulVec_sub, ip_sub, h.adj _ (Pi.single o 1), one', mulVec_sub, eig, ip_smul, sub_ip,
      ip_comm J (Pi.single o 1), one', mulVec_single_one, Pi.sub_apply, Pi.smul_apply, x1, col_apply, smul_eq_mul] at this
    --> this : Λ * (ip J x x - 1) - (Λ * 1 - M o o) - 0 ≤ ξ * (θ * ξ)
    linarith only [this, g.vac]
  --> ⊢ (1 - ξ ^ 2) / (1 + ξ ^ 2) * nrm x ^ 2 ≤ ip J x x
  have := h.ip_le (x - Pi.single o 1) (x - Pi.single o 1)
  --> this : |ip J (x - Pi.single o 1) (x - Pi.single o 1)| ≤ nrm (x - Pi.single o 1) * nrm (x - Pi.single o 1)
  grw [x2, x2, sub_ip, ip_comm J (Pi.single o 1), ip_sub, one', one', Pi.sub_apply, x1, Pi.single_eq_same] at this
  --> this : |ip J x x - 1 - (1 - 1)| ≤ ξ * ξ
  grw [size, div_mul_cancel₀ _ (by positivity)]
  --> ⊢ 1 - ξ ^ 2 ≤ ip J x x
  linarith only [(abs_le.1 this).1]

structure Eig (p : Claims) (M : Matrix X X ℝ) (J : X → ℝ) (o : X) (x : X → ℝ) (Λ : ℝ) : Prop extends Dom M J x Λ p.κ p.ν where
  sign : J o = 1
  vac : x o = 1
  near : nrm (x - Pi.single o 1) ≤ p.β / (p.lo - p.θ)
  crude : p.ν * ip J x x ≤ 1
  size : ip J x x ≤ Λ / p.flat
  big : p.ν' ≤ ip J x x
  tight : nrm x ≤ 1.1
  lo : p.lo ≤ Λ
  val_pos : 0 < Λ
  fast (u v) (n : ℕ) : |u ⬝ᵥ M ^ n *ᵥ v - Λ ^ n * (u ⬝ᵥ x * ip J x v / ip J x x)| ≤ 1500 * p.κ' ^ n * (nrm u * nrm v)
  tr : ∀ {L1 L2}, p.Ok L1 L2 → |trace (M ^ L1) - exp (L1 * log Λ)| ≤ p.tail L1

theorem Eig.two (h : Eig p M J o x Λ) : nrm x ≤ 2 := h.tight.trans (by norm_num)

theorem Eig.op' (h : Eig p M J o x Λ) (ok : p.Ok L1 L2) (v) : nrm (Λ⁻¹ • M *ᵥ v) ≤ 2.7 * nrm v := by
  obtain ⟨w, t, hw, rfl⟩ := h.split v
  --> w : X → ℝ;  t : ℝ;  hw : ip J x w = 0  ⊢ nrm (Λ⁻¹ • M *ᵥ (w + t • x)) ≤ 2.7 * nrm (w + t • x)
  have a := h.comp hw t
  --> a : p.ν * nrm w ≤ nrm (w + t • x)
  have b := h.coef hw t
  --> b : p.ν * |t| ≤ nrm (w + t • x)
  have c := h.val_pos
  --> c : 0 < Λ
  grw [← ok.eig.1] at a b
  --> a : 0.7 * nrm w ≤ nrm (w + t • x);  b : 0.7 * |t| ≤ nrm (w + t • x)
  grw [nrm_smul, mulVec_add, mulVec_smul, h.eig, nrm_add (M *ᵥ w), nrm_smul, nrm_smul, h.tight, h.gap w hw, show p.κ ≤ 0.79 * p.lo by linarith only [ok.eig.2.1, ok.eig.2.2.1], h.lo,
    abs_inv, abs_of_pos c, inv_mul_le_iff₀ c]
  --> ⊢ 0.79 * Λ * nrm w + |t| * (Λ * 1.1) ≤ Λ * (2.7 * nrm (w + t • x))
  linear_combination Λ * (79 / 70 * a + 11 / 7 * b)

theorem Eig.op (h : Eig p M J o x Λ) (ok : p.Ok L1 L2) (v) : nrm (Λ⁻¹ • M *ᵥ v) ≤ 5 * nrm v :=
  (h.op' ok v).trans (mul_le_mul_of_nonneg_right (by norm_num) (norm_nonneg _))

structure Boost (P : Matrix X X ℝ) (J J' : X → ℝ) (o : X) (c : ℝ) : Prop where
  s : P * diagonal J' * Pᵀ = diagonal J
  vac : ∀ i, P i o = if i = o then 1 else 0
  op : ∀ v, nsq (P *ᵥ v) ≤ c * nsq v

theorem Boost.kron {K K'} (h : Boost P J J' o 32) (k : Boost Q K K' o' b) : Boost (P ⊗ₖ Q) (tens J K) (tens J' K') (o, o') (32 * b) := by
  have e (J : X → ℝ) (K : Y → ℝ) : diagonal (tens J K) = _ := (diagonal_kronecker_diagonal J K).symm
  --> e : ∀ (J : X → ℝ) (K : Y → ℝ), diagonal (tens J K) = kroneckerMap (fun x1 x2 => x1 * x2) (diagonal J) (diagonal K)
  exact ⟨by simp only [e, ← kroneckerMap_transpose, ← mul_kronecker_mul, h.s, k.s],
    fun ⟨i, j⟩ => by simp only [kroneckerMap_apply, h.vac, k.vac, ite_zero_mul_ite_zero, mul_one, Prod.mk.injEq], nsq_kron h.op k.op (by norm_num)⟩

theorem Boost.trace_eq (b : Boost P J J' o a) (h : ∀ i, J i * J i = 1) (e : SemiconjBy Pᵀ M M') : trace M = trace M' := by
  have k : diagonal J * P * diagonal J' * Pᵀ = 1 := by rw [mul_assoc _ P, mul_assoc, b.s]; /-> ⊢ diagonal J * diagonal J = 1 -/ simp only [diagonal_mul_diagonal, h, diagonal_one]
  rw [← one_mul M, ← k, mul_assoc, e.eq, trace_mul_comm, mul_assoc, mul_eq_one_comm.1 k, mul_one]

theorem Boost.eig (b : Boost P J J' o (32 * 32)) (ok : p.Ok L1 L2) (h : Sy M J) (h' : Sy M' J') (g : Gap M o p.a p.β p.θ p.H)
    (g' : Gap M' o p.a' p.β' p.θ' p.H') (hJ : J o = 1) (hJ' : J' o = 1) (e : SemiconjBy Pᵀ M M') :
    ∃ x Λ, Eig p M J o x Λ ∧ (Gap M' o p.a' p.β' (0.92 * p.θ') p.H' → |trace (M ^ L1) - exp (L1 * log Λ)| ≤ 0.04 * p.tail L1) := by
  obtain ⟨x, Λ, d : Dom _ _ _ _ p.κ p.ν, vac, near, size, lo, -⟩ := exists_dom h g hJ ok.gap
  --> x : X → ℝ;  Λ : ℝ;  d : Dom M J x Λ p.κ p.ν;  vac : x o = 1
  --> near : (Λ - p.θ) * nrm (x - Pi.single o 1) ≤ p.β;  size : nrm x ^ 2 ≤ 1 + p.ξ ^ 2
  --> lo : p.a - p.β * p.ξ ≤ Λ
  obtain ⟨x', Λ', d' : Dom _ _ _ _ p.κ' p.ν', vac', -, -, lo', flat, tr⟩ := exists_dom h' g' hJ' ok.gapT
  --> x' : X → ℝ;  Λ' : ℝ;  d' : Dom M' J' x' Λ' p.κ' p.ν';  vac' : x' o = 1;  lo' : p.a' - p.β' * p.ξ' ≤ Λ'
  --> flat : p.a' - p.θ' * p.ξ' ^ 2 ≤ Λ' * (2 - ip J' x' x')
  --> tr : ∀ {L : ℕ} (t : ℝ), t = p.θ' ∨ Gap M' o p.a' p.β' t p.H' → 0 ≤ t → 2 ≤ L → |(M' ^ L).trace - Λ' ^ L| ≤ t ^ (L - 2) * p.H' + (t + p.β' * p.ξ') ^ L
  obtain ⟨κ0, -, lo0, ν0, -⟩ := signs ok
  --> κ0 : 0 ≤ p.κ';  lo0 : 0 < p.lo;  ν0 : 0 < p.ν
  obtain ⟨-, -, ξ0, ξ1, -⟩ := ok.gap
  --> ξ0 : 0 ≤ p.ξ;  ξ1 : p.ξ < 1
  have iso (u v) : ip J u v = ip J' (Pᵀ *ᵥ u) (Pᵀ *ᵥ v) := by
    have k (J u v : X → ℝ) : ip J u v = v ⬝ᵥ diagonal J *ᵥ u := by rw [funext (mulVec_diagonal J u), dotProduct_comm]; /-> ⊢ ip J u v = (fun x => J x * u x) ⬝ᵥ v -/ rfl
    rw [k, k, ← b.s, ← mulVec_mulVec, ← mulVec_mulVec, dotProduct_mulVec, mulVec_transpose P v]
  have op (v) : nrm (Pᵀ *ᵥ v) ≤ 32 * nrm v := by
    have a := (le_abs_self _).trans (dot_le v (P *ᵥ Pᵀ *ᵥ v))
    --> a : v ⬝ᵥ P *ᵥ Pᵀ *ᵥ v ≤ nrm v * nrm (P *ᵥ Pᵀ *ᵥ v)
    have k (v) : nrm (P *ᵥ v) ≤ 32 * nrm v := le_of_sq (by rw [mul_pow, ← nsq_eq, ← nsq_eq, sq]; /-> a : v✝ ⬝ᵥ P *ᵥ Pᵀ *ᵥ v✝ ≤ nrm v✝ * nrm (P *ᵥ Pᵀ *ᵥ v✝)  ⊢ nsq (P *ᵥ v) ≤ 32 * 32 * nsq v -/ exact b.op v)
    grw [k, dotProduct_mulVec, ← mulVec_transpose, ← nrm_sq] at a
    --> a : nrm (Pᵀ *ᵥ v) ^ 2 ≤ nrm v * (32 * nrm (Pᵀ *ᵥ v))
    by_contra! hc
    --> hc : 32 * nrm v < nrm (Pᵀ *ᵥ v)  ⊢ False
    linarith only [a, mul_lt_mul_of_pos_left hc (lt_of_le_of_lt (by positivity) hc)]
  have eig : M' *ᵥ Pᵀ *ᵥ x = Λ • Pᵀ *ᵥ x := by rw [mulVec_mulVec, ← e.eq, ← mulVec_mulVec, d.eig, mulVec_smul]
  obtain ⟨w, s, -, e', w0, -⟩ := d'.temple (sub_eq_zero.2 eig).symm
  --> w : X → ℝ;  s : ℝ;  e' : Pᵀ *ᵥ x = w + s • x';  w0 : p.ν' * (Λ - p.κ') * nrm w ≤ nrm 0
  obtain rfl : w = 0 := by
    have := nonpos_of_mul_nonpos_right (w0.trans norm_zero.le) (mul_pos d'.ν_pos (sub_pos.2 (ok.eig.2.2.2.trans_le lo)))
    --> this : nrm w ≤ 0
    simpa [nrm] using this
  obtain rfl : 1 = s := by simpa [mulVec, dotProduct, b.vac, vac, vac'] using congrFun e' o
  rw [zero_add, one_smul] at e'
  --> e' : Pᵀ *ᵥ x = x'
  obtain rfl : Λ' = Λ := by simpa [e', d'.eig, vac'] using congrFun eig o
  refine ⟨x, _, ⟨d, hJ, vac, by grw [le_div_iff₀' (sub_pos.2 ok.apart), show p.lo ≤ _ from lo', near], ?_, (le_div_iff₀ ok.more).2 (by
      --> ⊢ ip J x x * p.flat ≤ Λ'
      rw [iso, e', Claims.flat]
      --> ⊢ ip J' x' x' * (p.a' - p.θ' * p.ξ' ^ 2) ≤ Λ'
      have := d'.pos
      --> this : 0 < ip J' x' x'
      linear_combination ip J' x' x' * flat + mul_nonneg (lo0.trans_le lo').le (sq_nonneg (ip J' x' x' - 1))), by rw [iso, e']; /-> ⊢ p.ν' ≤ ip J' x' x' -/ exact d'.ν_le,
    le_of_sq (by linarith only [size, (le_div_iff₀ (by positivity)).1 ok.eig.1]), lo', lo0.trans_le lo', fun u v n => ?_, fun {L _} ok => ?_⟩, fun g' => le_trans ?_ ok.quick⟩
  --> ⊢ p.ν * ip J x x ≤ 1
  · grw [le_abs_self (ip ..), h.ip_le, ← sq, size, Claims.ν, div_mul_cancel₀ _ (by positivity), ← sq_nonneg, sub_zero]
  --> u v : X → ℝ;  n : ℕ
  --> ⊢ |u ⬝ᵥ M ^ n *ᵥ v - Λ' ^ n * (u ⬝ᵥ x * ip J x v / ip J x x)| ≤ 1500 * p.κ' ^ n * (nrm u * nrm v)
  · obtain ⟨w, s, hw, rfl⟩ := d.split v
    --> hw : ip J x w = 0
    --> ⊢ |u ⬝ᵥ M ^ n *ᵥ (w + s • x) - Λ' ^ n * (u ⬝ᵥ x * ip J x (w + s • x) / ip J x x)| ≤ 1500 * p.κ' ^ n * (nrm u * nrm (w + s • x))
    have := d.pos
    --> this : 0 < ip J x x
    grw [← d.comp hw, ← ok.eig.1, ← show (1024 / 0.7 : ℝ) ≤ 1500 by norm_num]
    --> ⊢ … ≤ 1024 / 0.7 * p.κ' ^ n * (nrm u * (0.7 * nrm w))
    calc _ = |u ⬝ᵥ M ^ n *ᵥ w| := congrArg abs (by simp [mulVec_add, mulVec_smul, d.pow_eig, ip_add, ip_smul, hw]; /-> ⊢ u ⬝ᵥ M ^ n *ᵥ w + s * (Λ' ^ n * u ⬝ᵥ x) - Λ' ^ n * (u ⬝ᵥ x * (s * ip J x x) / ip J x x) = u ⬝ᵥ M ^ n *ᵥ w -/ field)
      _ ≤ _ := by
        grw [← h.ip_mul, iso, mulVec_mulVec, (e.pow_right n).eq, ← mulVec_mulVec, h'.ip_le, d'.pow_gap (by rw [← e', ← iso, hw]), op, op, h.nrm_mul]
        --> ⊢ 32 * nrm u * (p.κ' ^ n * (32 * nrm w)) ≤ 1024 / 0.7 * p.κ' ^ n * (nrm u * (0.7 * nrm w))
        exact le_of_eq (by norm_num; /-> ⊢ 32 * nrm u * (p.κ' ^ n * (32 * nrm w)) = 10240 / 7 * p.κ' ^ n * (nrm u * (7 / 10 * nrm w)) -/ ring)
  --> L : ℕ;  ok : p.Ok L x✝  ⊢ |(M ^ L).trace - rexp (↑L * log Λ')| ≤ p.tail L
  all_goals
    rw [b.trace_eq h.sq (e.pow_right _), exp_nat_mul, exp_log (lo0.trans_le lo')]
    exact tr _ (.inr g') (by linarith only [ok.gapT.2.1]) (le_trans (by simp) ok.ring.1)

structure Quick (N : Net B) (A : Mps B X) (ob : B) (o : X) (a β θ H : ℝ) : Prop extends HGaps N A ob o a β θ H where
  quick (m : B → ℝ) : (∀ b, m b * m b = 1) → m ob = 1 → Gap (mix m A A) (o, o) a β (0.92 * θ) H ∧ Gap (mix m A (N.grow A)) (o, o, ob) a β (0.92 * θ) H

structure Twin (A A' : Mps B X) (P : Matrix X X ℝ) (o : X) : Prop extends Boost P A.s A'.s o 32 where
  F : ∀ a, of (A'.F · a ·) = Pᵀ * of (A.F · a ·) * P
  symm : A.Symm 1
  symm' : A'.Symm 1

variable {N : Net B} {A A' : Mps B X} {C C' : Mps B Y} (h : Twin A A' P o) (hN : N.Symm 1)
include h hN

theorem Twin.grow (ob) : Twin (N.grow A) (N.grow A') (P ⊗ₖ 1) (o, ob) := by
  refine ⟨mul_one (32 : ℝ) ▸ h.kron (K := N.j) (K' := N.j) ⟨by simp, fun _ => rfl, nsq_one⟩, fun a => ?_, symm_grow hN h.symm, symm_grow hN h.symm'⟩
  --> a : B
  --> ⊢ (of fun x1 x2 => (N.grow A').F x1 a x2) = (…ᵀ * of fun x1 x2 => (N.grow A).F x1 a x2) * kroneckerMap (fun x1 x2 => x1 * x2) P 1
  have e (A : Mps B X) : of ((N.grow A).F · a ·) = ∑ d, of (A.F · d ·) ⊗ₖ of (N.j d * N.T · a · d) := by
    ext; /-> i✝ j✝ : X × B  ⊢ of (fun x1 x2 => (N.grow A).F x1 a x2) i✝ j✝ = (∑ d, …) i✝ j✝ -/ simp [Net.grow, Matrix.sum_apply, mul_assoc]
  simp only [e, h.F, mul_sum, sum_mul, ← kroneckerMap_transpose, ← mul_kronecker_mul, transpose_one, mul_one, one_mul]

theorem Twin.exists_eig (k : Twin C C' Q o') (ok : p.Ok L1 L2) {m} (g : Gap (mix m A C) (o, o') p.a p.β p.θ p.H)
    (g' : Gap (mix m A' C') (o, o') p.a' p.β' p.θ' p.H') (s : C.s o' = A.s o) (s' : C'.s o' = A'.s o) :
    ∃ x Λ, Eig p (mix m A C) (tens A.s C.s) (o, o') x Λ ∧
      (Gap (mix m A' C') (o, o') p.a' p.β' (0.92 * p.θ') p.H' → |trace (mix m A C ^ L1) - exp (L1 * log Λ)| ≤ 0.04 * p.tail L1) := by
  refine (h.kron k.1).eig ok (sy_mix _ hN h.symm k.symm) (sy_mix _ hN h.symm' k.symm') g g' (by rw [tens, s, h.symm.s_sq])
    (by rw [tens, s', h.symm'.s_sq]) ?_
  --> ⊢ SemiconjBy (kroneckerMap (fun x1 x2 => x1 * x2) P Q)ᵀ (mix m A C) (mix m A' C')
  have e (A : Mps B X) (C : Mps B Y) : mix m A C = (∑ a, m a • of (A.F · a ·) ⊗ₖ of (C.F · a ·)) * diagonal (tens A.s C.s) := by
    ext; /-> i✝ j✝ : X × Y  ⊢ mix m A C i✝ j✝ = (… * diagonal (tens A.s C.s)) i✝ j✝ -/ simp [mix, Matrix.sum_apply, mul_assoc, tens]
  simp only [SemiconjBy, e, ← (h.kron k.1).s, h.F, k.F, mul_kronecker_mul, kroneckerMap_transpose, ← mul_assoc, mul_sum, sum_mul,
    Matrix.mul_smul, Matrix.smul_mul]

end Sig
end

section -- Spin.Pad
/-! The padded bond space. -/
namespace Spin.Pf
open Finset Matrix Kronecker X2
fast_order
set_option maxHeartbeats 200000
noncomputable section

variable {B E X ι κ κ' : Type} [Fintype B] [Fintype E] [Fintype X] [Fintype ι] [Fintype κ] [DecidableEq B] [DecidableEq E] [DecidableEq X]

def Dominates (v : E → ℝ) (K G : Matrix E E ℝ) : Prop := ∃ P N : Matrix E E ℝ, P.PosSemidef ∧ N.PosSemidef ∧
  ∀ a b, K a b = v a * v b + P a b - N a b ∧ G a b = v a * v b + P a b + N a b

theorem dominates_prod {v : ℕ → E → ℝ} {K G : ℕ → Matrix E E ℝ} {n} (h : ∀ f < n, Dominates (v f) (K f) (G f)) :
    Dominates (∏ f ∈ range n, v f ·) (of fun a b => ∏ f ∈ range n, K f a b) (of fun a b => ∏ f ∈ range n, G f a b) := by
  induction n with
  --> h : ∀ f < 0, Dominates (v f) (K f) (G f)
  --> ⊢ Dominates (fun x => ∏ f ∈ range 0, v f x) (of fun a b => ∏ f ∈ range 0, K f a b) (of fun a b => ∏ f ∈ range 0, G f a b)
  | zero => exact ⟨0, 0, .zero, .zero, by simp⟩
  | succ n ih =>
    --> ih : (∀ f < n, Dominates (v f) (K f) (G f)) → Dominates (fun x => ∏ f ∈ range n, v f x) (of fun a b => ∏ f ∈ range n, K f a b) (of fun a b => ∏ f ∈ range n, G f a b)
    --> h : ∀ f < n + 1, Dominates (v f) (K f) (G f)
    --> ⊢ Dominates (fun x => ∏ f ∈ range (n + 1), v f x) (of fun a b => ∏ f ∈ range (n + 1), K f a b) (of fun a b => ∏ f ∈ range (n + 1), G f a b)
    obtain ⟨P, N, p, q, e⟩ := ih fun f hf => h f (by omega)
    --> P N : Matrix E E ℝ;  p : P.PosSemidef;  q : N.PosSemidef
    --> e : ∀ (a b : E), of (fun a b => ∏ f ∈ range n, K f a b) a b = (fun x => ∏ f ∈ range n, v f x) a * (fun x => ∏ f ∈ range n, v f x) b + P a b - N a b ∧ of (fun a b => ∏ f ∈ range n, G f a b) a b = (fun x => ∏ f ∈ range n, v f x) a * (fun x => ∏ f ∈ range n, v f x) b + P a b + N a b
    obtain ⟨P', N', p', q', e'⟩ := h n n.lt_succ_self
    --> P' N' : Matrix E E ℝ;  p' : P'.PosSemidef;  q' : N'.PosSemidef
    --> e' : ∀ (a b : E), K n a b = v n a * v n b + P' a b - N' a b ∧ G n a b = v n a * v n b + P' a b + N' a b
    have a := (posSemidef_vecMulVec_self_star (∏ f ∈ range n, v f ·)).add p
    --> a : (vecMulVec (fun x => ∏ f ∈ range n, v f x) (star fun x => ∏ f ∈ range n, v f x) + P).PosSemidef
    have b := posSemidef_vecMulVec_self_star (v n)
    --> b : (vecMulVec (v n) (star (v n))).PosSemidef
    refine ⟨_, _, ((a.hadamard p').add (p.hadamard b)).add (q.hadamard q'), (a.hadamard q').add (q.hadamard (b.add p')), fun a b => ?_⟩
    --> a b : E  ⊢ (long)
    simp only [of_apply, prod_range_succ, Matrix.add_apply, hadamard_apply, vecMulVec_apply, star_trivial, e'] at e ⊢
    --> e : ∀ (a b : E), ∏ f ∈ range n, K f a b = (∏ f ∈ range n, v f a) * ∏ f ∈ range n, v f b + P a b - N a b ∧ ∏ f ∈ range n, G f a b = (∏ f ∈ range n, v f a) * ∏ f ∈ range n, v f b + P a b + N a b
    --> ⊢ (long)
    rw [(e a b).1, (e a b).2]
    constructor <;> ring

open MatrixOrder in
theorem exists_pad {M : Model E} {G} (h : Dominates M.v M.K G) (hG : M.Gam = G + M.ig⁻¹ • 1) (pos : 0 < M.ig) :
    Nonempty (@Pad E _ M (Option (Fin 4 × E)) _ _ ⟨none⟩) := by
  obtain ⟨P, N, p, q, e⟩ := h
  --> P N : Matrix E E ℝ;  p : P.PosSemidef;  q : N.PosSemidef
  --> e : ∀ (a b : E), M.K a b = M.v a * M.v b + P a b - N a b ∧ G a b = M.v a * M.v b + P a b + N a b
  obtain ⟨P, rfl⟩ := CStarAlgebra.nonneg_iff_eq_mul_star_self.1 p.nonneg
  --> p : (P * star P).PosSemidef
  --> e : ∀ (a b : E), M.K a b = M.v a * M.v b + (P * star P) a b - N a b ∧ G a b = M.v a * M.v b + (P * star P) a b + N a b
  obtain ⟨N, rfl⟩ := CStarAlgebra.nonneg_iff_eq_mul_star_self.1 q.nonneg
  --> q : (N * star N).PosSemidef
  --> e : ∀ (a b : E), M.K a b = M.v a * M.v b + (P * star P) a b - (N * star N) a b ∧ G a b = M.v a * M.v b + (P * star P) a b + (N * star N) a b
  obtain ⟨b, b0, hb⟩ : ∃ b : ℝ, b ≠ 0 ∧ M.ig = 2 * b ^ 2 := ⟨√(M.ig / 2), by positivity, by rw [Real.sq_sqrt (by positivity)]; /-> ⊢ M.ig = 2 * (M.ig / 2) -/ ring⟩
  let _ : Zero (Option (Fin 4 × E)) := ⟨none⟩
  let h (v : E → ℝ) (A : Fin 4 → Matrix E E ℝ) : Matrix E (Option (Fin 4 × E)) ℝ := of fun e a => a.elim (v e) fun p => A p.1 e p.2
  have k (v v' A A') (j : Fin 4 → ℝ) : h v A * diagonal (Option.elim · 1 fun p : _ × E => j p.1) * (h v' A')ᵀ =
      vecMulVec v v' + ∑ i, j i • (A i * (A' i)ᵀ) := by
    ext; rw [mul_apply]; simp only [mul_diagonal]
    --> i✝ j✝ : E
    --> ⊢ ∑ x, (h v A i✝ x * x.elim 1 fun p => j p.1) * (h v' A')ᵀ x j✝ = (vecMulVec v v' + ∑ i, j i • (A i * (A' i)ᵀ)) i✝ j✝
    simp [h, vecMulVec, Fintype.sum_prod_type, Matrix.sum_apply, mul_apply, mul_sum, mul_assoc, mul_left_comm (j _)]
  --> k : ∀ (v v' : E → ℝ) (A A' : Fin 4 → Matrix E E ℝ) (j : Fin 4 → ℝ), (h v A * diagonal fun x => x.elim 1 fun p => j p.1) * (h v' A')ᵀ = vecMulVec v v' + ∑ i, j i • (A i * (A' i)ᵀ)
  have k' (v v' A A') := k v v' A A' 1
  --> k' : ∀ (v v' : E → ℝ) (A A' : Fin 4 → Matrix E E ℝ), (h v A * diagonal fun x => x.elim 1 fun p => 1 p.1) * (h v' A')ᵀ = vecMulVec v v' + ∑ i, 1 i • (A i * (A' i)ᵀ)
  rw [show (Option.elim · _ _) = fun _ => (1 : ℝ) from funext (by rintro (_ | _) <;> rfl)] at k'
  --> k' : ∀ (v v' : E → ℝ) (A A' : Fin 4 → Matrix E E ℝ), (h v A * diagonal fun x => 1) * (h v' A')ᵀ = …
  simp only [diagonal_one, Matrix.mul_one] at k'
  --> k' : ∀ (v v' : E → ℝ) (A A' : Fin 4 → Matrix E E ℝ), h v A * (h v' A')ᵀ = …
  simp only [star_eq_conjTranspose, conjTranspose_eq_transpose_of_trivial] at e
  --> e : ∀ (a b : E), M.K a b = M.v a * M.v b + (P * Pᵀ) a b - (N * Nᵀ) a b ∧ G a b = M.v a * M.v b + (P * Pᵀ) a b + (N * Nᵀ) a b
  refine ⟨h M.v ![P, N, (2 * b)⁻¹ • 1, (2 * b)⁻¹ • 1], h 0 ![0, 0, b • 1, -b • 1], (·.elim 1 fun p => ![1, -1, 1, -1] p.1),
    by simp [Option.forall, Fin.forall_fin_succ], rfl, fun _ => rfl, fun _ => rfl, (k ..).trans ?_, (k ..).trans ?_, (k ..).trans ?_,
    (k' ..).trans ?_, (k' ..).trans ?_, (k' ..).trans ?_, pos⟩
  --> ⊢ vecMulVec M.v M.v + ∑ i, ![1, -1, 1, -1] i • (![P, N, (2 * b)⁻¹ • 1, (2 * b)⁻¹ • 1] i * (![P, N, (2 * b)⁻¹ • 1, (2 * b)⁻¹ • 1] i)ᵀ) = M.K
  all_goals
    ext
    simp only [Fin.sum_univ_four, Matrix.cons_val, transpose_smul, transpose_one, transpose_zero, Matrix.mul_smul, Matrix.mul_one, Matrix.mul_zero,
      Matrix.add_apply, Matrix.smul_apply, Matrix.zero_apply, vecMulVec_apply, Pi.zero_apply, Pi.one_apply, smul_eq_mul, hG, hb, e]
    field

variable {M : Matrix ι ι ℝ} (A : Matrix ι κ ℝ)

def Q (M : Matrix ι ι ℝ) (v : ι → ℝ) : ℝ := v ⬝ᵥ M *ᵥ v

theorem Q_form (v) : Q (form M A) v = Q M (A *ᵥ v) := by rw [Q, form, ← mulVec_mulVec, ← mulVec_mulVec, dotProduct_mulVec, vecMul_transpose, Q]

theorem Q_add (M' v) : Q (M + M') v = Q M v + Q M' v := by simp only [Q, add_mulVec, dotProduct_add]

theorem Q_smul (t : ℝ) (v) : Q (t • M) v = t * Q M v := by rw [Q, smul_mulVec, dotProduct_smul]; /-> ⊢ t • (v ⬝ᵥ M *ᵥ v) = t * Q M v -/ rfl

theorem Q_diagonal (d v : X → ℝ) : Q (diagonal d) v = ∑ k, d k * v k ^ 2 := sum_congr rfl fun _ _ => by rw [mulVec_diagonal]; /-> ⊢ v x✝¹ * (d x✝¹ * v x✝¹) = d x✝¹ * v x✝¹ ^ 2 -/ ring

theorem Q_one (v : X → ℝ) : Q 1 v = nsq v := by simp only [Q, one_mulVec, dotProduct, nsq, sq]

theorem form_apply (k) : form M A k k = Q M (Aᵀ k) := by rw [form, Matrix.mul_assoc]; /-> ⊢ (Aᵀ * (M * A)) k k = Q M (Aᵀ k) -/ rfl

theorem form_form (C : Matrix κ κ' ℝ) : form (form M A) C = form M (A * C) := by simp only [form, transpose_mul, Matrix.mul_assoc]

theorem psd_form (h : M.PosSemidef) : (form M A).PosSemidef := h.conjTranspose_mul_mul_same A

theorem trace_form (A : Matrix X κ ℝ) : trace (form 1 A) = fsq A := by simp only [trace, Matrix.diag, form_apply, Q_one]; /-> ⊢ ∑ i, nsq (Aᵀ i) = fsq A -/ exact sum_comm

theorem kron_T {α β} (A : Matrix ι κ ℝ) (C : Matrix α β ℝ) : (A ⊗ₖ C)ᵀ = Aᵀ ⊗ₖ Cᵀ := rfl

theorem kron_mul {α β γ δ : Type} (A : Matrix α ι ℝ) (C : Matrix β κ ℝ) (A' : Matrix ι X ℝ) (C' : Matrix κ γ ℝ) [Fintype γ]
    (Z : Matrix (X × γ) δ ℝ) : A ⊗ₖ C * (A' ⊗ₖ C' * Z) = (A * A') ⊗ₖ (C * C') * Z := by rw [mul_kronecker_mul, Matrix.mul_assoc]

theorem onX_diagonal (d : X → ℝ) : onX E (diagonal d) = diagonal (d ·.1) := by
  simp only [onX, ← diagonal_one, diagonal_kronecker_diagonal, mul_one]

theorem each_cols (A C : E → Matrix X X ℝ) : blockDiagonal A * cols C = cols fun e => A e * C e := by
  ext; /-> i✝ : X × E;  j✝ : X  ⊢ (blockDiagonal A * cols C) i✝ j✝ = cols (fun e => A e * C e) i✝ j✝ -/ simp [mul_apply, Fintype.sum_prod_type, blockDiagonal_apply, cols]

theorem onX_cols (A) (C : E → Matrix X X ℝ) : onX E A * cols C = cols (A * C ·) := by rw [onX, kronecker_one, each_cols]

theorem cols_mul (A : Matrix X X ℝ) (C : E → Matrix X X ℝ) : cols C * A = cols (C · * A) := rfl

variable [Zero B] {M : Model E} (f : Pad M B) (x ε : Matrix (X × E) κ ℝ) (A : Matrix X X ℝ)

def pad : Matrix (X × B) κ ℝ := (onE X f.h)ᵀ * x + (onE X f.h')ᵀ * ε

theorem products : onE X f.h * (onE X f.h)ᵀ = onE X M.Gam ∧ onE X f.h * (onE X f.h')ᵀ = 0 ∧ onE X f.h' * (onE X f.h)ᵀ = 0 ∧
    onE X f.h' * (onE X f.h')ᵀ = M.ig • 1 := by
  have : f.h' * f.hᵀ = 0 := by simpa using congr($(f.hh')ᵀ)
  simp [onE, kron_T, ← mul_kronecker_mul, f.hh, f.hh', f.h'h', this, kronecker_smul]

theorem h_pad : onE X f.h * (A ⊗ₖ diagonal f.j * pad f x ε) = onX E A * (onE X M.K * x + ε) ∧
    onE X f.h' * (A ⊗ₖ diagonal f.j * pad f x ε) = onX E A * x := by
  have : f.h' * diagonal f.j * f.hᵀ = 1 := by simpa [Matrix.mul_assoc] using congr($(f.hjh')ᵀ)
  simp only [pad, onE, onX, kron_T, Matrix.mul_add, kron_mul]
  simp [← Matrix.mul_assoc, f.hjh, f.hjh', f.h'jh', this]

theorem pad_T : (pad f x ε)ᵀ = xᵀ * onE X f.h + εᵀ * onE X f.h' := by simp only [pad, transpose_add, transpose_mul, transpose_transpose]

theorem pad_j (x' ε' : Matrix (X × E) ι ℝ) :
    (pad f x ε)ᵀ * (A ⊗ₖ diagonal f.j * pad f x' ε') = xᵀ * onX E A * (onE X M.K * x' + ε') + εᵀ * onX E A * x' := by
  simp only [pad_T, Matrix.add_mul, Matrix.mul_assoc, h_pad]

theorem form_pad : form 1 (pad f x ε) = form (onE X M.Gam) x + M.ig • form 1 ε := by
  simp only [form, Matrix.mul_one, pad_T, Matrix.add_mul, Matrix.mul_assoc]
  --> ⊢ xᵀ * (onE X f.h * pad f x ε) + εᵀ * (onE X f.h' * pad f x ε) = xᵀ * (onE X M.Gam * x) + M.ig • (εᵀ * ε)
  simp [pad, Matrix.mul_add, ← Matrix.mul_assoc (onE X _), products]

theorem onX_pad : onX B A * pad f x ε = pad f (onX E A * x) (onX E A * ε) := by
  simp only [pad, onE, onX, kron_T, Matrix.mul_add, kron_mul, transpose_one, Matrix.mul_one, Matrix.one_mul]

theorem pad_mul (A : Matrix κ ι ℝ) : pad f x ε * A = pad f (x * A) (ε * A) := by simp only [pad, Matrix.add_mul, Matrix.mul_assoc]

theorem pad_add (t : ℝ) (x' ε') : pad f x ε + t • pad f x' ε' = pad f (x + t • x') (ε + t • ε') := by
  simp only [pad, Matrix.mul_add, Matrix.mul_smul, smul_add, add_add_add_comm]

include f in
theorem psd_Γ : (onE X M.Gam).PosSemidef := (products (X := X) f).1 ▸ posSemidef_self_mul_conjTranspose _

theorem net_symm : f.net.Symm 1 := by
  refine ⟨f.j_sq, fun _ => mul_one _, fun _ _ _ _ => ?_, fun _ _ _ _ => ?_⟩ <;> simp only [Pad.net, Pi.one_apply, one_mul] <;>
    exact sum_congr rfl fun _ _ => by ring

end
end Spin.Pf
end

section -- Gap.Gram
/-! Quadratic forms: the polynomial test, and changes of basis that fix the vacuum. -/
namespace Gap
open Finset Matrix Spin Spin.Pf
open X2 (nsq fsq)
fast_order
set_option maxHeartbeats 200000

variable {X Y : Type} [Fintype X] [Fintype Y] [DecidableEq X] {M P C : Matrix X X ℝ}

theorem nsq_le_trace [DecidableEq Y] (A : Matrix Y X ℝ) (y) : nsq (A *ᵥ y) ≤ trace (form 1 A) * nsq y := trace_form A ▸ sq_le_frob A y

theorem poly_test (h : Mᵀ = M) {p : ℕ → Matrix X X ℝ} {r : ℕ → ℝ} {d} (p0 : p 0 = 1) (p1 : ∀ t, p (t + 1) = M * p t - r t • p t)
    (hr : ∀ t < d, r t < 1) (small : trace (form 1 (p d)) < (∏ t ∈ range d, (1 - r t)) ^ 2) (x) : Q M x ≤ nsq x := by
  rw [Q, dotProduct_mulVec, ← one_mul (nsq x)]
  --> ⊢ x ᵥ* M ⬝ᵥ x ≤ 1 * nsq x
  refine (quad_eq x).ge.trans (Top.quad (fun u μ hu (e : u ᵥ* M = _) => le_of_not_gt fun hμ => small.not_ge ?_) (fun a b => congr($h b a)) x)
  --> u : X → ℝ;  μ : ℝ;  hu : 0 < u ⬝ᵥ u;  e : u ᵥ* M = μ • u;  hμ : 1 < μ
  --> ⊢ (∏ t ∈ range d, (1 - r t)) ^ 2 ≤ (form 1 (p d)).trace
  rw [← mulVec_transpose, h] at e
  --> e : M *ᵥ u = μ • u
  have k (d) : p d *ᵥ u = (∏ t ∈ range d, (μ - r t)) • u := by
    induction d with
    --> hr : ∀ t < d, r t < 1;  small : (form 1 (p d)).trace < (∏ t ∈ range d, (1 - r t)) ^ 2
    --> ⊢ p 0 *ᵥ u = (∏ t ∈ range 0, (μ - r t)) • u
    | zero => simp [p0]
    --> ih : p d *ᵥ u = (∏ t ∈ range d, (μ - r t)) • u
    --> ⊢ p (d + 1) *ᵥ u = (∏ t ∈ range (d + 1), (μ - r t)) • u
    | succ d ih => rw [p1, sub_mulVec, smul_mulVec, ← mulVec_mulVec, ih, mulVec_smul, e, prod_range_succ]; /-> ⊢ (∏ t ∈ range d, (μ - r t)) • μ • u - r d • (∏ t ∈ range d, (μ - r t)) • u = ((∏ x ∈ range d, (μ - r x)) * (μ - r d)) • u -/ module
  have a (t) (ht : t ∈ range d) := sub_nonneg.2 (hr t (mem_range.1 ht)).le
  --> a : ∀ t ∈ range d, 0 ≤ 1 - r t
  refine (pow_le_pow_left₀ (prod_nonneg a) (prod_le_prod a fun _ _ => sub_le_sub_right hμ.le _) 2).trans
    (le_of_mul_le_mul_right (le_of_eq_of_le ?_ (nsq_le_trace _ u)) (by rwa [← Q_one, Q, one_mulVec]))
  --> ⊢ (∏ i ∈ range d, (μ - r i)) ^ 2 * nsq u = nsq (p d *ᵥ u)
  simp only [k, nsq, Pi.smul_apply, smul_eq_mul, mul_pow, mul_sum]

def Shrinks (C : Matrix X X ℝ) : Prop := ∀ y, nsq (C *ᵥ y) ≤ nsq y

theorem Shrinks.mul (h : Shrinks P) (k : Shrinks C) : Shrinks (P * C) := fun y => mulVec_mulVec y P C ▸ (h _).trans (k y)

theorem Shrinks.fsq (h : Shrinks Cᵀ) (M) : fsq (form M C) ≤ fsq M := by
  have k (M) : X2.fsq (Cᵀ * M)ᵀ ≤ X2.fsq (M : Matrix X X ℝ) := (sum_le_sum fun i _ => h (Mᵀ i)).trans_eq sum_comm
  simpa only [transpose_mul, transpose_transpose, form, mul_assoc] using (k _).trans (k M)

variable [Zero X]

def Vac (P : Matrix X X ℝ) : Prop := ∀ i, (P i 0 = if i = 0 then 1 else 0) ∧ P 0 i = if i = 0 then 1 else 0

theorem Vac.T (h : Vac P) : Vac Pᵀ := fun i => (h i).symm

theorem Vac.apply (h : Vac P) (y) : (P *ᵥ y) 0 = y 0 := by simp [mulVec, dotProduct, h _]

theorem Vac.mul (h : Vac P) (k : Vac C) : Vac (P * C) := fun i => by simp [mul_apply, h _, k _]

theorem eigen_vac (h : Mᵀ = M) (h0 : ∀ i ≠ 0, M i 0 = 0) : ∃ O μ, Vac O ∧ O * Oᵀ = 1 ∧ μ 0 = M 0 0 ∧ O * M = diagonal μ * O := by
  obtain ⟨O, μ, a, b, -⟩ := eigen (A := fun i k : {i : X // i ≠ 0} => M i k) fun i k => congr($h k i)
  --> O : Matrix { i // i ≠ 0 } { i // i ≠ 0 } ℝ;  μ : { i // i ≠ 0 } → ℝ;  a : O * Oᵀ = 1
  --> b : ∀ (i : { i // i ≠ 0 }), (O i ᵥ* of fun i k => M ↑i ↑k) = μ i • O i
  refine ⟨of fun i k => if hi : i = 0 then if k = 0 then 1 else 0 else if hk : k = 0 then 0 else O ⟨i, hi⟩ ⟨k, hk⟩,
    fun i => if hi : i = 0 then M 0 0 else μ ⟨i, hi⟩, by simp [Vac], ?_, by simp, ?_⟩ <;> ext i k <;>
    rw [mul_apply, Fintype.sum_eq_add_sum_subtype_ne _ 0] <;> by_cases hi : i = 0 <;> by_cases hk : k = 0 <;>
    simp [hi, hk, fun i : {i : X // i ≠ 0} => i.2, one_apply, h0, @eq_comm X 0, (congr($h k 0) : M 0 k = M k 0)]
  --> i k : X;  hi : ¬i = 0;  hk : ¬k = 0  ⊢ ∑ x, O ⟨i, ⋯⟩ x * O ⟨k, ⋯⟩ x = if i = k then 1 else 0
  · simpa [mul_apply, one_apply] using congr($a ⟨i, hi⟩ ⟨k, hk⟩)
  --> i k : X;  hi : ¬i = 0;  hk : ¬k = 0  ⊢ ∑ x, O ⟨i, ⋯⟩ x * M (↑x) k = μ ⟨i, ⋯⟩ * O ⟨i, ⋯⟩ ⟨k, ⋯⟩
  · exact congr($(b ⟨i, hi⟩) ⟨k, hk⟩)

theorem exists_signs {s : X → ℝ} (hs : ∀ i, s i * s i = 1) (h : Vac P) (big : ∀ y, y 0 = 0 → nsq y ≤ (s * y) ⬝ᵥ form (diagonal s) P *ᵥ y) :
    ∃ (C : _) (t : X → ℝ), Vac C ∧ Shrinks C ∧ Shrinks Cᵀ ∧ (∀ i, t i * t i = 1) ∧ P * C * diagonal t * (P * C)ᵀ = diagonal s := by
  have symm : (form (diagonal s) P)ᵀ = form (diagonal s) P := by simp [form, mul_assoc]
  have col (i) : form (diagonal s) P i 0 = if i = 0 then s 0 else 0 := by rw [form, mul_apply]; /-> ⊢ ∑ j, (Pᵀ * diagonal s) i j * P j 0 = if i = 0 then s 0 else 0 -/ simp [h _]
  obtain ⟨O, μ, v, a, b, e⟩ := eigen_vac symm fun i hi => (col i).trans (if_neg hi)
  --> O : Matrix X X ℝ;  μ : X → ℝ;  v : Vac O;  a : O * Oᵀ = 1;  b : μ 0 = form (diagonal s) P 0 0
  --> e : O * form (diagonal s) P = diagonal μ * O
  replace b : |μ 0| = 1 := (abs_eq zero_le_one).2 (mul_self_eq_one_iff.1 (by rw [b, col, if_pos rfl, hs]))
  have large (i) : 1 ≤ |μ i| := by
    obtain rfl | hi := eq_or_ne i 0
    --> ⊢ 1 ≤ |μ 0|
    · exact b.ge
    --> hi : i ≠ 0
    have one : nsq (O i) = 1 := by simpa [nsq, sq, mul_apply] using congr($a i i)
    have k := big (O i) ((v i).1.trans (if_neg hi))
    --> k : nsq (O i) ≤ (s * O i) ⬝ᵥ form (diagonal s) P *ᵥ O i
    rw [← symm, mulVec_transpose, ← mul_apply_eq_vecMul, e, one] at k
    --> k : 1 ≤ (s * O i) ⬝ᵥ (diagonal μ * O) i
    rw [← mul_one |_|]
    --> ⊢ 1 ≤ |μ i| * 1
    refine k.trans (one ▸ (sum_le_sum fun k _ => (le_abs_self _).trans_eq ?_).trans (mul_sum ..).ge)
    --> k : X;  x✝ : k ∈ univ  ⊢ |(s * O i) k * (diagonal μ * O) i k| = |μ i| * O i k ^ 2
    simp [(abs_eq zero_le_one).2 (mul_self_eq_one_iff.1 (hs k)), mul_left_comm _ |μ i|, sq]
  have iso {O : Matrix X X ℝ} (h : Oᵀ * O = 1) : Shrinks O := fun y => by rw [← Q_one, ← Q_form, form, mul_one, h, Q_one]
  let d (i) := (√|μ i|)⁻¹
  have D : Shrinks (diagonal d) := fun y => sum_le_sum fun i _ => by
    --> y : X → ℝ;  i : X;  x✝ : i ∈ univ  ⊢ (diagonal d *ᵥ y) i ^ 2 ≤ y i ^ 2
    grw [mulVec_diagonal, mul_pow, inv_pow, Real.sq_sqrt (abs_nonneg _), ← large, inv_one, one_mul]
  have ht (i) : d i * μ i * d i * (d i * μ i * d i) = 1 := by
    rw [mul_right_comm (d i) (μ i), ← mul_inv, Real.mul_self_sqrt (abs_nonneg _), ← sq, mul_pow, ← sq_abs (μ i), ← mul_pow,
      inv_mul_cancel₀ (one_pos.trans_le (large i)).ne', one_pow]
  refine ⟨Oᵀ * diagonal d, _, v.T.mul fun i => by simp +contextual [diagonal_apply, d, b, @eq_comm X 0], (iso a).mul D,
    by simpa using D.mul (iso (mul_eq_one_comm.1 a)), ht, ?_⟩
  --> ⊢ (P * (Oᵀ * diagonal d) * diagonal fun i => d i * μ i * d i) * (P * (Oᵀ * diagonal d))ᵀ = diagonal s
  have k : form (diagonal s) (P * (Oᵀ * diagonal d)) = diagonal fun i => d i * μ i * d i := by
    rw [← form_form, ← form_form, form.eq_1 _ Oᵀ, transpose_transpose, e, mul_assoc, a]; /-> ⊢ form (diagonal μ * 1) (diagonal d) = diagonal fun i => d i * μ i * d i -/ simp [form]
  generalize P * (Oᵀ * diagonal d) = P at k
  --> h : Vac P✝;  big : ∀ (y : X → ℝ), y 0 = 0 → nsq y ≤ (s * y) ⬝ᵥ form (diagonal s) P✝ *ᵥ y
  --> symm : (form (diagonal s) P✝)ᵀ = form (diagonal s) P✝
  --> col : ∀ (i : X), form (diagonal s) P✝ i 0 = if i = 0 then s 0 else 0
  --> e : O * form (diagonal s) P✝ = diagonal μ * O
  --> k : form (diagonal s) P = diagonal fun i => d i * μ i * d i
  --> ⊢ (P * diagonal fun i => d i * μ i * d i) * Pᵀ = diagonal s
  refine left_inv_eq_right_inv (a := diagonal s) ?_ (by simp only [diagonal_mul_diagonal, hs, diagonal_one])
  --> ⊢ (P * diagonal fun i => d i * μ i * d i) * Pᵀ * diagonal s = 1
  rw [mul_assoc, mul_eq_one_comm, ← mul_assoc, ← form, k]
  --> ⊢ ((diagonal fun i => d i * μ i * d i) * diagonal fun i => d i * μ i * d i) = 1
  simp only [diagonal_mul_diagonal, ht, diagonal_one]

end Gap
end

section -- Gap.GramDefs
/-! What has to be certified about `F` for `Slack` (j = 0), `HGaps` (1, 3) and `Twin` (2, 4). See docs/gap.md. -/
namespace Gap
open Finset Matrix Numerics Spin
noncomputable section

variable (n : ℕ) (c : Arrays (Fin (en_states n)) (Fin (sp_chi n)))

def diag (x : ℕ → ℕ) := diagonal fun i : Fin (sp_chi n) => sp_real (x i)

def metric : ℕ → Matrix (Fin (en_states n)) (Fin (en_states n)) ℝ
  | 0 => c.Gam
  | 1 | 2 => c.Gam - vecMulVec c.v c.v
  | _ => vecMulVec c.v c.v

structure Swap : Prop where
  twice (i) : gp_swap n (gp_swap n i) = i
  lt (i) : gp_swap n i < sp_chi n ↔ i < sp_chi n
  zero (i) : gp_swap n i = 0 ↔ i = 0
  sum (u : ℕ → ℝ) : ∑ i ∈ range (sp_chi n), u i = ∑ i ∈ range (sp_chi n), u (gp_swap n i)

theorem Swap.of {n} (h : gp_swaps n = 1) : Swap n := by
  obtain ⟨z, h⟩ := one_ne_zero.ite_eq_left_iff.1 h
  --> z : gp_swap n 0 = 0;  h : ∀ i < sp_chi n, gp_swap n i < sp_chi n ∧ gp_swap n (gp_swap n i) = i
  have k (i) : gp_swap n (gp_swap n i) = i ∧ (gp_swap n i < sp_chi n ↔ i < sp_chi n) := by
    by_cases hi : i < sp_chi n
    --> hi : i < sp_chi n
    exacts [by simp [h i hi, hi], by simp [gp_swap, hi]]
  have i : (gp_swap n).Involutive := fun i => (k i).1
  exact ⟨i, fun i => (k i).2, fun _ => i.injective.eq_iff' z, fun u => (sum_bijective _ i.bijective (by simp [k]) fun _ _ => rfl).symm⟩

def boost (j : ℕ) : Matrix (Fin (sp_chi n)) (Fin (sp_chi n)) ℝ :=
  .of fun i k => if max (gp_swap n i) (gp_swap n k) < gp_top n j then sp_real (gp_boost n (gp_swap n i) (gp_swap n k)) else if i = k then 1 else 0

def scaled (j : ℕ) (A : Matrix (Fin (sp_chi n) × Fin (en_states n)) (Fin (sp_chi n)) ℝ) :=
  onX (Fin (en_states n)) (boost n j * diag n (gp_left n j))ᵀ * A * (boost n j * diag n (gp_right n j))

def centred (j : ℕ) := form (onE _ (metric n c j)) (scaled n j c.fx) - diag n (gp_centre n j)

def poly (j : ℕ) : ℕ → Matrix (Fin (sp_chi n)) (Fin (sp_chi n)) ℝ
  | 0 => 1
  | t + 1 => centred n c j * poly j t - sp_real (gp_root n j t) • poly j t

/-- The list certifies `c.total + trace (tests n c) ≤ c.q1`. -/
def tests := ∑ j ∈ range 5, sp_real (gp_price n j) • form 1 (poly n c j (gp_order n j)) +
  ∑ j ∈ range 3, sp_real (gp_eps n j) • form 1 (scaled n j c.fe)

structure Tested : Prop where
  symm : ∀ e, (c.Fx e).IsSymm ∧ (c.Fp e).IsSymm
  vac : gp_fvac n ≤ (∑ e, c.v e * c.Fx e 0 0) ^ 2
  terms : trace (tests n c) ≤ c.q1
  fsq : trace (form c.Γ (scaled n 2 c.fx)) ≤ gp_fsq n

end
end Gap
end

section -- Gap.Feet
/-! From the five Gram tests to the blocks of F and of its twin. -/
namespace Gap
open Finset Matrix Numerics Spin Spin.Pf
open X2 (nsq fsq)
fast_order
set_option maxHeartbeats 200000
noncomputable section

variable {B X E : Type} [Fintype B] [DecidableEq B] [Zero B] [Fintype X] [DecidableEq X] [Zero X] [Fintype E] [DecidableEq E]
  {F : X → B → X → ℝ} {P C : Matrix X X ℝ} {l l' y : X → ℝ} {m m' : B → ℝ} {n z j : ℕ}

def turn (F : X → B → X → ℝ) (P : Matrix X X ℝ) (i a k) := form (of (F · a ·)) P i k

theorem turn_one : turn F 1 = F := by ext; /-> x✝² : X;  x✝¹ : B;  x✝ : X  ⊢ turn F 1 x✝² x✝¹ x✝ = F x✝² x✝¹ x✝ -/ simp [turn, form]

theorem turn_symm (h : ∀ i a k, F k a i = F i a k) (i a k) : turn F P k a i = turn F P i a k :=
  IsSymm.apply (by simp only [IsSymm, form, transpose_mul, transpose_transpose, mul_assoc, show (of (F · a ·))ᵀ = of (F · a ·) from Matrix.ext (h · a ·)]) ..

theorem ind_eq (i : X) : (ind 0 i = if i = 0 then 1 else 0) ∧ ind 1 i = if i = 0 then 0 else 1 := by simp [ind, sec]

theorem ind_range (t) (i : X) : 0 ≤ ind t i ∧ ind t i ≤ 1 := by unfold ind; /-> ⊢ (0 ≤ if sec i = t then 1 else 0) ∧ (if sec i = t then 1 else 0) ≤ 1 -/ split <;> simp

theorem energy_eq : energy F l m y = ∑ a, m a * Q (diagonal l) (of (F · a ·) *ᵥ y) := by
  simp only [energy, Q_diagonal, mul_sum, mul_left_comm (l _)]; /-> ⊢ ∑ x, ∑ x_1, m x_1 * (l x * (∑ k, F x x_1 k * y k) ^ 2) = ∑ x, ∑ i, m x * (l i * ((of fun x1 x2 => F x1 x x2) *ᵥ y) i ^ 2) -/ exact sum_comm

theorem energy_turn : energy (turn F P) l m y = ∑ a, m a * Q (diagonal l) (Pᵀ *ᵥ of (F · a ·) *ᵥ P *ᵥ y) := by
  simp only [mulVec_mulVec, ← Matrix.mul_assoc]; /-> ⊢ energy (turn F P) l m y = ∑ x, m x * Q (diagonal l) (((Pᵀ * of fun x1 x2 => F x1 x x2) * P) *ᵥ y) -/ exact energy_eq

theorem energy_mono (h : ∀ i a, l i * m a ≤ l' i * m' a) : energy F l m y ≤ energy F l' m' y := by
  simp only [energy, mul_sum, ← mul_assoc]; /-> ⊢ ∑ x, ∑ x_1, l x * m x_1 * (∑ k, F x x_1 k * y k) ^ 2 ≤ ∑ x, ∑ x_1, l' x * m' x_1 * (∑ k, F x x_1 k * y k) ^ 2 -/ grw [h]

theorem energy_single (k) : energy F l m (Pi.single k 1) = ∑ i, l i * ∑ a, m a * F i a k ^ 2 := by simp [energy, Pi.single_apply]

theorem Foot.turn (h : Foot n z F) (v : Vac C) (a : Shrinks C) (b : Shrinks Cᵀ) : Foot n z (turn F C) := by
  refine ⟨turn_symm h.symm, fun p hp t ht q hq y hy => ?_, le_trans ?_ h.mass, by simpa [Gap.turn, form, mul_apply, v _] using h.vac⟩
  --> p : ℕ;  hp : p < 2;  t : ℕ;  ht : t < 2;  q : ℕ;  hq : q < 2;  y : X → ℝ
  --> hy : ∀ (k : X), sec k ≠ q → y k = 0
  --> ⊢ energy (Gap.turn F C) (ind p) (ind t) y ≤ gp_block n z p t q ^ 2 * ∑ k, y k ^ 2
  · grw [← nsq, ← a y, nsq, ← h.blocks p hp t ht q hq (C *ᵥ y) fun k hk => sum_eq_zero fun i _ => ?_, energy_turn, energy_eq]
    --> ⊢ ∑ a, ind t a * Q (diagonal (ind p)) (Cᵀ *ᵥ (of fun x1 x2 => F x1 a x2) *ᵥ C *ᵥ y) ≤ ∑ a, ind t a * Q (diagonal (ind p)) ((of fun x1 x2 => F x1 a x2) *ᵥ C *ᵥ y)
    · refine sum_le_sum fun _ _ => mul_le_mul_of_nonneg_left ?_ (ind_range ..).1
      --> x✝¹ : B;  x✝ : x✝¹ ∈ univ
      --> ⊢ Q (diagonal (ind p)) (Cᵀ *ᵥ (of fun x1 x2 => F x1 x✝¹ x2) *ᵥ C *ᵥ y) ≤ Q (diagonal (ind p)) ((of fun x1 x2 => F x1 x✝¹ x2) *ᵥ C *ᵥ y)
      interval_cases p <;> simp [Q_diagonal, ind_one, (ind_eq _).1, sub_mul, v.T.apply, -mulVec_mulVec]
      --> hp : 1 < 2  ⊢ ∑ x, … x ^ 2 ≤ ∑ x, … x ^ 2
      exact b _
    --> k : X;  hk : sec k ≠ q;  i : X;  x✝ : i ∈ univ  ⊢ (fun j => C k j) i * y i = 0
    have := hy i
    --> this : sec i ≠ q → y i = 0
    have := v i
    --> this : (C i 0 = if i = 0 then 1 else 0) ∧ C 0 i = if i = 0 then 1 else 0
    have := v k
    --> this : (C k 0 = if k = 0 then 1 else 0) ∧ C 0 k = if k = 0 then 1 else 0
    grind [sec]
  --> ⊢ Gap.mass (Gap.turn F C) ≤ Gap.mass F
  · have e (F : X → B → X → ℝ) : Gap.mass F = ∑ a, fsq (of (F · a ·)) := sum_comm.trans sum_comm_cycle
    rw [e, e]; /-> ⊢ ∑ a, fsq (of fun x1 x2 => Gap.turn F C x1 a x2) ≤ ∑ a, fsq (of fun x1 x2 => F x1 a x2) -/ exact sum_le_sum fun _ _ => b.fsq _

theorem Blocks.tall (h : Blocks n z F) {q} (hq : q < 2) (y) (hy : ∀ k, sec k ≠ q → y k = 0) : energy F 1 1 y ≤ gp_tall n z q * nsq y := by
  simp only [gp_tall, sum_mul]
  --> ⊢ energy F 1 1 y ≤ ∑ x ∈ range 2, ∑ i ∈ range 2, gp_block n z x i q ^ 2 * nsq y
  refine le_of_eq_of_le ?_ (sum_le_sum fun p hp => sum_le_sum fun t ht => h p (mem_range.1 hp) t (mem_range.1 ht) q hq y hy)
  --> ⊢ energy F 1 1 y = ∑ i ∈ range 2, ∑ i_1 ∈ range 2, energy F (ind i) (ind i_1) y
  simp [sum_range_succ, energy, ind_one, sub_mul, mul_sub]

theorem Blocks.op {A : X2.Mps B X} (h : Blocks n 0 A.F) (a : gp_tall n 0 0 < 1.3) (b : gp_overlap n ^ 2 ≤ (1.3 - gp_tall n 0 0) * (1.3 - gp_tall n 0 1)) (y) :
    nsq (A.flat *ᵥ y) ≤ 1.3 * nsq y := by
  obtain ⟨r, hr⟩ : ∃ r : ℕ → ℝ, ∀ q, r q = X2.Pf.nrm (ind q * y) := ⟨_, fun _ => rfl⟩
  let u (p t y) : X × B → ℝ := (fun i => ind p i.1 * ind t i.2) * A.flat *ᵥ y
  have k (p) (hp : p < 2) (t) (ht : t < 2) : nsq (u p t y) ≤ (|gp_block n 0 p t 0| * r 0 + |gp_block n 0 p t 1| * r 1) ^ 2 := by
    have k (q) (hq : q < 2) : X2.Pf.nrm (u p t (ind q * y)) ≤ |gp_block n 0 p t q| * X2.Pf.nrm (ind q * y) := X2.Pf.le_of_sq <| by
      --> q : ℕ;  hq : q < 2
      --> ⊢ X2.Pf.nrm (u p t (ind q * y)) ^ 2 ≤ (|gp_block n 0 p t q| * X2.Pf.nrm (ind q * y)) ^ 2
      grw [mul_pow, sq_abs, ← X2.Pf.nsq_eq, ← X2.Pf.nsq_eq, nsq, nsq, ← h p hp t ht q hq (ind q * y) (by simp +contextual [ind])]
      --> ⊢ ∑ i, u p t (ind q * y) i ^ 2 ≤ energy A.F (ind p) (ind t) (ind q * y)
      simp only [u, Pi.mul_apply, mul_assoc, ind_sq, Fintype.sum_prod_type, ← mul_sum]; /-> ⊢ ∑ x, ind p x * ∑ i, ind t i * (A.flat *ᵥ (ind q * y)) (x, i) ^ 2 ≤ energy A.F (ind p) (ind t) (ind q * y) -/ rfl
    grw [hr, hr, ← k 0 two_pos, ← k 1 one_lt_two, ← X2.Pf.nrm_add, ← mul_add, ← mulVec_add, ← add_mul,
      show ind 0 + ind 1 = (1 : X → ℝ) by ext; simp [ind_one], one_mul, X2.Pf.nsq_eq]
  have e : nsq y = r 0 ^ 2 + r 1 ^ 2 := by simp only [hr, ← X2.Pf.nsq_eq, nsq, Pi.mul_apply, ind_sq]; /-> ⊢ ∑ i, y i ^ 2 = ∑ x, ind 0 x * y x ^ 2 + ∑ x, ind 1 x * y x ^ 2 -/ simp [ind_one, sub_mul]
  refine le_of_eq_of_le ?_ ((sum_le_sum fun p hp => sum_le_sum fun t ht => k p (mem_range.1 hp) t (mem_range.1 ht)).trans ?_)
  --> ⊢ nsq (A.flat *ᵥ y) = ∑ i ∈ range 2, ∑ i_1 ∈ range 2, nsq (u i i_1 y)
  · simp only [nsq, u, Pi.mul_apply, mul_assoc, ind_sq]; /-> ⊢ ∑ i, (A.flat *ᵥ y) i ^ 2 = ∑ x ∈ range 2, ∑ i ∈ range 2, ∑ x_1, ind x x_1.1 * (ind i x_1.2 * (A.flat *ᵥ y) x_1 ^ 2) -/ simp [sum_range_succ, ind_one, sub_mul, mul_sub]
  --> ⊢ ∑ i ∈ range 2, ∑ i_1 ∈ range 2, (|gp_block n 0 i i_1 0| * r 0 + |gp_block n 0 i i_1 1| * r 1) ^ 2 ≤ 1.3 * nsq y
  trans gp_tall n 0 0 * r 0 ^ 2 + gp_overlap n * (2 * r 0 * r 1) + gp_tall n 0 1 * r 1 ^ 2
  --> ⊢ … ≤ gp_tall n 0 0 * r 0 ^ 2 + gp_overlap n * (2 * r 0 * r 1) + gp_tall n 0 1 * r 1 ^ 2
  · simp only [gp_tall, gp_overlap, sum_mul, ← sum_add_distrib, abs_mul, ← sq_abs (gp_block ..)]
    --> ⊢ … ≤ ∑ x ∈ range 2, ∑ x_1 ∈ range 2, (|gp_block n 0 x x_1 0| ^ 2 * r 0 ^ 2 + |gp_block n 0 x x_1 0| * |gp_block n 0 x x_1 1| * (2 * r 0 * r 1) + |gp_block n 0 x x_1 1| ^ 2 * r 1 ^ 2)
    exact sum_le_sum fun _ _ => sum_le_sum fun _ _ => le_of_eq (by ring)
  --> ⊢ gp_tall n 0 0 * r 0 ^ 2 + gp_overlap n * (2 * r 0 * r 1) + gp_tall n 0 1 * r 1 ^ 2 ≤ 1.3 * nsq y
  · refine le_of_mul_le_mul_left ?_ (sub_pos.2 a)
    --> ⊢ (1.3 - gp_tall n 0 0) * (… + gp_tall n 0 1 * r 1 ^ 2) ≤ (1.3 - gp_tall n 0 0) * (1.3 * nsq y)
    rw [e]; /-> ⊢ … ≤ (1.3 - gp_tall n 0 0) * (1.3 * (r 0 ^ 2 + r 1 ^ 2)) -/ linear_combination r 1 ^ 2 * b + sq_nonneg ((1.3 - gp_tall n 0 0) * r 0 - gp_overlap n * r 1)

def legs : ℕ → B → ℝ
  | 0 => 1
  | 1 | 2 => ind 1
  | _ => ind 0

def unflat (A : Matrix (X × B) X ℝ) (i a k) := A (i, a) k

theorem turn_unflat (A : Matrix (X × B) X ℝ) : turn (unflat A) P = unflat (onX B Pᵀ * A * P) := by
  ext; /-> x✝² : X;  x✝¹ : B;  x✝ : X  ⊢ turn (unflat A) P x✝² x✝¹ x✝ = unflat (onX B Pᵀ * A * P) x✝² x✝¹ x✝ -/ simp [turn, form, unflat, mul_apply, onX, Fintype.sum_prod_type, one_apply]

theorem energy_scale (A : Matrix (X × B) X ℝ) (r) :
    energy (unflat A) (l · ^ 2) m (r * y) = energy (unflat (onX B (diagonal l) * A * diagonal r)) 1 m y := by
  simp only [energy, unflat, onX_diagonal, mul_diagonal, diagonal_mul, mul_assoc, ← mul_sum, mul_pow, mul_left_comm (m _), Pi.mul_apply, Pi.one_apply, one_mul]

variable {c : Arrays (Fin (en_states n)) (Fin (sp_chi n))} (f : Pad c.toModel B)

theorem pad_entry (x ε : Matrix (X × _) X ℝ) (p k) : pad f x ε p k = ∑ e, (f.h e p.2 * x (p.1, e) k + f.h' e p.2 * ε (p.1, e) k) := by
  simp [pad, Matrix.mul_apply, onE, Fintype.sum_prod_type, Matrix.one_apply, sum_add_distrib]

theorem energy_pad (x ε : Matrix (X × _) X ℝ) : energy (unflat (pad f x ε)) 1 (legs j) y =
    Q (form (onE X (metric n c j)) x) y + if j < 3 then c.ig * nsq (ε *ᵥ y) else 0 := by
  have a : energy (unflat (pad f x ε)) 1 1 y = Q (form (onE X c.Gam) x) y + c.ig * nsq (ε *ᵥ y) := by
    rw [← Q_one, ← Q_form, ← Q_smul, ← Q_add, ← form_pad f, Q_form, Q_one, nsq, Fintype.sum_prod_type]
    --> ⊢ energy (unflat (pad f x ε)) 1 1 y = ∑ x_1, ∑ y_1, (pad f x ε *ᵥ y) (x_1, y_1) ^ 2
    simp only [energy, Pi.one_apply, one_mul]; /-> ⊢ ∑ x_1, ∑ x_2, (∑ k, unflat (pad f x ε) x_1 x_2 k * y k) ^ 2 = ∑ x_1, ∑ y_1, (pad f x ε *ᵥ y) (x_1, y_1) ^ 2 -/ rfl
  have b : energy (unflat (pad f x ε)) 1 (ind 0) y = Q (form (onE X (vecMulVec c.v c.v)) x) y := by
    have e (i) : ∑ k, unflat (pad f x ε) i 0 k * y k = ∑ e, c.v e * (x *ᵥ y) (i, e) := by
      simp [unflat, pad_entry f, f.h_vac, f.h'_vac, sum_mul, mulVec, dotProduct, mul_sum, mul_assoc, sum_comm (α := X) (γ := Fin _)]
    simp only [energy, ind_eq, ite_mul, zero_mul, Fintype.sum_ite_eq', e, Q_form]
    --> ⊢ ∑ x_1, 1 x_1 * (1 * (∑ e, c.v e * (x *ᵥ y) (x_1, e)) ^ 2) = Q (onE X (vecMulVec c.v c.v)) (x *ᵥ y)
    generalize x *ᵥ y = u
    --> u : X × Fin (en_states n) → ℝ
    --> ⊢ ∑ x, 1 x * (1 * (∑ e, c.v e * u (x, e)) ^ 2) = Q (onE X (vecMulVec c.v c.v)) u
    simp [Q, dotProduct, mulVec, onE, Fintype.sum_prod_type, one_apply, vecMulVec, sq, mul_assoc, ← mul_sum, sum_mul, mul_left_comm (u _)]
  obtain _ | _ | _ | j := j
  rotate_right
  --> ⊢ energy (unflat (pad f x ε)) 1 (legs (j + 1 + 1 + 1)) y = Q (form (onE X (metric n c (j + 1 + 1 + 1))) x) y + if j + 1 + 1 + 1 < 3 then c.ig * nsq (ε *ᵥ y) else 0
  · exact b.trans (by simp [metric])
  --> ⊢ energy (unflat (pad f x ε)) 1 (legs 0) y = Q (form (onE X (metric n c 0)) x) y + if 0 < 3 then c.ig * nsq (ε *ᵥ y) else 0
  · exact a
  --> ⊢ energy (unflat (pad f x ε)) 1 (legs (0 + 1)) y = Q (form (onE X (metric n c (0 + 1))) x) y + if 0 + 1 < 3 then c.ig * nsq (ε *ᵥ y) else 0
  all_goals
    trans energy (unflat (pad f x ε)) 1 1 y - energy (unflat (pad f x ε)) 1 (ind 0) y
    · simp [energy, legs, ind_one, sub_mul]
    · rw [a, b, ← sub_add_cancel c.Gam (vecMulVec c.v c.v)]
      simp only [onE, kronecker_add, Q_form, Q_add, metric, Nat.reduceAdd, Nat.reduceLT, if_true]; ring

theorem Swap.sum_top (s : Swap n) (h : gp_top n j ≤ sp_chi n) (u : ℕ → ℝ) :
    ∑ t ∈ range (gp_top n j), u t = ∑ t : Fin (sp_chi n), if gp_swap n t < gp_top n j then u (gp_swap n t) else 0 := by
  nth_rw 1 [← min_eq_right h]
  --> ⊢ ∑ t ∈ range (min (sp_chi n) (gp_top n j)), u t = …
  rw [← range_inter_range, ← sum_ite_mem, s.sum, sum_range]; /-> ⊢ (∑ i, if gp_swap n ↑i ∈ range (gp_top n j) then u (gp_swap n ↑i) else 0) = … -/ simp only [mem_range]

theorem boost_apply (s : Swap n) (h : gp_top n j ≤ sp_chi n) (y : ℕ → ℝ) (t) : (boost n j *ᵥ (y ·)) t =
    if gp_swap n t < gp_top n j then ∑ k ∈ range (gp_top n j), gp_B n k (gp_swap n t) * y (gp_swap n k) else y t := by
  split <;> rename_i ht
  --> ht : gp_swap n ↑t < gp_top n j
  --> ⊢ (boost n j *ᵥ fun x => y ↑x) t = ∑ k ∈ range (gp_top n j), gp_B n k (gp_swap n ↑t) * y (gp_swap n k)
  · rw [s.sum_top h, mulVec, dotProduct]
    --> ⊢ ∑ i, boost n j t i * y ↑i = ∑ t_1, if gp_swap n ↑t_1 < gp_top n j then gp_B n (gp_swap n ↑t_1) (gp_swap n ↑t) * y (gp_swap n (gp_swap n ↑t_1)) else 0
    exact sum_congr rfl fun k _ => by simp only [boost, of_apply, gp_B, s.twice]; /-> k : Fin (sp_chi n);  x✝ : k ∈ univ  ⊢ (if max (gp_swap n ↑t) (gp_swap n ↑k) < gp_top n j then sp_real (gp_boost n (gp_swap n ↑t) (gp_swap n ↑k)) else if t = k then 1 else 0) * y ↑k = if gp_swap n ↑k < gp_top n j then sp_real (gp_boost n (gp_swap n ↑t) (gp_swap n ↑k)) * y ↑k else 0 -/ grind
  --> ht : ¬gp_swap n ↑t < gp_top n j  ⊢ (boost n j *ᵥ fun x => y ↑x) t = y ↑t
  · simp [mulVec, dotProduct, boost, ht]

variable (n c) in
structure Ready : Prop where
  (lt : n < 5) (num : FootNum.Facts) (q1 : c.q1 = x2_q1 n) (ig : c.ig = 4 ^ sp_gam n) (rho : ∀ i, c.rho i = sp_real (sp_rho n i))
  (room : ∀ i, c.room i = sp_real (sp_room n i)) (s : ∀ i, c.s i = (-1) ^ sp_neg n i)

theorem le_terms (lt : n < 5) (num : FootNum.Facts) : 0 ≤ trace (tests n c) ∧
    (∀ j < 5, sp_real (gp_price n j) * trace (form 1 (poly n c j (gp_order n j))) ≤ trace (tests n c)) ∧
    ∀ j < 3, sp_real (gp_eps n j) * trace (form 1 (scaled n j c.fe)) ≤ trace (tests n c) := by
  have a (j) (hj : j ∈ range 5) := mul_nonneg (num.1 n lt j (mem_range.1 hj)).1.le (psd_form (poly n c j (gp_order n j)) .one).trace_nonneg
  --> a : ∀ j ∈ range 5, 0 ≤ sp_real (gp_price n j) * (form 1 (poly n c j (gp_order n j))).trace
  have b (j) (hj : j ∈ range 3) := mul_nonneg (num.1 n lt j (by grind)).2.1.le (psd_form (scaled n j c.fe) .one).trace_nonneg
  --> b : ∀ j ∈ range 3, 0 ≤ sp_real (gp_eps n j) * (form 1 (scaled n j c.fe)).trace
  simp only [tests, trace_add, trace_sum, trace_smul]
  exact ⟨add_nonneg (sum_nonneg a) (sum_nonneg b), fun j hj => le_add_of_le_of_nonneg (single_le_sum a (mem_range.2 hj)) (sum_nonneg b),
    fun j hj => le_add_of_nonneg_of_le (sum_nonneg a) (single_le_sum b (mem_range.2 hj))⟩

theorem mps_eq : (c.mps f).F = unflat (pad f c.fx c.fe) := funext₃ fun i a k => (pad_entry f c.fx c.fe (i, a) k).symm

theorem pad_scaled (x ε) : onX B (diag n (gp_left n j)) * (onX B (boost n j)ᵀ * pad f x ε * boost n j) * diag n (gp_right n j) =
    pad f (scaled n j x) (scaled n j ε) := by
  simp only [scaled, ← pad_mul, ← onX_pad]
  --> ⊢ … = onX B (boost n j * diag n (gp_left n j))ᵀ * pad f x ε * (boost n j * diag n (gp_right n j))
  simp only [Matrix.mul_assoc, onX, kron_mul, transpose_mul, diag, diagonal_transpose, mul_one]

def floor (n j i : ℕ) := (if j = 0 then sp_real (sp_rho n i) else (if 0 < i then 1 else if j < 3 then 0 else 16 : ℕ)) ^ 2

namespace Ready
variable (g : Ready n c)
include g

theorem plain (hj : j < 2) : boost n j = 1 := by
  obtain ⟨a, b, -⟩ := g.num.2.2.1 n g.lt
  --> a : gp_top n 0 = 0;  b : gp_top n 1 = 0
  ext; /-> i✝ j✝ : Fin (sp_chi n)  ⊢ boost n j i✝ j✝ = 1 i✝ j✝ -/ interval_cases j <;> simp [boost, a, b, one_apply]

theorem swap : Swap n := .of (g.num.2.2.2.2.1 n g.lt).1

theorem vac (hz : z < 2) : Vac (boost n (z + 1)) := fun i => by
  --> ⊢ (boost n (z + 1) i 0 = if i = 0 then 1 else 0) ∧ boost n (z + 1) 0 i = if i = 0 then 1 else 0
  have := ((g.num.2.2.1 n g.lt).2.2 z hz).2.2 (gp_swap n i)
  --> this : gp_swap n ↑i < gp_top n (z + 1) → gp_B n 0 (gp_swap n ↑i) = gp_unit (gp_swap n ↑i) 0 ∧ gp_B n (gp_swap n ↑i) 0 = gp_unit (gp_swap n ↑i) 0
  simp only [gp_B, gp_unit, g.swap.zero] at this
  --> this : gp_swap n ↑i < gp_top n (z + 1) → (sp_real (gp_boost n (gp_swap n ↑i) 0) = if ↑i = 0 then 1 else 0) ∧ sp_real (gp_boost n 0 (gp_swap n ↑i)) = if ↑i = 0 then 1 else 0
  by_cases h : gp_swap n i < gp_top n (z + 1) <;> simp [boost, (g.swap.zero 0).2 rfl, this, h, @eq_comm (Fin _) 0]

theorem forms (hz : z < 2) (j) (hj : j < 3) (y) : 0 ≤ ∑ t : Fin _, (gp_mid n j t *
    ((boost n (z + 1) *ᵥ fun i => gp_mid n 2 i ^ (j - 1) * y i) t * (boost n (z + 1) *ᵥ y) t) + gp_diagonal n z j t * y t ^ 2) := by
  obtain ⟨y, rfl⟩ : ∃ x : ℕ → ℝ, (fun i : Fin _ => x i) = y := Fin.val_injective.surjective_comp_right y
  --> y : ℕ → ℝ
  --> ⊢ 0 ≤ ∑ t, (gp_mid n j ↑t * ((boost n (z + 1) *ᵥ fun i => gp_mid n 2 ↑i ^ (j - 1) * (fun i => y ↑i) i) t * (boost n (z + 1) *ᵥ fun i => y ↑i) t) + gp_diagonal n z j ↑t * (fun i => y ↑i) t ^ 2)
  obtain ⟨a, b⟩ := g.num.2.1 n g.lt z hz j hj
  --> a : ∀ i < sp_chi n, gp_swap n i < gp_top n (z + 1) ∨ 0 ≤ gp_mid n 2 i ^ (j - 1) * gp_mid n j i + gp_diagonal n z j i
  --> b : psd (gp_top n (z + 1)) fun i k => gp_one * (gp_mids n 2 i ^ (j - 1) * ∑ t ∈ range (gp_top n (z + 1)), gp_mids n j t * (gp_B n i t * gp_B n k t) + gp_diagonal n z j (gp_swap n i) * gp_unit i k)
  simp only [gp_one, sub_self, zero_mul, Real.sin_zero, zero_div, add_zero, one_mul] at b
  --> b : psd (gp_top n (z + 1)) fun i k => … + …
  have le := ((g.num.2.2.1 n g.lt).2.2 z hz).2.1
  --> le : gp_top n (z + 1) ≤ sp_chi n
  simp only [boost_apply g.swap le, boost_apply g.swap le fun i => gp_mid n 2 i ^ (j - 1) * y i]
  --> ⊢ 0 ≤ ∑ x, (gp_mid n j ↑x * ((if gp_swap n ↑x < gp_top n (z + 1) then ∑ k ∈ range (gp_top n (z + 1)), gp_B n k (gp_swap n ↑x) * (gp_mid n 2 (gp_swap n k) ^ (j - 1) * y (gp_swap n k)) else gp_mid n 2 ↑x ^ (j - 1) * y ↑x) * if gp_swap n ↑x < gp_top n (z + 1) then ∑ k ∈ range (gp_top n (z + 1)), gp_B n k (gp_swap n ↑x) * y (gp_swap n k) else y ↑x) + gp_diagonal n z j ↑x * y ↑x ^ 2)
  refine (b (y <| gp_swap n ·)).trans (le_of_eq_of_le (.trans ?_ (g.swap.sum_top le fun t => gp_mids n j t *
    ((∑ i ∈ range (gp_top n (z + 1)), gp_B n i t * (gp_mids n 2 i ^ (j - 1) * y (gp_swap n i))) * ∑ i ∈ range (gp_top n (z + 1)), gp_B n i t * y (gp_swap n i)) +
    gp_diagonal n z j (gp_swap n t) * y (gp_swap n t) ^ 2)) (sum_le_sum fun t _ => ?_))
  · simp only [sum_mul_sum]
    simp only [mul_add, add_mul, sum_add_distrib, mul_sum, sum_mul, gp_mids]
    refine congrArg₂ _ (sum_comm_cycle.trans (sum_congr rfl fun _ _ => sum_congr rfl fun _ _ => sum_congr rfl fun _ _ => by ring)) (sum_congr rfl fun i hi => ?_)
    --> i : ℕ;  hi : i ∈ range (gp_top n (z + 1))
    --> ⊢ ∑ x ∈ range (gp_top n (z + 1)), y (gp_swap n i) * (gp_diagonal n z j (gp_swap n i) * gp_unit i x) * y (gp_swap n x) = gp_diagonal n z j (gp_swap n i) * y (gp_swap n i) ^ 2
    simp only [gp_unit, mul_ite, ite_mul, mul_zero, zero_mul, sum_ite_eq, if_pos hi]; /-> ⊢ y (gp_swap n i) * (gp_diagonal n z j (gp_swap n i) * 1) * y (gp_swap n i) = … -/ ring
  --> t : Fin (sp_chi n);  x✝ : t ∈ univ  ⊢ (long)
  · by_cases h : gp_swap n t < gp_top n (z + 1) <;> simp only [gp_mids, g.swap.twice, h, if_true, if_false, le_rfl]
    --> h : ¬gp_swap n ↑t < gp_top n (z + 1)
    --> ⊢ 0 ≤ gp_mid n j ↑t * (gp_mid n 2 ↑t ^ (j - 1) * y ↑t * y ↑t) + gp_diagonal n z j ↑t * y ↑t ^ 2
    linear_combination y t ^ 2 * (a t t.2).resolve_left h

variable (h : Tested n c)
include h

theorem leak (hj : j < 3) : 2 * c.ig * trace (form 1 (scaled n j c.fe)) ≤ gp_leak n j := by
  have := (g.num.1 n g.lt j (by omega)).2.1
  --> this : 0 < sp_real (gp_eps n j)
  grw [gp_leak, if_pos hj, ← g.q1, ← h.terms, ← (le_terms g.lt g.num).2.2 j hj, mul_div_cancel_left₀ _ this.ne', g.ig]

theorem test (j) (hj : j < 5) {t : ℝ} (ht : t ^ 2 ≤ 2) {l : Fin _ → ℝ}
    (hl : ∀ i, l i ≤ floor n j i) (y) :
    energy (turn (unflat (pad f c.fx (t • c.fe))) (boost n j)) l (legs j) y ≤ ∑ k : Fin _, gp_bound n j k * y k ^ 2 := by
  obtain ⟨price, -, root, small, right, left⟩ := g.num.1 n g.lt j hj
  --> price : 0 < sp_real (gp_price n j);  root : ∀ t < gp_order n j, sp_real (gp_root n j t) < 1
  --> small : x2_q1 n < sp_real (gp_price n j) * (∏ t ∈ range (gp_order n j), (1 - sp_real (gp_root n j t))) ^ 2
  --> right : ∀ k < sp_chi n, 0 < sp_real (gp_right n j k)
  --> left : ∀ i < sp_chi n, (if j = 0 then sp_real (sp_rho n i) else ↑(if 0 < i then 1 else if j < 3 then 0 else 16)) ^ 2 ≤ sp_real (gp_left n j i) ^ 2
  obtain ⟨x, rfl⟩ : ∃ x, (fun k : Fin _ => sp_real (gp_right n j k)) * x = y := ⟨fun _ => _, funext fun k => mul_div_cancel₀ _ (right k k.2).ne'⟩
  --> x : Fin (sp_chi n) → ℝ
  --> ⊢ energy … l (legs j) ((fun k => sp_real (gp_right n j ↑k)) * x) ≤ ∑ k, gp_bound n j ↑k * ((fun k => sp_real (gp_right n j ↑k)) * x) k ^ 2
  refine (energy_mono fun i a => mul_le_mul_of_nonneg_right ((hl i).trans (left i i.2)) (by unfold legs; split <;> simp [ind_range])).trans ?_
  --> ⊢ energy … (fun i => sp_real (gp_left n j ↑i) ^ 2) (legs j) … ≤ …
  have s : (metric n c j)ᵀ = metric n c j := by unfold metric; /-> ⊢ (match j with | 0 => c.Gam | 1 => c.Gam - vecMulVec c.v c.v | 2 => c.Gam - vecMulVec c.v c.v | x => vecMulVec c.v c.v)ᵀ = match j with | 0 => c.Gam | 1 => c.Gam - vecMulVec c.v c.v | 2 => c.Gam - vecMulVec c.v c.v | x => vecMulVec c.v c.v -/ split <;> simp [← f.hh]
  have a := poly_test (M := centred n c j) (p := poly n c j) (by simp [centred, form, onE, kron_T, s, diag, Matrix.mul_assoc]) rfl (fun _ => rfl) root
    (lt_of_mul_lt_mul_left ((((le_terms g.lt g.num).2.1 j hj).trans h.terms).trans_lt (g.q1 ▸ small)) price.le) x
  --> a : Q (centred n c j) x ≤ nsq x
  have b : (if j < 3 then c.ig * nsq (scaled n j (t • c.fe) *ᵥ x) else 0) ≤ gp_leak n j * nsq x := by
    split <;> rename_i hj
    --> hj : j < 3  ⊢ c.ig * nsq (scaled n j (t • c.fe) *ᵥ x) ≤ gp_leak n j * nsq x
    · have := f.ig_pos
      --> this : 0 < c.ig
      have {Y} [Fintype Y] (x : Y → ℝ) : 0 ≤ nsq x := sum_nonneg fun _ _ => sq_nonneg _
      refine le_trans ?_ (mul_le_mul_of_nonneg_right (g.leak h hj) (this x))
      --> ⊢ c.ig * nsq (scaled n j (t • c.fe) *ᵥ x) ≤ 2 * c.ig * (form 1 (scaled n j c.fe)).trace * nsq x
      grw [mul_assoc, ← nsq_le_trace, nsq, nsq, ← ht, scaled, Matrix.mul_smul, Matrix.smul_mul, smul_mulVec, ← scaled]
      --> ⊢ c.ig * ∑ i, (t • scaled n j c.fe *ᵥ x) i ^ 2 ≤ t ^ 2 * c.ig * ∑ i, (scaled n j c.fe *ᵥ x) i ^ 2
      simp only [Pi.smul_apply, smul_eq_mul, mul_pow, ← mul_sum]; /-> ⊢ c.ig * (t ^ 2 * ∑ i, (scaled n j c.fe *ᵥ x) i ^ 2) ≤ t ^ 2 * c.ig * ∑ i, (scaled n j c.fe *ᵥ x) i ^ 2 -/ linarith only
    --> hj : ¬j < 3  ⊢ 0 ≤ gp_leak n j * nsq x
    · rw [gp_leak, if_neg hj, zero_mul]
  grw [turn_unflat, energy_scale, ← diag, ← diag, pad_scaled, energy_pad, b, ← sub_add_cancel (form _ _) (diag n (gp_centre n j)), Q_add, ← centred, a]
  --> ⊢ nsq x + Q (diag n (gp_centre n j)) x + gp_leak n j * nsq x ≤ …
  simp only [diag, Q_diagonal, nsq, mul_sum, ← sum_add_distrib, gp_bound, Pi.mul_apply]
  --> ⊢ ∑ x_1, (x x_1 ^ 2 + sp_real (gp_centre n j ↑x_1) * x x_1 ^ 2 + gp_leak n j * x x_1 ^ 2) ≤ ∑ k, (1 + sp_real (gp_centre n j ↑k) + gp_leak n j) / sp_real (gp_right n j ↑k) ^ 2 * (sp_real (gp_right n j ↑k) * x k) ^ 2
  exact sum_le_sum fun k _ => le_of_eq (by field [(right k k.2).ne'])

theorem room_le {t : ℝ} (ht : t ^ 2 ≤ 2) {l} (hl : l ≤ (c.rho · ^ 2)) (y) : energy (unflat (pad f c.fx (t • c.fe))) l 1 y ≤ ∑ k, c.room k * y k ^ 2 := by
  have := g.test f h 0 (by simp) ht (fun i => (hl i).trans_eq (by simp [g.rho, floor])) y
  --> this : energy (turn (unflat (pad f c.fx (t • c.fe))) (boost n 0)) l (legs 0) y ≤ ∑ k, gp_bound n 0 ↑k * y k ^ 2
  rw [g.plain two_pos, turn_one] at this
  --> this : energy (unflat (pad f c.fx (t • c.fe))) l (legs 0) y ≤ ∑ k, gp_bound n 0 ↑k * y k ^ 2
  exact this.trans (sum_le_sum fun k _ => by grw [g.room, ((g.num.2.2.2.1 n g.lt).1 k k.2).1])

include f in
theorem slack : c.Slack := fun y => by
  --> ⊢ y ⬝ᵥ (form c.Γ (onX (Fin (en_states n)) c.ρ * c.fx) + (2 * c.ig) • form 1 (onX (Fin (en_states n)) c.ρ * c.fe)) *ᵥ y ≤ ∑ k, c.room k * y k ^ 2
  have e := Real.sq_sqrt two_pos.le
  --> e : √2 ^ 2 = 2
  grw [← g.room_le f h e.le le_rfl, ← one_mul y, energy_scale, one_mul, ← Q, Q_add, Q_smul, Q_form (M := 1), Q_one, diagonal_one', Matrix.mul_one, onX_pad]
  --> ⊢ Q (form c.Γ …) y + 2 * c.ig * nsq (… *ᵥ y) ≤ energy (unflat (pad f (onX (Fin (en_states n)) (diagonal c.rho) * c.fx) (onX (Fin (en_states n)) (diagonal c.rho) * √2 • c.fe))) 1 1 y
  refine le_of_eq_of_le ?_ (energy_pad (j := 0) ..).ge
  --> ⊢ … = Q (form (onE (Fin (sp_chi n)) (metric n c 0)) …) y + if 0 < 3 then c.ig * nsq (… *ᵥ y) else 0
  simp [smul_mulVec, nsq, mul_pow, ← mul_sum, metric, Arrays.Γ, Arrays.ρ]; /-> ⊢ 2 * c.ig * ∑ i, ((… * c.fe) *ᵥ y) i ^ 2 = c.ig * (2 * ∑ i, ((… * c.fe) *ᵥ y) i ^ 2) -/ ring

theorem blocks (hz : z < 2) : let G := turn (c.mps f).F (boost n (z + 1)); (∀ i a k, G k a i = G i a k) ∧ Blocks n z G ∧ gp_fvac n ≤ G 0 0 0 ^ 2 := by
  intro G
  --> G : Fin (sp_chi n) → B → Fin (sp_chi n) → ℝ
  --> ⊢ (∀ (i : Fin (sp_chi n)) (a : B) (k : Fin (sp_chi n)), G k a i = G i a k) ∧ Blocks n z G ∧ gp_fvac n ≤ G 0 0 0 ^ 2
  have v := g.vac hz
  --> v : Vac (boost n (z + 1))
  have s : ∀ i a k, G k a i = G i a k := turn_symm fun i a k => by
    --> i : Fin (sp_chi n);  a : B;  k : Fin (sp_chi n)  ⊢ (c.mps f).F k a i = (c.mps f).F i a k
    simp [Arrays.mps, Arrays.fe, Arrays.fx, cols, mul_apply, onE, Fintype.sum_prod_type, one_apply, (h.symm _).1.apply i k, (h.symm _).2.apply i k]
  have vac : gp_fvac n ≤ G 0 0 0 ^ 2 := by simpa [G, turn, form, mul_apply, v _, Arrays.mps, f.h_vac, f.h'_vac] using h.vac
  obtain ⟨-, feet, rho, -⟩ := g.num.2.2.2.1 n g.lt
  --> feet : ∀ z < 2, gp_feet n z = 1;  rho : sp_real (sp_rho n 0) = 1
  obtain ⟨b, b101, b100, b000, b010, b110⟩ := one_ne_zero.ite_eq_left_iff.1 (feet z hz)
  --> b : ∀ k < sp_chi n, k = 0 ∨ gp_bound n (z + 1) k ≤ gp_block n z 1 1 1 ^ 2 ∧ gp_bound n (z + 3) k ≤ gp_block n z 1 0 1 ^ 2
  --> b101 : gp_block n z 1 0 1 = 16 * gp_block n z 0 0 1;  b100 : gp_block n z 1 0 0 = gp_block n z 0 0 1
  --> b000 : sp_real (sp_room n 0) ≤ gp_block n z 0 0 0 ^ 2
  --> b010 : sp_real (sp_room n 0) - gp_fvac n ≤ gp_block n z 0 1 0 ^ 2
  --> b110 : ∑ i ∈ range (sp_chi n), sp_real (sp_room n i) * gp_stretch n z i - sp_real (sp_room n 0) ≤ gp_block n z 1 1 0 ^ 2
  have row (y) : energy G (ind 0) 1 y ≤ ∑ k : Fin _, sp_real (sp_room n k) * (boost n (z + 1) *ᵥ y) k ^ 2 := by
    simp only [← g.room]
    --> ⊢ energy G (ind 0) 1 y ≤ ∑ x, c.room x * (boost n (z + 1) *ᵥ y) x ^ 2
    grw [← g.room_le f h (t := 1) (l := ind 0) (by simp) fun i => by by_cases h : i = 0 <;> simp [ind_eq, h, g.rho, rho, sq_nonneg],
      one_smul, ← mps_eq, energy_turn, energy_eq]
    --> ⊢ ∑ a, 1 a * Q (diagonal (ind 0)) ((boost n (z + 1))ᵀ *ᵥ (of fun x1 x2 => (c.mps f).F x1 a x2) *ᵥ boost n (z + 1) *ᵥ y) ≤ ∑ a, 1 a * Q (diagonal (ind 0)) ((of fun x1 x2 => (c.mps f).F x1 a x2) *ᵥ boost n (z + 1) *ᵥ y)
    simp only [Q_diagonal, ind_eq, ite_mul, zero_mul, Fintype.sum_ite_eq', v.T.apply, le_rfl]
  --> row : ∀ (y : Fin (sp_chi n) → ℝ), energy G (ind 0) 1 y ≤ ∑ k, sp_real (sp_room n ↑k) * (boost n (z + 1) *ᵥ y) k ^ 2
  have test {j l x y} (hj : j < 5) (hl : ∀ i : Fin _, l i ≤ floor n j i) (e : gp_top n j = gp_top n (z + 1))
      (hx : ∀ k < sp_chi n, k = 0 ∨ gp_bound n j k ≤ x) (hy : y 0 = 0) : energy G l (legs j) y ≤ x * nsq y := by
    have := g.test f h j hj (t := 1) (by simp) hl y
    --> this : energy (turn (unflat (pad f c.fx (1 • c.fe))) (boost n j)) l (legs j) y ≤ ∑ k, gp_bound n j ↑k * y k ^ 2
    rw [one_smul, ← mps_eq, boost, e] at this
    --> this : energy (turn (c.mps f).F (of fun i k => if max (gp_swap n ↑i) (gp_swap n ↑k) < gp_top n (z + 1) then sp_real (gp_boost n (gp_swap n ↑i) (gp_swap n ↑k)) else if i = k then 1 else 0)) l (legs j) y ≤ ∑ k, gp_bound n j ↑k * y k ^ 2
    rw [nsq, mul_sum]
    --> ⊢ energy G l (legs j) y ≤ ∑ i, x * y i ^ 2
    exact this.trans (sum_le_sum fun k _ => (hx k k.2).elim (by simp +contextual [hy]) fun h => by grw [h])
  have flat {l y} (hl) := @test (z + 3) l _ y (by omega) hl ((g.num.2.2.1 n g.lt).2.2 z hz).1 fun k hk => (b k hk).imp_right And.right
  --> flat : ∀ {l y : Fin (sp_chi n) → ℝ}, (∀ (i : Fin (sp_chi n)), l i ≤ floor n (z + 3) ↑i) → y 0 = 0 → energy G l (legs (z + 3)) y ≤ gp_block n z 1 0 1 ^ 2 * nsq y
  have first (y) (hy : y 0 = 0) : energy G (ind 0) (ind 0) y ≤ gp_block n z 0 0 1 ^ 2 * nsq y := by
    have := flat (l := (16 ^ 2 * ind 0 ·)) (fun i => by by_cases h : i = 0 <;> simp [ind_eq, h, floor, pos_iff_ne_zero]) hy
    --> this : energy G (fun x => 16 ^ 2 * ind 0 x) (legs (z + 3)) y ≤ gp_block n z 1 0 1 ^ 2 * nsq y
    simpa only [b101, energy, mul_pow, mul_assoc, ← mul_sum, mul_le_mul_iff_right₀ (show (0 : ℝ) < 16 ^ 2 by simp)] using! this
  have col (k) := row (Pi.single k 1)
  --> col : ∀ (k : Fin (sp_chi n)), energy G (ind 0) 1 (Pi.single k 1) ≤ ∑ k_1, sp_real (sp_room n ↑k_1) * (boost n (z + 1) *ᵥ Pi.single k 1) k_1 ^ 2
  simp only [energy_single, ind_eq, ite_mul, zero_mul, Fintype.sum_ite_eq', Pi.one_apply, one_mul, mulVec_single_one, col_apply] at col
  --> col : ∀ (k : Fin (sp_chi n)), ∑ x, G 0 x k ^ 2 ≤ ∑ x, sp_real (sp_room n ↑x) * boost n (z + 1) x k ^ 2
  have col0 := col 0
  --> col0 : ∑ x, G 0 x 0 ^ 2 ≤ ∑ x, sp_real (sp_room n ↑x) * boost n (z + 1) x 0 ^ 2
  simp [v _] at col0
  --> col0 : ∑ x, G 0 x 0 ^ 2 ≤ sp_real (sp_room n 0)
  refine ⟨s, fun p hp t ht q hq y hy => ?_, vac⟩
  --> p : ℕ;  hp : p < 2;  t : ℕ;  ht : t < 2;  q : ℕ;  hq : q < 2;  y : Fin (sp_chi n) → ℝ
  --> hy : ∀ (k : Fin (sp_chi n)), sec k ≠ q → y k = 0
  --> ⊢ energy G (ind p) (ind t) y ≤ gp_block n z p t q ^ 2 * ∑ k, y k ^ 2
  clear_value G
  interval_cases q
  --> hq : 0 < 2;  hy : ∀ (k : Fin (sp_chi n)), sec k ≠ 0 → y k = 0
  --> ⊢ energy G (ind p) (ind t) y ≤ gp_block n z p t 0 ^ 2 * ∑ k, y k ^ 2
  · obtain ⟨x, rfl⟩ : ∃ x, y = Pi.single 0 x := ⟨y 0, funext fun i => by by_cases h : i = 0 <;> simp [h, hy, sec]⟩
    --> ⊢ energy G (ind p) (ind t) (Pi.single 0 x) ≤ gp_block n z p t 0 ^ 2 * ∑ k, Pi.single 0 x k ^ 2
    suffices ∑ i, ind p i * ∑ a, ind t a * G i a 0 ^ 2 ≤ gp_block n z p t 0 ^ 2 by
      --> this : ∑ i, ind p i * ∑ a, ind t a * G i a 0 ^ 2 ≤ gp_block n z p t 0 ^ 2
      simpa [energy, Pi.single_apply, mul_pow, ← mul_assoc, ← sum_mul] using mul_le_mul_of_nonneg_right this (sq_nonneg x)
    interval_cases p <;> interval_cases t
    --> hp ht : 0 < 2  ⊢ ∑ i, ind 0 i * ∑ a, ind 0 a * G i a 0 ^ 2 ≤ gp_block n z 0 0 0 ^ 2
    · grw [← b000, ← col0, ← single_le_sum (fun a _ => sq_nonneg (G 0 a 0)) (mem_univ 0)]; /-> ⊢ ∑ i, ind 0 i * ∑ a, ind 0 a * G i a 0 ^ 2 ≤ G 0 0 0 ^ 2 -/ simp [ind_eq]
    --> hp : 0 < 2;  ht : 1 < 2  ⊢ ∑ i, ind 0 i * ∑ a, ind 1 a * G i a 0 ^ 2 ≤ gp_block n z 0 1 0 ^ 2
    · grw [← b010, ← col0, vac]; /-> ⊢ ∑ i, ind 0 i * ∑ a, ind 1 a * G i a 0 ^ 2 ≤ ∑ x, G 0 x 0 ^ 2 - G 0 0 0 ^ 2 -/ simp [ind_one, (ind_eq _).1, sub_mul]
    --> hp : 1 < 2;  ht : 0 < 2  ⊢ ∑ i, ind 1 i * ∑ a, ind 0 a * G i a 0 ^ 2 ≤ gp_block n z 1 0 0 ^ 2
    · have := first (fun i => ind 1 i * G i 0 0) (by simp [ind_eq])
      --> this : (energy G (ind 0) (ind 0) fun i => ind 1 i * G i 0 0) ≤ gp_block n z 0 0 1 ^ 2 * nsq fun i => ind 1 i * G i 0 0
      simp [energy, nsq, ind_eq, s _ 0 0, ← sq, ← b100] at this ⊢
      --> this : (∑ x, if x = 0 then 0 else G x 0 0 ^ 2) ^ 2 ≤ gp_block n z 1 0 0 ^ 2 * ∑ x, if x = 0 then 0 else G x 0 0 ^ 2
      --> ⊢ (∑ x, if x = 0 then 0 else G x 0 0 ^ 2) ≤ gp_block n z 1 0 0 ^ 2
      exact le_of_not_gt fun h => by nlinarith only [h, this, sq_nonneg (gp_block n z 1 0 0)]
    --> hp ht : 1 < 2  ⊢ ∑ i, ind 1 i * ∑ a, ind 1 a * G i a 0 ^ 2 ≤ gp_block n z 1 1 0 ^ 2
    · have e (k : Fin _) : gp_stretch n z k = ∑ i, boost n (z + 1) k i ^ 2 := by
        by_cases hk : gp_swap n k < gp_top n (z + 1)
        --> hk : gp_swap n ↑k < gp_top n (z + 1)
        · rw [gp_stretch, if_pos hk, g.swap.sum_top ((g.num.2.2.1 n g.lt).2.2 z hz).2.1]
          --> ⊢ (∑ t, if gp_swap n ↑t < gp_top n (z + 1) then gp_B n (gp_swap n ↑t) (gp_swap n ↑k) ^ 2 else 0) = ∑ i, boost n (z + 1) k i ^ 2
          exact sum_congr rfl fun _ _ => by simp only [boost, of_apply, gp_B]; /-> x✝ : x✝¹ ∈ univ  ⊢ (if gp_swap n ↑x✝¹ < gp_top n (z + 1) then sp_real (gp_boost n (gp_swap n ↑k) (gp_swap n ↑x✝¹)) ^ 2 else 0) = (if max (gp_swap n ↑k) (gp_swap n ↑x✝¹) < gp_top n (z + 1) then sp_real (gp_boost n (gp_swap n ↑k) (gp_swap n ↑x✝¹)) else if k = x✝¹ then 1 else 0) ^ 2 -/ grind
        --> hk : ¬gp_swap n ↑k < gp_top n (z + 1)
        · simp [gp_stretch, hk, boost]
      trans ∑ i, ind 1 i * ∑ k : Fin _, sp_real (sp_room n k) * boost n (z + 1) k i ^ 2
      --> ⊢ … ≤ ∑ i, ind 1 i * ∑ k, sp_real (sp_room n ↑k) * boost n (z + 1) k i ^ 2
      · exact sum_le_sum fun i _ => mul_le_mul_of_nonneg_left ((sum_le_sum fun a _ => by grw [(ind_range 1 a).2, one_mul, s]).trans (col i)) (ind_range ..).1
      --> ⊢ ∑ i, ind 1 i * ∑ k, sp_real (sp_room n ↑k) * boost n (z + 1) k i ^ 2 ≤ gp_block n z 1 1 0 ^ 2
      · grw [← b110]; simp only [ind_one, sub_mul, sum_sub_distrib, one_mul]; rw [sum_comm]; /-> ⊢ ∑ y, ∑ x, sp_real (sp_room n ↑y) * boost n (z + 1) y x ^ 2 - ∑ x, ind 0 x * ∑ k, sp_real (sp_room n ↑k) * boost n (z + 1) k x ^ 2 ≤ ∑ i ∈ range (sp_chi n), sp_real (sp_room n i) * gp_stretch n z i - sp_real (sp_room n 0) -/ simp [ind_eq, v _, e, mul_sum, sum_range]
  --> hq : 1 < 2;  hy : ∀ (k : Fin (sp_chi n)), sec k ≠ 1 → y k = 0
  --> ⊢ energy G (ind p) (ind t) y ≤ gp_block n z p t 1 ^ 2 * ∑ k, y k ^ 2
  replace hy := hy 0 (by simp [sec])
  --> hy : y 0 = 0
  interval_cases p <;> interval_cases t
  --> hp ht : 0 < 2  ⊢ energy G (ind 0) (ind 0) y ≤ gp_block n z 0 0 1 ^ 2 * ∑ k, y k ^ 2
  · exact first y hy
  --> hp : 0 < 2;  ht : 1 < 2  ⊢ energy G (ind 0) (ind 1) y ≤ gp_block n z 0 1 1 ^ 2 * ∑ k, y k ^ 2
  · grw [energy_mono (l' := ind 0) (m' := 1) fun i a => mul_le_mul_of_nonneg_left (ind_range ..).2 (ind_range ..).1, row, ← sub_nonneg,
      g.forms hz 1 (by simp) y, mul_sum, ← sum_sub_distrib]
    --> ⊢ ∑ t, (gp_mid n 1 ↑t * ((boost n (z + 1) *ᵥ fun i => gp_mid n 2 ↑i ^ (1 - 1) * y i) t * (boost n (z + 1) *ᵥ y) t) + gp_diagonal n z 1 ↑t * y t ^ 2) ≤ ∑ x, (gp_block n z 0 1 1 ^ 2 * y x ^ 2 - sp_real (sp_room n ↑x) * (boost n (z + 1) *ᵥ y) x ^ 2)
    exact sum_le_sum fun i _ => by by_cases h : i = 0 <;> simp [gp_mid, gp_diagonal, h, hy, sq]
  --> hp : 1 < 2;  ht : 0 < 2  ⊢ energy G (ind 1) (ind 0) y ≤ gp_block n z 1 0 1 ^ 2 * ∑ k, y k ^ 2
  · exact flat (fun i => by by_cases h : i = 0 <;> simp [ind_eq, h, floor, pos_iff_ne_zero]) hy
  --> hp ht : 1 < 2  ⊢ energy G (ind 1) (ind 1) y ≤ gp_block n z 1 1 1 ^ 2 * ∑ k, y k ^ 2
  · rw [show (ind 1 : B → ℝ) = legs (z + 1) by interval_cases z <;> rfl]
    --> ⊢ energy G (ind 1) (legs (z + 1)) y ≤ gp_block n z 1 1 1 ^ 2 * ∑ k, y k ^ 2
    exact test (by omega) (fun i => by by_cases h : i = 0 <;> simp [ind_eq, h, floor, pos_iff_ne_zero, Nat.succ_lt_succ hz]) rfl (fun k hk => (b k hk).imp_right And.left) hy

theorem op (y) : nsq ((c.mps f).flat *ᵥ y) ≤ 1.3 * nsq y :=
  Blocks.op (by simpa only [zero_add, g.plain one_lt_two, turn_one] using (g.blocks f h two_pos).2.1) (g.num.2.2.2.1 n g.lt).2.2.2.1
    (g.num.2.2.2.2.1 n g.lt).2 y

theorem foot : Foot n 0 (c.mps f).F := by
  have k := g.blocks f h two_pos
  --> k : have G := turn (c.mps f).F (boost n (0 + 1)); (∀ (i : Fin (sp_chi n)) (a : B) (k : Fin (sp_chi n)), G k a i = G i a k) ∧ Blocks n 0 G ∧ gp_fvac n ≤ G 0 0 0 ^ 2
  rw [zero_add, g.plain one_lt_two, turn_one] at k
  --> k : have G := (c.mps f).F; …
  refine ⟨k.1, k.2.1, (sum_le_sum (g := fun _ => 2) fun i _ => ?_).trans (by simp [(g.num.2.2.2.1 n g.lt).2.2.2.2.1, mul_comm]), k.2.2⟩
  --> i : Fin (sp_chi n);  x✝ : i ∈ univ  ⊢ ∑ i_1, ∑ a, (c.mps f).F i_1 a i ^ 2 ≤ 2
  grw [← show (1.3 : ℝ) ≤ 2 by norm_num]
  --> ⊢ ∑ i_1, ∑ a, (c.mps f).F i_1 a i ^ 2 ≤ 1.3
  simpa [nsq, Pi.single_apply, Fintype.sum_prod_type] using! g.op f h (Pi.single i 1)

theorem boosted : Foot n 1 (turn (c.mps f).F (boost n 2)) := by
  obtain ⟨s, b, v⟩ := g.blocks f h one_lt_two
  --> s : ∀ (i : Fin (sp_chi n)) (a : B) (k : Fin (sp_chi n)), turn (c.mps f).F (boost n (1 + 1)) k a i = turn (c.mps f).F (boost n (1 + 1)) i a k
  --> b : Blocks n 1 (turn (c.mps f).F (boost n (1 + 1)))
  --> v : gp_fvac n ≤ turn (c.mps f).F (boost n (1 + 1)) 0 0 0 ^ 2
  obtain ⟨r, -, -, -, -, m⟩ := g.num.2.2.2.1 n g.lt
  --> r : ∀ k < sp_chi n, gp_bound n 0 k ≤ sp_real (sp_room n k) ∧ (k = 0 ∨ sp_real (gp_right n 2 k) = 1)
  --> m : gp_fsq n + gp_leak n 2 + 2 * gp_tall n 1 0 ≤ gp_mass n 1
  refine ⟨s, b, ?_, v⟩
  --> ⊢ mass (turn (c.mps f).F (boost n 2)) ≤ gp_mass n 1
  have a := b.tall two_pos (Pi.single 0 1) (by simp +contextual [sec])
  --> a : energy (turn (c.mps f).F (boost n (1 + 1))) 1 1 (Pi.single 0 1) ≤ gp_tall n 1 0 * nsq (Pi.single 0 1)
  simp [energy_single, nsq, Pi.single_apply] at a
  --> a : ∑ x, ∑ x_1, turn (c.mps f).F (boost n 2) x x_1 0 ^ 2 ≤ gp_tall n 1 0
  have e0 := mul_nonneg f.ig_pos.le (psd_form (scaled n 2 c.fe) .one).trace_nonneg
  --> e0 : 0 ≤ c.ig * (form 1 (scaled n 2 c.fe)).trace
  have e := congr(trace $(form_pad f (scaled n 2 c.fx) (scaled n 2 c.fe)))
  --> e : (form 1 (pad f (scaled n 2 c.fx) (scaled n 2 c.fe))).trace = (form (onE (Fin (sp_chi n)) c.Gam) (scaled n 2 c.fx) + c.ig • form 1 (scaled n 2 c.fe)).trace
  rw [trace_form, ← pad_scaled, trace_add, trace_smul, smul_eq_mul, fsq, sum_comm, ← Arrays.Γ] at e
  --> e : ∑ y, ∑ x, (onX B (diag n (gp_left n 2)) * (onX B (boost n 2)ᵀ * pad f c.fx c.fe * boost n 2) * diag n (gp_right n 2)) x y ^ 2 = (form c.Γ (scaled n 2 c.fx)).trace + c.ig * (form 1 (scaled n 2 c.fe)).trace
  rw [mps_eq, turn_unflat] at s a ⊢
  --> s : ∀ (i : Fin (sp_chi n)) (a : B) (k : Fin (sp_chi n)), unflat (onX B (boost n (1 + 1))ᵀ * pad f c.fx c.fe * boost n (1 + 1)) k a i = unflat (onX B (boost n (1 + 1))ᵀ * pad f c.fx c.fe * boost n (1 + 1)) i a k
  --> a : ∑ x, ∑ x_1, unflat (onX B (boost n 2)ᵀ * pad f c.fx c.fe * boost n 2) x x_1 0 ^ 2 ≤ gp_tall n 1 0
  --> ⊢ mass (unflat (onX B (boost n 2)ᵀ * pad f c.fx c.fe * boost n 2)) ≤ gp_mass n 1
  generalize onX B (boost n 2)ᵀ * pad f c.fx c.fe * boost n 2 = G at s a e
  --> G : Matrix (Fin (sp_chi n) × B) (Fin (sp_chi n)) ℝ
  --> s : ∀ (i : Fin (sp_chi n)) (a : B) (k : Fin (sp_chi n)), unflat G k a i = unflat G i a k
  --> a : ∑ x, ∑ x_1, unflat G x x_1 0 ^ 2 ≤ gp_tall n 1 0
  --> e : ∑ y, ∑ x, (onX B (diag n (gp_left n 2)) * G * diag n (gp_right n 2)) x y ^ 2 = …
  --> ⊢ mass (unflat G) ≤ gp_mass n 1
  simp only [Fintype.sum_prod_type, diag, onX_diagonal, mul_diagonal, diagonal_mul, unflat] at s a e
  --> s : ∀ (i : Fin (sp_chi n)) (a : B) (k : Fin (sp_chi n)), G (k, a) i = G (i, a) k
  --> a : ∑ x, ∑ x_1, G (x, x_1) 0 ^ 2 ≤ gp_tall n 1 0
  --> e : ∑ x, ∑ x_1, ∑ x_2, (sp_real (gp_left n 2 ↑x_1) * G (x_1, x_2) x * sp_real (gp_right n 2 ↑x)) ^ 2 = …
  have k (k i a) : unflat G i a k ^ 2 ≤ (sp_real (gp_left n 2 i) * G (i, a) k * sp_real (gp_right n 2 k)) ^ 2 +
      ((if k = 0 then G (i, a) 0 ^ 2 else 0) + if i = 0 then G (k, a) 0 ^ 2 else 0) := by
    by_cases hk : k = 0 <;> by_cases hi : i = 0 <;> simp only [hk, hi, if_true, if_false, unflat, s k a 0]
    --> hk : k = 0;  hi : i = 0
    --> ⊢ G (0, a) 0 ^ 2 ≤ (sp_real (gp_left n 2 ↑0) * G (0, a) 0 * sp_real (gp_right n 2 ↑0)) ^ 2 + (G (0, a) 0 ^ 2 + G (0, a) 0 ^ 2)
    iterate 3 simp only [add_zero, ← add_assoc, le_add_iff_nonneg_left]; positivity
    --> hk : ¬k = 0;  hi : ¬i = 0
    --> ⊢ G (i, a) k ^ 2 ≤ (sp_real (gp_left n 2 ↑i) * G (i, a) k * sp_real (gp_right n 2 ↑k)) ^ 2 + (0 + 0)
    grw [(r k k.2).2.resolve_left (by simpa), mul_one, mul_pow, ← (g.num.1 n g.lt 2 (by simp)).2.2.2.2.2 i i.2]
    --> ⊢ G (i, a) k ^ 2 ≤ (if 2 = 0 then sp_real (sp_rho n ↑i) else ↑(if 0 < ↑i then 1 else if 2 < 3 then 0 else 16)) ^ 2 * G (i, a) k ^ 2 + (0 + 0)
    simp [pos_iff_ne_zero, hi]
  grw [mass, k]
  --> ⊢ ∑ k, ∑ i, ∑ a, ((sp_real (gp_left n 2 ↑i) * G (i, a) k * sp_real (gp_right n 2 ↑k)) ^ 2 + ((if k = 0 then G (i, a) 0 ^ 2 else 0) + if i = 0 then G (k, a) 0 ^ 2 else 0)) ≤ gp_mass n 1
  simp only [sum_add_distrib, sum_ite_irrel, sum_const_zero, Fintype.sum_ite_eq']
  --> ⊢ ∑ x, ∑ x_1, ∑ x_2, (sp_real (gp_left n 2 ↑x_1) * G (x_1, x_2) x * sp_real (gp_right n 2 ↑x)) ^ 2 + (∑ x, ∑ x_1, G (x, x_1) 0 ^ 2 + ∑ x, ∑ x_1, G (x, x_1) 0 ^ 2) ≤ gp_mass n 1
  linarith only [m, h.fsq, g.leak h (j := 2) (by simp), a, e, e0]

theorem twin : ∃ A P, Sig.Twin (c.mps f) A P 0 ∧ Foot n 1 A.F := by
  have s (i) : c.s i * c.s i = 1 := by simp [g.s, ← mul_pow]
  obtain ⟨C, t, v, a, b, ht, e⟩ := exists_signs s (g.vac one_lt_two) fun y hy => by
    --> y : Fin (sp_chi n) → ℝ;  hy : y 0 = 0
    --> ⊢ nsq y ≤ (c.s * y) ⬝ᵥ form (diagonal c.s) (boost n (1 + 1)) *ᵥ y
    grw [form, mul_assoc, ← mulVec_mulVec, dotProduct_mulVec, vecMul_transpose, ← mulVec_mulVec, ← sub_nonneg, g.forms one_lt_two 2 (by simp) y,
      dotProduct, nsq, ← sum_sub_distrib]
    --> ⊢ ∑ t, (gp_mid n 2 ↑t * ((boost n (1 + 1) *ᵥ fun i => gp_mid n 2 ↑i ^ (2 - 1) * y i) t * (boost n (1 + 1) *ᵥ y) t) + gp_diagonal n 1 2 ↑t * y t ^ 2) ≤ ∑ x, ((boost n (1 + 1) *ᵥ (c.s * y)) x * (diagonal c.s *ᵥ boost n (1 + 1) *ᵥ y) x - y x ^ 2)
    exact sum_le_sum fun i _ => by by_cases h : i = 0 <;> simp [gp_mid, gp_diagonal, h, hy, mulVec_diagonal, -mulVec_mulVec, Pi.mul_def, g.s] <;> linarith only
  --> C : Matrix (Fin (sp_chi n)) (Fin (sp_chi n)) ℝ;  t : Fin (sp_chi n) → ℝ;  v : Vac C;  a : Shrinks C
  --> b : Shrinks Cᵀ;  ht : ∀ (i : Fin (sp_chi n)), t i * t i = 1
  --> e : boost n (1 + 1) * C * diagonal t * (boost n (1 + 1) * C)ᵀ = diagonal c.s
  have k := (g.boosted f h).turn v a b
  --> k : Foot n 1 (turn (turn (c.mps f).F (boost n 2)) C)
  refine ⟨⟨_, t⟩, _, ⟨⟨e, fun i => ((g.vac one_lt_two).mul v i).1, fun y => ?_⟩, fun _ => form_form .., ⟨s, fun _ _ _ => ((g.foot f h).symm ..).trans (one_mul _).symm⟩,
    ht, fun _ _ _ => (k.symm ..).trans (one_mul _).symm⟩, k⟩
  --> y : Fin (sp_chi n) → ℝ  ⊢ nsq ((boost n (1 + 1) * C) *ᵥ y) ≤ 32 * nsq y
  grw [← a y, ← mulVec_mulVec]
  --> ⊢ nsq (boost n (1 + 1) *ᵥ C *ᵥ y) ≤ 32 * nsq (C *ᵥ y)
  simpa [gp_mid, gp_diagonal, sum_add_distrib, nsq, sq, mul_sum] using g.forms one_lt_two 0 (by simp) (C *ᵥ y)

end Ready
end
end Gap
end

section -- Gap.Row
/-! The gap of a row. -/
namespace Gap
open Finset Matrix Numerics Spin
fast_order
set_option backward.isDefEq.respectTransparency false
set_option maxHeartbeats 200000
noncomputable section

variable {α B : Type} [Fintype α] [DecidableEq α] [Zero α] [Fintype B] [DecidableEq B] {n k : ℕ}

def run (f : ℕ → α → ℕ) : ∀ {k}, (Fin k → α) → ℕ
  | 0, _ => 0
  | _ + 1, u => f (run f (Fin.tail u)) (u 0)

theorem run_lt {f : ℕ → α → ℕ} (h0 : 0 < n) (h : ∀ q < n, ∀ a, f q a < n) : ∀ {k} (u : Fin k → α), run f u < n
  | 0, _ => h0
  | _ + 1, _ => h _ (run_lt h0 h _) _

def state (c : Fin k → Fin 8) : ℕ := run (gp_next · ·.1) c

def zeros (c : Fin k → Fin 8) : ℕ := ∑ x, (1 - (c x).1 % 2)

def weight (c : Fin k → Fin 8) : ℝ := gp_lam ^ (∑ x, (c x).1 % 2) * gp_mu ^ min (∑ x, (c x).1 % 2) (zeros c + gp_sector (state c))

def Letters.G (f : Letters α n) (u d : α) (c : ℕ) : Matrix (St n) (St n) ℝ :=
  of (bond n (gp_unit 0 (c % 2)) (gp_unit 1 (c % 2))) * diagonal (f.piece (c / 2 % 2) (c / 4) u d)

def ring (H : St n → B → ℝ) (u d : Fin (k + 1) → B) : ℝ := cyc fun x => (model n).K * diagonal fun e => (model n).w e * H e (u x) * H e (d x)

theorem row_eq [Zero B] (p : Pad (model n) B) (u d : Fin (k + 1) → B) : p.net.row (k + 1) u d = ring p.h u d * ∏ x, p.j (d x) := by
  simp only [ring, ← p.hjh, cyc_glue]
  --> ⊢ p.net.row (k + 1) u d = (cyc fun x => of (glue (fun e => (model n).w e * p.h e (u x) * p.h e (d x)) p.h (p.h * diagonal p.j))) * ∏ x, p.j (d x)
  simp only [cyc, sum_mul, ← prod_mul_distrib]
  --> ⊢ p.net.row (k + 1) u d = ∑ x, ∏ x_1, of (glue (fun e => (model n).w e * p.h e (u x_1) * p.h e (d x_1)) p.h (p.h * diagonal p.j)) (x (x_1 - 1)) (x x_1) * p.j (d x_1)
  refine sum_congr rfl fun h _ => prod_congr rfl fun x _ => ?_
  --> h : ZMod (k + 1) → B;  x✝¹ : h ∈ univ;  x : ZMod (k + 1);  x✝ : x ∈ univ
  --> ⊢ p.net.j (h x) * p.net.j (d x) * p.net.T (h (x - 1)) (u x) (h x) (d x) = of (glue (fun e => (model n).w e * p.h e (u x) * p.h e (d x)) p.h (p.h * diagonal p.j)) (h (x - 1)) (h x) * p.j (d x)
  simp only [Pad.net, of_apply, glue, mul_diagonal, mul_sum, sum_mul]
  --> ⊢ ∑ i, p.j (h x) * p.j (d x) * ((model n).w i * (p.h i (h (x - 1)) * p.h i (u x) * p.h i (h x) * p.h i (d x))) = ∑ i, p.h i (h (x - 1)) * ((model n).w i * p.h i (u x) * p.h i (d x) * (p.h i (h x) * p.j (h x))) * p.j (d x)
  exact sum_congr rfl fun _ _ => by ring!

theorem ring_eq (H : St n → B → ℝ) (u d : Fin (k + 1) → B) : ring H u d = sand (fun (η : _ → _) (u : _ → _) => ∏ x, H (η x) (u x))
    (fun η η' => if η = η' then ∏ x, (model n).K (η (x - 1)) (η x) * (model n).w (η x) else 0) u d := by
  simp [ring, cyc, sand, ← prod_mul_distrib]
  --> ⊢ ∑ x, ∏ x_1, (model n).K (x (x_1 - 1)) (x x_1) * ((model n).w (x x_1) * H (x x_1) (u x_1) * H (x x_1) (d x_1)) = ∑ x, ∏ x_1, H (x x_1) (u x_1) * ((model n).K (x (x_1 - 1)) (x x_1) * (model n).w (x x_1) * H (x x_1) (d x_1))
  congr! 2
  --> x✝¹ : Fin (k + 1) → Fin (en_states n);  a✝¹ : x✝¹ ∈ univ;  x✝ : Fin (k + 1);  a✝ : x✝ ∈ univ
  --> ⊢ (model n).K (x✝¹ (x✝ - 1)) (x✝¹ x✝) * ((model n).w (x✝¹ x✝) * H (x✝¹ x✝) (u x✝) * H (x✝¹ x✝) (d x✝)) = H (x✝¹ x✝) (u x✝) * ((model n).K (x✝¹ (x✝ - 1)) (x✝¹ x✝) * (model n).w (x✝¹ x✝) * H (x✝¹ x✝) (d x✝))
  ring

theorem Emb.pi [Zero B] {H : St n → B → ℝ} {O : St n → α → ℝ} (h : Emb H O) :
    Emb (fun (η : Fin k → _) (u : _ → _) => ∏ x, H (η x) (u x)) fun η (u : _ → _) => ∏ x, O (η x) (u x) := by
  refine ⟨(le_prod (E := Fin k → _) (B := fun x a b => dot O O (a x) (b x)) univ fun x _ =>
    ⟨(pair_dot H H).comap fun a : _ → _ => a x, h.1.comap fun a : _ → _ => a x⟩).2.congr ?_, by simp [h.2]⟩
  --> ⊢ ∀ (a b : Fin k → St n), dot (fun η u => ∏ x, O (η x) (u x)) (fun η u => ∏ x, O (η x) (u x)) a b - dot (fun η u => ∏ x, H (η x) (u x)) (fun η u => ∏ x, H (η x) (u x)) a b = (fun a b => ∏ t, dot O O (a t) (b t)) a b - (fun a b => ∏ t, dot H H (a t) (b t)) a b
  simp [dot, Fintype.prod_sum, prod_mul_distrib]

theorem under_one {L : St n → B → ℝ} (h : dot L L = Leg n k) : Under L k 0 := le_refl' (by simp [h])

def Letters.paths (f : Letters α n) (s : ℕ) : ∀ {k}, (Fin k → α) → ℕ → ℝ
  | 0, _, t => if 0 = gp_state t then 1 else 0
  | _ + 1, u, t => ∑ j ∈ range (gp_edges t), f.paths s (Fin.tail u) (gp_from (gp_start t + j)) * gp_schur n s (f.ℓ (u 0)) (gp_start t + j)

theorem Letters.paths_nonneg (f : Letters α n) (s) : ∀ {k} (u : Fin k → α) t, 0 ≤ f.paths s u t
  | 0, _, _ => ite_nonneg zero_le_one le_rfl
  | _ + 1, _, _ => sum_nonneg fun _ _ => mul_nonneg (f.paths_nonneg ..) (by unfold gp_schur; /-> ⊢ 0 ≤ ↑(gp_alpha n s (f.ℓ (x✝³ 0)) (gp_start x✝² + x✝¹)) / 16777216 -/ positivity)

namespace Good
variable (g : Good n) (f : Letters α n)
include g

theorem sum_edges (F : ℕ → ℕ → ℕ → ℝ) (h : ∀ s e t, 0 ≤ F s e t) :
    ∑ t ∈ range gp_views, ∑ j ∈ range (gp_edges t), F (gp_from (gp_start t + j)) (gp_start t + j) t ≤
      ∑ s ∈ range gp_views, ∑ j ∈ range (gp_exits s), F s (gp_out (gp_exit s + j)) (gp_to (gp_exit s + j)) := by
  have H {x} (h : x ∈ (range gp_views).sigma (range <| gp_edges ·)) :=
    flag (g.row.2.2.2.2.1.2 _ (mem_range.1 (mem_sigma.1 h).1) _ (mem_range.1 (mem_sigma.1 h).2))
  --> H : ∀ {x : (_ : ℕ) × ℕ}, (x ∈ (range gp_views).sigma fun x => range (gp_edges x)) → gp_from (gp_start x.fst + x.snd) < gp_views ∧ gp_slot (gp_start x.fst + x.snd) < gp_exits (gp_from (gp_start x.fst + x.snd)) ∧ gp_out (gp_exit (gp_from (gp_start x.fst + x.snd)) + gp_slot (gp_start x.fst + x.snd)) = gp_start x.fst + x.snd ∧ gp_to (gp_exit (gp_from (gp_start x.fst + x.snd)) + gp_slot (gp_start x.fst + x.snd)) = x.fst
  rw [sum_sigma', sum_sigma']
  --> ⊢ ∑ x ∈ (range gp_views).sigma fun t => range (gp_edges t), F (gp_from (gp_start x.fst + x.snd)) (gp_start x.fst + x.snd) x.fst ≤ ∑ x ∈ (range gp_views).sigma fun s => range (gp_exits s), F x.fst (gp_out (gp_exit x.fst + x.snd)) (gp_to (gp_exit x.fst + x.snd))
  refine le_trans ?_ (sum_le_sum_of_subset_of_nonneg (s := ((range gp_views).sigma (range <| gp_edges ·)).image fun x =>
    ⟨gp_from (gp_start x.1 + x.2), gp_slot (gp_start x.1 + x.2)⟩) (image_subset_iff.2 fun x hx => by simp [H hx]) fun _ _ _ => h ..)
  --> ⊢ … ≤ ∑ i ∈ image (fun x => ⟨gp_from (gp_start x.fst + x.snd), gp_slot (gp_start x.fst + x.snd)⟩) ((range gp_views).sigma fun x => range (gp_edges x)), F i.fst (gp_out (gp_exit i.fst + i.snd)) (gp_to (gp_exit i.fst + i.snd))
  refine ((sum_image fun ⟨t, j⟩ hx ⟨t', j'⟩ hy e => ?_).trans (sum_congr rfl fun x hx => by simp only [H hx])).ge
  --> x✝¹ x✝ : (_ : ℕ) × ℕ;  t j : ℕ;  hx : ⟨t, j⟩ ∈ ↑((range gp_views).sigma fun t => range (gp_edges t))
  --> t' j' : ℕ;  hy : ⟨t', j'⟩ ∈ ↑((range gp_views).sigma fun t => range (gp_edges t))
  --> e : ⟨gp_from (gp_start ⟨t, j⟩.fst + ⟨t, j⟩.snd), gp_slot (gp_start ⟨t, j⟩.fst + ⟨t, j⟩.snd)⟩ = ⟨gp_from (gp_start ⟨t', j'⟩.fst + ⟨t', j'⟩.snd), gp_slot (gp_start ⟨t', j'⟩.fst + ⟨t', j'⟩.snd)⟩
  --> ⊢ ⟨t, j⟩ = ⟨t', j'⟩
  have := And.intro (H hx).2.2 (H hy).2.2
  clear * - this e
  grind

theorem paths_le (s) (hs : s < 2) (hk : x2_L1 = k) (u : Fin k → α) : ∑ q ∈ range gp_finals, gp_last n s q * f.paths s u q ≤ gp_open n := by
  obtain ⟨h0, h1, h2, h3⟩ := flag (show gp_sums n s = 1 by convert g.row.2.2.2.2.2.1 (2 * n + s) (by have := g.lt; omega) <;> omega)
  --> h0 : ∀ t < gp_views, gp_end n s t ≤ gp_sums.Z n s (fun a j => gp_alpha n s a (gp_out j)) (fun k i => gp_latest n s k i (gp_words n * gp_letters)) (fun k p => gp_latest n s k (gp_class n s k p) (p - 1)) 0 ((fun k i => gp_latest n s k i (gp_words n * gp_letters)) 0 0) t
  --> h2 : ∀ i < gp_words n, ↑(∑ t ∈ range gp_views, if 0 = gp_state t then gp_sums.Z n s (fun a j => gp_alpha n s a (gp_out j)) (fun k i => gp_latest n s k i (gp_words n * gp_letters)) (fun k p => gp_latest n s k (gp_class n s k p) (p - 1)) x2_L1 ((fun k i => gp_latest n s k i (gp_words n * gp_letters)) x2_L1 i) t else 0) ≤ gp_open n * 4294967296
  --> h3 : ∀ k < x2_L1, ∀ i < gp_words n, ∀ a < gp_letters, gp_then n s k a i < gp_words n
  generalize gp_sums.Z _ _ _ _ _ = Z at h0 h1 h2
  --> Z : ℕ → ℕ → ℕ → ℕ
  --> h0 : ∀ t < gp_views, gp_end n s t ≤ Z 0 ((fun k i => gp_latest n s k i (gp_words n * gp_letters)) 0 0) t
  --> h1 : ∀ k < x2_L1, ∀ i < gp_words n, ∀ a < gp_letters, ∀ t < gp_views, (fun k h a t => have e := gp_exit t; ∑ j ∈ range (gp_exits t), (fun a j => gp_alpha n s a (gp_out j)) a (e + j) * Z k h (gp_to (e + j))) k ((fun k i => gp_latest n s k i (gp_words n * gp_letters)) k i) a t ≤ 16777216 * Z (k + 1) ((fun k i => gp_latest n s k i (gp_words n * gp_letters)) (k + 1) (gp_then n s k a i)) t
  --> h2 : ∀ i < gp_words n, ↑(∑ t ∈ range gp_views, if 0 = gp_state t then Z x2_L1 … t else 0) ≤ gp_open n * 4294967296
  generalize gp_latest n s = H, gp_words n * gp_letters = p at h0 h1 h2
  --> H : ℕ → ℕ → ℕ → ℕ;  p : ℕ;  h0 : ∀ t < gp_views, gp_end n s t ≤ Z 0 ((fun k i => H k i p) 0 0) t
  --> h1 : ∀ k < x2_L1, ∀ i < gp_words n, ∀ a < gp_letters, ∀ t < gp_views, … k ((fun k i => H k i p) k i) a t ≤ 16777216 * Z (k + 1) ((fun k i => H k i p) (k + 1) (gp_then n s k a i)) t
  --> h2 : ∀ i < gp_words n, ↑(∑ t ∈ range gp_views, if 0 = gp_state t then Z x2_L1 ((fun k i => H k i p) x2_L1 i) t else 0) ≤ gp_open n * 4294967296
  have pos {k} := f.paths_nonneg (k := k) s
  --> pos : ∀ {k : ℕ} (u : Fin k → α) (t : ℕ), 0 ≤ f.paths s u t
  have key {k} (u : Fin k → α) (m) (hm : x2_L1 = m + k) (i) (hi : i < gp_words n) :
      ∑ t ∈ range gp_views, f.paths s u t * Z m (H m i p) t ≤ gp_open n * 4294967296 := by
    induction k generalizing m i with
    --> hk : x2_L1 = k;  u : Fin 0 → α;  hm : x2_L1 = m + 0
    | zero => simpa [Letters.paths, hm] using h2 i hi
    | succ k ih => ?_
    --> ih : ∀ (u : Fin k → α) (m : ℕ), x2_L1 = m + k → ∀ i < gp_words n, ∑ t ∈ range gp_views, f.paths s u t * ↑(Z m (H m i p) t) ≤ gp_open n * 4294967296
    --> u : Fin (k + 1) → α;  hm : x2_L1 = m + (k + 1)
    refine le_trans ?_ (ih (Fin.tail u) (m + 1) (by omega) _ (h3 m (by omega) i hi _ (f.lt (u 0))))
    --> ⊢ … ≤ ∑ t ∈ range gp_views, f.paths s (Fin.tail u) t * ↑(Z (m + 1) (H (m + 1) (gp_then n s m (f.ℓ (u 0)) i) p) t)
    simp only [Letters.paths, sum_mul, gp_schur]
    --> ⊢ ∑ x ∈ range gp_views, ∑ i_1 ∈ range (gp_edges x), f.paths s (Fin.tail u) (gp_from (gp_start x + i_1)) * (↑(gp_alpha n s (f.ℓ (u 0)) (gp_start x + i_1)) / 16777216) * ↑(Z m (H m i p) x) ≤ …
    refine (g.sum_edges (fun r e t => f.paths s (Fin.tail u) r * (gp_alpha n s (f.ℓ (u 0)) e / 16777216) * Z m (H m i p) t)
      fun r _ _ => by have := pos (Fin.tail u) r; positivity).trans (sum_le_sum fun t ht => ?_)
    --> t : ℕ;  ht : t ∈ range gp_views
    --> ⊢ ∑ j ∈ range (gp_exits t), f.paths s (Fin.tail u) t * (↑(gp_alpha n s (f.ℓ (u 0)) (gp_out (gp_exit t + j))) / 16777216) * ↑(Z m (H m i p) (gp_to (gp_exit t + j))) ≤ …
    specialize h1 m (by omega) i hi _ (f.lt (u 0)) t (mem_range.1 ht)
    --> h1 : … m ((fun k i => H k i p) m i) (f.ℓ (u 0)) t ≤ 16777216 * Z (m + 1) ((fun k i => H k i p) (m + 1) (gp_then n s m (f.ℓ (u 0)) i)) t
    simp only [mul_assoc, ← mul_sum, div_mul_eq_mul_div, ← sum_div]
    --> ⊢ f.paths s (Fin.tail u) t * ((∑ i_1 ∈ range (gp_exits t), ↑(gp_alpha n s (f.ℓ (u 0)) (gp_out (gp_exit t + i_1))) * ↑(Z m (H m i p) (gp_to (gp_exit t + i_1)))) / 16777216) ≤ …
    exact mul_le_mul_of_nonneg_left ((div_le_iff₀' (by simp)).2 (mod_cast h1)) (pos ..)
  simp only [gp_last, div_mul_eq_mul_div, ← sum_div]
  --> ⊢ (∑ i ∈ range gp_finals, ↑(gp_end n s i) * f.paths s u i) / 4294967296 ≤ gp_open n
  grw [div_le_iff₀ (by simp), ← key u 0 (by omega) 0 (g.row.2.2.2.2.1.1 n g.lt)]
  --> ⊢ ∑ i ∈ range gp_finals, ↑(gp_end n s i) * f.paths s u i ≤ ∑ t ∈ range gp_views, f.paths s u t * ↑(Z 0 (H 0 0 p) t)
  refine (sum_le_sum_of_subset_of_nonneg (range_mono g.row.1.2.1) fun _ _ _ => mul_nonneg (by simp) (pos ..)).trans (sum_le_sum fun t ht => ?_)
  --> t : ℕ;  ht : t ∈ range gp_views
  --> ⊢ ↑(gp_end n s t) * f.paths s u t ≤ f.paths s u t * ↑(Z 0 (H 0 0 p) t)
  exact (mul_comm ..).trans_le (mul_le_mul_of_nonneg_left (mod_cast h0 t (mem_range.1 ht)) (pos ..))

theorem state_lt (c : Fin k → Fin 8) : state c < gp_states := run_lt (α := Fin 8) g.row.1.2.2.1 (fun q h a => (g.row.1.2.2.2.2 q h a a.2).1) c

theorem le_seen (c : Fin k → Fin 8) (x) {s} (hs : s < 2) : (c x).1 / 2 ^ (s + 1) % 2 ≤ gp_seen s (state c) := by
  induction x using Fin.succRec <;> have := max_le_iff.1 ((g.row.1.2.2.2.2 _ (g.state_lt (Fin.tail c)) _ (c 0).2).2.2 s hs)
  --> c : Fin n✝.succ → Fin 8
  --> this : gp_seen s (state (Fin.tail c)) ≤ gp_seen s (gp_next (state (Fin.tail c)) ↑(c 0)) ∧ ↑(c 0) / 2 ^ (s + 1) % 2 ≤ gp_seen s (gp_next (state (Fin.tail c)) ↑(c 0))
  --> ⊢ ↑(c 0) / 2 ^ (s + 1) % 2 ≤ gp_seen s (state c)
  exacts [this.2, this.1.trans' (by apply_assumption)]

theorem sector_eq (c : Fin (k + 1) → Fin 8) : gp_sector (state c) = (c 0).1 % 2 := (g.row.1.2.2.2.2 _ (g.state_lt _) _ (c 0).2).2.1

theorem chain [Nonempty B] {L R : ℕ → Matrix (St n) B ℝ} (hL : ∃ o, ∀ x e, (L 0 *ᵥ x) e = gp_v n e * x o)
    (H : ∀ m < gp_legs, dot (L m) (L m) = Leg n m ∧ dot (R m) (R m) = Leg n (gp_dual m) ∧ L m * (R m)ᵀ = of (bond n (gp_carry m 0) (gp_carry m 1)))
    {t} (ht : t < gp_views) (φ : (Fin k → Fin 8) → ℝ) (hφ : ∀ c, state c = gp_state t → |φ c| ≤ weight c) :
    Chain (L (gp_gauge t)) (gp_orient t).bodd
      (fun u d : Fin k → α => ∑ c, (gp_unit (state c) (gp_state t) * φ c) • mprod (fun x => f.G (u x) (d x) (c x)) *ᵥ (gp_v n ·.1))
      (f.paths 0 · t) (f.paths 1 · t) := by
  obtain ⟨F, V, E, ⟨-, lam, mu, mu1, -⟩, -⟩ := g.row
  --> F : 0 < gp_finals ∧ gp_finals ≤ gp_views ∧ 0 < gp_states ∧ (∀ q < gp_finals, gp_state q = q) ∧ ∀ q < gp_states, ∀ c < 8, gp_next q c < gp_states ∧ gp_sector (gp_next q c) = c % 2 ∧ ∀ s < 2, max (gp_seen s q) (c / 2 ^ (s + 1) % 2) ≤ gp_seen s (gp_next q c)
  --> V : ∀ t < gp_views, (gp_finals ≤ gp_state t ∨ gp_gauge t = 0) ∧ ∀ q < gp_states, ∀ c < 8, ∑ j ∈ range (gp_edges t), gp_unit c (gp_read (gp_start t + j)) * gp_unit q (gp_state (gp_from (gp_start t + j))) = gp_unit (gp_next q c) (gp_state t)
  --> E : ∀ n < 5, ∀ t < gp_views, ∀ j < gp_edges t, gp_edge n t (gp_start t + j) = 1;  lam : 0 < gp_lam
  --> mu : 0 < gp_mu;  mu1 : gp_mu ≤ 1
  induction k generalizing t with
  | zero =>
    --> φ : (Fin 0 → Fin 8) → ℝ;  hφ : ∀ (c : Fin 0 → Fin 8), state c = gp_state t → |φ c| ≤ weight c
    obtain ⟨o, ho⟩ := hL
    --> o : B;  ho : ∀ (x : B → ℝ) (e : St n), (L 0 *ᵥ x) e = gp_v n ↑e * x o
    have {y} (h : (if 0 = gp_state t then 1 else 0) ≤ y) (x : ℝ) (k : 0 = gp_state t → |x| ≤ 1) : 1 * (gp_unit 0 (gp_state t) * x) ^ 2 ≤ y :=
      le_trans (by unfold gp_unit; split; exacts [by simpa using k ‹_›, by simp]) h
    refine ⟨_, (View.nil o).scale _ _ (fun _ _ _ => rfl) (fun _ => this le_rfl (φ default) (by simpa [weight, state, run] using hφ default))
      fun _ => this le_rfl 1 (by simp), fun u d => funext fun e => ?_⟩
    --> u d : Fin 0 → α;  e : St n
    --> ⊢ … u d e = (L (gp_gauge t) *ᵥ fun x => gp_unit 0 (gp_state t) * φ default * Pi.single o 1 x * (gp_unit 0 (gp_state t) * 1)) e
    by_cases h : 0 = gp_state t
    --> h : 0 = gp_state t
    · simp [(V t ht).1.resolve_left (by omega), ho, ← h, gp_unit, state, run, mprod, mul_comm, Unique.default_eq (fun _ : Fin 0 => (0 : Fin 8))]
    --> h : ¬0 = gp_state t
    · simp [h, gp_unit, state, run, mulVec]
  | succ k ih => ?_
  --> ih : ∀ {t : ℕ}, t < gp_views → ∀ (φ : (Fin k → Fin 8) → ℝ), (∀ (c : Fin k → Fin 8), state c = gp_state t → |φ c| ≤ weight c) → Chain (L (gp_gauge t)) (gp_orient t).bodd (fun u d => ∑ c, (gp_unit (state c) (gp_state t) * φ c) • (mprod fun x => f.G (u x) (d x) ↑(c x)) *ᵥ fun x => gp_v n ↑x) (fun x => f.paths 0 x t) fun x => f.paths 1 x t
  --> φ : (Fin (k + 1) → Fin 8) → ℝ
  --> hφ : ∀ (c : Fin (k + 1) → Fin 8), state c = gp_state t → |φ c| ≤ weight c
  let z c q := gp_lam ^ (c % 2) * gp_mu ^ (c % 2 - gp_sector q)
  have hz (c q) : 0 < z c q := by positivity
  let T e (u d : Fin k → α) := ∑ c, (gp_unit (state c) (gp_state (gp_from e)) * (gp_unit (gp_next (state c) (gp_read e)) (gp_state t) *
    φ (Fin.cons (.ofNat 8 (gp_read e)) c) / z (gp_read e) (state c))) • mprod (fun x => f.G (u x) (d x) (c x)) *ᵥ (gp_v n ·.1)
  refine Chain.sum (R := fun j u d => letI e := gp_start t + j; z (gp_read e) (gp_state (gp_from e)) • f.G (u 0) (d 0) (gp_read e) *ᵥ T e (Fin.tail u) (Fin.tail d))
    _ (fun j hj => ?_) (fun u d => ?_) (fun _ => le_rfl) fun _ => le_rfl
  --> j : ℕ;  hj : j ∈ range (gp_edges t)  ⊢ (long)
  · obtain ⟨hs, hc, h, site⟩ := flag (E n g.lt t ht j (mem_range.1 hj))
    --> hs : gp_from (gp_start t + j) < gp_views;  hc : gp_read (gp_start t + j) < 8
    --> h : gp_carries (gp_gauge t) (gp_unit 0 (gp_read (gp_start t + j) % 2)) (gp_unit 1 (gp_read (gp_start t + j) % 2)) = 1
    --> site : gp_site n (gp_start t + j) (gp_orient t) (gp_dual (gp_gauge t)) 0 (gp_orient (gp_from (gp_start t + j)) + 1) (gp_gauge (gp_from (gp_start t + j))) 0 (gp_read (gp_start t + j) / 2 % 2) (gp_read (gp_start t + j) / 4) (gp_lam ^ (gp_read (gp_start t + j) % 2) * gp_mu ^ (gp_read (gp_start t + j) % 2 - gp_sector (gp_state (gp_from (gp_start t + j))))) = 1
    --> ⊢ (long)
    obtain ⟨hm, c0, c1⟩ := flag h
    --> hm : gp_gauge t < gp_legs;  c0 : gp_carry (gp_gauge t) 0 = gp_unit 0 (gp_read (gp_start t + j) % 2)
    --> c1 : gp_carry (gp_gauge t) 1 = gp_unit 1 (gp_read (gp_start t + j) % 2)  ⊢ (long)
    generalize gp_start t + j = e at *
    --> e : ℕ;  hs : gp_from e < gp_views;  hc : gp_read e < 8
    --> h : gp_carries (gp_gauge t) (gp_unit 0 (gp_read e % 2)) (gp_unit 1 (gp_read e % 2)) = 1
    --> site : gp_site n e (gp_orient t) (gp_dual (gp_gauge t)) 0 (gp_orient (gp_from e) + 1) (gp_gauge (gp_from e)) 0 (gp_read e / 2 % 2) (gp_read e / 4) (gp_lam ^ (gp_read e % 2) * gp_mu ^ (gp_read e % 2 - gp_sector (gp_state (gp_from e)))) = 1
    --> c0 : gp_carry (gp_gauge t) 0 = gp_unit 0 (gp_read e % 2)
    --> c1 : gp_carry (gp_gauge t) 1 = gp_unit 1 (gp_read e % 2)
    --> ⊢ Chain (L (gp_gauge t)) (gp_orient t).bodd (fun u d => z (gp_read e) (gp_state (gp_from e)) • f.G (u 0) (d 0) (gp_read e) *ᵥ T e (Fin.tail u) (Fin.tail d)) (fun x => f.paths 0 (Fin.tail x) (gp_from e) * gp_schur n 0 (f.ℓ (x 0)) e) fun x => f.paths 1 (Fin.tail x) (gp_from e) * gp_schur n 1 (f.ℓ (x 0)) e
    obtain ⟨X, hX, eq⟩ : Chain _ _ (T e) _ _ := ih hs _ fun c _ => by
      --> c : Fin k → Fin 8;  x✝ : state c = gp_state (gp_from e)
      --> ⊢ |gp_unit (gp_next (state c) (gp_read e)) (gp_state t) * φ (Fin.cons (Fin.ofNat 8 (gp_read e)) c) / z (gp_read e) (state c)| ≤ weight c
      rw [abs_div, abs_of_pos (hz ..), div_le_iff₀' (hz ..), gp_unit, show Fin.ofNat 8 _ = ⟨_, hc⟩ from Fin.ext (Nat.mod_eq_of_lt hc)]
      --> ⊢ |(if gp_next (state c) (gp_read e) = gp_state t then 1 else 0) * φ (Fin.cons ⟨gp_read e, hc⟩ c)| ≤ z (gp_read e) (state c) * weight c
      split
      --> h✝ : gp_next (state c) (gp_read e) = gp_state t
      --> ⊢ |1 * φ (Fin.cons ⟨gp_read e, hc⟩ c)| ≤ z (gp_read e) (state c) * weight c
      · grw [one_mul, hφ _ ‹_›]
        --> ⊢ weight (Fin.cons ⟨gp_read e, hc⟩ c) ≤ z (gp_read e) (state c) * weight c
        simp only [weight, z, g.sector_eq, zeros, Fin.sum_univ_succ, Fin.cons_zero, Fin.cons_succ]
        --> ⊢ gp_lam ^ (gp_read e % 2 + ∑ x, ↑(c x) % 2) * gp_mu ^ min (gp_read e % 2 + ∑ x, ↑(c x) % 2) (1 - gp_read e % 2 + ∑ x, (1 - ↑(c x) % 2) + gp_read e % 2) ≤ gp_lam ^ (gp_read e % 2) * gp_mu ^ (gp_read e % 2 - gp_sector (state c)) * ((gp_lam ^ ∑ x, ↑(c x) % 2) * gp_mu ^ min (∑ x, ↑(c x) % 2) (∑ x, (1 - ↑(c x) % 2) + gp_sector (state c)))
        rw [mul_mul_mul_comm, ← pow_add, ← pow_add]
        --> ⊢ … ≤ gp_lam ^ (gp_read e % 2 + ∑ x, ↑(c x) % 2) * gp_mu ^ (gp_read e % 2 - gp_sector (state c) + …)
        exact mul_le_mul_of_nonneg_left (pow_le_pow_of_le_one mu.le mu1 (by clear * -; unfold gp_sector; split <;> omega)) (by positivity)
      --> h✝ : ¬gp_next (state c) (gp_read e) = gp_state t
      --> ⊢ |0 * φ (Fin.cons ⟨gp_read e, hc⟩ c)| ≤ z (gp_read e) (state c) * weight c
      · simp [weight]; /-> ⊢ 0 ≤ z (gp_read e) (state c) * ((gp_lam ^ ∑ x, ↑(c x) % 2) * gp_mu ^ min (∑ x, ↑(c x) % 2) (zeros c + gp_sector (state c))) -/ positivity
    --> X : (Fin k → α) → (Fin k → α) → B → ℝ
    --> hX : View (gp_orient (gp_from e)).bodd X (fun x => f.paths 0 x (gp_from e)) fun x => f.paths 1 x (gp_from e)
    --> eq : ∀ (u d : Fin k → α), T e u d = L (gp_gauge (gp_from e)) *ᵥ X u d
    refine ⟨_, hX.cons (Nat.bodd_succ _ ▸ g.record f site (under_one (H _ hm).2.1) (under_one (H _ (flag (flag site).2.2.2.1).1).1)), fun u d => ?_⟩
    --> u d : Fin (k + 1) → α
    --> ⊢ … u d = L (gp_gauge t) *ᵥ ((gp_lam ^ (gp_read e % 2) * gp_mu ^ (gp_read e % 2 - gp_sector (gp_state (gp_from e)))) • of (glue (f.piece (gp_read e / 2 % 2) (gp_read e / 4) (u 0) (d 0)) (R (gp_gauge t)) (L (gp_gauge (gp_from e) + 0)))) *ᵥ X (Fin.tail u) (Fin.tail d)
    simp only [eq, Letters.G, ← c0, ← c1, ← (H _ hm).2.2, glue_eq, smul_mulVec, mulVec_smul, ← mulVec_mulVec]
    --> ⊢ … • L (gp_gauge t) *ᵥ (R (gp_gauge t))ᵀ *ᵥ diagonal … *ᵥ L (gp_gauge (gp_from e)) *ᵥ X (Fin.tail u) (Fin.tail d) = (gp_lam ^ (gp_read e % 2) * gp_mu ^ (gp_read e % 2 - gp_sector (gp_state (gp_from e)))) • L (gp_gauge t) *ᵥ (R (gp_gauge t))ᵀ *ᵥ diagonal (f.piece (gp_read e / 2 % 2) (gp_read e / 4) (u 0) (d 0)) *ᵥ L (gp_gauge (gp_from e) + 0) *ᵥ X (Fin.tail u) (Fin.tail d)
    rfl
  --> u d : Fin (k + 1) → α
  --> ⊢ (∑ c, …) = ∑ t_1 ∈ range (gp_edges t), z (gp_read (gp_start t + t_1)) (gp_state (gp_from (gp_start t + t_1))) • f.G (u 0) (d 0) (gp_read (gp_start t + t_1)) *ᵥ T (gp_start t + t_1) (Fin.tail u) (Fin.tail d)
  simp only [T, mulVec_sum, smul_sum]
  ext i
  --> i : St n  ⊢ (long)
  simp only [Finset.sum_apply]
  rw [sum_tuple, sum_comm (γ := ℕ)]
  refine sum_congr rfl fun c _ => ?_
  --> c : Fin k → Fin 8;  x✝ : c ∈ univ  ⊢ (long)
  have idem (a b) : gp_unit a b = gp_unit a b * gp_unit a b := by simp +contextual [gp_unit]
  conv_lhs => enter [2, a]; rw [idem]; enter [1, 1, 1]; /-> a : Fin 8;  | gp_unit (state (Fin.cons a c)) (gp_state t) -/ apply ((V t ht).2 _ (g.state_lt c) a a.2).symm
  simp only [Pi.smul_apply, sum_mul, sum_smul]
  refine sum_comm.trans (sum_congr rfl fun j hj => ?_)
  --> j : ℕ;  hj : j ∈ range (gp_edges t)  ⊢ (long)
  have hc := Nat.mod_eq_of_lt (flag (E n g.lt t ht j (mem_range.1 hj))).2.1
  --> hc : gp_read (gp_start t + j) % 8 = gp_read (gp_start t + j)  ⊢ (long)
  generalize gp_read _ = a, gp_state (gp_from _) = q at hc ⊢
  --> a q : ℕ;  hc : a % 8 = a  ⊢ (long)
  rw [Fintype.sum_eq_single (.ofNat 8 a) (by simp +contextual [gp_unit, Fin.ext_iff, hc])]
  by_cases h : state c = q
  --> h : state c = q  ⊢ (long)
  · simp [← h, gp_unit, hc, state, run, mprod_succ, mulVec_smul, Fin.tail, field, -ite_mul, -mul_ite]
  --> h : ¬state c = q  ⊢ (long)
  · simp [gp_unit, h]

theorem cut (hk : x2_L1 = k + 1) : Nrm (fun u d : Fin (k + 1) → α => ∑ c : Fin (k + 1) → Fin 8,
    (min (gp_seen 0 (state c) * gp_seen 1 (state c)) 1 : ℕ) * ((1 - (c 0).1 % 2 : ℕ) * (x2_L1 / zeros c)) * cyc fun x => f.G (u x) (d x) (c x)) (gp_open n) := by
  obtain ⟨L, R, o, ho, H⟩ := g.roots
  --> L R : ℕ → Matrix (St n) (St n ⊕ St n) ℝ;  o : St n ⊕ St n
  --> ho : ∀ (x : St n ⊕ St n → ℝ) (e : St n), (L 0 *ᵥ x) e = gp_v n ↑e * x o
  --> H : ∀ m < gp_legs, dot (L m) (L m) = Leg n m ∧ dot (R m) (R m) = Leg n (gp_dual m) ∧ L m * (R m)ᵀ = of (bond n (gp_carry m 0) (gp_carry m 1))
  obtain ⟨F, V, -, W, -, -, E, -⟩ := g.row
  --> F : 0 < gp_finals ∧ gp_finals ≤ gp_views ∧ 0 < gp_states ∧ (∀ q < gp_finals, gp_state q = q) ∧ ∀ q < gp_states, ∀ c < 8, gp_next q c < gp_states ∧ gp_sector (gp_next q c) = c % 2 ∧ ∀ s < 2, max (gp_seen s q) (c / 2 ^ (s + 1) % 2) ≤ gp_seen s (gp_next q c)
  --> V : ∀ t < gp_views, (gp_finals ≤ gp_state t ∨ gp_gauge t = 0) ∧ ∀ q < gp_states, ∀ c < 8, ∑ j ∈ range (gp_edges t), gp_unit c (gp_read (gp_start t + j)) * gp_unit q (gp_state (gp_from (gp_start t + j))) = gp_unit (gp_next q c) (gp_state t)
  --> W : 1 < x2_L1 ∧ 0 < gp_lam ∧ 0 < gp_mu ∧ gp_mu ≤ 1 ∧ ∀ k < x2_L1, ↑x2_L1 / ↑(x2_L1 - k) ≤ gp_lam ^ k * gp_mu ^ min k (x2_L1 - k)
  --> E : ∀ n < 5, (∀ q < gp_finals, 0 ≤ gp_last n 0 q ∧ 0 ≤ gp_last n 1 q ∧ ↑(min (gp_seen 0 q * gp_seen 1 q) 1) ^ 2 ≤ gp_last n 0 q * gp_last n 1 q) ∧ gp_carries (gp_ring 0) 0 1 = 1 ∧ (∀ e < 4, gp_site n e 0 (gp_dual (gp_ring 0)) 0 1 (gp_ring 0) 0 (e % 2) (e / 2) 1 = 1) ∧ 0 ≤ gp_loop n ∧ (∀ s < 2, ∀ a < gp_letters, ∑ e ∈ range 4, gp_schur n s a e ≤ gp_loop n) ∧ gp_open n + ↑(2 * en_states n) * gp_loop n ^ x2_L1 ≤ x2_thetav n
  replace E := fun q hq => (E n g.lt).1 q (mem_range.1 hq)
  --> E : ∀ q ∈ range gp_finals, …
  have := Nonempty.intro o
  --> this : Nonempty (St n ⊕ St n)
  have even (c : Fin (k + 1) → _) : state c < gp_finals ↔ (c 0).1 % 2 = 0 := by simp [← g.sector_eq, gp_sector]
  refine (Dom.sum _ fun q hq => Dom.smul (M := fun u d : _ → _ => ∑ c, gp_unit (state c) q * (x2_L1 / zeros c) * cyc fun x => f.G (u x) (d x) (c x)) ?_
    (E q hq).1 (E q hq).2.1 (E q hq).2.2).mono (fun u d => ?_) (g.paths_le f 0 two_pos hk) (g.paths_le f 1 one_lt_two hk)
  --> q : ℕ;  hq : q ∈ range gp_finals
  --> ⊢ Dom (fun u d => ∑ c, gp_unit (state c) q * (↑x2_L1 / ↑(zeros c)) * cyc fun x => f.G (u x) (d x) ↑(c x)) (fun i => f.paths 0 i q) fun k_1 => f.paths 1 k_1 q
  · rw [mem_range] at hq
    --> hq : q < gp_finals
    obtain ⟨X, hX, eq⟩ := g.chain f ⟨o, ho⟩ H (k := k + 1) (hq.trans_le F.2.1) (x2_L1 / zeros ·) fun c h => by
      --> c : Fin (k + 1) → Fin 8;  h : state c = gp_state q  ⊢ |↑x2_L1 / ↑(zeros c)| ≤ weight c
      replace h := (even c).1 (by rwa [h, F.2.2.2.1 q hq])
      --> h : ↑(c 0) % 2 = 0
      have : zeros c + ∑ x, (c x).1 % 2 = x2_L1 := by simp [zeros, ← sum_add_distrib, hk, Nat.le_of_lt_succ (Nat.mod_lt _ two_pos)]
      have h0 : 0 < zeros c := by rw [zeros, Fin.sum_univ_succ]; /-> ⊢ 0 < 1 - ↑(c 0) % 2 + ∑ i, (1 - ↑(c i.succ) % 2) -/ omega
      rw [abs_of_nonneg (by positivity), weight, g.sector_eq, h, Nat.eq_sub_of_add_eq this]
      --> ⊢ ↑x2_L1 / ↑(x2_L1 - ∑ x, ↑(c x) % 2) ≤ (gp_lam ^ ∑ x, ↑(c x) % 2) * gp_mu ^ min (∑ x, ↑(c x) % 2) (x2_L1 - ∑ x, ↑(c x) % 2 + 0)
      exact W.2.2.2.2 _ (by omega)
    --> X : (Fin (k + 1) → α) → (Fin (k + 1) → α) → St n ⊕ St n → ℝ
    --> hX : View (gp_orient q).bodd X (fun x => f.paths 0 x q) fun x => f.paths 1 x q
    --> eq : ∀ (u d : Fin (k + 1) → α), (fun u d => ∑ c, (gp_unit (state c) (gp_state q) * (↑x2_L1 / ↑(zeros c))) • (mprod fun x => f.G (u x) (d x) ↑(c x)) *ᵥ fun x => gp_v n ↑x) u d = L (gp_gauge q) *ᵥ X u d
    refine (hX.entry o).mono (fun u d => ?_) (by simp) (by simp)
    --> u d : Fin (k + 1) → α
    --> ⊢ (∑ c, gp_unit (state c) q * (↑x2_L1 / ↑(zeros c)) * cyc fun x => f.G (u x) (d x) ↑(c x)) = X u d o
    obtain ⟨e, he⟩ := g.vac
    --> e : St n;  he : gp_v n ↑e ≠ 0
    rw [(V q (by omega)).1.resolve_left (by simpa [F.2.2.2.1 q hq]), F.2.2.2.1 q hq] at eq
    --> eq : ∀ (u d : Fin (k + 1) → α), (fun u d => ∑ c, (gp_unit (state c) q * (↑x2_L1 / ↑(zeros c))) • …) u d = L 0 *ᵥ X u d
    rw [← mul_right_inj' he, ← ho, ← eq]
    --> ⊢ (gp_v n ↑e * ∑ c, …) = (fun u d => ∑ c, (gp_unit (state c) q * (↑x2_L1 / ↑(zeros c))) • (mprod fun x => f.G (u x) (d x) ↑(c x)) *ᵥ fun x => gp_v n ↑x) u d e
    simp only [Finset.sum_apply, mul_sum]
    --> ⊢ ∑ i, gp_v n ↑e * (gp_unit (state i) q * (↑x2_L1 / ↑(zeros i)) * cyc fun x => f.G (u x) (d x) ↑(i x)) = ∑ c, (… • …) e
    refine sum_congr rfl fun c _ => ?_
    --> c : Fin (k + 1) → Fin 8;  x✝ : c ∈ univ
    --> ⊢ gp_v n ↑e * (gp_unit (state c) q * (↑x2_L1 / ↑(zeros c)) * cyc fun x => f.G (u x) (d x) ↑(c x)) = …
    by_cases h : state c = q
    --> h : state c = q
    · have : of (bond n (gp_unit 0 0) (gp_unit 1 0)) = vecMulVec (gp_v n ·.1) (gp_v n ·.1) := by ext; /-> ⊢ of (bond n (gp_unit 0 0) (gp_unit 1 0)) i✝ j✝ = vecMulVec (fun x => gp_v n ↑x) (fun x => gp_v n ↑x) i✝ j✝ -/ simp [bond, gp_unit, vecMulVec]
      rw [cyc_eq, mprod_succ, Letters.G, (even c).1 (h ▸ hq), this]
      --> ⊢ gp_v n ↑e * (… * ((vecMulVec (fun x => gp_v n ↑x) fun x => gp_v n ↑x) * diagonal (f.piece (↑(c 0) / 2 % 2) (↑(c 0) / 4) (u 0) (d 0)) * mprod fun x => f.G (u x.succ) (d x.succ) ↑(c x.succ)).trace) = (… • ((vecMulVec (fun x => gp_v n ↑x) fun x => gp_v n ↑x) * diagonal (f.piece (↑(c 0) / 2 % 2) (↑(c 0) / 4) (u 0) (d 0)) * mprod fun x => f.G (u x.succ) (d x.succ) ↑(c x.succ)) *ᵥ fun x => gp_v n ↑x) e
      simp [vecMulVec_mul, vecMulVec_mulVec, dotProduct_comm]
      --> ⊢ gp_v n ↑e * (… * (fun x => gp_v n ↑x) ⬝ᵥ (fun x => gp_v n ↑x) ᵥ* (… * …)) = gp_unit (state c) q * (↑x2_L1 / ↑(zeros c)) * ((fun x => gp_v n ↑x) ⬝ᵥ (fun x => gp_v n ↑x) ᵥ* (… * …) * gp_v n ↑e)
      ring
    --> h : ¬state c = q
    · simp [gp_unit, h]
  --> u d : Fin (k + 1) → α
  --> ⊢ (∑ c, …) = ∑ t ∈ range gp_finals, ↑(min (gp_seen 0 t * gp_seen 1 t) 1) * ∑ c, gp_unit (state c) t * (↑x2_L1 / ↑(zeros c)) * cyc fun x => f.G (u x) (d x) ↑(c x)
  simp only [mul_sum]
  --> ⊢ … = ∑ x ∈ range gp_finals, ∑ i, ↑(min (gp_seen 0 x * gp_seen 1 x) 1) * (gp_unit (state i) x * (↑x2_L1 / ↑(zeros i)) * cyc fun x => f.G (u x) (d x) ↑(i x))
  refine (sum_congr rfl fun c _ => ?_).trans sum_comm
  --> c : Fin (k + 1) → Fin 8;  x✝ : c ∈ univ
  --> ⊢ (… * cyc fun x => f.G (u x) (d x) ↑(c x)) = ∑ y ∈ range gp_finals, ↑(min (gp_seen 0 y * gp_seen 1 y) 1) * (gp_unit (state c) y * (↑x2_L1 / ↑(zeros c)) * cyc fun x => f.G (u x) (d x) ↑(c x))
  obtain h | h := (c 0).1.mod_two_eq_zero_or_one <;> simp [gp_unit, even, h, mul_assoc]

theorem nrm_ring (hk : x2_L1 = k + 1) : Nrm (fun u d : Fin (k + 1) → α => sec u * ring f.O u d * sec d) (x2_thetav n) := by
  obtain ⟨L, R, o, -, H⟩ := g.roots
  --> L R : ℕ → Matrix (St n) (St n ⊕ St n) ℝ;  o : St n ⊕ St n
  --> H : ∀ m < gp_legs, dot (L m) (L m) = Leg n m ∧ dot (R m) (R m) = Leg n (gp_dual m) ∧ L m * (R m)ᵀ = of (bond n (gp_carry m 0) (gp_carry m 1))
  have := Nonempty.intro o
  --> this : Nonempty (St n ⊕ St n)
  obtain ⟨-, h, site, h0, loop, θ⟩ := g.row.2.2.2.2.2.2.1 n g.lt
  --> h : gp_carries (gp_ring 0) 0 1 = 1
  --> site : ∀ e < 4, gp_site n e 0 (gp_dual (gp_ring 0)) 0 1 (gp_ring 0) 0 (e % 2) (e / 2) 1 = 1
  --> h0 : 0 ≤ gp_loop n;  loop : ∀ s < 2, ∀ a < gp_letters, ∑ e ∈ range 4, gp_schur n s a e ≤ gp_loop n
  --> θ : gp_open n + ↑(2 * en_states n) * gp_loop n ^ x2_L1 ≤ x2_thetav n
  obtain ⟨hm, c0, c1⟩ := flag h
  --> hm : gp_ring 0 < gp_legs;  c0 : gp_carry (gp_ring 0) 0 = 0;  c1 : gp_carry (gp_ring 0) 1 = 1
  obtain ⟨hL, hR, H⟩ := H _ hm
  --> hL : dot (L (gp_ring 0)) (L (gp_ring 0)) = Leg n (gp_ring 0)
  --> hR : dot (R (gp_ring 0)) (R (gp_ring 0)) = Leg n (gp_dual (gp_ring 0))
  --> H : L (gp_ring 0) * (R (gp_ring 0))ᵀ = of (bond n (gp_carry (gp_ring 0) 0) (gp_carry (gp_ring 0) 1))
  have rot (r : Fin (k + 1)) := (add_right_surjective r).injective_comp_right (γ := α)
  --> rot : ∀ (r : Fin (k + 1)), Function.Injective fun g => g ∘ fun x => x + r
  have N := (Dom.sum univ fun r _ => ((g.cut f hk).comap (rot r) (rot r)).smul (by positivity) (by positivity) (sq (k + 1 : ℝ)⁻¹).le).add
    (nrm_cyc _ h0 (fun e he => have he := mem_range.1 he; g.record f (site e he) (under_one hR) (under_one hL))
      (fun _ => loop 0 two_pos _ (f.lt _)) fun _ => loop 1 one_lt_two _ (f.lt _))
  replace N : Nrm _ (x2_thetav n) := N.mono (fun _ _ => rfl) (by simpa [two_mul, hk, k.cast_add_one_ne_zero] using θ)
    (by simpa [two_mul, hk, k.cast_add_one_ne_zero] using θ)
  --> N : Nrm (fun x x_1 => (∑ t, (↑k + 1)⁻¹ * ∑ c, ↑(min (gp_seen 0 (state c) * gp_seen 1 (state c)) 1) * (↑(1 - ↑(c 0) % 2) * (↑x2_L1 / ↑(zeros c))) * cyc fun x_2 => f.G ((x ∘ fun x => x + t) x_2) ((x_1 ∘ fun x => x + t) x_2) ↑(c x_2)) + cyc fun x_2 => ∑ t ∈ range 4, 1 • of (glue (f.piece (t % 2) (t / 2) (x x_2) (x_1 x_2)) (R (gp_ring 0)) (L (gp_ring 0)))) (x2_thetav n)
  refine N.scale (sec ·) (sec ·) (fun u d => ?_) ?s ?s
  case s => intro; unfold sec; /-> i✝ : Fin (k + 1) → α  ⊢ x2_thetav n * ↑(if i✝ = 0 then 0 else 1) ^ 2 ≤ x2_thetav n -/ split <;> simp [N.nonneg 0]
  --> u d : Fin (k + 1) → α
  --> ⊢ ↑(sec u) * ring f.O u d * ↑(sec d) = ↑(sec u) * ((∑ t, (↑k + 1)⁻¹ * ∑ c, ↑(min (gp_seen 0 (state c) * gp_seen 1 (state c)) 1) * (↑(1 - ↑(c 0) % 2) * (↑x2_L1 / ↑(zeros c))) * cyc fun x => f.G ((u ∘ fun x => x + t) x) ((d ∘ fun x => x + t) x) ↑(c x)) + cyc fun x => ∑ t ∈ range 4, 1 • of (glue (f.piece (t % 2) (t / 2) (u x) (d x)) (R (gp_ring 0)) (L (gp_ring 0)))) * ↑(sec d)
  obtain rfl | hu := eq_or_ne u 0
  --> ⊢ ↑(sec 0) * ring f.O 0 d * ↑(sec d) = ↑(sec 0) * ((∑ t, (↑k + 1)⁻¹ * ∑ c, … * cyc fun x => f.G ((0 ∘ fun x => x + t) x) ((d ∘ fun x => x + t) x) ↑(c x)) + cyc fun x => ∑ t ∈ range 4, 1 • of (glue (f.piece (t % 2) (t / 2) (0 x) (d x)) (R (gp_ring 0)) (L (gp_ring 0)))) * ↑(sec d)
  · simp [sec]
  --> hu : u ≠ 0
  obtain rfl | hd := eq_or_ne d 0
  --> ⊢ ↑(sec u) * ring f.O u 0 * ↑(sec 0) = ↑(sec u) * ((∑ t, (↑k + 1)⁻¹ * ∑ c, … * cyc fun x => f.G ((u ∘ fun x => x + t) x) ((0 ∘ fun x => x + t) x) ↑(c x)) + cyc fun x => ∑ t ∈ range 4, 1 • of (glue (f.piece (t % 2) (t / 2) (u x) (0 x)) (R (gp_ring 0)) (L (gp_ring 0)))) * ↑(sec 0)
  · simp [sec]
  --> hd : d ≠ 0
  obtain ⟨y, hy⟩ := Function.ne_iff.1 hd
  --> y : Fin (k + 1);  hy : d y ≠ 0 y
  obtain ⟨x, hx⟩ := Function.ne_iff.1 hu
  --> x : Fin (k + 1);  hx : u x ≠ 0 x
  have sum (a b) : (model n).K * diagonal (fun e => (model n).w e * f.O e a * f.O e b) = ∑ c : Fin 8, f.G a b c ∧
      ∑ c : Fin 8, (if 1 - c.1 % 2 = 0 then 1 else 0 : ℝ) • f.G a b c =
        L (gp_ring 0) * ∑ e ∈ range 4, (R (gp_ring 0))ᵀ * diagonal (f.piece (e % 2) (e / 2) a b) := by
    simp only [Matrix.mul_sum, ← Matrix.mul_assoc, H, c0, c1]
    --> ⊢ … ∧ … = ∑ x ∈ range 4, of (bond n 0 1) * diagonal (f.piece (x % 2) (x / 2) a b)
    constructor <;> ext <;> simp [Fin.sum_univ_eight, sum_range_succ, Letters.G, Letters.piece, bond, gp_unit, ind_one] <;> ring
  rw [ring, funext fun _ => (sum ..).1, cyc_cut _ (1 - ·.1 % 2), funext fun _ => (sum ..).2, cyc_comm]
  --> ⊢ ↑(sec u) * ((∑ r, ∑ c, ↑(1 - ↑(c 0) % 2) / ↑(∑ x, (1 - ↑(c x) % 2)) * cyc fun x => f.G (u (x + r)) (d (x + r)) ↑(c x)) + cyc fun x => (∑ e ∈ range 4, (R (gp_ring 0))ᵀ * diagonal (f.piece (e % 2) (e / 2) (u x) (d x))) * L (gp_ring 0)) * ↑(sec d) = …
  simp only [Matrix.sum_mul, glue_eq, one_smul, mul_sum]
  refine congrArg (fun x : ℝ => _ * (x + _) * sec d) (sum_congr rfl fun r _ => sum_congr rfl fun c _ => ?_)
  --> r : Fin (k + 1);  x✝¹ : r ∈ univ;  c : Fin (k + 1) → Fin 8;  x✝ : c ∈ univ
  --> ⊢ (… * …) = (↑k + 1)⁻¹ * (… * cyc fun x => f.G ((u ∘ fun x => x + r) x) ((d ∘ fun x => x + r) x) ↑(c x))
  obtain h | h := (gp_seen 0 (state c) * gp_seen 1 (state c)).eq_zero_or_pos
  --> h : gp_seen 0 (state c) * gp_seen 1 (state c) = 0
  · obtain ⟨z, hz⟩ : ∃ z, u z ≠ 0 ∧ (c (z - r)).1 / 2 % 2 = 0 ∨ d z ≠ 0 ∧ (c (z - r)).1 / 4 = 0 := by
      have := And.intro (g.le_seen c (x - r) two_pos) (g.le_seen c (y - r) one_lt_two)
      --> this : ↑(c (x - r)) / 2 ^ (0 + 1) % 2 ≤ gp_seen 0 (state c) ∧ ↑(c (y - r)) / 2 ^ (1 + 1) % 2 ≤ gp_seen 1 (state c)
      cases mul_eq_zero.1 h
      --> h✝ : gp_seen 0 (state c) = 0
      exacts [⟨x, .inl ⟨hx, by omega⟩⟩, ⟨y, .inr ⟨hy, by omega⟩⟩]
    rw [h, cyc, sum_eq_zero (M := ℝ) fun _ _ => prod_eq_zero (mem_univ (z - r)) ?_]
    --> ⊢ … * 0 = (↑k + 1)⁻¹ * (↑(min 0 1) * … * …)
    · simp
    --> x✝¹ : Fin (k + 1) → Fin (en_states n);  x✝ : x✝¹ ∈ univ
    --> ⊢ f.G (u (z - r + r)) (d (z - r + r)) (↑(c (z - r))) (x✝¹ (z - r - 1)) (x✝¹ (z - r)) = 0
    rcases hz with hz | hz <;> simp [Letters.G, Letters.piece, ind, sec, hz]
  --> h : gp_seen 0 (state c) * gp_seen 1 (state c) > 0
  simp [min_eq_right (show 1 ≤ _ from h), hk, zeros, field]

variable [Zero B]

theorem row_gap (p : Pad (model n) B) {L} [NeZero L] (hk : x2_L1 = L) : X2.Pf.Rest (p.net.row L) (fun _ => 0) (x2_thetav n) (x2_Hv n) := by
  obtain ⟨k, rfl⟩ := Nat.exists_eq_add_of_le' (hk ▸ g.row.2.2.2.1.1 : 2 ≤ L)
  --> k : ℕ;  hk : x2_L1 = k + 2  ⊢ X2.Pf.Rest (p.net.row (k + 2)) (fun x => 0) (x2_thetav n) (x2_Hv n)
  obtain ⟨f⟩ := g.exists_letters
  --> f : Letters (WithZero (Fin (gp_letters - 1) × St n)) n
  refine ⟨fun (y : (Fin _ → B) → ℝ) (hy : y 0 = 0) => ?_, ?_⟩
  --> y : (Fin (k + 1 + 1) → B) → ℝ;  hy : y 0 = 0
  --> ⊢ ∑ i ∈ univ.erase fun x => 0, (p.net.row (k + 2) *ᵥ y) i ^ 2 ≤ x2_thetav n ^ 2 * X2.nsq y
  · have N := ((g.emb p f).pi.nrm Nat.cast Nat.cast ((g.nrm_ring f hk).congr fun _ _ => by rw [ring_eq])).sq_le fun d => (∏ x, p.j (d x)) * y d
    --> N : ∑ i, (∑ k_1, ↑(sec i) * sand (fun η u => ∏ x, p.h (η x) (u x)) (fun η η' => if η = η' then ∏ x, (model n).K (η (x - 1)) (η x) * (model n).w (η x) else 0) i k_1 * ↑(sec k_1) * ((∏ x, p.j (k_1 x)) * y k_1)) ^ 2 ≤ x2_thetav n ^ 2 * ∑ k_1, ((∏ x, p.j (k_1 x)) * y k_1) ^ 2
    simp only [mul_pow, prod_sign, p.j_sq, implies_true, one_mul, ← ring_eq] at N
    --> N : ∑ x, (∑ x_1, ↑(sec x) * ring p.h x x_1 * ↑(sec x_1) * ((∏ x, p.j (x_1 x)) * y x_1)) ^ 2 ≤ x2_thetav n ^ 2 * ∑ x, y x ^ 2
    refine le_trans (le_of_eq_of_le (sum_congr rfl fun (u : Fin _ → B) hu => ?_) (sum_le_univ_sum_of_nonneg fun _ => sq_nonneg _)) N
    --> u : Fin (k + 1 + 1) → B;  hu : u ∈ univ.erase fun x => 0
    --> ⊢ (p.net.row (k + 2) *ᵥ y) u ^ 2 = (∑ x, ↑(sec u) * ring p.h u x * ↑(sec x) * ((∏ x_1, p.j (x x_1)) * y x)) ^ 2
    exact congrArg (· ^ 2) (sum_congr rfl fun d _ => by simp +contextual [sec, hy, show u ≠ 0 from ne_of_mem_erase hu, row_eq p u d, mul_assoc])
  --> ⊢ X2.fsq (p.net.row (k + 2)) ≤ x2_Hv n
  obtain ⟨L, R, -, -, H⟩ := g.roots
  --> L R : ℕ → Matrix (St n) (St n ⊕ St n) ℝ
  --> H : ∀ m < gp_legs, dot (L m) (L m) = Leg n m ∧ dot (R m) (R m) = Leg n (gp_dual m) ∧ L m * (R m)ᵀ = of (bond n (gp_carry m 0) (gp_carry m 1))
  obtain ⟨h, full, le⟩ := g.row.2.2.2.2.2.2.2.1 n g.lt
  --> h : gp_carries (gp_ring 1) 1 (9 / 8) = 1
  --> full : ∀ j < 2, gp_full n j (gp_dual (gp_ring 1)) j (gp_ring 1) 0 = 1
  --> le : 4 / 3 * gp_bulk n 1 ^ x2_L1 + 4 * ((8 / 9) ^ x2_L1) ^ 2 * (gp_bulk n 0 * (gp_bulk n 0 * gp_bulk n 1 ^ (x2_L1 - 2))) ≤ x2_Hv n
  obtain ⟨hm, c0, c1⟩ := flag h
  --> hm : gp_ring 1 < gp_legs;  c0 : gp_carry (gp_ring 1) 0 = 1;  c1 : gp_carry (gp_ring 1) 1 = 9 / 8
  obtain ⟨hL, hR, H⟩ := H _ hm
  --> hL : dot (L (gp_ring 1)) (L (gp_ring 1)) = Leg n (gp_ring 1)
  --> hR : dot (R (gp_ring 1)) (R (gp_ring 1)) = Leg n (gp_dual (gp_ring 1))
  --> H : L (gp_ring 1) * (R (gp_ring 1))ᵀ = of (bond n (gp_carry (gp_ring 1) 0) (gp_carry (gp_ring 1) 1))
  obtain ⟨x, y, hx, hy, short⟩ := g.lift hm c0 hL hR
  --> x y : St n ⊕ St n → ℝ;  hx : L (gp_ring 1) *ᵥ x = fun x => gp_v n ↑x
  --> hy : R (gp_ring 1) *ᵥ y = fun x => gp_v n ↑x;  short : (∑ i, x i ^ 2) * ∑ i, y i ^ 2 ≤ 1
  replace H : L (gp_ring 1) * (R (gp_ring 1) * ((8 / 9 : ℝ) • 1 + (1 / 9 : ℝ) • vecMulVec x y)ᵀ)ᵀ = (model n).K := by
    ext
    --> i✝ j✝ : Fin (en_states n)
    --> ⊢ (L (gp_ring 1) * (R (gp_ring 1) * ((8 / 9) • 1 + (1 / 9) • vecMulVec x y)ᵀ)ᵀ) i✝ j✝ = (model n).K i✝ j✝
    simp [Matrix.add_mul, Matrix.mul_add, H, mul_vecMulVec, hx, hy, bond, c0, c1, vecMulVec_apply]
    --> ⊢ 8 / 9 * (9 / 8 * (model n).K i✝ j✝ + (1 - 9 / 8) * (gp_v n ↑i✝ * gp_v n ↑j✝)) + 9⁻¹ * (gp_v n ↑i✝ * gp_v n ↑j✝) = (model n).K i✝ j✝
    ring
  have N (j hj) := g.full (full j hj) (under_one hR) (under_one hL) (g.under p.hh)
  --> N : ∀ j < 2, 0 ≤ gp_bulk n j ∧ if j.bodd = true then ∀ (y : St n ⊕ St n → ℝ), ∑ w, ∑ i, (∑ k, (fun w => glue (fun e => (model n).w e * p.h e w.1 * p.h e w.2) (R (gp_ring 1)) (L (gp_ring 1))) w i k * y k) ^ 2 ≤ gp_bulk n j * ∑ k, y k ^ 2 else ∑ w, ∑ i, ∑ k, (fun w => glue (fun e => (model n).w e * p.h e w.1 * p.h e w.2) (R (gp_ring 1)) (L (gp_ring 1))) w i k ^ 2 ≤ gp_bulk n j
  refine le_trans (le_of_eq_of_le ?_ (sum_cyc_mix (n := k) _ (N 0 two_pos).1 (N 1 one_lt_two).1 (N 0 two_pos).2 (N 1 one_lt_two).2 short rfl)) (by rwa [hk] at le)
  --> ⊢ X2.fsq (p.net.row (k + 2)) = ∑ w, (cyc fun x_1 => ((8 / 9) • 1 + (1 / 9) • vecMulVec x y) * glue (fun e => (model n).w e * p.h e (w x_1).1 * p.h e (w x_1).2) (R (gp_ring 1)) (L (gp_ring 1))) ^ 2
  refine (Fintype.sum_prod_type' _).symm.trans (Fintype.sum_equiv (Equiv.arrowProdEquivProdArrow ..).symm _ _ fun w => ?_)
  --> w : (ZMod (k + 2) → B) × (ZMod (k + 2) → B)
  --> ⊢ p.net.row (k + 2) w.1 w.2 ^ 2 = (cyc fun x_1 => … * glue (fun e => (model n).w e * p.h e ((Equiv.arrowProdEquivProdArrow (ZMod (k + 2)) (fun i => B) fun i => B).symm w x_1).1 * p.h e ((Equiv.arrowProdEquivProdArrow (ZMod (k + 2)) (fun i => B) fun i => B).symm w x_1).2) (R (gp_ring 1)) (L (gp_ring 1))) ^ 2
  rw [row_eq p, mul_pow, prod_sign fun _ => p.j_sq _, mul_one, ring, ← H, cyc_glue]
  --> ⊢ (cyc fun x_1 => of (glue (fun e => (model n).w e * p.h e (w.1 x_1) * p.h e (w.2 x_1)) (R (gp_ring 1) * …ᵀ) (L (gp_ring 1)))) ^ 2 = (cyc fun x_1 => ((8 / 9) • 1 + (1 / 9) • vecMulVec x y) * …) ^ 2
  congr! 3
  --> x✝ : Fin (k + 1 + 1)
  --> ⊢ of (glue (fun e => (model n).w e * p.h e (w.1 x✝) * p.h e (w.2 x✝)) … (L (gp_ring 1))) = … * glue (fun e => (model n).w e * p.h e (… w x✝).1 * p.h e (… w x✝).2) (R (gp_ring 1)) (L (gp_ring 1))
  rw [glue_eq, transpose_mul, Matrix.mul_assoc _ _ᵀ, Matrix.mul_assoc, ← glue_eq]
  --> ⊢ …ᵀ * of (glue (fun e => (model n).w e * p.h e (w.1 x✝) * p.h e (w.2 x✝)) (R (gp_ring 1)) (L (gp_ring 1))) = …
  rfl

end Good

end
end Gap
end

section -- Gap.Slice
/-! The overlap of the boundary with the product vacuum. -/
namespace Gap
open Finset Matrix Numerics X2 X2.Pf Real
fast_order

variable {B X : Type} [Fintype B] [DecidableEq B] [Zero B] [Fintype X] [DecidableEq X] [Zero X] {n L : ℕ} [NeZero L] {A C : Mps B X}
  (h : Foot n 1 A.F) (hn : n < 5) (num : Facts)
include h hn num

theorem Foot.slice {s : X → ℝ} (hs : ∀ k, s k ^ 2 ≤ 1.01) (vac : 1 ≤ A.F 0 0 0 * s 0) : X2.Gap (of fun i k => A.F i 0 k * s k) 0 1 0.00805 0.129 1000 := by
  obtain ⟨-, a, b, m⟩ := num.2.2.2.1 n hn
  --> a : gp_block n 1 1 0 0 ≤ 8e-3;  b : gp_block n 1 1 0 1 ≤ 0.128;  m : gp_mass n 1 ≤ 990
  have N (q) (hq : q < 2) {b} (hb : gp_block n 1 1 0 q ≤ b) (y : X → ℝ) (hy : ∀ k, sec k ≠ q → y k = 0) :
      ∑ i ∈ univ.erase 0, (of (fun i k => A.F i 0 k * s k) *ᵥ y) i ^ 2 ≤ b ^ 2 * (1.01 * nsq y) := by
    have k := h.blocks 1 one_lt_two 0 two_pos q hq (fun k => s k * y k) (by simp +contextual [hy])
    --> k : (energy A.F (ind 1) (ind 0) fun k => s k * y k) ≤ gp_block n 1 1 0 q ^ 2 * ∑ k, (s k * y k) ^ 2
    have := (num.2.2.1 n hn).1 1 one_lt_two 1 one_lt_two 0 two_pos q hq
    --> this : 0 < gp_block n 1 1 0 q
    simp only [mul_pow] at k
    --> k : (energy A.F (ind 1) (ind 0) fun k => s k * y k) ≤ gp_block n 1 1 0 q ^ 2 * ∑ x, s x ^ 2 * y x ^ 2
    grw [hb, hs, ← mul_sum] at k
    --> k : (energy A.F (ind 1) (ind 0) fun k => s k * y k) ≤ b ^ 2 * (1.01 * ∑ i, y i ^ 2)
    refine le_trans (le_of_eq_of_le (sum_congr rfl fun i hi => ?_) (sum_le_univ_sum_of_nonneg fun _ => by unfold ind; positivity)) k
    --> i : X;  hi : i ∈ univ.erase 0
    --> ⊢ … = ind 1 i * ∑ a, ind 0 a * (∑ k, A.F i a k * (fun k => s k * y k) k) ^ 2
    simp [ind, sec, ne_of_mem_erase hi, mulVec, dotProduct, mul_assoc]
  refine ⟨vac, le_trans (by simp) ((N 0 two_pos a (Pi.single 0 1) (by simp +contextual [sec])).trans (by norm_num [nsq_eq, nrm_single])),
    fun y hy => by grw [N 1 one_lt_two b y (by simpa [sec]), nsq_eq]; linarith only [sq_nonneg (nrm y)], ?_⟩
  --> ⊢ fsq (of fun i k => A.F i 0 k * s k) ≤ 1000
  grw [← show (990 * 1.01 : ℝ) ≤ 1000 by norm_num, ← m, ← h.mass, fsq, sum_comm]
  --> ⊢ ∑ y, ∑ x, of (fun i k => A.F i 0 k * s k) x y ^ 2 ≤ Gap.mass A.F * 1.01
  simp only [Gap.mass, sum_mul (ι := X), of_apply, mul_pow]
  --> ⊢ ∑ x, ∑ x_1, A.F x_1 0 x ^ 2 * s x ^ 2 ≤ ∑ x, ∑ i, (∑ a, A.F i a x ^ 2) * 1.01
  gcongr
  --> x✝ : X;  a✝¹ : x✝ ∈ univ;  x : X;  a✝ : x ∈ univ  ⊢ A.F x 0 x✝ ^ 2 ≤ ∑ a, A.F x a x✝ ^ 2
  exacts [single_le_sum (f := (A.F _ · _ ^ 2)) (fun _ _ => sq_nonneg _) (mem_univ _), hs _]

theorem Foot.overlap {P} (t : Sig.Twin C A P 0) (hL : 20 ≤ L) : exp (L * -0.000152) ≤ Pf.state C L (fun _ => 0) ^ 2 := by
  have f := (num.2.2.2.1 n hn).1.trans h.vac
  --> f : 0.999999 ≤ A.F 0 0 0 ^ 2
  have f0 : A.F 0 0 0 ≠ 0 := sq_pos_iff.1 (by linarith)
  obtain ⟨s, flip⟩ := t.symm'
  --> s : ∀ (i : X), A.s i * A.s i = 1;  flip : ∀ (i : X) (a : B) (k : X), A.F k a i = 1 a * A.F i a k
  obtain ⟨-, Λ, -, -, -, -, lo, -, tr⟩ := Sig.exists_dom (J := (A.s · * A.s 0)) (ξ := 0.00925)
    ⟨by simp [mul_mul_mul_comm _ (A.s 0), s], fun i k => by simp only [of_apply, h.symm i]; /-> i k : X  ⊢ A.s i * A.s 0 * (A.F i 0 k * (A.s k * A.s 0 / A.F 0 0 0)) = A.s k * A.s 0 * (A.F i 0 k * (A.s i * A.s 0 / A.F 0 0 0)) -/ ring⟩
    (h.slice hn num (s := (A.s · * A.s 0 / A.F 0 0 0)) (fun k => by grw [div_pow, ← f, mul_pow, sq, sq, s, s]; norm_num) (by simp [s, f0])) (s 0) (by norm_num)
  --> Λ : ℝ;  lo : 1 - 805e-5 * 925e-5 ≤ Λ
  --> tr : ∀ {L : ℕ} (t : ℝ), t = 0.129 ∨ Gap (of fun i k => A.F i 0 k * (A.s k * A.s 0 / A.F 0 0 0)) 0 1 805e-5 t 1000 → 0 ≤ t → 2 ≤ L → |((of fun i k => A.F i 0 k * (A.s k * A.s 0 / A.F 0 0 0)) ^ L).trace - Λ ^ L| ≤ t ^ (L - 2) * 1000 + (t + 805e-5 * 925e-5) ^ L
  specialize @tr L _ (.inl rfl) (by norm_num) (by omega)
  --> tr : … ≤ 0.129 ^ (L - 2) * 1000 + (0.129 + 805e-5 * 925e-5) ^ L
  have k : (0.999925 : ℝ) ^ L + (0.129 ^ (L - 2) * 1000 + (0.129 + 0.00805 * 0.00925) ^ L) ≤ (1 - 0.00805 * 0.00925) ^ L := by
    obtain ⟨m, rfl⟩ := Nat.exists_eq_add_of_le' hL
    --> m : ℕ;  hL : 20 ≤ m + 20
    --> tr : |(… ^ (m + 20)).trace - Λ ^ (m + 20)| ≤ 0.129 ^ (m + 20 - 2) * 1000 + (0.129 + 805e-5 * 925e-5) ^ (m + 20)
    --> ⊢ 0.999925 ^ (m + 20) + (0.129 ^ (m + 20 - 2) * 1000 + (0.129 + 805e-5 * 925e-5) ^ (m + 20)) ≤ (1 - 805e-5 * 925e-5) ^ (m + 20)
    have k (x : ℝ) (h : 0 ≤ x ∧ x ≤ 1 - 0.00805 * 0.00925 := by norm_num) := pow_le_pow_left₀ h.1 h.2 m
    --> k : ∀ (x : ℝ), autoParam (0 ≤ x ∧ x ≤ 1 - 805e-5 * 925e-5) overlap._auto_1_2 → x ^ m ≤ (1 - 805e-5 * 925e-5) ^ m
    simp only [show m + 20 - 2 = m + 18 from rfl, pow_add]
    --> ⊢ 0.999925 ^ m * 0.999925 ^ 20 + (0.129 ^ m * 0.129 ^ 18 * 1000 + (0.129 + 805e-5 * 925e-5) ^ m * (0.129 + 805e-5 * 925e-5) ^ 20) ≤ (1 - 805e-5 * 925e-5) ^ m * (1 - 805e-5 * 925e-5) ^ 20
    linarith only [k 0.999925, k 0.129, k (0.129 + 0.00805 * 0.00925), k 0, pow_nonneg (le_refl (0 : ℝ)) m]
  grw [← neg_le_abs, ← pow_le_pow_left₀ (by norm_num) lo, ← k, neg_sub, sub_le_comm, add_sub_cancel_right] at tr
  --> tr : 0.999925 ^ L ≤ ((of fun i k => A.F i 0 k * (A.s k * A.s 0 / A.F 0 0 0)) ^ L).trace
  have e : Pf.state C L (fun _ => 0) = trace (((A.s 0 * A.F 0 0 0) • of fun i k => A.F i 0 k * (A.s k * A.s 0 / A.F 0 0 0)) ^ L) := by
    refine .trans (by simp only [trace_paths, mul_diagonal]; rfl) (t.trace_eq t.symm.s_sq (.pow_right (x := of (C.F · 0 ·) * diagonal C.s) ?_ L))
    --> ⊢ SemiconjBy Pᵀ ((of fun x1 x2 => C.F x1 0 x2) * diagonal C.s) …
    rw [SemiconjBy, ← t.s, ← mul_assoc, ← mul_assoc, ← mul_assoc, ← t.F]
    --> ⊢ (of fun x1 x2 => A.F x1 0 x2) * diagonal A.s * Pᵀ = … * Pᵀ
    congr 1; ext; /-> i✝ j✝ : X  ⊢ ((of fun x1 x2 => A.F x1 0 x2) * diagonal A.s) i✝ j✝ = … i✝ j✝ -/ simp [mul_diagonal, field, sq, s]
  --> e : (state C L fun x => 0) = (((A.s 0 * A.F 0 0 0) • of fun i k => A.F i 0 k * (A.s k * A.s 0 / A.F 0 0 0)) ^ L).trace
  rw [e, smul_pow, trace_smul, smul_eq_mul, mul_pow, pow_right_comm, mul_pow, sq (A.s 0), s, one_mul]
  --> ⊢ rexp (↑L * -152e-6) ≤ (A.F 0 0 0 ^ 2) ^ L * ((of fun i k => A.F i 0 k * (A.s k * A.s 0 / A.F 0 0 0)) ^ L).trace ^ 2
  grw [← tr, ← f, pow_right_comm, ← mul_pow, exp_nat_mul, exp_neg, ← add_one_le_exp]
  --> ⊢ (152e-6 + 1)⁻¹ ^ L ≤ (0.999999 * 0.999925 ^ 2) ^ L
  gcongr; /-> ⊢ (152e-6 + 1)⁻¹ ≤ 0.999999 * 0.999925 ^ 2 -/ norm_num

end Gap
end

section -- Gap.Main
/-! The results. See docs/gap.md. -/
namespace Gap
open Matrix Numerics Spin X2
set_option maxHeartbeats 50000

structure Ok : Prop where
  (sampler : pr_sampler = 1) (leg : LegNum.Facts) (norm : NormNum.Facts) (row : RowNum.Facts) (num : Gap.Facts) (foot : FootNum.Facts)

variable {n : ℕ} {B : Type} [Fintype B] [DecidableEq B] [Zero B] {Fx Fp Wx Wp N : ℕ → ℕ → ℕ → ℝ} (ok : Ok) (hn : n < 5)
include ok hn

theorem terms_nonneg (c) : 0 ≤ trace (tests n c) := (le_terms hn ok.foot).1

theorem results (sh : Shape n) (f : Pad (model n) B) (h : Tested n (arrays n Fx Fp Wx Wp N)) : letI c := arrays n Fx Fp Wx Wp N
    (20 ≤ x2_L1 → Pf.Rest (f.net.row x2_L1) (fun _ => 0) c.θv c.Hv ∧ Real.exp (x2_L1 * -0.000152) ≤ Pf.state (c.mps f) x2_L1 (fun _ => 0) ^ 2) ∧
      c.Slack ∧ (∀ y, nsq ((c.mps f).flat *ᵥ y) ≤ 1.3 * nsq y) ∧
      HGaps f.net (c.mps f) 0 0 c.a c.β c.θ c.H ∧
      ∃ A P, Sig.Twin (c.mps f) A P 0 ∧ Sig.Quick f.net A 0 0 (gp_twin n 0) (gp_twin n 1) (gp_twin n 2) (gp_twin n 3) :=
  have g : Good n := ⟨hn, sh, ok.sampler, ok.leg, ok.norm, ok.row⟩
  have r : Ready n (arrays n Fx Fp Wx Wp N) := ⟨hn, ok.foot, rfl, rfl, fun _ => rfl, fun _ => rfl, fun _ => rfl⟩
  have ⟨A, P, t, k⟩ := r.twin (c := arrays ..) f h
  by
    refine ⟨?_, r.slack (c := arrays ..) f h, r.op (c := arrays ..) f h, ?_, A, P, t, ?_⟩
    --> ⊢ 20 ≤ x2_L1 → Pf.Rest (f.net.row x2_L1) (fun x => 0) (arrays n Fx Fp Wx Wp N).θv (arrays n Fx Fp Wx Wp N).Hv ∧ Real.exp (↑x2_L1 * -152e-6) ≤ (Pf.state ((arrays n Fx Fp Wx Wp N).mps f) x2_L1 fun x => 0) ^ 2
    · exact fun h => ⟨g.row_gap f rfl, k.overlap hn ok.num t h⟩
    --> ⊢ HGaps f.net ((arrays n Fx Fp Wx Wp N).mps f) 0 0 (arrays n Fx Fp Wx Wp N).a (arrays n Fx Fp Wx Wp N).β (arrays n Fx Fp Wx Wp N).θ (arrays n Fx Fp Wx Wp N).H
    · exact (r.foot (c := arrays ..) f h).gaps g ok.num two_pos t.symm.s_sq f
    --> ⊢ Sig.Quick f.net A 0 0 (gp_twin n 0) (gp_twin n 1) (gp_twin n 2) (gp_twin n 3)
    · exact ⟨k.gaps g ok.num one_lt_two t.symm'.s_sq f, fun _ hm m0 => k.quick g ok.num hm m0 t.symm'.s_sq f⟩

end Gap
end

section -- Gen.TrySpec
end

section -- Lang.Bridge
/-! The tactic `lowered` proves that a function produced by tools/lang.py equals the function as it was written.
It head-normalises both sides, stopping at tables and inner functions, and goes on by congruence. Functions are compared at a closed `point`,
so every term is closed and is shared by all its uses.

The export renames binders by merging α-equivalent terms, and nanoda takes exponential time on copies that differ in names.
So lang.py puts a unique literal under each binder of the lowered side, and `tag` puts the names of the other side into their types. -/
namespace Lang

theorem exists_point {α β : Type} [Nonempty α] (f g : α → β) : Nonempty {x // f x = g x → f = g} := by
  rw [nonempty_subtype, ← forall_imp_iff_exists_imp]; /-> ⊢ (∀ (x : α), f x = g x) → f = g -/ exact funext

noncomputable def point {α β : Type} [Nonempty α] (f g : α → β) : α := (exists_point f g).some

theorem at_point {α β : Type} [Nonempty α] (f g : α → β) : f (point f g) = g (point f g) → f = g := (exists_point f g).some.2

theorem join {α : Type} {a a' b b' : α} (ha : a = a') (hb : b = b') (h : a' = b') : a = b := ha.trans (h.trans hb.symm)

theorem back (p n c k : ℕ) (h : Nat.beq (k + c) n = true) : p + n - c = p + k := by have := Nat.eq_of_beq_eq_true h; /-> this : k + c = n -/ omega
theorem plus_zero (p n : ℕ) (h : Nat.beq n 0 = true) : p + n = p := by simp [Nat.eq_of_beq_eq_true h]
theorem cast_zero (n : ℕ) (h : Nat.beq n 0 = true) : (n : ℝ) = 0 := by simp [Nat.eq_of_beq_eq_true h]
theorem cast_one (n : ℕ) (h : Nat.beq n 1 = true) : (n : ℝ) = 1 := by simp [Nat.eq_of_beq_eq_true h]
theorem cast_any (m n : ℕ) (h : Nat.beq m n = true) : (m : ℝ) = n := by simp [Nat.eq_of_beq_eq_true h]
theorem ite_yes (α : Type) (c : Prop) [Decidable c] (x y : α) (h : decide c = true) : ite c x y = x := if_pos (of_decide_eq_true h)
theorem ite_no (α : Type) (c : Prop) [Decidable c] (x y : α) (h : decide (¬c) = true) : ite c x y = y := if_neg (of_decide_eq_true h)

theorem ite_eq {α : Type} {c c' : Prop} (i : Decidable c) (i' : Decidable c') {x x' y y' : α} :
    c = c' → x = x' → y = y' → @ite α c i x y = @ite α c' i' x' y' := fun h => if_congr (iff_of_eq h)

open Classical in
theorem all_eq (n : ℕ) (p : ℕ → Prop) : (∀ i < n, p i) = (∑ i ∈ Finset.range n, (if p i then 0 else 1) = 0) := by simp

theorem sum_first {α : Type} [AddCommMonoid α] (f : ℕ → α) (n : ℕ) (h : Nat.beq n 1 = true) : (Finset.range n).sum f = f 0 := by
  simp [Nat.eq_of_beq_eq_true h]

theorem sum_next {α : Type} [AddCommMonoid α] (f : ℕ → α) (n m : ℕ) (h : Nat.beq n (m + 1) = true) (x : α) (e : (Finset.range m).sum f = x)
    (i : HAdd α α α) (hi : i = instHAdd) : (Finset.range n).sum f = i.hAdd (f m) x := by
  rw [Nat.eq_of_beq_eq_true h, Finset.sum_range_succ_comm, e, hi]

abbrev Tag.{u} (_ : ℕ) (α : Sort u) := α

open Lean Meta

def use (n : Name) (args : Array Expr) (levels := 0) := mkAppN (.const n (.replicate levels 1)) args

partial def tag (e : Expr) : Expr :=
  let mark (x : Name) (t : Expr) := mkApp2 (.const ``Tag [if t.isApp then 0 else 1]) (mkRawNatLit x.hash.toNat) (if t.isApp then tag t else t)
  match e with
  | .app f x => .app (tag f) (tag x)
  | .mdata _ e => tag e
  | .lam x t r _ => .lam x (mark x t) (tag r) .default
  | .forallE x t r _ => .forallE x (mark x t) (tag r) .default
  | .letE x t (.lam y s v i) r _ => .letE x (mark x t) (tag (.lam (x ++ y) s v i)) (tag r) false
  | .letE _ t v r _ => .letE `fv0 (mark `fv0 t) (tag v) (tag r) false
  | e => e

def deep : Expr → Bool
  | .letE _ t _ r _ => !(t.isConstOf ``Nat || t.isConstOf ``Real) || deep r
  | .lam _ _ r _ | .mdata _ r => deep r
  | _ => false

/-- A proof of `e = e'`, where `e'` is `tag e`. It has the binders of `e`, so it contains only verbatim parts of `e`. -/
partial def mirror (type e e' : Expr) : Expr :=
  match deep e, e.consumeMData, e' with
  | true, .letE x t v r _, .letE _ t' v' r' _ =>
    let (f, g) := (Expr.lam x t r .default, Expr.lam x t r' .default)
    use ``congr #[t, type, f, g, v, v', mirror (.forallE x t type .default) f g, mirror t v v'] 2
  | true, .lam x t r _, .lam _ _ r' _ =>
    use ``funext #[t, .lam x t type.bindingBody! .default, e, e', .lam x t (mirror type.bindingBody! r r') .default] 2
  | _, _, _ => use ``Eq.refl #[type, e] 1

structure State where
  templates : Std.HashMap Name (Expr × Expr)
  kept : Std.HashMap Expr Name := {}
  normal : Std.HashMap Expr (Expr × Option Expr) := {}
  proofs : Std.HashMap (Expr × Expr) Expr := {}
  /-- The equations between kept functions. Listing them first keeps the kernel's recursion shallow. -/
  order : Array (Expr × Expr) := #[]

abbrev M := StateRefT State MetaM

def auxiliary (x : Name) := ["fv", "fget", "fload", "floop"].contains (.ofList (x.toString.toList.takeWhile (!·.isDigit)))

partial def head (e : Expr) : M Expr := do
  match e.getAppFn with
  | .mdata _ f => head (mkAppN f e.getAppArgs)
  | .letE x _ v r _ =>
    if v.isLambda && !auxiliary x then modify fun s => { s with kept := s.kept.insert v x }
    head (mkAppN (r.instantiate1 v) e.getAppArgs)
  | f@(.lam ..) => if !e.isApp || (← get).kept.contains f then return e else head (f.beta e.getAppArgs)
  | _ => return e

/-- A proof of `f xs = xs[i]`, which holds by reduction for any `xs`. -/
def select (t : Expr) (types xs : Array Expr) (i : ℕ) (f : Array Expr → Expr) : Expr × Expr :=
  let vs := (Array.range xs.size).reverse.map Expr.bvar
  (xs[i]!, mkAppN (types.foldr (.lam `x · · .default) (mkExpectedPropHint (use ``Eq.refl #[t, vs[i]!] 1) (use ``Eq #[t, f vs, vs[i]!] 1))) xs)

def operation : Name → Option (ℕ → ℕ → ℕ)
  | ``HAdd.hAdd => some .add | ``HSub.hSub => some .sub | ``HMul.hMul => some .mul | ``HDiv.hDiv => some .div
  | ``HMod.hMod => some .mod | ``HPow.hPow => some .pow | ``Min.min => some min | ``Max.max => some max | _ => none

def relation : Name → Option (ℕ → ℕ → Bool)
  | ``Eq => some (· == ·) | ``Ne => some (· != ·) | ``LT.lt => some (· < ·) | ``LE.le => some (· ≤ ·)
  | ``GT.gt => some (· > ·) | ``GE.ge => some (· ≥ ·) | _ => none

mutual

partial def number (e : Expr) : OptionT M ℕ := .mk do return (← normal Nat.mkType e).1.nat?

partial def truth (c : Expr) : OptionT M Bool := do
  match c.consumeMData.getAppFnArgs with
  | (``And, #[p, q]) => truth p <&&> truth q
  | (``Or, #[p, q]) => truth p <||> truth q
  | (n, xs) =>
    let some r := relation n | failure
    guard (xs[0]!.isConstOf ``Nat)
    return r (← number xs.pop.back!) (← number xs.back!)

/-- One rewrite at the head of `e : t`. -/
partial def step (t e : Expr) : OptionT M (Expr × Expr) := do
  let (n, xs) := e.getAppFnArgs
  let yes := reflBoolTrue
  let literal (k : ℕ) := (mkNatLit k, use ``Nat.eq_of_beq_eq_true #[e, mkNatLit k, yes])
  let inside (s x y h body : Expr) := (body.instantiate1 y, use ``congrArg #[s, t, x, y, .lam `x s body .default, h] 2)
  let prefixed (k : ℕ) : OptionT M (Expr × Expr) := do
    let f := mkAppN e.getAppFn (xs.take k)
    let s ← inferType f
    let (g, some h) ← normal s f | failure
    return inside s f g h (mkAppN (.bvar 0) (xs.drop k))
  if let .forallE x s (.forallE _ lt p _) _ := e then
    let h := use ``all_eq #[(if lt.isAppOf ``Tag then lt.appArg! else lt).appArg!, .lam x s (p.lowerLooseBVars 1 1) .default]
    return ((← inferType h).appArg!, h)
  if let some op := operation n then
    guard (t.isConstOf ``Nat)
    let (x, y) := (xs.pop.back!, xs.back!)
    let k ← number y
    if let some m := (← normal t x).1.nat? then return literal (op m k)
    if n == ``HAdd.hAdd && k == 0 then return (x, use ``plus_zero #[x, y, yes])
    guard (n == ``HSub.hSub && x.isAppOf ``HAdd.hAdd && y.isAppOf ``Min.min)
    let m ← number x.appArg!
    guard (k ≤ m)
    return (x.appFn!.app (mkNatLit (m - k)), use ``back #[x.appFn!.appArg!, x.appArg!, y, mkNatLit (m - k), yes])
  if let some (v, h) := (← get).templates[n]? then
    if v.getNumHeadLambdas < xs.size then return ← prefixed v.getNumHeadLambdas
    return inside (← inferType e.getAppFn) e.getAppFn v h (mkAppN (.bvar 0) xs)
  match n, xs with
  | ``ite, #[_, c, _, x, y] => return if ← truth c then (x, use ``ite_yes (xs.push yes)) else (y, use ``ite_no (xs.push yes))
  | ``Nat.cast, #[_, _, x] =>
    let k ← number x
    return (← mkNumeral t k, if k > 1 then use ``cast_any #[x, mkRawNatLit k, yes] else use (if k = 0 then ``cast_zero else ``cast_one) #[x, yes])
  | ``List.getD, #[_, l, i, d] =>
    let items := l.listLit?.get!.2.toArray
    return select t (items.map fun _ => t) items (← number i) fun vs =>
      mkApp4 e.getAppFn t (vs.foldr (mkApp3 (.const ``List.cons [0]) t) (.app (.const ``List.nil [0]) t)) i d
  | .str `Numerics _, #[] =>
    let (true, some v) := (t.isConstOf ``Nat, (← getConstInfo n).value?) | failure
    return literal (← number v)
  | .str (.str `Numerics _) _, _ =>
    let some info ← getProjectionFnInfo? n | failure
    if 1 < xs.size then return ← prefixed 1
    let s := mkConst n.getPrefix
    let (r, h) ← normal s xs[0]!
    guard (r.isAppOf info.ctorName)
    if r != xs[0]! then return inside s xs[0]! r (h.getD (use ``Eq.refl #[s, r] 1)) (e.appFn!.app (.bvar 0))
    return select t (← inferArgumentTypesN r.getAppNumArgs r.getAppFn) r.getAppArgs info.i fun vs => e.appFn!.app (mkAppN r.getAppFn vs)
  | _, _ => failure

/-- The head normal form, with a proof unless it takes only β and ζ. -/
partial def normal (t e : Expr) : M (Expr × Option Expr) := do
  if let some r := (← get).normal[e]? then return r
  let e' ← head e
  let mut r := (e', none)
  if let some (x, h) ← (step t e').run then
    let (y, k) ← normal t x
    r := (y, some (k.elim h fun k => use ``Eq.trans #[t, e', x, y, h, k] 1))
  modify fun s => { s with normal := s.normal.insert e r }
  return r

end

def unroll (t i add f n : Expr) : ℕ → Expr × Expr
  | 0 => (f.app (mkNatLit 0), use ``sum_first #[t, i, f, n, reflBoolTrue])
  | k + 1 =>
    let m := mkNatLit (k + 1)
    let (x, h) := unroll t i add f m k
    (mkApp2 add (f.app m) x, use ``sum_next #[t, i, f, n, m, reflBoolTrue, x, h, add.appArg!,
      use ``Eq.refl #[mkApp3 (.const ``HAdd [0, 0, 0]) t t t, add.appArg!] 1])

mutual

partial def same (t a b : Expr) : M Expr := do
  if a == b then return use ``Eq.refl #[t, a] 1
  if let some h := (← get).proofs[(a, b)]? then return h
  let (x, hx) ← normal t a
  let (y, hy) ← normal t b
  let mut h ← if x == a && y == b then compare t a b else same t x y
  if hx.isSome || hy.isSome then h := use ``join #[t, a, x, b, y, hx.getD (use ``Eq.refl #[t, x] 1), hy.getD (use ``Eq.refl #[t, y] 1), h]
  modify fun s => { s with proofs := s.proofs.insert (a, b) h, order := if s.kept.contains b then s.order.push (use ``Eq #[t, a, b] 1, h) else s.order }
  return h

partial def pointwise (t f g : Expr) (xs : Array Expr) : M Expr := do
  let .forallE _ s r _ := t | same t (f.beta xs) (g.beta xs)
  let args := #[s, r, ← synthInstance (use ``Nonempty #[s] 1), mkAppN f xs, mkAppN g xs]
  return use ``at_point (args.push (← pointwise r f g (xs.push (use ``point args))))

partial def applied (a b : Expr) : M (Expr × Expr) := do
  let (false, .app f x, .app g y) := (a == b, a, b) | let t ← inferType a; return (t, ← same t a b)
  let (.forallE _ s r _, h) ← applied f g | failure
  return (r, use ``congr #[s, r, f, g, x, y, h, ← same s x y] 2)

partial def compare (t a b : Expr) : M Expr := do
  match b.getAppFnArgs with
  | (`Numerics.ffix, #[F]) =>
    let type (h : Expr) : M Expr := return h.getAppArgs.foldl (·.bindingBody!.instantiate1 ·) (← inferType h.getAppFn)
    let h := use (a.getAppFn.constName! ++ `eq_def) a.getAppArgs
    let g := Expr.lam `j Nat.mkType (← type h).bindingBody!.appArg! .default
    let k := use `Numerics.ffix_eq #[a, g, F, h]
    return k.app (← same t g (← type k).bindingDomain!.appArg!)
  | (`Numerics.ffix, #[_, i]) => return use ``congr #[t, t, a.appFn!, b.appFn!, a.appArg!, i, ← same (← mkArrow t t) a.appFn! b.appFn!, ← same t a.appArg! i] 2
  | _ => pure ()
  if t.isForall then
    try return ← pointwise t a b #[] catch e => throwError "{e.toMessageData} in {(← get).kept.getD a `_}"
  if let ((``ite, #[_, c, i, x, y]), ``ite, #[_, c', i', x', y']) := (a.getAppFnArgs, b.getAppFnArgs) then
    return use ``ite_eq #[t, c, c', i, i', x, x', y, y', ← same (.sort 0) c c', ← same t x x', ← same t y y']
  if a.nat?.isSome && a.nat? == b.nat? then return use ``Eq.refl #[t, a] 1
  if a.getAppNumArgs == b.getAppNumArgs && (a.getAppFn == b.getAppFn || a.getAppFn.isLambda && b.getAppFn.isLambda) then return (← applied a b).2
  if let (``Finset.sum, #[_, _, i, s, f]) := b.getAppFnArgs then
    if let some (k + 1) ← (number s.appArg!).run then
      let (y, h) := unroll t i (a.stripArgsN 2) f s.appArg! k
      return use ``join #[t, a, a, b, y, use ``Eq.refl #[t, a] 1, h, ← same t a y]
  let kept := (← get).kept
  throwError "lowered: {[a, b].map fun e => (e.nat?, kept.getD e.getAppFn e.getAppFnArgs.1)}"

end

elab "lowered" names:(colGt ident)* : tactic => Elab.Tactic.liftMetaFinishingTactic fun goal => do
  let xs := (← getLCtx).foldl (fun xs d => if d.isAuxDecl then xs else xs.push d.toExpr) #[]
  let some (_, a, b) := (← instantiateMVars (← goal.getType)).consumeMData.eq? | failure
  let (f, g) := (a.getAppFn, ← instantiateMVars (← mkLambdaFVars xs b))
  let a ← getConstInfo f.constName!
  let templates ← names.mapM fun n => do
    let c ← getConstInfo (`Numerics ++ n.getId)
    let v := tag c.value!
    return (c.name, v, use ``Eq.trans #[c.type, mkConst c.name, c.value!, v, use ``Eq.refl #[c.type, c.value!] 1, mirror c.type c.value! v] 1)
  let (t, b) := (a.type, tag g)
  let (h, s) ← (same t a.value! b).run { templates := .ofList templates.toList }
  let h := use ``join #[t, f, a.value!, g, b, use ``Eq.refl #[t, f] 1, mirror t g b, h]
  let name ← mkAuxLemma [] (use ``Eq #[t, f, g] 1) (s.order.foldr (fun (p, k) h => .letE `h p k h true) h)
  goal.assign (← xs.foldlM (mkCongrFun · ·) (mkConst name))

end Lang
end

section -- Lang.Thaw
/-! Elaborating all our modules in one file would take too long. So tools/Freeze.lean writes out the declarations that they compile to,
and `thaw` reads them back and submits them with the ordinary `addDecl`. The kernel checks every one, so nothing here is trusted.

A string is a list of numbers, which spell a term in prefix order. The number `20 + k` repeats what was read `k` steps ago.
A name `n` is stored as the term `.const n []`, and a level `u` as `.sort u`. -/
namespace Thaw
open Lean

structure State where
  text : ByteArray
  pos : Nat
  seen : Array Expr

abbrev M := StateM State

partial def nat (n : Nat := 0) : M Nat := do
  let d := (← modifyGet fun s => (s.text.get! s.pos, { s with pos := s.pos + 1 })).toNat - 35
  if d < 64 then return 64 * n + d else nat (28 * n + (d - 63))

def list {α : Type} (x : M α) : M (List α) := do (List.range (← nat)).mapM fun _ => x

def info : M BinderInfo := return [.default, .implicit, .strictImplicit, .instImplicit][← nat]!

def keep (e : Expr) : M Expr := modifyGet fun s => (e, { s with seen := s.seen.push e })

mutual

partial def name : M Name := Expr.constName! <$> term
partial def level : M Level := Expr.sortLevel! <$> term

partial def applied (f : Expr) (k : Nat) : M Expr := do
  let e := f.app (← term)
  if k == 0 then return e else applied (← keep e) (k - 1)

partial def other : Nat → M Expr
  | 0 => return .bvar (← nat)
  | 1 => return .lam (← name) (← term) (← term) (← info)
  | 2 => return .forallE (← name) (← term) (← term) (← info)
  | 3 => return .letE (← name) (← term) (← term) (← term) ((← nat) == 1)
  | 4 => return mkRawNatLit (← nat)
  | 5 => return mkStrLit (.ofList ((← list nat).map .ofNat))
  | 6 => return .proj (← name) (← nat) (← term)
  | 7 => return .const (← name) (← list level)
  | 8 => return .const ((← name).str (.ofList ((← list nat).map .ofNat))) []
  | 9 => return .const ((← name).num (← nat)) []
  | 10 => return .sort (.succ (← level))
  | 11 => return .sort (.max (← level) (← level))
  | 12 => return .sort (.imax (← level) (← level))
  | _ => return .sort (.param (← name))

partial def term : M Expr := do
  let k ← nat
  keep (← if 20 ≤ k then modifyGet fun s => (s.seen[s.seen.size + 19 - k]!, s) else if 14 ≤ k then term >>= (applied · (k - 14)) else other k)

end

def declaration : M Declaration := do
  let c : ConstantVal := ⟨← name, ← list name, ← term⟩
  match ← nat with
  | 0 => return .thmDecl { c with value := ← term }
  | 1 => return .opaqueDecl { c with value := ← term, isUnsafe := false }
  | 2 => return .inductDecl c.levelParams (← nat) [⟨c.name, c.type, ← list (.mk <$> name <*> term)⟩] false
  | k + 3 => return .defnDecl { c with value := ← term, hints := if k == 0 then .abbrev else if k == 1 then .opaque else .regular (k - 2).toUInt32, safety := .safe }

/-- A theorem may exist already, perhaps under another name. -/
def submit (known : Kernel.Environment) (d : Declaration) : MetaM Name := do
  if let .thmDecl t := d then
    if t.name == `Numerics.en_cert_form then return t.name
    if (known.find? t.name).isSome || t.name.getString!.startsWith "_proof" then return ← Meta.mkAuxLemma t.levelParams t.type t.value
  addDecl d
  return d.getTopLevelNames.head!

elab "thaw" texts:str* : command => Elab.Command.liftTermElabM <| withDeclNameForAuxNaming `Thaw do
  let known := (← getEnv).toKernelEnv
  let mut seen : Array Expr := #[.const .anonymous [], .sort .zero]
  for text in texts do
    let (d, s) := declaration ⟨text.getString.toUTF8, 0, seen⟩
    seen := s.seen.push (.const (← withCurrHeartbeats (submit known d)) [])

end Thaw
end

section -- Probe.Dyadic
/-! Closure properties of `Red`, `Ht` and `Form`. -/
namespace Probe
open Finset

variable {ι : Type} {p h h' n : ℕ} {x y : ℝ} {a b : ZMod p}

theorem Red.int (n : ℤ) : Red p n n := ⟨0, n, by simp, by simp⟩
theorem Red.nat (n : ℕ) : Red p n n := by simpa using Red.int (p := p) n
theorem Red.zero : Red p 0 0 := by simpa using Red.int (p := p) 0
theorem Red.one : Red p 1 1 := by simpa using Red.int (p := p) 1
theorem Red.ofNat (n : ℕ) [n.AtLeastTwo] : Red p ofNat(n) ofNat(n) := Red.nat n
theorem Red.congr (H : Red p x a) (e : x = y) (e' : a = b) : Red p y b := e ▸ e' ▸ H

theorem Red.add : Red p x a → Red p y b → Red p (x + y) (a + b) :=
  fun ⟨k, n, h1, h2⟩ ⟨l, m, h3, h4⟩ => ⟨k + l, n * 2 ^ l + m * 2 ^ k, by push_cast [← h1, ← h3]; /-> ⊢ (x + y) * 2 ^ (k + l) = x * 2 ^ k * 2 ^ l + y * 2 ^ l * 2 ^ k -/ ring,
    by push_cast [← h2, ← h4]; /-> ⊢ (a + b) * 2 ^ (k + l) = a * 2 ^ k * 2 ^ l + b * 2 ^ l * 2 ^ k -/ ring⟩

theorem Red.mul : Red p x a → Red p y b → Red p (x * y) (a * b) :=
  fun ⟨k, n, h1, h2⟩ ⟨l, m, h3, h4⟩ => ⟨k + l, n * m, by push_cast [← h1, ← h3]; ring, by push_cast [← h2, ← h4]; /-> ⊢ a * b * 2 ^ (k + l) = a * 2 ^ k * (b * 2 ^ l) -/ ring⟩

theorem Red.neg (H : Red p x a) : Red p (-x) (-a) := by simpa using H.mul (.int (-1))
theorem Red.sub (H : Red p x a) (K : Red p y b) : Red p (x - y) (a - b) := by simpa only [sub_eq_add_neg] using H.add K.neg

theorem Red.pow (H : Red p x a) : ∀ n : ℕ, Red p (x ^ n) (a ^ n)
  | 0 => by simpa using Red.one
  | n + 1 => by simpa only [pow_succ] using (H.pow n).mul H

theorem Red.sum {s : Finset ι} {f : ι → ℝ} {g : ι → ZMod p} (H : ∀ i ∈ s, Red p (f i) (g i)) :
    Red p (∑ i ∈ s, f i) (∑ i ∈ s, g i) := by
  induction s using Finset.cons_induction with
  --> H : ∀ i ∈ ∅, Red p (f i) (g i)  ⊢ Red p (∑ i ∈ ∅, f i) (∑ i ∈ ∅, g i)
  | empty => exact .zero
  --> i : ι;  hi : i ∉ s;  ih : (∀ i ∈ s, Red p (f i) (g i)) → Red p (∑ i ∈ s, f i) (∑ i ∈ s, g i)
  --> H : ∀ i_1 ∈ cons i s hi, Red p (f i_1) (g i_1)
  --> ⊢ Red p (∑ i ∈ cons i s hi, f i) (∑ i ∈ cons i s hi, g i)
  | cons i s hi ih => rw [sum_cons, sum_cons]; /-> ⊢ Red p (f i + ∑ x ∈ s, f x) (g i + ∑ x ∈ s, g x) -/ exact (H i (by simp)).add (ih fun k hk => H k (by simp [hk]))

/-- Any inverse of `2 ^ n` will do. -/
theorem Red.inv (H : a * 2 ^ n = 1) : Red p (2 ^ n)⁻¹ a := ⟨n, 1, by simp, by simpa⟩

theorem two_unit (hp : Odd p) : IsUnit (2 : ZMod p) := (ZMod.isUnit_iff_coprime 2 p).2 hp.coprime_two_left

theorem Red.unique (hp : Odd p) (H : Red p x a) (K : Red p x b) : a = b := by
  obtain ⟨k, n, h1, h2⟩ := H.sub K
  --> k : ℕ;  n : ℤ;  h1 : (x - x) * 2 ^ k = ↑n;  h2 : (a - b) * 2 ^ k = ↑n
  obtain rfl : n = 0 := by simpa using h1.symm
  simpa [((two_unit hp).pow k).mul_left_eq_zero, sub_eq_zero] using h2

theorem Ht.mul : Ht h x → Ht h' y → Ht (h + h') (x * y) := fun ⟨⟨n, h1⟩, h2⟩ ⟨⟨m, h3⟩, h4⟩ =>
  ⟨⟨n * m, by push_cast [← h1, ← h3]; ring⟩, by rw [abs_mul, pow_add]; /-> ⊢ |x| * |y| ≤ 2 ^ h * 2 ^ h' -/ gcongr⟩

theorem Ht.int {n : ℤ} (H : |n| ≤ 2 ^ h) : Ht h n := ⟨⟨n * 4 ^ h, by simp⟩, by exact_mod_cast H⟩
theorem Ht.nat (H : n ≤ 2 ^ h) : Ht h n := Ht.int (n := n) (by rw [Nat.abs_cast]; /-> ⊢ ↑n ≤ 2 ^ h -/ exact_mod_cast H)
theorem Ht.zero : Ht h 0 := by simpa using Ht.nat (Nat.zero_le (2 ^ h))
theorem Ht.one : Ht h 1 := by simpa using Ht.nat (Nat.one_le_two_pow (n := h))
theorem Ht.neg (H : Ht h x) : Ht h (-x) := by simpa using H.mul (.int (n := -1) (h := 0) le_rfl)

theorem Ht.mono (H : Ht h x) (le : h ≤ h') : Ht h' x := by
  simpa [Nat.add_sub_cancel' le] using H.mul (.one (h := h' - h))

/-- A fixed-point number. -/
theorem Ht.fixed {m : ℤ} (H : |m| ≤ 2 ^ (h + n)) (K : n ≤ 2 * h) : Ht h (m / 2 ^ n) := by
  refine ⟨⟨m * 2 ^ (2 * h - n), by norm_num [pow_sub₀ (2 : ℝ) two_ne_zero K, pow_mul]; ring⟩, ?_⟩
  --> ⊢ |↑m / 2 ^ n| ≤ 2 ^ h
  rw [abs_div, abs_pow, abs_two, div_le_iff₀ (by positivity), ← pow_add]
  --> ⊢ |↑m| ≤ 2 ^ (h + n)
  exact_mod_cast H

theorem Ht.sign (H : x * x = 1) : Ht 0 x := by
  obtain rfl | rfl := mul_self_eq_one_iff.1 H
  --> H : 1 * 1 = 1  ⊢ Ht 0 1
  exacts [.one, .neg .one]

theorem Ht.sum {s : Finset ι} {f : ι → ℝ} (hs : #s ≤ 2 ^ h') (H : ∀ i ∈ s, Ht h (f i)) : Ht (h' + h) (∑ i ∈ s, f i) := by
  choose! n e using fun i hi => (H i hi).1
  --> n : ι → ℤ;  e : ∀ i ∈ s, f i * 4 ^ h = ↑(n i)
  refine ⟨⟨4 ^ h' * ∑ i ∈ s, n i, by rw [pow_add, mul_left_comm]; simp +contextual [sum_mul, e]⟩, ?_⟩
  --> ⊢ |∑ i ∈ s, f i| ≤ 2 ^ (h' + h)
  grw [abs_sum_le_sum_abs, sum_le_card_nsmul _ _ _ fun i hi => (H i hi).2, nsmul_eq_mul, hs]
  --> ⊢ ↑(2 ^ h') * 2 ^ h ≤ 2 ^ (h' + h)
  simp [pow_add]

theorem Ht.add (H : Ht h x) (K : Ht h' y) : Ht (1 + max h h') (x + y) := by
  simpa using Ht.sum (s := univ) (f := ![x, y]) (h' := 1) (h := max h h') le_rfl
    (by simpa using ⟨H.mono le_sup_left, K.mono le_sup_right⟩)

theorem Form.mono {Q} (H : Form n h Q) (le : h ≤ h') : Form n h' Q := H.imp fun _ H => ⟨fun i k => (H.1 i k).mono le, H.2⟩

theorem Form.sum {s : Finset ι} {Q : ι → (ℕ → ℝ) → ℝ} (hs : #s ≤ 2 ^ h') (H : ∀ j ∈ s, Form n h (Q j)) :
    Form n (h' + h) fun g => ∑ j ∈ s, Q j g := by
  choose! S h1 h2 using H
  --> S : ι → ℕ → ℕ → ℝ;  h1 : ∀ j ∈ s, ∀ (i k : ℕ), Ht h (S j i k)
  --> h2 : ∀ j ∈ s, ∀ (g : ℕ → ℝ), Q j g = ∑ i ∈ range n, ∑ k ∈ range n, S j i k * (g i * g k)
  exact ⟨fun i k => ∑ j ∈ s, S j i k, fun i k => .sum hs fun j hj => h1 j hj i k, by simp +contextual only [h2, sum_mul, sum_comm (t := s), implies_true]⟩

end Probe
end

section -- Probe.Cheb
/-! Chebyshev polynomials. -/
namespace Probe
open Finset Polynomial

variable {R : Type} [CommRing R] {n : ℕ}

noncomputable def cheb (x : R) (n : ℕ) : R := (Chebyshev.C R n).eval x

theorem cheb_even (x : R) (n : ℕ) : cheb x (2 * n) = cheb x n * cheb x n - 2 := by
  simp only [cheb, ← eval_mul, Chebyshev.C_mul_C]; /-> ⊢ eval x (Chebyshev.C R ↑(2 * n)) = eval x (Chebyshev.C R (↑n + ↑n) + Chebyshev.C R (↑n - ↑n)) - 2 -/ simp [two_mul]

theorem cheb_odd (x : R) (n : ℕ) : cheb x (2 * n + 1) = cheb x n * cheb x (n + 1) - x := by
  simp only [cheb, ← eval_mul, Chebyshev.C_mul_C]; /-> ⊢ eval x (Chebyshev.C R ↑(2 * n + 1)) = eval x (Chebyshev.C R (↑n + ↑(n + 1)) + Chebyshev.C R (↑n - ↑(n + 1))) - x -/ simp [two_mul, add_assoc]

open LaurentPolynomial in
theorem cheb_coeff (R : Type) [CommRing R] (m : ℤ) :
    ∃ Λ : R[X] →ₗ[R] R, ∀ k, Λ (Chebyshev.C R k) = (if k = m then 1 else 0) + if -k = m then 1 else 0 := by
  have e (k : ℤ) : (Chebyshev.C R[T;T⁻¹] k).eval (T 1 + T (-1)) = T k + T (-k) := by
    induction k using Chebyshev.induct' with
    --> ⊢ eval (T 1 + T (-1)) (Chebyshev.C R[T;T⁻¹] 0) = T 0 + T (-0)
    | zero => simp; /-> ⊢ 2 = 1 + 1 -/ norm_num
    --> ⊢ eval (T 1 + T (-1)) (Chebyshev.C R[T;T⁻¹] 1) = T 1 + T (-1)
    | one => simp
    | add_two n h1 h2 =>
      --> n : ℕ;  h1 : eval (T 1 + T (-1)) (Chebyshev.C R[T;T⁻¹] (↑n + 1)) = T (↑n + 1) + T (-(↑n + 1))
      --> h2 : eval (T 1 + T (-1)) (Chebyshev.C R[T;T⁻¹] ↑n) = T ↑n + T (-↑n)
      --> ⊢ eval (T 1 + T (-1)) (Chebyshev.C R[T;T⁻¹] (↑n + 2)) = T (↑n + 2) + T (-(↑n + 2))
      rw [Chebyshev.C_add_two, eval_sub, eval_mul, eval_X, h1, h2]
      --> ⊢ (T 1 + T (-1)) * (T (↑n + 1) + T (-(↑n + 1))) - (T ↑n + T (-↑n)) = T (↑n + 2) + T (-(↑n + 2))
      simp only [add_mul, mul_add, ← T_add]; /-> ⊢ T (1 + (↑n + 1)) + T (-1 + (↑n + 1)) + (T (1 + -(↑n + 1)) + T (-1 + -(↑n + 1))) - (T ↑n + T (-↑n)) = T (↑n + 2) + T (-(↑n + 2)) -/ ring_nf
    --> n : ℤ;  h : eval (T 1 + T (-1)) (Chebyshev.C R[T;T⁻¹] n) = T n + T (-n)
    --> ⊢ eval (T 1 + T (-1)) (Chebyshev.C R[T;T⁻¹] (-n)) = T (-n) + T (- -n)
    | neg n h => rw [Chebyshev.C_neg, h, neg_neg, add_comm]
  exact ⟨⟨⟨fun f => (aeval (T 1 + T (-1) : R[T;T⁻¹]) f).coeff m, by simp⟩, by simp⟩, by simp [e]⟩

theorem cheb_degree [Nontrivial R] (k : ℕ) : (Chebyshev.C R k).natDegree ≤ k := by
  induction k using Nat.twoStepInduction with
  | more k h1 h2 =>
    --> h1 : (Chebyshev.C R ↑k).natDegree ≤ k;  h2 : (Chebyshev.C R ↑(k + 1)).natDegree ≤ k + 1
    --> ⊢ (Chebyshev.C R ↑(k + 2)).natDegree ≤ k + 2
    push_cast [Chebyshev.C_add_two] at *
    --> h2 : (Chebyshev.C R (↑k + 1)).natDegree ≤ k + 1
    --> ⊢ (X * Chebyshev.C R (↑k + 1) - Chebyshev.C R ↑k).natDegree ≤ k + 2
    grw [natDegree_sub_le, natDegree_mul_le, h1, h2, natDegree_X]; /-> ⊢ max (1 + (k + 1)) k ≤ k + 2 -/ omega
  | _ => simp

theorem few_primes {D : ℤ} (hD : D ≠ 0) {s : Finset ℕ} {lo : ℕ} (H : ∀ p ∈ s, p.Prime ∧ lo ≤ p ∧ (p : ℤ) ∣ D) :
    (lo : ℝ) ^ #s ≤ |(D : ℝ)| := by
  have := (pow_card_le_prod s _ lo fun p hp => (H p hp).2.1).trans (Nat.le_of_dvd (Int.natAbs_pos.2 hD)
    (prod_primes_dvd _ (fun p hp => (H p hp).1.prime) fun p hp => Int.natCast_dvd.1 (H p hp).2.2))
  --> this : lo ^ #s ≤ D.natAbs
  rify at this
  --> this : ↑lo ^ #s ≤ |↑D|
  simpa using this

end Probe
end

section -- Sig.Pos
/-! The positive cone, and the iterated Lyapunov inequality. -/
namespace Sig
open Finset Matrix Real Kronecker X2 X2.Pf
fast_order
set_option maxHeartbeats 200000

noncomputable section

variable {B X Y X' Y' : Type} [Fintype B] [Fintype X] [Fintype Y] [Fintype X'] [Fintype Y']

theorem dot_tens (v v' : X → ℝ) (w w' : Y → ℝ) : tens v w ⬝ᵥ tens v' w' = v ⬝ᵥ v' * w ⬝ᵥ w' := by
  simp only [dotProduct, sum_mul_sum, Fintype.sum_prod_type, tens, mul_mul_mul_comm (v _) (w _)]

theorem nrm_tens (v : X → ℝ) (w : Y → ℝ) : nrm (tens v w) = nrm v * nrm w := by
  rw [← sq_eq_sq₀ (by positivity) (by positivity), mul_pow, nrm_sq, nrm_sq, nrm_sq, dot_tens]

theorem tens_mul (v v' : X → ℝ) (w w' : Y → ℝ) : tens v w * tens v' w' = tens (v * v') (w * w') :=
  funext fun _ => mul_mul_mul_comm ..

theorem kron_tens (P : Matrix X' X ℝ) (Q : Matrix Y' Y ℝ) (v w) : P ⊗ₖ Q *ᵥ tens v w = tens (P *ᵥ v) (Q *ᵥ w) :=
  funext fun p => dot_tens (P p.1) v (Q p.2) w

theorem tens_smul (t : ℝ) (v : X → ℝ) (w : Y → ℝ) : tens v (t • w) = t • tens v w := funext fun _ => mul_left_comm ..

theorem smul_tens (t : ℝ) (v : X → ℝ) (w : Y → ℝ) : tens (t • v) w = t • tens v w := funext fun _ => mul_assoc ..

def Pos (R : X × X → ℝ) : Prop := ∀ f : (X × X → ℝ) →ₗ[ℝ] ℝ, (∀ v, 0 ≤ f (tens v v)) → 0 ≤ f R

theorem pos_le {f g : (X × X → ℝ) → ℝ} (h : ∀ v, f (tens v v) ≤ g (tens v v))
    (lin : IsLinearMap ℝ fun R => g R - f R := by
      constructor <;> intros <;>
        simp only [mulVec_add, mulVec_smul, dotProduct_add, dotProduct_smul, ip_add, ip_smul, smul_eq_mul] <;> ring) :
    ∀ R, Pos R → f R ≤ g R := fun _ hR => sub_nonneg.1 (hR (lin.mk' _) fun v => sub_nonneg.2 (h v))

theorem Pos.nonneg {R G : X × X → ℝ} (hR : Pos R) (h : ∀ v, 0 ≤ G ⬝ᵥ tens v v) : 0 ≤ G ⬝ᵥ R :=  (pos_le h : ∀ R, Pos R → 0 ≤ G ⬝ᵥ R) R hR

theorem Pos.form {R : X × X → ℝ} (hR : Pos R) (v) : 0 ≤ tens v v ⬝ᵥ R :=
  hR.nonneg fun w => by rw [dot_tens]; /-> ⊢ 0 ≤ v ⬝ᵥ w * v ⬝ᵥ w -/ exact mul_self_nonneg _

theorem Pos.pair {R S : X × X → ℝ} (hR : Pos R) (hS : Pos S) (s) : 0 ≤ ip (tens s s) R S :=
  hS.nonneg fun v => by rw [← ip, ip_comm, ip, tens_mul]; /-> ⊢ 0 ≤ tens (s * v) (s * v) ⬝ᵥ R -/ exact hR.form _

theorem Pos.add {R S : X × X → ℝ} (hR : Pos R) (hS : Pos S) : Pos (R + S) := fun f hf =>
  (add_nonneg (hR f hf) (hS f hf)).trans (map_add ..).ge

theorem Pos.smul {R : X × X → ℝ} (hR : Pos R) {t : ℝ} (ht : 0 ≤ t) : Pos (t • R) := fun f hf =>
  (mul_nonneg ht (hR f hf)).trans (f.map_smul ..).ge

theorem Pos.mul {R : X × X → ℝ} (hR : Pos R) (s) : Pos (tens s s * R) := fun f hf =>
  hR (f ∘ₗ .mulLeft ℝ (tens s s)) fun _ => (hf _).trans (congrArg f (tens_mul ..)).ge

def mat (A : Mps B X) (a : B) : Matrix X X ℝ := .of fun i k => A.F i a k * A.s k

variable {A : Mps B X} {C : Mps B Y}

theorem mix_tens (v w) : mix 1 A C *ᵥ tens v w = ∑ a, tens (mat A a *ᵥ v) (mat C a *ᵥ w) := by
  simp only [← kron_tens, ← sum_mulVec]
  --> ⊢ mix 1 A C *ᵥ tens v w = (∑ i, kroneckerMap (fun x1 x2 => x1 * x2) (mat A i) (mat C i)) *ᵥ tens v w
  congr 1; ext
  --> i✝ j✝ : X × Y
  --> ⊢ mix 1 A C i✝ j✝ = (∑ i, kroneckerMap (fun x1 x2 => x1 * x2) (mat A i) (mat C i)) i✝ j✝
  simp [mix, mat, Matrix.sum_apply, sum_mul, mul_mul_mul_comm _ (A.s _)]

variable [DecidableEq X] [DecidableEq Y]

theorem Pos.pow {R} (h : Pos R) (n : ℕ) : Pos (mix 1 A A ^ n *ᵥ R) := by
  induction n with
  --> ⊢ Pos (mix 1 A A ^ 0 *ᵥ R)
  | zero => simpa
  | succ n ih =>
    --> ih : Pos (mix 1 A A ^ n *ᵥ R)  ⊢ Pos (mix 1 A A ^ (n + 1) *ᵥ R)
    rw [pow_succ', ← mulVec_mulVec]
    --> ⊢ Pos (mix 1 A A *ᵥ mix 1 A A ^ n *ᵥ R)
    exact fun f hf => ih (f ∘ₗ (mix 1 A A).mulVecLin) fun v => by simpa [mix_tens] using sum_nonneg fun _ _ => hf _

theorem tens_single (o : X) : tens (Pi.single o 1) (Pi.single o 1) = Pi.single (o, o) 1 := by
  ext ⟨i, k⟩; simp only [tens, Pi.single_apply]; /-> i k : X  ⊢ ((if i = o then 1 else 0) * if k = o then 1 else 0) = if (i, k) = (o, o) then 1 else 0 -/ grind

theorem Eig.psd {p : Claims} {L1 L2 J o R Λ} (h : Eig p (mix 1 A A) J (o, o) R Λ) (ok : p.Ok L1 L2) : Pos R := by
  intro f hf
  --> f : (X × X → ℝ) →ₗ[ℝ] ℝ;  hf : ∀ (v : X → ℝ), 0 ≤ f (tens v v)  ⊢ 0 ≤ f R
  obtain ⟨G, rfl⟩ := (dotProductEquiv ℝ _).surjective f
  --> G : X × X → ℝ;  hf : ∀ (v : X → ℝ), 0 ≤ ((dotProductEquiv ℝ (X × X)) G) (tens v v)
  --> ⊢ 0 ≤ ((dotProductEquiv ℝ (X × X)) G) R
  have Λ0 := h.val_pos
  --> Λ0 : 0 < Λ
  have lim := (tendsto_pow_atTop_nhds_zero_of_lt_one (div_nonneg h.κ_nonneg Λ0.le)
    ((div_lt_one Λ0).2 ((signs ok).2.2.2.2.trans_le h.lo))).mul_const (nrm G / p.ν)
  --> lim : Filter.Tendsto (fun x => (p.κ / Λ) ^ x * (nrm G / p.ν)) Filter.atTop (nhds (0 * (nrm G / p.ν)))
  have : -(G ⬝ᵥ R / ip J R R) ≤ _ := ge_of_tendsto' lim fun n => by
    --> n : ℕ  ⊢ -(G ⬝ᵥ R / ip J R R) ≤ (p.κ / Λ) ^ n * (nrm G / p.ν)
    have a := (abs_le.1 (h.mixing G (Pi.single (o, o) 1) n)).2
    --> a : G ⬝ᵥ mix 1 A A ^ n *ᵥ Pi.single (o, o) 1 - Λ ^ n * (G ⬝ᵥ R * ip J R (Pi.single (o, o) 1) / ip J R R) ≤ p.κ ^ n * (nrm G * nrm (Pi.single (o, o) 1)) / p.ν
    have b := (Pos.pow (A := A) (fun _ h => h (Pi.single o 1)) n).nonneg hf
    --> b : 0 ≤ G ⬝ᵥ mix 1 A A ^ n *ᵥ tens (Pi.single o 1) (Pi.single o 1)
    rw [nrm_single, show ip J R (Pi.single (o, o) 1) = 1 by simp [ip, h.sign, h.vac]] at a
    --> a : G ⬝ᵥ mix 1 A A ^ n *ᵥ Pi.single (o, o) 1 - Λ ^ n * (G ⬝ᵥ R * 1 / ip J R R) ≤ p.κ ^ n * (nrm G * 1) / p.ν
    rw [tens_single] at b
    --> b : 0 ≤ G ⬝ᵥ mix 1 A A ^ n *ᵥ Pi.single (o, o) 1
    rw [div_pow, div_mul_eq_mul_div, le_div_iff₀ (by positivity)]
    --> ⊢ -(G ⬝ᵥ R / ip J R R) * Λ ^ n ≤ p.κ ^ n * (nrm G / p.ν)
    linear_combination a + b
  --> this : -(G ⬝ᵥ R / ip J R R) ≤ 0 * (nrm G / p.ν)
  simpa [le_div_iff₀ h.pos] using this

theorem nsq_mulVec (P : Matrix X' Y' ℝ) (v) : nsq (P *ᵥ v) ≤ fsq P * nsq v := by
  rw [fsq, sum_mul]; /-> ⊢ nsq (P *ᵥ v) ≤ ∑ i, (∑ k, P i k ^ 2) * nsq v -/ exact sum_le_sum fun i _ => sum_mul_sq_le_sq_mul_sq ..

theorem nrm_left (P : Matrix X' Y' ℝ) (R : Y' × X → ℝ) : nrm (P ⊗ₖ (1 : Matrix X X ℝ) *ᵥ R) ≤ √(fsq P) * nrm R := by
  refine le_of_sq ?_
  --> ⊢ nrm (kroneckerMap (fun x1 x2 => x1 * x2) P 1 *ᵥ R) ^ 2 ≤ (√(fsq P) * nrm R) ^ 2
  rw [mul_pow, sq_sqrt (by unfold fsq; positivity), ← nsq_eq, ← nsq_eq]
  --> ⊢ nsq (kroneckerMap (fun x1 x2 => x1 * x2) P 1 *ᵥ R) ≤ fsq P * nsq R
  simpa only [mul_one] using nsq_kron (nsq_mulVec P) nsq_one (by unfold fsq; positivity) R

theorem nrm_right (P : Matrix X' Y' ℝ) (R : X × Y' → ℝ) : nrm ((1 : Matrix X X ℝ) ⊗ₖ P *ᵥ R) ≤ √(fsq P) * nrm R := by
  refine le_of_sq ?_
  --> ⊢ nrm (kroneckerMap (fun x1 x2 => x1 * x2) 1 P *ᵥ R) ^ 2 ≤ (√(fsq P) * nrm R) ^ 2
  rw [mul_pow, sq_sqrt (by unfold fsq; positivity), ← nsq_eq, ← nsq_eq]
  --> ⊢ nsq (kroneckerMap (fun x1 x2 => x1 * x2) 1 P *ᵥ R) ≤ fsq P * nsq R
  simpa only [one_mul] using nsq_kron nsq_one (nsq_mulVec P) zero_le_one R

variable (A C) (K : X × X → ℝ) (W : Matrix X Y ℝ) (D : Y × Y → ℝ) (lam γ : ℝ)

def quad (v : X → ℝ) : ℝ := K ⬝ᵥ tens v v

/-- `W` nearly intertwines `C` and `lam • A`, in the metric `K`. -/
structure Kink : Prop where
  symm : ∀ v w, K ⬝ᵥ tens v w = K ⬝ᵥ tens w v
  pos : ∀ v, 0 ≤ quad K v
  lyap : ∀ v w, ∑ a, quad K (W *ᵥ mat C a *ᵥ v - lam • mat A a *ᵥ w) ≤ γ * quad K (W *ᵥ v - w) + quad D v

def Kb : X × Y → ℝ := K ᵥ* 1 ⊗ₖ W

def Ka : Y × Y → ℝ := Kb K W ᵥ* W ⊗ₖ 1

theorem Kb_tens (w v) : Kb K W ⬝ᵥ tens w v = K ⬝ᵥ tens w (W *ᵥ v) := by
  rw [Kb, ← dotProduct_mulVec, kron_tens, one_mulVec]

theorem Ka_tens (v) : Ka K W ⬝ᵥ tens v v = quad K (W *ᵥ v) := by
  rw [Ka, ← dotProduct_mulVec, kron_tens, one_mulVec, Kb_tens, quad]

def dist2 (n : ℕ) (t : ℝ) (v : Y → ℝ) (w : X → ℝ) : ℝ :=
  Ka K W ⬝ᵥ mix 1 C C ^ n *ᵥ tens v v - 2 * t * (lam ^ n * Kb K W ⬝ᵥ mix 1 A C ^ n *ᵥ tens w v) +
    t ^ 2 * ((lam ^ 2) ^ n * K ⬝ᵥ mix 1 A A ^ n *ᵥ tens w w)

variable {A C K W D lam γ}

theorem dist2_succ (n t v w) :
    dist2 A C K W lam (n + 1) t v w = ∑ a, dist2 A C K W lam n t (mat C a *ᵥ v) (lam • mat A a *ᵥ w) := by
  simp only [dist2, pow_succ _ n, ← mulVec_mulVec, mix_tens, mulVec_sum, dotProduct_sum, tens_smul, smul_tens, mulVec_smul,
    dotProduct_smul, smul_eq_mul, sum_add_distrib, sum_sub_distrib, ← mul_sum]
  ring

variable (k : Kink A C K W D lam γ)
include k

theorem Kink.mono {γ' : ℝ} (h : γ ≤ γ') : Kink A C K W D lam γ' :=
  ⟨k.symm, k.pos, fun v w => by have := k.pos (W *ᵥ v - w); /-> this : 0 ≤ quad K (W *ᵥ v - w)  ⊢ ∑ a, quad K (W *ᵥ mat C a *ᵥ v - lam • mat A a *ᵥ w) ≤ γ' * quad K (W *ᵥ v - w) + quad D v -/ grw [k.lyap, h]⟩

theorem Kink.zero (t v w) : dist2 A C K W lam 0 t v w = quad K (W *ᵥ v - t • w) := by
  have e (u) : tens (u - t • w) (u - t • w) = tens u u - t • (tens u w + tens w u) + t ^ 2 • tens w w := by
    ext; simp [tens]; /-> x✝ : X × X  ⊢ (u x✝.1 - t * w x✝.1) * (u x✝.2 - t * w x✝.2) = u x✝.1 * u x✝.2 - (t * (u x✝.1 * w x✝.2) + t * (w x✝.1 * u x✝.2)) + t ^ 2 * (w x✝.1 * w x✝.2) -/ ring
  simp [dist2, Ka_tens, Kb_tens, quad, e, k.symm (W *ᵥ v) w]
  --> ⊢ 2 * t * K ⬝ᵥ tens w (W *ᵥ v) = t * K ⬝ᵥ tens w (W *ᵥ v) + t * K ⬝ᵥ tens w (W *ᵥ v)
  ring

theorem Kink.nonneg (n t v w) : 0 ≤ dist2 A C K W lam n t v w := by
  induction n generalizing v w with
  --> ⊢ 0 ≤ dist2 A C K W lam 0 t v w
  | zero => exact (k.pos _).trans (k.zero ..).ge
  --> ih : ∀ (v : Y → ℝ) (w : X → ℝ), 0 ≤ dist2 A C K W lam n t v w  ⊢ 0 ≤ dist2 A C K W lam (n + 1) t v w
  | succ n ih => rw [dist2_succ]; /-> ⊢ 0 ≤ ∑ a, dist2 A C K W lam n t (mat C a *ᵥ v) (lam • mat A a *ᵥ w) -/ exact sum_nonneg fun _ _ => ih ..

theorem Kink.step (n t v w) :
    dist2 A C K W lam (n + 1) t v w ≤ γ * dist2 A C K W lam n t v w + D ⬝ᵥ mix 1 C C ^ n *ᵥ tens v v := by
  induction n generalizing v w with
  --> ⊢ dist2 A C K W lam (0 + 1) t v w ≤ γ * dist2 A C K W lam 0 t v w + D ⬝ᵥ mix 1 C C ^ 0 *ᵥ tens v v
  | zero => simpa [dist2_succ, k.zero, mulVec_smul, smul_comm lam t, quad] using k.lyap v (t • w)
  | succ n ih =>
    --> ih : ∀ (v : Y → ℝ) (w : X → ℝ), dist2 A C K W lam (n + 1) t v w ≤ γ * dist2 A C K W lam n t v w + D ⬝ᵥ mix 1 C C ^ n *ᵥ tens v v
    --> ⊢ dist2 A C K W lam (n + 1 + 1) t v w ≤ γ * dist2 A C K W lam (n + 1) t v w + D ⬝ᵥ mix 1 C C ^ (n + 1) *ᵥ tens v v
    grw [dist2_succ, ih, sum_add_distrib, ← mul_sum, ← dist2_succ, pow_succ, ← mulVec_mulVec, mix_tens, mulVec_sum,
      dotProduct_sum]

end

end Sig
end

section -- X2.Seq
/-! A nonnegative quadratic whose minimum grows slowly. -/
namespace X2.Pf
open Real
fast_order

theorem quad_growth {b c : ℕ → ℝ} {ρ d φ h : ℝ} {n : ℕ} (ρ1 : 1 ≤ ρ) (d0 : 0 ≤ d) (zero : 1 - 2 * b 0 + c 0 ≤ 0)
    (pos : ∀ n t, 0 ≤ 1 - 2 * t * b n + t ^ 2 * c n)
    (step : ∀ n t, 1 - 2 * t * b (n + 1) + t ^ 2 * c (n + 1) ≤ ρ * (1 - 2 * t * b n + t ^ 2 * c n) + d)
    (hφ : 1.00004 * (ρ ^ n * d) ≤ φ) (hh : (n + 1) * φ ≤ h ^ 2) (h0 : 0 < h) (h1 : h ≤ 0.00001) :
    0.99 ≤ b n ∧ 0.99 ≤ c n ∧ Near (b (n + 1) / b n) (log 1) (2 * h) ∧ Near (c (n + 1) / c n) (log 1) (4 * h) ∧
      log (c (n + 1) / c n) - 2 * log (b (n + 1) / b n) ≤ φ := by
  have ρ0 := sub_nonneg.2 ρ1
  --> ρ0 : 0 ≤ ρ - 1
  have ind (n) : 1 - 2 * b n + c n ≤ n * (ρ ^ n * d) ∧ (ρ - 1) * (1 - 2 * b n + c n) + d ≤ ρ ^ n * d := by
    induction n with
    --> hφ : 1.00004 * (ρ ^ n * d) ≤ φ;  hh : (↑n + 1) * φ ≤ h ^ 2
    --> ⊢ 1 - 2 * b 0 + c 0 ≤ ↑0 * (ρ ^ 0 * d) ∧ (ρ - 1) * (1 - 2 * b 0 + c 0) + d ≤ ρ ^ 0 * d
    | zero => grw [zero]; /-> ⊢ 0 ≤ ↑0 * (ρ ^ 0 * d) ∧ (ρ - 1) * 0 + d ≤ ρ ^ 0 * d -/ simp
    | succ n ih =>
      --> ih : 1 - 2 * b n + c n ≤ ↑n * (ρ ^ n * d) ∧ (ρ - 1) * (1 - 2 * b n + c n) + d ≤ ρ ^ n * d
      --> ⊢ 1 - 2 * b (n + 1) + c (n + 1) ≤ ↑(n + 1) * (ρ ^ (n + 1) * d) ∧ (ρ - 1) * (1 - 2 * b (n + 1) + c (n + 1)) + d ≤ ρ ^ (n + 1) * d
      refine ⟨?_, by linear_combination (ρ - 1) * step n 1 + ρ * ih.2⟩
      --> ⊢ 1 - 2 * b (n + 1) + c (n + 1) ≤ ↑(n + 1) * (ρ ^ (n + 1) * d)
      grw [← pow_le_pow_right₀ ρ1 (Nat.le_add_right n 1), Nat.cast_succ]
      --> ⊢ 1 - 2 * b (n + 1) + c (n + 1) ≤ (↑n + 1) * (ρ ^ n * d)
      linarith [step n 1, ih.1, ih.2]
  obtain ⟨q1, q2⟩ := ind n
  --> q1 : 1 - 2 * b n + c n ≤ ↑n * (ρ ^ n * d);  q2 : (ρ - 1) * (1 - 2 * b n + c n) + d ≤ ρ ^ n * d
  have e0 : 0 ≤ ρ ^ n * d := by positivity
  generalize ρ ^ n * d = e at *
  --> e : ℝ;  hφ : 1.00004 * e ≤ φ;  q1 : 1 - 2 * b n + c n ≤ ↑n * e
  --> q2 : (ρ - 1) * (1 - 2 * b n + c n) + d ≤ e;  e0 : 0 ≤ e
  grw [← show e ≤ φ by linarith] at hh
  --> hh : (↑n + 1) * e ≤ h ^ 2
  have h2 : h ^ 2 ≤ 0.00001 * h := by nlinarith only [h0, h1]
  have ne : 0 ≤ n * e := by positivity
  have c1 : 0.99 ≤ c n := by linarith [pos n 1.005]
  have b1 : 0.99 ≤ b n := by linarith
  obtain ⟨k, hk⟩ : ∃ k, k = b n ^ 2 / c n := ⟨_, rfl⟩
  have e1 : 1 - 2 * (b n / c n) * b n + (b n / c n) ^ 2 * c n = 1 - k := by rw [hk]; /-> ⊢ 1 - 2 * (b n / c n) * b n + (b n / c n) ^ 2 * c n = 1 - b n ^ 2 / c n -/ field
  have k1 := e1 ▸ pos n _
  --> k1 : 0 ≤ 1 - k
  have k2 : 1 - k ≤ 1 - 2 * b n + c n := by rw [hk]; field_simp; /-> ⊢ c n - b n ^ 2 ≤ c n * (1 - b n * 2 + c n) -/ linarith [sq_nonneg (b n - c n)]
  have e2 (s) : 1 - 2 * (s * (b n / c n)) * b (n + 1) + (s * (b n / c n)) ^ 2 * c (n + 1) =
      k * (c (n + 1) / c n) * (s * s) + -2 * (k * (b (n + 1) / b n)) * s + 1 := by rw [hk]; /-> ⊢ … = b n ^ 2 / c n * (c (n + 1) / c n) * (s * s) + -2 * (b n ^ 2 / c n * (b (n + 1) / b n)) * s + 1 -/ field
  generalize b (n + 1) / b n = B, c (n + 1) / c n = C at *
  --> B C : ℝ;  e2 : ∀ (s : ℝ), … = k * C * (s * s) + -2 * (k * B) * s + 1
  --> ⊢ 0.99 ≤ b n ∧ 0.99 ≤ c n ∧ Near B (log 1) (2 * h) ∧ Near C (log 1) (4 * h) ∧ log C - 2 * log B ≤ φ
  have disc := discrim_le_zero fun s => e2 s ▸ pos (n + 1) _
  --> disc : discrim (k * C) (-2 * (k * B)) 1 ≤ 0
  have st := step n (1 * (b n / c n))
  --> st : 1 - 2 * (1 * (b n / c n)) * b (n + 1) + (1 * (b n / c n)) ^ 2 * c (n + 1) ≤ ρ * (1 - 2 * (1 * (b n / c n)) * b n + (1 * (b n / c n)) ^ 2 * c n) + d
  rw [e2, one_mul (_ / _), e1] at st
  --> st : k * C * (1 * 1) + -2 * (k * B) * 1 + 1 ≤ ρ * (1 - k) + d
  rw [discrim] at disc
  --> disc : (-2 * (k * B)) ^ 2 - 4 * (k * C) * 1 ≤ 0
  grw [← k2] at q1 q2
  --> q2 : (ρ - 1) * (1 - k) + d ≤ e;  q1 : 1 - k ≤ ↑n * e
  clear ind pos step e1 e2 hk k2 zero
  have k3 : 0.999999 ≤ k := by linarith
  obtain ⟨B1, B2⟩ := abs_le_of_sq_le_sq' (show (k * B - 1) ^ 2 ≤ h ^ 2 by linarith) h0.le
  --> B1 : -h ≤ k * B - 1;  B2 : k * B - 1 ≤ h
  have cancel {x y : ℝ} (hy : 0 ≤ y) (h : k * x ≤ 0.999999 * y) : x ≤ y := by
    grw [k3] at h; /-> h : k * x ≤ k * y -/ exact le_of_mul_le_mul_left h (by linarith)
  have near {x y : ℝ} (hy : 0 ≤ y) (h : k * -(x - 1) ≤ 0.999999 * y) (h' : k * (x - 1) ≤ 0.999999 * y) : |x - 1| ≤ y :=
    abs_le'.2 ⟨cancel hy h', cancel hy h⟩
  have B3 : |B - 1| ≤ 1.5 * h := near (by positivity) (by linarith) (by linarith)
  have C3 : |C - 1| ≤ 3 * h := near (by positivity) (by linarith [sq_nonneg (k * B - 1)]) (by linarith)
  have nB : Near B (log 1) (2 * h) := near_of_abs one_pos (by linarith) (by linarith)
  have nC : Near C (log 1) (4 * h) := near_of_abs one_pos (by linarith) (by linarith)
  have f : 1 - 2 * B + C ≤ 0.99997 * φ := cancel (by linarith) (by linarith)
  have B0 := pow_pos nB.1 2
  --> B0 : 0 < B ^ 2
  have l := log_le_sub_one_of_pos (div_pos nC.1 B0)
  --> l : log (C / B ^ 2) ≤ C / B ^ 2 - 1
  rw [log_div nC.1.ne' B0.ne', log_pow, div_sub_one B0.ne'] at l
  --> l : log C - ↑2 * log B ≤ (C - B ^ 2) / B ^ 2
  refine ⟨b1, c1, nB, nC, l.trans ((div_le_iff₀ B0).2 ?_)⟩
  --> ⊢ C - B ^ 2 ≤ φ * B ^ 2
  have φ0 : 0 ≤ φ := by linarith
  have := sq_nonneg (B - 1)
  --> this : 0 ≤ (B - 1) ^ 2
  grw [← show φ * 0.99997 ≤ φ * B ^ 2 by gcongr; /-> ⊢ 0.99997 ≤ B ^ 2 -/ linarith [(abs_le.1 B3).1]]
  --> ⊢ C - B ^ 2 ≤ φ * 0.99997
  linarith

theorem ratio_near {x y b B τ ε : ℝ} (hx : 0.99 ≤ x) (B0 : 0 < B) (h0 : |x - b| ≤ ε) (h1 : |y - B * b| ≤ B * ε)
    (hτ : 2.05 * ε ≤ τ) (τ1 : τ ≤ 0.01) : Near (y / x) (log B) τ := by
  refine near_of_abs B0 ?_ τ1
  --> ⊢ 1.01 * |y / x - B| ≤ τ * B
  have x0 : 0 < x := by linarith
  have := (abs_nonneg _).trans h0
  --> this : 0 ≤ ε
  grw [show y / x - B = (y - B * b - B * (x - b)) / x by field, abs_div, abs_sub, abs_mul, h0, h1, abs_of_pos B0,
    abs_of_pos x0, ← hx, ← hτ]
  --> ⊢ 1.01 * ((B * ε + B * ε) / 0.99) ≤ 2.05 * ε * B
  norm_num
  --> ⊢ 101 / 100 * ((B * ε + B * ε) / (99 / 100)) ≤ 41 / 20 * ε * B
  linarith [(abs_nonneg _).trans h1]

end X2.Pf
end

section -- Sig.Fid
/-! The fidelity per site of two boundaries joined by a kink. -/
namespace Sig
open Finset Matrix Real Kronecker X2 X2.Pf
fast_order
set_option maxHeartbeats 200000

variable {B X Y : Type} [Fintype B] [Fintype X] [Fintype Y] [DecidableEq X] [DecidableEq Y] {p : Claims} {L1 L2 : ℕ}
  {A : Mps B X} {C : Mps B Y} {K Jc Rc : X × X → ℝ} {Jb Rb : X × Y → ℝ} {W : Matrix X Y ℝ} {Δ E R V : Y × Y → ℝ}
  {o : X} {o' : Y} {Λ Λb Λc ρ q : ℝ}

/-- `V` is the Gram matrix of the kink. -/
structure Defect (p : Claims) (C : Mps B Y) (V Δ E : Y × Y → ℝ) : Prop where
  pos : Pos Δ
  posE : Pos E
  posV : ∀ R, Pos R → 0 ≤ V ⬝ᵥ R
  one : ∀ R, Pos R → V ⬝ᵥ mix 1 C C *ᵥ R ≤ p.γ * V ⬝ᵥ R + ip (tens C.s C.s) (Δ - E) R

noncomputable def cost (C : Mps B Y) (Δ : Y × Y → ℝ) (t : ℝ) : ℝ :=
  ip (tens C.s C.s) Δ Δ + ip (tens C.s C.s) Δ (t • mix 1 C C *ᵥ Δ) + 6 * nrm (t • mix 1 C C *ᵥ Δ) ^ 2

theorem Defect.next (k : Defect p C V Δ E) (h : Sy (mix 1 C C) (tens C.s C.s)) (hγ : p.γ ≤ ρ) (n : ℕ) :
    V ⬝ᵥ mix 1 C C ^ (n + 1) *ᵥ (Δ + E) ≤ ρ * V ⬝ᵥ mix 1 C C ^ n *ᵥ (Δ + E) + ip (tens C.s C.s) Δ (mix 1 C C ^ n *ᵥ Δ) := by
  have a := (k.pos.add k.posE).pow (A := C) n
  --> a : Pos (mix 1 C C ^ n *ᵥ (Δ + E))
  have := k.posV _ a
  --> this : 0 ≤ V ⬝ᵥ mix 1 C C ^ n *ᵥ (Δ + E)
  grw [pow_succ', ← mulVec_mulVec, k.one _ a, hγ, add_le_add_iff_left, mulVec_add, sub_ip, ip_add, ip_add, h.adj_pow n E Δ]
  --> ⊢ … + ip (tens C.s C.s) Δ (mix 1 C C ^ n *ᵥ E) - (ip (tens C.s C.s) Δ (mix 1 C C ^ n *ᵥ E) + ip (tens C.s C.s) E (mix 1 C C ^ n *ᵥ E)) ≤ ip (tens C.s C.s) Δ (mix 1 C C ^ n *ᵥ Δ)
  linarith only [k.posE.pair (k.posE.pow (A := C) n) C.s]

theorem Eig.defect_le (h : Eig p (mix 1 C C) (tens C.s C.s) (o', o') R Λ) (ok : p.Ok L1 L2) (k : Defect p C V Δ E)
    (hG : nrm V ≤ 2.7 * p.v2) (h3 : nrm Δ ≤ √p.qq) (ha : p.a0 ≤ V ⬝ᵥ R) (ρ1 : 1 ≤ ρ) (ρ2 : ρ ≤ p.γ / p.lo) (hγ : p.γ ≤ ρ * Λ) :
    p.a1 * ip (tens C.s C.s) (Δ + E) R ≤ Λ / p.flat * (ρ ^ p.n1 * (V ⬝ᵥ (Δ + E) + 6 * nrm Δ ^ 2 + p.r2)) := by
  have next := k.next h.1.1 hγ
  --> next : ∀ (n : ℕ), V ⬝ᵥ mix 1 C C ^ (n + 1) *ᵥ (Δ + E) ≤ ρ * Λ * V ⬝ᵥ mix 1 C C ^ n *ᵥ (Δ + E) + ip (tens C.s C.s) Δ (mix 1 C C ^ n *ᵥ Δ)
  obtain ⟨hΔ, hE, hV, one⟩ := k
  --> hΔ : Pos Δ;  hE : Pos E;  hV : ∀ (R : Y × Y → ℝ), Pos R → 0 ≤ V ⬝ᵥ R
  --> one : ∀ (R : Y × Y → ℝ), Pos R → V ⬝ᵥ mix 1 C C *ᵥ R ≤ p.γ * V ⬝ᵥ R + ip (tens C.s C.s) (Δ - E) R
  obtain ⟨κ1, κ0, lo0, ν0, -⟩ := signs ok
  --> κ1 : 0 ≤ p.κ';  κ0 : 0 ≤ p.κ;  lo0 : 0 < p.lo;  ν0 : 0 < p.ν
  obtain ⟨-, γ1, γ2, -⟩ := ok.kink
  --> γ1 : p.lo ≤ p.γ;  γ2 : 0.99 ≤ p.γ
  have Λ0 := h.val_pos
  --> Λ0 : 0 < Λ
  have n0 := h.pos
  --> n0 : 0 < ip (tens C.s C.s) R R
  have := ok.more
  --> this : 0 < p.flat
  have γ0 := lo0.trans_le γ1
  --> γ0 : 0 < p.γ
  have d0 := hΔ.pair (h.psd ok) C.s
  --> d0 : 0 ≤ ip (tens C.s C.s) Δ R
  have d1 := hE.pair (h.psd ok) C.s
  --> d1 : 0 ≤ ip (tens C.s C.s) E R
  have d3 := (hV _ (pow_one (mix 1 C C) ▸ (hE.mul C.s).pow 1)).trans (one _ (hE.mul C.s))
  --> d3 : 0 ≤ p.γ * V ⬝ᵥ (tens C.s C.s * E) + ip (tens C.s C.s) (Δ - E) (tens C.s C.s * E)
  generalize tens C.s C.s = J at *
  --> J : Y × Y → ℝ;  h : Eig p (mix 1 C C) J (o', o') R Λ
  --> next : ∀ (n : ℕ), V ⬝ᵥ mix 1 C C ^ (n + 1) *ᵥ (Δ + E) ≤ … + ip J Δ (mix 1 C C ^ n *ᵥ Δ)
  --> one : ∀ (R : Y × Y → ℝ), Pos R → V ⬝ᵥ mix 1 C C *ᵥ R ≤ p.γ * V ⬝ᵥ R + ip J (Δ - E) R
  --> n0 : 0 < ip J R R;  d0 : 0 ≤ ip J Δ R;  d1 : 0 ≤ ip J E R
  --> d3 : 0 ≤ p.γ * V ⬝ᵥ (J * E) + ip J (Δ - E) (J * E)
  --> ⊢ p.a1 * ip J (Δ + E) R ≤ Λ / p.flat * (ρ ^ p.n1 * (V ⬝ᵥ (Δ + E) + 6 * nrm Δ ^ 2 + p.r2))
  have G0 := (norm_nonneg _).trans hG
  --> G0 : 0 ≤ 2.7 * p.v2
  have h4 : nrm E ≤ p.γ * (2.7 * p.v2) + √p.qq := by
    grw [sub_ip, ip_comm J E, h.ip_mul, ← nrm_sq, le_abs_self (ip ..), le_abs_self (V ⬝ᵥ _), h.ip_le, dot_le, h.nrm_mul, hG, h3] at d3
    --> d3 : 0 ≤ p.γ * (2.7 * p.v2 * nrm E) + (√p.qq * nrm E - nrm E ^ 2)
    obtain e | e := (show 0 ≤ nrm E from norm_nonneg _).eq_or_lt
    --> e : 0 = nrm E
    exacts [by rw [← e]; positivity, le_of_mul_le_mul_left (by linarith only [d3]) e]
  replace d1 : ip J Δ R ≤ ip J (Δ + E) R := by rw [add_ip]; /-> ⊢ ip J Δ R ≤ ip J Δ R + ip J E R -/ exact le_add_of_nonneg_right d1
  have d4 := d0.trans d1
  --> d4 : 0 ≤ ip J (Δ + E) R
  have ind (n : ℕ) : V ⬝ᵥ mix 1 C C ^ n *ᵥ (Δ + E) + p.κ ^ n * (6 * nrm Δ ^ 2) ≤
      (ρ * Λ) ^ n * (V ⬝ᵥ (Δ + E) + 6 * nrm Δ ^ 2 + n * (ip J Δ R * ip J Δ R / ip J R R / p.lo)) := by
    induction n with
    --> ⊢ V ⬝ᵥ mix 1 C C ^ 0 *ᵥ (Δ + E) + p.κ ^ 0 * (6 * nrm Δ ^ 2) ≤ (ρ * Λ) ^ 0 * (V ⬝ᵥ (Δ + E) + 6 * nrm Δ ^ 2 + ↑0 * …)
    | zero => simp
    | succ n ih =>
      --> ih : V ⬝ᵥ mix 1 C C ^ n *ᵥ (Δ + E) + p.κ ^ n * (6 * nrm Δ ^ 2) ≤ (ρ * Λ) ^ n * (V ⬝ᵥ (Δ + E) + 6 * nrm Δ ^ 2 + ↑n * (ip J Δ R * ip J Δ R / ip J R R / p.lo))
      --> ⊢ V ⬝ᵥ mix 1 C C ^ (n + 1) *ᵥ (Δ + E) + p.κ ^ (n + 1) * (6 * nrm Δ ^ 2) ≤ (ρ * Λ) ^ (n + 1) * (V ⬝ᵥ (Δ + E) + 6 * nrm Δ ^ 2 + ↑(n + 1) * …)
      have b := (abs_le.1 (h.mixing (J * Δ) Δ n)).2
      --> b : (J * Δ) ⬝ᵥ mix 1 C C ^ n *ᵥ Δ - Λ ^ n * ((J * Δ) ⬝ᵥ R * ip J R Δ / ip J R R) ≤ p.κ ^ n * (nrm (J * Δ) * nrm Δ) / p.ν
      rw [h.nrm_mul, ← ip, ← ip.eq_1 J Δ R, ip_comm J R Δ] at b
      --> b : ip J Δ (mix 1 C C ^ n *ᵥ Δ) - Λ ^ n * (ip J Δ R * ip J Δ R / ip J R R) ≤ p.κ ^ n * (nrm Δ * nrm Δ) / p.ν
      have c : Λ ^ n * (ip J Δ R * ip J Δ R / ip J R R) ≤ (ρ * Λ) ^ (n + 1) * (ip J Δ R * ip J Δ R / ip J R R / p.lo) := by
        grw [γ1, hγ, pow_le_pow_left₀ Λ0.le (le_mul_of_one_le_left Λ0.le ρ1) n]; /-> ⊢ (ρ * Λ) ^ n * (ip J Δ R * ip J Δ R / ip J R R) ≤ (ρ * Λ) ^ (n + 1) * (ip J Δ R * ip J Δ R / ip J R R / (ρ * Λ)) -/ exact le_of_eq (by field)
      have d : p.ν⁻¹ ≤ (ρ * Λ - p.κ) * 6 := by grw [← hγ, ← γ2, ← ok.eig.1, ok.eig.2.1]; /-> ⊢ 0.7⁻¹ ≤ (0.99 - 0.75) * 6 -/ norm_num
      push_cast
      --> ⊢ … ≤ (ρ * Λ) ^ (n + 1) * (V ⬝ᵥ (Δ + E) + 6 * nrm Δ ^ 2 + (↑n + 1) * …)
      linear_combination next n + b + c + p.κ ^ n * nrm Δ ^ 2 * d + ρ * Λ * ih
  have a := (abs_le'.1 (h.fast V (Δ + E) p.n1)).2
  --> a : -(V ⬝ᵥ mix 1 C C ^ p.n1 *ᵥ (Δ + E) - Λ ^ p.n1 * (V ⬝ᵥ R * ip J R (Δ + E) / ip J R R)) ≤ 1500 * p.κ' ^ p.n1 * (nrm V * nrm (Δ + E))
  have b : p.κ' ^ p.n1 ≤ (ρ * Λ) ^ p.n1 * (p.κ' / p.γ) ^ p.n1 := by
    grw [hγ, ← mul_pow, mul_div_cancel₀ _ (by positivity)]
  grw [hG, nrm_add, h3, h4, b, ip_comm J R (Δ + E)] at a
  --> a : -(V ⬝ᵥ mix 1 C C ^ p.n1 *ᵥ (Δ + E) - Λ ^ p.n1 * (V ⬝ᵥ R * ip J (Δ + E) R / ip J R R)) ≤ 1500 * ((ρ * Λ) ^ p.n1 * (p.κ' / p.γ) ^ p.n1) * (2.7 * p.v2 * (√p.qq + (p.γ * (2.7 * p.v2) + √p.qq)))
  have c : p.n1 * ρ ^ p.n1 * ip J Δ R ≤ p.crude * (√p.qq * 2) := by
    grw [Claims.crude, ← ρ2, le_abs_self (ip ..), h.ip_le, h3, h.two,
      ← pow_le_pow_right₀ ρ1 (show p.n1 ≤ p.n1 + p.n2 + 2 by omega), ← show p.n1 ≤ p.n1 + p.n2 + 2 by omega]
  grw [← div_le_iff₀' (by positivity), mul_div_assoc, ← h.size]
  swap; /-> ⊢ 0 ≤ p.a1 -/ exact ok.kink.2.2.2.2.2.1.le
  --> ⊢ p.a1 * (ip J (Δ + E) R / ip J R R) ≤ ρ ^ p.n1 * (V ⬝ᵥ (Δ + E) + 6 * nrm Δ ^ 2 + p.r2)
  refine le_of_mul_le_mul_left ?_ (pow_pos Λ0 p.n1)
  --> ⊢ Λ ^ p.n1 * (p.a1 * (ip J (Δ + E) R / ip J R R)) ≤ Λ ^ p.n1 * (ρ ^ p.n1 * …)
  rw [Claims.r2, Claims.a1]
  --> ⊢ Λ ^ p.n1 * ((p.a0 - 2 * p.crude * √p.qq / p.lo) * (ip J (Δ + E) R / ip J R R)) ≤ Λ ^ p.n1 * (ρ ^ p.n1 * (V ⬝ᵥ (Δ + E) + 6 * nrm Δ ^ 2 + 4050 * (p.κ' / p.γ) ^ p.n1 * p.v2 * (2.7 * p.γ * p.v2 + 2 * √p.qq)))
  specialize ind p.n1
  --> ind : V ⬝ᵥ mix 1 C C ^ p.n1 *ᵥ (Δ + E) + p.κ ^ p.n1 * (6 * nrm Δ ^ 2) ≤ (ρ * Λ) ^ p.n1 * (V ⬝ᵥ (Δ + E) + 6 * nrm Δ ^ 2 + ↑p.n1 * …)
  grw [mul_le_mul_of_nonneg_left d1 d0] at ind
  --> ind : … ≤ (ρ * Λ) ^ p.n1 * (V ⬝ᵥ (Δ + E) + 6 * nrm Δ ^ 2 + ↑p.n1 * (ip J Δ R * ip J (Δ + E) R / ip J R R / p.lo))
  linear_combination a + 6 * p.κ ^ p.n1 * sq_nonneg (nrm Δ) + ind + Λ ^ p.n1 * (ip J (Δ + E) R / ip J R R) * (c / p.lo + ha)

theorem Eig.cost_le (h : Eig p (mix 1 C C) (tens C.s C.s) (o', o') R Λ) (ok : p.Ok L1 L2) (k : Defect p C V Δ E) (hG : nrm V ≤ p.v2)
    (hq : V ⬝ᵥ (Δ + E) + cost C Δ Λ⁻¹ ≤ q) (q1 : q ≤ p.qq) (ha : p.a0 ≤ V ⬝ᵥ R) (ρ1 : 1 ≤ ρ) (ρ2 : ρ ≤ p.γ / p.lo) (hγ : p.γ ≤ ρ * Λ) :
    0 ≤ q ∧ p.a1 * ip (tens C.s C.s) (Δ + E) R ≤ Λ / p.flat * (ρ ^ p.n1 * (ρ * (ρ / min 1 p.γ) * (q + p.r2))) := by
  have Λ0 := h.val_pos
  --> Λ0 : 0 < Λ
  have γ0 := (signs ok).2.2.1.trans_le ok.kink.2.1
  --> γ0 : 0 < p.γ
  have pos {S} (k : Pos S) : Pos (Λ⁻¹ • mix 1 C C *ᵥ S) := pow_one (mix 1 C C) ▸ (k.pow 1).smul (by positivity)
  have t0 := k.posV _ (k.pos.add k.posE)
  --> t0 : 0 ≤ V ⬝ᵥ (Δ + E)
  have t1 := k.pos.pair k.pos C.s
  --> t1 : 0 ≤ ip (tens C.s C.s) Δ Δ
  have t2 := k.pos.pair (pos k.pos) C.s
  --> t2 : 0 ≤ ip (tens C.s C.s) Δ (Λ⁻¹ • mix 1 C C *ᵥ Δ)
  have t3 := sq_nonneg (nrm (Λ⁻¹ • mix 1 C C *ᵥ Δ))
  --> t3 : 0 ≤ nrm (Λ⁻¹ • mix 1 C C *ᵥ Δ) ^ 2
  have adj (u v) : ip (tens C.s C.s) (Λ⁻¹ • mix 1 C C *ᵥ u) v = ip (tens C.s C.s) u (Λ⁻¹ • mix 1 C C *ᵥ v) := by rw [smul_ip, ip_smul, h.adj]
  obtain ⟨U, e, hU⟩ : ∃ U, (∀ S, U ⬝ᵥ S = V ⬝ᵥ Λ⁻¹ • mix 1 C C *ᵥ S) ∧ nrm U ≤ 2.7 * p.v2 :=
    ⟨_, fun S => (adj _ S).trans (h.ip_mul ..), by grw [h.nrm_mul, h.op' ok, h.nrm_mul, hG]⟩
  have eig := (inv_smul_eq_iff₀ Λ0.ne').2 h.eig
  --> eig : Λ⁻¹ • mix 1 C C *ᵥ R = R
  rw [cost] at hq
  --> hq : V ⬝ᵥ (Δ + E) + (ip (tens C.s C.s) Δ Δ + ip (tens C.s C.s) Δ (Λ⁻¹ • mix 1 C C *ᵥ Δ) + 6 * nrm (Λ⁻¹ • mix 1 C C *ᵥ Δ) ^ 2) ≤ q
  have d := h.defect_le ok ⟨pos k.pos, pos k.posE, fun S s => (k.posV _ (pos s)).trans (e _).ge, fun S s => by
    --> S : Y × Y → ℝ;  s : Pos S
    --> ⊢ U ⬝ᵥ mix 1 C C *ᵥ S ≤ p.γ * U ⬝ᵥ S + ip (tens C.s C.s) (Λ⁻¹ • mix 1 C C *ᵥ Δ - Λ⁻¹ • mix 1 C C *ᵥ E) S
    rw [e, e, ← smul_sub, ← mulVec_sub, adj, ← mulVec_smul]; exact k.one _ (pos s)⟩ hU (le_sqrt_of_sq_le (by linarith only [hq, q1, t0, t1, t2, t3]))
    (by rwa [e, eig]) ρ1 ρ2 hγ
  --> d : p.a1 * ip (tens C.s C.s) (Λ⁻¹ • mix 1 C C *ᵥ Δ + Λ⁻¹ • mix 1 C C *ᵥ E) R ≤ Λ / p.flat * (ρ ^ p.n1 * (U ⬝ᵥ (Λ⁻¹ • mix 1 C C *ᵥ Δ + Λ⁻¹ • mix 1 C C *ᵥ E) + 6 * nrm (Λ⁻¹ • mix 1 C C *ᵥ Δ) ^ 2 + p.r2))
  rw [← smul_add, ← mulVec_add, adj, eig, e, mulVec_smul, dotProduct_smul, dotProduct_smul] at d
  --> d : p.a1 * ip (tens C.s C.s) (Δ + E) R ≤ Λ / p.flat * (ρ ^ p.n1 * (Λ⁻¹ • Λ⁻¹ • (V ⬝ᵥ mix 1 C C *ᵥ mix 1 C C *ᵥ (Δ + E)) + 6 * nrm (Λ⁻¹ • mix 1 C C *ᵥ Δ) ^ 2 + p.r2))
  refine ⟨by linarith only [hq, t0, t1, t2, t3], d.trans ?_⟩
  --> ⊢ Λ / p.flat * (ρ ^ p.n1 * (Λ⁻¹ • Λ⁻¹ • (V ⬝ᵥ mix 1 C C *ᵥ mix 1 C C *ᵥ (Δ + E)) + 6 * nrm (Λ⁻¹ • mix 1 C C *ᵥ Δ) ^ 2 + p.r2)) ≤ …
  have := ok.more
  --> this : 0 < p.flat
  gcongr _ * (_ * ?_)
  --> ⊢ … + p.r2 ≤ ρ * (ρ / min 1 p.γ) * (q + p.r2)
  have u1 : ρ ≤ ρ / min 1 p.γ := le_div_self (by positivity) (by positivity) (min_le_left ..)
  have u2 : Λ⁻¹ ≤ ρ / min 1 p.γ := by grw [min_le_right, hγ]; /-> ⊢ Λ⁻¹ ≤ ρ / (ρ * Λ) -/ exact le_of_eq (by field)
  generalize ρ / min 1 p.γ = u at u1 u2
  --> u : ℝ;  u1 : ρ ≤ u;  u2 : Λ⁻¹ ≤ u  ⊢ … ≤ ρ * u * (q + p.r2)
  have u3 := ρ1.trans u1
  --> u3 : 1 ≤ u
  have a := k.next h.1.1 hγ (0 + 1)
  --> a : V ⬝ᵥ mix 1 C C ^ (0 + 1 + 1) *ᵥ (Δ + E) ≤ ρ * Λ * V ⬝ᵥ mix 1 C C ^ (0 + 1) *ᵥ (Δ + E) + ip (tens C.s C.s) Δ (mix 1 C C ^ (0 + 1) *ᵥ Δ)
  grw [k.next h.1.1 hγ 0] at a
  --> a : … ≤ ρ * Λ * (ρ * Λ * V ⬝ᵥ mix 1 C C ^ 0 *ᵥ (Δ + E) + ip (tens C.s C.s) Δ (mix 1 C C ^ 0 *ᵥ Δ)) + …
  simp only [pow_succ, pow_zero, ← mulVec_mulVec, one_mulVec] at a
  --> a : V ⬝ᵥ mix 1 C C *ᵥ mix 1 C C *ᵥ (Δ + E) ≤ ρ * Λ * (ρ * Λ * V ⬝ᵥ (Δ + E) + ip (tens C.s C.s) Δ Δ) + ip (tens C.s C.s) Δ (mix 1 C C *ᵥ Δ)
  grw [smul_eq_mul, smul_eq_mul, a, ← hq]
  --> ⊢ Λ⁻¹ * (Λ⁻¹ * (ρ * Λ * (ρ * Λ * V ⬝ᵥ (Δ + E) + ip (tens C.s C.s) Δ Δ) + ip (tens C.s C.s) Δ (mix 1 C C *ᵥ Δ))) + 6 * nrm (Λ⁻¹ • mix 1 C C *ᵥ Δ) ^ 2 + p.r2 ≤ ρ * u * (V ⬝ᵥ (Δ + E) + (ip (tens C.s C.s) Δ Δ + ip (tens C.s C.s) Δ (Λ⁻¹ • mix 1 C C *ᵥ Δ) + 6 * nrm (Λ⁻¹ • mix 1 C C *ᵥ Δ) ^ 2) + p.r2)
  rw [ip_smul] at t2 ⊢
  --> t2 : 0 ≤ Λ⁻¹ * ip (tens C.s C.s) Δ (mix 1 C C *ᵥ Δ)
  --> ⊢ … ≤ ρ * u * (V ⬝ᵥ (Δ + E) + (ip (tens C.s C.s) Δ Δ + Λ⁻¹ * ip (tens C.s C.s) Δ (mix 1 C C *ᵥ Δ) + 6 * nrm (Λ⁻¹ • mix 1 C C *ᵥ Δ) ^ 2) + p.r2)
  linear_combination (norm := skip) ρ * mul_le_mul_of_nonneg_left u1 t0 + ρ * mul_le_mul_of_nonneg_left u2 t1 + mul_le_mul_of_nonneg_left u2 t2 +
    u * mul_le_mul_of_nonneg_left ρ1 t2 + 6 * mul_le_mul_of_nonneg_left (one_le_mul_of_one_le_of_one_le ρ1 u3) t3 +
    mul_le_mul_of_nonneg_left (one_le_mul_of_one_le_of_one_le ρ1 u3) ok.signs.2.1
  exact le_of_eq (by field)

theorem Eig.ratio {ι : Type} [Fintype ι] [DecidableEq ι] {M : Matrix ι ι ℝ} {J o x u v} {t a : ℝ} (h : Eig p M J o x Λ)
    (ok : p.Ok L1 L2) (ha : p.a0 ≤ a) (t0 : 0 < t) (ht : t ≤ max p.lam (p.lam ^ 2) * (ρ / p.γ)) (small : ρ ^ p.n2 * p.τ3 ≤ p.h L1) (hG : nrm u * nrm v ≤ 1.1 * p.G)
    (h1 : 0.99 ≤ t ^ p.n2 / a * u ⬝ᵥ M ^ p.n2 *ᵥ v) :
    Near (t ^ (p.n2 + 1) / a * u ⬝ᵥ M ^ (p.n2 + 1) *ᵥ v / (t ^ p.n2 / a * u ⬝ᵥ M ^ p.n2 *ᵥ v)) (log (t * Λ)) (ρ ^ p.n2 * p.τ3) := by
  obtain ⟨κ0, -, lo0, -⟩ := signs ok
  --> κ0 : 0 ≤ p.κ';  lo0 : 0 < p.lo
  obtain ⟨-, -, -, -, a0, -⟩ := ok.kink
  --> a0 : 0 < p.a0
  have := a0.trans_le ha
  --> this : 0 < a
  have Λ0 := h.val_pos
  --> Λ0 : 0 < Λ
  have G0 : 0 ≤ 1.1 * p.G := le_trans (by positivity) hG
  obtain ⟨c, hc⟩ : ∃ c, ∀ n, |t ^ n / a * u ⬝ᵥ M ^ n *ᵥ v - (t * Λ) ^ n * c| ≤ 1500 * (t * p.κ') ^ n * (1.1 * p.G) / p.a0 := by
    refine ⟨u ⬝ᵥ x * ip J x v / ip J x x / a, fun n => ?_⟩
    --> n : ℕ  ⊢ |t ^ n / a * u ⬝ᵥ M ^ n *ᵥ v - (t * Λ) ^ n * (u ⬝ᵥ x * ip J x v / ip J x x / a)| ≤ …
    calc _ = |t ^ n / a * (u ⬝ᵥ M ^ n *ᵥ v - Λ ^ n * (u ⬝ᵥ x * ip J x v / ip J x x))| := congrArg abs (by ring)
      _ ≤ _ := by grw [abs_mul, h.fast, ← hG, abs_of_pos (by positivity), ha]; /-> ⊢ t ^ n / a * (1500 * p.κ' ^ n * (nrm u * nrm v)) ≤ 1500 * (t * p.κ') ^ n * (nrm u * nrm v) / a -/ exact le_of_eq (by ring)
  have G0 : 0 ≤ p.G := by linarith
  refine ratio_near h1 (by positivity) (hc _) ?_ ?_ (by obtain ⟨-, _, -⟩ := ok.small; /-> left✝ : p.h L1 ≤ 1e-5  ⊢ ρ ^ p.n2 * p.τ3 ≤ 1e-2 -/ linarith)
  --> ⊢ |… - t * Λ * ((t * Λ) ^ p.n2 * c)| ≤ t * Λ * (1500 * (t * p.κ') ^ p.n2 * (1.1 * p.G) / p.a0)
  · grw [← mul_assoc, ← pow_succ', hc, ← h.lo, ← ok.gapT.2.2.2.2.2]; /-> ⊢ 1500 * (t * p.κ') ^ (p.n2 + 1) * (1.1 * p.G) / p.a0 ≤ t * p.κ' * … -/ exact le_of_eq (by ring)
  --> ⊢ 2.05 * (1500 * (t * p.κ') ^ p.n2 * (1.1 * p.G) / p.a0) ≤ ρ ^ p.n2 * p.τ3
  · grw [ht, Claims.τ3]; /-> ⊢ 2.05 * (1500 * (max p.lam (p.lam ^ 2) * (ρ / p.γ) * p.κ') ^ p.n2 * (1.1 * p.G) / p.a0) ≤ ρ ^ p.n2 * (3382.5 * (max p.lam (p.lam ^ 2) * p.κ' / p.γ) ^ p.n2 * p.G / p.a0) -/ exact le_of_eq (by ring)

theorem Eig.fid (h : Eig p (mix 1 C C) (tens C.s C.s) (o', o') R Λ) (hb : Eig p (mix 1 A C) Jb (o, o') Rb Λb)
    (hc : Eig p (mix 1 A A) Jc (o, o) Rc Λc) (ok : p.Ok L1 L2)
    (k : Kink A C K W (tens C.s C.s * (Δ + E)) p.lam p.γ) (hΔ : Defect p C (Ka K W) Δ E) (hV : nrm (Ka K W) ≤ p.v2)
    (q1 : Ka K W ⬝ᵥ (Δ + E) + cost C Δ Λ⁻¹ ≤ q) (hq : q ≤ p.qq)
    (hG : nrm K * fsq W ≤ p.G) (ha : p.a0 ≤ Ka K W ⬝ᵥ R) (ρ1 : 1 ≤ ρ) (ρ2 : ρ ≤ p.γ / p.lo) (hγ : p.γ ≤ ρ * Λ) :
    0 ≤ q + p.r2 ∧ log Λ + log Λc - 2 * log Λb ≤ ρ ^ (p.n1 + p.n2 + 2) * (p.kq * (q + p.r2) + 3 * p.τ3) ∧
      2 * log p.lam + log Λc - log Λ ≤ 5 * p.h L1 ∧ log p.lam + log Λc - log Λb ≤ 8 * p.h L1 := by
  obtain ⟨-, -, lo0, -⟩ := signs ok
  --> lo0 : 0 < p.lo
  obtain ⟨lam0, γ1, -, -, a0, a2, small⟩ := ok.kink
  --> lam0 : 0 < p.lam;  γ1 : p.lo ≤ p.γ;  a0 : 0 < p.a0;  a2 : 0 < p.a1
  --> small : p.crude * (p.kq * (p.qq + p.r2)) ≤ p.h L1 ^ 2
  obtain ⟨s0, s1, -, s2, -⟩ := ok.small
  --> s0 : 0 < p.h L1;  s1 : p.h L1 ≤ 1e-5;  s2 : p.crude * p.τ3 ≤ p.h L1
  have γ0 := lo0.trans_le γ1
  --> γ0 : 0 < p.γ
  have a1 := a0.trans_le ha
  --> a1 : 0 < Ka K W ⬝ᵥ R
  have Λ0 := h.val_pos
  --> Λ0 : 0 < Λ
  have hR := h.psd ok
  --> hR : Pos R
  have d0 := (hΔ.pos.add hΔ.posE).pair hR C.s
  --> d0 : 0 ≤ ip (tens C.s C.s) (Δ + E) R
  have := ok.more
  --> this : 0 < p.flat
  have τ0 := ok.signs.2.2.1
  --> τ0 : 0 ≤ p.τ3
  have le : ρ ^ p.n2 * p.τ3 ≤ ρ ^ (p.n1 + p.n2 + 2) * p.τ3 := mul_le_mul_of_nonneg_right (pow_le_pow_right₀ ρ1 (by omega)) τ0
  replace s2 : ρ ^ p.n2 * p.τ3 ≤ p.h L1 := by grw [le, ← s2, Claims.crude, ← ρ2, ← Nat.one_le_cast.2 (Nat.succ_pos _), one_mul]
  have inv : Λ⁻¹ ≤ ρ / p.γ := by grw [hγ]; exact le_of_eq (by field)
  replace k := k.mono hγ
  --> k : Kink A C K W (tens C.s C.s * (Δ + E)) p.lam (ρ * Λ)
  rw [← sq_sqrt (x := fsq W) (by unfold fsq; positivity)] at hG
  --> hG : nrm K * √(fsq W) ^ 2 ≤ p.G
  have tr : fsq Wᵀ = fsq W := sum_comm
  have Gb : nrm (Kb K W) ≤ √(fsq W) * nrm K := by
    grw [Kb, ← mulVec_transpose, ← kroneckerMap_transpose, transpose_one, nrm_right, tr]
  obtain ⟨q0, d1⟩ := h.cost_le ok hΔ hV q1 hq ha ρ1 ρ2 hγ
  --> q0 : 0 ≤ q
  --> d1 : p.a1 * ip (tens C.s C.s) (Δ + E) R ≤ Λ / p.flat * (ρ ^ p.n1 * (ρ * (ρ / min 1 p.γ) * (q + p.r2)))
  rw [← le_div_iff₀' a2] at d1
  --> d1 : ip (tens C.s C.s) (Δ + E) R ≤ Λ / p.flat * (ρ ^ p.n1 * (ρ * (ρ / min 1 p.γ) * (q + p.r2))) / p.a1
  replace q0 := add_nonneg q0 ok.signs.2.1
  --> q0 : 0 ≤ q + p.r2
  obtain ⟨Q, hQ⟩ : ∃ Q : ℕ → ℝ → (Y × Y → ℝ) → ℝ, ∀ n t S, Q n t S = Ka K W ⬝ᵥ mix 1 C C ^ n *ᵥ S -
      2 * t * (p.lam ^ n * Kb K W ⬝ᵥ mix 1 A C ^ n *ᵥ W ⊗ₖ 1 *ᵥ S) +
      t ^ 2 * ((p.lam ^ 2) ^ n * K ⬝ᵥ mix 1 A A ^ n *ᵥ 1 ⊗ₖ W *ᵥ W ⊗ₖ 1 *ᵥ S) := ⟨_, fun _ _ _ => rfl⟩
  have e (n t v) : Q n t (tens v v) = dist2 A C K W p.lam n t v (W *ᵥ v) := by simp only [hQ, kron_tens, one_mulVec, dist2]
  have f1 : ∀ S, Pos S → Q 0 1 S ≤ 0 := by
    simp only [hQ]; /-> ⊢ ∀ (S : Y × Y → ℝ), Pos S → Ka K W ⬝ᵥ mix 1 C C ^ 0 *ᵥ S - 2 * 1 * (p.lam ^ 0 * Kb K W ⬝ᵥ mix 1 A C ^ 0 *ᵥ kroneckerMap (fun x1 x2 => x1 * x2) W 1 *ᵥ S) + 1 ^ 2 * ((p.lam ^ 2) ^ 0 * K ⬝ᵥ mix 1 A A ^ 0 *ᵥ kroneckerMap (fun x1 x2 => x1 * x2) 1 W *ᵥ kroneckerMap (fun x1 x2 => x1 * x2) W 1 *ᵥ S) ≤ 0 -/ exact pos_le fun v => by rw [← hQ, e, k.zero]; /-> v : Y → ℝ  ⊢ quad K (W *ᵥ v - 1 • W *ᵥ v) ≤ 0 -/ simp [quad, tens, dotProduct]
  have f2 (n t) : ∀ S, Pos S → 0 ≤ Q n t S := by
    simp only [hQ]; /-> ⊢ ∀ (S : Y × Y → ℝ), Pos S → 0 ≤ Ka K W ⬝ᵥ mix 1 C C ^ n *ᵥ S - 2 * t * (p.lam ^ n * Kb K W ⬝ᵥ mix 1 A C ^ n *ᵥ kroneckerMap (fun x1 x2 => x1 * x2) W 1 *ᵥ S) + t ^ 2 * ((p.lam ^ 2) ^ n * K ⬝ᵥ mix 1 A A ^ n *ᵥ kroneckerMap (fun x1 x2 => x1 * x2) 1 W *ᵥ kroneckerMap (fun x1 x2 => x1 * x2) W 1 *ᵥ S) -/ exact pos_le fun v => by rw [← hQ, e]; /-> v : Y → ℝ  ⊢ 0 ≤ dist2 A C K W p.lam n t v (W *ᵥ v) -/ exact k.nonneg ..
  have f3 (n t) : ∀ S, Pos S → Q (n + 1) t S ≤ ρ * Λ * Q n t S + ip (tens C.s C.s) (Δ + E) (mix 1 C C ^ n *ᵥ S) := by
    simp only [hQ]; exact pos_le fun v => by simp only [← hQ, e]; /-> v : Y → ℝ  ⊢ dist2 A C K W p.lam (n + 1) t v (W *ᵥ v) ≤ ρ * Λ * dist2 A C K W p.lam n t v (W *ᵥ v) + ip (tens C.s C.s) (Δ + E) (mix 1 C C ^ n *ᵥ tens v v) -/ exact k.step ..
  let b (n : ℕ) := (p.lam / Λ) ^ n / (Ka K W ⬝ᵥ R) * Kb K W ⬝ᵥ mix 1 A C ^ n *ᵥ W ⊗ₖ 1 *ᵥ R
  let c (n : ℕ) := (p.lam ^ 2 / Λ) ^ n / (Ka K W ⬝ᵥ R) * K ⬝ᵥ mix 1 A A ^ n *ᵥ 1 ⊗ₖ W *ᵥ W ⊗ₖ 1 *ᵥ R
  replace e (n t) : 1 - 2 * t * b n + t ^ 2 * c n = Q n t R / (Λ ^ n * Ka K W ⬝ᵥ R) := by
    simp only [hQ, b, c, h.pow_eig, dotProduct_smul, smul_eq_mul, div_pow]; field
  obtain ⟨b0, c0, ⟨-, b1, -⟩, ⟨-, -, c1⟩, f⟩ := quad_growth (b := b) (c := c) (n := p.n2)
    (d := ip (tens C.s C.s) (Δ + E) R / Λ / (Ka K W ⬝ᵥ R)) (φ := ρ ^ (p.n1 + p.n2 + 2) * (p.kq * (q + p.r2))) ρ1 (by positivity)
    (by have := (e 0 1).le; grw [f1 _ hR] at this; simpa using this) (fun n t => by grw [e, ← f2 n t _ hR, zero_div])
    (fun n t => by grw [e, e, f3 n t _ hR, h.pow_eig, ip_smul]; /-> n : ℕ;  t : ℝ  ⊢ (ρ * Λ * Q n t R + Λ ^ n * ip (tens C.s C.s) (Δ + E) R) / (Λ ^ (n + 1) * Ka K W ⬝ᵥ R) ≤ ρ * (Q n t R / (Λ ^ n * Ka K W ⬝ᵥ R)) + ip (tens C.s C.s) (Δ + E) R / Λ / Ka K W ⬝ᵥ R -/ exact le_of_eq (by field))
    (by grw [← ha, d1, Claims.kq]; /-> ⊢ 1.00004 * (ρ ^ p.n2 * (Λ / p.flat * (ρ ^ p.n1 * (ρ * (ρ / min 1 p.γ) * (q + p.r2))) / p.a1 / Λ / p.a0)) ≤ ρ ^ (p.n1 + p.n2 + 2) * (1.00004 / (p.a0 * p.a1 * p.flat * min 1 p.γ) * (q + p.r2)) -/ exact le_of_eq (by field))
    (by
      --> ⊢ (↑p.n2 + 1) * (ρ ^ (p.n1 + p.n2 + 2) * (p.kq * (q + p.r2))) ≤ p.h L1 ^ 2
      have := ok.signs.1
      --> this : 0 ≤ p.kq
      grw [← small, Claims.crude, ← hq, ← ρ2, ← mul_assoc]; gcongr; norm_cast; omega) s0 s1
  --> b0 : 0.99 ≤ b p.n2;  c0 : 0.99 ≤ c p.n2;  b1 : log 1 - 2 * p.h L1 ≤ log (b (p.n2 + 1) / b p.n2)
  --> f : log (c (p.n2 + 1) / c p.n2) - 2 * log (b (p.n2 + 1) / b p.n2) ≤ ρ ^ (p.n1 + p.n2 + 2) * (p.kq * (q + p.r2))
  --> c1 : log (c (p.n2 + 1) / c p.n2) ≤ log 1 + 4 * p.h L1
  obtain ⟨-, -, b2⟩ := hb.ratio ok ha (by positivity) (by grw [← le_max_left, ← inv]; rfl) s2
    (by grw [Gb, nrm_left, h.tight]; linarith) b0
  --> b2 : log ((p.lam / Λ) ^ (p.n2 + 1) / Ka K W ⬝ᵥ R * Kb K W ⬝ᵥ mix 1 A C ^ (p.n2 + 1) *ᵥ kroneckerMap (fun x1 x2 => x1 * x2) W 1 *ᵥ R / ((p.lam / Λ) ^ p.n2 / Ka K W ⬝ᵥ R * Kb K W ⬝ᵥ mix 1 A C ^ p.n2 *ᵥ kroneckerMap (fun x1 x2 => x1 * x2) W 1 *ᵥ R)) ≤ log (p.lam / Λ * Λb) + ρ ^ p.n2 * p.τ3
  obtain ⟨-, c2, -⟩ := hc.ratio ok ha (by positivity) (by grw [← le_max_right, ← inv]; rfl) s2
    (by grw [nrm_right, nrm_left, h.tight]; linarith) c0
  --> c2 : log (p.lam ^ 2 / Λ * Λc) - ρ ^ p.n2 * p.τ3 ≤ log ((p.lam ^ 2 / Λ) ^ (p.n2 + 1) / Ka K W ⬝ᵥ R * K ⬝ᵥ mix 1 A A ^ (p.n2 + 1) *ᵥ kroneckerMap (fun x1 x2 => x1 * x2) 1 W *ᵥ kroneckerMap (fun x1 x2 => x1 * x2) W 1 *ᵥ R / ((p.lam ^ 2 / Λ) ^ p.n2 / Ka K W ⬝ᵥ R * K ⬝ᵥ mix 1 A A ^ p.n2 *ᵥ kroneckerMap (fun x1 x2 => x1 * x2) 1 W *ᵥ kroneckerMap (fun x1 x2 => x1 * x2) W 1 *ᵥ R))
  rw [log_mul (by positivity) hb.val_pos.ne', log_div lam0.ne' Λ0.ne'] at b2
  --> b2 : … ≤ log p.lam - log Λ + log Λb + ρ ^ p.n2 * p.τ3
  rw [log_mul (by positivity) hc.val_pos.ne', log_div (by positivity) Λ0.ne', log_pow, Nat.cast_ofNat] at c2
  --> c2 : 2 * log p.lam - log Λ + log Λc - ρ ^ p.n2 * p.τ3 ≤ …
  simp only [b, c, log_one] at b1 c1 f
  --> b1 : 0 - 2 * p.h L1 ≤ log ((p.lam / Λ) ^ (p.n2 + 1) / Ka K W ⬝ᵥ R * Kb K W ⬝ᵥ mix 1 A C ^ (p.n2 + 1) *ᵥ kroneckerMap (fun x1 x2 => x1 * x2) W 1 *ᵥ R / ((p.lam / Λ) ^ p.n2 / Ka K W ⬝ᵥ R * Kb K W ⬝ᵥ mix 1 A C ^ p.n2 *ᵥ kroneckerMap (fun x1 x2 => x1 * x2) W 1 *ᵥ R))
  --> c1 : log ((p.lam ^ 2 / Λ) ^ (p.n2 + 1) / Ka K W ⬝ᵥ R * K ⬝ᵥ mix 1 A A ^ (p.n2 + 1) *ᵥ kroneckerMap (fun x1 x2 => x1 * x2) 1 W *ᵥ kroneckerMap (fun x1 x2 => x1 * x2) W 1 *ᵥ R / ((p.lam ^ 2 / Λ) ^ p.n2 / Ka K W ⬝ᵥ R * K ⬝ᵥ mix 1 A A ^ p.n2 *ᵥ kroneckerMap (fun x1 x2 => x1 * x2) 1 W *ᵥ kroneckerMap (fun x1 x2 => x1 * x2) W 1 *ᵥ R)) ≤ 0 + 4 * p.h L1
  exact ⟨q0, by linarith only [f, b2, c2, le], by linarith only [c1, c2, s2], by linarith only [c1, c2, b1, b2, s2]⟩

end Sig
end

section -- Sig.Zip
/-! The certificate's matrices give a kink. -/
namespace Sig
open Finset Matrix Real X2 X2.Pf
fast_order
set_option maxHeartbeats 200000

noncomputable section

variable {B X Y : Type} [Fintype B] [Fintype X] [Fintype Y]

def unc (M : Matrix X Y ℝ) (p : X × Y) : ℝ := M p.1 p.2

theorem unc_tens (M : Matrix X Y ℝ) (v w) : unc M ⬝ᵥ tens v w = v ⬝ᵥ M *ᵥ w := by
  simp only [dotProduct, mulVec, Fintype.sum_prod_type, mul_sum, unc, tens, mul_left_comm (v _)]

theorem nsq_unc (M : Matrix X Y ℝ) : nsq (unc M) = fsq M := Fintype.sum_prod_type _

theorem pos_unc {M : Matrix X X ℝ} (h : M.PosSemidef) : Pos (unc M) := fun f hf => by
  --> ⊢ 0 ≤ f (unc M)
  obtain ⟨m, v, rfl⟩ := posSemidef_iff_eq_sum_vecMulVec.1 h
  --> m : ℕ;  v : Fin m → X → ℝ;  h : (∑ i, vecMulVec (v i) (star (v i))).PosSemidef
  --> ⊢ 0 ≤ f (unc (∑ i, vecMulVec (v i) (star (v i))))
  refine (sum_nonneg (s := univ) fun i _ => hf (v i)).trans_eq ((map_sum ..).symm.trans (congrArg f ?_))
  --> ⊢ ∑ x, tens (v x) (v x) = unc (∑ i, vecMulVec (v i) (star (v i)))
  ext; /-> x✝ : X × X  ⊢ (∑ x, tens (v x) (v x)) x✝ = unc (∑ i, vecMulVec (v i) (star (v i))) x✝ -/ simp [unc, tens, Matrix.sum_apply, vecMulVec]

variable [DecidableEq B] [DecidableEq X] [DecidableEq Y] {N : Net B} {A : Mps B X} {C : Mps B Y} {σ : B → ℝ}
  {r : X → ℝ} {q Λ : ℝ} {W : Matrix X Y ℝ} {Δ E : Matrix Y Y ℝ} {p : Claims} {L1 L2 : ℕ} {o : X} {o' : Y}

theorem unc_resid (h : N.Symm σ) (hA : A.Symm σ) (hC : C.Symm σ) (U lam) :
    unc (resid N.j A C U lam) = mix N.j A C *ᵥ unc U - lam • unc U := by
  ext ⟨k, q⟩
  --> k : X;  q : Y  ⊢ unc (resid N.j A C U lam) (k, q) = (mix N.j A C *ᵥ unc U - lam • unc U) (k, q)
  rw [unc, resid, Matrix.sub_apply, Matrix.mul_apply]
  --> ⊢ ∑ j, (A.flatᵀ * diagonal fun p => A.s p.1 * N.j p.2) (k, q).1 j * corner C U j (k, q).2 - (lam • U) (k, q).1 (k, q).2 = …
  refine sub_left_inj.2 ?_
  --> ⊢ … = (mix N.j A C *ᵥ unc U) (k, q)
  simp only [mul_diagonal, corner, Mps.flat, mix, mulVec, dotProduct, of_apply, transpose_apply, unc,
    Fintype.sum_prod_type, mul_sum, sum_mul, hA.flip k, hC.flip q]
  --> ⊢ ∑ x, ∑ x_1, ∑ x_2, σ x_1 * A.F k x_1 x * (A.s x * N.j x_1) * (U x x_2 * C.s x_2 * (σ x_1 * C.F q x_1 x_2)) = ∑ x, ∑ x_1, ∑ x_2, N.j x_2 * A.F k x_2 x * C.F q x_2 x_1 * (A.s x * C.s x_1) * U x x_1
  exact sum_congr rfl fun _ _ => sum_comm.trans (sum_congr rfl fun _ _ => sum_congr rfl fun a _ => by
    --> x✝³ : x✝⁴ ∈ univ;  x✝¹ : x✝² ∈ univ;  a : B;  x✝ : a ∈ univ
    --> ⊢ σ a * A.F k a x✝⁴ * (A.s x✝⁴ * N.j a) * (U x✝⁴ x✝² * C.s x✝² * (σ a * C.F q a x✝²)) = N.j a * A.F k a x✝⁴ * C.F q a x✝² * (A.s x✝⁴ * C.s x✝²) * U x✝⁴ x✝²
    have := h.σ_sq a; /-> this : σ a * σ a = 1 -/ grind)

/-- The kink is `diagonal r * W`. -/
structure Zipper (p : Claims) (A : Mps B X) (C : Mps B Y) (o : X) (o' : Y) (r : X → ℝ) (W : Matrix X Y ℝ) (Δ E : Matrix Y Y ℝ) (q : ℝ) :
    Prop where
  pos : Δ.PosSemidef
  posE : E.PosSemidef
  lyap : ∀ v z t, t = 1 ∨ z = 0 ∧ t = -1 → nsq (fun i => r i.1 * (corner C W *ᵥ v - p.lam • A.flat *ᵥ z) i) ≤
    p.γ * nsq (r * (W *ᵥ v - A.s * z)) + (v ⬝ᵥ Δ *ᵥ v + t * v ⬝ᵥ E *ᵥ v)
  q1 (t : ℝ) : 0 ≤ t → t ≤ 0.96⁻¹ → (∀ v, nrm (t • mix 1 C C *ᵥ v) ≤ 5 * nrm v) →
    ∑ k, r k ^ 2 * (C.s * W k) ⬝ᵥ (Δ + E) *ᵥ (C.s * W k) + cost C (unc Δ) t ≤ q
  rho : r o = 1 ∧ nsq r ≤ 4
  v0 : p.v0 ≤ W o o' ^ 2
  v1 : nsq (W o) ≤ p.v1
  v2 : ∑ k, r k ^ 2 * nsq (W k) ≤ p.v2
  G : fsq W ≤ p.G / 4

def metric (r : X → ℝ) : X × X → ℝ := unc (diagonal fun k => r k ^ 2)

def kink (C : Mps B Y) (W : Matrix X Y ℝ) : Matrix X Y ℝ := .of fun k => C.s * W k

theorem metric_dot (R) : metric r ⬝ᵥ R = ∑ k, r k ^ 2 * R (k, k) := by
  simp [metric, unc, dotProduct, Fintype.sum_prod_type, diagonal_apply]

theorem quad_metric (v) : quad (metric r) v = nsq (r * v) := by simp [quad, metric_dot, nsq, tens, mul_pow, ← sq]

theorem Ka_dot (R) : Ka (metric r) (kink C W) ⬝ᵥ R = ∑ k, r k ^ 2 * tens (C.s * W k) (C.s * W k) ⬝ᵥ R := by
  rw [Ka, Kb, vecMul_vecMul, ← mul_kronecker_mul, ← dotProduct_mulVec, metric_dot, Matrix.one_mul, Matrix.mul_one]; /-> ⊢ ∑ k, r k ^ 2 * (kroneckerMap (fun x1 x2 => x1 * x2) (kink C W) (kink C W) *ᵥ R) (k, k) = … -/ rfl

theorem nsq_sign (hC : C.Symm σ) (v) : nsq (C.s * v) = nsq v := by simp [nsq, mul_pow, sq (C.s _), hC.s_sq]

variable (z : Zipper p A C o o' r W Δ E q)
include z

theorem Zipper.step (hA : A.Symm σ) (v w t) (h : t = 1 ∨ A.s * w = 0 ∧ t = -1) :
    ∑ a, quad (metric r) (kink C W *ᵥ mat C a *ᵥ v - p.lam • mat A a *ᵥ w) ≤
      p.γ * quad (metric r) (kink C W *ᵥ v - w) + ip (tens C.s C.s) (unc Δ + (t : ℝ) • unc E) (tens v v) := by
  have e (v) : kink C W *ᵥ v = W *ᵥ (C.s * v) := funext fun _ => (ip_comm ..).trans (dotProduct_comm ..)
  refine le_trans (le_of_eq ?_) ((z.lyap (C.s * v) _ t h).trans_eq ?_)
  --> ⊢ … = nsq fun i => r i.1 * (corner C W *ᵥ (C.s * v) - p.lam • A.flat *ᵥ (A.s * w)) i
  · simp only [quad_metric, e]
    --> ⊢ ∑ x, nsq (r * (W *ᵥ (C.s * mat C x *ᵥ v) - p.lam • mat A x *ᵥ w)) = …
    simp only [nsq, Fintype.sum_prod_type_right, Pi.sub_apply, Pi.mul_apply, Pi.smul_apply, mulVec, dotProduct, mat, corner, Mps.flat,
      of_apply, mul_sum, sum_mul, mul_assoc]
    --> ⊢ ∑ x, ∑ x_1, (r x_1 * (∑ x_2, ∑ i, W x_1 x_2 * (C.s x_2 * (C.F x_2 x i * (C.s i * v i))) - p.lam • ∑ i, A.F x_1 x i * (A.s i * w i))) ^ 2 = ∑ x, ∑ x_1, (r x_1 * (∑ x_2, ∑ x_3, W x_1 x_3 * (C.s x_3 * (C.F x_3 x x_2 * (C.s x_2 * v x_2))) - p.lam • ∑ x_2, A.F x_1 x x_2 * (A.s x_2 * w x_2))) ^ 2
    exact sum_congr rfl fun _ _ => sum_congr rfl fun _ _ => by rw [sum_comm]
  --> ⊢ p.γ * nsq (r * (W *ᵥ (C.s * v) - A.s * (A.s * w))) + ((C.s * v) ⬝ᵥ Δ *ᵥ (C.s * v) + t * (C.s * v) ⬝ᵥ E *ᵥ (C.s * v)) = …
  · simp only [quad_metric, e, ip_comm _ _ (tens v v), ip_add, ip_smul]
    --> ⊢ … = p.γ * nsq (r * (W *ᵥ (C.s * v) - w)) + (ip (tens C.s C.s) (tens v v) (unc Δ) + t * ip (tens C.s C.s) (tens v v) (unc E))
    simp only [ip, tens_mul, dotProduct_comm (tens _ _), unc_tens, ← mul_assoc, show A.s * A.s = 1 from funext hA.s_sq, one_mul]

theorem Zipper.toKink (hA : A.Symm σ) : Kink A C (metric r) (kink C W) (tens C.s C.s * (unc Δ + unc E)) p.lam p.γ :=
  ⟨by simp [metric_dot, tens, mul_comm], fun v => by rw [quad_metric, nsq]; /-> ⊢ 0 ≤ ∑ i, (r * v) i ^ 2 -/ positivity,
    fun v w => (z.step hA v w 1 (.inl rfl)).trans_eq (by rw [one_smul]; /-> ⊢ p.γ * quad (metric r) (kink C W *ᵥ v - w) + ip (tens C.s C.s) (unc Δ + unc E) (tens v v) = p.γ * quad (metric r) (kink C W *ᵥ v - w) + quad (tens C.s C.s * (unc Δ + unc E)) v -/ rfl)⟩

theorem Zipper.defect (hA : A.Symm σ) : Defect p C (Ka (metric r) (kink C W)) (unc Δ) (unc E) := by
  refine ⟨pos_unc z.pos, pos_unc z.posE, fun R h => h.nonneg fun v => by rw [Ka_tens]; exact (z.toKink hA).pos _, pos_le fun v => ?_⟩
  --> v : Y → ℝ
  --> ⊢ Ka (metric r) (kink C W) ⬝ᵥ mix 1 C C *ᵥ tens v v ≤ p.γ * Ka (metric r) (kink C W) ⬝ᵥ tens v v + ip (tens C.s C.s) (unc Δ - unc E) (tens v v)
  simpa [mix_tens, dotProduct_sum, Ka_tens, sub_eq_add_neg] using z.step hA v 0 _ (.inr ⟨mul_zero _, rfl⟩)

theorem Zipper.cost {J R} (h : Eig p (mix 1 C C) J (o', o') R Λ) (ok : p.Ok L1 L2) :
    Ka (metric r) (kink C W) ⬝ᵥ (unc Δ + unc E) + cost C (unc Δ) Λ⁻¹ ≤ q := by
  simpa only [Ka_dot, ← unc_tens, dotProduct_comm (tens _ _)] using!
    z.q1 _ (inv_pos.2 h.val_pos).le (inv_anti₀ (by norm_num) (ok.eig.2.2.1.trans h.lo)) (h.op ok)

theorem Zipper.gram (hC : C.Symm σ) : nrm (Ka (metric r) (kink C W)) ≤ p.v2 := by
  refine le_trans ?_ z.v2
  --> ⊢ nrm (Ka (metric r) (kink C W)) ≤ ∑ k, r k ^ 2 * nsq (W k)
  obtain e | e := (show 0 ≤ nrm (Ka (metric r) (kink C W)) from norm_nonneg _).eq_or_lt
  --> e : 0 = nrm (Ka (metric r) (kink C W))
  · simp only [← e, nsq]; /-> ⊢ 0 ≤ ∑ k, r k ^ 2 * ∑ i, W k i ^ 2 -/ positivity
  --> e : 0 < nrm (Ka (metric r) (kink C W))
  refine le_of_mul_le_mul_right ?_ e
  --> ⊢ nrm (Ka (metric r) (kink C W)) * nrm (Ka (metric r) (kink C W)) ≤ (∑ k, r k ^ 2 * nsq (W k)) * nrm (Ka (metric r) (kink C W))
  grw [← sq, nrm_sq, Ka_dot, le_abs_self (_ ⬝ᵥ _), dot_le]
  --> ⊢ ∑ k, r k ^ 2 * (nrm (tens (C.s * W k) (C.s * W k)) * nrm (Ka (metric r) (kink C W))) ≤ …
  simp only [nrm_tens, ← sq, ← nsq_eq, nsq_sign hC, sum_mul, mul_assoc, le_rfl]

theorem Zipper.size (hC : C.Symm σ) : nrm (metric r) * fsq (kink C W) ≤ p.G := by
  have : nrm (metric r) ≤ ∑ k, r k ^ 2 := le_of_sq <| by
    --> ⊢ nrm (metric r) ^ 2 ≤ (∑ k, r k ^ 2) ^ 2
    grw [nrm_sq, metric_dot, ← sum_sq_le_sq_sum_of_nonneg fun _ _ => by positivity]
    --> ⊢ ∑ k, r k ^ 2 * metric r (k, k) ≤ ∑ i, (r i ^ 2) ^ 2
    simp [metric, unc, sq]
  grw [fsq, this.trans z.rho.2, ← le_div_iff₀' four_pos, ← z.G]
  --> ⊢ ∑ i, ∑ k, kink C W i k ^ 2 ≤ fsq W
  exact sum_le_sum fun _ _ => (nsq_sign hC _).le

theorem Eig.a0_le {J R} (h : Eig p (mix 1 C C) J (o', o') R Λ) (ok : p.Ok L1 L2) (hC : C.Symm σ) :
    p.a0 ≤ Ka (metric r) (kink C W) ⬝ᵥ R := by
  grw [Ka_dot, ← single_le_sum (fun k _ => mul_nonneg (sq_nonneg (r k)) ((h.psd ok).form (C.s * W k))) (mem_univ o), z.rho.1]
  --> ⊢ p.a0 ≤ 1 ^ 2 * tens (C.s * W o) (C.s * W o) ⬝ᵥ R
  have h0 : p.v0 ≤ tens (C.s * W o) (C.s * W o) (o', o') := by simpa [tens, sq, mul_mul_mul_comm _ (W _ _), hC.s_sq] using z.v0
  have h1 : nrm (tens (C.s * W o) (C.s * W o)) ≤ p.v1 := by grw [nrm_tens, ← sq, ← nsq_eq, nsq_sign hC, z.v1]
  generalize tens (C.s * W o) (C.s * W o) = u at *
  --> u : Y × Y → ℝ;  h0 : p.v0 ≤ u (o', o');  h1 : nrm u ≤ p.v1  ⊢ p.a0 ≤ 1 ^ 2 * u ⬝ᵥ R
  have v0 := ok.kink.2.2.2.1
  --> v0 : 0 ≤ p.v0
  have b : nrm (u - u (o', o') • Pi.single (o', o') 1) ≤ √(p.v1 ^ 2 - p.v0 ^ 2) :=
    le_sqrt_of_sq_le (by grw [pyth, nrm_single, single_one_dotProduct, h0, h1]; /-> ⊢ p.v1 ^ 2 - 2 * u (o', o') * u (o', o') + u (o', o') ^ 2 * 1 ^ 2 ≤ p.v1 ^ 2 - u (o', o') ^ 2 -/ linarith)
  have c := (abs_le'.1 (dot_le (u - u (o', o') • Pi.single (o', o') 1) (R - Pi.single (o', o') 1))).2
  --> c : -((u - u (o', o') • Pi.single (o', o') 1) ⬝ᵥ (R - Pi.single (o', o') 1)) ≤ nrm (u - u (o', o') • Pi.single (o', o') 1) * nrm (R - Pi.single (o', o') 1)
  grw [b, h.near] at c
  --> c : … ≤ √(p.v1 ^ 2 - p.v0 ^ 2) * (p.β / (p.lo - p.θ))
  simp [h.vac] at c
  --> c : u (o', o') ≤ √(p.v1 ^ 2 - p.v0 ^ 2) * (p.β / (p.lo - p.θ)) + u ⬝ᵥ R
  unfold Claims.a0
  --> ⊢ p.v0 - p.β / (p.lo - p.θ) * √(p.v1 ^ 2 - p.v0 ^ 2) ≤ 1 ^ 2 * u ⬝ᵥ R
  linarith

theorem Eig.le_g {J R} (h : Eig p (mix 1 A A) J (o, o) R Λ) (ok : p.Ok L1 L2) (hA : A.Symm σ) : Λ ≤ p.g1 := by
  have a : ∀ R, Pos R → p.lam ^ 2 * metric r ⬝ᵥ mix 1 A A *ᵥ R ≤ p.lam ^ 2 * p.g1 * metric r ⬝ᵥ R := pos_le fun v => by
    --> v : X → ℝ  ⊢ p.lam ^ 2 * metric r ⬝ᵥ mix 1 A A *ᵥ tens v v ≤ p.lam ^ 2 * p.g1 * metric r ⬝ᵥ tens v v
    simpa [Claims.γ, quad, mulVec_neg, mix_tens, dotProduct_sum, tens_smul, smul_tens, sq, mul_assoc, mul_sum,
      show tens (-v) (-v) = _ from funext fun _ => neg_mul_neg .., show tens (0 : Y → ℝ) (0 : Y → ℝ) = 0 from funext fun _ => mul_zero _]
      using (z.toKink hA).lyap 0 (-v)
  have b : 0 < metric r ⬝ᵥ R := by
    rw [metric_dot]
    --> ⊢ 0 < ∑ k, r k ^ 2 * R (k, k)
    exact sum_pos' (fun k _ => mul_nonneg (sq_nonneg _) (by simpa [tens_single] using (h.psd ok).form (Pi.single k 1)))
      ⟨o, mem_univ _, by simp [h.vac, z.rho.1]⟩
  have := a _ (h.psd ok)
  --> this : p.lam ^ 2 * metric r ⬝ᵥ mix 1 A A *ᵥ R ≤ p.lam ^ 2 * p.g1 * metric r ⬝ᵥ R
  rw [h.eig, dotProduct_smul, smul_eq_mul] at this
  --> this : p.lam ^ 2 * (Λ * metric r ⬝ᵥ R) ≤ p.lam ^ 2 * p.g1 * metric r ⬝ᵥ R
  exact le_of_mul_le_mul_left (by linarith) (mul_pos (pow_pos ok.kink.1 2) b)

end

end Sig
end

section -- X2.Vert
/-! Kato-Temple for the row transfer matrix. -/
namespace X2.Pf
open Finset Matrix Real
fast_order

variable {ι : Type} [Fintype ι] [DecidableEq ι] {M : Matrix ι ι ℝ} {J r ρ w u y : ι → ℝ} {o : ι} {θ H s T tv : ℝ}

theorem off_sq (vac : y o = 1) : nrm (y - Pi.single o 1) ^ 2 = nrm y ^ 2 - 1 := by
  rw [← one_smul ℝ (Pi.single o 1 : ι → ℝ), pyth, nrm_single, single_one_dotProduct, vac]; /-> ⊢ nrm y ^ 2 - 2 * 1 * 1 + 1 ^ 2 * 1 ^ 2 = nrm y ^ 2 - 1 -/ ring

omit [Fintype ι] [DecidableEq ι] in
theorem Sy.abs_sign (h : Sy M J) (o) (t : ℝ) : |J o * t| = |t| := abs_eq_iff_mul_self_eq.2 (by linear_combination t * t * h.sq o)

theorem Sy.row_le (h : Sy M J) (s0 : 0 ≤ s) (g : Rest M o s H) {Λ : ℝ} (vac : y o = 1) (e : M *ᵥ y = Λ • y + ρ) (hw : w o = 0) :
    |(M *ᵥ w) o| ≤ ((|Λ| + s) * nrm (y - Pi.single o 1) + nrm ρ) * nrm w := by
  have one (v) : ip J (Pi.single o 1) v = J o * v o := by rw [ip_comm]; /-> ⊢ ip J v (Pi.single o 1) = J o * v o -/ simp [ip]
  have k : J o * (M *ᵥ w) o = Λ * ip J (y - Pi.single o 1) w + ip J ρ w - ip J (y - Pi.single o 1) (M *ᵥ w - (M *ᵥ w) o • Pi.single o 1) := by
    simp only [sub_ip, ip_sub, ip_smul, h.adj y, e, add_ip, smul_ip, ip_comm J y (Pi.single o 1), one, vac, hw, Pi.single_eq_same]; /-> ⊢ J o * (M *ᵥ w) o = Λ * (ip J y w - J o * 0) + ip J ρ w - (Λ * ip J y w + ip J ρ w - J o * (M *ᵥ w) o - (M *ᵥ w) o * (J o * 1 - J o * 1)) -/ ring
  grw [← h.abs_sign o, k, abs_sub, abs_add_le, abs_mul, h.ip_le, h.ip_le, h.ip_le, g.le s0 hw]
  --> ⊢ |Λ| * (nrm (y - Pi.single o 1) * nrm w) + nrm ρ * nrm w + nrm (y - Pi.single o 1) * (s * nrm w) ≤ …
  linarith only

theorem Sy.quot (h : Sy M J) (s0 : 0 ≤ s) (s1 : s ≤ 0.5) (g : Rest M o s H) (vac : y o = 1) (hy : nrm y ^ 2 ≤ 1.16)
    (hρ : M *ᵥ y = (1 : ℝ) • y + ρ) (small : nrm ρ ≤ 0.001) (w) : ∃ t : ℝ, nrm (t • y) ≤ 2 * nrm w ∧ nrm (M *ᵥ w - t • y) ≤ 0.81 * nrm w := by
  have z : nrm (y - Pi.single o 1) ≤ 0.4 := le_of_sq (by linarith [off_sq vac])
  replace hy : nrm y ≤ 1.08 := le_of_sq (by linarith)
  obtain ⟨u, hu, e⟩ : ∃ u : ι → ℝ, u o = 0 ∧ u = w - w o • y := ⟨_, by simp [vac], rfl⟩
  have a := geo (l := Pi.single o 1) (w := u) (by simpa) y (w o)
  --> a : |Pi.single o 1 ⬝ᵥ y| * nrm u ≤ nrm (Pi.single o 1) * nrm y * nrm (u + w o • y)
  grw [single_one_dotProduct, nrm_single, vac, hy, eq_sub_iff_add_eq.1 e, abs_one, one_mul] at a
  --> a : nrm u ≤ 1 * 1.08 * nrm w
  have b := h.row_le s0 g vac hρ hu
  --> b : |(M *ᵥ u) o| ≤ ((|1| + s) * nrm (y - Pi.single o 1) + nrm ρ) * nrm u
  grw [abs_one, s1, z, small, a] at b
  --> b : |(M *ᵥ u) o| ≤ ((1 + 0.5) * 0.4 + 1e-3) * (1 * 1.08 * nrm w)
  have : 0 ≤ nrm w := norm_nonneg _
  refine ⟨(M *ᵥ u) o + w o, by grw [nrm_smul, hy, abs_add_le, b, apply_le w]; linarith, ?_⟩
  --> ⊢ nrm (M *ᵥ w - ((M *ᵥ u) o + w o) • y) ≤ 0.81 * nrm w
  grw [show M *ᵥ w - ((M *ᵥ u) o + w o) • y = M *ᵥ u - (M *ᵥ u) o • Pi.single o 1 - (M *ᵥ u) o • (y - Pi.single o 1) + w o • ρ by
    generalize (M *ᵥ u) o = t; rw [e, mulVec_sub, mulVec_smul, hρ]; /-> t : ℝ  ⊢ M *ᵥ w - (t + w o) • y = M *ᵥ w - w o • (1 • y + ρ) - t • Pi.single o 1 - t • (y - Pi.single o 1) + w o • ρ -/ module,
    nrm_add, nrm_sub, g.le s0 hu, nrm_smul, nrm_smul, z, small, b, apply_le w, s1, a]
  --> ⊢ 0.5 * (1 * 1.08 * nrm w) + ((1 + 0.5) * 0.4 + 1e-3) * (1 * 1.08 * nrm w) * 0.4 + nrm w * 1e-3 ≤ 0.81 * nrm w
  linarith

theorem Sy.exists_eig (h : Sy M J) (s0 : 0 ≤ s) (s1 : s ≤ 0.5) (g : Rest M o s H) (hr : nrm r = 1) (hρ : M *ᵥ r = r + ρ)
    (perp : r ⬝ᵥ ρ = 0) (small : nrm ρ ≤ 0.00001) (ho : 1 ≤ T * r o ^ 2) (T1 : T ≤ 1.16) :
    ∃ (x : ι → ℝ) (Λ : ℝ), M *ᵥ x = Λ • x ∧ x o = 1 ∧ |Λ - 1| ≤ 0.0003 ∧ nrm x ^ 2 ≤ T + 0.0003 := by
  have rr : r ⬝ᵥ r = 1 := by rw [← nrm_sq, hr, one_pow]
  have vac : r ⬝ᵥ M *ᵥ r = 1 := by simp [hρ, rr, perp]
  have r0 : r o ≠ 0 := fun k => by norm_num [k] at ho
  have r1 : |(r o)⁻¹| ^ 2 ≤ 1.16 := by grw [sq_abs, inv_pow, ← T1, inv_le_iff_one_le_mul₀ (by positivity), ho]
  obtain ⟨x, Λ, -, x2, x3, hΛ, eig, -⟩ := h.riccati (β := 3) (ξ := 0.0001) (lo := 0.9997) (θ := 0.81) (βc := nrm ρ) hr
    (by norm_num) (by norm_num) (by norm_num) (by linarith) (by rw [vac, hρ]; simp) (fun w hw => by
      --> w : ι → ℝ;  hw : r ⬝ᵥ w = 0
      --> ⊢ |r ⬝ᵥ M *ᵥ w| ≤ 3 * nrm w ∧ nrm (M *ᵥ w - (r ⬝ᵥ M *ᵥ w) • r) ≤ 0.81 * nrm w
      obtain ⟨t, a, b⟩ := h.quot (y := (r o)⁻¹ • r) (ρ := (r o)⁻¹ • ρ) s0 s1 g (by simp [r0]) (by rwa [nrm_smul, hr, mul_one])
        (by simp [mulVec_smul, hρ]) (by grw [nrm_smul, small, le_of_sq (b := 2) (r1.trans (by norm_num))]; norm_num) w
      --> t : ℝ;  a : nrm (t • (r o)⁻¹ • r) ≤ 2 * nrm w;  b : nrm (M *ᵥ w - t • (r o)⁻¹ • r) ≤ 0.81 * nrm w
      rw [smul_smul] at a b
      --> a : nrm ((t * (r o)⁻¹) • r) ≤ 2 * nrm w;  b : nrm (M *ᵥ w - (t * (r o)⁻¹) • r) ≤ 0.81 * nrm w
      generalize t * _ = t at a b
      --> a : nrm (t • r) ≤ 2 * nrm w;  b : nrm (M *ᵥ w - t • r) ≤ 0.81 * nrm w
      refine ⟨?_, (le_of_sq ?_).trans b⟩
      --> ⊢ |r ⬝ᵥ M *ᵥ w| ≤ 3 * nrm w
      · grw [dot_le, hr, ← sub_add_cancel (M *ᵥ w) (t • r), nrm_add]; /-> ⊢ 1 * (nrm (M *ᵥ w - t • r) + nrm (t • r)) ≤ 3 * nrm w -/ linarith only [a, b, show 0 ≤ nrm w from norm_nonneg _]
      --> ⊢ nrm (M *ᵥ w - (r ⬝ᵥ M *ᵥ w) • r) ^ 2 ≤ nrm (M *ᵥ w - t • r) ^ 2
      · rw [pyth, pyth, hr]; linarith [sq_nonneg (t - r ⬝ᵥ M *ᵥ w)]) (by linarith) (by linarith)
  --> x : ι → ℝ;  Λ : ℝ;  x2 : nrm (x - r) ≤ 1e-4;  x3 : nrm x ^ 2 = 1 + nrm (x - r) ^ 2
  --> hΛ : |Λ - r ⬝ᵥ M *ᵥ r| ≤ 3 * 1e-4;  eig : M *ᵥ x = Λ • x
  have a : r o ^ 2 - 0.0002 ≤ x o ^ 2 := by
    have := neg_le_abs (r o * (x - r) o)
    --> this : -(r o * (x - r) o) ≤ |r o * (x - r) o|
    grw [abs_mul, apply_le (x - r), apply_le r, hr, x2, Pi.sub_apply] at this
    --> this : -(r o * (x o - r o)) ≤ 1 * 1e-4
    linarith only [this, sq_nonneg (x o - r o)]
  have T0 := pos_of_mul_pos_left (one_pos.trans_le ho) (sq_nonneg _)
  --> T0 : 0 < T
  have r2 : 1 ≤ 1.16 * r o ^ 2 := by grw [← T1, ← ho]
  have x0 : 0 < x o ^ 2 := by linarith only [a, r2]
  refine ⟨(x o)⁻¹ • x, Λ, by rw [mulVec_smul, eig, smul_comm], by simp [sq_pos_iff.1 x0], by rw [vac] at hΛ; linarith only [hΛ], ?_⟩
  --> ⊢ nrm ((x o)⁻¹ • x) ^ 2 ≤ T + 3e-4
  grw [nrm_smul, mul_pow, sq_abs, inv_pow, inv_mul_le_iff₀ x0, x3, x2, ← a]
  --> ⊢ 1 + 1e-4 ^ 2 ≤ (r o ^ 2 - 2e-4) * (T + 3e-4)
  linarith only [ho, r2, T1]

omit [DecidableEq ι] in
/-- `u` lies in a ball of Apollonius around a multiple of `y`. -/
theorem Sy.ball (h : Sy M J) {u y : ι → ℝ} {Λ : ℝ} (s0 : 0 ≤ s) (s1 : s ≤ Λ) (k : nrm (y - Λ • u) ≤ s * nrm u) :
    (Λ ^ 2 - s ^ 2) * |ip J u y| ≤ Λ * |ip J y y| + s * nrm y * nrm y := by
  have a : 0 ≤ Λ ^ 2 - s ^ 2 := by grw [← s1, sub_self]
  have b : nrm ((Λ ^ 2 - s ^ 2) • u - Λ • y) ≤ s * nrm y := le_of_sq <| by
    --> ⊢ nrm ((Λ ^ 2 - s ^ 2) • u - Λ • y) ^ 2 ≤ (s * nrm y) ^ 2
    have := pow_le_pow_left₀ (by positivity) k 2
    --> this : nrm (y - Λ • u) ^ 2 ≤ (s * nrm u) ^ 2
    simp only [pyth, nrm_smul, abs_of_nonneg a, dotProduct_smul, smul_dotProduct, dotProduct_comm y, smul_eq_mul] at this ⊢
    --> this : nrm y ^ 2 - 2 * Λ * u ⬝ᵥ y + Λ ^ 2 * nrm u ^ 2 ≤ (s * nrm u) ^ 2
    --> ⊢ ((Λ ^ 2 - s ^ 2) * nrm u) ^ 2 - 2 * Λ * ((Λ ^ 2 - s ^ 2) * u ⬝ᵥ y) + Λ ^ 2 * nrm y ^ 2 ≤ (s * nrm y) ^ 2
    linear_combination (Λ ^ 2 - s ^ 2) * this
  grw [← b, ← h.ip_le, sub_ip, ← abs_sub_abs_le_abs_sub]
  --> ⊢ (Λ ^ 2 - s ^ 2) * |ip J u y| ≤ Λ * |ip J y y| + (|ip J ((Λ ^ 2 - s ^ 2) • u) y| - |ip J (Λ • y) y|)
  simp [smul_ip, abs_of_nonneg a, abs_of_nonneg (s0.trans s1)]

theorem Sy.half (h : Sy M J) (s0 : 0 ≤ s) (g : Rest M o s H) {Λ : ℝ} (s1 : s < Λ) (hu : u o = 0) (e : y = Λ • u - M *ᵥ u) :
    2 * (Λ - s) * |ip J u y| ≤ |ip J y y| + nrm y * nrm y := by
  have one (v) : ip J v (Pi.single o 1) = J o * v o := by simp [ip]
  have a := h.ball (u := u) (y := y - y o • Pi.single o 1) s0 s1.le <| by
    --> ⊢ nrm (y - y o • Pi.single o 1 - Λ • u) ≤ s * nrm u
    grw [← g.le s0 hu, ← one_mul (nrm (M *ᵥ u - _)), show (1 : ℝ) * _ = |-1| * nrm (M *ᵥ u - _) by rw [abs_neg, abs_one], ← nrm_smul]
    --> ⊢ nrm (y - y o • Pi.single o 1 - Λ • u) ≤ nrm (-1 • (M *ᵥ u - (M *ᵥ u) o • Pi.single o 1))
    exact (congrArg nrm (by simp only [e, Pi.sub_apply, Pi.smul_apply, hu, smul_zero]; module)).le
  --> a : (Λ ^ 2 - s ^ 2) * |ip J u (y - y o • Pi.single o 1)| ≤ Λ * |ip J (y - y o • Pi.single o 1) (y - y o • Pi.single o 1)| + s * nrm (y - y o • Pi.single o 1) * nrm (y - y o • Pi.single o 1)
  have b := h.ip_le (y - y o • Pi.single o 1) (y - y o • Pi.single o 1)
  --> b : |ip J (y - y o • Pi.single o 1) (y - y o • Pi.single o 1)| ≤ nrm (y - y o • Pi.single o 1) * nrm (y - y o • Pi.single o 1)
  have c : |ip J (y - y o • Pi.single o 1) (y - y o • Pi.single o 1)| ≤ |ip J y y - J o * y o ^ 2| := le_of_eq <| congrArg abs <| by
    --> ⊢ ip J (y - y o • Pi.single o 1) (y - y o • Pi.single o 1) = ip J y y - J o * y o ^ 2
    simp only [sub_ip, ip_sub, ip_smul, smul_ip, ip_comm J _ y, one, Pi.sub_apply, Pi.smul_apply, Pi.single_eq_same, smul_eq_mul]; /-> ⊢ ip J y y - y o * (J o * y o) - y o * (J o * (y o - y o * 1)) = ip J y y - J o * y o ^ 2 -/ ring
  grw [abs_sub, h.abs_sign, abs_sq] at c
  --> c : |ip J (y - y o • Pi.single o 1) (y - y o • Pi.single o 1)| ≤ |ip J y y| + y o ^ 2
  rw [ip_sub J u, ip_smul, one, hu, mul_zero, mul_zero, sub_zero, mul_assoc] at a
  --> a : (Λ ^ 2 - s ^ 2) * |ip J u y| ≤ … + s * (nrm (y - y o • Pi.single o 1) * nrm (y - y o • Pi.single o 1))
  rw [← pow_two, pyth, nrm_single, single_one_dotProduct] at a b
  --> a : (Λ ^ 2 - s ^ 2) * |ip J u y| ≤ … + s * (nrm y ^ 2 - 2 * y o * y o + y o ^ 2 * 1 ^ 2)
  --> b : |ip J (y - y o • Pi.single o 1) (y - y o • Pi.single o 1)| ≤ nrm y ^ 2 - 2 * y o * y o + y o ^ 2 * 1 ^ 2
  obtain ⟨_, l⟩ : 0 < Λ - s ∧ 0 < Λ + s := by constructor <;> linarith only [s0, s1]
  exact le_of_mul_le_mul_left (by linear_combination 2 * a + (Λ - s) * b + (Λ + s) * c) l

theorem Sy.sharp (h : Sy M J) (s0 : 0 ≤ s) (g : Rest M o s H) (hr : nrm r = 1) (hρ : M *ᵥ r = r + ρ) (perp : r ⬝ᵥ ρ = 0)
    (small : nrm ρ ≤ 0.00001) (hν : 0.5 ≤ ip J r r) (s1 : s ≤ 0.5) {x} {Λ : ℝ} (eig : M *ᵥ x = Λ • x) (vac : x o = 1) (hΛ : |Λ - 1| ≤ 0.0003) :
    |ip J r (Λ • r - M *ᵥ r)| ≤ 1.0005 * ((nrm ρ + nrm ρ / ip J r r) / 2) * (nrm ρ / ip J r r) / (1 - s) := by
  obtain ⟨l0, l1⟩ : 0.9997 ≤ Λ ∧ Λ ≤ 1.0003 := by rw [abs_le] at hΛ; /-> hΛ : -3e-4 ≤ Λ - 1 ∧ Λ - 1 ≤ 3e-4 -/ constructor <;> linarith
  have ν0 : 0 < ip J r r := by linarith
  obtain ⟨y, hy⟩ : ∃ y, Λ • r - M *ᵥ r = y := ⟨_, rfl⟩
  have e : y = (Λ - 1) • r - ρ := by rw [← hy, hρ]; /-> ⊢ Λ • r - (r + ρ) = (Λ - 1) • r - ρ -/ module
  have a := h.half s0 g (u := r - r o • x) (y := y) (Λ := Λ) (by linarith) (by simp [vac]) (by rw [mulVec_sub, mulVec_smul, eig, ← hy]; /-> ⊢ Λ • r - M *ᵥ r = Λ • (r - r o • x) - (M *ᵥ r - r o • Λ • x) -/ module)
  --> a : 2 * (Λ - s) * |ip J (r - r o • x) y| ≤ |ip J y y| + nrm y * nrm y
  rw [sub_ip, smul_ip, show ip J x y = 0 by rw [← hy, ip_sub, h.adj, eig, ip_smul, smul_ip, sub_self], mul_zero, sub_zero] at a
  --> a : 2 * (Λ - s) * |ip J r y| ≤ |ip J y y| + nrm y * nrm y
  have b : ip J r r * nrm y ≤ nrm ρ + |ip J r y| := by
    have := geo (l := J * r) (w := (ip J r y / ip J r r) • r - y) (by simp [← ip.eq_1, ν0.ne']) r (Λ - 1 - ip J r y / ip J r r)
    --> this : |(J * r) ⬝ᵥ r| * nrm ((ip J r y / ip J r r) • r - y) ≤ nrm (J * r) * nrm r * nrm ((ip J r y / ip J r r) • r - y + (Λ - 1 - ip J r y / ip J r r) • r)
    rw [h.nrm_mul, hr, ← ip, abs_of_pos ν0, show ∀ t : ℝ, t • r - y + (Λ - 1 - t) • r = ρ from fun t => by rw [e]; module] at this
    --> this : ip J r r * nrm ((ip J r y / ip J r r) • r - y) ≤ 1 * 1 * nrm ρ
    have k := nrm_sub ((ip J r y / ip J r r) • r) ((ip J r y / ip J r r) • r - y)
    --> k : nrm ((ip J r y / ip J r r) • r - ((ip J r y / ip J r r) • r - y)) ≤ nrm ((ip J r y / ip J r r) • r) + nrm ((ip J r y / ip J r r) • r - y)
    rw [sub_sub_cancel, nrm_smul, hr, abs_div, abs_of_pos ν0] at k
    --> k : nrm y ≤ |ip J r y| / ip J r r * 1 + nrm ((ip J r y / ip J r r) • r - y)
    grw [k, mul_add, this]
    --> ⊢ ip J r r * (|ip J r y| / ip J r r * 1) + 1 * 1 * nrm ρ ≤ nrm ρ + |ip J r y|
    exact le_of_eq (by field)
  have c : |ip J y y| ≤ |Λ - 1| * |ip J r y| + nrm ρ * nrm y := by
    nth_rw 1 [e]
    --> ⊢ |ip J ((Λ - 1) • r - ρ) y| ≤ |Λ - 1| * |ip J r y| + nrm ρ * nrm y
    grw [sub_ip, abs_sub, smul_ip, abs_mul, h.ip_le ρ]
  have d : |Λ - 1| ≤ nrm y := by simpa [e, perp, ← nrm_sq, hr] using dot_le r y
  have y0 : nrm y ≤ 0.001 := by grw [e, nrm_sub, nrm_smul, hr]; /-> ⊢ |Λ - 1| * 1 + nrm ρ ≤ 1e-3 -/ linarith
  have D : |ip J r y| ≤ 3 * nrm y * nrm y := by
    grw [h.ip_le y, s1] at a
    --> a : 2 * (Λ - 0.5) * |ip J r y| ≤ nrm y * nrm y + nrm y * nrm y
    grw [← l0] at a
    --> a : 2 * (0.9997 - 0.5) * |ip J r y| ≤ nrm y * nrm y + nrm y * nrm y
    linarith [mul_self_nonneg (nrm y)]
  obtain ⟨_, _, _⟩ : 0 ≤ nrm y ∧ 0 ≤ nrm ρ ∧ 0 ≤ |ip J r y| := by simp
  rw [hy]
  --> ⊢ |ip J r y| ≤ 1.0005 * ((nrm ρ + nrm ρ / ip J r r) / 2) * (nrm ρ / ip J r r) / (1 - s)
  clear hy e vac eig perp hρ hr g h hΛ
  generalize nrm y = y, nrm ρ = p, |ip J r _| = t, ip J r r = ν at *
  --> y p t ν : ℝ;  small : p ≤ 1e-5;  hν : 0.5 ≤ ν;  ν0 : 0 < ν
  --> a : 2 * (Λ - s) * t ≤ |ip J y✝ y✝| + y * y;  b : ν * y ≤ p + t
  --> c : |ip J y✝ y✝| ≤ |Λ - 1| * t + p * y;  d : |Λ - 1| ≤ y;  y0 : y ≤ 1e-3;  D : t ≤ 3 * y * y
  --> left✝¹ : 0 ≤ y;  left✝ : 0 ≤ p;  right✝ : 0 ≤ t  ⊢ t ≤ 1.0005 * ((p + p / ν) / 2) * (p / ν) / (1 - s)
  have y1 : y ≤ 0.000021 := by nth_grw 1 [y0] at D; grw [← hν] at b; /-> b : 0.5 * y ≤ p + t;  D : t ≤ 3 * 1e-3 * y -/ linarith
  have y2 : y ≤ 1.00013 * (p / ν) := by
    nth_grw 1 [y1] at D
    --> D : t ≤ 3 * 21e-6 * y
    rw [← mul_div_assoc, le_div_iff₀ ν0]
    --> ⊢ y * ν ≤ 1.00013 * p
    linarith [mul_le_mul_of_nonneg_left hν ‹0 ≤ y›]
  obtain ⟨l0, l1⟩ : 0.999979 ≤ Λ ∧ Λ ≤ 1.000021 := by rw [abs_le] at d; /-> d : -y ≤ Λ - 1 ∧ Λ - 1 ≤ y -/ constructor <;> linarith
  grw [← l0, c, d.trans y1] at a
  --> a : 2 * (0.999979 - s) * t ≤ 21e-6 * t + p * y + y * y
  grw [y2, y2] at a
  --> a : 2 * (0.999979 - s) * t ≤ 21e-6 * t + p * (1.00013 * (p / ν)) + 1.00013 * (p / ν) * (1.00013 * (p / ν))
  have : s * t ≤ 0.5 * t := by gcongr
  rw [le_div_iff₀ (by grw [s1]; /-> ⊢ 0 < 1 - 0.5 -/ norm_num)]
  --> ⊢ t * (1 - s) ≤ 1.0005 * ((p + p / ν) / 2) * (p / ν)
  linarith only [a, this, ‹0 ≤ t›, show 0 ≤ p * (p / ν) by positivity, sq_nonneg (p / ν)]

theorem Sy.vert_unit (h : Sy M J) (s0 : 0 ≤ s) (g : Rest M o s H) (hr : nrm r = 1) (hρ : M *ᵥ r = r + ρ)
    (perp : r ⬝ᵥ ρ = 0) (small : nrm ρ ≤ 0.00001) (hν : 0.5 ≤ ip J r r) (s1 : s ≤ 0.5) (ho : 1 ≤ T * r o ^ 2) (T1 : T ≤ 1.16) {L : ℕ} (hL : 2 ≤ L) :
    ∃ Λ, |trace (M ^ L) - Λ ^ L| ≤ s ^ (L - 2) * H + (s + (1.0003 + s) * (T - 0.9997)) ^ L ∧ 0.9997 ≤ Λ ∧
      |log Λ - log (ip J r (M *ᵥ r) / ip J r r)| ≤ 1.0009 / (1 - s) * (nrm ρ ^ 2 * ((1 / ip J r r) ^ 2 * ((1 + 1 / ip J r r) / 2))) := by
  obtain ⟨x, Λ, eig, vac, hΛ, hx⟩ := h.exists_eig s0 s1 g hr hρ perp small ho T1
  --> x : ι → ℝ;  Λ : ℝ;  eig : M *ᵥ x = Λ • x;  vac : x o = 1;  hΛ : |Λ - 1| ≤ 3e-4
  --> hx : nrm x ^ 2 ≤ T + 3e-4
  obtain ⟨lo, hi⟩ : 0.9997 ≤ Λ ∧ |Λ| ≤ 1.0003 := by rw [abs_le] at hΛ ⊢; /-> hΛ : -3e-4 ≤ Λ - 1 ∧ Λ - 1 ≤ 3e-4  ⊢ 0.9997 ≤ Λ ∧ -1.0003 ≤ Λ ∧ Λ ≤ 1.0003 -/ and_intros <;> linarith
  have ν0 : 0 < ip J r r := by linarith
  have z : nrm (x - Pi.single o 1) ^ 2 ≤ T - 0.9997 := by linarith [off_sq vac]
  refine ⟨Λ, ?_, lo, abs_log_sub_le (by norm_num) lo ?_ ?_⟩
  --> ⊢ |(M ^ L).trace - Λ ^ L| ≤ s ^ (L - 2) * H + (s + (1.0003 + s) * (T - 0.9997)) ^ L
  · grw [g.trace_le s0 (by positivity) (fun w => h.row_le s0 g vac (eig.trans (add_zero _).symm)) eig vac le_rfl hL,
      show nrm (0 : ι → ℝ) = 0 from norm_zero, add_zero, mul_assoc, ← pow_two, hi, z]
  --> ⊢ 0.9997 ≤ ip J r (M *ᵥ r) / ip J r r
  · have := h.ip_le r ρ
    --> this : |ip J r ρ| ≤ nrm r * nrm ρ
    rw [hr, abs_le] at this
    --> this : -(1 * nrm ρ) ≤ ip J r ρ ∧ ip J r ρ ≤ 1 * nrm ρ
    rw [le_div_iff₀ ν0, hρ, ip_add]; /-> ⊢ 0.9997 * ip J r r ≤ ip J r r + ip J r ρ -/ linarith
  --> ⊢ |Λ - ip J r (M *ᵥ r) / ip J r r| ≤ … * 0.9997
  have : 0 < 1 - s := by linarith
  grw [sub_div' ν0.ne', abs_div, abs_of_pos ν0, ← ip_smul, ← ip_sub, h.sharp s0 g hr hρ perp small hν s1 eig vac hΛ,
    show (1.0005 : ℝ) ≤ 1.0009 * 0.9997 by norm_num]
  --> ⊢ 1.0009 * 0.9997 * ((nrm ρ + nrm ρ / ip J r r) / 2) * (nrm ρ / ip J r r) / (1 - s) / ip J r r ≤ …
  exact le_of_eq (by field)

theorem Sy.vert (h : Sy M J) (θ0 : 0 ≤ θ) (g : Rest M o θ H) {a b c z0 z1 μ F τ : ℝ} {L : ℕ} (hL : 2 ≤ L)
    (ha : M *ᵥ r ⬝ᵥ M *ᵥ r = a) (hb : r ⬝ᵥ M *ᵥ r = b) (hc : r ⬝ᵥ r = c) (h0 : ip J r r = z0)
    (h1 : ip J r (M *ᵥ r) = z1) (c0 : 0 < c) (p0 : 0 < z0) (p1 : 0 < z1) (μ0 : 0 < μ) (hμ : μ ≤ b / c) (ho : c ≤ T * r o ^ 2) (T1 : T ≤ 1.16)
    (hE : c / z0 ≤ 2) (hF : log (a * c / b ^ 2) * ((c / z0) ^ 2 * ((1 + c / z0) / 2)) ≤ F) (F1 : F ≤ 0.00000000009)
    (hs : θ / μ = s) (s1 : s ≤ 0.5)
    (hτ : 1.01 * (s ^ (L - 2) * (H / μ ^ 2) + (s + (1.0003 + s) * (T - 0.9997)) ^ L) / 0.9997 ^ L ≤ τ) (τ1 : τ ≤ 0.01) :
    Near (trace (M ^ L)) (L * (log z1 - log z0)) (L * (1.001 / (1 - s) * F) + τ) := by
  obtain ⟨k, k0, rfl⟩ : ∃ k : ℝ, 0 < k ∧ k * k = c := ⟨√c, by positivity, mul_self_sqrt c0.le⟩
  obtain ⟨m, rfl⟩ : ∃ m, m * (k * k) = b := ⟨b / (k * k), by field⟩
  rw [mul_div_cancel_right₀ _ c0.ne'] at hμ
  --> hμ : μ ≤ m
  have m0 := μ0.trans_le hμ
  --> m0 : 0 < m
  obtain ⟨r, rfl⟩ : ∃ r', k • r' = r := ⟨_, smul_inv_smul₀ k0.ne' _⟩
  obtain ⟨M, rfl⟩ : ∃ M', m • M' = M := ⟨_, smul_inv_smul₀ m0.ne' _⟩
  --> ⊢ Near ((m • M) ^ L).trace (↑L * (log z1 - log z0)) (↑L * (1.001 / (1 - s) * F) + τ)
  obtain ⟨ρ, hρ⟩ : ∃ ρ, M *ᵥ r = r + ρ := ⟨M *ᵥ r - r, by simp⟩
  have H0 : 0 ≤ H := le_trans (by unfold fsq; positivity) g.hs
  replace h : Sy M J := ⟨h.sq, fun i k => by simpa [mul_left_comm _ m, m0.ne'] using h.symm i k⟩
  replace g : Rest M o (θ / μ) (H / μ ^ 2) := by
    refine ⟨fun x hx => ?_, ?_⟩
    --> x : ι → ℝ;  hx : x o = 0  ⊢ ∑ i ∈ univ.erase o, (M *ᵥ x) i ^ 2 ≤ (θ / μ) ^ 2 * nsq x
    · grw [nsq_eq, hμ, div_pow, div_mul_eq_mul_div, le_div_iff₀' (by positivity), ← nsq_eq, ← g.op x hx, mul_sum]
      --> ⊢ ∑ i ∈ univ.erase o, m ^ 2 * (M *ᵥ x) i ^ 2 ≤ ∑ i ∈ univ.erase o, ((m • M) *ᵥ x) i ^ 2
      simp [smul_mulVec, mul_pow]
    --> ⊢ fsq M ≤ H / μ ^ 2
    · grw [hμ, le_div_iff₀' (by positivity), ← g.hs]
      --> ⊢ m ^ 2 * fsq M ≤ fsq (m • M)
      simp [fsq, mul_pow, mul_sum]
  simp only [smul_mulVec, mulVec_smul, smul_dotProduct, dotProduct_smul, smul_eq_mul, ip_smul, smul_ip] at ha hb hc h0 h1
  --> ha : k * (m * (k * (m * M *ᵥ r ⬝ᵥ M *ᵥ r))) = a;  hb : k * (m * (k * r ⬝ᵥ M *ᵥ r)) = m * (k * k)
  --> hc : k * (k * r ⬝ᵥ r) = k * k;  h0 : k * (k * ip J r r) = z0
  --> h1 : k * (m * (k * ip J r (M *ᵥ r))) = z1
  have rr : r ⬝ᵥ r = 1 := by field_simp at hc; /-> hc : r ⬝ᵥ r = 1 -/ exact hc
  have perp : r ⬝ᵥ ρ = 0 := by field_simp at hb; /-> hb : r ⬝ᵥ M *ᵥ r = 1 -/ simpa [hρ, rr] using hb
  have hr : nrm r = 1 := (pow_eq_one_iff_of_nonneg (by positivity) two_ne_zero).1 ((nrm_sq r).trans rr)
  have ν0 : 0 < ip J r r := by simpa [← h0, k0] using p0
  have ν1 : ip J r r ≤ 1 := by grw [le_abs_self (ip ..), h.ip_le, hr, one_mul]
  rw [show k * k / z0 = 1 / ip J r r by rw [← h0]; field] at hE hF
  --> hF : log (a * (k * k) / (m * (k * k)) ^ 2) * ((1 / ip J r r) ^ 2 * ((1 + 1 / ip J r r) / 2)) ≤ F
  --> hE : 1 / ip J r r ≤ 2
  rw [show a * (k * k) / (m * (k * k)) ^ 2 = 1 + nrm ρ ^ 2 by
    rw [← ha, hρ, nrm_sq]; simp [dotProduct_comm ρ r, perp, rr]; field] at hF
  --> hF : log (1 + nrm ρ ^ 2) * ((1 / ip J r r) ^ 2 * ((1 + 1 / ip J r r) / 2)) ≤ F
  have hν : 0.5 ≤ ip J r r := by linarith [(div_le_iff₀ ν0).1 hE]
  have f1 : nrm ρ ^ 2 * ((1 / ip J r r) ^ 2 * ((1 + 1 / ip J r r) / 2)) ≤ F * (1 + nrm ρ ^ 2) := by
    grw [← hF, ← one_sub_inv_le_log_of_pos (by positivity)]; /-> ⊢ … ≤ (1 - (1 + nrm ρ ^ 2)⁻¹) * ((1 / ip J r r) ^ 2 * ((1 + 1 / ip J r r) / 2)) * (1 + nrm ρ ^ 2) -/ exact le_of_eq (by field)
  have F0 : 0 ≤ F := nonneg_of_mul_nonneg_left (le_trans (by positivity) f1) (by positivity)
  have small : nrm ρ ≤ 0.00001 := le_of_sq (by grw [ν1, ν1, F1] at f1; /-> f1 : nrm ρ ^ 2 * ((1 / 1) ^ 2 * ((1 + 1 / 1) / 2)) ≤ 9e-11 * (1 + nrm ρ ^ 2)  ⊢ nrm ρ ^ 2 ≤ 1e-5 ^ 2 -/ linarith)
  have s0 : 0 ≤ s := hs ▸ by positivity
  obtain ⟨Λ, d, lo, hΛ⟩ := h.vert_unit s0 (hs ▸ g) hr hρ perp small hν s1
    (le_of_mul_le_mul_left (by rw [Pi.smul_apply, smul_eq_mul] at ho; linarith only [ho]) c0) T1 hL
  --> Λ : ℝ
  --> d : |(M ^ L).trace - Λ ^ L| ≤ s ^ (L - 2) * (H / μ ^ 2) + (s + (1.0003 + s) * (T - 0.9997)) ^ L
  --> lo : 0.9997 ≤ Λ
  --> hΛ : |log Λ - log (ip J r (M *ᵥ r) / ip J r r)| ≤ 1.0009 / (1 - s) * (nrm ρ ^ 2 * ((1 / ip J r r) ^ 2 * ((1 + 1 / ip J r r) / 2)))
  have t1 : 0 < 1 - s := by linarith only [s1]
  grw [← d] at hτ
  --> hτ : 1.01 * |(M ^ L).trace - Λ ^ L| / 0.9997 ^ L ≤ τ
  have τ0 : 0 ≤ τ := le_trans (by positivity) hτ
  grw [div_le_iff₀ (by positivity), lo] at hτ
  --> hτ : 1.01 * |(M ^ L).trace - Λ ^ L| ≤ τ * Λ ^ L
  obtain ⟨n0, n1, n2⟩ := log_pow .. ▸ near_of_abs (pow_pos (by linarith only [lo]) _) hτ τ1
  --> n0 : 0 < (M ^ L).trace;  n1 : ↑L * log Λ - τ ≤ log (M ^ L).trace
  --> n2 : log (M ^ L).trace ≤ ↑L * log Λ + τ
  replace hΛ : |log Λ - log (z1 / z0 / m)| ≤ 1.001 / (1 - s) * F := by
    grw [show z1 / z0 / m = ip J r (M *ᵥ r) / ip J r r by rw [← h0, ← h1]; field, hΛ, f1, small,
      ← show (1.0009 * (1 + 0.00001 ^ 2) : ℝ) ≤ 1.001 by norm_num]
    --> ⊢ 1.0009 / (1 - s) * (F * (1 + 1e-5 ^ 2)) ≤ 1.0009 * (1 + 1e-5 ^ 2) / (1 - s) * F
    exact le_of_eq (by ring)
  rw [log_div (by positivity) m0.ne', log_div p1.ne' p0.ne', abs_le] at hΛ
  --> hΛ : -(1.001 / (1 - s) * F) ≤ log Λ - (log z1 - log z0 - log m) ∧ log Λ - (log z1 - log z0 - log m) ≤ 1.001 / (1 - s) * F
  rw [Near, smul_pow, trace_smul, smul_eq_mul, log_mul (by positivity) n0.ne', log_pow]
  --> ⊢ 0 < m ^ L * (M ^ L).trace ∧ ↑L * (log z1 - log z0) - (↑L * (1.001 / (1 - s) * F) + τ) ≤ ↑L * log m + log (M ^ L).trace ∧ ↑L * log m + log (M ^ L).trace ≤ ↑L * (log z1 - log z0) + (↑L * (1.001 / (1 - s) * F) + τ)
  exact ⟨by positivity, by linear_combination n1 + (L : ℝ) * hΛ.1, by linear_combination n2 + (L : ℝ) * hΛ.2⟩

end X2.Pf
end

section -- Sig.Total
/-! From the five horizontal eigenvalues to the partition function. -/
namespace Sig
open Matrix Real X2 X2.Pf
fast_order
set_option maxHeartbeats 200000

variable {B X : Type} [Fintype B] [Fintype X] [DecidableEq B] [DecidableEq X] {p : Claims} {L1 L2 : ℕ} [NeZero L1] [NeZero L2]
  {N : Net B} {A : Mps B X} {σ : B → ℝ} {o : ZMod L1 → B} {l0 l1 la lb lc φ : ℝ}

def Row (p : Claims) (N : Net B) (A : Mps B X) (L : ℕ) [NeZero L] (o : ZMod L → B) : Prop :=
  Rest (N.row L) o p.θv p.Hv ∧ exp (L * -0.000152) ≤ state A L o ^ 2

theorem total (ok : p.Ok L1 L2) (hN : N.Symm σ) (g : Row p N A L1 o) (φ1 : φ ≤ p.kq * (p.qq + p.r2) + 3 * p.τ3)
    (fid : la + lc - 2 * lb ≤ exp ((p.n1 + p.n2 + 2 : ℕ) * (log p.g1 - lc + 5 * p.h L1)) * φ) (φ0 : 0 ≤ φ)
    (hb : 2 * log p.lam + lc - la ≤ 5 * p.h L1 ∧ log p.lam + lc - lb ≤ 8 * p.h L1) (hc : lc ≤ log p.g1) (h0 : log p.lam0 - p.h L1 ≤ l0) (h1 : log p.lam1 - p.h L1 ≤ l1) :
    |trace (mix N.j A A ^ L1) - exp (L1 * l0)| ≤ 0.04 * p.tail L1 → |trace (mix N.j A (N.grow A) ^ L1) - exp (L1 * l1)| ≤ 0.04 * p.tail L1 →
    |trace (mix 1 (N.grow A) (N.grow A) ^ L1) - exp (L1 * la)| ≤ p.tail L1 →
    |trace (mix 1 A (N.grow A) ^ L1) - exp (L1 * lb)| ≤ 0.04 * p.tail L1 → |trace (mix 1 A A ^ L1) - exp (L1 * lc)| ≤ 0.04 * p.tail L1 →
    0 < N.Z L1 L2 ∧ |log (N.Z L1 L2) / (L1 * L2) - (l1 - l0)| ≤ p.kv L1 * φ + p.finite L1 L2 := by
  rw [← ip_state, ← ip_state, ← dot_state, ← dot_state, ← dot_state, ← row_state, Z_eq]
  obtain ⟨g, vac⟩ := g
  --> g : Rest (N.row L1) o p.θv p.Hv;  vac : rexp (↑L1 * -152e-6) ≤ state A L1 o ^ 2  ⊢ (long)
  obtain ⟨ha, hb⟩ := hb
  --> ha : 2 * log p.lam + lc - la ≤ 5 * p.h L1;  hb : log p.lam + lc - lb ≤ 8 * p.h L1  ⊢ (long)
  have sy := sy_row L1 hN
  --> sy : Sy (N.row L1) fun u => ∏ x, N.j (u x)  ⊢ (long)
  generalize state A L1 = r, N.row L1 = M, (fun u : ZMod L1 → B => ∏ x, N.j (u x)) = J at *
  --> r : (ZMod L1 → B) → ℝ;  M : Matrix (ZMod L1 → B) (ZMod L1 → B) ℝ;  J : (ZMod L1 → B) → ℝ
  --> g : Rest M o p.θv p.Hv;  vac : rexp (↑L1 * -152e-6) ≤ r o ^ 2;  sy : Sy M J
  --> ⊢ |ip J r r - rexp (↑L1 * l0)| ≤ 4e-2 * p.tail L1 → |ip J r (M *ᵥ r) - rexp (↑L1 * l1)| ≤ 4e-2 * p.tail L1 → |M *ᵥ r ⬝ᵥ M *ᵥ r - rexp (↑L1 * la)| ≤ p.tail L1 → |r ⬝ᵥ M *ᵥ r - rexp (↑L1 * lb)| ≤ 4e-2 * p.tail L1 → |r ⬝ᵥ r - rexp (↑L1 * lc)| ≤ 4e-2 * p.tail L1 → 0 < (M ^ L2).trace ∧ |log (M ^ L2).trace / (↑L1 * ↑L2) - (l1 - l0)| ≤ p.kv L1 * φ + p.finite L1 L2
  have le : ip J r r ≤ r ⬝ᵥ r := by grw [← nrm_sq, sq, ← sy.ip_le, ← le_abs_self]
  have big : r o ^ 2 ≤ r ⬝ᵥ r := by grw [← nrm_sq, ← apply_le r o, sq_abs]
  generalize ea : M *ᵥ r ⬝ᵥ M *ᵥ r = a, eb : r ⬝ᵥ M *ᵥ r = b, ec : r ⬝ᵥ r = c, e0 : ip J r r = z, e1 : ip J r (M *ᵥ r) = w at *
  --> a b c z w : ℝ;  ea : M *ᵥ r ⬝ᵥ M *ᵥ r = a;  eb : r ⬝ᵥ M *ᵥ r = b;  ec : r ⬝ᵥ r = c;  e0 : ip J r r = z
  --> e1 : ip J r (M *ᵥ r) = w;  le : z ≤ c;  big : r o ^ 2 ≤ c
  --> ⊢ |z - rexp (↑L1 * l0)| ≤ 4e-2 * p.tail L1 → |w - rexp (↑L1 * l1)| ≤ 4e-2 * p.tail L1 → |a - rexp (↑L1 * la)| ≤ p.tail L1 → |b - rexp (↑L1 * lb)| ≤ 4e-2 * p.tail L1 → |c - rexp (↑L1 * lc)| ≤ 4e-2 * p.tail L1 → …
  intro z0 w0 a0 b0 c0
  --> z0 : |z - rexp (↑L1 * l0)| ≤ 4e-2 * p.tail L1;  w0 : |w - rexp (↑L1 * l1)| ≤ 4e-2 * p.tail L1
  --> a0 : |a - rexp (↑L1 * la)| ≤ p.tail L1;  b0 : |b - rexp (↑L1 * lb)| ≤ 4e-2 * p.tail L1
  --> c0 : |c - rexp (↑L1 * lc)| ≤ 4e-2 * p.tail L1
  obtain ⟨hL1, hL2, hn, θ0, s1, T1, E4, τ1, small⟩ := ok.ring
  --> hL1 : 20 ≤ L1;  hL2 : 2 ≤ L2;  hn : 13 * L1 ≤ 5 * (p.n1 + p.n2 + 2);  θ0 : 0 ≤ p.θv
  --> s1 : p.sv L1 ≤ 0.5;  T1 : p.secv L1 ≤ 1.16;  E4 : p.E L1 ≤ 1.5;  τ1 : p.τv L1 L2 ≤ 1e-2
  --> small : p.E L1 * (↑L1 * (p.kq * (p.qq + p.r2) + 3 * p.τ3) + 1.12 * p.τ L1) ≤ 9e-11
  obtain ⟨s0, -, hτ, -⟩ := ok.small
  --> s0 : 0 < p.h L1;  hτ : 2 * p.τ L1 ≤ p.h L1
  obtain ⟨m, m0, m1, s2⟩ := ok.near
  --> m : 0 ≤ log p.lam + 5e-4;  m0 : 0 ≤ log p.lam0 + 1e-3;  m1 : 0 ≤ log p.lam1 + 1e-3
  --> s2 : p.h L1 ≤ 1e-4
  replace hL1 : (2 : ℝ) ≤ L1 := mod_cast le_trans (by simp) hL1
  have L0 : (0 : ℝ) < L1 := by linarith only [hL1]
  have τ0 : 0 ≤ p.τ L1 := by have := (abs_nonneg _).trans a0; unfold Claims.τ; /-> this : 0 ≤ p.tail L1  ⊢ 0 ≤ 1.01 * p.tail L1 * rexp (2e-3 * ↑L1) -/ positivity
  rw [← one_mul (p.tail L1)] at a0
  --> a0 : |a - rexp (↑L1 * la)| ≤ 1 * p.tail L1
  have near {x l k} (h : |x - exp (L1 * l)| ≤ k * p.tail L1) (hl : 0 ≤ l + 0.002) (k1 : k ≤ 1) : Near x (L1 * l) (k * p.τ L1) := by
    refine log_exp (L1 * l) ▸ near_of_abs (exp_pos _) ?_ (by grw [k1]; /-> ⊢ 1 * p.τ L1 ≤ 1e-2 -/ linarith only [hτ, s2])
    --> ⊢ 1.01 * |x - rexp (↑L1 * l)| ≤ k * p.τ L1 * rexp (↑L1 * l)
    have := (abs_nonneg _).trans h
    --> this : 0 ≤ k * p.tail L1
    grw [h, Claims.τ, ← mul_assoc k, mul_left_comm k, mul_assoc (_ * _), ← exp_add, ← one_le_exp (by linear_combination (L1 : ℝ) * hl), mul_one]
  have mc : 0 ≤ lc + 0.0005 := le_of_not_gt fun k => by
    --> k : lc + 5e-4 < 0  ⊢ False
    obtain ⟨a, -, b⟩ := near (k := 0.04) (x := 0.04 * p.tail L1 + exp (L1 * -0.0005)) (by rw [add_sub_cancel_right, abs_of_nonneg ((abs_nonneg _).trans c0)]) (by norm_num) (by norm_num)
    --> ea : M *ᵥ r ⬝ᵥ M *ᵥ r = a✝;  eb : r ⬝ᵥ M *ᵥ r = b✝;  a0 : |a✝ - rexp (↑L1 * la)| ≤ 1 * p.tail L1
    --> b0 : |b✝ - rexp (↑L1 * lb)| ≤ 4e-2 * p.tail L1;  a : 0 < 4e-2 * p.tail L1 + rexp (↑L1 * -5e-4)
    --> b : log (4e-2 * p.tail L1 + rexp (↑L1 * -5e-4)) ≤ ↑L1 * -5e-4 + 4e-2 * p.τ L1
    grw [← show c ≤ _ + exp (L1 * -0.0005) by grw [← show lc ≤ -0.0005 by linarith only [k], ← c0, ← le_abs_self, sub_add_cancel], ← vac.trans big, log_exp] at b
    --> b : ↑L1 * -152e-6 ≤ ↑L1 * -5e-4 + 4e-2 * p.τ L1
    exacts [by linarith only [b, hτ, s2, hL1], (exp_pos _).trans_le (vac.trans big)]
  obtain ⟨z0, z1, z2⟩ := near z0 (by linarith only [h0, m0, s2]) (by norm_num)
  --> z0 : 0 < z;  z1 : ↑L1 * l0 - 4e-2 * p.τ L1 ≤ log z;  z2 : log z ≤ ↑L1 * l0 + 4e-2 * p.τ L1
  obtain ⟨w0, w1, w2⟩ := near w0 (by linarith only [h1, m1, s2]) (by norm_num)
  --> w0 : 0 < w;  w1 : ↑L1 * l1 - 4e-2 * p.τ L1 ≤ log w;  w2 : log w ≤ ↑L1 * l1 + 4e-2 * p.τ L1
  obtain ⟨a0, -, a2⟩ := near a0 (by linarith only [ha, m, mc, s2]) (by norm_num)
  --> a0 : 0 < a;  a2 : log a ≤ ↑L1 * la + 1 * p.τ L1
  obtain ⟨b0, b1, -⟩ := near b0 (by linarith only [hb, m, mc, s2]) (by norm_num)
  --> b0 : 0 < b;  b1 : ↑L1 * lb - 4e-2 * p.τ L1 ≤ log b
  obtain ⟨c0, -, c2⟩ := near c0 (by linarith only [mc]) (by norm_num)
  --> c0 : 0 < c;  c2 : log c ≤ ↑L1 * lc + 4e-2 * p.τ L1
  replace le := log_le_log z0 le
  --> le : log z ≤ log c
  replace hn : (13 : ℝ) * L1 ≤ 5 * (p.n1 + p.n2 + 2 : ℕ) := mod_cast hn
  have E := Claims.E.eq_1 p L1
  --> E : p.E L1 = rexp (↑(p.n1 + p.n2 + 2) * (log p.g1 - log p.lam0 + 7 * p.h L1))
  generalize ((p.n1 + p.n2 + 2 : ℕ) : ℝ) = n at hn E fid
  --> n : ℝ;  hn : 13 * ↑L1 ≤ 5 * n;  E : p.E L1 = rexp (n * (log p.g1 - log p.lam0 + 7 * p.h L1))
  --> fid : la + lc - 2 * lb ≤ rexp (n * (log p.g1 - lc + 5 * p.h L1)) * φ
  replace hτ : 0.08 * p.τ L1 ≤ L1 * p.h L1 := by grw [← hL1]; /-> ⊢ 8e-2 * p.τ L1 ≤ 2 * p.h L1 -/ linarith only [hτ, s0]
  have x0 : 0 ≤ lc - l0 + p.h L1 := nonneg_of_mul_nonneg_right (by linarith only [le, z1, c2, hτ]) L0
  have n0 : 0 ≤ n := by linarith only [hn, L0]
  have x1 : 1 ≤ exp (n * (log p.g1 - lc + 5 * p.h L1)) := one_le_exp (mul_nonneg n0 (by linarith only [hc, s0]))
  obtain ⟨t, t0, ht⟩ : ∃ t, 0 ≤ t ∧ log c - log z = t := ⟨_, sub_nonneg.2 le, rfl⟩
  replace E : exp (n * (log p.g1 - lc + 5 * p.h L1)) * exp (t + t + 0.6 * t) ≤ p.E L1 := by
    rw [E, ← exp_add, exp_le_exp, ← ht]
    --> ⊢ n * (log p.g1 - lc + 5 * p.h L1) + (log c - log z + (log c - log z) + 0.6 * (log c - log z)) ≤ n * (log p.g1 - log p.lam0 + 7 * p.h L1)
    linear_combination 13 / 5 * (z1 + c2 + hτ) + (lc - l0 + p.h L1) / 5 * hn + n * h0
  replace ht : c / z = exp t := by rw [← ht, exp_sub, exp_log c0, exp_log z0]
  have t1 : t ≤ 0.2 := by grw [← x1, one_mul, ← add_one_le_exp, E4] at E; /-> E : t + t + 0.6 * t + 1 ≤ 1.5 -/ linarith only [E]
  have t2 : exp t ≤ 1 + 1.2 * t := by
    linear_combination le_of_abs_le (abs_exp_sub_one_sub_id_le (x := t) (by grw [abs_of_nonneg t0, t1]; norm_num)) + t * t1
  generalize exp (n * (log p.g1 - lc + 5 * p.h L1)) = x at x1 E fid
  --> x : ℝ;  x1 : 1 ≤ x;  E : x * rexp (t + t + 0.6 * t) ≤ p.E L1;  fid : la + lc - 2 * lb ≤ x * φ
  obtain ⟨Z0, Z1, Z2⟩ := sy.vert (μ := p.μ L1) (s := p.sv L1) (F := p.E L1 * (L1 * φ + 1.12 * p.τ L1))
    θ0 g hL2 ea eb ec e0 e1 c0 z0 w0 (exp_pos _)
    (by rw [Claims.μ, ← le_log_iff_exp_le (by positivity), log_div b0.ne' c0.ne']; /-> ⊢ ↑L1 * (log p.lam - 9 * p.h L1) ≤ log b - log c -/ linear_combination b1 + c2 + hτ + (L1 : ℝ) * hb)
    (by rw [Claims.secv]; grw [← vac, ← exp_add, ← log_le_iff_le_exp c0]; linear_combination c2 + hτ + τ0 / 25 + (L1 : ℝ) * hc) T1
    (by linarith only [ht, t1, t2]) (by
      --> ⊢ log (a * c / b ^ 2) * ((c / z) ^ 2 * ((1 + c / z) / 2)) ≤ p.E L1 * (↑L1 * φ + 1.12 * p.τ L1)
      grw [← E, mul_right_comm x, log_div (by positivity) (by positivity), log_mul a0.ne' c0.ne', log_pow, ht, exp_add, exp_add, sq]
      --> ⊢ (log a + log c - ↑2 * log b) * (rexp t * rexp t * ((1 + rexp t) / 2)) ≤ x * (↑L1 * φ + 1.12 * p.τ L1) * (rexp t * rexp t * rexp (0.6 * t))
      gcongr ?_ * (_ * ?_); swap; /-> ⊢ (1 + rexp t) / 2 ≤ rexp (0.6 * t) -/ linarith only [t2, add_one_le_exp (0.6 * t)]
      --> ⊢ log a + log c - ↑2 * log b ≤ x * (↑L1 * φ + 1.12 * p.τ L1)
      linear_combination a2 + c2 + 2 * b1 + (L1 : ℝ) * fid + 1.12 * p.τ L1 * x1)
    (by have : 0 < p.E L1 := exp_pos _; grw [φ1, small]) rfl s1 le_rfl τ1
  --> Z0 : 0 < (M ^ L2).trace
  --> Z1 : ↑L2 * (log w - log z) - (↑L2 * (1.001 / (1 - p.sv L1) * (p.E L1 * (↑L1 * φ + 1.12 * p.τ L1))) + 1.01 * (p.sv L1 ^ (L2 - 2) * (p.Hv / p.μ L1 ^ 2) + (p.sv L1 + (1.0003 + p.sv L1) * (p.secv L1 - 0.9997)) ^ L2) / 0.9997 ^ L2) ≤ log (M ^ L2).trace
  --> Z2 : log (M ^ L2).trace ≤ ↑L2 * (log w - log z) + (↑L2 * (1.001 / (1 - p.sv L1) * (p.E L1 * (↑L1 * φ + 1.12 * p.τ L1))) + 1.01 * (p.sv L1 ^ (L2 - 2) * (p.Hv / p.μ L1 ^ 2) + (p.sv L1 + (1.0003 + p.sv L1) * (p.secv L1 - 0.9997)) ^ L2) / 0.9997 ^ L2)
  refine ⟨Z0, ?_⟩
  --> ⊢ |log (M ^ L2).trace / (↑L1 * ↑L2) - (l1 - l0)| ≤ p.kv L1 * φ + p.finite L1 L2
  have A0 : (0 : ℝ) < L1 * L2 := by positivity
  rw [div_sub' A0.ne', abs_div, abs_of_pos A0, div_le_iff₀ A0]
  --> ⊢ |log (M ^ L2).trace - ↑L1 * ↑L2 * (l1 - l0)| ≤ (p.kv L1 * φ + p.finite L1 L2) * (↑L1 * ↑L2)
  calc _ ≤ L2 * (p.kv L1 * (L1 * φ + 1.12 * p.τ L1) + 0.08 * p.τ L1) + p.τv L1 L2 := by
        rw [abs_le, Claims.kv, Claims.τv]
        exact ⟨by linear_combination Z1 + (L2 : ℝ) * (w1 + z2), by linear_combination Z2 + (L2 : ℝ) * (w2 + z1)⟩
    _ = _ := by rw [Claims.finite]; /-> ⊢ … = (p.kv L1 * φ + ((1.12 * p.kv L1 + 8e-2) * p.τ L1 / ↑L1 + p.τv L1 L2 / (↑L1 * ↑L2))) * (↑L1 * ↑L2) -/ field

end Sig
end

section -- Sig.Temple
/-! Kato-Temple for a ratio of two eigenvalues, after one step of the power method. -/
namespace Sig
open Matrix Real X2 X2.Pf
fast_order
set_option maxHeartbeats 200000

variable {X Y : Type} [Fintype X] [DecidableEq X] [Fintype Y] [DecidableEq Y] {M : Matrix X X ℝ} {M' : Matrix Y Y ℝ}
  {J x r ρ : X → ℝ} {J' x' r' ρ' : Y → ℝ} {o : X} {o' : Y} {Λ Λ' μ Q Q' m k : ℝ} {p : Claims} {L1 L2 : ℕ}

structure Resid (M : Matrix X X ℝ) (J : X → ℝ) (μ : ℝ) (r ρ : X → ℝ) (Q : ℝ) : Prop where
  eq : ρ = M *ᵥ r - μ • r
  one : |ip J ρ (M *ᵥ ρ)| ≤ Q
  two : nsq (M *ᵥ ρ) ≤ 1.3 * Q

theorem log_near {z u d a ε σ : ℝ} (hk : |k| ≤ 2) (hz : |z| ≤ ε) (ε1 : ε ≤ 0.001) (hσ : z ^ 2 ≤ σ) (hd : |d| ≤ 2 * σ) (ha : |a| ≤ σ / 2)
    (h : a = (1 + k * u + d) * z - u) : |z - u| ≤ 3 * σ ∧ |log (1 + z) - u + (k + 1 / 2) * z ^ 2| ≤ |a| + 10 * ε * σ := by
  have ε0 := (abs_nonneg _).trans hz
  --> ε0 : 0 ≤ ε
  have σ0 := (sq_nonneg _).trans hσ
  --> σ0 : 0 ≤ σ
  have e : |z - u + k * z ^ 2| ≤ |a + k * z * (z - u) - z * d| := (congrArg abs (by rw [h]; ring)).le
  grw [abs_sub, abs_add_le a, abs_mul, abs_mul, abs_mul, hk, hd, hz] at e
  --> e : |z - u + k * z ^ 2| ≤ |a| + 2 * ε * |z - u| + ε * (2 * σ)
  have b : |z - u| ≤ 3 * σ := by
    grw [← abs_sub_abs_le_abs_add, abs_mul, abs_sq, hk, hσ, ε1] at e
    --> e : |z - u| - 2 * σ ≤ |a| + 2 * 1e-3 * |z - u| + 1e-3 * (2 * σ)
    linarith only [e, ha, σ0]
  have l := abs_log_sub_add_sum_range_le (x := -z) (by grw [abs_neg, hz, ε1]; norm_num) 2
  --> l : |∑ i ∈ Finset.range 2, (-z) ^ (i + 1) / (↑i + 1) + log (1 - -z)| ≤ |(-z)| ^ (2 + 1) / (1 - |(-z)|)
  have z1 : 1 / 2 ≤ 1 - |z| := by linarith only [hz, ε1]
  grw [abs_neg, ← z1, pow_succ |z|, sq_abs, hσ, hz] at l
  --> l : |∑ i ∈ Finset.range 2, (-z) ^ (i + 1) / (↑i + 1) + log (1 - -z)| ≤ σ * ε / (1 / 2)
  norm_num [Finset.sum_range_succ] at l
  --> l : |-z + z ^ 2 / 2 + log (1 + z)| ≤ σ * ε / (1 / 2)
  grw [b] at e
  --> e : |z - u + k * z ^ 2| ≤ |a| + 2 * ε * (3 * σ) + ε * (2 * σ)
  rw [abs_le] at e l
  --> e : -(|a| + 2 * ε * (3 * σ) + ε * (2 * σ)) ≤ z - u + k * z ^ 2 ∧ z - u + k * z ^ 2 ≤ |a| + 2 * ε * (3 * σ) + ε * (2 * σ)
  --> l : -(σ * ε / (1 / 2)) ≤ -z + z ^ 2 / 2 + log (1 + z) ∧ -z + z ^ 2 / 2 + log (1 + z) ≤ σ * ε / (1 / 2)
  exact ⟨b, abs_le.2 ⟨by linarith only [e.1, l.1], by linarith only [e.2, l.2]⟩⟩

variable (c : Resid M J μ r ρ Q) (h : Eig p M J o x Λ) (ok : p.Ok L1 L2) (hq : 32 * p.w1 * Q ≤ p.q1) (hρ : p.w3 * nsq ρ ≤ p.q1)
include ok hρ

omit [DecidableEq X] in
theorem small : nrm ρ ^ 2 + p.ε ^ 2 ≤ p.σ ∧ |p.t * p.lam0 - p.lam1 ^ 2| ≤ p.σ ∧ p.ε ≤ 0.001 ∧ nrm ρ ≤ 0.001 := by
  rw [← le_div_iff₀' ok.pos.2.2.2.1, nsq_eq] at hρ
  --> hρ : nrm ρ ^ 2 ≤ p.q1 / p.w3
  refine ⟨?_, ?_, le_of_sq ?_, le_of_sq ?_⟩ <;>
    linarith only [hρ, Claims.σ.eq_1 p, ok.temple.2.2.2.2, sq_nonneg p.ε, sq_nonneg (nrm ρ), abs_nonneg (p.t * p.lam0 - p.lam1 ^ 2)]

include c h

theorem Resid.large (hμ : 0.999 ≤ μ) (he : 0.95 ≤ |r o|) : p.mass ≤ ip J r (M *ᵥ r) := by
  obtain ⟨ν1, κ1, lo, -⟩ := ok.eig
  --> ν1 : 0.7 ≤ p.ν;  κ1 : p.κ ≤ 0.75;  lo : 0.96 ≤ p.lo
  obtain ⟨w, s, hw, rfl, h1, -⟩ := h.temple c.eq
  --> w : X → ℝ;  s : ℝ;  hw : ip J x w = 0;  c : Resid M J μ (w + s • x) ρ Q;  he : 0.95 ≤ |(w + s • x) o|
  --> h1 : p.ν * (μ - p.κ) * nrm w ≤ nrm ρ  ⊢ p.mass ≤ ip J (w + s • x) (M *ᵥ (w + s • x))
  have ν0 := h.ν_pos
  --> ν0 : 0 < p.ν
  grw [← hμ, κ1, ← ν1, (small ok hρ).2.2.2] at h1
  --> h1 : 0.7 * (0.999 - 0.75) * nrm w ≤ 1e-3
  have w1 : nrm w ≤ 0.006 := by linarith only [h1]
  grw [Pi.add_apply, abs_add_le, apply_le w, w1, Pi.smul_apply, h.vac, smul_eq_mul, mul_one, ← sub_le_iff_le_add'] at he
  --> he : 0.95 - 6e-3 ≤ |s|
  have a := h.ip_le w (M *ᵥ w)
  --> a : |ip J w (M *ᵥ w)| ≤ nrm w * nrm (M *ᵥ w)
  grw [h.gap w hw, κ1, w1, w1] at a
  --> a : |ip J w (M *ᵥ w)| ≤ 6e-3 * (0.75 * 6e-3)
  have := h.pos
  --> this : 0 < ip J x x
  have := h.val_pos
  --> this : 0 < Λ
  have lo0 := (signs ok).2.2.1
  --> lo0 : 0 < p.lo
  have b : (0.95 - 0.006) ^ 2 * p.lo * ip J x x ≤ s ^ 2 * Λ * ip J x x := by grw [h.lo, he, sq_abs]
  have d : 0.96 * p.ν ≤ p.lo * ip J x x := by grw [lo, h.ν_le]
  simp only [mulVec_add, mulVec_smul, h.eig, h.left, ip_add, add_ip, ip_smul, smul_ip, ip_comm J w x, hw]
  --> ⊢ p.mass ≤ ip J w (M *ᵥ w) + s * (Λ * 0) + s * (Λ * (0 + s * ip J x x))
  apply max_le <;> linarith only [(abs_le.1 a).1, b, d, ν1, mul_le_mul_of_nonneg_left h.big lo0.le]

include hq

theorem Resid.side (hμ : 0.999 ≤ μ) (hk : |k| ≤ 2) (m2 : 0.998 * p.mass ≤ m)
    (hm : |ip J (M *ᵥ r) (M *ᵥ r) - k * ip J (M *ᵥ r) ρ - m| ≤ nrm ρ ^ 2) : log μ - 1.1 * p.ε ≤ log Λ ∧ ∃ z, |z| ≤ p.ε ∧
    z ^ 2 ≤ 1.36 * (Q / (p.ν ^ 3 * p.mass)) ∧ |z - ip J (M *ᵥ r) ρ / m| ≤ 3 * p.σ ∧
    |log Λ - log μ - ip J (M *ᵥ r) ρ / m + (k + 1 / 2) * z ^ 2| ≤ p.k1 * Q + 10 * p.ε * p.σ := by
  have mass : _ ≤ p.mass := le_max_left ..
  --> mass : 0.8 * p.ν ≤ p.mass
  obtain ⟨ν1, κ1, -⟩ := ok.eig
  --> ν1 : 0.7 ≤ p.ν;  κ1 : p.κ ≤ 0.75
  obtain ⟨hσ, -, ε1, -⟩ := small ok hρ
  --> hσ : nrm ρ ^ 2 + p.ε ^ 2 ≤ p.σ;  ε1 : p.ε ≤ 1e-3
  have σ1 := ok.temple.2.2.2.2
  --> σ1 : p.σ ≤ 1e-6
  have ν0 := h.ν_pos
  --> ν0 : 0 < p.ν
  have Q0 := (abs_nonneg _).trans c.one
  --> Q0 : 0 ≤ Q
  have ε0 : 0 ≤ p.ε := mul_nonneg (by norm_num) (sqrt_nonneg _)
  obtain ⟨μ0, m0, g0, m1, m3⟩ : 0 < μ ∧ 0 < m ∧ 0 < 0.999 - p.κ ∧ 0.78 * p.ν ≤ m ∧ 0 < p.mass := by
    and_intros <;> linarith only [hμ, m2, mass, ν0, κ1]
  rw [mul_right_comm, ← le_div_iff₀ ok.pos.1] at hq
  --> hq : 32 * Q ≤ p.q1 / p.w1
  replace hq : 81 * Q ≤ p.ε ^ 2 := by rw [Claims.ε, mul_pow, sq_sqrt (hq.trans' (by positivity))]; /-> ⊢ 81 * Q ≤ 1.6 ^ 2 * (p.q1 / p.w1) -/ linarith only [hq, Q0]
  have ε2 : p.ε ^ 2 ≤ p.ε * 0.001 := by grw [sq, ← ε1]
  obtain ⟨w, s, hw, e, h1, h2, h3⟩ := h.temple (r := M *ᵥ r) (ρ := M *ᵥ ρ) (μ := μ) (by rw [c.eq, mulVec_sub, mulVec_smul])
  --> w : X → ℝ;  s : ℝ;  hw : ip J x w = 0;  e : M *ᵥ r = w + s • x
  --> h1 : p.ν * (μ - p.κ) * nrm w ≤ nrm (M *ᵥ ρ);  h2 : p.ν * |s * (Λ - μ)| ≤ nrm (M *ᵥ ρ)
  --> h3 : ∀ (t : ℝ), |s ^ 2 * ip J x x * (1 + t * (Λ - μ)) * (Λ - μ) - (ip J (M *ᵥ r) (M *ᵥ ρ) + t * ip J (M *ᵥ ρ) (M *ᵥ ρ))| ≤ (|1 - t * μ| + |t| * p.κ) * nrm w * nrm (M *ᵥ ρ)
  obtain ⟨z, rfl⟩ : ∃ z, Λ = μ * (1 + z) := ⟨Λ / μ - 1, by field⟩
  --> ⊢ log μ - 1.1 * p.ε ≤ log (μ * (1 + z)) ∧ ∃ z_1, |z_1| ≤ p.ε ∧ z_1 ^ 2 ≤ 1.36 * (Q / (p.ν ^ 3 * p.mass)) ∧ |z_1 - ip J (M *ᵥ r) ρ / m| ≤ 3 * p.σ ∧ |log (μ * (1 + z)) - log μ - ip J (M *ᵥ r) ρ / m + (k + 1 / 2) * z_1 ^ 2| ≤ p.k1 * Q + 10 * p.ε * p.σ
  have two := nsq_eq (M *ᵥ ρ) ▸ c.two
  --> two : nrm (M *ᵥ ρ) ^ 2 ≤ 1.3 * Q
  grw [← hμ, ← le_div_iff₀' (by positivity)] at h1
  --> h1 : nrm w ≤ nrm (M *ᵥ ρ) / (p.ν * (0.999 - p.κ))
  have w1 : |ip J w w| ≤ p.ε ^ 2 := by grw [h.ip_le, ← sq, h1, div_pow, two, κ1, ← ν1]; norm_num; /-> ⊢ 13 / 10 * Q / (3038049 / 100000000) ≤ p.ε ^ 2 -/ linarith only [hq, Q0]
  replace e : s ^ 2 * ip J x x = ip J (M *ᵥ r) (M *ᵥ r) - ip J w w := by
    simp only [e, ip_add, add_ip, ip_smul, smul_ip, ip_comm J w x, hw]; /-> ⊢ s ^ 2 * ip J x x = ip J w w + s * 0 + s * (0 + s * ip J x x) - ip J w w -/ ring
  replace h2 : p.ν ^ 3 * (s ^ 2 * ip J x x * z ^ 2) * 0.999 ^ 2 ≤ 1.3 * Q := by
    have := h.pos
    --> this : 0 < ip J x x
    grw [← two, ← h2, mul_pow, sq_abs, hμ]; /-> ⊢ p.ν ^ 3 * (s ^ 2 * ip J x x * z ^ 2) * μ ^ 2 ≤ p.ν ^ 2 * (s * (μ * (1 + z) - μ)) ^ 2 -/ linear_combination (p.ν * s * z * μ) ^ 2 * h.crude
  have N0 := mul_nonneg (sq_nonneg s) h.pos.le
  --> N0 : 0 ≤ s ^ 2 * ip J x x
  generalize s ^ 2 * ip J x x = N at e h2 h3 N0
  --> N : ℝ;  e : N = ip J (M *ᵥ r) (M *ᵥ r) - ip J w w;  h2 : p.ν ^ 3 * (N * z ^ 2) * 0.999 ^ 2 ≤ 1.3 * Q
  --> h3 : ∀ (t : ℝ), |N * (1 + t * (μ * (1 + z) - μ)) * (μ * (1 + z) - μ) - …| ≤ …;  N0 : 0 ≤ N
  replace hm : |N - k * ip J (M *ᵥ r) ρ - m| ≤ p.σ := by grw [← hσ, ← hm, ← w1, ← abs_sub, e]; /-> ⊢ |ip J (M *ᵥ r) (M *ᵥ r) - ip J w w - k * ip J (M *ᵥ r) ρ - m| ≤ |ip J (M *ᵥ r) (M *ᵥ r) - k * ip J (M *ᵥ r) ρ - m - ip J w w| -/ exact (congrArg abs (by ring)).le
  replace h3 : 0.999 * |N * z - ip J (M *ᵥ r) ρ| ≤ 1.3 * Q / (p.ν * (0.999 - p.κ)) + Q := by
    have a := h3 0
    --> a : |N * (1 + 0 * (μ * (1 + z) - μ)) * (μ * (1 + z) - μ) - (ip J (M *ᵥ r) (M *ᵥ ρ) + 0 * ip J (M *ᵥ ρ) (M *ᵥ ρ))| ≤ (|1 - 0 * μ| + |0| * p.κ) * nrm w * nrm (M *ᵥ ρ)
    simp only [zero_mul, add_zero, mul_one, sub_zero, abs_one, abs_zero, one_mul] at a
    --> a : |N * (μ * (1 + z) - μ) - ip J (M *ᵥ r) (M *ᵥ ρ)| ≤ nrm w * nrm (M *ᵥ ρ)
    grw [← two, sq, mul_div_right_comm, ← h1, ← a, ← c.one, ← abs_add_le, hμ.trans (le_abs_self _), ← abs_mul,
      congr(ip J $c.eq (M *ᵥ ρ)), sub_ip, smul_ip, h.adj r]
    --> ⊢ |μ * (N * z - ip J (M *ᵥ r) ρ)| ≤ |N * (μ * (1 + z) - μ) - ip J (M *ᵥ r) (M *ᵥ ρ) + (ip J (M *ᵥ r) (M *ᵥ ρ) - μ * ip J (M *ᵥ r) ρ)|
    exact (congrArg abs (by ring)).le
  have A1 : 1.3 * Q / (p.ν * (0.999 - p.κ)) ≤ 12 * Q := by grw [κ1, ← ν1]; norm_num; /-> ⊢ 13 / 10 * Q / (1743 / 10000) ≤ 12 * Q -/ linarith only [Q0]
  have z0 := pos_of_mul_pos_right h.val_pos μ0.le
  --> z0 : 0 < 1 + z
  generalize ip J (M *ᵥ r) ρ = R at hm h3 ⊢
  --> R : ℝ;  hm : |N - k * R - m| ≤ p.σ;  h3 : 0.999 * |N * z - R| ≤ 1.3 * Q / (p.ν * (0.999 - p.κ)) + Q
  --> ⊢ … ∧ ∃ z_1, |z_1| ≤ p.ε ∧ … ∧ |z_1 - R / m| ≤ 3 * p.σ ∧ |log (μ * (1 + z)) - log μ - R / m + (k + 1 / 2) * z_1 ^ 2| ≤ p.k1 * Q + 10 * p.ε * p.σ
  clear c h hρ hw e h1 w1 two
  have z1 := h2
  --> z1 : p.ν ^ 3 * (N * z ^ 2) * 0.999 ^ 2 ≤ 1.3 * Q
  grw [← ν1] at z1
  --> z1 : 0.7 ^ 3 * (N * z ^ 2) * 0.999 ^ 2 ≤ 1.3 * Q
  have N1 : 0.96 * p.mass ≤ N := by
    have a : m - N ≤ |k * (N * z - R) - k * (N * z) - (N - k * R - m)| := le_trans (by linarith only) (le_abs_self _)
    grw [abs_sub, hm, abs_sub, abs_mul, abs_mul, abs_mul, hk, abs_of_nonneg N0] at a
    --> a : m - N ≤ 2 * |N * z - R| + 2 * (N * |z|) + p.σ
    rw [← sq_abs z] at z1
    --> z1 : 0.7 ^ 3 * (N * |z| ^ 2) * 0.999 ^ 2 ≤ 1.3 * Q
    linarith only [a, z1, mul_nonneg N0 (sq_nonneg (|z| - 0.01)), h3, A1, hq, ε2, ε1, σ1, m2, mass, ν1]
  grw [← N1, ← mass, ← ν1] at z1
  --> z1 : 0.7 ^ 3 * (0.96 * (0.8 * 0.7) * z ^ 2) * 0.999 ^ 2 ≤ 1.3 * Q
  replace h2 : z ^ 2 ≤ 1.36 * (Q / (p.ν ^ 3 * p.mass)) := by
    grw [← N1] at h2; rw [← mul_div_assoc, le_div_iff₀ (by positivity)]; /-> h2 : p.ν ^ 3 * (0.96 * p.mass * z ^ 2) * 0.999 ^ 2 ≤ 1.3 * Q  ⊢ z ^ 2 * (p.ν ^ 3 * p.mass) ≤ 1.36 * Q -/ linarith only [h2, Q0]
  have z2 : |z| ≤ p.ε := abs_le_of_sq_le_sq (by linarith only [z1, hq, Q0]) ε0
  have dv (x : ℝ) : |x / m| ≤ 2 * |x| := by grw [abs_div, abs_of_pos m0, ← m1, ← ν1]; norm_num; /-> ⊢ |x| / (273 / 500) ≤ 2 * |x| -/ linarith only [abs_nonneg x]
  obtain ⟨a, b⟩ := log_near (u := R / m) (a := (N * z - R) / m) hk z2 ε1 (by linarith only [z1, hq, Q0, hσ, sq_nonneg (nrm ρ)])
    ((dv _).trans (mul_le_mul_of_nonneg_left hm two_pos.le)) ((dv _).trans (by linarith only [h3, A1, hq, Q0, hσ, sq_nonneg (nrm ρ)])) (by field)
  --> a : |z - R / m| ≤ 3 * p.σ
  --> b : |log (1 + z) - R / m + (k + 1 / 2) * z ^ 2| ≤ |(N * z - R) / m| + 10 * p.ε * p.σ
  rw [log_mul μ0.ne' z0.ne', add_sub_cancel_left]
  --> ⊢ log μ - 1.1 * p.ε ≤ log μ + log (1 + z) ∧ ∃ z_1, |z_1| ≤ p.ε ∧ … ∧ |z_1 - R / m| ≤ 3 * p.σ ∧ |log (1 + z) - R / m + (k + 1 / 2) * z_1 ^ 2| ≤ p.k1 * Q + 10 * p.ε * p.σ
  refine ⟨?_, z, z2, h2, a, b.trans ?_⟩
  --> ⊢ log μ - 1.1 * p.ε ≤ log μ + log (1 + z)
  · have := (abs_le.1 z2).1
    --> this : -p.ε ≤ z
    grw [← one_sub_inv_le_log_of_pos z0, (inv_le_iff_one_le_mul₀ (b := 1 + 1.1 * p.ε) z0).2 (by grw [← this]; /-> ⊢ 1 ≤ (1 + 1.1 * p.ε) * (1 + -p.ε) -/ linarith only [ε2, ε0])]
    --> ⊢ log μ - 1.1 * p.ε ≤ log μ + (1 - (1 + 1.1 * p.ε))
    linarith only
  --> ⊢ |(N * z - R) / m| + 10 * p.ε * p.σ ≤ p.k1 * Q + 10 * p.ε * p.σ
  · grw [abs_div, abs_of_pos m0, ← m2, (le_div_iff₀' (by norm_num)).2 h3, Claims.k1, ← show (0.998 * 0.999 : ℝ)⁻¹ ≤ 1.0031 by norm_num]
    --> ⊢ (1.3 * Q / (p.ν * (0.999 - p.κ)) + Q) / 0.999 / (0.998 * p.mass) + 10 * p.ε * p.σ ≤ (0.998 * 0.999)⁻¹ / p.mass * (1.3 / (p.ν * (0.999 - p.κ)) + 1) * Q + 10 * p.ε * p.σ
    exact le_of_eq (by field)

omit c in
theorem Resid.kt (c : Resid M J p.lam0 r ρ Q) (c' : Resid M' J' p.lam1 r' ρ' Q') (h' : Eig p M' J' o' x' Λ') (hq' : 32 * p.w1 * Q' ≤ p.q1)
    (hρ' : p.w3 * nsq ρ' ≤ p.q1) (he : 0.95 ≤ |r o|) (hn : ip J' r' r' = ip J r (M *ᵥ r))
    (hr : |ip J' (M' *ᵥ r') ρ' - ip J (M *ᵥ r) (p.t • ρ + p.η • r)| ≤ p.ray) :
    (log p.lam0 - 1.1 * p.ε ≤ log Λ ∧ log p.lam1 - 1.1 * p.ε ≤ log Λ') ∧ |log Λ' - log Λ - p.mid| ≤ p.zero + p.k0 * Q + p.k1 * Q' := by
  obtain ⟨l0, -, l1, -⟩ := ok.temple
  --> l0 : 0.999 ≤ p.lam0;  l1 : 0.999 ≤ p.lam1
  obtain ⟨p0, p1⟩ : 0 < p.lam0 ∧ 0 < p.lam1 := by constructor <;> linarith only [l0, l1]
  have ν0 := h.ν_pos
  --> ν0 : 0 < p.ν
  have m2 := c.large h ok hρ l0 he
  --> m2 : p.mass ≤ ip J r (M *ᵥ r)
  have m1 := le_of_max_le_left m2
  --> m1 : 0.8 * p.ν ≤ ip J r (M *ᵥ r)
  have m0 := lt_of_lt_of_le (a := 0) (by positivity) m1
  --> m0 : 0 < ip J r (M *ᵥ r)
  obtain ⟨a, z, hz, z2, b, d⟩ := c.side (k := 1) (m := p.lam0 * ip J r (M *ᵥ r)) h ok hq hρ l0 (by norm_num) (by grw [← l0]; /-> ⊢ 0.998 * p.mass ≤ 0.999 * ip J r (M *ᵥ r) -/ linarith only [m0, m2])
    (le_of_eq_of_le (by rw [c.eq, ip_sub, ip_smul, ip_comm J r, abs_eq_zero]; ring) (sq_nonneg _))
  --> a : log p.lam0 - 1.1 * p.ε ≤ log Λ;  z : ℝ;  hz : |z| ≤ p.ε
  --> z2 : z ^ 2 ≤ 1.36 * (Q / (p.ν ^ 3 * p.mass))
  --> b : |z - ip J (M *ᵥ r) ρ / (p.lam0 * ip J r (M *ᵥ r))| ≤ 3 * p.σ
  --> d : |log Λ - log p.lam0 - ip J (M *ᵥ r) ρ / (p.lam0 * ip J r (M *ᵥ r)) + (1 + 1 / 2) * z ^ 2| ≤ p.k1 * Q + 10 * p.ε * p.σ
  obtain ⟨a', z', hz', -, b', e⟩ := c'.side (k := 2) (m := p.lam1 ^ 2 * ip J r (M *ᵥ r)) h' ok hq' hρ' l1 (by norm_num) (by grw [← l1]; linarith only [m0, m2]) (by
    --> ⊢ |ip J' (M' *ᵥ r') (M' *ᵥ r') - 2 * ip J' (M' *ᵥ r') ρ' - p.lam1 ^ 2 * ip J r (M *ᵥ r)| ≤ nrm ρ' ^ 2
    grw [sq (nrm _), ← h'.ip_le, ← hn, ← abs_neg, c'.eq]
    --> ⊢ |(-(ip J' (M' *ᵥ r') (M' *ᵥ r') - 2 * ip J' (M' *ᵥ r') (M' *ᵥ r' - p.lam1 • r') - p.lam1 ^ 2 * ip J' r' r'))| ≤ |ip J' (M' *ᵥ r' - p.lam1 • r') (M' *ᵥ r' - p.lam1 • r')|
    exact (congrArg abs (by simp only [ip_sub, sub_ip, ip_smul, smul_ip, ip_comm J' r' (_ *ᵥ _)]; ring)).le)
  --> a' : log p.lam1 - 1.1 * p.ε ≤ log Λ';  z' : ℝ;  hz' : |z'| ≤ p.ε
  --> b' : |z' - ip J' (M' *ᵥ r') ρ' / (p.lam1 ^ 2 * ip J r (M *ᵥ r))| ≤ 3 * p.σ
  --> e : |log Λ' - log p.lam1 - ip J' (M' *ᵥ r') ρ' / (p.lam1 ^ 2 * ip J r (M *ᵥ r)) + (2 + 1 / 2) * z' ^ 2| ≤ p.k1 * Q' + 10 * p.ε * p.σ
  rw [ip_add, ip_smul, ip_smul, ip_comm J _ r] at hr
  --> hr : |ip J' (M' *ᵥ r') ρ' - (p.t * ip J (M *ᵥ r) ρ + p.η * ip J r (M *ᵥ r))| ≤ p.ray
  generalize ip J r (M *ᵥ r) = m, ip J (M *ᵥ r) ρ = R, ip J' (M' *ᵥ r') ρ' = R' at m0 m1 b b' d e hr
  --> m R R' : ℝ;  m0 : 0 < m;  m1 : 0.8 * p.ν ≤ m;  b : |z - R / (p.lam0 * m)| ≤ 3 * p.σ
  --> b' : |z' - R' / (p.lam1 ^ 2 * m)| ≤ 3 * p.σ
  --> d : |log Λ - log p.lam0 - R / (p.lam0 * m) + (1 + 1 / 2) * z ^ 2| ≤ p.k1 * Q + 10 * p.ε * p.σ
  --> e : |log Λ' - log p.lam1 - R' / (p.lam1 ^ 2 * m) + (2 + 1 / 2) * z' ^ 2| ≤ p.k1 * Q' + 10 * p.ε * p.σ
  --> hr : |R' - (p.t * R + p.η * m)| ≤ p.ray
  have t := (small ok hρ).2.1
  --> t : |p.t * p.lam0 - p.lam1 ^ 2| ≤ p.σ
  have ε0 := (abs_nonneg _).trans hz
  --> ε0 : 0 ≤ p.ε
  have σ0 := (abs_nonneg _).trans t
  --> σ0 : 0 ≤ p.σ
  have r0 := (abs_nonneg _).trans hr
  --> r0 : 0 ≤ p.ray
  have u : |R / (p.lam0 * m)| ≤ p.ε + 3 * p.σ := by grw [← hz, ← b, ← abs_sub, sub_sub_cancel]
  have D : |R' / (p.lam1 ^ 2 * m) - R / (p.lam0 * m) - p.η / p.lam1 ^ 2| ≤
      |((R' - (p.t * R + p.η * m)) / m + (p.t * p.lam0 - p.lam1 ^ 2) * (R / (p.lam0 * m))) / p.lam1 ^ 2| := (congrArg abs (by field)).le
  grw [abs_div, abs_add_le, abs_div, hr, abs_mul, u, t, abs_sq, abs_of_pos m0] at D
  --> D : … ≤ (p.ray / m + p.σ * (p.ε + 3 * p.σ)) / p.lam1 ^ 2
  have η : |p.η / p.lam1 ^ 2| ≤ |p.η| / 0.999 ^ 2 := by grw [abs_div, abs_sq, ← l1]
  rw [Claims.mid]
  --> ⊢ … ∧ |log Λ' - log Λ - (log p.lam1 - log p.lam0 + p.η / p.lam1 ^ 2)| ≤ p.zero + p.k0 * Q + p.k1 * Q'
  generalize R' / _ = u', R / _ = u, p.η / _ = v at b b' d e D η ⊢
  --> u' u v : ℝ;  b : |z - u| ≤ 3 * p.σ;  b' : |z' - u'| ≤ 3 * p.σ
  --> d : |log Λ - log p.lam0 - u + (1 + 1 / 2) * z ^ 2| ≤ p.k1 * Q + 10 * p.ε * p.σ
  --> e : |log Λ' - log p.lam1 - u' + (2 + 1 / 2) * z' ^ 2| ≤ p.k1 * Q' + 10 * p.ε * p.σ
  --> D : |u' - u - v| ≤ (p.ray / m + p.σ * (p.ε + 3 * p.σ)) / p.lam1 ^ 2;  η : |v| ≤ |p.η| / 0.999 ^ 2
  --> ⊢ … ∧ |log Λ' - log Λ - (log p.lam1 - log p.lam0 + v)| ≤ p.zero + p.k0 * Q + p.k1 * Q'
  grw [← m1, ← l1, ← ok.eig.1] at D
  --> D : |u' - u - v| ≤ (p.ray / (0.8 * 0.7) + p.σ * (p.ε + 3 * p.σ)) / 0.999 ^ 2
  have ε1 := (small ok hρ).2.2.1
  --> ε1 : p.ε ≤ 1e-3
  have n : |z - z'| ≤ |z - u - (z' - u') - (u' - u - v) - v| := (congrArg abs (by ring)).le
  grw [abs_sub _ v, abs_sub _ (_ - v), abs_sub (z - u), b, b', η] at n
  --> n : |z - z'| ≤ 3 * p.σ + 3 * p.σ + |u' - u - v| + |p.η| / 0.999 ^ 2
  refine ⟨⟨a, a'⟩, ?_⟩
  --> ⊢ |log Λ' - log Λ - (log p.lam1 - log p.lam0 + v)| ≤ p.zero + p.k0 * Q + p.k1 * Q'
  grw [show log Λ' - log Λ - (log p.lam1 - log p.lam0 + v) = log Λ' - log p.lam1 - u' + (2 + 1 / 2) * z' ^ 2 -
      (log Λ - log p.lam0 - u + (1 + 1 / 2) * z ^ 2) + (u' - u - v) - z ^ 2 + 2.5 * (z + z') * (z - z') by ring,
    abs_add_le, abs_sub, abs_add_le, abs_sub, d, e, abs_sq, z2, abs_mul, abs_mul, n, abs_add_le, hz, hz', Claims.zero, Claims.k0,
    abs_of_pos (a := 2.5) (by norm_num), add_mul p.k1, mul_comm_div]
  --> ⊢ p.k1 * Q' + 10 * p.ε * p.σ + (p.k1 * Q + 10 * p.ε * p.σ) + |u' - u - v| + 1.36 * (Q / (p.ν ^ 3 * p.mass)) + 2.5 * (p.ε + p.ε) * (3 * p.σ + 3 * p.σ + |u' - u - v| + |p.η| / 0.999 ^ 2) ≤ 2 * p.ray + p.ε * (60 * p.σ + 6 * |p.η|) + 4 * p.σ ^ 2 + (p.k1 * Q + 1.36 * (Q / (p.ν ^ 3 * p.mass))) + p.k1 * Q'
  norm_num only at D ⊢
  --> D : |u' - u - v| ≤ (p.ray / (14 / 25) + p.σ * (p.ε + 3 * p.σ)) / (998001 / 1000000)
  --> ⊢ … + 34 / 25 * (Q / (p.ν ^ 3 * p.mass)) + 5 / 2 * (p.ε + p.ε) * (3 * p.σ + 3 * p.σ + |u' - u - v| + |p.η| / (998001 / 1000000)) ≤ … + (p.k1 * Q + 34 / 25 * (Q / (p.ν ^ 3 * p.mass))) + p.k1 * Q'
  linarith only [D, r0, mul_nonneg ε0 σ0, sq_nonneg p.σ, mul_nonneg ε0 (abs_nonneg p.η), mul_le_mul_of_nonneg_left ε1 (abs_nonneg (u' - u - v))]

end Sig
end

section -- Sig.Bound
/-! The result of Part 2D. See docs/x2.md. -/
namespace Sig
open Matrix Real X2 X2.Pf
fast_order
set_option maxHeartbeats 200000

variable {B X : Type} [Fintype B] [Fintype X] [DecidableEq B] [DecidableEq X] {p : Claims} {L1 L2 : ℕ} [NeZero L1] [NeZero L2]
  {N : Net B} {A A' : Mps B X} {P : Matrix X X ℝ} {ob : B} {o : X} {e r : X × X → ℝ} {U R : X × X × B → ℝ} {y : X → ℝ}
  {W : Matrix X (X × B) ℝ} {Δ E : Matrix (X × B) (X × B) ℝ} {q Q0 Q1 two : ℝ}

structure Vectors (p : Claims) (N : Net B) (A : Mps B X) (o : X) (e r : X × X → ℝ) (U R : X × X × B → ℝ) (Q0 Q1 : ℝ) : Prop where
  r0 : Resid (mix N.j A A) (tens A.s A.s) p.lam0 e r Q0
  r1 : Resid (mix N.j A (N.grow A)) (tens A.s (N.grow A).s) p.lam1 U R Q1
  e0 : 0.95 ≤ |e (o, o)|
  norm : ip (tens A.s (N.grow A).s) U U = ip (tens A.s A.s) e (r + p.lam0 • e)
  ray : |ip (tens A.s (N.grow A).s) (R + p.lam1 • U) R - ip (tens A.s A.s) (r + p.lam0 • e) (p.t • r + p.η • e)| ≤ p.ray

theorem Zipper.bound (z : Zipper p A (N.grow A) o (o, ob) y W Δ E (p.up ^ 2 * (q + two))) (c : Vectors p N A o e r U R Q0 Q1) (ok : p.Ok L1 L2)
    (hN : N.Symm 1) (t : Twin A A' P o) (vac : N.j ob = 1) (g : HGaps N A ob o p.a p.β p.θ p.H) (g' : Quick N A' ob o p.a' p.β' p.θ' p.H')
    (row : Row p N A L1 fun _ => ob) (q0 : 0 ≤ q) (q1 : p.w0 * Q0 + 32 * p.w1 * Q1 + p.w3 * (nsq r + nsq R) + q ≤ p.q1) (q2 : two ≤ p.q2) :
    0 < N.Z L1 L2 ∧ |log (N.Z L1 L2) / (L1 * L2) - p.mid| ≤ p.err + p.k2 L1 * two := by
  have t' := t.grow hN ob
  --> t' : Twin (N.grow A) (N.grow A') (kroneckerMap (fun x1 x2 => x1 * x2) P 1) (o, ob)
  have hA := t.symm
  --> hA : A.Symm 1
  have hC := t'.symm
  --> hC : (N.grow A).Symm 1
  have s1 (A : Mps B X) : A.s o * N.j ob = A.s o := by rw [vac, mul_one]
  obtain ⟨x0, Λ0, h0, tr0⟩ := t.exists_eig hN t ok g.e0 g'.e0 rfl rfl
  --> x0 : X × X → ℝ;  Λ0 : ℝ;  h0 : Eig p (mix N.j A A) (tens A.s A.s) (o, o) x0 Λ0
  --> tr0 : Gap (mix N.j A' A') (o, o) p.a' p.β' (0.92 * p.θ') p.H' → |(mix N.j A A ^ L1).trace - rexp (↑L1 * log Λ0)| ≤ 4e-2 * p.tail L1
  obtain ⟨x1, Λ1, h1, tr1⟩ := t.exists_eig hN t' ok g.e1 g'.e1 (s1 _) (s1 _)
  --> x1 : X × X × B → ℝ;  Λ1 : ℝ
  --> h1 : Eig p (mix N.j A (N.grow A)) (tens A.s (N.grow A).s) (o, o, ob) x1 Λ1
  --> tr1 : Gap (mix N.j A' (N.grow A')) (o, o, ob) p.a' p.β' (0.92 * p.θ') p.H' → |(mix N.j A (N.grow A) ^ L1).trace - rexp (↑L1 * log Λ1)| ≤ 4e-2 * p.tail L1
  obtain ⟨xa, Λa, ha, -⟩ := t'.exists_eig hN t' ok g.ea g'.ea rfl rfl
  --> xa : (X × B) × X × B → ℝ;  Λa : ℝ
  --> ha : Eig p (mix 1 (N.grow A) (N.grow A)) (tens (N.grow A).s (N.grow A).s) ((o, ob), o, ob) xa Λa
  obtain ⟨xb, Λb, hb, trb⟩ := t.exists_eig hN t' ok g.eb g'.eb (s1 _) (s1 _)
  --> xb : X × X × B → ℝ;  Λb : ℝ;  hb : Eig p (mix 1 A (N.grow A)) (tens A.s (N.grow A).s) (o, o, ob) xb Λb
  --> trb : Gap (mix 1 A' (N.grow A')) (o, o, ob) p.a' p.β' (0.92 * p.θ') p.H' → |(mix 1 A (N.grow A) ^ L1).trace - rexp (↑L1 * log Λb)| ≤ 4e-2 * p.tail L1
  obtain ⟨xc, Λc, hc, trc⟩ := t.exists_eig hN t ok g.ec g'.ec rfl rfl
  --> xc : X × X → ℝ;  Λc : ℝ;  hc : Eig p (mix 1 A A) (tens A.s A.s) (o, o) xc Λc
  --> trc : Gap (mix 1 A' A') (o, o) p.a' p.β' (0.92 * p.θ') p.H' → |(mix 1 A A ^ L1).trace - rexp (↑L1 * log Λc)| ≤ 4e-2 * p.tail L1
  obtain ⟨w1, w0, -, w3, -⟩ := ok.pos
  --> w1 : 0 < p.w1;  w0 : 32 * p.w1 ≤ p.w0;  w3 : 0 < p.w3
  replace w1 : 0 < 32 * p.w1 := by positivity
  replace w0 := w1.trans_le w0
  --> w0 : 0 < p.w0
  have Q0' := (abs_nonneg _).trans c.r0.one
  --> Q0' : 0 ≤ Q0
  have Q1' := (abs_nonneg _).trans c.r1.one
  --> Q1' : 0 ≤ Q1
  obtain ⟨a, b, d, e, q3, q4⟩ : p.w0 * Q0 ≤ p.q1 ∧ p.w3 * nsq r ≤ p.q1 ∧ 32 * p.w1 * Q1 ≤ p.q1 ∧ p.w3 * nsq R ≤ p.q1 ∧ q ≤ p.q1 ∧
      p.w0 * Q0 + 32 * p.w1 * Q1 + q ≤ p.q1 := by
    simp only [nsq_eq] at q1 ⊢
    --> q1 : p.w0 * Q0 + 32 * p.w1 * Q1 + p.w3 * (nrm r ^ 2 + nrm R ^ 2) + q ≤ p.q1
    --> ⊢ p.w0 * Q0 ≤ p.q1 ∧ p.w3 * nrm r ^ 2 ≤ p.q1 ∧ 32 * p.w1 * Q1 ≤ p.q1 ∧ p.w3 * nrm R ^ 2 ≤ p.q1 ∧ …
    and_intros <;> linarith only [q0, q1, mul_nonneg w0.le Q0', mul_nonneg w1.le Q1', mul_nonneg w3.le (sq_nonneg (nrm r)), mul_nonneg w3.le (sq_nonneg (nrm R))]
  have e0 := eq_sub_iff_add_eq.1 c.r0.eq
  --> e0 : r + p.lam0 • e✝ = mix N.j A A *ᵥ e✝
  obtain ⟨⟨k0, k0'⟩, k1⟩ := c.r0.kt h0 ok (by grw [ok.pos.2.1, a]) b c.r1 h1 d e c.e0 (e0 ▸ c.norm) (by rw [← e0, ← eq_sub_iff_add_eq.1 c.r1.eq]; /-> ⊢ |ip (tens A.s (N.grow A).s) (R + p.lam1 • U) R - ip (tens A.s A.s) (r + p.lam0 • e✝) (p.t • r + p.η • e✝)| ≤ p.ray -/ exact c.ray)
  --> k1 : |log Λ1 - log Λ0 - p.mid| ≤ p.zero + p.k0 * Q0 + p.k1 * Q1;  k0 : log p.lam0 - 1.1 * p.ε ≤ log Λ0
  --> k0' : log p.lam1 - 1.1 * p.ε ≤ log Λ1
  have qq : p.up ^ 2 * (q + two) ≤ p.qq := by grw [q3, q2]; /-> ⊢ p.up ^ 2 * (p.q1 + p.q2) ≤ p.qq -/ rfl
  have fid (ρ) := ha.fid (ρ := ρ) hb hc ok (z.toKink hA) (z.defect hA) (z.gram hC) (z.cost ha ok) qq (z.size hC) (ha.a0_le z ok hC)
  --> fid : ∀ (ρ : ℝ), 1 ≤ ρ → ρ ≤ p.γ / p.lo → p.γ ≤ ρ * Λa → 0 ≤ p.up ^ 2 * (q + two) + p.r2 ∧ log Λa + log Λc - 2 * log Λb ≤ ρ ^ (p.n1 + p.n2 + 2) * (p.kq * (p.up ^ 2 * (q + two) + p.r2) + 3 * p.τ3) ∧ 2 * log p.lam + log Λc - log Λa ≤ 5 * p.h L1 ∧ log p.lam + log Λc - log Λb ≤ 8 * p.h L1
  obtain ⟨-, -, lo0, -⟩ := signs ok
  --> lo0 : 0 < p.lo
  obtain ⟨lam0, γ1, -⟩ := ok.kink
  --> lam0 : 0 < p.lam;  γ1 : p.lo ≤ p.γ
  obtain ⟨s0, -, -, -, small⟩ := ok.small
  --> s0 : 0 < p.h L1;  small : 1.1 * p.ε ≤ p.h L1
  obtain ⟨kq, r2, τ3, kv⟩ := ok.signs
  --> kq : 0 ≤ p.kq;  r2 : 0 ≤ p.r2;  τ3 : 0 ≤ p.τ3;  kv : 0 ≤ p.kv L1
  have γ0 := lo0.trans_le γ1
  --> γ0 : 0 < p.γ
  grw [small] at k0 k0'
  --> k0 : log p.lam0 - p.h L1 ≤ log Λ0;  k0' : log p.lam1 - p.h L1 ≤ log Λ1
  have hg := hc.le_g z ok hA
  --> hg : Λc ≤ p.g1
  have g0 := hc.val_pos.trans_le hg
  --> g0 : 0 < p.g1
  replace hg := log_le_log hc.val_pos hg
  --> hg : log Λc ≤ log p.g1
  have ρ1 := (one_le_div lo0).2 γ1
  --> ρ1 : 1 ≤ p.γ / p.lo
  have ρ2 : p.γ ≤ p.γ / p.lo * Λa := by grw [← ha.lo, div_mul_cancel₀ _ lo0.ne']
  obtain ⟨f0, -, f1, f2⟩ := fid _ ρ1 le_rfl ρ2
  --> f0 : 0 ≤ p.up ^ 2 * (q + two) + p.r2;  f1 : 2 * log p.lam + log Λc - log Λa ≤ 5 * p.h L1
  --> f2 : log p.lam + log Λc - log Λb ≤ 8 * p.h L1
  have ρ3 : 1 ≤ exp (log p.g1 - log Λc + 5 * p.h L1) := one_le_exp (by linarith only [hg, s0])
  have ρ4 : p.γ ≤ exp (log p.g1 - log Λc + 5 * p.h L1) * Λa := by
    grw [← f1, show log p.g1 - log Λc + (2 * log p.lam + log Λc - log Λa) = log p.γ - log Λa by
      rw [Claims.γ, log_mul (by positivity) g0.ne', log_pow]; ring, exp_sub, exp_log γ0, exp_log ha.val_pos,
      div_mul_cancel₀ _ ha.val_pos.ne']
    --> ⊢ 0 ≤ Λa
    exact ha.val_pos.le
  have f := (fid _ (le_min ρ1 ρ3) (min_le_left ..) (by rw [min_def]; split_ifs; exacts [ρ2, ρ4])).2.1
  --> f : log Λa + log Λc - 2 * log Λb ≤ min (p.γ / p.lo) (rexp (log p.g1 - log Λc + 5 * p.h L1)) ^ (p.n1 + p.n2 + 2) * (p.kq * (p.up ^ 2 * (q + two) + p.r2) + 3 * p.τ3)
  grw [min_le_right] at f
  --> f : log Λa + log Λc - 2 * log Λb ≤ rexp (log p.g1 - log Λc + 5 * p.h L1) ^ (p.n1 + p.n2 + 2) * …
  obtain ⟨qj, qi⟩ := And.intro (g'.quick _ hN.j_sq vac) (g'.quick 1 (by simp) rfl)
  --> qj : Gap (mix N.j A' A') (o, o) p.a' p.β' (0.92 * p.θ') p.H' ∧ Gap (mix N.j A' (N.grow A')) (o, o, ob) p.a' p.β' (0.92 * p.θ') p.H'
  --> qi : Gap (mix 1 A' A') (o, o) p.a' p.β' (0.92 * p.θ') p.H' ∧ Gap (mix 1 A' (N.grow A')) (o, o, ob) p.a' p.β' (0.92 * p.θ') p.H'
  obtain ⟨Z0, Z⟩ := total (φ := p.kq * (p.up ^ 2 * (q + two) + p.r2) + 3 * p.τ3) ok hN row (by gcongr)
    (by rwa [exp_nat_mul]) (by positivity) ⟨f1, f2⟩ hg k0 k0'
    (tr0 qj.1) (tr1 qj.2) (ha.tr ok) (trb qi.2) (trc qi.1)
  --> Z0 : 0 < N.Z L1 L2
  --> Z : |log (N.Z L1 L2) / (↑L1 * ↑L2) - (log Λ1 - log Λ0)| ≤ p.kv L1 * (p.kq * (p.up ^ 2 * (q + two) + p.r2) + 3 * p.τ3) + p.finite L1 L2
  have one : p.k0 / p.w0 * (p.w0 * Q0) + p.k1 / (32 * p.w1) * (32 * p.w1 * Q1) + p.k2 L1 * q ≤ p.first L1 := by
    grw [Claims.first, Claims.k2, ← q4, mul_add (max ..), mul_add (max ..)]; /-> ⊢ … + p.kv L1 * p.kq * p.up ^ 2 * q ≤ max (max (p.k0 / p.w0) (p.k1 / (32 * p.w1))) (p.kv L1 * p.kq * p.up ^ 2) * (p.w0 * Q0) + max (max (p.k0 / p.w0) (p.k1 / (32 * p.w1))) (p.kv L1 * p.kq * p.up ^ 2) * (32 * p.w1 * Q1) + max (max (p.k0 / p.w0) (p.k1 / (32 * p.w1))) (p.kv L1 * p.kq * p.up ^ 2) * q -/ gcongr ?_ * _ + ?_ * _ + ?_ * _ <;> simp
  rw [← mul_assoc, div_mul_cancel₀ _ w0.ne', ← mul_assoc, div_mul_cancel₀ _ w1.ne'] at one
  --> one : p.k0 * Q0 + p.k1 * Q1 + p.k2 L1 * q ≤ p.first L1
  rw [Claims.k2] at one ⊢
  --> one : p.k0 * Q0 + p.k1 * Q1 + p.kv L1 * p.kq * p.up ^ 2 * q ≤ p.first L1
  --> ⊢ 0 < N.Z L1 L2 ∧ |log (N.Z L1 L2) / (↑L1 * ↑L2) - p.mid| ≤ p.err + p.kv L1 * p.kq * p.up ^ 2 * two
  have t := ok.total
  --> t : p.zero + p.first L1 + p.rest L1 + p.finite L1 L2 ≤ p.err
  rw [Claims.rest] at t
  --> t : p.zero + p.first L1 + p.kv L1 * (p.kq * p.r2 + 3 * p.τ3) + p.finite L1 L2 ≤ p.err
  rw [abs_le] at Z k1 ⊢
  --> k1 : -(p.zero + p.k0 * Q0 + p.k1 * Q1) ≤ log Λ1 - log Λ0 - p.mid ∧ log Λ1 - log Λ0 - p.mid ≤ p.zero + p.k0 * Q0 + p.k1 * Q1
  --> Z : -(… + p.finite L1 L2) ≤ log (N.Z L1 L2) / (↑L1 * ↑L2) - (log Λ1 - log Λ0) ∧ log (N.Z L1 L2) / (↑L1 * ↑L2) - (log Λ1 - log Λ0) ≤ p.kv L1 * (p.kq * (p.up ^ 2 * (q + two) + p.r2) + 3 * p.τ3) + p.finite L1 L2
  --> ⊢ 0 < N.Z L1 L2 ∧ -(p.err + p.kv L1 * p.kq * p.up ^ 2 * two) ≤ … ∧ log (N.Z L1 L2) / (↑L1 * ↑L2) - p.mid ≤ …
  exact ⟨Z0, by linarith only [Z.1, k1.1, one, t], by linarith only [Z.2, k1.2, one, t]⟩

end Sig
end

section -- Sig.Size
/-! Every term of the lists is nonnegative. -/
namespace Sig
open Finset Matrix Kronecker X2 Spin Spin.Pf
fast_order
set_option maxHeartbeats 200000

variable {B E X Y : Type} [Fintype B] [Fintype E] [Fintype X] [Fintype Y] [DecidableEq B] [DecidableEq E] [DecidableEq X]
  [Zero B] [Zero X] {c : Full E X} (f : Pad c.toModel B) (h : c.Sizes) {L1 L2 : ℕ}

theorem trace_weights (M : Matrix Y Y ℝ) (A : Matrix Y X ℝ) (d) : trace (form M (A * diagonal d)) = ∑ k, d k ^ 2 * form M A k k := by
  rw [← form_form]
  --> ⊢ (form (form M A) (diagonal d)).trace = ∑ k, d k ^ 2 * form M A k k
  exact sum_congr rfl fun _ _ => by rw [Matrix.diag, form, diagonal_transpose, mul_diagonal, diagonal_mul]; /-> x✝¹ : X;  x✝ : x✝¹ ∈ univ  ⊢ d x✝¹ * form M A x✝¹ x✝¹ * d x✝¹ = d x✝¹ ^ 2 * form M A x✝¹ x✝¹ -/ ring

theorem pad_apply (x ε : Matrix (X × E) Y ℝ) (p k) : pad f x ε p k = ∑ e, (f.h e p.2 * x (p.1, e) k + f.h' e p.2 * ε (p.1, e) k) := by
  simp [pad, Matrix.mul_apply, onE, Fintype.sum_prod_type, Matrix.one_apply, sum_add_distrib]

theorem onE_diagonal (d : E → ℝ) : onE X (diagonal d) = diagonal (d ·.2) := by
  simp only [onE, ← diagonal_one, diagonal_kronecker_diagonal, one_mul]

theorem nsq_pad (k) : nsq ((pad f c.wx 0)ᵀ k) = form c.Γ c.wx k k := by rw [← Q_one, ← form_apply, form_pad]; /-> ⊢ (form (onE X c.Gam) c.wx + c.ig • form 1 0) k k = form c.Γ c.wx k k -/ simp [form, Arrays.Γ]

theorem psd_ωF (h : c.Split) : c.ωF.PosSemidef := psd_form _ (onE_diagonal (X := X) c.nu ▸ .diagonal fun _ => (h _).2.1.le)

theorem psd_ω (h : c.Split) : c.ω.PosSemidef := .add (onE_diagonal (X := X) c.mu ▸ .diagonal fun _ => (h _).1.le) (psd_ωF h)

theorem trace_ω (x : Matrix (X × E) X ℝ) :
    trace (form c.ω x) = ∑ k, ∑ p, (c.mu p.2 * x p k ^ 2 + c.nu p.2 * (blockDiagonal c.Fp * x) p k ^ 2) := by
  simp only [trace, Matrix.diag, form_apply, Full.ω, Full.ωF, Q_add, Q_form, onE_diagonal, Q_diagonal, sum_add_distrib]; /-> ⊢ ∑ x_1, ∑ k, c.mu k.2 * xᵀ x_1 k ^ 2 + ∑ x_1, ∑ k, c.nu k.2 * (blockDiagonal c.Fp *ᵥ xᵀ x_1) k ^ 2 = ∑ x_1, ∑ x_2, c.mu x_2.2 * x x_2 x_1 ^ 2 + ∑ x_1, ∑ x_2, c.nu x_2.2 * (blockDiagonal c.Fp * x) x_2 x_1 ^ 2 -/ rfl

include h

theorem tuned_le (x : Matrix (X × E) X ℝ) : trace (form c.tuned.ω x) ≤ 32 * trace (form c.ω x) := by
  simp only [trace_ω, mul_sum, mul_add, ← mul_assoc]
  --> ⊢ ∑ k, ∑ p, (c.tuned.mu p.2 * x p k ^ 2 + c.tuned.nu p.2 * (blockDiagonal c.tuned.Fp * x) p k ^ 2) ≤ ∑ x_1, ∑ x_2, (32 * c.mu x_2.2 * x x_2 x_1 ^ 2 + 32 * c.nu x_2.2 * (blockDiagonal c.Fp * x) x_2 x_1 ^ 2)
  exact sum_le_sum fun _ _ => sum_le_sum fun _ _ =>
    add_le_add (mul_le_mul_of_nonneg_right (h.state _).2.1 (sq_nonneg _)) (mul_le_mul_of_nonneg_right (h.state _).2.2.1 (sq_nonneg _))

include f

theorem psd_L : c.L.PosSemidef := (psd_Γ f).add (psd_form _ (.diagonal fun i => (h.each i).2.1.le))

theorem v0_le : c.v0 ≤ pad f c.wx 0 (0, 0) 0 ^ 2 := by simpa [pad_apply, f.h_vac] using! h.v0

theorem vac_le (k) : 0 ≤ form c.Γ c.wx k k - if k = 0 then c.v0 else 0 := by
  rw [sub_nonneg]
  --> ⊢ (if k = 0 then c.v0 else 0) ≤ form c.Γ c.wx k k
  split
  --> h✝ : k = 0  ⊢ c.v0 ≤ form c.Γ c.wx k k
  · grw [‹k = 0›, v0_le f h, ← nsq_pad f]
    --> ⊢ pad f c.wx 0 (0, 0) 0 ^ 2 ≤ nsq ((pad f c.wx 0)ᵀ 0)
    exact single_le_sum (fun p _ => sq_nonneg ((pad f c.wx 0)ᵀ 0 p)) (mem_univ _)
  --> h✝ : ¬k = 0  ⊢ 0 ≤ form c.Γ c.wx k k
  · exact (psd_form _ (psd_Γ f)).diag_nonneg

theorem size_nonneg : 0 ≤ c.size := by
  simpa [Full.size, trace_weights, mul_sub] using sum_nonneg (s := univ) fun k _ => mul_nonneg (sq_nonneg (c.d k)) (vac_le f h k)

variable (ok : c.Ok L1 L2)
include ok

theorem parts : 0 ≤ trace c.res ∧ 0 ≤ c.w2 * trace (form c.ω c.ve) ∧ c.w2 * trace (form c.ω c.ve) ≤ trace c.one := by
  have g := f.ig_pos
  --> g : 0 < c.ig
  obtain ⟨w1, w0, w2, w3, w4, -⟩ := ok.pos
  --> w1 : 0 < c.toClaims.w1;  w0 : 32 * c.toClaims.w1 ≤ c.toClaims.w0;  w2 : 0 < c.toClaims.w2
  --> w3 : 0 < c.toClaims.w3;  w4 : 1000 ≤ c.toClaims.w4
  have o {Y} [Fintype Y] [DecidableEq Y] (A : Matrix Y X ℝ) := psd_form A .one
  --> o : ∀ {Y : Type} [inst : Fintype Y] [inst_1 : DecidableEq Y] (A : Matrix Y X ℝ), (form 1 A).PosSemidef
  have p (A) (A' : Matrix (X × E) X ℝ) := (psd_form A (psd_Γ (X := X) f)).add ((o A').smul g.le)
  --> p : ∀ (A A' : Matrix (X × E) X ℝ), (form (onE X c.Gam) A + c.ig • form 1 A').PosSemidef
  refine ⟨((((p ..).smul (by linarith only [w0, w1])).add ((psd_form _ (psd_ωF h.split.1)).smul w1.le)).add (((o _).add (p ..)).smul w3.le)).trace_nonneg,
    mul_nonneg w2.le (psd_form _ (psd_ω h.split.1)).trace_nonneg, ?_⟩
  --> ⊢ c.w2 * (form c.ω c.ve).trace ≤ c.one.trace
  rw [Full.one, trace_add, trace_smul]
  --> ⊢ c.w2 * (form c.ω c.ve).trace ≤ (form c.L (c.δ * c.vp) + (2 * c.ig) • form 1 (onX E c.ρ * c.lam • (c.fe * c.S * c.wxᵀ) * c.vp) + c.w4 • form c.Γ ((onX E c.ρ * blockDiagonal fun e => c.w e • ((c.Wp e)ᵀ * c.S * c.Fp e)) * c.ve)).trace + c.w2 • (form c.ω c.ve).trace
  exact le_add_of_nonneg_left (((psd_form _ (psd_L f h)).add ((o _).smul (mul_pos two_pos g).le)).add
    ((psd_form _ (psd_Γ f)).smul (le_trans (by norm_num) w4))).trace_nonneg

theorem total_nonneg : 0 ≤ c.total :=
  have ⟨a, b, d⟩ := parts f h ok
  (add_nonneg a (b.trans d)).trans (trace_add ..).ge

theorem size_le (q3 : c.size ≤ c.q3) {a : X → ℝ} {v} (a0 : a 0 = 1) (ha : ∀ k, c.q3 * a k ≤ (v - c.v0) * c.d k ^ 2) :
    ∑ k, a k * nsq ((pad f c.wx 0)ᵀ k) ≤ v := by
  have q0 : 0 < c.q3 := ok.pos.2.2.2.2.2.1
  have v0 := pos_of_mul_pos_left (lt_of_lt_of_le (by rwa [a0, mul_one]) (ha 0)) (sq_nonneg _)
  --> v0 : 0 < v - c.v0
  have := sum_le_sum (s := univ) fun k _ => mul_le_mul_of_nonneg_right (ha k) (vac_le f h k)
  --> this : ∑ i, c.q3 * a i * (form c.Γ c.wx i i - if i = 0 then c.v0 else 0) ≤ ∑ i, (v - c.v0) * c.d i ^ 2 * (form c.Γ c.wx i i - if i = 0 then c.v0 else 0)
  simp only [mul_assoc, ← mul_sum] at this
  --> this : c.q3 * ∑ i, a i * … ≤ (v - c.v0) * ∑ i, c.d i ^ 2 * …
  simp only [mul_sub, sum_sub_distrib, ← trace_weights, mul_ite, mul_zero, Fintype.sum_ite_eq', a0, nsq_pad, Full.size] at this q3 ⊢
  --> q3 : (form c.Γ (c.wx * diagonal c.d)).trace - c.d 0 ^ 2 * c.v0 ≤ c.q3
  --> this : c.q3 * ∑ x, a x * form c.Γ c.wx x x - c.q3 * (1 * c.v0) ≤ (v - c.v0) * (form c.Γ (c.wx * diagonal c.d)).trace - (v - c.v0) * (c.d 0 ^ 2 * c.v0)
  --> ⊢ ∑ x, a x * form c.Γ c.wx x x ≤ v
  exact le_of_mul_le_mul_left (by linear_combination this + (v - c.v0) * q3) q0

end Sig
end

section -- Sig.Weights
/-! The weights `mu` and `nu` dominate the site tensor. -/
namespace Sig
open Finset Matrix Kronecker X2 Spin Spin.Pf
fast_order
set_option maxHeartbeats 200000
noncomputable section

variable {B E X Y Z : Type} [Fintype B] [Fintype E] [Fintype X] [Fintype Y] [Fintype Z]

theorem cauchy {r a b : Y → Z → ℝ} (h : ∀ i k, 0 ≤ a i k ∧ 0 ≤ b i k ∧ r i k ^ 2 ≤ a i k * b i k) :
    (∑ i, ∑ k, r i k) ^ 2 ≤ (∑ i, ∑ k, a i k) * ∑ i, ∑ k, b i k := by
  simp only [← Fintype.sum_prod_type']
  --> ⊢ (∑ x, r x.1 x.2) ^ 2 ≤ (∑ x, a x.1 x.2) * ∑ x, b x.1 x.2
  exact sum_sq_le_sum_mul_sum_of_sq_le_mul _ (fun _ _ => (h ..).1) (fun _ _ => (h ..).2.1) fun _ _ => (h ..).2.2

theorem trace_pair (A C : Matrix Y Z ℝ) : trace (A * Cᵀ) = ∑ i, ∑ k, A i k * C i k := rfl

open MatrixOrder in
theorem trace_sq_le [DecidableEq Y] {M : Matrix Y Y ℝ} (h : M.PosSemidef) : trace (M * M) ≤ trace M ^ 2 := by
  nth_rw 2 [← show Mᵀ = M from h.1]
  --> ⊢ (M * Mᵀ).trace ≤ M.trace ^ 2
  obtain ⟨A, rfl⟩ := CStarAlgebra.nonneg_iff_eq_mul_star_self.1 h.nonneg
  --> A : Matrix Y Y ℝ;  h : (A * star A).PosSemidef
  --> ⊢ (A * star A * (A * star A)ᵀ).trace ≤ (A * star A).trace ^ 2
  rw [trace_pair, sq, trace, sum_mul_sum]
  --> ⊢ ∑ i, ∑ k, (A * star A) i k * (A * star A) i k ≤ ∑ i, ∑ j, (A * star A).diag i * (A * star A).diag j
  exact sum_le_sum fun i _ => sum_le_sum fun k _ => by simpa only [sq] using! sum_mul_sq_le_sq_mul_sq univ (A i) (A k)

theorem trace_forms [DecidableEq Y] {M : Matrix Y Y ℝ} (h : Mᵀ = M) (x y) (A C : Matrix Y Y ℝ) :
    trace (M * form (diagonal x) A * (M * form (diagonal y) C)) = ∑ p, ∑ q, x p * y q * (A * M * Cᵀ) p q ^ 2 := by
  trans trace (diagonal x * (A * M * Cᵀ) * diagonal y * (A * M * Cᵀ)ᵀ)
  --> ⊢ … = (diagonal x * (A * M * Cᵀ) * diagonal y * (A * M * Cᵀ)ᵀ).trace
  · simp only [form, transpose_mul, transpose_transpose, h, mul_assoc]
    --> ⊢ (M * (Aᵀ * (diagonal x * (A * (M * (Cᵀ * (diagonal y * C))))))).trace = (diagonal x * (A * (M * (Cᵀ * (diagonal y * (C * (M * Aᵀ))))))).trace
    rw [← mul_assoc, trace_mul_comm]; /-> ⊢ (diagonal x * (A * (M * (Cᵀ * (diagonal y * C)))) * (M * Aᵀ)).trace = … -/ simp only [mul_assoc]
  --> ⊢ (diagonal x * (A * M * Cᵀ) * diagonal y * (A * M * Cᵀ)ᵀ).trace = ∑ p, ∑ q, x p * y q * (A * M * Cᵀ) p q ^ 2
  · simp only [trace_pair, mul_diagonal, diagonal_mul, sq, mul_right_comm (x _) _ (y _), ← mul_assoc (x _ * _)]

variable [DecidableEq B] [DecidableEq E] [DecidableEq X] [Zero B] [Zero X] (c : Full E X) (M M' : Matrix (X × E) (X × E) ℝ)

theorem form_onE (h : Matrix E B ℝ) (p q) : form M (onE X h) p q = ∑ e, ∑ e', h e p.2 * (M (p.1, e) (q.1, e') * h e' q.2) := by
  rw [form, Matrix.mul_assoc]; /-> ⊢ ((onE X h)ᵀ * (M * onE X h)) p q = ∑ e, ∑ e', h e p.2 * (M (p.1, e) (q.1, e') * h e' q.2) -/ simp [mul_apply, onE, Fintype.sum_prod_type, one_apply, ← mul_sum]

def gate (e e' : E) := c.w e * c.w e' * c.Gam e e'

def sandwich := blockDiagonal c.Fp * M * (blockDiagonal c.Fp)ᵀ

def Ψ : Matrix (X × E) (X × E) ℝ := of fun p q => gate c p.2 q.2 * sandwich c M p q

def half := ∑ p, ∑ q, c.nu p.2 * c.mu q.2 * (blockDiagonal c.Fp * M) p q ^ 2

def both := ∑ p, ∑ q, c.nu p.2 * c.nu q.2 * sandwich c M p q ^ 2

variable {c M M'} (f : Pad c.toModel B)

theorem Gam_eq (e e') : c.Gam e e' = ∑ a, f.h e a * f.h e' a := congr($(f.hh.symm) e e')

theorem gate_mul (hF : ∀ e, (c.Fp e).IsSymm) (hM : M'ᵀ = M') :
    trace (Ψ c M' * Mᵀ) = ∑ p, ∑ q, gate c p.2 q.2 * ((blockDiagonal c.Fp * M) p q * (blockDiagonal c.Fp * M') q p) := by
  have e : Ψ c M' = blockDiagonal c.Fp * of fun p q => gate c p.2 q.2 * (blockDiagonal c.Fp * M')ᵀ p q := by
    ext p q
    --> p q : X × E
    --> ⊢ Ψ c M' p q = (blockDiagonal c.Fp * of fun p q => gate c p.2 q.2 * (blockDiagonal c.Fp * M')ᵀ p q) p q
    rw [Ψ, of_apply, sandwich, transpose_mul, hM, mul_assoc, mul_apply, mul_sum]
    --> ⊢ ∑ i, gate c p.2 q.2 * (blockDiagonal c.Fp p i * (M' * (blockDiagonal c.Fp)ᵀ) i q) = (blockDiagonal c.Fp * of fun p q => gate c p.2 q.2 * (M' * (blockDiagonal c.Fp)ᵀ) p q) p q
    refine sum_congr rfl fun r _ => ?_
    --> r : X × E;  x✝ : r ∈ univ
    --> ⊢ gate c p.2 q.2 * (blockDiagonal c.Fp p r * (M' * (blockDiagonal c.Fp)ᵀ) r q) = (fun j => blockDiagonal c.Fp p j) r * (fun j => of (fun p q => …) j q) r
    by_cases e : p.2 = r.2 <;> simp [blockDiagonal_apply, e, mul_left_comm]
  rw [e, trace_mul_cycle, trace_mul_comm, show Mᵀ * blockDiagonal c.Fp = (blockDiagonal c.Fp * M)ᵀ by simp [(hF _).eq], trace_pair]
  --> ⊢ ∑ i, ∑ k, of (fun p q => gate c p.2 q.2 * (blockDiagonal c.Fp * M')ᵀ p q) i k * (blockDiagonal c.Fp * M) i k = …
  exact sum_congr rfl fun _ _ => sum_congr rfl fun _ _ => (mul_right_comm ..).trans (mul_assoc ..)

theorem ω_le (h : c.Split) (hM : Mᵀ = M) : 0 ≤ half c M ∧ 0 ≤ both c M ∧ 2 * half c M + both c M ≤ trace ((M * c.ω) ^ 2) := by
  have a (e) := (h e).1.le
  --> a : ∀ (e : E), 0 ≤ c.mu e
  have b (e) := (h e).2.1.le
  --> b : ∀ (e : E), 0 ≤ c.nu e
  have pos {x y : E → ℝ} (a : 0 ≤ x) (b : 0 ≤ y) (A : Matrix (X × E) (X × E) ℝ) : 0 ≤ ∑ p, ∑ q, x p.2 * y q.2 * A p q ^ 2 :=
    sum_nonneg fun _ _ => sum_nonneg fun _ _ => mul_nonneg (mul_nonneg (a _) (b _)) (sq_nonneg _)
  refine ⟨pos b a _, pos b b _, ?_⟩
  --> ⊢ 2 * half c M + both c M ≤ ((M * c.ω) ^ 2).trace
  rw [show c.ω = form (diagonal (c.mu ·.2)) (1 : Matrix (X × E) _ ℝ) + c.ωF by simp [Full.ω, form, onE_diagonal], sq, mul_add, add_mul, mul_add, mul_add]
  --> ⊢ 2 * half c M + both c M ≤ (M * form (diagonal fun x => c.mu x.2) 1 * (M * form (diagonal fun x => c.mu x.2) 1) + M * form (diagonal fun x => c.mu x.2) 1 * (M * c.ωF) + (M * c.ωF * (M * form (diagonal fun x => c.mu x.2) 1) + M * c.ωF * (M * c.ωF))).trace
  simp only [trace_add]
  --> ⊢ 2 * half c M + both c M ≤ (… * …).trace + (… * (M * c.ωF)).trace + ((M * c.ωF * …).trace + (M * c.ωF * (M * c.ωF)).trace)
  rw [trace_mul_comm _ (M * c.ωF)]
  --> ⊢ 2 * half c M + both c M ≤ … + … + ((M * c.ωF * (M * form (diagonal fun x => c.mu x.2) 1)).trace + (M * c.ωF * (M * c.ωF)).trace)
  simp only [Full.ωF, onE_diagonal, trace_forms hM, transpose_one, mul_one, one_mul, half, both, sandwich]
  linarith only [pos a a M]

include f

theorem Gam_comm (e e') : c.Gam e e' = c.Gam e' e := by simp only [Gam_eq f, mul_comm]

theorem Ψ_comm (hF : ∀ e, (c.Fp e).IsSymm) (hM : Mᵀ = M) (hM' : M'ᵀ = M') : trace (Ψ c M' * Mᵀ) = trace (Ψ c M * M'ᵀ) := by
  rw [gate_mul hF hM, gate_mul hF hM', sum_comm]
  --> ⊢ ∑ y, ∑ x, gate c x.2 y.2 * ((blockDiagonal c.Fp * M) x y * (blockDiagonal c.Fp * M') y x) = ∑ p, ∑ q, gate c p.2 q.2 * ((blockDiagonal c.Fp * M') p q * (blockDiagonal c.Fp * M) q p)
  exact sum_congr rfl fun _ _ => sum_congr rfl fun _ _ => by rw [gate, gate, Gam_comm f]; /-> x✝³ : X × E;  x✝² : x✝³ ∈ univ;  x✝¹ : X × E;  x✝ : x✝¹ ∈ univ  ⊢ c.w x✝¹.2 * c.w x✝³.2 * c.Gam x✝³.2 x✝¹.2 * ((blockDiagonal c.Fp * M) x✝¹ x✝³ * (blockDiagonal c.Fp * M') x✝³ x✝¹) = c.w x✝³.2 * c.w x✝¹.2 * c.Gam x✝³.2 x✝¹.2 * ((blockDiagonal c.Fp * M') x✝³ x✝¹ * (blockDiagonal c.Fp * M) x✝¹ x✝³) -/ ring

theorem Ψ_le (h : c.Split) (hF : ∀ e, (c.Fp e).IsSymm) (hM : M'ᵀ = M') : trace (Ψ c M' * Mᵀ) ^ 2 ≤ 1.92 ^ 2 * half c M * half c M' := by
  rw [gate_mul hF hM, show half c M' = _ from sum_comm, half]
  --> ⊢ (∑ p, ∑ q, gate c p.2 q.2 * ((blockDiagonal c.Fp * M) p q * (blockDiagonal c.Fp * M') q p)) ^ 2 ≤ (1.92 ^ 2 * ∑ p, ∑ q, c.nu p.2 * c.mu q.2 * (blockDiagonal c.Fp * M) p q ^ 2) * ∑ y, ∑ x, c.nu x.2 * c.mu y.2 * (blockDiagonal c.Fp * M') x y ^ 2
  simp only [mul_sum _ _ (1.92 ^ 2 : ℝ)]
  --> ⊢ … ≤ (∑ x, ∑ i, 1.92 ^ 2 * (c.nu x.2 * c.mu i.2 * (blockDiagonal c.Fp * M) x i ^ 2)) * …
  refine cauchy fun p q => ?_
  --> p q : X × E
  --> ⊢ 0 ≤ 1.92 ^ 2 * (c.nu p.2 * c.mu q.2 * (blockDiagonal c.Fp * M) p q ^ 2) ∧ 0 ≤ c.nu q.2 * c.mu p.2 * (blockDiagonal c.Fp * M') q p ^ 2 ∧ (gate c p.2 q.2 * …) ^ 2 ≤ 1.92 ^ 2 * (c.nu p.2 * c.mu q.2 * (blockDiagonal c.Fp * M) p q ^ 2) * (c.nu q.2 * c.mu p.2 * (blockDiagonal c.Fp * M') q p ^ 2)
  obtain ⟨_, _, a⟩ := h p.2
  --> left✝¹ : 0 < c.mu p.2;  left✝ : 0 < c.nu p.2
  --> a : c.w p.2 ^ 2 * c.Gam p.2 p.2 ≤ 1.92 * c.mu p.2 * c.nu p.2
  obtain ⟨_, _, b⟩ := h q.2
  --> left✝¹ : 0 < c.mu q.2;  left✝ : 0 < c.nu q.2
  --> b : c.w q.2 ^ 2 * c.Gam q.2 q.2 ≤ 1.92 * c.mu q.2 * c.nu q.2
  have g : c.Gam p.2 q.2 ^ 2 ≤ c.Gam p.2 p.2 * c.Gam q.2 q.2 := by simp only [Gam_eq f, ← sq, sum_mul_sq_le_sq_mul_sq]
  have := mul_le_mul a b (by simp only [Gam_eq f, ← sq]; positivity) (by positivity)
  --> this : c.w p.2 ^ 2 * c.Gam p.2 p.2 * (c.w q.2 ^ 2 * c.Gam q.2 q.2) ≤ 1.92 * c.mu p.2 * c.nu p.2 * (1.92 * c.mu q.2 * c.nu q.2)
  refine ⟨by positivity, by positivity, ?_⟩
  --> ⊢ (gate c p.2 q.2 * ((blockDiagonal c.Fp * M) p q * (blockDiagonal c.Fp * M') q p)) ^ 2 ≤ 1.92 ^ 2 * (c.nu p.2 * c.mu q.2 * (blockDiagonal c.Fp * M) p q ^ 2) * (c.nu q.2 * c.mu p.2 * (blockDiagonal c.Fp * M') q p ^ 2)
  rw [gate]
  --> ⊢ (c.w p.2 * c.w q.2 * c.Gam p.2 q.2 * …) ^ 2 ≤ …
  linear_combination ((blockDiagonal c.Fp * M) p q * (blockDiagonal c.Fp * M') q p) ^ 2 * (this + (c.w p.2 * c.w q.2) ^ 2 * g)

variable (h : c.Sizes)
include h

theorem gershgorin (x : E → ℝ) : ∑ a, ∑ b, (∑ e, f.h e a * f.h e b * (c.w e * x e)) ^ 2 ≤ (∑ e, c.nu e * x e ^ 2) / 32 := by
  let r (e e') := |c.w e| * (c.Gam e e' ^ 2 * |c.w e'|) * x e ^ 2
  trans ∑ e, ∑ e', (r e e' + r e' e) / 2
  --> ⊢ ∑ a, ∑ b, (∑ e, f.h e a * f.h e b * (c.w e * x e)) ^ 2 ≤ ∑ e, ∑ e', (r e e' + r e' e) / 2
  · simp only [sq, sum_mul_sum, sum_comm (γ := B) (α := E)]
    --> ⊢ ∑ x_1, ∑ y, ∑ x_2, ∑ x_3, f.h x_1 x_2 * f.h x_1 x_3 * (c.w x_1 * x x_1) * (f.h y x_2 * f.h y x_3 * (c.w y * x y)) ≤ ∑ e, ∑ e', (r e e' + r e' e) / 2
    refine sum_le_sum fun e _ => sum_le_sum fun e' _ => ?_
    --> e : E;  x✝¹ : e ∈ univ;  e' : E;  x✝ : e' ∈ univ
    --> ⊢ ∑ x_1, ∑ x_2, f.h e x_1 * f.h e x_2 * (c.w e * x e) * (f.h e' x_1 * f.h e' x_2 * (c.w e' * x e')) ≤ (r e e' + r e' e) / 2
    trans c.Gam e e' ^ 2 * (c.w e * c.w e' * (x e * x e'))
    --> ⊢ … ≤ c.Gam e e' ^ 2 * (c.w e * c.w e' * (x e * x e'))
    · rw [Gam_eq f, sq, sum_mul_sum]; simp only [sum_mul]; /-> ⊢ … ≤ ∑ x_1, ∑ i, f.h e x_1 * f.h e' x_1 * (f.h e i * f.h e' i) * (c.w e * c.w e' * (x e * x e')) -/ exact sum_le_sum fun _ _ => sum_le_sum fun _ _ => le_of_eq (by ring)
    --> ⊢ c.Gam e e' ^ 2 * (c.w e * c.w e' * (x e * x e')) ≤ (r e e' + r e' e) / 2
    · grw [le_abs_self (_ * (x e * _))]
      --> ⊢ c.Gam e e' ^ 2 * |c.w e * c.w e' * (x e * x e')| ≤ (r e e' + r e' e) / 2
      simp only [r, abs_mul, ← sq_abs (x _), Gam_comm f e' e]
      --> ⊢ c.Gam e e' ^ 2 * (|c.w e| * |c.w e'| * (|x e| * |x e'|)) ≤ (|c.w e| * (c.Gam e e' ^ 2 * |c.w e'|) * |x e| ^ 2 + |c.w e'| * (c.Gam e e' ^ 2 * |c.w e|) * |x e'| ^ 2) / 2
      linear_combination c.Gam e e' ^ 2 * |c.w e| * |c.w e'| / 2 * sq_nonneg (|x e| - |x e'|)
  --> ⊢ ∑ e, ∑ e', (r e e' + r e' e) / 2 ≤ (∑ e, c.nu e * x e ^ 2) / 32
  · simp only [← sum_div, sum_add_distrib]
    --> ⊢ (∑ x, ∑ x_1, r x x_1 + ∑ x, ∑ x_1, r x_1 x) / 2 ≤ (∑ e, c.nu e * x e ^ 2) / 32
    rw [← sum_comm (f := r), add_self_div_two, sum_div]
    --> ⊢ ∑ x, ∑ x_1, r x x_1 ≤ ∑ i, c.nu i * x i ^ 2 / 32
    refine sum_le_sum fun e _ => ?_
    --> e : E;  x✝ : e ∈ univ  ⊢ ∑ x, r e x ≤ c.nu e * x e ^ 2 / 32
    rw [← sum_mul, ← mul_sum]
    --> ⊢ (|c.w e| * ∑ i, c.Gam e i ^ 2 * |c.w i|) * x e ^ 2 ≤ c.nu e * x e ^ 2 / 32
    linear_combination x e ^ 2 / 32 * (h.state e).2.2.2.2

theorem frobenius {z Y : E → ℝ} (k : ∀ e, z e ^ 2 ≤ 1.92 * c.mu2 e * Y e) : ∑ b, (∑ e, f.h e b * z e) ^ 2 ≤ 0.61 * ∑ e, Y e := by
  have m (e) : 0 < c.mu2 e := (h.split.2 e).1
  have y (e) : 0 ≤ Y e := nonneg_of_mul_nonneg_right ((sq_nonneg _).trans (k e)) (by linarith only [m e])
  have a := cauchy (r := fun e e' => c.Gam e e' * (z e * z e')) (a := fun e e' => c.mu2 e * c.mu2 e' * c.Gam e e' ^ 2)
    (b := fun e e' => 1.92 * Y e * (1.92 * Y e')) fun e e' => by
      --> e e' : E
      --> ⊢ 0 ≤ c.mu2 e * c.mu2 e' * c.Gam e e' ^ 2 ∧ 0 ≤ 1.92 * Y e * (1.92 * Y e') ∧ (c.Gam e e' * (z e * z e')) ^ 2 ≤ c.mu2 e * c.mu2 e' * c.Gam e e' ^ 2 * (1.92 * Y e * (1.92 * Y e'))
      obtain ⟨_, _, _, _⟩ := And.intro (m e) (And.intro (m e') (And.intro (y e) (y e')))
      --> left✝² : 0 < c.mu2 e;  left✝¹ : 0 < c.mu2 e';  left✝ : 0 ≤ Y e;  right✝ : 0 ≤ Y e'
      refine ⟨by positivity, by positivity, ?_⟩
      --> ⊢ (c.Gam e e' * (z e * z e')) ^ 2 ≤ c.mu2 e * c.mu2 e' * c.Gam e e' ^ 2 * (1.92 * Y e * (1.92 * Y e'))
      grw [mul_pow, mul_pow, k e, k e']; /-> ⊢ c.Gam e e' ^ 2 * (1.92 * c.mu2 e * Y e * (1.92 * c.mu2 e' * Y e')) ≤ … -/ exact le_of_eq (by ring)
  --> a : (∑ i, ∑ k, c.Gam i k * (z i * z k)) ^ 2 ≤ (∑ i, ∑ k, c.mu2 i * c.mu2 k * c.Gam i k ^ 2) * ∑ i, ∑ k, 1.92 * Y i * (1.92 * Y k)
  grw [← sum_mul_sum _ _ (1.92 * Y ·), ← sq, ← mul_sum, h.mu] at a
  --> a : (∑ i, ∑ k, c.Gam i k * (z i * z k)) ^ 2 ≤ 0.1 * (1.92 * ∑ i, Y i) ^ 2
  trans ∑ e, ∑ e', c.Gam e e' * (z e * z e')
  --> ⊢ ∑ b, (∑ e, f.h e b * z e) ^ 2 ≤ ∑ e, ∑ e', c.Gam e e' * (z e * z e')
  · simp only [sq, sum_mul_sum, sum_comm (γ := B) (α := E)]; /-> ⊢ ∑ x, ∑ y, ∑ x_1, f.h x x_1 * z x * (f.h y x_1 * z y) ≤ ∑ e, ∑ e', c.Gam e e' * (z e * z e') -/ simp only [Gam_eq f, sum_mul, mul_mul_mul_comm _ (z _), le_rfl]
  --> ⊢ ∑ e, ∑ e', c.Gam e e' * (z e * z e') ≤ 0.61 * ∑ e, Y e
  · exact le_of_sq_le_sq (by linarith only [a, sq_nonneg (∑ e, Y e)]) (mul_nonneg (by norm_num) (sum_nonneg fun _ _ => y _))

theorem gate_le (Z : E → E → ℝ) : ∑ a, ∑ b, (∑ e, ∑ e', f.h e a * (gate c e e' * Z e e' * f.h e' b)) ^ 2 ≤
    0.61 * ((∑ e, ∑ e', c.nu2 e * c.nu2 e' * Z e e' ^ 2) / 4) := by
  obtain ⟨y, hy⟩ : ∃ y : B → E → B → ℝ, ∀ b e a, ∑ e', f.h e' b * f.h e' a * (c.w e' * Z e e') = y b e a := ⟨_, fun _ _ _ => rfl⟩
  rw [sum_comm]
  --> ⊢ ∑ y, ∑ x, (∑ e, ∑ e', f.h e x * (gate c e e' * Z e e' * f.h e' y)) ^ 2 ≤ …
  refine (sum_le_sum fun b _ => le_of_eq_of_le ?_ (frobenius f h (z := fun e => c.w e * ∑ a, f.h e a * y b e a)
    (Y := fun e => c.nu2 e * ∑ a, y b e a ^ 2) fun e => ?_)).trans ?_
  --> b : B;  x✝ : b ∈ univ
  --> ⊢ ∑ x, (∑ e, ∑ e', f.h e x * (gate c e e' * Z e e' * f.h e' b)) ^ 2 = ∑ b_1, (∑ e, f.h e b_1 * (c.w e * ∑ a, f.h e a * y b e a)) ^ 2
  · refine sum_congr rfl fun _ _ => congrArg (· ^ 2) (sum_congr rfl fun _ _ => ?_)
    --> x✝² : x✝³ ∈ univ;  x✝¹ : E;  x✝ : x✝¹ ∈ univ
    --> ⊢ ∑ e', f.h x✝¹ x✝³ * (gate c x✝¹ e' * Z x✝¹ e' * f.h e' b) = f.h x✝¹ x✝³ * (c.w x✝¹ * ∑ a, f.h x✝¹ a * y b x✝¹ a)
    simp only [← hy, gate, Gam_eq f, mul_sum, sum_mul]
    --> ⊢ ∑ x, ∑ i, f.h x✝¹ x✝³ * (c.w x✝¹ * c.w x * (f.h x✝¹ i * f.h x i) * Z x✝¹ x * f.h x b) = ∑ x, ∑ i, f.h x✝¹ x✝³ * (c.w x✝¹ * (f.h x✝¹ x * (f.h i b * f.h i x * (c.w i * Z x✝¹ i))))
    exact sum_comm.trans (sum_congr rfl fun _ _ => sum_congr rfl fun _ _ => by ring)
  --> b : B;  x✝ : b ∈ univ;  e : E
  --> ⊢ (c.w e * ∑ a, f.h e a * y b e a) ^ 2 ≤ 1.92 * c.mu2 e * (c.nu2 e * ∑ a, y b e a ^ 2)
  · grw [mul_pow, sum_mul_sq_le_sq_mul_sq, ← mul_assoc (1.92 * _), ← show c.w e ^ 2 * c.Gam e e ≤ 1.92 * c.mu2 e * c.nu2 e from (h.split.2 e).2.2]
    --> ⊢ c.w e ^ 2 * ((∑ i, f.h e i ^ 2) * ∑ i, y b e i ^ 2) ≤ c.w e ^ 2 * c.Gam e e * ∑ a, y b e a ^ 2
    simp only [Gam_eq f, ← sq, mul_assoc, le_rfl]
  --> ⊢ ∑ i, 0.61 * ∑ e, c.nu2 e * ∑ a, y i e a ^ 2 ≤ 0.61 * ((∑ e, ∑ e', c.nu2 e * c.nu2 e' * Z e e' ^ 2) / 4)
  · rw [← mul_sum, sum_comm, sum_div]
    --> ⊢ 0.61 * ∑ y_1, ∑ x, c.nu2 y_1 * ∑ a, y x y_1 a ^ 2 ≤ 0.61 * ∑ i, (∑ e', c.nu2 i * c.nu2 e' * Z i e' ^ 2) / 4
    refine mul_le_mul_of_nonneg_left (sum_le_sum fun e _ => ?_) (by norm_num)
    --> e : E;  x✝ : e ∈ univ
    --> ⊢ ∑ x, c.nu2 e * ∑ a, y x e a ^ 2 ≤ (∑ e', c.nu2 e * c.nu2 e' * Z e e' ^ 2) / 4
    have : 0 < c.nu2 e := (h.split.2 e).2.1
    have k := gershgorin f h (Z e)
    --> k : ∑ a, ∑ b, (∑ e_1, f.h e_1 a * f.h e_1 b * (c.w e_1 * Z e e_1)) ^ 2 ≤ (∑ e_1, c.nu e_1 * Z e e_1 ^ 2) / 32
    simp only [hy] at k
    --> k : ∑ x, ∑ x_1, y x e x_1 ^ 2 ≤ (∑ e_1, c.nu e_1 * Z e e_1 ^ 2) / 32
    grw [← mul_sum, k, sum_div, sum_div, mul_sum]
    --> ⊢ ∑ i, c.nu2 e * (c.nu i * Z e i ^ 2 / 32) ≤ ∑ i, c.nu2 e * c.nu2 i * Z e i ^ 2 / 4
    exact sum_le_sum fun e' _ => by linear_combination c.nu2 e * Z e e' ^ 2 / 32 * (h.state e').1

theorem fsq_Ψ (M) : fsq (form (Ψ c M) (onE X f.h)) ≤ 0.61 * (both c.tuned M / 4) := by
  rw [Ψ, show both c.tuned M = ∑ p, ∑ q, c.nu2 p.2 * c.nu2 q.2 * sandwich c M p q ^ 2 from rfl]
  --> ⊢ fsq (form (of fun p q => gate c p.2 q.2 * sandwich c M p q) (onE X f.h)) ≤ 0.61 * ((∑ p, ∑ q, c.nu2 p.2 * c.nu2 q.2 * sandwich c M p q ^ 2) / 4)
  generalize sandwich c M = Z
  --> Z : Matrix (X × E) (X × E) ℝ
  --> ⊢ fsq (form (of fun p q => gate c p.2 q.2 * Z p q) (onE X f.h)) ≤ 0.61 * ((∑ p, ∑ q, c.nu2 p.2 * c.nu2 q.2 * Z p q ^ 2) / 4)
  simp only [fsq, form_onE, of_apply, Fintype.sum_prod_type, sum_comm (γ := B) (α := X), sum_comm (γ := E) (α := X), sum_div (ι := X), mul_sum (ι := X)]
  --> ⊢ ∑ x, ∑ y, ∑ x_1, ∑ x_2, (∑ x_3, ∑ x_4, f.h x_3 x_1 * (gate c x_3 x_4 * Z (x, x_3) (y, x_4) * f.h x_4 x_2)) ^ 2 ≤ ∑ x, ∑ i, 0.61 * ((∑ x_1, ∑ x_2, c.nu2 x_1 * c.nu2 x_2 * Z (x, x_1) (i, x_2) ^ 2) / 4)
  exact sum_le_sum fun i _ => sum_le_sum fun k _ => gate_le f h fun e e' => Z (i, e) (k, e')

end
end Sig
end

section -- Sig.Vectors
/-! The eigenvectors and their residuals in the padded space. -/
namespace Sig
open Finset Matrix Kronecker X2 X2.Pf Spin Spin.Pf Arrays
fast_order
set_option maxHeartbeats 200000

variable {B E X Y : Type} [Fintype B] [Fintype E] [Fintype X] [Fintype Y] [DecidableEq B] [DecidableEq E] [DecidableEq X] [DecidableEq Y]
  [Zero B] [Zero X] {c : Full E X} (f : Pad c.toModel B) {N : Net B} {A : Mps B X} {C : Mps B Y}

structure Cert (c : Full E X) (f : Pad c.toModel B) : Prop where
  symm : ∀ e, (c.Fx e).IsSymm ∧ (c.Fp e).IsSymm
  symmN : c.N.IsSymm
  sizes : c.Sizes
  slack : c.Slack
  op : ∀ z, nsq ((c.mps f).flat *ᵥ z) ≤ 1.3 * nsq z
  ray : |trace c.rayleigh| ≤ c.ray
  q1 : c.total ≤ c.q1
  q2 : c.two ≤ c.q2
  q3 : c.size ≤ c.q3

theorem ip_unc (s t) (M M' : Matrix Y X ℝ) : ip (tens s t) (unc Mᵀ) (unc M'ᵀ) = trace (diagonal s * (Mᵀ * (diagonal t * M'))) := by
  refine (Fintype.sum_prod_type _).trans (sum_congr rfl fun _ _ => ?_)
  --> x✝¹ : X;  x✝ : x✝¹ ∈ univ
  --> ⊢ ∑ y, (tens s t * unc Mᵀ) (x✝¹, y) * unc M'ᵀ (x✝¹, y) = (diagonal s * (Mᵀ * (diagonal t * M'))).diag x✝¹
  rw [Matrix.diag, diagonal_mul, Matrix.mul_apply, mul_sum]
  --> ⊢ ∑ y, (tens s t * unc Mᵀ) (x✝¹, y) * unc M'ᵀ (x✝¹, y) = ∑ i, s x✝¹ * (Mᵀ x✝¹ i * (diagonal t * M') i x✝¹)
  exact sum_congr rfl fun _ _ => by simp only [diagonal_mul, Pi.mul_apply, tens, unc, transpose_apply]; /-> x✝² : x✝³ ∈ univ;  x✝¹ : Y  ⊢ s x✝³ * t x✝¹ * M x✝¹ x✝³ * M' x✝¹ x✝³ = s x✝³ * (M x✝¹ x✝³ * (t x✝¹ * M' x✝¹ x✝³)) -/ ring

def slice (A : Mps B X) (a : B) := of (A.F · a ·)

theorem mix_unc (m R) : mix m A C *ᵥ unc R = unc (∑ a, m a • (slice A a * (diagonal A.s * R * diagonal C.s) * (slice C a)ᵀ)) := by
  ext p
  --> p : X × Y
  --> ⊢ (mix m A C *ᵥ unc R) p = unc (∑ a, m a • (slice A a * (diagonal A.s * R * diagonal C.s) * (slice C a)ᵀ)) p
  simp only [unc, Matrix.sum_apply, Matrix.smul_apply, Matrix.mul_apply (N := _ᵀ), Matrix.mul_apply (M := slice A _), mul_diagonal, diagonal_mul, mulVec, dotProduct,
    mix, of_apply, sum_mul, sum_comm (α := B), smul_sum]
  --> ⊢ ∑ y, ∑ x, m y * A.F p.1 y x.1 * C.F p.2 y x.2 * (A.s x.1 * C.s x.2) * R x.1 x.2 = ∑ x, ∑ x_1, ∑ x_2, m x • (slice A x p.1 x_2 * (A.s x_2 * R x_2 x_1 * C.s x_1) * (slice C x)ᵀ x_1 p.2)
  simp only [Fintype.sum_prod_type_right, slice, transpose_apply, of_apply, smul_eq_mul]
  --> ⊢ ∑ x, ∑ x_1, ∑ x_2, m x * A.F p.1 x x_2 * C.F p.2 x x_1 * (A.s x_2 * C.s x_1) * R x_2 x_1 = ∑ x, ∑ x_1, ∑ x_2, m x * (A.F p.1 x x_2 * (A.s x_2 * R x_2 x_1 * C.s x_1) * C.F p.2 x x_1)
  exact sum_congr rfl fun _ _ => sum_congr rfl fun _ _ => sum_congr rfl fun _ _ => by ring

theorem fsq_T (M : Matrix X Y ℝ) : fsq Mᵀ = fsq M := sum_comm

theorem nsq_mix (h : N.Symm 1) (hA : A.Symm 1) (hC : C.Symm 1) (op : ∀ z, nsq (A.flat *ᵥ z) ≤ 1.3 * nsq z) (U) :
    nsq (mix N.j A C *ᵥ unc U) ≤ 1.3 * fsq (corner C U) := by
  have k (v) : nsq (A.flatᵀ *ᵥ v) ≤ 1.3 * nsq v := by
    have a := (sq_nonneg _).trans_eq (pyth (A.flat *ᵥ A.flatᵀ *ᵥ v) v 1.3)
    --> a : 0 ≤ nrm (A.flat *ᵥ A.flatᵀ *ᵥ v) ^ 2 - 2 * 1.3 * v ⬝ᵥ A.flat *ᵥ A.flatᵀ *ᵥ v + 1.3 ^ 2 * nrm v ^ 2
    rw [dotProduct_mulVec, ← mulVec_transpose, ← nrm_sq] at a
    --> a : 0 ≤ nrm (A.flat *ᵥ A.flatᵀ *ᵥ v) ^ 2 - 2 * 1.3 * nrm (A.flatᵀ *ᵥ v) ^ 2 + 1.3 ^ 2 * nrm v ^ 2
    simp only [← nsq_eq] at a
    --> a : 0 ≤ nsq (A.flat *ᵥ A.flatᵀ *ᵥ v) - 2 * 1.3 * nsq (A.flatᵀ *ᵥ v) + 1.3 ^ 2 * nsq v
    linarith only [a, op (A.flatᵀ *ᵥ v)]
  rw [← sub_zero (_ *ᵥ _), ← zero_smul ℝ (unc U), ← unc_resid h hA hC, nsq_unc, resid, zero_smul, sub_zero, Matrix.mul_assoc, ← fsq_T,
    ← fsq_T (corner C U), fsq.eq_1 (corner C U)ᵀ, mul_sum]
  --> ⊢ fsq (A.flatᵀ * ((diagonal fun p => A.s p.1 * N.j p.2) * corner C U))ᵀ ≤ ∑ i, 1.3 * ∑ k, (corner C U)ᵀ i k ^ 2
  exact sum_le_sum fun q _ => (k _).trans_eq (congrArg _ ((congrArg nsq (funext fun _ => diagonal_mul ..)).trans (nsq_sign (symm_grow h hA) _)))

theorem signed_le (hA : A.Symm 1) (G) : |trace (diagonal A.s * G * (diagonal A.s * G))| ≤ fsq G := by
  refine abs_le_of_sq_le_sq (le_of_le_of_eq (cauchy fun i k => ⟨sq_nonneg (G i k), sq_nonneg (G k i), ?_⟩) ?_) (by rw [fsq]; /-> ⊢ 0 ≤ ∑ i, ∑ k, G i k ^ 2 -/ positivity)
  --> i k : X
  --> ⊢ ((fun j => (diagonal A.s * G) i j) k * (fun j => (diagonal A.s * G) j i) k) ^ 2 ≤ G i k ^ 2 * G k i ^ 2
  · simp only [diagonal_mul, mul_pow, sq (A.s _), hA.s_sq, one_mul, le_rfl]
  --> ⊢ (∑ i, ∑ k, G i k ^ 2) * ∑ i, ∑ k, G k i ^ 2 = fsq G ^ 2
  · exact (congrArg _ sum_comm).trans (sq _).symm

theorem resid_self (h : N.Symm 1) (hA : A.Symm 1) (op : ∀ z, nsq (A.flat *ᵥ z) ≤ 1.3 * nsq z) {R : Matrix X X ℝ} (hR : Rᵀ = R) {e} {μ : ℝ}
    (eq : unc Rᵀ = mix N.j A A *ᵥ e - μ • e) : Resid (mix N.j A A) (tens A.s A.s) μ e (unc Rᵀ) (fsq (A.flat * (diagonal A.s * R))) := by
  have s (i a k) : A.F k a i = A.F i a k := (hA.flip ..).trans (one_mul _)
  rw [fsq, Fintype.sum_prod_type_right]
  --> ⊢ Resid (mix N.j A A) (tens A.s A.s) μ e (unc Rᵀ) (∑ y, ∑ x, ∑ k, (A.flat * (diagonal A.s * R)) (x, y) k ^ 2)
  refine ⟨eq, ?_, (nsq_mix h hA hA op _).trans_eq (congrArg _ ?_)⟩
  --> ⊢ |ip (tens A.s A.s) (unc Rᵀ) (mix N.j A A *ᵥ unc Rᵀ)| ≤ ∑ y, …
  · rw [ip_comm, mix_unc, ← transpose_transpose (∑ _, _), ip_unc]
    --> ⊢ |(diagonal A.s * ((∑ x, N.j x • (slice A x * (diagonal A.s * Rᵀ * diagonal A.s) * (slice A x)ᵀ))ᵀᵀ * (diagonal A.s * R))).trace| ≤ …
    simp only [transpose_transpose, sum_mul, mul_sum, trace_sum, Matrix.smul_mul, Matrix.mul_smul, trace_smul, smul_eq_mul]
    --> ⊢ |∑ x, N.j x * (diagonal A.s * (… * (slice A x)ᵀ * (diagonal A.s * R))).trace| ≤ …
    refine (abs_sum_le_sum_abs ..).trans (sum_le_sum fun a _ => le_of_eq_of_le ?_ (signed_le hA (slice A a * (diagonal A.s * R))))
    --> a : B;  x✝ : a ∈ univ
    --> ⊢ |N.j a * (diagonal A.s * (slice A a * (diagonal A.s * Rᵀ * diagonal A.s) * (slice A a)ᵀ * (diagonal A.s * R))).trace| = |(diagonal A.s * (slice A a * (diagonal A.s * R)) * (diagonal A.s * (slice A a * (diagonal A.s * R)))).trace|
    simp only [abs_mul, (abs_eq zero_le_one).2 (mul_self_eq_one_iff.1 (h.j_sq a)), one_mul, hR, mul_assoc, show (slice A a)ᵀ = slice A a from Matrix.ext (s · a ·)]
  --> ⊢ fsq (corner A Rᵀ) = ∑ y, ∑ x, ∑ k, (A.flat * (diagonal A.s * R)) (x, y) k ^ 2
  · refine (Fintype.sum_prod_type_right _).trans (sum_congr rfl fun a _ => sum_comm.trans (sum_congr rfl fun i _ => sum_congr rfl fun k _ => ?_))
    --> a : B;  x✝² : a ∈ univ;  i : X;  x✝¹ : i ∈ univ;  k : X;  x✝ : k ∈ univ
    --> ⊢ corner A Rᵀ (k, a) i ^ 2 = (A.flat * (diagonal A.s * R)) (i, a) k ^ 2
    refine congrArg (· ^ 2) (sum_congr rfl fun _ _ => ?_)
    --> x✝ : x✝¹ ∈ univ
    --> ⊢ Rᵀ (k, a).1 x✝¹ * A.s x✝¹ * A.F x✝¹ (k, a).2 i = (fun j => A.flat (i, a) j) x✝¹ * (fun j => (diagonal A.s * R) j k) x✝¹
    simp only [diagonal_mul, Mps.flat, of_apply, transpose_apply, s i]; /-> ⊢ R x✝¹ k * A.s x✝¹ * A.F i a x✝¹ = A.F i a x✝¹ * (A.s x✝¹ * R x✝¹ k) -/ ring

def uncols (x : Matrix (X × E) X ℝ) (e : E) := of fun i k => x (i, e) k

theorem onE_apply (K : Matrix E E ℝ) (x : Matrix (X × E) X ℝ) (p k) : (onE X K * x) p k = ∑ e, K p.2 e * x (p.1, e) k := by
  simp [Matrix.mul_apply, onE, Fintype.sum_prod_type, Matrix.one_apply]

theorem cols_dot (A C : E → Matrix X X ℝ) : (cols A)ᵀ * cols C = ∑ e, (A e)ᵀ * C e :=
  Matrix.ext fun _ _ => (Fintype.sum_prod_type_right _).trans (by rw [Matrix.sum_apply]; /-> ⊢ ∑ y, ∑ x, (fun j => (cols A)ᵀ x✝¹ j) (x, y) * (fun j => cols C j x✝) (x, y) = ∑ c, ((A c)ᵀ * C c) x✝¹ x✝ -/ rfl)

theorem trace_ωF (A) : trace (form c.ωF (cols A)) = ∑ e, c.nu e * fsq (c.Fp e * A e) := by
  simp only [Full.ωF, form_form, each_cols, onE_diagonal]
  --> ⊢ (form (diagonal fun x => c.nu x.2) (cols fun e => c.Fp e * A e)).trace = ∑ e, c.nu e * fsq (c.Fp e * A e)
  simp only [trace, Matrix.diag, form_apply, Q_diagonal, fsq, mul_sum]
  --> ⊢ ∑ i, ∑ k, c.nu k.2 * (cols fun e => c.Fp e * A e)ᵀ i k ^ 2 = ∑ e, ∑ x, ∑ i, c.nu e * (c.Fp e * A e) x i ^ 2
  exact sum_comm.trans (Fintype.sum_prod_type_right _)

theorem fsq_block (h : c.Sizes) (A : E → Matrix X X ℝ) :
    fsq (form (blockDiagonal fun e => c.w e • A e) (onE X f.h)) ≤ (∑ e, c.nu e * fsq (A e)) / 32 := by
  simp only [fsq, form_onE, Fintype.sum_prod_type, sum_comm (γ := B) (α := X), sum_comm (γ := E) (α := X), sum_div (ι := X), mul_sum (ι := X)]
  --> ⊢ ∑ x, ∑ y, ∑ x_1, ∑ x_2, (∑ x_3, ∑ x_4, f.h x_3 x_1 * (blockDiagonal (fun e => c.w e • A e) (x, x_3) (y, x_4) * f.h x_4 x_2)) ^ 2 ≤ ∑ x, ∑ i, (∑ x_1, c.nu x_1 * A x_1 x i ^ 2) / 32
  exact sum_le_sum fun i _ => sum_le_sum fun k _ => by
    --> i : X;  x✝¹ : i ∈ univ;  k : X;  x✝ : k ∈ univ
    --> ⊢ ∑ x, ∑ x_1, (∑ x_2, ∑ x_3, f.h x_2 x * (blockDiagonal (fun e => c.w e • A e) (i, x_2) (k, x_3) * f.h x_3 x_1)) ^ 2 ≤ (∑ x, c.nu x * A x i k ^ 2) / 32
    simpa [blockDiagonal_apply, mul_assoc (f.h _ _), mul_comm (_ * _) (f.h _ _)] using gershgorin f h (A · i k)

theorem flat_eq : (c.mps f).flat = pad f c.fx c.fe := Matrix.ext fun _ _ => (pad_apply f c.fx ..).symm

theorem fp_eq : onE X c.K * c.fx + c.fe = cols c.Fp := add_sub_cancel ..

theorem wp_eq : onE X c.K * c.wx + c.we = cols c.Wp := add_sub_cancel ..

theorem signs_eq : diagonal (f.net.grow (c.mps f)).s = c.S ⊗ₖ diagonal f.j := (diagonal_kronecker_diagonal ..).symm

theorem contract_pad {x ε : Matrix (X × E) X ℝ} {P} (h : onE X c.K * x + ε = cols P) (e i k) :
    ∑ a, f.h e a * (f.j a * pad f x ε (i, a) k) = P e i k := by
  have := congr($((h_pad f x ε (diagonal 1)).1) (i, e) k)
  --> this : (onE X f.h * (kroneckerMap (fun x1 x2 => x1 * x2) (diagonal 1) (diagonal f.j) * pad f x ε)) (i, e) k = (onX E (diagonal 1) * (onE X c.K * x + ε)) (i, e) k
  rw [h, onX_cols, diagonal_kronecker_diagonal, Matrix.mul_apply] at this
  --> this : ∑ j, onE X f.h (i, e) j * ((diagonal fun mn => 1 mn.1 * f.j mn.2) * pad f x ε) j k = cols (fun x => diagonal 1 * P x) (i, e) k
  simpa [onE, Fintype.sum_prod_type, Matrix.one_apply, cols] using this

theorem grow_F (p u q) : (f.net.grow (c.mps f)).F p u q = ∑ e, c.w e * f.h e p.2 * f.h e u * f.h e q.2 * c.Fp e p.1 q.1 := by
  simp only [← contract_pad f fp_eq, ← flat_eq, Net.grow, Pad.net, mul_sum, Mps.flat, of_apply]
  --> ⊢ ∑ d, ∑ i, (c.mps f).F p.1 d q.1 * f.j d * (c.w i * (f.h i p.2 * f.h i u * f.h i q.2 * f.h i d)) = ∑ x, ∑ i, c.w x * f.h x p.2 * f.h x u * f.h x q.2 * (f.h x i * (f.j i * (c.mps f).F p.1 i q.1))
  exact sum_comm.trans (sum_congr rfl fun _ _ => sum_congr rfl fun _ _ => by ring)

theorem corner_pad {x ε : Matrix (X × E) X ℝ} {P} (h : onE X c.K * x + ε = cols P) : corner (f.net.grow (c.mps f)) (pad f x ε)ᵀ =
    form (blockDiagonal fun e => c.w e • ((P e)ᵀ * c.S * c.Fp e)) (onE X f.h) := by
  ext p q
  --> p q : X × B  ⊢ corner (f.net.grow (c.mps f)) (pad f x ε)ᵀ p q = form … (onE X f.h) p q
  trans ∑ e, f.h e p.2 * (c.w e * ((P e)ᵀ * c.S * c.Fp e) p.1 q.1) * f.h e q.2
  --> ⊢ … = ∑ e, f.h e p.2 * (c.w e * ((P e)ᵀ * c.S * c.Fp e) p.1 q.1) * f.h e q.2
  · simp only [corner, of_apply, grow_F, Matrix.mul_apply (N := c.Fp _), S, mul_diagonal, transpose_apply, ← contract_pad f h, mul_sum, sum_mul]
    --> ⊢ ∑ y, ∑ i, pad f x ε y p.1 * (f.net.grow (c.mps f)).s y * (c.w i * f.h i y.2 * f.h i p.2 * f.h i q.2 * c.Fp i y.1 q.1) = ∑ x_1, ∑ x_2, ∑ i, f.h x_1 p.2 * (c.w x_1 * (f.h x_1 i * (f.j i * pad f x ε (x_2, i) p.1) * c.s x_2 * c.Fp x_1 x_2 q.1)) * f.h x_1 q.2
    refine sum_comm.trans (sum_congr rfl fun _ _ => (Fintype.sum_prod_type _).trans (sum_congr rfl fun _ _ => sum_congr rfl fun _ _ => ?_))
    --> x✝⁵ : E;  x✝⁴ : x✝⁵ ∈ univ;  x✝³ : X;  x✝² : x✝³ ∈ univ;  x✝¹ : B;  x✝ : x✝¹ ∈ univ
    --> ⊢ pad f x ε (x✝³, x✝¹) p.1 * (f.net.grow (c.mps f)).s (x✝³, x✝¹) * (c.w x✝⁵ * f.h x✝⁵ (x✝³, x✝¹).2 * f.h x✝⁵ p.2 * f.h x✝⁵ q.2 * c.Fp x✝⁵ (x✝³, x✝¹).1 q.1) = f.h x✝⁵ p.2 * (c.w x✝⁵ * (f.h x✝⁵ x✝¹ * (f.j x✝¹ * pad f x ε (x✝³, x✝¹) p.1) * c.s x✝³ * c.Fp x✝⁵ x✝³ q.1)) * f.h x✝⁵ q.2
    simp only [Net.grow, Pad.net, mps]; /-> ⊢ pad f x ε (x✝³, x✝¹) p.1 * (c.s x✝³ * f.j x✝¹) * (c.w x✝⁵ * f.h x✝⁵ x✝¹ * f.h x✝⁵ p.2 * f.h x✝⁵ q.2 * c.Fp x✝⁵ x✝³ q.1) = … -/ ring
  --> ⊢ ∑ e, f.h e p.2 * (c.w e * ((P e)ᵀ * c.S * c.Fp e) p.1 q.1) * f.h e q.2 = …
  · simp [form, Matrix.mul_apply (m := X × E), onE, Fintype.sum_prod_type, Matrix.one_apply, blockDiagonal_apply]

theorem resid_T (C : Mps B Y) (U : Matrix Y X ℝ) (lam) :
    resid f.net.j (c.mps f) C Uᵀ lam = ((corner C Uᵀ)ᵀ * (c.S ⊗ₖ diagonal f.j * pad f c.fx c.fe) - lam • U)ᵀ := by
  simp only [← signs_eq, ← flat_eq, transpose_sub, transpose_mul, diagonal_transpose]; /-> ⊢ resid f.net.j (c.mps f) C Uᵀ lam = (c.mps f).flatᵀ * diagonal (f.net.grow (c.mps f)).s * (corner C Uᵀ)ᵀᵀ - (lam • U)ᵀ -/ rfl

variable {f} (h : Cert c f)
include h

theorem mps_symm : (c.mps f).Symm 1 := ⟨h.sizes.s_sq, fun i a k => by
  --> ⊢ (c.mps f).F k a i = 1 a * (c.mps f).F i a k
  simp [mps, fe, fx, cols, onE_apply, (h.symm _).1.apply i k, (h.symm _).2.apply i k]⟩

theorem mix_pad {x ε : Matrix (X × E) X ℝ} {P} (e : onE X c.K * x + ε = cols P) :
    mix f.net.j (c.mps f) (f.net.grow (c.mps f)) *ᵥ unc (pad f x ε)ᵀ = unc (pad f (cols fun e => c.w e • (c.Fp e * c.S * P e * c.S * c.Fp e)) 0)ᵀ := by
  rw [← sub_zero (_ *ᵥ _), ← zero_smul ℝ (unc _), ← unc_resid (net_symm f) (mps_symm h) (symm_grow (net_symm f) (mps_symm h)), resid_T, corner_pad f e]
  --> ⊢ unc ((form (blockDiagonal fun e => c.w e • ((P e)ᵀ * c.S * c.Fp e)) (onE X f.h))ᵀ * (kroneckerMap (fun x1 x2 => x1 * x2) c.S (diagonal f.j) * pad f c.fx c.fe) - 0 • pad f x ε)ᵀ = …
  simp only [form, transpose_mul, transpose_transpose, Matrix.mul_assoc, h_pad, fp_eq, onX_cols, blockDiagonal_transpose, each_cols,
    transpose_smul, Matrix.smul_mul, S, diagonal_transpose, (h.symm _).2.eq]
  --> ⊢ unc (((onE X f.h)ᵀ * cols fun e => c.w e • (c.Fp e * (diagonal c.s * (P e * (diagonal c.s * c.Fp e))))) - 0 • pad f x ε)ᵀ = unc (pad f (cols fun e => c.w e • (c.Fp e * (diagonal c.s * (P e * (diagonal c.s * c.Fp e))))) 0)ᵀ
  simp only [pad, zero_smul, sub_zero, Matrix.mul_zero, add_zero]

theorem resid_pad : Resid (mix f.net.j (c.mps f) (f.net.grow (c.mps f))) (tens c.s (f.net.grow (c.mps f)).s) c.lam1
    (unc (pad f c.ux c.ue)ᵀ) (unc (pad f c.rx c.re)ᵀ) (trace (form c.ωF c.rp) / 32) := by
  have ST : c.Sᵀ = c.S := diagonal_transpose _
  have u : onE X c.K * c.ux + c.ue = cols fun e => c.Nᵀ * c.S * c.Fp e * (c.S * c.N) := by
    rw [← cols_mul, ← onX_cols, ← fp_eq]
    --> ⊢ onE X c.K * c.ux + c.ue = onX E (c.Nᵀ * c.S) * (onE X c.K * c.fx + c.fe) * (c.S * c.N)
    simp only [ux, ue, Matrix.mul_add, Matrix.add_mul, Matrix.mul_assoc, onX, onE, kron_mul, Matrix.one_mul, Matrix.mul_one]
  obtain ⟨P, e, s⟩ : ∃ P, onE X c.K * c.rx + c.re = cols P ∧ ∀ e, (P e)ᵀ = P e := ⟨uncols (onE X c.K * c.rx + c.re), rfl, fun e => by
    --> e : E  ⊢ (uncols (onE X c.K * c.rx + c.re) e)ᵀ = uncols (onE X c.K * c.rx + c.re) e
    rw [rx, re, Matrix.mul_sub, Matrix.mul_smul, neg_smul, ← sub_eq_add_neg, sub_sub, ← smul_add, u]
    --> ⊢ (uncols ((onE X c.K * cols fun e => c.w e • (c.Fp e * c.S * (c.Nᵀ * c.S * c.Fp e * c.S * c.N) * c.S * c.Fp e)) - c.lam1 • cols fun e => c.Nᵀ * c.S * c.Fp e * (c.S * c.N)) e)ᵀ = uncols ((onE X c.K * cols fun e => c.w e • (c.Fp e * c.S * (c.Nᵀ * c.S * c.Fp e * c.S * c.N) * c.S * c.Fp e)) - c.lam1 • cols fun e => c.Nᵀ * c.S * c.Fp e * (c.S * c.N)) e
    ext i k
    --> i k : X  ⊢ … i k = uncols … e i k
    rw [transpose_apply]
    --> ⊢ uncols … e k i = …
    simp only [uncols, of_apply, Matrix.sub_apply, Matrix.smul_apply, onE_apply, cols]
    --> ⊢ ∑ e_1, c.K e e_1 * c.w e_1 • (c.Fp e_1 * c.S * (c.Nᵀ * c.S * c.Fp e_1 * c.S * c.N) * c.S * c.Fp e_1) k i - c.lam1 • (c.Nᵀ * c.S * c.Fp e * (c.S * c.N)) k i = ∑ e_1, c.K e e_1 * c.w e_1 • (c.Fp e_1 * c.S * (c.Nᵀ * c.S * c.Fp e_1 * c.S * c.N) * c.S * c.Fp e_1) i k - c.lam1 • (c.Nᵀ * c.S * c.Fp e * (c.S * c.N)) i k
    congr 2
    --> ⊢ (fun e_1 => …) = fun e_1 => …
    on_goal 1 => ext; congr 2
    --> ⊢ (c.Fp x✝ * c.S * (c.Nᵀ * c.S * c.Fp x✝ * c.S * c.N) * c.S * c.Fp x✝) k i = (c.Fp x✝ * c.S * (c.Nᵀ * c.S * c.Fp x✝ * c.S * c.N) * c.S * c.Fp x✝) i k
    all_goals exact IsSymm.apply (by simp only [IsSymm, transpose_mul, ST, h.symmN.eq, (h.symm _).2.eq, Matrix.mul_assoc]) ..⟩
  rw [Full.rp, e, onX_cols, trace_ωF]
  --> ⊢ Resid … (tens c.s (f.net.grow (c.mps f)).s) c.lam1 (unc (pad f c.ux c.ue)ᵀ) (unc (pad f c.rx c.re)ᵀ) ((∑ e, c.nu e * fsq (c.Fp e * (c.S * P e))) / 32)
  refine ⟨?_, ?_, (nsq_mix (net_symm f) (mps_symm h) (symm_grow (net_symm f) (mps_symm h)) h.op _).trans ?_⟩
  --> ⊢ unc (pad f c.rx c.re)ᵀ = mix f.net.j (c.mps f) (f.net.grow (c.mps f)) *ᵥ unc (pad f c.ux c.ue)ᵀ - c.lam1 • unc (pad f c.ux c.ue)ᵀ
  · rw [mix_pad h u]
    --> ⊢ unc (pad f c.rx c.re)ᵀ = unc (pad f (cols fun e => c.w e • (c.Fp e * c.S * (c.Nᵀ * c.S * c.Fp e * (c.S * c.N)) * c.S * c.Fp e)) 0)ᵀ - c.lam1 • unc (pad f c.ux c.ue)ᵀ
    refine congrArg (unc ·ᵀ) (a₂ := pad f _ 0 - c.lam1 • pad f c.ux c.ue) ?_
    --> ⊢ pad f c.rx c.re = pad f … 0 - c.lam1 • pad f c.ux c.ue
    simp only [rx, re, Matrix.mul_assoc, pad, Matrix.mul_sub, Matrix.mul_smul, Matrix.mul_zero]
    --> ⊢ ((onE X f.h)ᵀ * cols fun e => c.w e • (c.Fp e * (c.S * (c.Nᵀ * (c.S * (c.Fp e * (c.S * (c.N * (c.S * c.Fp e))))))))) - c.lam1 • ((onE X f.h)ᵀ * c.ux) + -c.lam1 • ((onE X f.h')ᵀ * c.ue) = ((onE X f.h)ᵀ * cols fun e => c.w e • (c.Fp e * (c.S * (c.Nᵀ * (c.S * (c.Fp e * (c.S * (c.N * (c.S * c.Fp e))))))))) + 0 - c.lam1 • ((onE X f.h)ᵀ * c.ux + (onE X f.h')ᵀ * c.ue)
    module
  --> ⊢ |ip (tens c.s (f.net.grow (c.mps f)).s) (unc (pad f c.rx c.re)ᵀ) (mix f.net.j (c.mps f) (f.net.grow (c.mps f)) *ᵥ unc (pad f c.rx c.re)ᵀ)| ≤ … / 32
  · rw [ip_comm, mix_pad h e, ip_unc, signs_eq, pad_j, e]
    --> ⊢ |(diagonal c.s * ((cols fun e => c.w e • (c.Fp e * c.S * P e * c.S * c.Fp e))ᵀ * onX E c.S * cols P + 0ᵀ * onX E c.S * c.rx)).trace| ≤ …
    simp only [transpose_zero, Matrix.zero_mul, add_zero, Matrix.mul_assoc, onX_cols, cols_dot, mul_sum, trace_sum, sum_div, transpose_smul, Matrix.smul_mul,
      Matrix.mul_smul, trace_smul]
    --> ⊢ |∑ x, c.w x • (diagonal c.s * ((c.Fp x * (c.S * (P x * (c.S * c.Fp x))))ᵀ * (c.S * P x))).trace| ≤ ∑ i, c.nu i * fsq (c.Fp i * (c.S * P i)) / 32
    refine (abs_sum_le_sum_abs ..).trans (sum_le_sum fun e _ => ?_)
    --> e : E;  x✝ : e ∈ univ
    --> ⊢ |c.w e • (diagonal c.s * ((c.Fp e * (c.S * (P e * (c.S * c.Fp e))))ᵀ * (c.S * P e))).trace| ≤ c.nu e * fsq (c.Fp e * (c.S * P e)) / 32
    obtain ⟨-, -, -, n, -⟩ := h.sizes.state e
    --> n : 32 * |c.w e| ≤ c.nu e
    have := (h.sizes.split.1 e).2.1
    --> this : 0 < c.nu e
    grw [← signed_le (mps_symm h), ← n, mul_assoc 32, mul_div_cancel_left₀ _ (by norm_num), ← abs_mul]
    --> ⊢ … ≤ |c.w e * (diagonal (c.mps f).s * (c.Fp e * (c.S * P e)) * (diagonal (c.mps f).s * (c.Fp e * (c.S * P e)))).trace|
    simp only [transpose_mul, ST, s, (h.symm _).2.eq, Matrix.mul_assoc]; /-> ⊢ |c.w e • (diagonal c.s * (c.Fp e * (c.S * (P e * (c.S * (c.Fp e * (c.S * P e))))))).trace| ≤ |c.w e * (diagonal (c.mps f).s * (c.Fp e * (c.S * (P e * …)))).trace| -/ rfl
  --> ⊢ 1.3 * fsq (corner (f.net.grow (c.mps f)) (pad f c.rx c.re)ᵀ) ≤ 1.3 * …
  · grw [corner_pad f e, fsq_block f h.sizes]
    --> ⊢ 1.3 * ((∑ e, c.nu e * fsq ((P e)ᵀ * c.S * c.Fp e)) / 32) ≤ …
    simp only [← fsq_T (c.Fp _ * _), transpose_mul, ST, (h.symm _).2.eq, le_rfl]

theorem vectors : Vectors c.toClaims f.net (c.mps f) 0 (unc c.eᵀ) (unc c.r0ᵀ) (unc (pad f c.ux c.ue)ᵀ) (unc (pad f c.rx c.re)ᵀ)
    (fsq ((c.mps f).flat * (c.S * c.r0))) (trace (form c.ωF c.rp) / 32) := by
  have hA := mps_symm h
  --> hA : (c.mps f).Symm 1
  have hS : diagonal (c.mps f).s = c.S := rfl
  have ST : c.Sᵀ = c.S := diagonal_transpose _
  have add {Y} (M M' : Matrix Y X ℝ) (t : ℝ) : unc Mᵀ + t • unc M'ᵀ = unc (M + t • M')ᵀ := rfl
  have r0 : c.r0 = (pad f c.fx c.fe)ᵀ * ((c.S * c.e * c.S) ⊗ₖ diagonal f.j * pad f c.fx c.fe) - c.lam0 • c.e := by rw [pad_j, fp_eq]; /-> ⊢ c.r0 = c.fxᵀ * onX E (c.S * c.e * c.S) * cols c.Fp + c.feᵀ * onX E (c.S * c.e * c.S) * c.fx - c.lam0 • c.e -/ rfl
  refine ⟨resid_self (net_symm f) hA h.op ?_ ?_, resid_pad h, h.sizes.e0.trans_eq ?_, ?_, le_trans (le_of_eq ?_) h.ray⟩
  --> ⊢ c.r0ᵀ = c.r0
  · simp only [r0, e, form, transpose_sub, transpose_smul, transpose_mul, transpose_transpose, kron_T, ST, diagonal_transpose, Matrix.mul_assoc]
  --> ⊢ unc c.r0ᵀ = mix f.net.j (c.mps f) (c.mps f) *ᵥ unc c.eᵀ - c.toClaims.lam0 • unc c.eᵀ
  · have : corner (c.mps f) c.eᵀ = onX B (c.S * c.e)ᵀ * (c.mps f).flat := by
      ext; /-> i✝ : X × B;  j✝ : X  ⊢ corner (c.mps f) c.eᵀ i✝ j✝ = (onX B (c.S * c.e)ᵀ * (c.mps f).flat) i✝ j✝ -/ simp [corner, Matrix.mul_apply (m := X × B), onX, Fintype.sum_prod_type, Matrix.one_apply, ← hS, Mps.flat, mul_comm (c.e _ _)]
    rw [← unc_resid (net_symm f) hA hA, resid_T, this, r0, flat_eq, transpose_mul, Matrix.mul_assoc _ᵀ, onX, kron_T, kron_mul,
      transpose_one, Matrix.one_mul, transpose_transpose]
  --> ⊢ |∑ k, c.s k * c.N k 0 ^ 2| = |unc c.eᵀ (0, 0)|
  · rw [← Q_diagonal]; /-> ⊢ |Q (diagonal c.s) fun k => c.N k 0| = |unc c.eᵀ (0, 0)| -/ exact congrArg abs (form_apply c.N 0).symm
  --> ⊢ ip (tens (c.mps f).s (f.net.grow (c.mps f)).s) (unc (pad f c.ux c.ue)ᵀ) (unc (pad f c.ux c.ue)ᵀ) = ip (tens (c.mps f).s (c.mps f).s) (unc c.eᵀ) (unc c.r0ᵀ + c.toClaims.lam0 • unc c.eᵀ)
  · simp only [add, ip_unc, signs_eq, hS, r0, sub_add_cancel, ux, ue, ← pad_mul, ← onX_pad]
    --> ⊢ (c.S * ((onX B (c.Nᵀ * c.S) * pad f c.fx c.fe * (c.S * c.N))ᵀ * (kroneckerMap (fun x1 x2 => x1 * x2) c.S (diagonal f.j) * (onX B (c.Nᵀ * c.S) * pad f c.fx c.fe * (c.S * c.N))))).trace = (c.S * (c.eᵀ * (c.S * ((pad f c.fx c.fe)ᵀ * (kroneckerMap (fun x1 x2 => x1 * x2) (c.S * c.e * c.S) (diagonal f.j) * pad f c.fx c.fe))))).trace
    simp only [transpose_mul, Matrix.mul_assoc, onX, kron_T, kron_mul, transpose_one, Matrix.one_mul, Matrix.mul_one, ST, h.symmN.eq, e, form]
    --> ⊢ (c.S * (c.N * (c.S * ((pad f c.fx c.fe)ᵀ * (kroneckerMap (fun x1 x2 => x1 * x2) (c.S * (c.N * (c.S * (c.N * c.S)))) (diagonal f.j) * (pad f c.fx c.fe * (c.S * c.N))))))).trace = (c.S * (c.N * (c.S * (c.N * (c.S * ((pad f c.fx c.fe)ᵀ * (kroneckerMap (fun x1 x2 => x1 * x2) (c.S * (c.N * (c.S * (c.N * c.S)))) (diagonal f.j) * pad f c.fx c.fe))))))).trace
    simp only [← Matrix.mul_assoc]
    --> ⊢ (c.S * c.N * c.S * (pad f c.fx c.fe)ᵀ * kroneckerMap (fun x1 x2 => x1 * x2) (c.S * c.N * c.S * c.N * c.S) (diagonal f.j) * pad f c.fx c.fe * c.S * c.N).trace = (c.S * c.N * c.S * c.N * c.S * (pad f c.fx c.fe)ᵀ * kroneckerMap (fun x1 x2 => x1 * x2) (c.S * c.N * c.S * c.N * c.S) (diagonal f.j) * pad f c.fx c.fe).trace
    rw [Matrix.mul_assoc _ c.S c.N, trace_mul_comm]
    --> ⊢ (c.S * c.N * (… * pad f c.fx c.fe)).trace = …
    simp only [Matrix.mul_assoc]
  --> ⊢ |ip (tens (c.mps f).s (f.net.grow (c.mps f)).s) (unc (pad f c.rx c.re)ᵀ + c.toClaims.lam1 • unc (pad f c.ux c.ue)ᵀ) (unc (pad f c.rx c.re)ᵀ) - ip (tens (c.mps f).s (c.mps f).s) (unc c.r0ᵀ + c.toClaims.lam0 • unc c.eᵀ) (c.toClaims.t • unc c.r0ᵀ + c.toClaims.η • unc c.eᵀ)| = |c.rayleigh.trace|
  · simp only [show c.t • unc c.r0ᵀ = unc (c.t • c.r0)ᵀ from rfl, add, pad_add, ip_unc, signs_eq, hS, pad_j, Full.rayleigh, Full.rp, Matrix.mul_sub, trace_sub,
      Matrix.mul_assoc, re, neg_smul, neg_add_cancel, transpose_zero, Matrix.zero_mul, add_zero]

end Sig
end

section -- Stack.Layer
/-! A layer is an operator on functions of `Γ → S`, given by hidden in-plane states. -/
namespace Stack
open Finset Matrix X2

noncomputable section

variable {Γ S I E D B : Type} [Fintype Γ] [DecidableEq Γ] [Fintype I] [Fintype E] [Fintype D] [Fintype B]

theorem sum_pairs {R : Type} [AddCommMonoid R] (f : (Γ → I × E) → R) : ∑ ε, f ε = ∑ ε : Γ → I, ∑ ε' : Γ → E, f fun x => (ε x, ε' x) := by
  rw [← (Equiv.arrowProdEquivProdArrow ..).symm.sum_comp, Fintype.sum_prod_type]; /-> ⊢ ∑ x, ∑ y, f ((Equiv.arrowProdEquivProdArrow Γ (fun i => I) fun i => E).symm (x, y)) = ∑ ε, ∑ ε', f fun x => (ε x, ε' x) -/ rfl

def big (A : Γ → Matrix S S ℝ) : Matrix (Γ → S) (Γ → S) ℝ := .of fun η η' => ∏ x, A x (η x) (η' x)

theorem big_mul [Fintype S] (A A' : Γ → Matrix S S ℝ) : big A * big A' = big fun x => A x * A' x := by
  ext; /-> i✝ j✝ : Γ → S  ⊢ (big A * big A') i✝ j✝ = big (fun x => A x * A' x) i✝ j✝ -/ simp [big, mul_apply, Fintype.prod_sum, prod_mul_distrib]

theorem big_single [DecidableEq S] (η η' : Γ → S) (c : Γ → ℝ) : (big fun x => single (η x) (η' x) (c x)) = single η η' (∏ x, c x) := by
  ext; /-> ⊢ big (fun x => single (η x) (η' x) (c x)) i✝ j✝ = single η η' (∏ x, c x) i✝ j✝ -/ simp [big, single, prod_ite_zero, funext_iff, forall_and]

theorem sum_big (P : Finset Γ) (f : Γ → Bool → Matrix S S ℝ) :
    ∑ A ∈ P.powerset, (big fun x => f x (x ∈ A)) = big fun x => (if x ∈ P then 1 else 0 : ℝ) • f x true + f x false := by
  ext η η'
  --> η η' : Γ → S  ⊢ … η η' = big (fun x => …) η η'
  simp only [big, Matrix.sum_apply, of_apply, Matrix.add_apply, Matrix.smul_apply, smul_eq_mul, Fintype.prod_add, ite_mul, zero_mul,
    one_mul, prod_ite_zero, ← sum_filter]
  --> ⊢ ∑ c ∈ P.powerset, ∏ x, f x (decide (x ∈ c)) (η x) (η' x) = ∑ a with ∀ i ∈ a, i ∈ P, (∏ i ∈ a, f i true (η i) (η' i)) * ∏ a ∈ aᶜ, f a false (η a) (η' a)
  exact sum_congr (by ext; simp [subset_iff]) fun A _ => by simp +contextual [← prod_mul_prod_compl A, mem_compl.1]

variable [AddCommGroup Γ] (a b : Γ)

def bonds (G : I → I → ℝ) (ε : Γ → I) : ℝ := ∏ x, G (ε x) (ε (x + a)) * G (ε x) (ε (x + b))

def layer (G : I → I → ℝ) (w : I → Matrix S S ℝ) : Matrix (Γ → S) (Γ → S) ℝ := ∑ ε, bonds a b G ε • big fun x => w (ε x)

theorem layer_map [DecidableEq I] {G : I → I → ℝ} {w : I → Matrix S S ℝ} {G' : E → E → ℝ} {w' : E → Matrix S S ℝ} (f : E → I) (κ z : ℝ)
    (hG : ∀ e e', G' e e' = κ * G (f e) (f e')) (hw : ∀ i s t, κ ^ 2 * ∑ e with f e = i, w' e s t = z * w i s t) :
    layer a b G' w' = z ^ Fintype.card Γ • layer a b G w := by
  ext η η'
  --> η η' : Γ → S  ⊢ layer a b G' w' η η' = (z ^ Fintype.card Γ • layer a b G w) η η'
  simp only [layer, big, Matrix.smul_apply, Matrix.sum_apply, of_apply, smul_eq_mul, mul_sum]
  --> ⊢ ∑ c, bonds a b G' c * ∏ x, w' (c x) (η x) (η' x) = ∑ i, z ^ Fintype.card Γ * (bonds a b G i * ∏ x, w (i x) (η x) (η' x))
  rw [← sum_fiberwise _ (f ∘ ·)]
  --> ⊢ ∑ j, ∑ i with f ∘ i = j, bonds a b G' i * ∏ x, w' (i x) (η x) (η' x) = …
  refine sum_congr rfl fun ε _ => ?_
  --> ε : Γ → I;  x✝ : ε ∈ univ
  --> ⊢ ∑ i with f ∘ i = ε, … = z ^ Fintype.card Γ * (bonds a b G ε * ∏ x, w (ε x) (η x) (η' x))
  rw [mul_left_comm, ← card_univ, pow_card_mul_prod]
  --> ⊢ … = bonds a b G ε * ∏ a, z * w (ε a) (η a) (η' a)
  simp only [← hw, mul_sum, prod_univ_sum]
  --> ⊢ … = ∑ i ∈ Fintype.piFinset fun i => {e | f e = ε i}, bonds a b G ε * ∏ i_1, κ ^ 2 * w' (i i_1) (η i_1) (η' i_1)
  refine sum_congr (by ext; simp [funext_iff]) fun ε' h => ?_
  --> ε' : Γ → E;  h : ε' ∈ Fintype.piFinset fun i => {e | f e = ε i}
  --> ⊢ bonds a b G' ε' * ∏ x, w' (ε' x) (η x) (η' x) = bonds a b G ε * ∏ i, κ ^ 2 * w' (ε' i) (η i) (η' i)
  simp only [bonds, ← prod_mul_distrib, hG, show ∀ x, f (ε' x) = ε x by simpa using h]
  --> ⊢ ∏ x, κ * G (ε x) (ε (x + a)) * (κ * G (ε x) (ε (x + b))) * w' (ε' x) (η x) (η' x) = ∏ x, G (ε x) (ε (x + a)) * G (ε x) (ε (x + b)) * (κ ^ 2 * w' (ε' x) (η x) (η' x))
  exact prod_congr rfl fun _ _ => by ring

theorem layer_mul [Fintype S] (G : I → I → ℝ) (w : I → Matrix S S ℝ) (K : Matrix S S ℝ) (G' : E → E → ℝ) (w' : E → Matrix S S ℝ) :
    layer a b G w * (big fun _ => K) * layer a b G' w' =
      layer a b (fun p q : E × I => G p.2 q.2 * G' p.1 q.1) fun p => w p.2 * K * w' p.1 := by
  simp only [layer, sum_pairs, mul_sum, sum_mul, smul_mul_assoc, mul_smul_comm, big_mul, smul_sum, smul_smul, bonds, prod_mul_distrib]
  --> ⊢ (∑ x, ∑ x_1, (((∏ x_2, G' (x x_2) (x (x_2 + a))) * ∏ x_2, G' (x x_2) (x (x_2 + b))) * ((∏ x, G (x_1 x) (x_1 (x + a))) * ∏ x, G (x_1 x) (x_1 (x + b)))) • big fun x_2 => w (x_1 x_2) * K * w' (x x_2)) = ∑ x, ∑ x_1, (((∏ x, G (x_1 x) (x_1 (x + a))) * ∏ x_2, G' (x x_2) (x (x_2 + a))) * ((∏ x, G (x_1 x) (x_1 (x + b))) * ∏ x_2, G' (x x_2) (x (x_2 + b)))) • big fun x_2 => w (x_1 x_2) * K * w' (x x_2)
  exact sum_congr rfl fun _ _ => sum_congr rfl fun _ _ => congrArg₂ _ (by ring) rfl

theorem contract_mul (j : D → ℝ) (j' : B → ℝ) (T : Γ → D → D → D → D → ℝ) (T' : Γ → B → B → B → B → ℝ) :
    contract a b j T * contract a b j' T' =
      contract a b (fun p : D × B => j p.1 * j' p.2) fun x l u r d => T x l.1 u.1 r.1 d.1 * T' x l.2 u.2 r.2 d.2 := by
  simp only [contract, sum_pairs, sum_mul_sum, ← prod_mul_distrib]
  --> ⊢ ∑ x, ∑ x_1, ∑ x_2, ∑ x_3, ∏ x_4, j (x x_4) * j (x_2 x_4) * T x_4 (x (x_4 - a)) (x_2 x_4) (x x_4) (x_2 (x_4 - b)) * (j' (x_1 x_4) * j' (x_3 x_4) * T' x_4 (x_1 (x_4 - a)) (x_3 x_4) (x_1 x_4) (x_3 (x_4 - b))) = ∑ x, ∑ x_1, ∑ x_2, ∑ x_3, ∏ x_4, j (x x_4) * j' (x_1 x_4) * (j (x_2 x_4) * j' (x_3 x_4)) * (T x_4 (x (x_4 - a)) (x_2 x_4) (x x_4) (x_2 (x_4 - b)) * T' x_4 (x_1 (x_4 - a)) (x_3 x_4) (x_1 x_4) (x_3 (x_4 - b)))
  iterate 4 refine sum_congr rfl fun _ _ => ?_
  --> x✝⁷ : Γ → D;  x✝⁶ : x✝⁷ ∈ univ;  x✝⁵ : Γ → B;  x✝⁴ : x✝⁵ ∈ univ;  x✝³ : Γ → D;  x✝² : x✝³ ∈ univ
  --> x✝¹ : Γ → B;  x✝ : x✝¹ ∈ univ
  --> ⊢ ∏ x, j (x✝⁷ x) * j (x✝³ x) * T x (x✝⁷ (x - a)) (x✝³ x) (x✝⁷ x) (x✝³ (x - b)) * (j' (x✝⁵ x) * j' (x✝¹ x) * T' x (x✝⁵ (x - a)) (x✝¹ x) (x✝⁵ x) (x✝¹ (x - b))) = ∏ x, j (x✝⁷ x) * j' (x✝⁵ x) * (j (x✝³ x) * j' (x✝¹ x)) * (T x (x✝⁷ (x - a)) (x✝³ x) (x✝⁷ x) (x✝³ (x - b)) * T' x (x✝⁵ (x - a)) (x✝¹ x) (x✝⁵ x) (x✝¹ (x - b)))
  exact prod_congr rfl fun _ _ => by ring

theorem contract_sum (j : B → ℝ) (T : E → B → B → B → B → ℝ) :
    (contract a b j fun _ l u r d => ∑ e, T e l u r d) = ∑ ε : Γ → E, contract a b j fun x => T (ε x) := by
  simp only [contract, mul_sum, Fintype.prod_sum, sum_comm (α := Γ → E)]

theorem contract_pure (j : B → ℝ) (U : E → B → ℝ) (w : E → ℝ) (ε : Γ → E) :
    (contract a b j fun x l u r d => w (ε x) * (U (ε x) l * U (ε x) u * U (ε x) r * U (ε x) d)) =
      bonds a b (fun e e' => ∑ i, U e i * j i * U e' i) ε * ∏ x, w (ε x) := by
  rw [bonds, prod_mul_distrib, Fintype.prod_sum, Fintype.prod_sum, sum_mul_sum]
  --> ⊢ … = (∑ i, ∑ j_1, (∏ i_1, U (ε i_1) (i i_1) * j (i i_1) * U (ε (i_1 + a)) (i i_1)) * ∏ i, U (ε i) (j_1 i) * j (j_1 i) * U (ε (i + b)) (j_1 i)) * ∏ x, w (ε x)
  simp only [contract, sum_mul, prod_mul_distrib]
  --> ⊢ ∑ x, ∑ x_1, ((∏ x_2, j (x x_2)) * ∏ x, j (x_1 x)) * ((∏ x, w (ε x)) * ((((∏ x_2, U (ε x_2) (x (x_2 - a))) * ∏ x, U (ε x) (x_1 x)) * ∏ x_2, U (ε x_2) (x x_2)) * ∏ x, U (ε x) (x_1 (x - b)))) = ∑ x, ∑ i, (((∏ x_1, U (ε x_1) (x x_1)) * ∏ x_1, j (x x_1)) * ∏ x_1, U (ε (x_1 + a)) (x x_1)) * (((∏ x, U (ε x) (i x)) * ∏ x, j (i x)) * ∏ x, U (ε (x + b)) (i x)) * ∏ x, w (ε x)
  refine sum_congr rfl fun h _ => sum_congr rfl fun v _ => ?_
  --> h : Γ → B;  x✝¹ : h ∈ univ;  v : Γ → B;  x✝ : v ∈ univ
  --> ⊢ ((∏ x, j (h x)) * ∏ x, j (v x)) * ((∏ x, w (ε x)) * ((((∏ x, U (ε x) (h (x - a))) * ∏ x, U (ε x) (v x)) * ∏ x, U (ε x) (h x)) * ∏ x, U (ε x) (v (x - b)))) = (((∏ x, U (ε x) (h x)) * ∏ x, j (h x)) * ∏ x, U (ε (x + a)) (h x)) * (((∏ x, U (ε x) (v x)) * ∏ x, j (v x)) * ∏ x, U (ε (x + b)) (v x)) * ∏ x, w (ε x)
  have e (h : Γ → B) (a) : ∏ x, U (ε x) (h (x - a)) = ∏ x, U (ε (x + a)) (h x) := Fintype.prod_equiv (.subRight a) _ _ (by simp)
  rw [e, e]; /-> ⊢ ((∏ x, j (h x)) * ∏ x, j (v x)) * ((∏ x, w (ε x)) * ((((∏ x, U (ε (x + a)) (h x)) * ∏ x, U (ε x) (v x)) * ∏ x, U (ε x) (h x)) * ∏ x, U (ε (x + b)) (v x))) = … -/ ring

theorem contract_slab [Fintype S] [DecidableEq S] (c : Cap S D) (k : Core S E B) : (contract a b (slab c k).j fun _ => (slab c k).T) =
    c.ev a b ⬝ᵥ (layer a b (fun e e' => ∑ i, k.U e i * k.j i * k.U e' i) fun e => single (k.top e) (k.bot e) (k.w e)) *ᵥ c.ev a b := by
  simp only [slab, contract_sum, layer, big_single, sum_mulVec, dotProduct_sum, smul_single, smul_eq_mul, ← contract_pure,
    single_mulVec_eq, dotProduct_smul, dotProduct_single, mul_one, Cap.ev]
  refine sum_congr rfl fun ε _ => ?_
  --> ε : Γ → E;  x✝ : ε ∈ univ  ⊢ (long)
  rw [mul_comm (contract ..), contract_mul, mul_comm, contract_mul]
  exact congrArg₂ _ (by ext; ring) (by ext; ring)

end

end Stack
end

section -- Sig.Main
/-! The zipper in the padded space, and the result of Part 2D. -/
namespace Sig
open Finset Matrix Kronecker X2 X2.Pf Spin Spin.Pf Arrays
fast_order
set_option maxHeartbeats 200000
noncomputable section

variable {B E X Y : Type} [Fintype B] [Fintype E] [Fintype X] [Fintype Y] [DecidableEq B] [DecidableEq E] [DecidableEq X] [DecidableEq Y]
  [Zero B] [Zero X] {c : Full E X} (f : Pad c.toModel B) {L1 L2 : ℕ} [NeZero L1] [NeZero L2]

theorem Q_expand {M : Matrix Y Y ℝ} (h : M.PosSemidef) (a b) (t : ℝ) : Q M (a + t • b) = Q M a + 2 * t * b ⬝ᵥ M *ᵥ a + t ^ 2 * Q M b := by
  have : a ⬝ᵥ M *ᵥ b = b ⬝ᵥ M *ᵥ a := by rw [dotProduct_mulVec, dotProduct_comm, ← mulVec_transpose, show Mᵀ = M from h.1]
  simp only [Q, mulVec_add, mulVec_smul, dotProduct_add, add_dotProduct, dotProduct_smul, smul_dotProduct, this, smul_eq_mul]
  --> ⊢ a ⬝ᵥ M *ᵥ a + t * b ⬝ᵥ M *ᵥ a + t * (b ⬝ᵥ M *ᵥ a + t * b ⬝ᵥ M *ᵥ b) = a ⬝ᵥ M *ᵥ a + 2 * t * b ⬝ᵥ M *ᵥ a + t ^ 2 * b ⬝ᵥ M *ᵥ b
  ring

theorem Q_pad (a b) : Q 1 ((onE X f.h)ᵀ *ᵥ a + (onE X f.h')ᵀ *ᵥ b) = Q c.Γ a + c.ig * Q 1 b := by
  have := congr($(form_pad f (replicateCol X a) (replicateCol X b)) 0 0)
  --> this : form 1 (pad f (replicateCol X a) (replicateCol X b)) 0 0 = (form (onE X c.Gam) (replicateCol X a) + c.ig • form 1 (replicateCol X b)) 0 0
  rwa [Matrix.add_apply, Matrix.smul_apply, form_apply, form_apply, form_apply] at this

theorem cost_add {C : Mps B Y} (h : Sy (mix 1 C C) (tens C.s C.s)) {t : ℝ} (op : ∀ v, nrm (t • mix 1 C C *ᵥ v) ≤ 5 * nrm v) (u : ℝ) (a b) :
    cost C (u • (a + b)) t ≤ u ^ 2 * (cost C a t + 2 * ip (tens C.s C.s) a b + nrm b * (62 * nrm (t • mix 1 C C *ᵥ a) + 156 * nrm b)) := by
  simp only [cost, mulVec_smul, smul_comm t u, ip_smul (c := u), smul_ip, nrm_smul _ u, mul_pow, sq_abs, ← mul_assoc u u, ← sq]
  --> ⊢ u ^ 2 * ip (tens C.s C.s) (a + b) (a + b) + u ^ 2 * ip (tens C.s C.s) (a + b) (t • mix 1 C C *ᵥ (a + b)) + 6 * (u ^ 2 * nrm (t • mix 1 C C *ᵥ (a + b)) ^ 2) ≤ u ^ 2 * (ip (tens C.s C.s) a a + ip (tens C.s C.s) a (t • mix 1 C C *ᵥ a) + 6 * nrm (t • mix 1 C C *ᵥ a) ^ 2 + 2 * ip (tens C.s C.s) a b + …)
  grw [mulVec_add, smul_add, nrm_add]
  --> ⊢ … + u ^ 2 * ip (tens C.s C.s) (a + b) (t • mix 1 C C *ᵥ a + t • mix 1 C C *ᵥ b) + 6 * (u ^ 2 * (nrm (t • mix 1 C C *ᵥ a) + nrm (t • mix 1 C C *ᵥ b)) ^ 2) ≤ …
  have e : ip (tens C.s C.s) a (t • mix 1 C C *ᵥ b) = ip (tens C.s C.s) b (t • mix 1 C C *ᵥ a) := by rw [ip_smul, ip_smul, h.adj, ip_comm]
  simp only [ip_add, add_ip, e, ip_comm _ b a]
  have k (v) := (le_abs_self _).trans (h.ip_le b v)
  --> k : ∀ (v : Y × Y → ℝ), ip (tens C.s C.s) b v ≤ nrm b * nrm v  ⊢ (long)
  grw [k, k, k, op b]
  --> ⊢ u ^ 2 * (ip (tens C.s C.s) a a + ip (tens C.s C.s) a b + (ip (tens C.s C.s) a b + nrm b * nrm b)) + u ^ 2 * (… + nrm b * nrm (t • mix 1 C C *ᵥ a) + (nrm b * nrm (t • mix 1 C C *ᵥ a) + nrm b * (5 * nrm b))) + 6 * (u ^ 2 * (nrm (t • mix 1 C C *ᵥ a) + 5 * nrm b) ^ 2) ≤ u ^ 2 * (ip (tens C.s C.s) a a + ip (tens C.s C.s) a (t • mix 1 C C *ᵥ a) + 6 * nrm (t • mix 1 C C *ᵥ a) ^ 2 + 2 * ip (tens C.s C.s) a b + …)
  exact le_of_eq (by ring)

variable (c) in
def zip (x : Matrix (X × E) X ℝ) := blockDiagonal fun e => c.w e • ((uncols x e)ᵀ * c.Fp e)

theorem zip_eq (P : E → Matrix X X ℝ) : onX E c.ρ * blockDiagonal (fun e => c.w e • ((P e)ᵀ * c.S * c.Fp e)) = zip c (onX E c.S * cols P * c.ρ) := by
  rw [onX_cols, cols_mul, zip, onX, kronecker_one, ← blockDiagonal_mul]
  --> ⊢ (blockDiagonal fun k => c.ρ * c.w k • ((P k)ᵀ * c.S * c.Fp k)) = blockDiagonal fun e => c.w e • ((uncols (cols fun x => c.S * P x * c.ρ) e)ᵀ * c.Fp e)
  simp only [show ∀ P : E → Matrix X X ℝ, uncols (cols P) = P from fun _ => rfl, transpose_mul, ρ, S, diagonal_transpose, Matrix.mul_smul, mul_assoc]

theorem vp_eq : onX E c.S * (onE X c.K * c.wx) * c.ρ = c.vp := by rw [onX, onE, kron_mul, mul_one, one_mul]; /-> ⊢ kroneckerMap (fun x1 x2 => x1 * x2) c.S c.K * c.wx * c.ρ = c.vp -/ rfl

theorem zip_Wp : onX E c.ρ * blockDiagonal (fun e => c.w e • ((c.Wp e)ᵀ * c.S * c.Fp e)) = zip c (c.vp + c.ve) := by
  rw [zip_eq, ← wp_eq, Matrix.mul_add, Matrix.add_mul, vp_eq, Full.ve]

theorem Sg_eq : onE X f.h * diagonal (f.net.grow (c.mps f)).s * (onE X f.h)ᵀ = c.Sg := by
  simp only [signs_eq, onE, kron_T, ← mul_kronecker_mul, transpose_one, mul_one, one_mul, f.hjh, Full.Sg]

theorem ip_form (D D') : ip (tens (f.net.grow (c.mps f)).s (f.net.grow (c.mps f)).s) (unc (form D (onE X f.h))) (unc (form D' (onE X f.h))) =
    trace (D' * (form D c.Sg)ᵀ) := by
  rw [ip_comm]
  --> ⊢ ip … (unc (form D' (onE X f.h))) (unc (form D (onE X f.h))) = (D' * (form D c.Sg)ᵀ).trace
  refine (ip_unc _ _ (form D' _)ᵀ (form D _)ᵀ).trans ?_
  --> ⊢ (diagonal (f.net.grow (c.mps f)).s * ((form D' (onE X f.h))ᵀᵀ * (diagonal (f.net.grow (c.mps f)).s * (form D (onE X f.h))ᵀ))).trace = (D' * (form D c.Sg)ᵀ).trace
  simp only [← Sg_eq f, form, transpose_mul, transpose_transpose, diagonal_transpose, Matrix.mul_assoc, trace_mul_comm (diagonal _), trace_mul_comm (onE X f.h)ᵀ]

theorem mix_form (D) : mix 1 (f.net.grow (c.mps f)) (f.net.grow (c.mps f)) *ᵥ unc (form D (onE X f.h)) = unc (form (Ψ c (form D c.Sg)) (onE X f.h)) := by
  let g (a) (p : X × E) := c.w p.2 * f.h p.2 a
  have a (a) : slice (f.net.grow (c.mps f)) a = form (diagonal (g a) * blockDiagonal c.Fp) (onE X f.h) := Matrix.ext fun p q => by
    --> a : B;  p q : X × B
    --> ⊢ slice (f.net.grow (c.mps f)) a p q = form (diagonal (g a) * blockDiagonal c.Fp) (onE X f.h) p q
    simp only [slice, of_apply, grow_F, form_onE, diagonal_mul, blockDiagonal_apply, mul_ite, ite_mul, mul_zero, zero_mul, Fintype.sum_ite_eq, g]
    --> ⊢ ∑ e, c.w e * f.h e p.2 * f.h e a * f.h e q.2 * c.Fp e p.1 q.1 = ∑ x, f.h x p.2 * (c.w x * f.h x a * c.Fp x p.1 q.1 * f.h x q.2)
    exact sum_congr rfl fun _ _ => by ring
  have b (M) : Ψ c M = ∑ a, diagonal (g a) * sandwich c M * diagonal (g a) := Matrix.ext fun p q => by
    --> M : Matrix (X × E) (X × E) ℝ;  p q : X × E
    --> ⊢ Ψ c M p q = (∑ a, diagonal (g a) * sandwich c M * diagonal (g a)) p q
    simp only [Ψ, of_apply, gate, Gam_eq f, mul_sum, sum_mul, Matrix.sum_apply, mul_diagonal, diagonal_mul, g]
    --> ⊢ ∑ i, c.w p.2 * c.w q.2 * (f.h p.2 i * f.h q.2 i) * sandwich c M p q = ∑ x, c.w p.2 * f.h p.2 x * sandwich c M p q * (c.w q.2 * f.h q.2 x)
    exact sum_congr rfl fun _ _ => by ring
  simp only [mix_unc, a, b, ← Sg_eq f, form, sandwich, Pi.one_apply, one_smul, Matrix.mul_sum, Matrix.sum_mul, transpose_mul, transpose_transpose,
    diagonal_transpose, Matrix.mul_assoc]

def Δ := c.up • (form (form c.L c.δ) (onE X f.h) + (c.w5 / 2) • form (form c.Γ (zip c c.ve)) (onE X f.h))

def Δ' := c.up • (2 * c.ig) • form (form 1 (onX E c.ρ * c.lam • (c.fe * c.S * c.wxᵀ))) (onE X f.h)

variable {f} (h : Cert c f)
include h

theorem form_zip (x) : form c.Γ (zip c x) = Ψ c (x * xᵀ) := by
  have e (p i) : (blockDiagonal c.Fp * x) p i = ((uncols x p.2)ᵀ * c.Fp p.2)ᵀ p.1 i := by
    rw [transpose_mul, (h.symm _).2.eq]; /-> ⊢ (blockDiagonal c.Fp * x) p i = (c.Fp p.2 * (uncols x p.2)ᵀᵀ) p.1 i -/ exact congr($(each_cols c.Fp (uncols x)) p i)
  ext p q
  --> p q : X × E  ⊢ form c.Γ (zip c x) p q = Ψ c (x * xᵀ) p q
  rw [Ψ, of_apply, sandwich, ← Matrix.mul_assoc, Matrix.mul_assoc (_ * x), ← transpose_mul, Matrix.mul_apply, mul_sum]
  --> ⊢ form c.Γ (zip c x) p q = ∑ i, gate c p.2 q.2 * ((blockDiagonal c.Fp * x) p i * (blockDiagonal c.Fp * x)ᵀ i q)
  simp [e, form, zip, Γ, onE, Matrix.mul_apply (n := X × E) (m := X × E), Fintype.sum_prod_type, Matrix.one_apply, blockDiagonal_apply, gate, -transpose_mul]
  --> ⊢ ∑ x_1, c.w p.2 * ((uncols x p.2)ᵀ * c.Fp p.2) x_1 p.1 * c.Gam p.2 q.2 * (c.w q.2 * ((uncols x q.2)ᵀ * c.Fp q.2) x_1 q.1) = ∑ i, c.w p.2 * c.w q.2 * c.Gam p.2 q.2 * (((uncols x p.2)ᵀ * c.Fp p.2) i p.1 * ((uncols x q.2)ᵀ * c.Fp q.2) i q.1)
  exact sum_congr rfl fun _ _ => by ring

omit h in
theorem ω_gram (h : c.Split) (x : Matrix (X × E) X ℝ) : trace ((x * xᵀ * c.ω) ^ 2) ≤ trace (form c.ω x) ^ 2 :=
  le_of_eq_of_le (by simp only [sq, form, Matrix.mul_assoc, trace_mul_comm x]) (trace_sq_le (psd_form _ (psd_ω h)))

theorem zip_le : trace (form c.Γ (zip c c.ve * c.vp)) ≤ 32 / 31 * trace (form c.Γ (zip c (c.vp + c.ve) * c.ve)) + 32 * trace (form c.ω c.ve) ^ 2 := by
  have s (x : Matrix (X × E) X ℝ) : (x * xᵀ)ᵀ = x * xᵀ := transpose_mul ..
  have e (x) (y : Matrix (X × E) X ℝ) : trace (form c.Γ (zip c x * y)) = trace (Ψ c (x * xᵀ) * (y * yᵀ)ᵀ) := by
    rw [← form_form, form_zip h, form, trace_mul_cycle, trace_mul_comm, s]
  obtain ⟨a, b, d⟩ := ω_le h.sizes.split.1 (s c.ve)
  --> a : 0 ≤ half c (c.ve * c.veᵀ);  b : 0 ≤ both c (c.ve * c.veᵀ)
  --> d : 2 * half c (c.ve * c.veᵀ) + both c (c.ve * c.veᵀ) ≤ ((c.ve * c.veᵀ * c.ω) ^ 2).trace
  have k : trace (form c.Γ (zip c c.ve * c.ve)) ≤ 2 * half c (c.ve * c.veᵀ) :=
    le_of_sq (by grw [e, Ψ_le f h.sizes.split.1 (h.symm · |>.2) (s _)]; /-> ⊢ 1.92 ^ 2 * half c (c.ve * c.veᵀ) * half c (c.ve * c.veᵀ) ≤ (2 * half c (c.ve * c.veᵀ)) ^ 2 -/ linarith only [mul_nonneg a a])
  grw [← ω_gram h.sizes.split.1, ← d, ← b, add_zero, ← k, e (_ + _), Ψ_comm f (h.symm · |>.2) (s _) (s _), ← e, Matrix.mul_add]
  --> ⊢ … ≤ 32 / 31 * (form c.Γ (zip c c.ve * c.vp + zip c c.ve * c.ve)).trace + 32 * (form c.Γ (zip c c.ve * c.ve)).trace
  generalize zip c c.ve * c.vp = x, zip c c.ve * c.ve = y
  --> x y : Matrix (X × E) X ℝ
  --> ⊢ (form c.Γ x).trace ≤ 32 / 31 * (form c.Γ (x + y)).trace + 32 * (form c.Γ y).trace
  simp only [trace, Matrix.diag, form_apply, mul_sum, ← sum_add_distrib]
  --> ⊢ ∑ i, Q c.Γ (xᵀ i) ≤ ∑ x_1, (32 / 31 * Q c.Γ ((x + y)ᵀ x_1) + 32 * Q c.Γ (yᵀ x_1))
  refine sum_le_sum fun k _ => ?_
  --> k : X;  x✝ : k ∈ univ  ⊢ Q c.Γ (xᵀ k) ≤ 32 / 31 * Q c.Γ ((x + y)ᵀ k) + 32 * Q c.Γ (yᵀ k)
  have e := Q_expand (M := c.Γ) (psd_Γ f) (xᵀ k) (yᵀ k)
  --> e : ∀ (t : ℝ), Q c.Γ (xᵀ k + t • yᵀ k) = Q c.Γ (xᵀ k) + 2 * t * yᵀ k ⬝ᵥ c.Γ *ᵥ xᵀ k + t ^ 2 * Q c.Γ (yᵀ k)
  rw [show (x + y)ᵀ k = xᵀ k + (1 : ℝ) • yᵀ k by rw [one_smul]; rfl, e]
  --> ⊢ Q c.Γ (xᵀ k) ≤ 32 / 31 * (Q c.Γ (xᵀ k) + 2 * 1 * yᵀ k ⬝ᵥ c.Γ *ᵥ xᵀ k + 1 ^ 2 * Q c.Γ (yᵀ k)) + 32 * Q c.Γ (yᵀ k)
  linarith only [((psd_Γ f).dotProduct_mulVec_nonneg _).trans_eq (e 32)]

theorem young (w : 0 < c.up) (w4 : 1000 ≤ c.w4) (a u) :
    c.up * (Q c.Γ (a + c.lam • (onX E c.ρ * c.fx) *ᵥ u) + 2 * c.ig * c.lam ^ 2 * Q 1 ((onX E c.ρ * c.fe) *ᵥ u) - Q c.L a) ≤
      c.γ * nsq (c.rho * (c.s * u)) := by
  have s := h.slack u
  --> s : u ⬝ᵥ (form c.Γ (onX E c.ρ * c.fx) + (2 * c.ig) • form 1 (onX E c.ρ * c.fe)) *ᵥ u ≤ ∑ k, c.room k * u k ^ 2
  rw [← Q, Q_add, Q_smul, Q_form, Q_form] at s
  --> s : Q c.Γ ((onX E c.ρ * c.fx) *ᵥ u) + 2 * c.ig * Q 1 ((onX E c.ρ * c.fe) *ᵥ u) ≤ ∑ k, c.room k * u k ^ 2
  rw [Q_expand (M := c.Γ) (psd_Γ f), L, Q_add, Q_form, Q_diagonal, dotProduct_comm, dotProduct_mulVec _ (_ * _), ← mulVec_transpose,
    mulVec_mulVec a, transpose_mul, show (onX E c.ρ)ᵀ = onX E c.ρ by rw [ρ, onX_diagonal, diagonal_transpose]]
  --> ⊢ c.toClaims.up * (Q c.Γ a + 2 * c.lam * (c.fxᵀ * onX E c.ρ * c.Γ) *ᵥ a ⬝ᵥ u + c.lam ^ 2 * Q c.Γ ((onX E c.ρ * c.fx) *ᵥ u) + … - (Q c.Γ a + ∑ k, c.m k * ((c.fxᵀ * onX E c.ρ * c.Γ) *ᵥ a) k ^ 2)) ≤ …
  generalize (c.fxᵀ * onX E c.ρ * c.Γ) *ᵥ a = t
  --> t : X → ℝ
  --> ⊢ c.toClaims.up * (Q c.Γ a + 2 * c.lam * t ⬝ᵥ u + … + … - (Q c.Γ a + ∑ k, c.m k * t k ^ 2)) ≤ …
  have e : ∑ k, c.up * (2 * c.lam * (t k * u k) + c.lam ^ 2 * (c.room k * u k ^ 2)) ≤
      ∑ k, (c.γ * (c.rho * (c.s * u)) k ^ 2 + c.up * (c.m k * t k ^ 2)) := sum_le_sum fun k _ => by
    --> k : X;  x✝ : k ∈ univ
    --> ⊢ c.toClaims.up * (2 * c.lam * (t k * u k) + c.lam ^ 2 * (c.room k * u k ^ 2)) ≤ c.toClaims.γ * (c.rho * (c.s * u)) k ^ 2 + c.toClaims.up * (c.m k * t k ^ 2)
    obtain ⟨-, m, r, -⟩ := h.sizes.each k
    --> m : 0 < c.m k;  r : (1 + 2 / c.w4) * (c.room k + 1 / c.m k) ≤ c.g * c.rho k ^ 2
    replace r : c.up * (c.room k + 1 / c.m k) ≤ c.up * (c.g / (1 + 2 / c.w4)) * c.rho k ^ 2 := by
      rw [mul_assoc, div_mul_eq_mul_div]
      --> ⊢ c.toClaims.up * (c.room k + 1 / c.m k) ≤ c.toClaims.up * (c.g * c.rho k ^ 2 / (1 + 2 / c.w4))
      exact mul_le_mul_of_nonneg_left ((le_div_iff₀' (by positivity)).2 r) w.le
    change _ ≤ c.g1 * _ at r
    --> r : c.toClaims.up * (c.room k + 1 / c.m k) ≤ c.toClaims.g1 * c.rho k ^ 2
    simp only [Pi.mul_apply, Claims.γ, mul_pow, sq (c.s k), h.sizes.s_sq]
    --> ⊢ … ≤ c.lam ^ 2 * c.toClaims.g1 * (c.rho k ^ 2 * (1 * u k ^ 2)) + c.toClaims.up * (c.m k * t k ^ 2)
    linear_combination (norm := exact le_of_eq (by field)) (c.lam * u k) ^ 2 * r + c.up / c.m k * sq_nonneg (c.lam * u k - c.m k * t k)
  simp only [sum_add_distrib, ← mul_sum] at e
  --> e : c.toClaims.up * (2 * c.lam * ∑ i, t i * u i + c.lam ^ 2 * ∑ i, c.room i * u i ^ 2) ≤ c.toClaims.γ * ∑ i, (c.rho * (c.s * u)) i ^ 2 + c.toClaims.up * ∑ i, c.m i * t i ^ 2
  rw [dotProduct, nsq]
  --> ⊢ c.toClaims.up * (Q c.Γ a + 2 * c.lam * ∑ i, t i * u i + … + … - (Q c.Γ a + ∑ k, c.m k * t k ^ 2)) ≤ c.toClaims.γ * ∑ i, (c.rho * (c.s * u)) i ^ 2
  linear_combination e + c.up * c.lam ^ 2 * s

variable (ok : c.Ok L1 L2)
include ok

omit h in
theorem up_pos : 0 < c.w5 ∧ 1 ≤ c.up :=
  have w : 0 < c.w5 := mul_pos (by norm_num) (lt_of_lt_of_le (by norm_num) ok.pos.2.2.2.2.1)
  ⟨w, le_add_of_nonneg_right (div_pos two_pos w).le⟩

theorem lyap (v z t) (ht : t = 1 ∨ z = 0 ∧ t = -1) :
    Q 1 (onX B c.ρ *ᵥ (corner (f.net.grow (c.mps f)) (pad f c.wx 0)ᵀ *ᵥ v - c.lam • (c.mps f).flat *ᵥ z)) ≤
      c.γ * nsq (c.rho * ((pad f c.wx 0)ᵀ *ᵥ v - c.s * z)) + (Q (Δ f) v + t * Q (Δ' f) v) := by
  obtain ⟨w, up⟩ := up_pos ok
  --> w : 0 < c.toClaims.w5;  up : 1 ≤ c.toClaims.up
  rw [corner_pad f (P := uncols (onE X c.K * c.wx)) (add_zero _), flat_eq, pad_T]
  --> ⊢ Q 1 (onX B c.ρ *ᵥ (form (blockDiagonal fun e => c.w e • ((uncols (onE X c.K * c.wx) e)ᵀ * c.S * c.Fp e)) (onE X f.h) *ᵥ v - c.lam • pad f c.fx c.fe *ᵥ z)) ≤ c.toClaims.γ * nsq (c.rho * ((c.wxᵀ * onE X f.h + 0ᵀ * onE X f.h') *ᵥ v - c.s * z)) + (Q (Δ f) v + t * Q (Δ' f) v)
  simp only [Δ, Δ', Q_add, Q_smul, Q_form]
  --> ⊢ … ≤ … + (c.toClaims.up * (Q c.L (c.δ *ᵥ onE X f.h *ᵥ v) + c.toClaims.w5 / 2 * Q c.Γ (zip c c.ve *ᵥ onE X f.h *ᵥ v)) + t * (c.toClaims.up * (2 * c.ig * Q 1 ((onX E c.ρ * c.lam • (c.fe * c.S * c.wxᵀ)) *ᵥ onE X f.h *ᵥ v))))
  simp only [form, pad, transpose_zero, Matrix.zero_mul, add_zero, add_mulVec, smul_mulVec, mulVec_smul, ← mulVec_mulVec]
  --> ⊢ Q 1 (onX B c.ρ *ᵥ ((onE X f.h)ᵀ *ᵥ … *ᵥ onE X f.h *ᵥ v - c.lam • ((onE X f.h)ᵀ *ᵥ c.fx *ᵥ z + (onE X f.h')ᵀ *ᵥ c.fe *ᵥ z))) ≤ c.toClaims.γ * nsq (c.rho * (c.wxᵀ *ᵥ onE X f.h *ᵥ v - c.s * z)) + (… + t * (c.toClaims.up * (2 * c.ig * Q 1 (c.lam • onX E c.ρ *ᵥ c.fe *ᵥ c.S *ᵥ c.wxᵀ *ᵥ onE X f.h *ᵥ v))))
  generalize onE X f.h *ᵥ v = y
  --> y : X × E → ℝ
  --> ⊢ Q 1 (onX B c.ρ *ᵥ ((onE X f.h)ᵀ *ᵥ … *ᵥ y - …)) ≤ c.toClaims.γ * nsq (c.rho * (c.wxᵀ *ᵥ y - c.s * z)) + (c.toClaims.up * (Q c.L (c.δ *ᵥ y) + c.toClaims.w5 / 2 * Q c.Γ (zip c c.ve *ᵥ y)) + t * (c.toClaims.up * (2 * c.ig * Q 1 (c.lam • onX E c.ρ *ᵥ c.fe *ᵥ c.S *ᵥ c.wxᵀ *ᵥ y))))
  have k := young h (by positivity) ok.pos.2.2.2.2.1 (c.δ *ᵥ y) (c.S *ᵥ c.wxᵀ *ᵥ y + (-1 : ℝ) • z)
  --> k : c.toClaims.up * (Q c.Γ (c.δ *ᵥ y + c.lam • (onX E c.ρ * c.fx) *ᵥ (c.S *ᵥ c.wxᵀ *ᵥ y + -1 • z)) + 2 * c.ig * c.lam ^ 2 * Q 1 ((onX E c.ρ * c.fe) *ᵥ (c.S *ᵥ c.wxᵀ *ᵥ y + -1 • z)) - Q c.L (c.δ *ᵥ y)) ≤ c.toClaims.γ * nsq (c.rho * (c.s * (c.S *ᵥ c.wxᵀ *ᵥ y + -1 • z)))
  have e (h : Matrix E B ℝ) (x) : onX B c.ρ *ᵥ (onE X h)ᵀ *ᵥ x = (onE X h)ᵀ *ᵥ onX E c.ρ *ᵥ x := by
    simp [onX, onE, kron_T, ← mul_kronecker_mul]
  have e1 (w) : c.s * (c.S *ᵥ w + (-1 : ℝ) • z) = w - c.s * z := by
    ext; simp [S, mulVec_diagonal, mul_add, ← mul_assoc, h.sizes.s_sq]; /-> x✝ : X  ⊢ w x✝ + -(c.s x✝ * z x✝) = w x✝ - c.s x✝ * z x✝ -/ ring
  have e2 (t : ℝ) (x : X × E → ℝ) : Q 1 (t • x) = t ^ 2 * Q 1 x := by simp [Q, sq, mul_assoc]
  have e3 : zip c (c.vp + c.ve) = zip c (onX E c.S * cols (uncols (onE X c.K * c.wx)) * c.ρ) + zip c c.ve := by
    simp only [← vp_eq, zip, ← blockDiagonal_add, Pi.add_def, ← smul_add, ← add_mul]; /-> ⊢ (blockDiagonal fun e => c.w e • ((uncols (onX E c.S * (onE X c.K * c.wx) * c.ρ + c.ve) e)ᵀ * c.Fp e)) = blockDiagonal fun i => c.w i • (((uncols … i)ᵀ + (uncols c.ve i)ᵀ) * c.Fp i) -/ rfl
  have e4 (a b) : Q c.Γ (a + (-1 : ℝ) • b) ≤ c.up * (Q c.Γ a + c.w5 / 2 * Q c.Γ b) := by
    have e := Q_expand (M := c.Γ) (psd_Γ f) a b
    --> e : ∀ (t : ℝ), Q c.Γ (a + t • b) = Q c.Γ a + 2 * t * b ⬝ᵥ c.Γ *ᵥ a + t ^ 2 * Q c.Γ b
    rw [e, Claims.up]
    --> ⊢ Q c.Γ a + 2 * -1 * b ⬝ᵥ c.Γ *ᵥ a + (-1) ^ 2 * Q c.Γ b ≤ (1 + 2 / c.toClaims.w5) * …
    linear_combination (norm := exact le_of_eq (by field)) 2 / c.w5 * ((psd_Γ f).dotProduct_mulVec_nonneg _).trans_eq (e (c.w5 / 2))
  calc _ = Q 1 ((onE X f.h)ᵀ *ᵥ (c.δ *ᵥ y + c.lam • (onX E c.ρ * c.fx) *ᵥ (c.S *ᵥ c.wxᵀ *ᵥ y + (-1 : ℝ) • z) + (-1 : ℝ) • zip c c.ve *ᵥ y) +
        (onE X f.h')ᵀ *ᵥ (-c.lam • onX E c.ρ *ᵥ c.fe *ᵥ z)) := congrArg _ <| by
        --> ⊢ onX B c.ρ *ᵥ … = (onE X f.h)ᵀ *ᵥ (c.δ *ᵥ y + c.lam • (onX E c.ρ * c.fx) *ᵥ (c.S *ᵥ c.wxᵀ *ᵥ y + -1 • z) + -1 • zip c c.ve *ᵥ y) + (onE X f.h')ᵀ *ᵥ -c.lam • onX E c.ρ *ᵥ c.fe *ᵥ z
        rw [δ, mul_sub, zip_Wp, e3, ← zip_eq]
        --> ⊢ … = (onE X f.h)ᵀ *ᵥ (((onX E c.ρ * blockDiagonal fun e => c.w e • ((uncols (onE X c.K * c.wx) e)ᵀ * c.S * c.Fp e)) + zip c c.ve - onX E c.ρ * c.lam • (c.fx * c.S * c.wxᵀ)) *ᵥ y + … + -1 • zip c c.ve *ᵥ y) + …
        simp only [mulVec_add, mulVec_sub, mulVec_smul, add_mulVec, sub_mulVec, smul_mulVec, ← mulVec_mulVec, e]; module
    _ ≤ _ := ?_
  --> ⊢ Q 1 ((onE X f.h)ᵀ *ᵥ (c.δ *ᵥ y + c.lam • (onX E c.ρ * c.fx) *ᵥ (c.S *ᵥ c.wxᵀ *ᵥ y + -1 • z) + -1 • zip c c.ve *ᵥ y) + (onE X f.h')ᵀ *ᵥ -c.lam • onX E c.ρ *ᵥ c.fe *ᵥ z) ≤ …
  grw [Q_pad, e4]
  --> ⊢ c.toClaims.up * (Q c.Γ (c.δ *ᵥ y + …) + …) + c.ig * Q 1 (-c.lam • onX E c.ρ *ᵥ c.fe *ᵥ z) ≤ c.toClaims.γ * nsq (c.rho * (c.wxᵀ *ᵥ y - c.s * z)) + (c.toClaims.up * (Q c.L (c.δ *ᵥ y) + c.toClaims.w5 / 2 * Q c.Γ (zip c c.ve *ᵥ y)) + …)
  simp only [e1, e2, ← mulVec_mulVec, mulVec_add c.fe, mulVec_add (onX E c.ρ), mulVec_smul c.fe, mulVec_smul (onX E c.ρ),
    Q_expand (.one (n := X × E))] at k ⊢
  --> k : c.toClaims.up * (Q c.Γ (c.δ *ᵥ y + c.lam • onX E c.ρ *ᵥ c.fx *ᵥ (c.S *ᵥ c.wxᵀ *ᵥ y + -1 • z)) + 2 * c.ig * c.lam ^ 2 * (Q 1 (onX E c.ρ *ᵥ c.fe *ᵥ c.S *ᵥ c.wxᵀ *ᵥ y) + 2 * -1 * onX E c.ρ *ᵥ c.fe *ᵥ z ⬝ᵥ 1 *ᵥ onX E c.ρ *ᵥ c.fe *ᵥ c.S *ᵥ c.wxᵀ *ᵥ y + (-1) ^ 2 * Q 1 (onX E c.ρ *ᵥ c.fe *ᵥ z)) - Q c.L (c.δ *ᵥ y)) ≤ c.toClaims.γ * nsq (c.rho * (c.wxᵀ *ᵥ y - c.s * z))
  --> ⊢ c.toClaims.up * (Q c.Γ (c.δ *ᵥ y + c.lam • onX E c.ρ *ᵥ c.fx *ᵥ (c.S *ᵥ c.wxᵀ *ᵥ y + -1 • z)) + …) + c.ig * ((-c.lam) ^ 2 * Q 1 (onX E c.ρ *ᵥ c.fe *ᵥ z)) ≤ … + (… + t * (c.toClaims.up * (2 * c.ig * (c.lam ^ 2 * Q 1 (onX E c.ρ *ᵥ c.fe *ᵥ c.S *ᵥ c.wxᵀ *ᵥ y)))))
  generalize onX E c.ρ *ᵥ c.fe *ᵥ c.S *ᵥ _ = a at k ⊢
  --> a : X × E → ℝ
  --> k : c.toClaims.up * (… + 2 * c.ig * c.lam ^ 2 * (Q 1 a + 2 * -1 * onX E c.ρ *ᵥ c.fe *ᵥ z ⬝ᵥ 1 *ᵥ a + …) - Q c.L (c.δ *ᵥ y)) ≤ …
  --> ⊢ … ≤ … + (… + t * (c.toClaims.up * (2 * c.ig * (c.lam ^ 2 * Q 1 a))))
  obtain rfl | ⟨rfl, rfl⟩ := ht
  --> ⊢ c.toClaims.up * (Q c.Γ (c.δ *ᵥ y + c.lam • onX E c.ρ *ᵥ c.fx *ᵥ (c.S *ᵥ c.wxᵀ *ᵥ y + -1 • z)) + c.toClaims.w5 / 2 * Q c.Γ (zip c c.ve *ᵥ y)) + c.ig * ((-c.lam) ^ 2 * Q 1 (onX E c.ρ *ᵥ c.fe *ᵥ z)) ≤ c.toClaims.γ * nsq (c.rho * (c.wxᵀ *ᵥ y - c.s * z)) + (c.toClaims.up * (Q c.L (c.δ *ᵥ y) + c.toClaims.w5 / 2 * Q c.Γ (zip c c.ve *ᵥ y)) + 1 * (c.toClaims.up * (2 * c.ig * (c.lam ^ 2 * Q 1 a))))
  · have g := f.ig_pos
    --> g : 0 < c.ig
    have p (x : X × E → ℝ) : 0 ≤ Q 1 x := by rw [Q_one, nsq]; /-> ⊢ 0 ≤ ∑ i, x i ^ 2 -/ positivity
    linear_combination k + c.ig * c.lam ^ 2 * (4 * c.up * (p _).trans_eq (Q_expand .one a (onX E c.ρ *ᵥ c.fe *ᵥ z) (-1 / 2)) +
      mul_le_mul_of_nonneg_left up (p (onX E c.ρ *ᵥ c.fe *ᵥ z)))
  --> e1 : ∀ (w : X → ℝ), c.s * (c.S *ᵥ w + -1 • 0) = w - c.s * 0
  --> k : c.toClaims.up * (Q c.Γ (c.δ *ᵥ y + c.lam • onX E c.ρ *ᵥ c.fx *ᵥ (c.S *ᵥ c.wxᵀ *ᵥ y + -1 • 0)) + 2 * c.ig * c.lam ^ 2 * (Q 1 a + 2 * -1 * onX E c.ρ *ᵥ c.fe *ᵥ 0 ⬝ᵥ 1 *ᵥ a + (-1) ^ 2 * Q 1 (onX E c.ρ *ᵥ c.fe *ᵥ 0)) - Q c.L (c.δ *ᵥ y)) ≤ c.toClaims.γ * nsq (c.rho * (c.wxᵀ *ᵥ y - c.s * 0))
  --> ⊢ c.toClaims.up * (Q c.Γ (c.δ *ᵥ y + c.lam • onX E c.ρ *ᵥ c.fx *ᵥ (c.S *ᵥ c.wxᵀ *ᵥ y + -1 • 0)) + …) + c.ig * ((-c.lam) ^ 2 * Q 1 (onX E c.ρ *ᵥ c.fe *ᵥ 0)) ≤ c.toClaims.γ * nsq (c.rho * (c.wxᵀ *ᵥ y - c.s * 0)) + (… + -1 * …)
  · simp only [mulVec_zero, zero_dotProduct, show Q 1 (0 : X × E → ℝ) = 0 from zero_dotProduct _] at k ⊢
    --> k : c.toClaims.up * (… + 2 * c.ig * c.lam ^ 2 * (Q 1 a + 2 * -1 * 0 + (-1) ^ 2 * 0) - Q c.L (c.δ *ᵥ y)) ≤ …
    --> ⊢ … + c.ig * ((-c.lam) ^ 2 * 0) ≤ …
    linear_combination k

theorem one_le : trace (form (Δ f + Δ' f) (c.S ⊗ₖ diagonal f.j * pad f c.wx 0 * c.ρ)) ≤ c.up ^ 2 * (trace c.one + 16 * c.w5 * trace (form c.ω c.ve) ^ 2 -
    c.w2 * trace (form c.ω c.ve)) := by
  obtain ⟨w, up⟩ := up_pos ok
  --> w : 0 < c.toClaims.w5;  up : 1 ≤ c.toClaims.up
  have a (M M') (A : Matrix (X × B) X ℝ) : form (M + M') A = form M A + form M' A := by simp only [form, Matrix.mul_add, Matrix.add_mul]
  have b (t : ℝ) (M) (A : Matrix (X × B) X ℝ) : form (t • M) A = t • form M A := by simp only [form, Matrix.mul_smul, Matrix.smul_mul]
  have := sub_nonneg.2 (parts f h.sizes ok).2.2
  --> this : 0 ≤ c.one.trace - c.w2 * (form c.ω c.ve).trace
  grw [add_sub_right_comm, ← le_self_pow₀ up two_ne_zero]
  --> ⊢ … ≤ c.toClaims.up * (c.one.trace - c.w2 * (form c.ω c.ve).trace + …)
  simp only [Δ, Δ', a, b, form_form (onE X f.h)]
  --> ⊢ (c.toClaims.up • (form (form c.L c.δ) (onE X f.h * …) + (c.toClaims.w5 / 2) • form (form c.Γ (zip c c.ve)) (onE X f.h * (kroneckerMap (fun x1 x2 => x1 * x2) c.S (diagonal f.j) * pad f c.wx 0 * c.ρ))) + c.toClaims.up • (2 * c.ig) • form (form 1 (onX E c.ρ * c.lam • (c.fe * c.S * c.wxᵀ))) (onE X f.h * (kroneckerMap (fun x1 x2 => x1 * x2) c.S (diagonal f.j) * pad f c.wx 0 * c.ρ))).trace ≤ …
  simp only [← Matrix.mul_assoc (onE X _) _ c.ρ, h_pad, add_zero, vp_eq, Full.one, zip_Wp, trace_add, trace_smul, smul_eq_mul, form_form]
  linear_combination c.up * c.w5 / 2 * zip_le h + 16 / 31 * c.up * trace (form c.Γ (zip c (c.vp + c.ve) * c.ve)) * Claims.w5.eq_1 c.toClaims

theorem two_le {t : ℝ} (t0 : 0 ≤ t) (t1 : t ≤ 0.96⁻¹) (op : ∀ v, nrm (t • mix 1 (f.net.grow (c.mps f)) (f.net.grow (c.mps f)) *ᵥ v) ≤ 5 * nrm v) :
    cost (f.net.grow (c.mps f)) (unc (Δ f)) t ≤ c.up ^ 2 * (c.two + c.w2 * trace (form c.ω c.ve) - 16 * c.w5 * trace (form c.ω c.ve) ^ 2) := by
  obtain ⟨-, -, w2, -, w4, -, w : 230 * c.w5 * √(c.q1 + c.q2) ≤ c.w2⟩ := ok.pos
  --> w2 : 0 < c.toClaims.w2;  w4 : 1000 ≤ c.toClaims.w4;  w : 230 * c.toClaims.w5 * √(c.q1 + c.q2) ≤ c.w2
  have w0 := (up_pos ok).1
  --> w0 : 0 < c.toClaims.w5
  replace w4 : 1000 ≤ c.w5 := by rw [Claims.w5]; /-> ⊢ 1000 ≤ 31 / 16 * c.toClaims.w4 -/ linarith only [w4]
  have D := psd_form c.δ (psd_L f h.sizes)
  --> D : (form c.L c.δ).PosSemidef
  have s : (form (form c.L c.δ) c.Sg)ᵀ = _ := (psd_form _ D).1
  --> s : (form (form c.L c.δ) c.Sg)ᵀ = form (form c.L c.δ) c.Sg
  have s' : (c.ve * c.veᵀ)ᵀ = c.ve * c.veᵀ := transpose_mul ..
  have n (M) : nrm (unc (form (Ψ c M) (onE X f.h))) ^ 2 ≤ _ := ((nsq_eq _).symm.trans (nsq_unc _)).trans_le (fsq_Ψ f h.sizes M)
  --> n : ∀ (M : Matrix (X × E) (X × E) ℝ), nrm (unc (form (Ψ c M) (onE X f.h))) ^ 2 ≤ 0.61 * (both c.tuned M / 4)
  have k {M M'} : M'ᵀ = M' → trace (Ψ c M' * Mᵀ) ^ 2 ≤ _ := Ψ_le (c := c.tuned) f h.sizes.split.2 (h.symm · |>.2)
  --> k : ∀ {M M' : Matrix (X × E) (X × E) ℝ}, M'ᵀ = M' → (Ψ c M' * Mᵀ).trace ^ 2 ≤ 1.92 ^ 2 * half c.tuned M * half c.tuned M'
  obtain ⟨a0, a1, a⟩ := ω_le h.sizes.split.2 s
  --> a0 : 0 ≤ half c.tuned (form (form c.L c.δ) c.Sg);  a1 : 0 ≤ both c.tuned (form (form c.L c.δ) c.Sg)
  --> a : 2 * half c.tuned (form (form c.L c.δ) c.Sg) + both c.tuned (form (form c.L c.δ) c.Sg) ≤ ((form (form c.L c.δ) c.Sg * c.tuned.ω) ^ 2).trace
  obtain ⟨b0, b1, b⟩ := ω_le h.sizes.split.2 s'
  --> b0 : 0 ≤ half c.tuned (c.ve * c.veᵀ);  b1 : 0 ≤ both c.tuned (c.ve * c.veᵀ)
  --> b : 2 * half c.tuned (c.ve * c.veᵀ) + both c.tuned (c.ve * c.veᵀ) ≤ ((c.ve * c.veᵀ * c.tuned.ω) ^ 2).trace
  obtain ⟨r0, r1, r2⟩ := parts f h.sizes ok
  --> r0 : 0 ≤ c.res.trace;  r1 : 0 ≤ c.w2 * (form c.ω c.ve).trace
  --> r2 : c.w2 * (form c.ω c.ve).trace ≤ c.one.trace
  have d0 := ((pos_unc (psd_form _ D)).pair (pos_unc (psd_form _ D)) _).trans_eq (ip_form f ..)
  --> d0 : 0 ≤ (form c.L c.δ * (form (form c.L c.δ) c.Sg)ᵀ).trace
  have e : c.two = trace (form c.L c.δ * (form (form c.L c.δ) c.Sg)ᵀ) + trace ((form (form c.L c.δ) c.Sg * c.tuned.ω) ^ 2) := by
    have : c.Sgᵀ = c.Sg := by simp only [← Sg_eq f, transpose_mul, transpose_transpose, diagonal_transpose, Matrix.mul_assoc]
    rw [s]; /-> ⊢ c.two = (form c.L c.δ * form (form c.L c.δ) c.Sg).trace + ((form (form c.L c.δ) c.Sg * c.tuned.ω) ^ 2).trace -/ simp only [Full.two, sq, form.eq_1 _ c.Sg, this, mul_assoc, trace_mul_comm c.Sg]
  have p0 := (psd_form c.ve (psd_ω h.sizes.split.1)).trace_nonneg
  --> p0 : 0 ≤ (form c.ω c.ve).trace
  have q1 := (trace_add ..).ge.trans h.q1
  --> q1 : c.res.trace + c.one.trace ≤ c.q1
  have q2 := h.q2
  --> q2 : c.two ≤ c.q2
  have q : √(c.q1 + c.q2) ^ 2 = _ := Real.sq_sqrt (by linarith only [q1, q2, r0, r1, r2, e, d0, a, a0, a1])
  --> q : √(c.q1 + c.q2) ^ 2 = c.q1 + c.q2
  have q0 := Real.sqrt_nonneg (c.q1 + c.q2)
  --> q0 : 0 ≤ √(c.q1 + c.q2)
  grw [ω_gram h.sizes.split.2, pow_le_pow_left₀ (psd_form _ (psd_ω h.sizes.split.2)).trace_nonneg (tuned_le h.sizes c.ve) 2] at b
  --> b : 2 * half c.tuned (c.ve * c.veᵀ) + both c.tuned (c.ve * c.veᵀ) ≤ (32 * (form c.ω c.ve).trace) ^ 2
  have hC := symm_grow (net_symm f) (mps_symm h)
  --> hC : (f.net.grow (c.mps f)).Symm 1
  refine (cost_add (sy_mix _ (net_symm f) hC hC) op c.up (unc (form _ _)) ((c.w5 / 2) • unc (form _ _))).trans (mul_le_mul_of_nonneg_left ?_ (sq_nonneg _))
  simp only [cost, mix_form, ip_smul, ip_form, form_zip h, nrm_smul, abs_of_nonneg t0, abs_of_pos (half_pos w0)]
  clear op hC D ok h
  generalize form (form c.L c.δ) c.Sg = M, c.ve * c.veᵀ = N, √(c.q1 + c.q2) = r, trace (form c.ω c.ve) = p at *
  --> M N : Matrix (X × E) (X × E) ℝ;  r p : ℝ;  w : 230 * c.toClaims.w5 * r ≤ c.w2;  s : Mᵀ = M
  --> s' : Nᵀ = N;  a0 : 0 ≤ half c.tuned M;  a1 : 0 ≤ both c.tuned M
  --> a : 2 * half c.tuned M + both c.tuned M ≤ ((M * c.tuned.ω) ^ 2).trace;  b0 : 0 ≤ half c.tuned N
  --> b1 : 0 ≤ both c.tuned N;  b : 2 * half c.tuned N + both c.tuned N ≤ (32 * p) ^ 2;  r1 : 0 ≤ c.w2 * p
  --> r2 : c.w2 * p ≤ c.one.trace;  d0 : 0 ≤ (form c.L c.δ * Mᵀ).trace
  --> e : c.two = (form c.L c.δ * Mᵀ).trace + ((M * c.tuned.ω) ^ 2).trace;  p0 : 0 ≤ p
  --> q : r ^ 2 = c.q1 + c.q2;  q0 : 0 ≤ r
  --> ⊢ (form c.L c.δ * Mᵀ).trace + t * (Ψ c M * Mᵀ).trace + 6 * (t * nrm (unc (form (Ψ c M) (onE X f.h)))) ^ 2 + 2 * (c.toClaims.w5 / 2 * (Ψ c N * Mᵀ).trace) + c.toClaims.w5 / 2 * nrm (unc (form (Ψ c N) (onE X f.h))) * (62 * (t * nrm (unc (form (Ψ c M) (onE X f.h)))) + 156 * (c.toClaims.w5 / 2 * nrm (unc (form (Ψ c N) (onE X f.h))))) ≤ c.two + c.w2 * p - 16 * c.toClaims.w5 * p ^ 2
  have l : nrm (unc (form (Ψ c N) (onE X f.h))) ≤ 12.8 * p := le_of_sq (by linarith only [n N, b, b0, b1])
  have m : 2 * half c.tuned M + both c.tuned M ≤ r ^ 2 := by linarith only [q, q1, q2, r0, r1, r2, e, d0, a]
  have small : 230 * c.w5 * p ≤ r := le_of_mul_le_mul_left (a := c.w2) (by
    --> ⊢ c.w2 * (230 * c.toClaims.w5 * p) ≤ c.w2 * r
    linear_combination r * w + 230 * c.w5 * (r2 + r0 + q1 + q2 - q - e + d0 + a + 2 * a0 + a1)) ‹_›
  grw [show trace (Ψ c M * Mᵀ) ≤ 1.92 * half c.tuned M from le_of_sq ((k s).trans_eq (by ring)),
    show trace (Ψ c N * Mᵀ) ≤ 30.72 * r * p from le_of_sq (by grw [k s', mul_pow, mul_pow, ← m, show half c.tuned N ≤ 512 * p ^ 2 by linarith only [b, b1], ← a1]; /-> ⊢ 1.92 ^ 2 * half c.tuned M * (512 * p ^ 2) ≤ 30.72 ^ 2 * (2 * half c.tuned M + 0) * p ^ 2 -/ linarith only),
    l, l, t1, mul_pow, n,
    show nrm (unc (form (Ψ c M) (onE X f.h))) ≤ 0.4 * r from le_of_sq (by linarith only [n M, m, a0, a1]), ← w]
  --> ⊢ (form c.L c.δ * Mᵀ).trace + 0.96⁻¹ * (1.92 * half c.tuned M) + 6 * (0.96⁻¹ ^ 2 * (0.61 * (both c.tuned M / 4))) + 2 * (c.toClaims.w5 / 2 * (30.72 * r * p)) + c.toClaims.w5 / 2 * (12.8 * p) * (62 * (0.96⁻¹ * (0.4 * r)) + 156 * (c.toClaims.w5 / 2 * (12.8 * p))) ≤ c.two + 230 * c.toClaims.w5 * r * p - 16 * c.toClaims.w5 * p ^ 2
  have u := mul_le_mul_of_nonneg_left small (mul_nonneg w0.le p0)
  --> u : c.toClaims.w5 * p * (230 * c.toClaims.w5 * p) ≤ c.toClaims.w5 * p * r
  have v := mul_nonneg w0.le (sq_nonneg p)
  --> v : 0 ≤ c.toClaims.w5 * p ^ 2
  norm_num only
  --> ⊢ (form c.L c.δ * Mᵀ).trace + 25 / 24 * (48 / 25 * half c.tuned M) + 6 * (625 / 576 * (61 / 100 * (both c.tuned M / 4))) + 2 * (c.toClaims.w5 / 2 * (768 / 25 * r * p)) + c.toClaims.w5 / 2 * (64 / 5 * p) * (62 * (25 / 24 * (2 / 5 * r)) + 156 * (c.toClaims.w5 / 2 * (64 / 5 * p))) ≤ …
  linarith only [e, a, a1, u, v, mul_le_mul_of_nonneg_left w4 v]

theorem bound {A P} (t : Twin (c.mps f) A P 0) (g : HGaps f.net (c.mps f) 0 0 c.a c.β c.θ c.H) (g' : Quick f.net A 0 0 c.a' c.β' c.θ' c.H')
    (row : Row c.toClaims f.net (c.mps f) L1 fun _ => 0) :
    0 < f.net.Z L1 L2 ∧ |Real.log (f.net.Z L1 L2) / (L1 * L2) - c.mid| ≤ c.err + c.k2 L1 * c.two := by
  have s := h.sizes
  --> s : c.Sizes
  obtain ⟨w, up⟩ := up_pos ok
  --> w : 0 < c.toClaims.w5;  up : 1 ≤ c.toClaims.up
  obtain ⟨-, p1, p2⟩ := parts f s ok
  --> p1 : 0 ≤ c.w2 * (form c.ω c.ve).trace;  p2 : c.w2 * (form c.ω c.ve).trace ≤ c.one.trace
  have := f.ig_pos
  --> this : 0 < c.ig
  have size {a v} := size_le (a := a) (v := v) f s ok h.q3
  --> size : ∀ {a : X → ℝ} {v : ℝ}, a 0 = 1 → (∀ (k : X), c.q3 * a k ≤ (v - c.v0) * c.d k ^ 2) → ∑ k, a k * nsq ((pad f c.wx 0)ᵀ k) ≤ v
  refine Zipper.bound (y := c.rho) (W := (pad f c.wx 0)ᵀ) (Δ := Δ f) (E := Δ' f)
    ⟨((psd_form _ (psd_form _ (psd_L f s))).add ((psd_form _ (psd_form _ (psd_Γ f))).smul (by positivity))).smul (by positivity),
      ((psd_form _ (psd_form _ .one)).smul (by positivity)).smul (by positivity), fun v z t ht => ?_, fun t a b d => ?_, s.rho,
      v0_le f s, ?_, size (by simp [s.rho.1]) fun k => (s.each k).2.2.2.1, ?_⟩
    (vectors h) ok (net_symm f) t f.j_vac g g' row (p1.trans p2) (le_trans ?_ h.q1) h.q2
  --> v : X × B → ℝ;  z : X → ℝ;  t : ℝ;  ht : t = 1 ∨ z = 0 ∧ t = -1
  --> ⊢ (nsq fun i => c.rho i.1 * (corner (f.net.grow (c.mps f)) (pad f c.wx 0)ᵀ *ᵥ v - c.toClaims.lam • (c.mps f).flat *ᵥ z) i) ≤ c.toClaims.γ * nsq (c.rho * ((pad f c.wx 0)ᵀ *ᵥ v - (c.mps f).s * z)) + (v ⬝ᵥ Δ f *ᵥ v + t * v ⬝ᵥ Δ' f *ᵥ v)
  · simpa only [Q_one, nsq, ρ, onX_diagonal, mulVec_diagonal] using! lyap h ok v z t ht
  --> t : ℝ;  a : 0 ≤ t;  b : t ≤ 0.96⁻¹
  --> d : ∀ (v : (X × B) × X × B → ℝ), nrm (t • mix 1 (f.net.grow (c.mps f)) (f.net.grow (c.mps f)) *ᵥ v) ≤ 5 * nrm v
  --> ⊢ ∑ k, c.rho k ^ 2 * ((f.net.grow (c.mps f)).s * (pad f c.wx 0)ᵀ k) ⬝ᵥ (Δ f + Δ' f) *ᵥ ((f.net.grow (c.mps f)).s * (pad f c.wx 0)ᵀ k) + cost (f.net.grow (c.mps f)) (unc (Δ f)) t ≤ c.toClaims.up ^ 2 * (c.one.trace + c.two)
  · refine (add_le_add (le_of_eq_of_le ?_ (one_le h ok)) (two_le h ok a b d)).trans_eq (by ring)
    --> ⊢ … = (form (Δ f + Δ' f) (kroneckerMap (fun x1 x2 => x1 * x2) c.S (diagonal f.j) * pad f c.wx 0 * c.ρ)).trace
    simp only [ρ, trace_weights, form_apply, ← signs_eq]
    --> ⊢ … = ∑ x, c.rho x ^ 2 * Q (Δ f + Δ' f) ((diagonal (f.net.grow (c.mps f)).s * pad f c.wx 0)ᵀ x)
    exact sum_congr rfl fun k _ => congrArg (_ * Q _ ·) (funext fun _ => (diagonal_mul _ (pad f c.wx 0) _ k).symm)
  --> ⊢ nsq ((pad f c.wx 0)ᵀ 0) ≤ c.toClaims.v1
  · refine le_trans (by simp) (size (a := fun k => if k = 0 then 1 else 0) (if_pos rfl) fun k => ?_)
    --> k : X  ⊢ (c.q3 * if k = 0 then 1 else 0) ≤ (c.toClaims.v1 - c.v0) * c.d k ^ 2
    have := pos_of_mul_pos_left (ok.pos.2.2.2.2.2.1.trans_le s.v1) (sq_nonneg _)
    --> this : 0 < c.v1 - c.v0
    split
    --> h✝ : k = 0  ⊢ c.q3 * 1 ≤ (c.toClaims.v1 - c.v0) * c.d k ^ 2
    exacts [by grw [‹k = 0›, mul_one, s.v1], by rw [mul_zero]; /-> h✝ : ¬k = 0  ⊢ 0 ≤ (c.toClaims.v1 - c.v0) * c.d k ^ 2 -/ positivity]
  --> ⊢ fsq (pad f c.wx 0)ᵀ ≤ c.toClaims.G / 4
  · simpa using! size (a := 1) (v := c.G / 4) rfl (by simp [s.each])
  --> ⊢ c.toClaims.w0 * fsq ((c.mps f).flat * (c.S * c.r0)) + 32 * c.toClaims.w1 * ((form c.ωF c.rp).trace / 32) + c.toClaims.w3 * (nsq (unc c.r0ᵀ) + nsq (unc (pad f c.rx c.re)ᵀ)) + c.one.trace ≤ c.total
  · simp only [nsq_unc, fsq_T]
    --> ⊢ c.w0 * fsq ((c.mps f).flat * (c.S * c.r0)) + 32 * c.w1 * ((form c.ωF c.rp).trace / 32) + c.w3 * (fsq c.r0 + fsq (pad f c.rx c.re)) + c.one.trace ≤ c.total
    simp only [← trace_form, flat_eq, pad_mul, form_pad, Full.total, Full.res, trace_add, trace_smul, smul_eq_mul, Γ]
    linear_combination

omit h ok in
theorem Z_pad : f.net.Z L1 L2 = c.Z ((1, 0) : ZMod L1 × ZMod L2) (0, 1) := by
  refine (Stack.contract_sum ..).trans (sum_congr rfl fun _ _ => (Stack.contract_pure _ _ f.j f.h c.w _).trans ?_)
  --> x✝¹ : ZMod L1 × ZMod L2 → E;  x✝ : x✝¹ ∈ univ
  --> ⊢ Stack.bonds (1, 0) (0, 1) (fun e e' => ∑ i, f.h e i * f.j i * f.h e' i) x✝¹ * ∏ x, c.w (x✝¹ x) = ∏ x, c.w (x✝¹ x) * (c.K (x✝¹ x) (x✝¹ (x + (1, 0))) * c.K (x✝¹ x) (x✝¹ (x + (0, 1))))
  simp only [Stack.bonds, ← prod_mul_distrib, mul_comm (c.w _), ← f.hjh, Matrix.mul_apply (N := f.hᵀ), mul_diagonal, transpose_apply]

end
end Sig
end

section -- Sig.Sizes
namespace Sig
open Finset Numerics Spin
set_option maxHeartbeats 200000

theorem sizes {n Fx Fp Wx Wp N Wx' N'} (h : sg_sizes n Wx' N' = 1) (hW : ∀ e < en_states n, Wx' e 0 0 = Wx e 0 0)
    (hN : ∀ k, N' 0 k 0 = N 0 k 0) : (full n Fx Fp Wx Wp N).Sizes := by
  obtain ⟨a, s, b, c, d, e, f⟩ := one_ne_zero.ite_eq_left_iff.1 h
  --> a : ∀ i < sp_chi n, sg_column n i = 1;  s : sg_states n = 1;  b : sp_real (sp_rho n 0) = 1
  --> c : ∑ i ∈ range (sp_chi n), sp_real (sp_rho n i) ^ 2 ≤ 4
  --> d : 0.95 ≤ |∑ k ∈ range (sp_chi n), (-1) ^ sp_neg n k * N' 0 k 0 ^ 2|
  --> e : x2_v0 n ≤ (∑ e ∈ range (en_states n), (∏ f ∈ range 3, sp_real (sp_v n f (sp_digit n e f))) * Wx' e 0 0) ^ 2
  --> f : x2_q3 n ≤ (x2_v1 n - x2_v0 n) * sp_real (sp_d n 0) ^ 2
  obtain ⟨r, s, t⟩ := one_ne_zero.ite_eq_left_iff.1 s
  --> t : ∑ e ∈ range (en_states n), ∑ k ∈ range (en_states n), (fun j e => sp_real (if j = 0 then sp_mu n e else if j = 1 then sp_mu2 n e else if j = 2 then sp_nu n e else if j = 3 then sp_nu2 n e else sp_w n e)) 1 e * (fun j e => sp_real (if j = 0 then sp_mu n e else if j = 1 then sp_mu2 n e else if j = 2 then sp_nu n e else if j = 3 then sp_nu2 n e else sp_w n e)) 1 k * sg_Gam n e k ^ 2 ≤ 0.1
  have g (e k : Fin _) : sg_Gam n e k = (model n).Gam e k := by simp [sg_Gam, sg_G, model, kron, Matrix.one_apply, Fin.val_inj]
  simp only [sum_range, g] at c d e s t
  --> c : ∑ i, sp_real (sp_rho n ↑i) ^ 2 ≤ 4;  d : 0.95 ≤ |∑ i, (-1) ^ sp_neg n ↑i * N' 0 (↑i) 0 ^ 2|
  --> e : x2_v0 n ≤ (∑ i, (∏ f ∈ range 3, sp_real (sp_v n f (sp_digit n (↑i) f))) * Wx' (↑i) 0 0) ^ 2
  --> t : ∑ x, ∑ x_1, sp_real (if 1 = 0 then sp_mu n ↑x else if True then sp_mu2 n ↑x else if 1 = 2 then sp_nu n ↑x else if 1 = 3 then sp_nu2 n ↑x else sp_w n ↑x) * sp_real (if 1 = 0 then sp_mu n ↑x_1 else if True then sp_mu2 n ↑x_1 else if 1 = 2 then sp_nu n ↑x_1 else if 1 = 3 then sp_nu2 n ↑x_1 else sp_w n ↑x_1) * (model n).Gam x x_1 ^ 2 ≤ 0.1
  simp only [hN, hW _ (Fin.is_lt _)] at d e
  --> d : 0.95 ≤ |∑ x, (-1) ^ sp_neg n ↑x * N 0 (↑x) 0 ^ 2|
  --> e : x2_v0 n ≤ (∑ x, (∏ f ∈ range 3, sp_real (sp_v n f (sp_digit n (↑x) f))) * Wx (↑x) 0 0) ^ 2
  exact ⟨fun _ => by simp [full, arrays, ← mul_pow], fun i => one_ne_zero.ite_eq_left_iff.1 (a i i.2),
    ⟨fun e => by simpa only [g] using! r 0 two_pos e e.2, fun e => by simpa only [g] using! r 1 one_lt_two e e.2⟩,
    fun e => by simpa only [g] using! s e e.2, t, ⟨b, c⟩, d, e, f⟩

end Sig
end

section -- Spin.Glue
namespace Spin.Pf
open Finset Matrix Numerics
set_option maxHeartbeats 200000

variable {n : ℕ}

theorem holds {p : Prop} [Decidable p] (h : (if p then 1 else 0) = 1) : p := one_ne_zero.ite_eq_left_iff.1 h

theorem shape (h : Spin.Facts) (hn : n < 5) : Shape n :=
  have ⟨a, b, c⟩ := holds (h.1 n hn).1
  ⟨a, b, fun _ x _ y _ z => (c _ x _ y _ z).neg_resolve_left⟩

theorem padded (h : Spin.Facts) (hn : n < 5) : ∃ (B : Type) (_ : Fintype B) (_ : DecidableEq B) (_ : Zero B), Nonempty (Pad (model n) B) := by
  refine ⟨_, _, _, _, exists_pad (dominates_prod (K := fun f => of fun a b : Fin _ => sp_real (sp_K n f (sp_digit n a f) (sp_digit n b f)))
    (G := fun f => of fun a b : Fin _ => sp_real (sp_G n f (sp_digit n a f) (sp_digit n b f))) fun f hf => ?_) rfl (pow_pos four_pos _)⟩
  --> f : ℕ;  hf : f < 3
  --> ⊢ Dominates (fun x => sp_real (sp_v n f (sp_digit n (↑x) f))) (of fun a b => sp_real (sp_K n f (sp_digit n (↑a) f) (sp_digit n (↑b) f))) (of fun a b => sp_real (sp_G n f (sp_digit n (↑a) f) (sp_digit n (↑b) f)))
  have p (j) (hj : j < 2) : PosSemidef (of fun a b : Fin (sp_dim n f) => sp_part n f j a b) := by
    obtain ⟨p, s⟩ := (h.1 n hn).2 f hf j hj
    --> p : psd (sp_dim n f) fun a b => sp_part n f j a b
    --> s : ∀ a < sp_dim n f, ∀ b < sp_dim n f, sp_part n f j a b = sp_part n f j b a
    refine .of_dotProduct_mulVec_nonneg (Matrix.ext fun a b => s _ b.2 _ a.2) fun x => ?_
    --> x : Fin (sp_dim n f) → ℝ  ⊢ 0 ≤ star x ⬝ᵥ (of fun a b => sp_part n f j ↑a ↑b) *ᵥ x
    simpa [sum_range, dotProduct, mulVec, mul_sum, mul_assoc] using p fun i => if h : i < _ then x ⟨i, h⟩ else 0
  let d (e : Fin _) := Fin.mk _ ((shape h hn).digit_lt _ e.2 f hf)
  refine ⟨_, _, (p 0 two_pos).submatrix d, (p 1 one_lt_two).submatrix d, fun a b => ?_⟩
  --> a b : Fin (en_states n)  ⊢ (long)
  simp only [submatrix_apply, of_apply, sp_part, d]
  constructor <;> ring

theorem sizes {Fx Fp Wx Wp N Wx' N'} (h : sp_sizes n Wx' N' = 1) (hW : ∀ e < en_states n, Wx' e 0 0 = Wx e 0 0)
    (hN : ∀ k, N' 0 k 0 = N 0 k 0) : (arrays n Fx Fp Wx Wp N).Sizes := by
  obtain ⟨a, b, c, d, e, f⟩ := holds h
  --> a : ∀ i < sp_chi n, sp_column n i = 1;  b : sp_real (sp_rho n 0) = 1
  --> c : ∑ i ∈ range (sp_chi n), sp_real (sp_rho n i) ^ 2 ≤ 4
  --> d : x2_e0 n ≤ (∑ k ∈ range (sp_chi n), (-1) ^ sp_neg n k * N' 0 k 0 ^ 2) ^ 2
  --> e : x2_v0 n ≤ (∑ e ∈ range (en_states n), (∏ f ∈ range 3, sp_real (sp_v n f (sp_digit n e f))) * Wx' e 0 0) ^ 2
  --> f : x2_q1 n ≤ (x2_v1 n - x2_v0 n) * sp_real (sp_d n 0) ^ 2
  rw [sum_range] at c d e
  --> c : ∑ i, sp_real (sp_rho n ↑i) ^ 2 ≤ 4;  d : x2_e0 n ≤ (∑ i, (-1) ^ sp_neg n ↑i * N' 0 (↑i) 0 ^ 2) ^ 2
  --> e : x2_v0 n ≤ (∑ i, (∏ f ∈ range 3, sp_real (sp_v n f (sp_digit n (↑i) f))) * Wx' (↑i) 0 0) ^ 2
  simp only [hN, hW _ (Fin.is_lt _)] at d e
  --> d : x2_e0 n ≤ (∑ x, (-1) ^ sp_neg n ↑x * N 0 (↑x) 0 ^ 2) ^ 2
  --> e : x2_v0 n ≤ (∑ x, (∏ f ∈ range 3, sp_real (sp_v n f (sp_digit n (↑x) f))) * Wx (↑x) 0 0) ^ 2
  exact ⟨fun _ => by simp [arrays, ← mul_pow], fun i => holds (a i i.2), ⟨b, c⟩, d, e, f⟩

end Spin.Pf
end

section -- X3.Defs
/-! Definitions for Part 3D of design X. See docs/x3.md. The layer is a finite abelian group `Γ`, in which
`x` is adjacent to `x ± a` and `x ± b`. -/
namespace X3
open Finset Matrix

noncomputable section

variable {Γ : Type} [AddCommGroup Γ] [Fintype Γ] [DecidableEq Γ] (a b : Γ)

/-! ### Tori -/

/-- `G` consists of `L` cosets of `H`, permuted cyclically by `e`. -/
def Stack {H G : Type} [AddCommGroup H] [AddCommGroup G] (ι : H →+ G) (e : G) (L : ℕ) : Prop :=
  Function.Bijective (fun p : Fin L × H => (p.1 : ℕ) • e + ι p.2) ∧ ∃ h, L • e = ι h

/-- An `L1 × L2` torus: `b` has order `L2`, and `L1 • a` is any multiple of `b`. -/
def IsTorus (L1 L2 : ℕ) : Prop := ∃ ι : ZMod L2 →+ Γ, ι 1 = b ∧ Stack ι a L1

/-- There are no short relations. -/
def Wide : Prop := ∀ i j : ℤ, |i| ≤ 4 → |j| ≤ 4 → i • a + j • b = 0 → i = 0 ∧ j = 0

/-! ### The Widom-Rowlinson form: 0 = empty, 1 = S (occupied), 2 = A (marked as violated) -/

def wt : Fin 3 → ℝ := ![1, 1, -1]

def bond : Fin 3 → Fin 3 → ℝ := ![![1, 1, 1], ![1, 1, 0], ![1, 0, 1]]

def W (η : Γ → Fin 3) : ℝ := ∏ x, wt (η x) * (bond (η x) (η (x + a)) * bond (η x) (η (x + b)))

def TT (φ : (Γ → Fin 3) → ℝ) (η : Γ → Fin 3) : ℝ := ∑ η', W a b η' * ((∏ x, bond (η x) (η' x)) * φ η')

def J (φ ψ : (Γ → Fin 3) → ℝ) : ℝ := ∑ η, W a b η * (φ η * ψ η)

/-- The centres of the empty pluses, if `τ` is the occupied set. -/
def plus (τ : Finset Γ) : Finset Γ := {x | x ∉ τ ∧ x + a ∉ τ ∧ x - a ∉ τ ∧ x + b ∉ τ ∧ x - b ∉ τ}

def st (τ A : Finset Γ) (x : Γ) : Fin 3 := if x ∈ τ then 1 else if x ∈ A then 2 else 0

/-- A symmetric 2 by 2 matrix. `false` is the state 0, and `true` is the state A. -/
structure Sym where
  (oo oa aa : ℝ)

def Sym.ap (m : Sym) : Bool → Bool → ℝ
  | false, false => m.oo
  | true, true => m.aa
  | _, _ => m.oa

def Sym.form (m : Sym) (x y : ℝ) : ℝ := m.oo * x ^ 2 + 2 * m.oa * x * y + m.aa * y ^ 2

/-- The tensor power of `m` over the sites of `P`. -/
def Mloc (m : Sym) (P : Finset Γ) (d d' : Finset Γ → ℝ) : ℝ :=
  ∑ A ∈ P.powerset, ∑ A' ∈ P.powerset, (∏ x ∈ P, m.ap (x ∈ A) (x ∈ A')) * (d A * d' A')

/-- The mirror metric. `J` is the case `m = ⟨1, 0, -1⟩`. -/
def M (m : Sym) (φ ψ : (Γ → Fin 3) → ℝ) : ℝ :=
  ∑ τ, Mloc m (plus a b τ) (fun A => φ (st τ A)) fun A => ψ (st τ A)

/-! ### The positive form: a state is (previous layer, current layer) -/

abbrev State (Γ : Type) := Finset Γ × Finset Γ

def T : Matrix (State Γ) (State Γ) ℝ :=
  .of fun s t => if t.1 = s.2 ∧ plus a b s.2 ⊆ s.1 ∪ t.2 then 1 else 0

def moeb (d : Finset Γ → ℝ) (B : Finset Γ) : ℝ := ∑ A ∈ B.powerset, (-1) ^ #A * d A

/-- `hat (TT φ) = T *ᵥ hat φ` and `J φ (TT ψ) = pair (hat φ) (hat ψ)`. -/
def hat (φ : (Γ → Fin 3) → ℝ) (s : State Γ) : ℝ := moeb (fun A => φ (st s.2 A)) (plus a b s.2 \ s.1)

def pair (f g : State Γ → ℝ) : ℝ := ∑ s : State Γ, f s.swap * g s

def IsPerron (p : ℝ × (State Γ → ℝ)) : Prop :=
  0 < p.1 ∧ (∀ s, 0 < p.2 s) ∧ T a b *ᵥ p.2 = p.1 • p.2 ∧ pair p.2 p.2 = p.1

/-- The dominant eigenvalue. -/
def Lam : ℝ := (Classical.epsilon (IsPerron a b)).1

/-- The dominant eigenvector `hat φ*`, with `J φ* φ* = 1`. The layer above `τ` has law `∝ Phi (τ, ·)`. -/
def Phi : State Γ → ℝ := (Classical.epsilon (IsPerron a b)).2

def Q : Matrix (State Γ) (State Γ) ℝ := (Lam a b)⁻¹ • T a b

/-- The mean of `f / Phi` in the stationary chain. `mean (hat φ) = J φ* φ`. -/
def mean (f : State Γ → ℝ) : ℝ := pair (Phi a b) f / Lam a b

/-- The mean of `(f / Phi) ^ 2` in the stationary chain. -/
def nrm (f : State Γ → ℝ) : ℝ := mean a b fun s => f s ^ 2 / Phi a b s

def Dtrue (ψ : (Γ → Fin 3) → ℝ) : ℝ := nrm a b (hat a b ψ)

/-- One `τ`'s term of `Dtrue`, if the layer above has law `∝ F` and `P = plus τ`. -/
def Dloc (F : Finset Γ → ℝ) (P : Finset Γ) (d : Finset Γ → ℝ) : ℝ :=
  ∑ B ∈ P.powerset, (∑ υ with P \ υ = B, F υ) / (∑ υ with B ⊆ υ, F υ) * moeb d B ^ 2

/-- The metric lemma. It implies `Dtrue ψ ≤ K * M m ψ ψ`. -/
def MetricBound (m : Sym) (K : ℝ) : Prop :=
  ∀ τ d, Dloc (fun υ => Phi a b (τ, υ)) (plus a b τ) d ≤ K * Mloc m (plus a b τ) d d

def corr (n : ℕ) (ψ : (Γ → Fin 3) → ℝ) : ℝ :=
  J a b ψ ((TT a b)^[n] ψ) / Lam a b ^ n - mean a b (hat a b ψ) ^ 2

/-- The reduced resolvent: `log Lam - log l ≈ resolv (TT φ - l • φ) / (l ^ 2 * J φ φ)`. -/
def resolv (ψ : (Γ → Fin 3) → ℝ) : ℝ := J a b ψ ψ + ∑' n, corr a b (n + 1) ψ

/-- All that Kato-Temple needs of the metric. `Clo + Chi` multiplies the gap, and `B` may be crude. -/
structure Controls (m : Sym) (B Clo Chi : ℝ) : Prop where
  nonneg : 0 ≤ B ∧ 0 ≤ Clo ∧ 0 ≤ Chi
  decay : ∀ ψ n, |corr a b n ψ| ≤ B * M a b m ψ ψ / 2 ^ n
  lower : ∀ ψ, -(Clo * M a b m ψ ψ) ≤ resolv a b ψ
  upper : ∀ ψ, resolv a b ψ ≤ Chi * M a b m ψ ψ

/-! ### What the numerics of Part 3D give -/

def RankOne (L : ℕ) (E : ℝ) : Prop :=
  ∃ u v : State Γ → ℝ, 0 ≤ u ∧ 0 ≤ v ∧
    ∀ s t, u s * v t ≤ (T a b ^ L) s t ∧ (T a b ^ L) s t ≤ E * (u s * v t)

/-- Layers `0, 1` and layers `n, n + 1` have maximal correlation at most `ρ`. -/
def Contracts (n : ℕ) (ρ : ℝ) : Prop :=
  ∀ f, mean a b f = 0 → nrm a b (Q a b ^ n *ᵥ f) ≤ ρ ^ 2 * nrm a b f

def wallErr (L : ℕ) : ℝ := 900 / 4 ^ min L 50

/-- The error per site from a period `L`. -/
def sizeErr (L : ℕ) : ℝ := wallErr L / L

structure MixOn : Prop where
  rankOne : ∀ L, 10 ≤ L → RankOne a b L (Real.exp (wallErr L * Fintype.card Γ))
  rho : Contracts a b 4 (1 / 16)

/-- A closed statement, proved in X3/Glue.lean from the one assertion of X3/Num.py. -/
structure Mix : Prop where
  mix : ∀ (Γ : Type) [AddCommGroup Γ] [Fintype Γ] [DecidableEq Γ] (a b : Γ), Wide a b → MixOn a b
  crude : value ≤ 0.68669

end

end X3
end

section -- Stack.Defs
/-! What it means for a core to be a stack of layers. See docs/probe.md. -/
namespace Stack
open Finset X2 X3

noncomputable section

/-- The weight of a site whose in-plane state is `i`, and which is seen as `s` from above and `t` from below. -/
def site (m : X3.Sym) : Fin 3 → Matrix (Fin 3) (Fin 3) ℝ :=
  ![!![1, 0, 0; 0, 0, 0; 0, 0, 0], !![0, 0, 0; 0, 1, 0; 0, 0, 0], !![m.oo - 1, 0, m.oa; 0, 0, 0; m.oa, 0, m.aa]]

/-- A real layer. -/
def plain : X3.Sym := ⟨1, 0, -1⟩

/-- The same for a column of the layers `m 0, .., m n`. Ternary digit `k` of `i` is the in-plane state of layer `k`. -/
def column (m : ℕ → X3.Sym) (i : ℕ) : ℕ → Matrix (Fin 3) (Fin 3) ℝ
  | 0 => site (m 0) (.ofNat 3 i)
  | n + 1 => column m i n * .of bond * site (m (n + 1)) (.ofNat 3 (i / 3 ^ (n + 1)))

/-- `k` is the stack of the layers `m 0, .., m n`, with a factor `z` for each column. -/
def IsStack {E M : Type} [Fintype E] [Fintype M] (k : Core (Fin 3) E M) (m : ℕ → X3.Sym) (n : ℕ) (z : ℝ) : Prop :=
  ∃ (code : E → ℕ) (κ : ℝ), (∀ e, code e < 3 ^ (n + 1)) ∧
    (∀ e e', ∑ a, k.U e a * k.j a * k.U e' a =
      κ * ∏ l ∈ range (n + 1), bond (.ofNat 3 (code e / 3 ^ l)) (.ofNat 3 (code e' / 3 ^ l))) ∧
    ∀ i < 3 ^ (n + 1), ∀ s t, κ ^ 2 * ∑ e with code e = i ∧ k.top e = s ∧ k.bot e = t, k.w e = z * column m i n s t

end

end Stack
end

section -- X3.Flip
/-! Spin-flip dynamics on a family of sets, and the Poisson equation. -/
namespace X3
open Finset

noncomputable section

open Classical in
def ind (p : Prop) : ℝ := if p then 1 else 0

@[simp] theorem ind_true : ind True = 1 := by simp [ind]
@[simp] theorem ind_false : ind False = 0 := by simp [ind]
theorem ind_pos {p : Prop} (h : p) : ind p = 1 := by simp [h]
theorem ind_neg {p : Prop} (h : ¬p) : ind p = 0 := by simp [h]
theorem ind_nonneg (p : Prop) : 0 ≤ ind p := by by_cases h : p <;> simp [h]
theorem ind_le_one (p : Prop) : ind p ≤ 1 := by by_cases h : p <;> simp [h]
theorem ind_and (p q : Prop) : ind (p ∧ q) = ind p * ind q := by by_cases h : p <;> simp [h]
theorem ind_not (p : Prop) : ind (¬p) = 1 - ind p := by by_cases h : p <;> simp [h]
theorem ind_mono {p q : Prop} (hpq : p → q) : ind p ≤ ind q := by by_cases h : p <;> simp [h, hpq, ind_nonneg]
theorem ind_eq (p : Prop) [Decidable p] : ind p = if p then 1 else 0 := by by_cases h : p <;> simp [h]
theorem ind_mul (p : Prop) [Decidable p] (x : ℝ) : ind p * x = if p then x else 0 := by by_cases h : p <;> simp [h]
theorem ind_congr {p q : Prop} (h : p ↔ q) : ind p = ind q := by rw [h]

theorem prod_ind {ι : Type} (s : Finset ι) (p : ι → Prop) : ∏ i ∈ s, ind (p i) = ind (∀ i ∈ s, p i) := by
  classical
  simp only [ind_eq, prod_boole]

variable {V : Type} [DecidableEq V]

def tog (u : V) (O : Finset V) : Finset V := if u ∈ O then O.erase u else insert u O

theorem mem_tog {u v : V} {O : Finset V} : v ∈ tog u O ↔ (v ∈ O ↔ v ≠ u) := by grind [tog]

@[simp] theorem tog_tog (u : V) (O : Finset V) : tog u (tog u O) = O := by
  ext; simp only [mem_tog]; /-> ⊢ ((a✝ ∈ O ↔ a✝ ≠ u) ↔ a✝ ≠ u) ↔ a✝ ∈ O -/ grind

theorem tog_comm (u v : V) (O : Finset V) : tog v (tog u O) = tog u (tog v O) := by
  ext; simp only [mem_tog]; /-> ⊢ ((a✝ ∈ O ↔ a✝ ≠ u) ↔ a✝ ≠ v) ↔ ((a✝ ∈ O ↔ a✝ ≠ v) ↔ a✝ ≠ u) -/ grind

variable [Fintype V]

theorem sum_tog (u : V) (h : Finset V → ℝ) : ∑ O, h (tog u O) = ∑ O, h O :=
  (Function.Involutive.bijective (tog_tog u)).sum_comp h

theorem sum_two (u : V) (h : Finset V → ℝ) : ∑ O, h O = ∑ O, (h O + h (tog u O)) / 2 := by
  rw [← sum_div, sum_add_distrib, sum_tog]; /-> ⊢ ∑ O, h O = (∑ x, h x + ∑ O, h O) / 2 -/ ring

theorem sum_le_of_two (u : V) {h h' : Finset V → ℝ} (H : ∀ O, u ∉ O → h O + h (tog u O) ≤ h' O + h' (tog u O)) :
    ∑ O, h O ≤ ∑ O, h' O := by
  rw [sum_two u h, sum_two u h']
  --> ⊢ ∑ O, (h O + h (tog u O)) / 2 ≤ ∑ O, (h' O + h' (tog u O)) / 2
  refine sum_le_sum fun O _ => ?_
  --> O : Finset V;  x✝ : O ∈ univ  ⊢ (h O + h (tog u O)) / 2 ≤ (h' O + h' (tog u O)) / 2
  by_cases hu : u ∈ O
  --> hu : u ∈ O
  · have := H (tog u O) (by simp [mem_tog, hu])
    --> this : h (tog u O) + h (tog u (tog u O)) ≤ h' (tog u O) + h' (tog u (tog u O))
    rw [tog_tog] at this
    --> this : h (tog u O) + h O ≤ h' (tog u O) + h' O
    linarith
  --> hu : u ∉ O
  · linarith [H O hu]

variable (ok : Finset V → Prop)

/-- The unnormalised mean over the family. -/
def Ex (f : Finset V → ℝ) : ℝ := ∑ O, ind (ok O) * f O

def Lf (u : V) (f : Finset V → ℝ) (O : Finset V) : ℝ := ind (ok O) * ind (ok (tog u O)) * (f (tog u O) - f O)

def Lw (p : V → ℝ) (f : Finset V → ℝ) (O : Finset V) : ℝ := ∑ u, p u * Lf ok u f O

def gram (f : Finset V → ℝ) (u v : V) : ℝ := ∑ O, Lf ok u f O * Lf ok v f O

theorem gram_nonneg (f : Finset V → ℝ) (u : V) : 0 ≤ gram ok f u u := sum_nonneg fun _ _ => mul_self_nonneg _

theorem sum_mul_Lf (u : V) (F g : Finset V → ℝ) :
    ∑ O, F O * Lf ok u g O = -(1 / 2) * ∑ O, Lf ok u F O * Lf ok u g O := by
  rw [sum_two u, mul_sum]
  --> ⊢ ∑ O, (F O * Lf ok u g O + F (tog u O) * Lf ok u g (tog u O)) / 2 = ∑ i, -(1 / 2) * (Lf ok u F i * Lf ok u g i)
  refine sum_congr rfl fun O _ => ?_
  --> O : Finset V;  x✝ : O ∈ univ
  --> ⊢ (F O * Lf ok u g O + F (tog u O) * Lf ok u g (tog u O)) / 2 = -(1 / 2) * (Lf ok u F O * Lf ok u g O)
  by_cases h : ok O <;> by_cases h' : ok (tog u O) <;> simp [Lf, h, h']
  --> h : ok O;  h' : ok (tog u O)
  --> ⊢ (F O * (g (tog u O) - g O) + F (tog u O) * (g O - g (tog u O))) / 2 = -(2⁻¹ * ((F (tog u O) - F O) * (g (tog u O) - g O)))
  ring

theorem sum_mul_Lw (p : V → ℝ) (F g : Finset V → ℝ) :
    ∑ O, F O * Lw ok p g O = -(1 / 2) * ∑ u, p u * ∑ O, Lf ok u F O * Lf ok u g O := by
  rw [mul_sum]
  --> ⊢ ∑ O, F O * Lw ok p g O = ∑ i, -(1 / 2) * (p i * ∑ O, Lf ok i F O * Lf ok i g O)
  simp only [mul_left_comm (-(1 / 2 : ℝ)), ← sum_mul_Lf]
  --> ⊢ ∑ O, F O * Lw ok p g O = ∑ x, p x * ∑ O, F O * Lf ok x g O
  simp only [Lw, mul_sum, mul_left_comm (F _)]
  --> ⊢ ∑ O, ∑ x, p x * (F O * Lf ok x g O) = ∑ x, ∑ i, p x * (F i * Lf ok x g i)
  exact sum_comm

theorem sum_Lw (p : V → ℝ) (g : Finset V → ℝ) : ∑ O, Lw ok p g O = 0 := by
  simpa [Lf] using sum_mul_Lw ok p (fun _ => 1) g

theorem sum_Lw_mul (p q : V → ℝ) (g : Finset V → ℝ) :
    ∑ O, Lw ok p g O * Lw ok q g O = ∑ u, ∑ v, p u * q v * gram ok g u v := by
  simp only [Lw, sum_mul_sum]
  --> ⊢ ∑ O, ∑ i, ∑ j, p i * Lf ok i g O * (q j * Lf ok j g O) = ∑ u, ∑ v, p u * q v * gram ok g u v
  simp only [gram, mul_sum, mul_mul_mul_comm (p _) (q _)]
  --> ⊢ … = ∑ x, ∑ v, ∑ x_1, p x * Lf ok x g x_1 * (q v * Lf ok v g x_1)
  rw [sum_comm]
  --> ⊢ ∑ y, ∑ x, ∑ j, p y * Lf ok y g x * (q j * Lf ok j g x) = …
  exact sum_congr rfl fun _ _ => sum_comm

variable {ok}

theorem Lw_of_not {O : Finset V} (h : ¬ok O) (p : V → ℝ) (g : Finset V → ℝ) : Lw ok p g O = 0 := by
  simp [Lw, Lf, h]

theorem const_of_Lw (up : Monotone ok) {p : V → ℝ} (hp : ∀ u, 0 < p u) {g : Finset V → ℝ}
    (h : ∀ O, Lw ok p g O = 0) {O : Finset V} (hO : ok O) : g O = g univ := by
  have h0 : ∑ u, p u * gram ok g u u = 0 := by simpa [h, gram] using (sum_mul_Lw ok p g g).symm
  rw [sum_eq_zero_iff_of_nonneg fun u _ => mul_nonneg (hp u).le (gram_nonneg ..)] at h0
  --> h0 : ∀ i ∈ univ, p i * gram ok g i i = 0
  have h1 (u O) : Lf ok u g O = 0 := by
    have := (mul_eq_zero.1 (h0 u (mem_univ _))).resolve_left (hp u).ne'
    --> this : gram ok g u u = 0
    exact (sum_mul_self_eq_zero_iff _ _).1 this O (mem_univ _)
  have (s : Finset V) : g O = g (s ∪ O) := by
    induction s using Finset.induction_on with
    --> ⊢ g O = g (∅ ∪ O)
    | empty => simp
    | insert u s _ ih =>
      --> u : V;  a✝ : u ∉ s;  ih : g O = g (s ∪ O)  ⊢ g O = g (insert u s ∪ O)
      rw [insert_union, ih]
      --> ⊢ g (s ∪ O) = g (insert u (s ∪ O))
      by_cases hu : u ∈ s ∪ O
      --> hu : u ∈ s ∪ O
      · rw [insert_eq_of_mem hu]
      --> hu : u ∉ s ∪ O
      have h2 : ok (s ∪ O) := up subset_union_right hO
      have := h1 u (s ∪ O)
      --> this : Lf ok u g (s ∪ O) = 0
      rw [Lf, tog, if_neg hu, ind_pos h2, ind_pos (up (subset_insert _ _) h2)] at this
      --> this : 1 * 1 * (g (insert u (s ∪ O)) - g (s ∪ O)) = 0
      linarith
  rw [this univ, union_eq_left.2 (subset_univ _)]

theorem poisson (up : Monotone ok) (top : ok univ) {p : V → ℝ} (hp : ∀ u, 0 < p u) {G : Finset V → ℝ}
    (hG : Ex ok G = 0) : ∃ g, ∀ O, Lw ok p g O = ind (ok O) * G O := by
  let A : (Finset V → ℝ) →ₗ[ℝ] Finset V → ℝ :=
    { toFun := fun g O => Lw ok p g O + ind (ok O) * g univ + ind (¬ok O) * g O
      map_add' := fun f g => funext fun O => by
        --> f g : Finset V → ℝ;  O : Finset V
        --> ⊢ Lw ok p (f + g) O + ind (ok O) * (f + g) univ + (ind ¬ok O) * (f + g) O = ((fun O => Lw ok p f O + ind (ok O) * f univ + (ind ¬ok O) * f O) + fun O => Lw ok p g O + ind (ok O) * g univ + (ind ¬ok O) * g O) O
        have : Lw ok p (f + g) O = Lw ok p f O + Lw ok p g O := by
          simp only [Lw, Lf, ← sum_add_distrib, Pi.add_apply]; /-> ⊢ ∑ u, p u * (ind (ok O) * ind (ok (tog u O)) * (f (tog u O) + g (tog u O) - (f O + g O))) = ∑ x, (p x * (ind (ok O) * ind (ok (tog x O)) * (f (tog x O) - f O)) + p x * (ind (ok O) * ind (ok (tog x O)) * (g (tog x O) - g O))) -/ exact sum_congr rfl fun _ _ => by ring
        simp only [this, Pi.add_apply]; /-> ⊢ Lw ok p f O + Lw ok p g O + ind (ok O) * (f univ + g univ) + (ind ¬ok O) * (f O + g O) = … + (Lw ok p g O + ind (ok O) * g univ + (ind ¬ok O) * g O) -/ ring
      map_smul' := fun r g => funext fun O => by
        --> r : ℝ;  g : Finset V → ℝ;  O : Finset V
        --> ⊢ Lw ok p (r • g) O + ind (ok O) * (r • g) univ + (ind ¬ok O) * (r • g) O = ((RingHom.id ℝ) r • fun O => Lw ok p g O + ind (ok O) * g univ + (ind ¬ok O) * g O) O
        have : Lw ok p (r • g) O = r * Lw ok p g O := by
          simp only [Lw, Lf, mul_sum, Pi.smul_apply, smul_eq_mul]; /-> ⊢ ∑ u, p u * (ind (ok O) * ind (ok (tog u O)) * (r * g (tog u O) - r * g O)) = ∑ i, r * (p i * (ind (ok O) * ind (ok (tog i O)) * (g (tog i O) - g O))) -/ exact sum_congr rfl fun _ _ => by ring
        simp only [this, Pi.smul_apply, smul_eq_mul, RingHom.id_apply]; ring }
  have hA (g O) : ind (ok O) * A g O = Lw ok p g O + ind (ok O) * g univ := by
    by_cases h : ok O <;> simp [A, h, Lw_of_not]
  have key (g) (h : Ex ok (A g) = 0) : g univ = 0 := by
    simp only [Ex, hA, sum_add_distrib, sum_Lw, ← sum_mul, zero_add] at h
    --> h : (∑ i, ind (ok i)) * g univ = 0
    refine (mul_eq_zero.1 h).resolve_left (sum_pos' (fun _ _ => ind_nonneg _) ⟨univ, ?_⟩).ne'
    --> ⊢ univ ∈ univ ∧ 0 < ind (ok univ)
    simp [top]
  have inj : Function.Injective A := (injective_iff_map_eq_zero A).2 fun g hg => by
    --> g : Finset V → ℝ;  hg : A g = 0  ⊢ g = 0
    have h0 := key g (by simp [hg, Ex])
    --> h0 : g univ = 0
    ext O
    --> O : Finset V  ⊢ g O = 0 O
    by_cases h : ok O
    --> h : ok O
    · exact (const_of_Lw up hp (fun O => by simpa [hg, h0] using (hA g O).symm) h).trans h0
    --> h : ¬ok O
    · simpa [A, h, Lw_of_not] using congrFun hg O
  obtain ⟨g, rfl⟩ := LinearMap.injective_iff_surjective.1 inj G
  --> g : Finset V → ℝ;  hG : Ex ok (A g) = 0
  --> ⊢ ∃ g_1, ∀ (O : Finset V), Lw ok p g_1 O = ind (ok O) * A g O
  exact ⟨g, fun O => by simp [hA, key g hG]⟩

def Indep (F : Finset V → ℝ) (u : V) : Prop := ∀ O, F (tog u O) = F O

omit [Fintype V] in
theorem Indep.Lf {F : Finset V → ℝ} {u : V} (h : Indep F u) (O : Finset V) : Lf ok u F O = 0 := by
  simp [X3.Lf, h O]

theorem ind_mul_Lw (G : ℝ) (q : V → ℝ) (g : Finset V → ℝ) (O : Finset V) :
    ind (ok O) * G * Lw ok q g O = G * Lw ok q g O := by
  by_cases h : ok O <;> simp [h, Lw_of_not]

end

end X3
end

section -- X3.Perron
/-! The dominant eigenvector of `T`, and convergence to it. -/
namespace X3
open Finset Matrix Filter Topology

noncomputable section

theorem perron_of_cube {ι : Type} [Fintype ι] [DecidableEq ι] [Nonempty ι] {A : Matrix ι ι ℝ}
    (h0 : ∀ i j, 0 ≤ A i j) (h3 : ∀ i j, 1 ≤ (A ^ 3) i j) :
    ∃ (r : ℝ) (y : ι → ℝ), 0 < r ∧ (∀ i, 0 < y i) ∧ A *ᵥ y = r • y := by
  let S := Set.Icc 0 (∑ i, ∑ j, A i j) ×ˢ stdSimplex ℝ ι ∩ {p | p.1 • p.2 ≤ A *ᵥ p.2}
  have mem {r : ℝ} {y : ι → ℝ} (hr : 0 ≤ r) (hy : ∀ i, 0 < y i) (h : r • y ≤ A *ᵥ y) : (r, (∑ i, y i)⁻¹ • y) ∈ S := by
    have pos : 0 < ∑ i, y i := sum_pos (fun i _ => hy i) univ_nonempty
    refine ⟨⟨⟨hr, le_of_mul_le_mul_right ?_ pos⟩, fun i => (mul_pos (inv_pos.2 pos) (hy i)).le, ?_⟩, ?_⟩
    --> ⊢ (r, (∑ i, y i)⁻¹ • y).1 * ∑ i, y i ≤ (∑ i, ∑ j, A i j) * ∑ i, y i
    · rw [mul_sum, sum_mul]
      --> ⊢ ∑ i, (r, (∑ i, y i)⁻¹ • y).1 * y i ≤ ∑ i, (∑ j, A i j) * ∑ i, y i
      refine sum_le_sum fun i _ => (h i).trans ?_
      --> i : ι;  x✝ : i ∈ univ  ⊢ (A *ᵥ y) i ≤ (∑ j, A i j) * ∑ i, y i
      rw [sum_mul]
      --> ⊢ (A *ᵥ y) i ≤ ∑ i_1, A i i_1 * ∑ i, y i
      exact sum_le_sum fun j hj => mul_le_mul_of_nonneg_left (single_le_sum (fun i _ => (hy i).le) hj) (h0 i j)
    --> ⊢ ∑ x, (r, (∑ i, y i)⁻¹ • y).2 x = 1
    · simp [← mul_sum, pos.ne']
    --> ⊢ (r, (∑ i, y i)⁻¹ • y) ∈ {p | p.1 • p.2 ≤ A *ᵥ p.2}
    · simpa only [Set.mem_ofPred, mulVec_smul, smul_comm r] using smul_le_smul_of_nonneg_left h (inv_pos.2 pos).le
  have cpt : IsCompact S := (isCompact_Icc.prod (isCompact_stdSimplex ..)).inter_right
    (isClosed_le (by fun_prop) (by fun_prop))
  obtain ⟨⟨r, x⟩, ⟨⟨⟨hr, -⟩, hx, h1⟩, le⟩, max⟩ := cpt.exists_isMaxOn
    ⟨_, mem le_rfl (fun _ => one_pos) fun i => by simpa [mulVec, dotProduct] using sum_nonneg fun j _ => h0 i j⟩
    continuousOn_fst
  --> r : ℝ;  x : ι → ℝ;  max : IsMaxOn Prod.fst S (r, x);  le : (r, x) ∈ {p | p.1 • p.2 ≤ A *ᵥ p.2}
  --> hr : 0 ≤ (r, x).1;  hx : ∀ (x_1 : ι), 0 ≤ (r, x).2 x_1;  h1 : ∑ x_1, (r, x).2 x_1 = 1
  dsimp only [Set.mem_ofPred] at hr hx h1 le
  --> hr : 0 ≤ r;  hx : ∀ (x_1 : ι), 0 ≤ x x_1;  h1 : ∑ x_1, x x_1 = 1
  have big {z : ι → ℝ} (hz : ∀ i, 0 ≤ z i) (i) : ∑ j, z j ≤ (A ^ 3 *ᵥ z) i :=
    sum_le_sum fun j _ => le_mul_of_one_le_left (hz j) (h3 i j)
  have hy (i) : 0 < (A ^ 3 *ᵥ x) i := by linarith [big hx i]
  have hz : 0 ≤ A *ᵥ x - r • x := sub_nonneg.2 le
  have e : A *ᵥ A ^ 3 *ᵥ x = r • A ^ 3 *ᵥ x + A ^ 3 *ᵥ (A *ᵥ x - r • x) := by
    simp [mulVec_sub, mulVec_smul, ← pow_succ, ← pow_succ']
  generalize A ^ 3 *ᵥ x = y, A *ᵥ x - r • x = z at hy hz e
  --> y z : ι → ℝ;  hy : ∀ (i : ι), 0 < y i;  hz : 0 ≤ z;  e : A *ᵥ y = r • y + A ^ 3 *ᵥ z
  have pos : 0 < ∑ i, y i := sum_pos (fun i _ => hy i) univ_nonempty
  have nn : 0 ≤ ∑ i, z i := Fintype.sum_nonneg hz
  have : r + (∑ i, z i) / ∑ i, y i ≤ r := max (mem (by positivity) hy fun i => by
    --> i : ι  ⊢ ((r + (∑ i, z i) / ∑ i, y i) • y) i ≤ (A *ᵥ y) i
    have : (∑ i, z i) / (∑ i, y i) * y i ≤ ∑ i, z i := by
      grw [single_le_sum (fun i _ => (hy i).le) (mem_univ i), div_mul_cancel₀ _ pos.ne']
    simpa [e, add_mul] using this.trans (big hz i))
  rw [add_le_iff_nonpos_right, div_le_iff₀ pos, zero_mul] at this
  --> this : ∑ i, z i ≤ 0
  rw [(Fintype.sum_eq_zero_iff_of_nonneg hz).1 (this.antisymm nn), mulVec_zero, add_zero] at e
  --> e : A *ᵥ y = r • y
  refine ⟨r, y, hr.lt_of_ne' fun h => pos.not_ge ?_, hy, e⟩
  --> h : r = 0  ⊢ ∑ i, y i ≤ 0
  simpa [pow_succ, ← mulVec_mulVec, e, h] using big (fun i => (hy i).le) (Classical.arbitrary _)

variable {Γ : Type} [AddCommGroup Γ] [Fintype Γ] [DecidableEq Γ] (a b : Γ)

theorem mem_plus {τ : Finset Γ} {x : Γ} :
    x ∈ plus a b τ ↔ x ∉ τ ∧ x + a ∉ τ ∧ x - a ∉ τ ∧ x + b ∉ τ ∧ x - b ∉ τ := by simp [plus]

theorem plus_anti : Antitone (plus a b) := fun σ τ (h : σ ⊆ τ) x => by simp only [mem_plus]; /-> ⊢ x ∉ τ ∧ x + a ∉ τ ∧ x - a ∉ τ ∧ x + b ∉ τ ∧ x - b ∉ τ → x ∉ σ ∧ x + a ∉ σ ∧ x - a ∉ σ ∧ x + b ∉ σ ∧ x - b ∉ σ -/ grind

@[simp] theorem plus_univ : plus a b univ = ∅ := by simp [plus]

/-- Every site of the middle layer is dominated. -/
def Tri (σ τ υ : Finset Γ) : Prop := plus a b τ ⊆ σ ∪ υ

theorem tri_comm (σ τ υ : Finset Γ) : Tri a b σ τ υ ↔ Tri a b υ τ σ := by rw [Tri, Tri, union_comm]

theorem Tri.mono {a b : Γ} {σ τ υ σ' τ' υ'} (h1 : σ ⊆ σ') (h2 : τ ⊆ τ') (h3 : υ ⊆ υ') (h : Tri a b σ τ υ) :
    Tri a b σ' τ' υ' := (plus_anti a b h2).trans (h.trans (union_subset_union h1 h3))

theorem T_mulVec (f : State Γ → ℝ) (s : State Γ) : (T a b *ᵥ f) s = ∑ υ, ind (Tri a b s.1 s.2 υ) * f (s.2, υ) := by
  simp [mulVec, dotProduct, T, Fintype.sum_prod_type, ite_and, Tri, ind_mul]

theorem T_nonneg (s t : State Γ) : 0 ≤ T a b s t := by rw [T, of_apply]; /-> ⊢ 0 ≤ if t.1 = s.2 ∧ plus a b s.2 ⊆ s.1 ∪ t.2 then 1 else 0 -/ positivity

theorem T_pow_nonneg (n : ℕ) (s t : State Γ) : 0 ≤ (T a b ^ n) s t := pow_apply_nonneg (T_nonneg a b) n s t

theorem one_le_T_cube (s t : State Γ) : 1 ≤ (T a b ^ 3) s t := by
  have step (n u v) : (T a b ^ n) s u * T a b u v ≤ (T a b ^ (n + 1)) s v :=
    single_le_sum (fun u _ => mul_nonneg (T_pow_nonneg a b n s u) (T_nonneg a b u v)) (mem_univ u)
  refine le_trans (le_trans (le_trans ?_ (step 1 (s.2, univ) (univ, t.1))) ?_) (step 2 (univ, t.1) t) <;>
    simp [T, union_eq_right.2 (subset_univ _), union_eq_left.2 (subset_univ _)]

theorem pair_comm (f g : State Γ → ℝ) : pair f g = pair g f :=
  Fintype.sum_equiv (Equiv.prodComm ..) _ _ fun _ => mul_comm ..

theorem pair_smul (r : ℝ) (f g : State Γ → ℝ) : pair f (r • g) = r * pair f g := by
  simp [pair, mul_sum, mul_left_comm]

theorem smul_pair (r : ℝ) (f g : State Γ → ℝ) : pair (r • f) g = r * pair f g := by
  simp [pair, mul_sum, mul_assoc]

theorem pair_sub (f g h : State Γ → ℝ) : pair f (g - h) = pair f g - pair f h := by simp [pair, mul_sub]

theorem pair_T (f g : State Γ → ℝ) : pair (T a b *ᵥ f) g = pair f (T a b *ᵥ g) := by
  simp only [pair, T_mulVec, Fintype.sum_prod_type, Prod.swap, sum_mul, mul_sum]
  --> ⊢ ∑ x, ∑ x_1, ∑ x_2, ind (Tri a b x_1 x x_2) * f (x, x_2) * g (x, x_1) = ∑ x, ∑ x_1, ∑ x_2, f (x_1, x) * (ind (Tri a b x x_1 x_2) * g (x_1, x_2))
  rw [sum_comm_cycle]
  --> ⊢ ∑ z, ∑ x, ∑ y, ind (Tri a b y x z) * f (x, z) * g (x, y) = …
  exact sum_congr rfl fun _ _ => sum_congr rfl fun _ _ => sum_congr rfl fun _ _ => by rw [tri_comm]; /-> x✝⁵ : Finset Γ;  x✝⁴ : x✝⁵ ∈ univ;  x✝³ : Finset Γ;  x✝² : x✝³ ∈ univ;  x✝¹ : Finset Γ;  x✝ : x✝¹ ∈ univ  ⊢ ind (Tri a b x✝⁵ x✝³ x✝¹) * f (x✝³, x✝⁵) * g (x✝³, x✝¹) = f (x✝³, x✝⁵) * (ind (Tri a b x✝⁵ x✝³ x✝¹) * g (x✝³, x✝¹)) -/ ring

theorem pair_T_pow (n : ℕ) (f g : State Γ → ℝ) : pair (T a b ^ n *ᵥ f) g = pair f (T a b ^ n *ᵥ g) := by
  induction n generalizing f with
  --> ⊢ pair (T a b ^ 0 *ᵥ f) g = pair f (T a b ^ 0 *ᵥ g)
  | zero => simp
  --> ih : ∀ (f : State Γ → ℝ), pair (T a b ^ n *ᵥ f) g = pair f (T a b ^ n *ᵥ g)
  --> ⊢ pair (T a b ^ (n + 1) *ᵥ f) g = pair f (T a b ^ (n + 1) *ᵥ g)
  | succ n ih => rw [pow_succ, ← mulVec_mulVec, ih, pair_T, mulVec_mulVec, pow_mul_comm']

theorem isPerron : IsPerron a b (Lam a b, Phi a b) := by
  refine Classical.epsilon_spec (p := IsPerron a b) ?_
  --> ⊢ ∃ y, IsPerron a b y
  obtain ⟨r, y, hr, hy, e⟩ := perron_of_cube (T_nonneg a b) (one_le_T_cube a b)
  --> r : ℝ;  y : State Γ → ℝ;  hr : 0 < r;  hy : ∀ (i : State Γ), 0 < y i;  e : T a b *ᵥ y = r • y
  have : 0 < pair y y := sum_pos (fun _ _ => mul_pos (hy _) (hy _)) univ_nonempty
  refine ⟨(r, √(r / pair y y) • y), hr, fun s => mul_pos (by positivity) (hy s), ?_, ?_⟩
  --> ⊢ T a b *ᵥ (r, √(r / pair y y) • y).2 = (r, √(r / pair y y) • y).1 • (r, √(r / pair y y) • y).2
  · simp only [mulVec_smul, e, smul_comm r]
  --> ⊢ pair (r, √(r / pair y y) • y).2 (r, √(r / pair y y) • y).2 = (r, √(r / pair y y) • y).1
  · rw [pair_smul, smul_pair, ← mul_assoc, Real.mul_self_sqrt (by positivity), div_mul_cancel₀ _ this.ne']

theorem Lam_pos : 0 < Lam a b := (isPerron a b).1
theorem Phi_pos (s : State Γ) : 0 < Phi a b s := (isPerron a b).2.1 s
theorem T_Phi : T a b *ᵥ Phi a b = Lam a b • Phi a b := (isPerron a b).2.2.1
theorem pair_Phi_Phi : pair (Phi a b) (Phi a b) = Lam a b := (isPerron a b).2.2.2

theorem Lam_mul_Phi (s : State Γ) : Lam a b * Phi a b s = ∑ υ, ind (Tri a b s.1 s.2 υ) * Phi a b (s.2, υ) := by
  rw [← T_mulVec, T_Phi]; /-> ⊢ Lam a b * Phi a b s = (Lam a b • Phi a b) s -/ rfl

theorem Phi_mono : Monotone (Phi a b) := by
  have step {s t : State Γ} (h : s ≤ t) (H : ∀ υ, Phi a b (s.2, υ) ≤ Phi a b (t.2, υ)) : Phi a b s ≤ Phi a b t := by
    refine le_of_mul_le_mul_left ?_ (Lam_pos a b)
    --> ⊢ Lam a b * Phi a b s ≤ Lam a b * Phi a b t
    rw [Lam_mul_Phi, Lam_mul_Phi]
    --> ⊢ ∑ υ, ind (Tri a b s.1 s.2 υ) * Phi a b (s.2, υ) ≤ ∑ υ, ind (Tri a b t.1 t.2 υ) * Phi a b (t.2, υ)
    exact sum_le_sum fun υ _ => mul_le_mul (ind_mono (Tri.mono h.1 h.2 subset_rfl)) (H υ) (Phi_pos ..).le (ind_nonneg _)
  exact fun s t h => step h fun υ => step ⟨h.2, le_rfl⟩ fun _ => le_rfl

theorem T_pow_eq (n : ℕ) : T a b ^ n = Lam a b ^ n • Q a b ^ n := by
  rw [← smul_pow, Q, smul_inv_smul₀ (Lam_pos a b).ne']

theorem Q_pow_eq (n : ℕ) : Q a b ^ n = (Lam a b ^ n)⁻¹ • T a b ^ n := by rw [Q, smul_pow, inv_pow]

theorem Q_pow_nonneg (n : ℕ) (s t : State Γ) : 0 ≤ (Q a b ^ n) s t := by
  rw [Q_pow_eq]; /-> ⊢ 0 ≤ ((Lam a b ^ n)⁻¹ • T a b ^ n) s t -/ exact mul_nonneg (by have := Lam_pos a b; positivity) (T_pow_nonneg ..)

theorem Q_pow_of_eigen {f : State Γ → ℝ} (h : T a b *ᵥ f = Lam a b • f) (n : ℕ) : Q a b ^ n *ᵥ f = f := by
  induction n with
  --> ⊢ Q a b ^ 0 *ᵥ f = f
  | zero => simp
  --> ih : Q a b ^ n *ᵥ f = f  ⊢ Q a b ^ (n + 1) *ᵥ f = f
  | succ n ih => rw [pow_succ', ← mulVec_mulVec, ih, Q, smul_mulVec, h, inv_smul_smul₀ (Lam_pos a b).ne']

theorem Q_pow_Phi (n : ℕ) : Q a b ^ n *ᵥ Phi a b = Phi a b := Q_pow_of_eigen a b (T_Phi a b) n

theorem pair_Q_pow (n : ℕ) (f g : State Γ → ℝ) : pair (Q a b ^ n *ᵥ f) g = pair f (Q a b ^ n *ᵥ g) := by
  simp only [Q_pow_eq, smul_mulVec, pair_smul, smul_pair, pair_T_pow]

theorem pair_Phi (f : State Γ → ℝ) : pair (Phi a b) f = Lam a b * mean a b f :=
  (mul_div_cancel₀ _ (Lam_pos a b).ne').symm

theorem mean_Phi : mean a b (Phi a b) = 1 := by rw [mean, pair_Phi_Phi, div_self (Lam_pos a b).ne']

theorem mean_Q_pow (n : ℕ) (f : State Γ → ℝ) : mean a b (Q a b ^ n *ᵥ f) = mean a b f := by
  rw [mean, ← pair_Q_pow, Q_pow_Phi, mean]

theorem mean_sub (f g : State Γ → ℝ) : mean a b (f - g) = mean a b f - mean a b g := by
  simp only [mean, pair_sub, sub_div]

theorem mean_smul (r : ℝ) (f : State Γ → ℝ) : mean a b (r • f) = r * mean a b f := by
  simp only [mean, pair_smul, mul_div_assoc]

theorem mean_mono : Monotone (mean a b) := fun _ _ h =>
  div_le_div_of_nonneg_right (sum_le_sum fun s _ => mul_le_mul_of_nonneg_left (h s) (Phi_pos ..).le) (Lam_pos a b).le

theorem mean_one_pos : 0 < mean a b 1 :=
  div_pos (sum_pos (fun _ _ => mul_pos (Phi_pos ..) one_pos) univ_nonempty) (Lam_pos a b)

/-- The part of `f` outside the dominant eigenspace. -/
def perp (f : State Γ → ℝ) : State Γ → ℝ := f - mean a b f • Phi a b

theorem mean_perp (f : State Γ → ℝ) : mean a b (perp a b f) = 0 := by simp [perp, mean_sub, mean_smul, mean_Phi]

theorem Q_pow_perp (n : ℕ) (f : State Γ → ℝ) : Q a b ^ n *ᵥ perp a b f = Q a b ^ n *ᵥ f - mean a b f • Phi a b := by
  rw [perp, mulVec_sub, mulVec_smul, Q_pow_Phi]

theorem doeblin {n : ℕ} {ε C : ℝ} (h : ∀ s t, ε * (Phi a b s * Phi a b t.swap) ≤ (Q a b ^ n) s t) {f : State Γ → ℝ}
    (h0 : mean a b f = 0) (hf : ∀ s, |f s| ≤ C * Phi a b s) (s : State Γ) :
    |(Q a b ^ n *ᵥ f) s| ≤ C * (1 - ε * Lam a b) * Phi a b s := by
  have e (g : State Γ → ℝ) : ∑ t, ((Q a b ^ n) s t - ε * (Phi a b s * Phi a b t.swap)) * g t =
      (Q a b ^ n *ᵥ g) s - ε * Phi a b s * pair (Phi a b) g := by
    simp only [sub_mul, sum_sub_distrib, mulVec, dotProduct, pair, mul_sum, mul_assoc]
  have := (abs_sum_le_sum_abs _ univ).trans (sum_le_sum fun t _ => (abs_mul _ _).trans_le
    (mul_le_mul (abs_of_nonneg (sub_nonneg.2 (h s t))).le (show _ ≤ (C • Phi a b) t from hf t) (abs_nonneg _)
      (sub_nonneg.2 (h s t))))
  --> this : |∑ i, ((Q a b ^ n) s i - ε * (Phi a b s * Phi a b (Prod.swap i))) * f i| ≤ ∑ i, ((Q a b ^ n) s i - ε * (Phi a b s * Phi a b (Prod.swap i))) * (C • Phi a b) i
  simp only [e, pair_Phi, h0, mul_zero, sub_zero, mulVec_smul, Q_pow_Phi, mean_smul, mean_Phi] at this
  --> this : |(Q a b ^ n *ᵥ f) s| ≤ (C • Phi a b) s - ε * Phi a b s * (Lam a b * (C * 1))
  exact this.trans_eq (by simp; /-> ⊢ C * Phi a b s - ε * Phi a b s * (Lam a b * C) = C * (1 - ε * Lam a b) * Phi a b s -/ ring)

theorem tendsto_Q_pow (f : State Γ → ℝ) : Tendsto (fun n => Q a b ^ n *ᵥ f) atTop (𝓝 (mean a b f • Phi a b)) := by
  have hL := Lam_pos a b
  --> hL : 0 < Lam a b
  have small (x : ℝ) {y : ℝ} (h : 0 < y) : ∀ᶠ ε in 𝓝 0, ε * x ≤ y :=
    ((continuous_mul_const x).tendsto' 0 0 (zero_mul x)).eventually_le_const h
  obtain ⟨ε, h0, h1, h⟩ := ((small (Lam a b) one_pos).and (eventually_all.2 fun s => eventually_all.2 fun t =>
    small (Phi a b s * Phi a b (Prod.swap t)) (y := (Q a b ^ 3) s t) (by
      --> s : State Γ;  t : Finset Γ × Finset Γ  ⊢ 0 < (Q a b ^ 3) s t
      rw [Q_pow_eq]; exact mul_pos (by positivity) (one_pos.trans_le (one_le_T_cube ..))))).exists_gt
  --> ε : ℝ;  h0 : 0 < ε;  h1 : ε * Lam a b ≤ 1
  --> h : ∀ (i : State Γ) (i_1 : Finset Γ × Finset Γ), ε * (Phi a b i * Phi a b i_1.swap) ≤ (Q a b ^ 3) i i_1
  obtain ⟨C, hC⟩ := Finite.exists_le fun s => |perp a b f s| / Phi a b s
  --> C : ℝ;  hC : ∀ (i : State Γ), |perp a b f i| / Phi a b i ≤ C
  have h2 (k s) : |(Q a b ^ (3 * k) *ᵥ perp a b f) s| ≤ C * (1 - ε * Lam a b) ^ k * Phi a b s := by
    induction k generalizing s with
    --> ⊢ |(Q a b ^ (3 * 0) *ᵥ perp a b f) s| ≤ C * (1 - ε * Lam a b) ^ 0 * Phi a b s
    | zero => simpa [div_le_iff₀ (Phi_pos a b s)] using hC s
    | succ k ih =>
      --> ih : ∀ (s : State Γ), |(Q a b ^ (3 * k) *ᵥ perp a b f) s| ≤ C * (1 - ε * Lam a b) ^ k * Phi a b s
      --> ⊢ |(Q a b ^ (3 * (k + 1)) *ᵥ perp a b f) s| ≤ C * (1 - ε * Lam a b) ^ (k + 1) * Phi a b s
      rw [mul_add_one, add_comm, pow_add, ← mulVec_mulVec, pow_succ _ k, ← mul_assoc]
      --> ⊢ |(Q a b ^ 3 *ᵥ Q a b ^ (3 * k) *ᵥ perp a b f) s| ≤ C * (1 - ε * Lam a b) ^ k * (1 - ε * Lam a b) * Phi a b s
      exact doeblin a b h (by rw [mean_Q_pow, mean_perp]) ih s
  refine tendsto_pi_nhds.2 fun s => tendsto_sub_nhds_zero_iff.1
    (squeeze_zero_norm (a := fun n => C * (1 - ε * Lam a b) ^ (n / 3) * Phi a b s) (fun n => ?_) ?_)
  --> s : State Γ;  n : ℕ
  --> ⊢ ‖(Q a b ^ n *ᵥ f) s - (mean a b f • Phi a b) s‖ ≤ C * (1 - ε * Lam a b) ^ (n / 3) * Phi a b s
  · have := doeblin a b (n := n % 3) (ε := 0) (by simp [Q_pow_nonneg]) (by rw [mean_Q_pow, mean_perp]) (h2 (n / 3)) s
    --> this : |(Q a b ^ (n % 3) *ᵥ Q a b ^ (3 * (n / 3)) *ᵥ perp a b f) s| ≤ C * (1 - ε * Lam a b) ^ (n / 3) * (1 - 0 * Lam a b) * Phi a b s
    rwa [mulVec_mulVec, ← pow_add, Nat.mod_add_div, Q_pow_perp, zero_mul, sub_zero, mul_one] at this
  --> s : State Γ  ⊢ Tendsto (fun n => C * (1 - ε * Lam a b) ^ (n / 3) * Phi a b s) atTop (𝓝 0)
  · simpa using (((tendsto_pow_atTop_nhds_zero_of_lt_one (sub_nonneg.2 h1) (sub_lt_self _ (mul_pos h0 hL))).comp
      (Nat.tendsto_div_const_atTop three_ne_zero)).const_mul C).mul_const (Phi a b s)

/-- A closed property of all positive multiples of `T ^ n *ᵥ 1`, for large `n`, holds of `Phi`. -/
theorem Phi_mem_of_closed {S : Set (State Γ → ℝ)} (hS : IsClosed S) (N : ℕ)
    (h : ∀ n ≥ N, ∀ r > (0 : ℝ), r • T a b ^ n *ᵥ 1 ∈ S) : Phi a b ∈ S := by
  have h1 := mean_one_pos a b
  --> h1 : 0 < mean a b 1
  have hL := Lam_pos a b
  --> hL : 0 < Lam a b
  have := (tendsto_Q_pow a b 1).const_smul (mean a b 1)⁻¹
  --> this : Tendsto (fun x => (mean a b 1)⁻¹ • Q a b ^ x *ᵥ 1) atTop (𝓝 ((mean a b 1)⁻¹ • mean a b 1 • Phi a b))
  rw [inv_smul_smul₀ h1.ne'] at this
  --> this : Tendsto (fun x => (mean a b 1)⁻¹ • Q a b ^ x *ᵥ 1) atTop (𝓝 (Phi a b))
  refine hS.mem_of_tendsto this (eventually_atTop.2 ⟨N, fun n hn => ?_⟩)
  --> n : ℕ;  hn : N ≤ n  ⊢ (mean a b 1)⁻¹ • Q a b ^ n *ᵥ 1 ∈ S
  rw [Q_pow_eq, smul_mulVec, smul_smul]
  --> ⊢ ((mean a b 1)⁻¹ * (Lam a b ^ n)⁻¹) • T a b ^ n *ᵥ 1 ∈ S
  exact h n hn _ (by positivity)

def sh (h : Γ) : Finset Γ ≃ Finset Γ where
  toFun τ := {y | h + y ∈ τ}
  invFun τ := {y | -h + y ∈ τ}
  left_inv τ := by ext; /-> ⊢ a✝ ∈ (fun τ => {y | -h + y ∈ τ}) ((fun τ => {y | h + y ∈ τ}) τ) ↔ a✝ ∈ τ -/ simp
  right_inv τ := by ext; /-> ⊢ a✝ ∈ (fun τ => {y | h + y ∈ τ}) ((fun τ => {y | -h + y ∈ τ}) τ) ↔ a✝ ∈ τ -/ simp

@[simp] theorem mem_sh {h y : Γ} {τ : Finset Γ} : y ∈ sh h τ ↔ h + y ∈ τ := by simp [sh]

def sh2 (h : Γ) : State Γ ≃ State Γ := (sh h).prodCongr (sh h)

theorem tri_sh (h : Γ) (σ τ υ : Finset Γ) : Tri a b (sh h σ) (sh h τ) (sh h υ) ↔ Tri a b σ τ υ :=
  (Equiv.addLeft h).forall_congr fun x => by simp [mem_plus, add_assoc, add_sub_assoc]

theorem Phi_sh (h : Γ) (s : State Γ) : Phi a b (sh2 h s) = Phi a b s := by
  have e : T a b *ᵥ (Phi a b ∘ sh2 h) = Lam a b • (Phi a b ∘ sh2 h) := funext fun s => by
    --> ⊢ (T a b *ᵥ Phi a b ∘ ⇑(sh2 h)) s = (Lam a b • Phi a b ∘ ⇑(sh2 h)) s
    rw [T_mulVec]
    --> ⊢ ∑ υ, ind (Tri a b s.1 s.2 υ) * (Phi a b ∘ ⇑(sh2 h)) (s.2, υ) = (Lam a b • Phi a b ∘ ⇑(sh2 h)) s
    exact (Fintype.sum_equiv (sh h) _ _ fun υ => by simp [sh2, tri_sh]).trans (Lam_mul_Phi a b _).symm
  have := tendsto_Q_pow a b (Phi a b ∘ sh2 h)
  --> this : Tendsto (fun n => Q a b ^ n *ᵥ Phi a b ∘ ⇑(sh2 h)) atTop (𝓝 (mean a b (Phi a b ∘ ⇑(sh2 h)) • Phi a b))
  simp only [Q_pow_of_eigen a b e, tendsto_const_nhds_iff, funext_iff, Function.comp_apply, Pi.smul_apply, smul_eq_mul] at this
  --> this : ∀ (x : State Γ), Phi a b ((sh2 h) x) = mean a b (Phi a b ∘ ⇑(sh2 h)) * Phi a b x
  have e := (sh2 h).sum_comp (Phi a b)
  --> e : ∑ i, Phi a b ((sh2 h) i) = ∑ i, Phi a b i
  simp only [this, ← mul_sum] at e
  --> e : mean a b (Phi a b ∘ ⇑(sh2 h)) * ∑ i, Phi a b i = ∑ i, Phi a b i
  rw [this, (mul_eq_right₀ (sum_pos (fun s _ => Phi_pos a b s) univ_nonempty).ne').1 e, one_mul]

end

end X3
end

section -- X3.Tensor
/-! Inequalities between 2 by 2 matrices pass to their tensor powers. -/
namespace X3
open Finset

noncomputable section

def Sym.dot (m n : Sym) : ℝ := m.oo * n.oo + 2 * (m.oa * n.oa) + m.aa * n.aa

theorem Sym.psd_coeffs {m : Sym} (h : ∀ x y, 0 ≤ m.form x y) : 0 ≤ m.oo ∧ 0 ≤ m.aa ∧ m.oa ^ 2 ≤ m.oo * m.aa := by
  refine ⟨by simpa [form] using h 1 0, by simpa [form] using h 0 1, ?_⟩
  --> ⊢ m.oa ^ 2 ≤ m.oo * m.aa
  have := discrim_le_zero (a := m.oo) (b := 2 * m.oa) (c := m.aa) fun x => by simpa [form, sq] using h x 1
  --> this : discrim m.oo (2 * m.oa) m.aa ≤ 0
  rw [discrim] at this; /-> this : (2 * m.oa) ^ 2 - 4 * m.oo * m.aa ≤ 0 -/ linarith

theorem Sym.dot_nonneg {m n : Sym} (hm : ∀ x y, 0 ≤ m.form x y) (hn : ∀ x y, 0 ≤ n.form x y) : 0 ≤ m.dot n := by
  obtain ⟨m0, m1, m2⟩ := psd_coeffs hm
  --> m0 : 0 ≤ m.oo;  m1 : 0 ≤ m.aa;  m2 : m.oa ^ 2 ≤ m.oo * m.aa
  obtain ⟨n0, n1, n2⟩ := psd_coeffs hn
  --> n0 : 0 ≤ n.oo;  n1 : 0 ≤ n.aa;  n2 : n.oa ^ 2 ≤ n.oo * n.aa
  have := abs_le_of_sq_le_sq' (a := 2 * (m.oa * n.oa)) (b := m.oo * n.oo + m.aa * n.aa)
    (by linarith [mul_le_mul m2 n2 (sq_nonneg _) (by positivity), sq_nonneg (m.oo * n.oo - m.aa * n.aa)]) (by positivity)
  --> this : -(m.oo * n.oo + m.aa * n.aa) ≤ 2 * (m.oa * n.oa) ∧ 2 * (m.oa * n.oa) ≤ m.oo * n.oo + m.aa * n.aa
  rw [dot]; /-> ⊢ 0 ≤ m.oo * n.oo + 2 * (m.oa * n.oa) + m.aa * n.aa -/ linarith

theorem Sym.dot_dom {m m' n n' : Sym} {κ : ℝ} (h0 : 0 ≤ κ) (h1 : κ ≤ 1)
    (hm : ∀ x y, -(κ * m.form x y) ≤ m'.form x y ∧ m'.form x y ≤ m.form x y)
    (hn : ∀ x y, -(κ * n.form x y) ≤ n'.form x y ∧ n'.form x y ≤ n.form x y) :
    -(κ * m.dot n) ≤ m'.dot n' ∧ m'.dot n' ≤ m.dot n := by
  let lin (r s : ℝ) (m m' : Sym) : Sym := ⟨r * m.oo + s * m'.oo, r * m.oa + s * m'.oa, r * m.aa + s * m'.aa⟩
  have key {m m' : Sym} (h : ∀ x y, -(κ * m.form x y) ≤ m'.form x y ∧ m'.form x y ≤ m.form x y) :
      (∀ x y, 0 ≤ (lin κ 1 m m').form x y) ∧ ∀ x y, 0 ≤ (lin 1 (-1) m m').form x y := by
    simp only [form, lin] at h ⊢
    --> h : ∀ (x y : ℝ), -(κ * (m.oo * x ^ 2 + 2 * m.oa * x * y + m.aa * y ^ 2)) ≤ m'.oo * x ^ 2 + 2 * m'.oa * x * y + m'.aa * y ^ 2 ∧ m'.oo * x ^ 2 + 2 * m'.oa * x * y + m'.aa * y ^ 2 ≤ m.oo * x ^ 2 + 2 * m.oa * x * y + m.aa * y ^ 2
    --> ⊢ (∀ (x y : ℝ), 0 ≤ (κ * m.oo + 1 * m'.oo) * x ^ 2 + 2 * (κ * m.oa + 1 * m'.oa) * x * y + (κ * m.aa + 1 * m'.aa) * y ^ 2) ∧ ∀ (x y : ℝ), 0 ≤ (1 * m.oo + -1 * m'.oo) * x ^ 2 + 2 * (1 * m.oa + -1 * m'.oa) * x * y + (1 * m.aa + -1 * m'.aa) * y ^ 2
    constructor <;> intro x y <;> linarith [h x y]
  have pp := dot_nonneg (key hm).1 (key hn).1
  --> pp : 0 ≤ (lin κ 1 m m').dot (lin κ 1 n n')
  have pn := dot_nonneg (key hm).1 (key hn).2
  --> pn : 0 ≤ (lin κ 1 m m').dot (lin 1 (-1) n n')
  have np := dot_nonneg (key hm).2 (key hn).1
  --> np : 0 ≤ (lin 1 (-1) m m').dot (lin κ 1 n n')
  have nn := dot_nonneg (key hm).2 (key hn).2
  --> nn : 0 ≤ (lin 1 (-1) m m').dot (lin 1 (-1) n n')
  simp only [dot, lin] at pp pn np nn ⊢
  --> pp : 0 ≤ (κ * m.oo + 1 * m'.oo) * (κ * n.oo + 1 * n'.oo) + 2 * ((κ * m.oa + 1 * m'.oa) * (κ * n.oa + 1 * n'.oa)) + (κ * m.aa + 1 * m'.aa) * (κ * n.aa + 1 * n'.aa)
  --> pn : 0 ≤ (κ * m.oo + 1 * m'.oo) * (1 * n.oo + -1 * n'.oo) + 2 * ((κ * m.oa + 1 * m'.oa) * (1 * n.oa + -1 * n'.oa)) + (κ * m.aa + 1 * m'.aa) * (1 * n.aa + -1 * n'.aa)
  --> np : 0 ≤ (1 * m.oo + -1 * m'.oo) * (κ * n.oo + 1 * n'.oo) + 2 * ((1 * m.oa + -1 * m'.oa) * (κ * n.oa + 1 * n'.oa)) + (1 * m.aa + -1 * m'.aa) * (κ * n.aa + 1 * n'.aa)
  --> nn : 0 ≤ (1 * m.oo + -1 * m'.oo) * (1 * n.oo + -1 * n'.oo) + 2 * ((1 * m.oa + -1 * m'.oa) * (1 * n.oa + -1 * n'.oa)) + (1 * m.aa + -1 * m'.aa) * (1 * n.aa + -1 * n'.aa)
  --> ⊢ -(κ * (m.oo * n.oo + 2 * (m.oa * n.oa) + m.aa * n.aa)) ≤ m'.oo * n'.oo + 2 * (m'.oa * n'.oa) + m'.aa * n'.aa ∧ m'.oo * n'.oo + 2 * (m'.oa * n'.oa) + m'.aa * n'.aa ≤ m.oo * n.oo + 2 * (m.oa * n.oa) + m.aa * n.aa
  constructor <;> refine le_of_mul_le_mul_left (a := 1 + κ) ?_ (by linarith) <;>
    linarith [mul_nonneg h0 nn, mul_nonneg (sub_nonneg.2 h1) nn]

variable {Γ : Type} [DecidableEq Γ] (m : Sym) (P : Finset Γ) (d d' : Finset Γ → ℝ)

@[simp] theorem Mloc_empty : Mloc m ∅ d d' = d ∅ * d' ∅ := by simp [Mloc]

theorem Mloc_comm : Mloc m P d d' = Mloc m P d' d :=
  sum_comm.trans (sum_congr rfl fun A _ => sum_congr rfl fun A' _ => congrArg₂ _
    (prod_congr rfl fun x _ => by cases decide (x ∈ A) <;> cases decide (x ∈ A') <;> rfl) (mul_comm ..))

def gramM : Sym := ⟨Mloc m P d d, Mloc m P d d', Mloc m P d' d'⟩

theorem gramM_form (x y : ℝ) :
    (gramM m P d d').form x y = Mloc m P (fun A => x * d A + y * d' A) fun A => x * d A + y * d' A := by
  rw [Sym.form, gramM, two_mul]
  --> ⊢ { oo := Mloc m P d d, oa := Mloc m P d d', aa := Mloc m P d' d' }.oo * x ^ 2 + ({ oo := Mloc m P d d, oa := Mloc m P d d', aa := Mloc m P d' d' }.oa + { oo := Mloc m P d d, oa := Mloc m P d d', aa := Mloc m P d' d' }.oa) * x * y + { oo := Mloc m P d d, oa := Mloc m P d d', aa := Mloc m P d' d' }.aa * y ^ 2 = …
  nth_rw 2 [show (⟨_, Mloc m P d d', _⟩ : Sym).oa = _ from Mloc_comm ..]
  --> ⊢ … + (… + Mloc m P d' d) * x * y + … = …
  simp only [Mloc, sum_mul, ← sum_add_distrib]
  exact sum_congr rfl fun _ _ => sum_congr rfl fun _ _ => by ring

theorem Mloc_insert {P : Finset Γ} {x : Γ} (hx : x ∉ P) :
    Mloc m (insert x P) d d = m.dot (gramM m P d fun A => d (insert x A)) := by
  simp only [Sym.dot, gramM, two_mul]
  --> ⊢ Mloc m (insert x P) d d = m.oo * Mloc m P d d + ((m.oa * Mloc m P d fun A => d (insert x A)) + m.oa * Mloc m P d fun A => d (insert x A)) + m.aa * Mloc m P (fun A => d (insert x A)) fun A => d (insert x A)
  nth_rw 2 [Mloc_comm m P d fun A => d (insert x A)]
  --> ⊢ Mloc m (insert x P) d d = m.oo * Mloc m P d d + (… + m.oa * Mloc m P (fun A => d (insert x A)) d) + …
  simp only [Mloc, sum_powerset_insert hx, prod_insert hx, mul_sum, ← sum_add_distrib]
  refine sum_congr rfl fun A hA => sum_congr rfl fun A' hA' => ?_
  --> A : Finset Γ;  hA : A ∈ P.powerset;  A' : Finset Γ;  hA' : A' ∈ P.powerset  ⊢ (long)
  have e (y) (hy : y ∈ P) (A : Finset Γ) : y ∈ insert x A ↔ y ∈ A := by grind
  simp +contextual only [e, notMem_of_mem_powerset_of_notMem hA hx, notMem_of_mem_powerset_of_notMem hA' hx,
    mem_insert_self, decide_true, decide_false]
  rw [show m.ap false false = m.oo from rfl, show m.ap false true = m.oa from rfl, show m.ap true false = m.oa from rfl,
    show m.ap true true = m.aa from rfl]
  ring

theorem Mloc_dom {m m' : Sym} {κ : ℝ} (h0 : 0 ≤ κ) (h1 : κ ≤ 1)
    (hm : ∀ x y, -(κ * m.form x y) ≤ m'.form x y ∧ m'.form x y ≤ m.form x y) :
    -(κ * Mloc m P d d) ≤ Mloc m' P d d ∧ Mloc m' P d d ≤ Mloc m P d d := by
  induction P using Finset.induction_on generalizing d with
  --> ⊢ -(κ * Mloc m ∅ d d) ≤ Mloc m' ∅ d d ∧ Mloc m' ∅ d d ≤ Mloc m ∅ d d
  | empty => simp only [Mloc_empty, le_rfl, and_true]; /-> ⊢ -(κ * (d ∅ * d ∅)) ≤ d ∅ * d ∅ -/ nlinarith [mul_self_nonneg (d ∅)]
  | insert x P hx ih =>
    --> x : Γ;  hx : x ∉ P
    --> ih : ∀ (d : Finset Γ → ℝ), -(κ * Mloc m P d d) ≤ Mloc m' P d d ∧ Mloc m' P d d ≤ Mloc m P d d
    --> ⊢ -(κ * Mloc m (insert x P) d d) ≤ Mloc m' (insert x P) d d ∧ Mloc m' (insert x P) d d ≤ Mloc m (insert x P) d d
    simp only [Mloc_insert _ _ hx]
    --> ⊢ -(κ * m.dot (gramM m P d fun A => d (insert x A))) ≤ m'.dot (gramM m' P d fun A => d (insert x A)) ∧ m'.dot (gramM m' P d fun A => d (insert x A)) ≤ m.dot (gramM m P d fun A => d (insert x A))
    exact Sym.dot_dom h0 h1 hm fun x y => by simpa only [gramM_form] using ih _

theorem Mloc_mono {m m' : Sym} (h0 : ∀ x y, 0 ≤ m'.form x y) (h : ∀ x y, m'.form x y ≤ m.form x y) :
    Mloc m' P d d ≤ Mloc m P d d := (Mloc_dom P d le_rfl zero_le_one (by simp [h0, h])).2

theorem Mloc_sign : Mloc ⟨1, 0, -1⟩ P d d' = moeb (fun A => d A * d' A) P := by
  refine sum_congr rfl fun A hA => (sum_eq_single_of_mem A hA fun A' hA' ne => ?_).trans (congrArg (· * _) ?_)
  --> A : Finset Γ;  hA : A ∈ P.powerset;  A' : Finset Γ;  hA' : A' ∈ P.powerset;  ne : A' ≠ A
  --> ⊢ (∏ x ∈ P, { oo := 1, oa := 0, aa := -1 }.ap (decide (x ∈ A)) (decide (x ∈ A'))) * (d A * d' A') = 0
  · obtain ⟨x, hx⟩ := not_forall.1 (mt Finset.ext ne)
    --> x : Γ;  hx : ¬(x ∈ A' ↔ x ∈ A)
    rw [prod_eq_zero (i := x) (by grind) (by by_cases h : x ∈ A <;> simp_all [Sym.ap]), zero_mul]
  --> A : Finset Γ;  hA : A ∈ P.powerset
  --> ⊢ ∏ x ∈ P, { oo := 1, oa := 0, aa := -1 }.ap (decide (x ∈ A)) (decide (x ∈ A)) = (-1) ^ #A
  · rw [← prod_const, eq_comm]
    --> ⊢ ∏ _x ∈ A, -1 = ∏ x ∈ P, { oo := 1, oa := 0, aa := -1 }.ap (decide (x ∈ A)) (decide (x ∈ A))
    exact prod_subset_one_on_sdiff (mem_powerset.1 hA) (by simp +contextual [Sym.ap]) (by simp +contextual [Sym.ap])

theorem moeb_insert {B : Finset Γ} {x : Γ} (hx : x ∉ B) :
    moeb d (insert x B) = moeb d B - moeb (fun A => d (insert x A)) B := by
  simp only [moeb, sum_powerset_insert hx, sub_eq_add_neg, ← sum_neg_distrib]
  --> ⊢ ∑ A ∈ B.powerset, (-1) ^ #A * d A + ∑ t ∈ B.powerset, (-1) ^ #(insert x t) * d (insert x t) = ∑ A ∈ B.powerset, (-1) ^ #A * d A + ∑ x_1 ∈ B.powerset, -((-1) ^ #x_1 * d (insert x x_1))
  refine congrArg _ (sum_congr rfl fun A hA => ?_)
  --> A : Finset Γ;  hA : A ∈ B.powerset
  --> ⊢ (-1) ^ #(insert x A) * d (insert x A) = -((-1) ^ #A * d (insert x A))
  rw [card_insert_of_notMem (notMem_of_mem_powerset_of_notMem hA hx)]; /-> ⊢ (-1) ^ (#A + 1) * d (insert x A) = -((-1) ^ #A * d (insert x A)) -/ ring

/-- The tensor power of `q * x ^ 2 + r * (x - y) ^ 2`. -/
theorem Mloc_diag (q r : ℝ) : Mloc ⟨q + r, -r, r⟩ P d d = ∑ B ∈ P.powerset, q ^ #(P \ B) * r ^ #B * moeb d B ^ 2 := by
  induction P using Finset.induction_on generalizing d with
  --> ⊢ Mloc { oo := q + r, oa := -r, aa := r } ∅ d d = ∑ B ∈ ∅.powerset, q ^ #(∅ \ B) * r ^ #B * moeb d B ^ 2
  | empty => simp [moeb, sq]
  | insert x P hx ih =>
    --> x : Γ;  hx : x ∉ P
    --> ih : ∀ (d : Finset Γ → ℝ), Mloc { oo := q + r, oa := -r, aa := r } P d d = ∑ B ∈ P.powerset, q ^ #(P \ B) * r ^ #B * moeb d B ^ 2
    --> ⊢ Mloc { oo := q + r, oa := -r, aa := r } (insert x P) d d = ∑ B ∈ (insert x P).powerset, q ^ #(insert x P \ B) * r ^ #B * moeb d B ^ 2
    have e (n : Sym) : Sym.dot ⟨q + r, -r, r⟩ n = q * n.form 1 0 + r * n.form 1 (-1) := by
      simp only [Sym.dot, Sym.form]; /-> ⊢ (q + r) * n.oo + 2 * (-r * n.oa) + r * n.aa = q * (n.oo * 1 ^ 2 + 2 * n.oa * 1 * 0 + n.aa * 0 ^ 2) + r * (n.oo * 1 ^ 2 + 2 * n.oa * 1 * -1 + n.aa * (-1) ^ 2) -/ ring
    simp only [Mloc_insert _ _ hx, e, gramM_form, ih, sum_powerset_insert hx, mul_sum, ← sum_add_distrib]
    --> ⊢ ∑ x_1 ∈ P.powerset, (q * (q ^ #(P \ x_1) * r ^ #x_1 * moeb (fun A => 1 * d A + 0 * d (insert x A)) x_1 ^ 2) + r * (q ^ #(P \ x_1) * r ^ #x_1 * moeb (fun A => 1 * d A + -1 * d (insert x A)) x_1 ^ 2)) = ∑ x_1 ∈ P.powerset, (q ^ #(insert x P \ x_1) * r ^ #x_1 * moeb d x_1 ^ 2 + q ^ #(insert x P \ insert x x_1) * r ^ #(insert x x_1) * moeb d (insert x x_1) ^ 2)
    refine sum_congr rfl fun B hB => ?_
    --> B : Finset Γ;  hB : B ∈ P.powerset
    --> ⊢ q * (q ^ #(P \ B) * r ^ #B * moeb … B ^ 2) + r * (q ^ #(P \ B) * r ^ #B * moeb … B ^ 2) = q ^ #(insert x P \ B) * r ^ #B * moeb d B ^ 2 + q ^ #(insert x P \ insert x B) * r ^ #(insert x B) * moeb d (insert x B) ^ 2
    have hB := notMem_of_mem_powerset_of_notMem hB hx
    --> hB : x ∉ B
    rw [insert_sdiff_insert, sdiff_insert_of_notMem hx, insert_sdiff_of_notMem _ hB, moeb_insert _ hB,
      card_insert_of_notMem hB, card_insert_of_notMem (by simp [hx])]
    --> ⊢ … = q ^ (#(P \ B) + 1) * r ^ #B * moeb d B ^ 2 + q ^ #(P \ B) * r ^ (#B + 1) * (moeb d B - moeb (fun A => d (insert x A)) B) ^ 2
    simp only [moeb, one_mul, zero_mul, add_zero, neg_one_mul, ← sub_eq_add_neg, mul_sub, sum_sub_distrib]
    --> ⊢ q * (q ^ #(P \ B) * r ^ #B * (∑ x ∈ B.powerset, (-1) ^ #x * d x) ^ 2) + r * (q ^ #(P \ B) * r ^ #B * (∑ x ∈ B.powerset, (-1) ^ #x * d x - ∑ x_1 ∈ B.powerset, (-1) ^ #x_1 * d (insert x x_1)) ^ 2) = q ^ (#(P \ B) + 1) * r ^ #B * (∑ x ∈ B.powerset, (-1) ^ #x * d x) ^ 2 + q ^ #(P \ B) * r ^ (#B + 1) * (∑ x ∈ B.powerset, (-1) ^ #x * d x - ∑ x_1 ∈ B.powerset, (-1) ^ #x_1 * d (insert x x_1)) ^ 2
    ring

variable [AddCommGroup Γ] [Fintype Γ] (a b : Γ)

theorem M_sub_smul (φ ψ : (Γ → Fin 3) → ℝ) (l : ℝ) :
    M a b m (ψ - l • φ) (ψ - l • φ) = M a b m ψ ψ - 2 * l * M a b m φ ψ + l ^ 2 * M a b m φ φ := by
  have e (η) : (ψ - l • φ) η = -l * φ η + 1 * ψ η := by simp; /-> ⊢ ψ η - l * φ η = -(l * φ η) + ψ η -/ ring
  simp only [M, e, ← gramM_form, mul_sum, ← sum_sub_distrib, ← sum_add_distrib]
  --> ⊢ ∑ x, (gramM m (plus a b x) (fun A => φ (st x A)) fun A => ψ (st x A)).form (-l) 1 = ∑ x, (((Mloc m (plus a b x) (fun A => ψ (st x A)) fun A => ψ (st x A)) - 2 * l * Mloc m (plus a b x) (fun A => φ (st x A)) fun A => ψ (st x A)) + l ^ 2 * Mloc m (plus a b x) (fun A => φ (st x A)) fun A => φ (st x A))
  exact sum_congr rfl fun _ _ => by simp only [gramM, Sym.form]; /-> x✝¹ : Finset Γ;  x✝ : x✝¹ ∈ univ  ⊢ (long) -/ ring

end

end X3
end

section -- X3.WR
/-! The signed Widom-Rowlinson form and the positive form are equivalent. -/
namespace X3
open Finset Matrix

noncomputable section

variable {Γ : Type} [AddCommGroup Γ] [Fintype Γ] [DecidableEq Γ] (a b : Γ)

theorem bond_eq (i j : Fin 3) : bond i j = ind ((i = 2 → j ≠ 1) ∧ (j = 2 → i ≠ 1)) := by
  fin_cases i <;> fin_cases j <;> simp [bond]

theorem W_eq (η : Γ → Fin 3) : W a b η = ind (({x | η x = 2} : Finset Γ) ⊆ plus a b {x | η x = 1}) * (-1) ^ #{x | η x = 2} := by
  have e (i) : wt i = if i = 2 then -1 else 1 := by fin_cases i <;> simp [wt]
  rw [W, prod_mul_distrib, mul_comm]
  --> ⊢ (∏ x, bond (η x) (η (x + a)) * bond (η x) (η (x + b))) * ∏ x, wt (η x) = …
  simp only [e, ← prod_filter, prod_const, bond_eq, ← ind_and, prod_ind]
  --> ⊢ ind (∀ i ∈ univ, ((η i = 2 → η (i + a) ≠ 1) ∧ (η (i + a) = 2 → η i ≠ 1)) ∧ (η i = 2 → η (i + b) ≠ 1) ∧ (η (i + b) = 2 → η i ≠ 1)) * (-1) ^ #{a | η a = 2} = ind ({a | η a = 2} ⊆ plus a b {x | η x = 1}) * (-1) ^ #{a | η a = 2}
  rw [ind_congr]
  --> ⊢ … ↔ {a | η a = 2} ⊆ plus a b {x | η x = 1}
  simp only [subset_iff, mem_plus, mem_filter_univ, mem_univ, true_imp_iff]
  --> ⊢ (∀ (i : Γ), …) ↔ ∀ ⦃x : Γ⦄, η x = 2 → ¬η x = 1 ∧ ¬η (x + a) = 1 ∧ ¬η (x - a) = 1 ∧ ¬η (x + b) = 1 ∧ ¬η (x - b) = 1
  refine ⟨fun h x hx => ⟨by simp [hx], (h x).1.1 hx, (h _).1.2 (by simpa), (h x).2.1 hx, (h _).2.2 (by simpa)⟩, fun h x => ?_⟩
  --> h : ∀ ⦃x : Γ⦄, η x = 2 → ¬η x = 1 ∧ ¬η (x + a) = 1 ∧ ¬η (x - a) = 1 ∧ ¬η (x + b) = 1 ∧ ¬η (x - b) = 1
  --> x : Γ
  --> ⊢ ((η x = 2 → η (x + a) ≠ 1) ∧ (η (x + a) = 2 → η x ≠ 1)) ∧ (η x = 2 → η (x + b) ≠ 1) ∧ (η (x + b) = 2 → η x ≠ 1)
  exact ⟨⟨fun e => (h e).2.1, fun e => by simpa using (h e).2.2.1⟩, fun e => (h e).2.2.2.1,
    fun e => by simpa using (h e).2.2.2.2⟩

theorem st_eq_one (τ A : Finset Γ) (x : Γ) : st τ A x = 1 ↔ x ∈ τ := by grind [st]

theorem st_eq_two {a b : Γ} {τ A : Finset Γ} (h : A ⊆ plus a b τ) (x : Γ) : st τ A x = 2 ↔ x ∈ A := by
  have this (hx : x ∈ A) := ((mem_plus a b).1 (h hx)).1
  --> this : x ∈ A → x ∉ τ
  grind [st]

theorem sum_W (f : (Γ → Fin 3) → ℝ) : ∑ η, W a b η * f η = ∑ τ, moeb (fun A => f (st τ A)) (plus a b τ) := by
  simp only [W_eq, mul_assoc, ind_mul, ← sum_filter, moeb, sum_sigma', ite_mul, zero_mul]
  --> ⊢ ∑ a with {x | a x = 2} ⊆ plus a b {x | a x = 1}, (-1) ^ #{x | a x = 2} * f a = ∑ x ∈ univ.sigma fun a_1 => (plus a b a_1).powerset, (-1) ^ #x.snd * f (st x.fst x.snd)
  have e (η : Γ → Fin 3) : st {x | η x = 1} {x | η x = 2} = η := funext fun x => by
    --> η : Γ → Fin 3;  x : Γ  ⊢ st {x | η x = 1} {x | η x = 2} x = η x
    simp only [st, mem_filter_univ]; generalize η x = i; /-> i : Fin 3  ⊢ (if i = 1 then 1 else if i = 2 then 2 else 0) = i -/ decide +revert
  refine sum_nbij' (fun η => ⟨({x | η x = 1} : Finset Γ), ({x | η x = 2} : Finset Γ)⟩) (fun p => st p.1 p.2)
    (by simp) ?_ (by simp [e]) ?_ (by simp [e]) <;>
  · rintro ⟨τ, A⟩ h
    have h : A ⊆ plus a b τ := by simpa using h
    simp [st_eq_one, st_eq_two h, h]

theorem moeb_sdiff (d : Finset Γ → ℝ) (P τ : Finset Γ) :
    moeb d (P \ τ) = moeb (fun A => ind (∀ x ∈ A, x ∉ τ) * d A) P := by
  simp only [moeb, ind_mul, mul_ite, mul_zero, ← sum_filter]
  --> ⊢ ∑ A ∈ (P \ τ).powerset, (-1) ^ #A * d A = ∑ A ∈ P.powerset with ∀ x ∈ A, x ∉ τ, (-1) ^ #A * d A
  exact sum_congr (by ext; simp [subset_sdiff, disjoint_left]) fun _ _ => rfl

theorem moeb_TT (φ : (Γ → Fin 3) → ℝ) (d : Finset Γ → ℝ) {τ B : Finset Γ} (hB : B ⊆ plus a b τ) :
    moeb (fun A => d A * TT a b φ (st τ A)) B = ∑ υ, moeb d (B \ υ) * hat a b φ (τ, υ) := by
  simp only [TT, sum_W, hat, moeb_sdiff]
  --> ⊢ moeb (fun A => d A * ∑ τ_1, moeb (fun A_1 => (∏ x, bond (st τ A x) (st τ_1 A_1 x)) * φ (st τ_1 A_1)) (plus a b τ_1)) B = ∑ x, moeb (fun A => ind (∀ x_1 ∈ A, x_1 ∉ x) * d A) B * moeb (fun A => ind (∀ x ∈ A, x ∉ τ) * φ (st x A)) (plus a b x)
  simp only [moeb, sum_mul_sum]
  --> ⊢ ∑ x ∈ B.powerset, (-1) ^ #x * (d x * ∑ τ_1, ∑ x_1 ∈ (plus a b τ_1).powerset, (-1) ^ #x_1 * ((∏ x_2, bond (st τ x x_2) (st τ_1 x_1 x_2)) * φ (st τ_1 x_1))) = ∑ x, ∑ i ∈ B.powerset, ∑ j ∈ (plus a b x).powerset, (-1) ^ #i * (ind (∀ x_1 ∈ i, x_1 ∉ x) * d i) * ((-1) ^ #j * (ind (∀ x ∈ j, x ∉ τ) * φ (st x j)))
  simp only [mul_sum]
  --> ⊢ ∑ x ∈ B.powerset, ∑ x_1, ∑ i ∈ (plus a b x_1).powerset, (-1) ^ #x * (d x * ((-1) ^ #i * ((∏ x_2, bond (st τ x x_2) (st x_1 i x_2)) * φ (st x_1 i)))) = …
  refine sum_comm.trans (sum_congr rfl fun υ _ => sum_congr rfl fun A hA => sum_congr rfl fun A' hA' => ?_)
  --> υ : Finset Γ;  x✝ : υ ∈ univ;  A : Finset Γ;  hA : A ∈ B.powerset;  A' : Finset Γ
  --> hA' : A' ∈ (plus a b υ).powerset
  --> ⊢ (-1) ^ #A * (d A * ((-1) ^ #A' * ((∏ x, bond (st τ A x) (st υ A' x)) * φ (st υ A')))) = (-1) ^ #A * (ind (∀ x ∈ A, x ∉ υ) * d A) * ((-1) ^ #A' * (ind (∀ x ∈ A', x ∉ τ) * φ (st υ A')))
  simp only [bond_eq, prod_ind, ne_eq, st_eq_one, st_eq_two ((mem_powerset.1 hA).trans hB),
    st_eq_two (mem_powerset.1 hA'), mem_univ, true_imp_iff, forall_and]
  --> ⊢ (-1) ^ #A * (d A * ((-1) ^ #A' * (ind ((∀ x ∈ A, x ∉ υ) ∧ ∀ x ∈ A', x ∉ τ) * φ (st υ A')))) = …
  rw [ind_and]; /-> ⊢ (-1) ^ #A * (d A * ((-1) ^ #A' * (ind (∀ x ∈ A, x ∉ υ) * ind (∀ x ∈ A', x ∉ τ) * φ (st υ A')))) = … -/ ring

theorem hat_TT (φ : (Γ → Fin 3) → ℝ) : hat a b (TT a b φ) = T a b *ᵥ hat a b φ := funext fun s => by
  --> ⊢ hat a b (TT a b φ) s = (T a b *ᵥ hat a b φ) s
  have e (B : Finset Γ) : moeb (fun _ => 1) B = ind (B = ∅) := by
    simpa [moeb, ind_eq] using congrArg (Int.cast (R := ℝ)) (sum_powerset_neg_one_pow_card (x := B))
  --> e : ∀ (B : Finset Γ), moeb (fun x => 1) B = ind (B = ∅)
  have := moeb_TT a b φ (fun _ => 1) (τ := s.2) (sdiff_subset (t := s.1))
  --> this : moeb (fun A => 1 * TT a b φ (st s.2 A)) (plus a b s.2 \ s.1) = ∑ υ, moeb (fun x => 1) ((plus a b s.2 \ s.1) \ υ) * hat a b φ (s.2, υ)
  simp only [one_mul, e, sdiff_sdiff_left, sdiff_eq_empty_iff_subset] at this
  --> this : moeb (fun A => TT a b φ (st s.2 A)) (plus a b s.2 \ s.1) = ∑ x, ind (plus a b s.2 ⊆ s.1 ⊔ x) * hat a b φ (s.2, x)
  rw [hat, this, T_mulVec]; /-> ⊢ ∑ x, ind (plus a b s.2 ⊆ s.1 ⊔ x) * hat a b φ (s.2, x) = ∑ υ, ind (Tri a b s.1 s.2 υ) * hat a b φ (s.2, υ) -/ rfl

theorem J_TT (φ ψ : (Γ → Fin 3) → ℝ) : J a b φ (TT a b ψ) = pair (hat a b φ) (hat a b ψ) := by
  simp only [J, sum_W, moeb_TT a b ψ _ subset_rfl, pair, Fintype.sum_prod_type]; /-> ⊢ ∑ x, ∑ υ, moeb (fun A => φ (st x A)) (plus a b x \ υ) * hat a b ψ (x, υ) = ∑ x, ∑ y, hat a b φ (x, y).swap * hat a b ψ (x, y) -/ rfl

theorem J_iterate (φ ψ : (Γ → Fin 3) → ℝ) (n : ℕ) :
    J a b φ ((TT a b)^[n + 1] ψ) = pair (hat a b φ) (T a b ^ n *ᵥ hat a b ψ) := by
  induction n generalizing ψ with
  --> ⊢ J a b φ ((TT a b)^[0 + 1] ψ) = pair (hat a b φ) (T a b ^ 0 *ᵥ hat a b ψ)
  | zero => simp [J_TT]
  --> ih : ∀ (ψ : (Γ → Fin 3) → ℝ), J a b φ ((TT a b)^[n + 1] ψ) = pair (hat a b φ) (T a b ^ n *ᵥ hat a b ψ)
  --> ⊢ J a b φ ((TT a b)^[n + 1 + 1] ψ) = pair (hat a b φ) (T a b ^ (n + 1) *ᵥ hat a b ψ)
  | succ n ih => rw [Function.iterate_succ_apply, ih, hat_TT, mulVec_mulVec, pow_succ]

theorem J_comm (φ ψ : (Γ → Fin 3) → ℝ) : J a b φ ψ = J a b ψ φ := by simp only [J, mul_comm (φ _)]

theorem J_TT_comm (φ ψ : (Γ → Fin 3) → ℝ) : J a b (TT a b φ) ψ = J a b φ (TT a b ψ) := by
  rw [J_comm, J_TT, J_TT, pair_comm]

theorem J_sub_smul (χ φ ψ : (Γ → Fin 3) → ℝ) (l : ℝ) : J a b χ (ψ - l • φ) = J a b χ ψ - l * J a b χ φ := by
  simp [J, mul_sub, mul_sum, mul_left_comm l]

theorem iterate_sub_smul (φ ψ : (Γ → Fin 3) → ℝ) (l : ℝ) (n : ℕ) :
    (TT a b)^[n] (ψ - l • φ) = (TT a b)^[n] ψ - l • (TT a b)^[n] φ :=
  Function.Semiconj₂.iterate (op := fun ψ φ => ψ - l • φ)
    (fun _ _ => by ext; simp [TT, mul_sub, mul_sum, mul_left_comm l]) n ψ φ

theorem hat_sub_smul (φ ψ : (Γ → Fin 3) → ℝ) (l : ℝ) : hat a b (ψ - l • φ) = hat a b ψ - l • hat a b φ := by
  ext; /-> x✝ : State Γ  ⊢ hat a b (ψ - l • φ) x✝ = (hat a b ψ - l • hat a b φ) x✝ -/ simp [hat, moeb, mul_sub, mul_sum, mul_left_comm l]

theorem J_eq_M (φ ψ : (Γ → Fin 3) → ℝ) : J a b φ ψ = M a b ⟨1, 0, -1⟩ φ ψ := by simp only [J, sum_W, M, Mloc_sign]

theorem J_le_M {m : Sym} {κ : ℝ} (h0 : 0 ≤ κ) (h1 : κ ≤ 1)
    (hm : ∀ x y, -(κ * m.form x y) ≤ x ^ 2 - y ^ 2 ∧ x ^ 2 - y ^ 2 ≤ m.form x y) (ψ : (Γ → Fin 3) → ℝ) :
    -(κ * M a b m ψ ψ) ≤ J a b ψ ψ ∧ J a b ψ ψ ≤ M a b m ψ ψ := by
  have this (P : Finset Γ) (d) := Mloc_dom P d (m := m) (m' := ⟨1, 0, -1⟩) h0 h1 fun x y => by
    --> P : Finset Γ;  d : Finset Γ → ℝ;  x y : ℝ
    --> ⊢ -(κ * m.form x y) ≤ { oo := 1, oa := 0, aa := -1 }.form x y ∧ { oo := 1, oa := 0, aa := -1 }.form x y ≤ m.form x y
    simpa [Sym.form, sub_eq_add_neg] using hm x y
  --> this : ∀ (P : Finset Γ) (d : Finset Γ → ℝ), -(κ * Mloc m P d d) ≤ Mloc { oo := 1, oa := 0, aa := -1 } P d d ∧ Mloc { oo := 1, oa := 0, aa := -1 } P d d ≤ Mloc m P d d
  simp only [J_eq_M, M, mul_sum, ← sum_neg_distrib]
  --> ⊢ (∑ x, -(κ * Mloc m (plus a b x) (fun A => ψ (st x A)) fun A => ψ (st x A)) ≤ ∑ τ, Mloc { oo := 1, oa := 0, aa := -1 } (plus a b τ) (fun A => ψ (st τ A)) fun A => ψ (st τ A)) ∧ (∑ τ, Mloc { oo := 1, oa := 0, aa := -1 } (plus a b τ) (fun A => ψ (st τ A)) fun A => ψ (st τ A)) ≤ ∑ τ, Mloc m (plus a b τ) (fun A => ψ (st τ A)) fun A => ψ (st τ A)
  exact ⟨sum_le_sum fun _ _ => (this ..).1, sum_le_sum fun _ _ => (this ..).2⟩

theorem Lam_mul_Phi' (σ τ : Finset Γ) : Lam a b * Phi a b (σ, τ) = ∑ υ with plus a b τ \ σ ⊆ υ, Phi a b (τ, υ) := by
  simp only [Lam_mul_Phi, sum_filter, ← ind_mul]
  --> ⊢ ∑ x, ind (Tri a b σ τ x) * Phi a b (τ, x) = ∑ x, ind (plus a b τ \ σ ⊆ x) * Phi a b (τ, x)
  exact sum_congr rfl fun υ _ => congrArg (· * _) (ind_congr (sdiff_le_iff (α := Finset Γ)).symm)

theorem Dtrue_eq (ψ : (Γ → Fin 3) → ℝ) :
    Dtrue a b ψ = ∑ τ, Dloc (fun υ => Phi a b (τ, υ)) (plus a b τ) fun A => ψ (st τ A) := by
  simp only [Dtrue, nrm, mean, pair, Fintype.sum_prod_type_right, sum_div, Dloc, sum_mul]
  --> ⊢ ∑ x, ∑ i, Phi a b (i, x).swap * (hat a b ψ (i, x) ^ 2 / Phi a b (i, x)) / Lam a b = ∑ τ, ∑ x ∈ (plus a b τ).powerset, ∑ i with plus a b τ \ i = x, (Phi a b (τ, i) / ∑ x with x ⊆ x, Phi a b (τ, x)) * moeb (fun A => ψ (st τ A)) x ^ 2
  refine sum_congr rfl fun τ _ => ?_
  --> τ : Finset Γ;  x✝ : τ ∈ univ
  --> ⊢ ∑ i, Phi a b (i, τ).swap * (hat a b ψ (i, τ) ^ 2 / Phi a b (i, τ)) / Lam a b = …
  rw [← sum_fiberwise_of_maps_to (g := (plus a b τ \ ·)) fun _ _ => mem_powerset.2 sdiff_subset]
  --> ⊢ ∑ j ∈ (plus a b τ).powerset, ∑ i with plus a b τ \ i = j, … = …
  refine sum_congr rfl fun B _ => sum_congr rfl fun σ h => ?_
  --> B : Finset Γ;  x✝ : B ∈ (plus a b τ).powerset;  σ : Finset Γ;  h : σ ∈ {υ | plus a b τ \ υ = B}
  --> ⊢ Phi a b (σ, τ).swap * (hat a b ψ (σ, τ) ^ 2 / Phi a b (σ, τ)) / Lam a b = (Phi a b (τ, σ) / ∑ x with B ⊆ x, Phi a b (τ, x)) * moeb (fun A => ψ (st τ A)) B ^ 2
  rw [← (mem_filter.1 h).2, ← Lam_mul_Phi', hat, Prod.swap]
  --> ⊢ Phi a b ((σ, τ).2, (σ, τ).1) * (moeb (fun A => ψ (st (σ, τ).2 A)) (plus a b (σ, τ).2 \ (σ, τ).1) ^ 2 / Phi a b (σ, τ)) / Lam a b = Phi a b (τ, σ) / (Lam a b * Phi a b (σ, τ)) * moeb (fun A => ψ (st τ A)) (plus a b τ \ σ) ^ 2
  ring

theorem Dtrue_le {a b : Γ} {m : Sym} {K : ℝ} (h : MetricBound a b m K) (ψ : (Γ → Fin 3) → ℝ) :
    Dtrue a b ψ ≤ K * M a b m ψ ψ := by
  rw [Dtrue_eq, M, mul_sum]; /-> ⊢ (∑ τ, Dloc (fun υ => Phi a b (τ, υ)) (plus a b τ) fun A => ψ (st τ A)) ≤ ∑ i, K * Mloc m (plus a b i) (fun A => ψ (st i A)) fun A => ψ (st i A) -/ exact sum_le_sum fun τ _ => h τ _

end

end X3
end

section -- Stack.Main
/-! The five quantities of Part 3D are partition functions of slabs. See docs/probe.md. -/
namespace Stack
open Finset Matrix X2 X3

variable {Γ S D E B : Type} [Fintype D] [Fintype E] [Fintype B] [AddCommGroup Γ] [Fintype Γ] [DecidableEq Γ] (a b : Γ)

theorem sum_bonds (f : (Γ → Fin 3) → ℝ) : ∑ ε, bonds a b bond ε * f ε = ∑ τ, ∑ A ∈ (plus a b τ).powerset, f (st τ A) := by
  have e (i) : wt i = if i = 2 then -1 else 1 := by fin_cases i <;> simp [wt]
  refine .trans (sum_congr rfl fun ε _ => ?_) ((sum_W a b fun ε => (-1) ^ #{x | ε x = 2} * f ε).trans
    (sum_congr rfl fun τ _ => sum_congr rfl fun A hA => ?_))
  --> ε : Γ → Fin 3;  x✝ : ε ∈ univ  ⊢ bonds a b bond ε * f ε = W a b ε * ((-1) ^ #{x | ε x = 2} * f ε)
  · rw [W, prod_mul_distrib, mul_mul_mul_comm]; /-> ⊢ bonds a b bond ε * f ε = (∏ x, wt (ε x)) * (-1) ^ #{x | ε x = 2} * ((∏ x, bond (ε x) (ε (x + a)) * bond (ε x) (ε (x + b))) * f ε) -/ simp [e, ← prod_filter, ← mul_pow, bonds]
  --> τ : Finset Γ;  x✝ : τ ∈ univ;  A : Finset Γ;  hA : A ∈ (plus a b τ).powerset
  --> ⊢ (-1) ^ #A * (fun A => (-1) ^ #{x | st τ A x = 2} * f (st τ A)) A = f (st τ A)
  · simp [st_eq_two (mem_powerset.1 hA), ← mul_assoc, ← mul_pow]

theorem M_layer (m : X3.Sym) (φ ψ : (Γ → Fin 3) → ℝ) : φ ⬝ᵥ layer a b bond (site m) *ᵥ ψ = M a b m φ ψ := by
  simp only [layer, sum_mulVec, dotProduct_sum, smul_mulVec, dotProduct_smul, smul_eq_mul, sum_bonds]
  --> ⊢ ∑ τ, ∑ A ∈ (plus a b τ).powerset, φ ⬝ᵥ (big fun x => site m (st τ A x)) *ᵥ ψ = M a b m φ ψ
  refine sum_congr rfl fun τ _ => ?_
  --> τ : Finset Γ;  x✝ : τ ∈ univ  ⊢ … = Mloc m (plus a b τ) (fun A => φ (st τ A)) fun A => ψ (st τ A)
  let s (x : Γ) (p : Bool) : Fin 3 := if x ∈ τ then 1 else if p then 2 else 0
  let f x p q := single (s x p) (s x q) (if x ∈ plus a b τ then m.ap p q else 1)
  have : ∑ A ∈ (plus a b τ).powerset, (big fun x => site m (s x (x ∈ A))) =
      ∑ A ∈ (plus a b τ).powerset, ∑ A' ∈ (plus a b τ).powerset, big fun x => f x (x ∈ A) (x ∈ A') := by
    simp only [fun A : Finset Γ => sum_big (plus a b τ) fun x => f x (x ∈ A)]
    --> ⊢ … = ∑ x ∈ (plus a b τ).powerset, big fun x_1 => (if x_1 ∈ plus a b τ then 1 else 0) • f x_1 (decide (x_1 ∈ x)) true + f x_1 (decide (x_1 ∈ x)) false
    rw [sum_big _ fun x p => site m (s x p), sum_big _ fun x p => _ • f x p true + f x p false]
    --> ⊢ (big fun x => (if x ∈ plus a b τ then 1 else 0) • site m (s x true) + site m (s x false)) = big fun x => (if x ∈ plus a b τ then 1 else 0) • ((if x ∈ plus a b τ then 1 else 0) • f x true true + f x true false) + ((if x ∈ plus a b τ then 1 else 0) • f x false true + f x false false)
    refine congrArg _ (funext fun x => ?_)
    --> x : Γ
    --> ⊢ (if x ∈ plus a b τ then 1 else 0) • site m (s x true) + site m (s x false) = (if x ∈ plus a b τ then 1 else 0) • ((if x ∈ plus a b τ then 1 else 0) • f x true true + f x true false) + ((if x ∈ plus a b τ then 1 else 0) • f x false true + f x false false)
    have := mt ((mem_plus a b (τ := τ) (x := x)).1 · |>.1)
    --> this : ¬x ∉ τ → x ∉ plus a b τ
    by_cases h : x ∈ τ <;> by_cases h' : x ∈ plus a b τ <;>
      simp [f, s, h, h', site, Sym.ap, ← Matrix.ext_iff, Fin.forall_fin_succ] at this ⊢
  simpa [f, s, big_single, sum_mulVec, dotProduct_sum, single_mulVec_eq, mul_assoc, mul_comm (ψ _)] using! congrArg (φ ⬝ᵥ · *ᵥ ψ) this

theorem layer_plain : layer a b bond (site plain) = diagonal (W a b) := by
  have e : ∀ i, site plain i = single i i (wt i) := by simp [site, plain, wt, ← Matrix.ext_iff, Fin.forall_fin_succ]
  simp [layer, e, big_single, ← sum_single_eq_diagonal, W, bonds, prod_mul_distrib, mul_comm]

theorem M_plain (φ ψ : (Γ → Fin 3) → ℝ) : M a b plain φ ψ = J a b φ ψ := by
  simp [← M_layer, layer_plain, X3.J, dotProduct, mulVec_diagonal, mul_left_comm]

theorem TT_right (φ : (Γ → Fin 3) → ℝ) : (big fun _ => of bond) *ᵥ layer a b bond (site plain) *ᵥ φ = TT a b φ := by
  ext; /-> x✝ : Γ → Fin 3  ⊢ ((big fun x => of bond) *ᵥ layer a b bond (site plain) *ᵥ φ) x✝ = TT a b φ x✝ -/ simp [layer_plain, TT, mulVec, dotProduct, diagonal, big, mul_left_comm]

theorem TT_left (φ : (Γ → Fin 3) → ℝ) : φ ᵥ* layer a b bond (site plain) ᵥ* (big fun _ => of bond) = TT a b φ := by
  rw [← TT_right, ← mulVec_transpose, ← mulVec_transpose, layer_plain, diagonal_transpose]
  --> ⊢ (big fun x => of bond)ᵀ *ᵥ diagonal (W a b) *ᵥ φ = (big fun x => of bond) *ᵥ diagonal (W a b) *ᵥ φ
  exact congrArg₂ _ (by ext; simp only [big, transpose_apply, of_apply, bond_eq, and_comm]) rfl

noncomputable def stack (m : ℕ → X3.Sym) (n : ℕ) : Matrix (Γ → Fin 3) (Γ → Fin 3) ℝ :=
  layer a b (fun i k : Fin (3 ^ (n + 1)) => ∏ l ∈ range (n + 1), bond (.ofNat 3 (i / 3 ^ l)) (.ofNat 3 (k / 3 ^ l))) (column m · n)

theorem stack_zero (m : ℕ → X3.Sym) : stack a b m 0 = layer a b bond (site (m 0)) :=
  congrArg₂ (layer (I := Fin 3) a b) (by ext i k; simp) (funext fun i => by simp [column])

theorem column_add (m : ℕ → X3.Sym) (i n k : ℕ) : column m (i + 3 ^ (n + 1) * k) n = column m i n := by
  induction n generalizing k with
  --> ⊢ column m (i + 3 ^ (0 + 1) * k) 0 = column m i 0
  | zero => simp [column, Fin.ofNat]
  --> ih : ∀ (k : ℕ), column m (i + 3 ^ (n + 1) * k) n = column m i n
  --> ⊢ column m (i + 3 ^ (n + 1 + 1) * k) (n + 1) = column m i (n + 1)
  | succ n ih => simp [column, Fin.ofNat, pow_succ 3 (n + 1), mul_assoc 3, mul_assoc (3 ^ _), ih, Nat.add_mul_div_left]

theorem stack_succ (m : ℕ → X3.Sym) (n : ℕ) :
    stack a b m (n + 1) = stack a b m n * (big fun _ => of bond) * layer a b bond (site (m (n + 1))) := by
  obtain ⟨f, hf⟩ : ∃ f : Fin 3 × Fin (3 ^ (n + 1)) ≃ Fin (3 ^ (n + 1 + 1)), ∀ p, (f p).1 = p.2 + 3 ^ (n + 1) * p.1 :=
    ⟨finProdFinEquiv.trans (finCongr (by ring)), fun _ => rfl⟩
  have hi (p) : Fin.ofNat 3 (f p / 3 ^ (n + 1)) = p.1 := by simp [hf, Nat.add_mul_div_left, Nat.div_eq_of_lt]
  have lo (p) : ∀ l ∈ range (n + 1), Fin.ofNat 3 (f p / 3 ^ l) = .ofNat 3 (p.2 / 3 ^ l) := fun l hl => by
    --> p : Fin 3 × Fin (3 ^ (n + 1));  l : ℕ;  hl : l ∈ range (n + 1)
    --> ⊢ Fin.ofNat 3 (↑(f p) / 3 ^ l) = Fin.ofNat 3 (↑p.2 / 3 ^ l)
    obtain ⟨c, e⟩ : 3 ^ (l + 1) ∣ 3 ^ (n + 1) * p.1.1 := (pow_dvd_pow 3 (mem_range.1 hl)).mul_right _
    simp only [Fin.ofNat, ← Nat.mod_mul_right_div_self, hf, e, ← pow_succ, Nat.add_mul_mod_self_left]
  rw [stack, stack, layer_mul, layer_map a b f 1 1, one_pow, one_smul]
  --> ⊢ ∀ (e e' : Fin 3 × Fin (3 ^ (n + 1))), (∏ l ∈ range (n + 1), bond (Fin.ofNat 3 (↑e.2 / 3 ^ l)) (Fin.ofNat 3 (↑e'.2 / 3 ^ l))) * bond e.1 e'.1 = 1 * ∏ l ∈ range (n + 1 + 1), bond (Fin.ofNat 3 (↑(f e) / 3 ^ l)) (Fin.ofNat 3 (↑(f e') / 3 ^ l))
  · simp +contextual only [prod_range_succ _ (n + 1), hi, lo, one_mul, implies_true]
  --> ⊢ ∀ (i : Fin (3 ^ (n + 1 + 1))) (s t : Fin 3), 1 ^ 2 * ∑ e with f e = i, (column m (↑e.2) n * of bond * site (m (n + 1)) e.1) s t = 1 * column m (↑i) (n + 1) s t
  · simp only [← f.forall_congr_right, column, hi]; /-> ⊢ ∀ (a : Fin 3 × Fin (3 ^ (n + 1))) (s t : Fin 3), 1 ^ 2 * ∑ e with f e = f a, … = 1 * (column m (↑(f a)) n * of bond * site (m (n + 1)) a.1) s t -/ simp [hf, column_add, filter_eq']

theorem stack_plain (m : X3.Sym) (q r : ℕ) (φ ψ : (Γ → Fin 3) → ℝ) :
    φ ⬝ᵥ stack a b (fun l => if l = q then m else plain) (q + r) *ᵥ ψ = M a b m ((TT a b)^[q] φ) ((TT a b)^[r] ψ) := by
  induction r generalizing ψ with
  --> ih : ∀ (ψ : (Γ → Fin 3) → ℝ), φ ⬝ᵥ stack a b (fun l => if l = q then m else plain) (q + r) *ᵥ ψ = M a b m ((TT a b)^[q] φ) ((TT a b)^[r] ψ)
  --> ⊢ φ ⬝ᵥ stack a b … (q + (r + 1)) *ᵥ ψ = M a b m ((TT a b)^[q] φ) ((TT a b)^[r + 1] ψ)
  | succ r ih => rw [← add_assoc, stack_succ, if_neg (by omega), ← mulVec_mulVec, ← mulVec_mulVec, TT_right, ih]; /-> ⊢ M a b m ((TT a b)^[q] φ) ((TT a b)^[r] (TT a b ψ)) = M a b m ((TT a b)^[q] φ) ((TT a b)^[r + 1] ψ) -/ rfl
  | zero =>
    --> ⊢ φ ⬝ᵥ stack a b (fun l => if l = q then m else plain) (q + 0) *ᵥ ψ = M a b m ((TT a b)^[q] φ) ((TT a b)^[0] ψ)
    have e (n) (h : n ≤ q) : φ ᵥ* stack a b (fun l => if l = q then m else plain) n =
        (TT a b)^[n] φ ᵥ* layer a b bond (site (if n = q then m else plain)) := by
      induction n with
      --> h : 0 ≤ q
      --> ⊢ φ ᵥ* stack a b … 0 = (TT a b)^[0] φ ᵥ* layer a b bond (site (if 0 = q then m else plain))
      | zero => rw [stack_zero]; /-> ⊢ φ ᵥ* … = (TT a b)^[0] φ ᵥ* layer a b bond (site (if 0 = q then m else plain)) -/ rfl
      | succ n ih =>
        --> ih : n ≤ q → φ ᵥ* stack a b (fun l => if l = q then m else plain) n = (TT a b)^[n] φ ᵥ* layer a b bond (site (if n = q then m else plain))
        --> h : n + 1 ≤ q
        --> ⊢ φ ᵥ* stack a b … (n + 1) = (TT a b)^[n + 1] φ ᵥ* layer a b bond (site (if n + 1 = q then m else plain))
        rw [stack_succ, ← vecMul_vecMul, ← vecMul_vecMul, ih (by omega), if_neg (by omega), TT_left, Function.iterate_succ_apply']
    rw [dotProduct_mulVec, add_zero, e q le_rfl, if_pos rfl, ← dotProduct_mulVec, M_layer]; /-> ⊢ M a b m ((TT a b)^[q] φ) ψ = M a b m ((TT a b)^[q] φ) ((TT a b)^[0] ψ) -/ rfl

theorem Z_slab (c : Cap (Fin 3) D) {k : Core (Fin 3) E B} {m : X3.Sym} {q r : ℕ} {z : ℝ}
    (h : IsStack k (fun l => if l = q then m else plain) (q + r) z) (L1 L2 : ℕ) [NeZero L1] [NeZero L2] :
    letI a : ZMod L1 × ZMod L2 := (1, 0)
    letI b : ZMod L1 × ZMod L2 := (0, 1)
    (slab c k).Z L1 L2 = z ^ (L1 * L2) * M a b m ((TT a b)^[q] (c.ev a b)) ((TT a b)^[r] (c.ev a b)) := by
  obtain ⟨code, κ, lt, hG, hw⟩ := h
  --> code : E → ℕ;  κ : ℝ;  lt : ∀ (e : E), code e < 3 ^ (q + r + 1)
  --> hG : ∀ (e e' : E), ∑ a, k.U e a * k.j a * k.U e' a = κ * ∏ l ∈ range (q + r + 1), bond (Fin.ofNat 3 (code e / 3 ^ l)) (Fin.ofNat 3 (code e' / 3 ^ l))
  --> hw : ∀ i < 3 ^ (q + r + 1), ∀ (s t : Fin 3), κ ^ 2 * ∑ e with code e = i ∧ k.top e = s ∧ k.bot e = t, k.w e = z * column (fun l => if l = q then m else plain) i (q + r) s t
  rw [Net.Z, contract_slab, ← stack_plain, stack, layer_map _ _ (fun e => Fin.mk _ (lt e)) κ z, smul_mulVec, dotProduct_smul,
    Fintype.card_prod, ZMod.card, ZMod.card, smul_eq_mul]
  --> ⊢ ∀ (e e' : E), ∑ i, k.U e i * k.j i * k.U e' i = κ * ∏ l ∈ range (q + r + 1), bond (Fin.ofNat 3 (↑⟨code e, ⋯⟩ / 3 ^ l)) (Fin.ofNat 3 (↑⟨code e', ⋯⟩ / 3 ^ l))
  · exact hG
  --> ⊢ ∀ (i : Fin (3 ^ (q + r + 1))) (s t : Fin 3), κ ^ 2 * ∑ e with ⟨code e, ⋯⟩ = i, single (k.top e) (k.bot e) (k.w e) s t = z * column (fun l => if l = q then m else plain) (↑i) (q + r) s t
  · simp [← hw, sum_filter, single, ite_and, Fin.ext_iff]

theorem symm_slab {c : Cap S D} {k : Core S E B} {σ : D → ℝ} [Nonempty S] (hc : ∀ s, Net.Symm ⟨c.A s, c.j⟩ σ)
    (hk : ∀ a, k.j a * k.j a = 1) : (slab c k).Symm fun a => σ a.1 * σ a.2.1 := by
  obtain ⟨hj, hσ, -, -⟩ := hc (Classical.arbitrary S)
  --> hj : ∀ (a : D), { T := c.A (Classical.arbitrary S), j := c.j }.j a * { T := c.A (Classical.arbitrary S), j := c.j }.j a = 1
  --> hσ : ∀ (a : D), σ a * σ a = 1
  have hx (s) := (hc s).flipX
  --> hx : ∀ (s : S) (l u r d : D), { T := c.A s, j := c.j }.T r u l d = σ u * σ d * { T := c.A s, j := c.j }.T l u r d
  have hd (s) := (hc s).flipD
  --> hd : ∀ (s : S) (l u r d : D), { T := c.A s, j := c.j }.T d r u l = { T := c.A s, j := c.j }.T l u r d
  dsimp only at hj hx hd
  --> hj : ∀ (a : D), c.j a * c.j a = 1
  --> hx : ∀ (s : S) (l u r d : D), c.A s r u l d = σ u * σ d * c.A s l u r d
  --> hd : ∀ (s : S) (l u r d : D), c.A s d r u l = c.A s l u r d
  refine ⟨fun a => ?_, fun a => ?_, fun l u r d => ?_, fun l u r d => ?_⟩ <;> try simp only [slab, mul_sum]
  --> a : D × D × B  ⊢ c.j a.1 * c.j a.2.1 * k.j a.2.2 * (c.j a.1 * c.j a.2.1 * k.j a.2.2) = 1
  · rw [mul_mul_mul_comm, mul_mul_mul_comm (c.j _), hj, hj, hk]; /-> ⊢ 1 * 1 * 1 = 1 -/ simp
  --> a : D × D × B  ⊢ σ a.1 * σ a.2.1 * (σ a.1 * σ a.2.1) = 1
  · rw [mul_mul_mul_comm, hσ, hσ, mul_one]
  --> l u r d : D × D × B
  --> ⊢ ∑ e, k.w e * (k.U e r.2.2 * k.U e u.2.2 * k.U e l.2.2 * k.U e d.2.2) * (c.A (k.top e) r.1 u.1 l.1 d.1 * c.A (k.bot e) r.2.1 u.2.1 l.2.1 d.2.1) = ∑ i, σ u.1 * σ u.2.1 * (σ d.1 * σ d.2.1) * (k.w i * (k.U i l.2.2 * k.U i u.2.2 * k.U i r.2.2 * k.U i d.2.2) * (c.A (k.top i) l.1 u.1 r.1 d.1 * c.A (k.bot i) l.2.1 u.2.1 r.2.1 d.2.1))
  · exact sum_congr rfl fun _ _ => by rw [hx _ l.1, hx _ l.2.1]; /-> x✝¹ : E;  x✝ : x✝¹ ∈ univ  ⊢ k.w x✝¹ * (k.U x✝¹ r.2.2 * k.U x✝¹ u.2.2 * k.U x✝¹ l.2.2 * k.U x✝¹ d.2.2) * (σ u.1 * σ d.1 * c.A (k.top x✝¹) l.1 u.1 r.1 d.1 * (σ u.2.1 * σ d.2.1 * c.A (k.bot x✝¹) l.2.1 u.2.1 r.2.1 d.2.1)) = σ u.1 * σ u.2.1 * (σ d.1 * σ d.2.1) * (k.w x✝¹ * (k.U x✝¹ l.2.2 * k.U x✝¹ u.2.2 * k.U x✝¹ r.2.2 * k.U x✝¹ d.2.2) * (c.A (k.top x✝¹) l.1 u.1 r.1 d.1 * c.A (k.bot x✝¹) l.2.1 u.2.1 r.2.1 d.2.1)) -/ ring
  --> l u r d : D × D × B
  --> ⊢ ∑ e, k.w e * (k.U e d.2.2 * k.U e r.2.2 * k.U e u.2.2 * k.U e l.2.2) * (c.A (k.top e) d.1 r.1 u.1 l.1 * c.A (k.bot e) d.2.1 r.2.1 u.2.1 l.2.1) = ∑ e, k.w e * (k.U e l.2.2 * k.U e u.2.2 * k.U e r.2.2 * k.U e d.2.2) * (c.A (k.top e) l.1 u.1 r.1 d.1 * c.A (k.bot e) l.2.1 u.2.1 r.2.1 d.2.1)
  · exact sum_congr rfl fun _ _ => by rw [hd _ l.1, hd _ l.2.1]; /-> x✝¹ : E;  x✝ : x✝¹ ∈ univ  ⊢ k.w x✝¹ * (k.U x✝¹ d.2.2 * k.U x✝¹ r.2.2 * k.U x✝¹ u.2.2 * k.U x✝¹ l.2.2) * (c.A (k.top x✝¹) l.1 u.1 r.1 d.1 * c.A (k.bot x✝¹) l.2.1 u.2.1 r.2.1 d.2.1) = k.w x✝¹ * (k.U x✝¹ l.2.2 * k.U x✝¹ u.2.2 * k.U x✝¹ r.2.2 * k.U x✝¹ d.2.2) * (c.A (k.top x✝¹) l.1 u.1 r.1 d.1 * c.A (k.bot x✝¹) l.2.1 u.2.1 r.2.1 d.2.1) -/ ring

end Stack
end

section -- Spin.Slab
/-! The five spin models are the five quantities of Part 3D. -/
namespace Spin.Pf
open Finset Matrix Numerics Stack X3
set_option maxHeartbeats 200000
noncomputable section

variable {Γ I I' I'' : Type} [Fintype I] [Fintype I'] [Fintype I''] [AddCommGroup Γ] [Fintype Γ] [DecidableEq Γ] (a b : Γ) {n : ℕ}

def ket (G : I → I → ℝ) (u : I → Fin 3 → ℝ) : (Γ → Fin 3) → ℝ := ∑ ε, bonds a b G ε • fun η => ∏ x, u (ε x) (η x)

omit [AddCommGroup Γ] in
theorem dot_prod (u v : Γ → Fin 3 → ℝ) : (fun η : Γ → _ => ∏ x, u x (η x)) ⬝ᵥ (fun η => ∏ x, v x (η x)) = ∏ x, u x ⬝ᵥ v x := by
  simp only [dotProduct, Fintype.prod_sum, prod_mul_distrib]

theorem big_ket (A) (G : I → I → ℝ) (u) : big A *ᵥ ket a b G u = ∑ ε, bonds a b G ε • fun η : Γ → _ => ∏ x, (A x *ᵥ u (ε x)) (η x) := by
  simp only [ket, mulVec_sum, mulVec_smul]
  --> ⊢ (∑ x, bonds a b G x • big A *ᵥ fun η => ∏ x_1, u (x x_1) (η x_1)) = …
  exact sum_congr rfl fun _ _ => congrArg _ (funext fun _ => dot_prod ..)

theorem ket_layer (G : I → I → ℝ) (G' : I' → I' → ℝ) (G'' : I'' → I'' → ℝ) (u w v) :
    ket a b G u ⬝ᵥ layer a b G' w *ᵥ ket a b G'' v = layer (S := Unit) a b (fun p q : I × I' × I'' => G p.1 q.1 * G' p.2.1 q.2.1 * G'' p.2.2 q.2.2)
      (fun p => of fun _ _ => u p.1 ⬝ᵥ w p.2.1 *ᵥ v p.2.2) 0 0 := by
  rw [ket, sum_dotProduct]
  --> ⊢ ∑ i, (bonds a b G i • fun η => ∏ x, u (i x) (η x)) ⬝ᵥ layer a b G' w *ᵥ ket a b G'' v = …
  simp only [layer, sum_mulVec, smul_mulVec, big_ket, dotProduct_sum, dotProduct_smul, smul_dotProduct, dot_prod, sum_pairs]
  --> ⊢ ∑ x, ∑ x_1, bonds a b G' x_1 • ∑ x_2, bonds a b G'' x_2 • bonds a b G x • ∏ x_3, u (x x_3) ⬝ᵥ w (x_1 x_3) *ᵥ v (x_2 x_3) = (∑ x, ∑ x_1, ∑ x_2, (bonds a b … fun x_3 => (x x_3, x_1 x_3, x_2 x_3)) • big fun x_3 => of fun x_4 x_5 => u (x x_3) ⬝ᵥ w (x_1 x_3) *ᵥ v (x_2 x_3)) 0 0
  simp only [Matrix.sum_apply, Matrix.smul_apply, big, of_apply, smul_eq_mul, mul_sum, bonds, prod_mul_distrib]
  exact sum_congr rfl fun _ _ => sum_congr rfl fun _ _ => sum_congr rfl fun _ _ => by ring

def cap (l : ℕ) := ket a b (fun c d : Fin (sp_dim 0 0) => sp_edge l c d) fun c s => sp_ket l c s

theorem sp_bond_eq (s t : Fin 3) : sp_bond s t = bond s t := by fin_cases s <;> fin_cases t <;> simp [sp_bond, bond]

theorem cap_one : cap a b 1 = W a b * cap a b 0 := by
  ext η
  --> η : Γ → Fin 3  ⊢ cap a b 1 η = (W a b * cap a b 0) η
  simp only [cap, ket, Pi.mul_apply, Finset.sum_apply, Pi.smul_apply, smul_eq_mul, mul_sum]
  --> ⊢ ∑ x, bonds a b (fun c d => sp_edge 1 ↑c ↑d) x * ∏ x_1, sp_ket 1 ↑(x x_1) ↑(η x_1) = ∑ i, W a b η * (bonds a b (fun c d => sp_edge 0 ↑c ↑d) i * ∏ x, sp_ket 0 ↑(i x) ↑(η x))
  refine sum_congr rfl fun ε _ => ?_
  --> ε : Γ → Fin (sp_dim 0 0);  x✝ : ε ∈ univ
  --> ⊢ bonds a b (fun c d => sp_edge 1 ↑c ↑d) ε * ∏ x, sp_ket 1 ↑(ε x) ↑(η x) = W a b η * (bonds a b (fun c d => sp_edge 0 ↑c ↑d) ε * ∏ x, sp_ket 0 ↑(ε x) ↑(η x))
  by_cases h : ∀ x, η x = sp_type (ε x) % 3
  --> h : ∀ (x : Γ), ↑(η x) = sp_type ↑(ε x) % 3
  · have e (i : Fin 3) : wt i = if i.1 = 2 then -1 else 1 := by fin_cases i <;> rfl
    simp only [W, bonds, ← prod_mul_distrib]
    --> ⊢ ∏ x, sp_edge 1 ↑(ε x) ↑(ε (x + a)) * sp_edge 1 ↑(ε x) ↑(ε (x + b)) * sp_ket 1 ↑(ε x) ↑(η x) = ∏ x, wt (η x) * (bond (η x) (η (x + a)) * bond (η x) (η (x + b))) * (sp_edge 0 ↑(ε x) ↑(ε (x + a)) * sp_edge 0 ↑(ε x) ↑(ε (x + b)) * sp_ket 0 ↑(ε x) ↑(η x))
    exact prod_congr rfl fun _ _ => by simp [sp_edge, sp_ket, ← h, sp_bond_eq, ← e]; /-> x✝ : x✝¹ ∈ univ  ⊢ sp_k ↑(ε x✝¹) ↑(ε (x✝¹ + a)) * bond (η x✝¹) (η (x✝¹ + a)) * (sp_k ↑(ε x✝¹) ↑(ε (x✝¹ + b)) * bond (η x✝¹) (η (x✝¹ + b))) * (sp_wc ↑(ε x✝¹) * wt (η x✝¹)) = wt (η x✝¹) * (bond (η x✝¹) (η (x✝¹ + a)) * bond (η x✝¹) (η (x✝¹ + b))) * (sp_k ↑(ε x✝¹) ↑(ε (x✝¹ + a)) * sp_k ↑(ε x✝¹) ↑(ε (x✝¹ + b)) * sp_wc ↑(ε x✝¹)) -/ ring
  --> h : ¬∀ (x : Γ), ↑(η x) = sp_type ↑(ε x) % 3
  · obtain ⟨x, h⟩ := not_forall.1 h
    --> x : Γ;  h : ¬↑(η x) = sp_type ↑(ε x) % 3
    rw [prod_eq_zero (mem_univ x), prod_eq_zero (mem_univ x)] <;> simp [sp_ket, h]

theorem cap_two : (big fun _ => of bond) *ᵥ cap a b 1 = cap a b 2 := by
  simp only [cap, big_ket]
  --> ⊢ (∑ ε, bonds a b (fun c d => sp_edge 1 ↑c ↑d) ε • fun η => ∏ x, (of bond *ᵥ fun s => sp_ket 1 ↑(ε x) ↑s) (η x)) = ket a b (fun c d => sp_edge 2 ↑c ↑d) fun c s => sp_ket 2 ↑c ↑s
  refine congrArg (ket a b _) (funext₂ fun c s => ?_ : (fun c : Fin _ => of bond *ᵥ fun s => sp_ket 1 c s) = _)
  --> c : Fin (sp_dim 0 0);  s : Fin 3  ⊢ (of bond *ᵥ fun s => sp_ket 1 ↑c ↑s) s = sp_ket 2 ↑c ↑s
  simp only [sp_ket, one_pos, two_pos, true_and, ← Fin.val_ofNat 3, Fin.val_inj, sp_bond_eq]
  --> ⊢ (of bond *ᵥ fun s => (if 1 = 2 then bond s (Fin.ofNat 3 (sp_type ↑c)) else ↑(if s = Fin.ofNat 3 (sp_type ↑c) then 1 else 0)) * (sp_wc ↑c * if ↑(Fin.ofNat 3 (sp_type ↑c)) = 2 then -1 else 1)) s = (if True then bond s (Fin.ofNat 3 (sp_type ↑c)) else ↑(if s = Fin.ofNat 3 (sp_type ↑c) then 1 else 0)) * (sp_wc ↑c * if ↑(Fin.ofNat 3 (sp_type ↑c)) = 2 then -1 else 1)
  generalize (sp_wc c * _ : ℝ) = w
  --> w : ℝ  ⊢ (of bond *ᵥ fun s => … * w) s = … * w
  simp [mulVec, dotProduct]

theorem TT_cap : TT a b (cap a b 0) = cap a b 2 := by
  ext; /-> x✝ : Γ → Fin 3  ⊢ TT a b (cap a b 0) x✝ = cap a b 2 x✝ -/ simp [← cap_two, cap_one, TT, mulVec, dotProduct, big, mul_left_comm]

theorem Z_layer (sh : Shape n) (h : sp_stack n = 1) : (model n).Z a b = sp_z n ^ Fintype.card Γ *
    cap a b (sp_level n 0) ⬝ᵥ layer a b bond (fun i => of fun s t : Fin 3 => sp_site n i s t) *ᵥ cap a b (sp_level n 2) := by
  obtain ⟨-, K, w⟩ := holds h
  --> K : ∀ f < 3, (sp_dim n f ≤ if f = 1 then 3 else sp_dim 0 0) ∧ ∀ a < sp_dim n f, ∀ b < sp_dim n f, sp_real (sp_K n f a b) = if f = 1 then sp_bond a b else sp_edge (sp_level n f) a b
  --> w : ∀ a < sp_dim 0 0, ∀ b < 3, ∀ c < sp_dim 0 0, (∑ e ∈ range (en_states n), if sp_digit n e 0 = a ∧ sp_digit n e 1 = b ∧ sp_digit n e 2 = c then sp_real (sp_w n e) else 0) = sp_z n * ∑ s ∈ range 3, sp_ket (sp_level n 0) a s * ∑ t ∈ range 3, sp_site n b s t * sp_ket (sp_level n 2) c t
  let d (e : Fin _) (f : Fin 3) := Fin.mk _ ((sh.digit_lt _ e.2 _ f.2).trans_le (K _ f.2).1)
  rw [cap, cap, ket_layer]
  --> ⊢ (model n).Z a b = sp_z n ^ Fintype.card Γ * layer a b (fun p q => sp_edge (sp_level n 0) ↑p.1 ↑q.1 * bond p.2.1 q.2.1 * sp_edge (sp_level n 2) ↑p.2.2 ↑q.2.2) (fun p => of fun x x_1 => (fun s => sp_ket (sp_level n 0) ↑p.1 ↑s) ⬝ᵥ (of fun s t => sp_site n ↑p.2.1 ↑s ↑t) *ᵥ fun s => sp_ket (sp_level n 2) ↑p.2.2 ↑s) 0 0
  refine .trans ?_ (congrFun₂ (layer_map a b (I := Fin _ × Fin 3 × Fin _) (G' := (model n).K) (w' := fun e => of fun _ _ => (model n).w e)
    (fun e => (d e 0, d e 1, d e 2)) 1 _ (fun e e' => ?_) fun i _ _ => .trans ?_ (w _ i.1.2 _ i.2.1.2 _ i.2.2.2)) 0 0)
  --> ⊢ (model n).Z a b = layer a b (model n).K (fun e => of fun x x_1 => (model n).w e) 0 0
  · simp only [Model.Z, layer, Matrix.sum_apply, prod_mul_distrib (f := fun _ => (model n).w _)]
    --> ⊢ ∑ x, (∏ x_1, (model n).w (x x_1)) * ∏ x_1, (model n).K (x x_1) (x (x_1 + a)) * (model n).K (x x_1) (x (x_1 + b)) = ∑ c, (bonds a b (model n).K c • big fun x => of fun x_1 x_2 => (model n).w (c x)) 0 0
    exact sum_congr rfl fun _ _ => mul_comm ..
  --> e e' : Fin (en_states n)
  --> ⊢ (model n).K e e' = 1 * (sp_edge (sp_level n 0) ↑(d e 0, d e 1, d e 2).1 ↑(d e' 0, d e' 1, d e' 2).1 * bond (d e 0, d e 1, d e 2).2.1 (d e' 0, d e' 1, d e' 2).2.1 * sp_edge (sp_level n 2) ↑(d e 0, d e 1, d e 2).2.2 ↑(d e' 0, d e' 1, d e' 2).2.2)
  · refine (prod_congr rfl fun f hf => have hf := mem_range.1 hf; (K f hf).2 _ (sh.digit_lt _ e.2 f hf) _ (sh.digit_lt _ e'.2 f hf)).trans ?_
    --> ⊢ (∏ f ∈ range 3, if f = 1 then sp_bond (sp_digit n (↑e) f) (sp_digit n (↑e') f) else sp_edge (sp_level n f) (sp_digit n (↑e) f) (sp_digit n (↑e') f)) = …
    rw [← sp_bond_eq, one_mul, prod_range, Fin.prod_univ_three]; rfl
  --> i : Fin (if ↑0 = 1 then 3 else sp_dim 0 0) × Fin 3 × Fin (if ↑2 = 1 then 3 else sp_dim 0 0)
  --> x✝¹ x✝ : Unit
  --> ⊢ 1 ^ 2 * ∑ e with (d e 0, d e 1, d e 2) = i, of (fun x x_1 => (model n).w e) x✝¹ x✝ = ∑ e ∈ range (en_states n), if sp_digit n e 0 = ↑i.1 ∧ sp_digit n e 1 = ↑i.2.1 ∧ sp_digit n e 2 = ↑i.2.2 then sp_real (sp_w n e) else 0
  · rw [one_pow, one_mul, sum_filter, sum_range]
    --> ⊢ (∑ a, if (d a 0, d a 1, d a 2) = i then of (fun x x_1 => (model n).w a) x✝¹ x✝ else 0) = ∑ i_1, if sp_digit n (↑i_1) 0 = ↑i.1 ∧ sp_digit n (↑i_1) 1 = ↑i.2.1 ∧ sp_digit n (↑i_1) 2 = ↑i.2.2 then sp_real (sp_w n ↑i_1) else 0
    exact sum_congr rfl fun _ _ => if_congr (by simp only [Prod.ext_iff, Fin.ext_iff]; rfl) rfl rfl

theorem Z_five (sh : ∀ n < 5, Shape n) (h : Spin.Cap.Facts) : letI m : X3.Sym := ⟨x3_m 0, x3_m 1, x3_m 2⟩
    ∃ φ, ∀ n : Fin 5, 0 < sp_z n ∧ (model n).Z a b = sp_z n ^ Fintype.card Γ *
      ![J a b φ φ, J a b φ (TT a b φ), M a b m φ φ, M a b m φ (TT a b φ), M a b m (TT a b φ) (TT a b φ)] n := by
  refine ⟨cap a b 0, fun n => ⟨(holds (h.1 _ n.2)).1, (Z_layer a b (sh _ n.2) (h.1 _ n.2)).trans (congrArg _ ?_)⟩⟩
  --> n : Fin 5
  --> ⊢ cap a b (sp_level (↑n) 0) ⬝ᵥ (layer a b bond fun i => of fun s t => sp_site ↑n ↑i ↑s ↑t) *ᵥ cap a b (sp_level (↑n) 2) = ![X3.J a b (cap a b 0) (cap a b 0), X3.J a b (cap a b 0) (TT a b (cap a b 0)), M a b … (cap a b 0) (cap a b 0), M a b … (cap a b 0) (TT a b (cap a b 0)), M a b … (TT a b (cap a b 0)) (TT a b (cap a b 0))] n
  have e {n} (h : n ≠ 1) : ∀ i : Fin 3, (of fun s t : Fin 3 => sp_site n i s t) = site (if n = 0 then plain else ⟨x3_m 0, x3_m 1, x3_m 2⟩) i := by
    simp only [sp_site, h, if_false]
    --> ⊢ ∀ (i : Fin 3), (of fun s t => if ↑i < 2 then ↑(if ↑s = ↑i ∧ ↑t = ↑i then 1 else 0) else if ↑s = 1 ∨ ↑t = 1 then 0 else (if n = 0 then 1 - ↑((↑s + ↑t) / 2) else x3_m ((↑s + ↑t) / 2)) - ↑(if ↑s + ↑t = 0 then 1 else 0)) = …
    split <;> simp [site, plain, ← Matrix.ext_iff, Fin.forall_fin_succ]
  have e1 : layer a b bond (fun i => of fun s t : Fin 3 => sp_site 1 i s t) = big fun _ => of bond := by
    have := layer_map a b (G := bond) (w := fun i => of fun s t : Fin 3 => sp_site 1 i s t) (G' := 1) (w' := fun _ : Unit => of bond) 0 1 1
      (by simp [bond]) (by simp [sum_filter, sp_site, sp_bond_eq, eq_comm, -sum_const, -filter_const])
    --> this : (layer a b 1 fun x => of bond) = 1 ^ Fintype.card Γ • layer a b bond fun i => of fun s t => sp_site 1 ↑i ↑s ↑t
    rw [one_pow, one_smul] at this
    --> this : (layer a b 1 fun x => of bond) = layer a b bond fun i => of fun s t => sp_site 1 ↑i ↑s ↑t
    rw [← this]; /-> ⊢ (layer a b 1 fun x => of bond) = big fun x => of bond -/ simp [layer, bonds]
  --> e1 : (layer a b bond fun i => of fun s t => sp_site 1 ↑i ↑s ↑t) = big fun x => of bond
  fin_cases n <;> simp [sp_level, e, e1, M_layer, M_plain, cap_two, ← TT_cap]
  --> ⊢ cap a b 1 ⬝ᵥ TT a b (cap a b 0) = X3.J a b (cap a b 0) (TT a b (cap a b 0))
  · simp [cap_one, dotProduct, X3.J, mul_assoc]
  --> ⊢ M a b … (TT a b (cap a b 0)) (cap a b 0) = …
  · exact sum_congr rfl fun _ _ => Mloc_comm ..

end
end Spin.Pf
end

section -- X3.Paths
/-! Sums over the configurations of a slab are matrix products. -/
namespace X3
open Finset Matrix Function

noncomputable section

variable {Γ : Type} [AddCommGroup Γ] [Fintype Γ] [DecidableEq Γ] (a b : Γ)

def lay {N : ℕ} (O : Finset (Fin N × Γ)) (t : ℕ) : Finset Γ := {y | ∃ h : t < N, (⟨t, h⟩, y) ∈ O}

theorem mem_lay {N : ℕ} {O : Finset (Fin N × Γ)} {u : Fin N × Γ} : u ∈ O ↔ u.2 ∈ lay O u.1 := by simp [lay]

def unlay (N : ℕ) (ω : ℕ → Finset Γ) : Finset (Fin N × Γ) := {u | u.2 ∈ ω u.1}

theorem lay_unlay (N : ℕ) (ω : ℕ → Finset Γ) (t : ℕ) : lay (unlay N ω) t = if t < N then ω t else ∅ := by
  ext; /-> a✝ : Γ  ⊢ a✝ ∈ lay (unlay N ω) t ↔ a✝ ∈ if t < N then ω t else ∅ -/ by_cases h : t < N <;> simp [lay, unlay, h]

theorem lay_of_le {N t : ℕ} (O : Finset (Fin N × Γ)) (h : ¬t < N) : lay O t = ∅ := by simp [lay, h]

theorem lay_ext {N : ℕ} {O O' : Finset (Fin N × Γ)} (h : ∀ t < N, lay O t = lay O' t) : O = O' := by
  ext u; /-> u : Fin N × Γ  ⊢ u ∈ O ↔ u ∈ O' -/ rw [mem_lay, mem_lay, h _ u.1.2]

theorem lay_tog {N t : ℕ} {u : Fin N × Γ} (h : t ≠ u.1) (O : Finset (Fin N × Γ)) : lay (tog u O) t = lay O t := by
  simp [lay, mem_tog, Prod.ext_iff, Fin.ext_iff, h]

def paths (N : ℕ) (F : (ℕ → Finset Γ) → ℝ) : ℝ := ∑ O : Finset (Fin N × Γ), F (lay O)

theorem paths_succ (N : ℕ) (F : (ℕ → Finset Γ) → ℝ) : paths (N + 1) F = paths N fun ω => ∑ τ, F (update ω N τ) := by
  simp only [paths, ← Fintype.sum_prod_type']
  --> ⊢ ∑ O, F (lay O) = ∑ x, F (update (lay x.1) N x.2)
  have e (O : Finset (Fin (N + 1) × Γ)) : update (lay (unlay N (lay O))) N (lay O N) = lay O := funext fun t => by
    --> O : Finset (Fin (N + 1) × Γ);  t : ℕ  ⊢ update (lay (unlay N (lay O))) N (lay O N) t = lay O t
    have := lay_of_le (t := t) O
    --> this : ¬t < N + 1 → lay O t = ∅
    rw [update_apply, lay_unlay]; /-> ⊢ (if t = N then lay O N else if t < N then lay O t else ∅) = lay O t -/ grind
  refine sum_nbij' (fun O => (unlay N (lay O), lay O N)) (fun p => unlay _ (update (lay p.1) N p.2)) (by simp) (by simp)
    (fun O _ => lay_ext fun t ht => ?_) (fun p _ => Prod.ext (lay_ext fun t ht => ?_) ?_) (by simp [e])
  --> O : Finset (Fin (N + 1) × Γ);  x✝ : O ∈ univ;  t : ℕ;  ht : t < N + 1
  --> ⊢ lay (unlay (N + 1) (update (lay (unlay N (lay O), lay O N).1) N (unlay N (lay O), lay O N).2)) t = lay O t
  · simp only [e, lay_unlay, ht, if_true]
  --> p : Finset (Fin N × Γ) × Finset Γ;  x✝ : p ∈ univ;  t : ℕ;  ht : t < N
  --> ⊢ lay (unlay N (lay (unlay (N + 1) (update (lay p.1) N p.2))), lay (unlay (N + 1) (update (lay p.1) N p.2)) N).1 t = lay p.1 t
  · simp [lay_unlay, ht, ht.le, ht.ne]
  --> p : Finset (Fin N × Γ) × Finset Γ;  x✝ : p ∈ univ
  --> ⊢ (unlay N (lay (unlay (N + 1) (update (lay p.1) N p.2))), lay (unlay (N + 1) (update (lay p.1) N p.2)) N).2 = p.2
  · simp [lay_unlay]

def Adm (n m : ℕ) (ω : ℕ → Finset Γ) : Prop := ∀ t, n ≤ t → t < m → Tri a b (ω t) (ω (t + 1)) (ω (t + 2))

/-- The weight `w` on the layers up to `n + 1` has marginal `α` on the layers `n + 1, n`. -/
structure Marg (n : ℕ) (w : (ℕ → Finset Γ) → ℝ) (α : State Γ → ℝ) : Prop where
  dep : ∀ j, n + 1 < j → ∀ ω τ, w (update ω j τ) = w ω
  eq : ∀ β, paths (n + 2) (fun ω => w ω * β (ω n, ω (n + 1))) = pair α β

theorem marg_zero : Marg (Γ := Γ) 0 (fun _ => 1) 1 := by
  refine ⟨by simp, fun β => ?_⟩
  --> β : State Γ → ℝ  ⊢ (paths (0 + 2) fun ω => 1 * β (ω 0, ω (0 + 1))) = pair 1 β
  rw [paths_succ, paths_succ]
  --> ⊢ (paths 0 fun ω => ∑ τ, ∑ τ_1, 1 * β (update (update ω 0 τ) 1 τ_1 0, update (update ω 0 τ) 1 τ_1 (0 + 1))) = pair 1 β
  simp [paths, pair, Fintype.sum_prod_type]

variable {n : ℕ} {w : (ℕ → Finset Γ) → ℝ} {α : State Γ → ℝ}

theorem Marg.mul (h : Marg n w α) (f : State Γ → ℝ) : Marg n (fun ω => w ω * f (ω (n + 1), ω n)) (α * f) := by
  refine ⟨fun j hj ω τ => ?_, fun β => ?_⟩
  --> j : ℕ;  hj : n + 1 < j;  ω : ℕ → Finset Γ;  τ : Finset Γ
  --> ⊢ w (update ω j τ) * f (update ω j τ (n + 1), update ω j τ n) = w ω * f (ω (n + 1), ω n)
  · simp (disch := omega) only [h.dep, update_of_ne]
  --> β : State Γ → ℝ
  --> ⊢ (paths (n + 2) fun ω => w ω * f (ω (n + 1), ω n) * β (ω n, ω (n + 1))) = pair (α * f) β
  · simpa [pair, mul_assoc] using h.eq fun s => f s.swap * β s

theorem Marg.step (h : Marg n w α) (c : Finset Γ → Finset Γ → Finset Γ → ℝ) :
    Marg (n + 1) (fun ω => w ω * c (ω n) (ω (n + 1)) (ω (n + 2))) fun s => ∑ σ, c σ s.2 s.1 * α (s.2, σ) := by
  refine ⟨fun j hj ω τ => ?_, fun β => ?_⟩
  --> j : ℕ;  hj : n + 1 + 1 < j;  ω : ℕ → Finset Γ;  τ : Finset Γ
  --> ⊢ w (update ω j τ) * c (update ω j τ n) (update ω j τ (n + 1)) (update ω j τ (n + 2)) = …
  · simp (disch := omega) only [h.dep, update_of_ne]
  --> β : State Γ → ℝ
  --> ⊢ (paths (n + 1 + 2) fun ω => … * β (ω (n + 1), ω (n + 1 + 1))) = pair (fun s => ∑ σ, c σ s.2 s.1 * α (s.2, σ)) β
  · rw [paths_succ]
    --> ⊢ (paths (n + 2) fun ω => ∑ τ, w (update ω (n + 2) τ) * c (update ω (n + 2) τ n) (update ω (n + 2) τ (n + 1)) (update ω (n + 2) τ (n + 2)) * β (update ω (n + 2) τ (n + 1), update ω (n + 2) τ (n + 1 + 1))) = …
    simp (disch := omega) only [h.dep, update_of_ne, update_self, mul_assoc, ← mul_sum]
    --> ⊢ (paths (n + 2) fun ω => w ω * ∑ i, c (ω n) (ω (n + 1)) i * β (ω (n + 1), i)) = …
    refine (h.eq fun s => ∑ τ, c s.1 s.2 τ * β (s.2, τ)).trans (Eq.symm ?_)
    --> ⊢ pair (fun s => ∑ σ, c σ s.2 s.1 * α (s.2, σ)) β = pair α fun s => ∑ τ, c s.1 s.2 τ * β (s.2, τ)
    simp only [pair, Fintype.sum_prod_type, Prod.swap, sum_mul, mul_sum]
    --> ⊢ ∑ x, ∑ x_1, ∑ x_2, c x_2 x x_1 * α (x, x_2) * β (x, x_1) = ∑ x, ∑ x_1, ∑ x_2, α (x_1, x) * (c x x_1 x_2 * β (x_1, x_2))
    rw [sum_comm_cycle]
    --> ⊢ ∑ z, ∑ x, ∑ y, c z x y * α (x, z) * β (x, y) = ∑ x, ∑ x_1, ∑ x_2, α (x_1, x) * (c x x_1 x_2 * β (x_1, x_2))
    exact sum_congr rfl fun _ _ => sum_congr rfl fun _ _ => sum_congr rfl fun _ _ => by ring

theorem Marg.congr (h : Marg n w α) {w' α'} (e : ∀ ω, w ω = w' ω) (e' : ∀ s, α s = α' s) : Marg n w' α' := by
  rwa [← funext e, ← funext e']

theorem Marg.steps (h : Marg n w α) (k : ℕ) :
    Marg (n + k) (fun ω => w ω * ind (Adm a b n (n + k) ω)) (T a b ^ k *ᵥ α) := by
  induction k with
  --> ⊢ Marg (n + 0) (fun ω => w ω * ind (Adm a b n (n + 0) ω)) (T a b ^ 0 *ᵥ α)
  | zero => exact h.congr (fun ω => by rw [ind_pos (by intro; omega), mul_one]) (by simp)
  | succ k ih =>
    --> ih : Marg (n + k) (fun ω => w ω * ind (Adm a b n (n + k) ω)) (T a b ^ k *ᵥ α)
    --> ⊢ Marg (n + (k + 1)) (fun ω => w ω * ind (Adm a b n (n + (k + 1)) ω)) (T a b ^ (k + 1) *ᵥ α)
    refine (ih.step fun σ τ υ => ind (Tri a b σ τ υ)).congr (fun ω => ?_) fun s => ?_
    --> ω : ℕ → Finset Γ
    --> ⊢ w ω * ind (Adm a b n (n + k) ω) * ind (Tri a b (ω (n + k)) (ω (n + k + 1)) (ω (n + k + 2))) = …
    · rw [mul_assoc, ← ind_and, ind_congr]
      --> ⊢ Adm a b n (n + k) ω ∧ Tri a b (ω (n + k)) (ω (n + k + 1)) (ω (n + k + 2)) ↔ Adm a b n (n + (k + 1)) ω
      unfold Adm; /-> ⊢ (∀ (t : ℕ), n ≤ t → t < n + k → Tri a b (ω t) (ω (t + 1)) (ω (t + 2))) ∧ … ↔ ∀ (t : ℕ), n ≤ t → t < n + (k + 1) → Tri a b (ω t) (ω (t + 1)) (ω (t + 2)) -/ grind
    --> s : State Γ  ⊢ ∑ σ, ind (Tri a b σ s.2 s.1) * (T a b ^ k *ᵥ α) (s.2, σ) = (T a b ^ (k + 1) *ᵥ α) s
    · simp only [pow_succ', ← mulVec_mulVec, T_mulVec, tri_comm a b s.1]

theorem adm_split {i j k : ℕ} (h : i ≤ j) (h' : j ≤ k) (ω : ℕ → Finset Γ) :
    Adm a b i k ω ↔ Adm a b i j ω ∧ Adm a b j k ω := by unfold Adm; /-> ⊢ (∀ (t : ℕ), i ≤ t → t < k → Tri a b (ω t) (ω (t + 1)) (ω (t + 2))) ↔ (∀ (t : ℕ), i ≤ t → t < j → Tri a b (ω t) (ω (t + 1)) (ω (t + 2))) ∧ ∀ (t : ℕ), j ≤ t → t < k → Tri a b (ω t) (ω (t + 1)) (ω (t + 2)) -/ grind

theorem paths_two_point (N k : ℕ) (F G : State Γ → ℝ) :
    paths (N + k + N + 2) (fun ω => ind (Adm a b 0 (N + k + N) ω) * (F (ω (N + 1), ω N) * G (ω (N + k), ω (N + k + 1)))) =
      pair (T a b ^ k *ᵥ (T a b ^ N *ᵥ 1 * F)) (T a b ^ N *ᵥ 1 * G) := by
  have := (((((marg_zero.steps a b N).mul F).steps a b k).mul (G ∘ Prod.swap)).steps a b N).eq 1
  --> this : (paths (0 + N + k + N + 2) fun ω => 1 * ind (Adm a b 0 (0 + N) ω) * F (ω (0 + N + 1), ω (0 + N)) * ind (Adm a b (0 + N) (0 + N + k) ω) * (G ∘ Prod.swap) (ω (0 + N + k + 1), ω (0 + N + k)) * ind (Adm a b (0 + N + k) (0 + N + k + N) ω) * 1 (ω (0 + N + k + N), ω (0 + N + k + N + 1))) = pair (T a b ^ N *ᵥ (T a b ^ k *ᵥ (T a b ^ N *ᵥ 1 * F) * G ∘ Prod.swap)) 1
  rw [pair_T_pow, zero_add] at this
  --> this : (paths (N + k + N + 2) fun ω => 1 * ind (Adm a b 0 N ω) * F (ω (N + 1), ω N) * ind (Adm a b N (N + k) ω) * (G ∘ Prod.swap) (ω (N + k + 1), ω (N + k)) * ind (Adm a b (N + k) (N + k + N) ω) * 1 (ω (N + k + N), ω (N + k + N + 1))) = pair … (T a b ^ N *ᵥ 1)
  refine Eq.trans (congrArg _ (funext fun ω => ?_)) (this.trans (sum_congr rfl fun s _ => ?_))
  --> ω : ℕ → Finset Γ
  --> ⊢ … = 1 * ind (Adm a b 0 N ω) * F (ω (N + 1), ω N) * ind (Adm a b N (N + k) ω) * (G ∘ Prod.swap) (ω (N + k + 1), ω (N + k)) * ind (Adm a b (N + k) (N + k + N) ω) * 1 (ω (N + k + N), ω (N + k + N + 1))
  · rw [adm_split a b (N + k).zero_le (by omega), adm_split a b N.zero_le (by omega)]
    --> ⊢ ind ((Adm a b 0 N ω ∧ Adm a b N (N + k) ω) ∧ Adm a b (N + k) (N + k + N) ω) * … = …
    simp only [ind_and, Function.comp_apply, Prod.swap, Pi.one_apply]; /-> ⊢ ind (Adm a b 0 N ω) * ind (Adm a b N (N + k) ω) * ind (Adm a b (N + k) (N + k + N) ω) * … = … * G (ω (N + k), ω (N + k + 1)) * ind (Adm a b (N + k) (N + k + N) ω) * 1 -/ ring
  --> s : State Γ;  x✝ : s ∈ univ
  --> ⊢ (T a b ^ k *ᵥ (T a b ^ N *ᵥ 1 * F) * G ∘ Prod.swap) (Prod.swap s) * (T a b ^ N *ᵥ 1) s = (T a b ^ k *ᵥ (T a b ^ N *ᵥ 1 * F)) (Prod.swap s) * (T a b ^ N *ᵥ 1 * G) s
  · simp only [Pi.mul_apply, Function.comp_apply, Prod.swap_swap]; /-> ⊢ … * G s * (T a b ^ N *ᵥ 1) s = (T a b ^ k *ᵥ (T a b ^ N *ᵥ 1 * F)) (Prod.swap s) * ((T a b ^ N *ᵥ 1) s * G s) -/ ring

theorem pair_single (s : State Γ) (f : State Γ → ℝ) : pair (Pi.single s.swap 1) f = f s := by
  simp [pair, Pi.single_apply]

theorem T_pow_eq_pair (L : ℕ) (s t : State Γ) :
    (T a b ^ L) s t = pair (T a b ^ L *ᵥ Pi.single s.swap 1) (Pi.single t 1) := by
  rw [pair_T_pow, pair_single]; /-> ⊢ (T a b ^ L) s t = (T a b ^ L *ᵥ Pi.single t 1) s -/ simp

theorem paths_twisted (L : ℕ) (σ : State Γ → State Γ) :
    ∑ s, (T a b ^ L) s (σ s) = paths (L + 2) fun ω => ind ((ω L, ω (L + 1)) = σ (ω 0, ω 1) ∧ Adm a b 0 L ω) := by
  have h (s t : State Γ) := ((marg_zero.mul (Pi.single s.swap 1)).steps a b L).eq (Pi.single t 1)
  --> h : ∀ (s t : State Γ), (paths (0 + L + 2) fun ω => 1 * Pi.single (Prod.swap s) 1 (ω (0 + 1), ω 0) * ind (Adm a b 0 (0 + L) ω) * Pi.single t 1 (ω (0 + L), ω (0 + L + 1))) = pair (T a b ^ L *ᵥ (1 * Pi.single (Prod.swap s) 1)) (Pi.single t 1)
  simp only [one_mul, zero_add] at h
  --> h : ∀ (s t : State Γ), (paths (L + 2) fun ω => Pi.single (Prod.swap s) 1 (ω 1, ω 0) * ind (Adm a b 0 L ω) * Pi.single t 1 (ω L, ω (L + 1))) = pair (T a b ^ L *ᵥ Pi.single (Prod.swap s) 1) (Pi.single t 1)
  simp only [T_pow_eq_pair, ← h, paths]
  --> ⊢ ∑ x, ∑ x_1, Pi.single (Prod.swap x) 1 (lay x_1 1, lay x_1 0) * ind (Adm a b 0 L (lay x_1)) * Pi.single (σ x) 1 (lay x_1 L, lay x_1 (L + 1)) = ∑ x, ind ((lay x L, lay x (L + 1)) = σ (lay x 0, lay x 1) ∧ Adm a b 0 L (lay x))
  refine sum_comm.trans (sum_congr rfl fun O _ => ?_)
  --> O : Finset (Fin (L + 2) × Γ);  x✝ : O ∈ univ
  --> ⊢ ∑ x, Pi.single (Prod.swap x) 1 (lay O 1, lay O 0) * ind (Adm a b 0 L (lay O)) * Pi.single (σ x) 1 (lay O L, lay O (L + 1)) = ind ((lay O L, lay O (L + 1)) = σ (lay O 0, lay O 1) ∧ Adm a b 0 L (lay O))
  rw [Fintype.sum_eq_single (lay O 0, lay O 1) fun s hs => by rw [Pi.single_eq_of_ne (by grind)]; simp, ind_and, ind_mul]
  --> ⊢ Pi.single (lay O 0, lay O 1).swap 1 (lay O 1, lay O 0) * ind (Adm a b 0 L (lay O)) * Pi.single (σ (lay O 0, lay O 1)) 1 (lay O L, lay O (L + 1)) = if … then ind (Adm a b 0 L (lay O)) else 0
  simp [Pi.single_apply]

/-- The two free layers `τ, υ` are compatible with the wall `t` that follows them. -/
def Fits (t : State Γ) (τ υ : Finset Γ) : Prop := Tri a b τ υ t.1 ∧ Tri a b υ t.1 t.2

theorem T_sq_single (t : State Γ) : T a b ^ 2 *ᵥ Pi.single t 1 = fun s => ind (Fits a b t s.1 s.2) := by
  ext s
  --> s : State Γ  ⊢ (T a b ^ 2 *ᵥ Pi.single t 1) s = ind (Fits a b t s.1 s.2)
  simp only [sq, ← mulVec_mulVec, T_mulVec]
  --> ⊢ ∑ x, ind (Tri a b s.1 s.2 x) * ∑ x_1, ind (Tri a b s.2 x x_1) * Pi.single t 1 (x, x_1) = ind (Fits a b t s.1 s.2)
  simp [Pi.single_apply, Prod.ext_iff, ite_and, Fits, ind_and]

theorem paths_walls (k : ℕ) (s t : State Γ) :
    paths (k + 2 + 2) (fun ω => ind (Fits a b t (ω (k + 1)) (ω (k + 2)) ∧ Fits a b s.swap (ω 2) (ω 1) ∧ Adm a b 1 (k + 1) ω)) =
      (2 ^ Fintype.card Γ) ^ 2 * (T a b ^ (k + 4)) s t := by
  have h1 : Marg (Γ := Γ) 1 (fun _ => 1) ((2 ^ Fintype.card Γ : ℝ) • 1) :=
    (marg_zero.step fun _ _ _ => 1).congr (by simp) (by simp)
  have h2 := ((h1.mul (T a b ^ 2 *ᵥ Pi.single s.swap 1)).steps a b k).eq ((2 ^ Fintype.card Γ : ℝ) • T a b ^ 2 *ᵥ Pi.single t 1)
  --> h2 : (paths (1 + k + 2) fun ω => 1 * (T a b ^ 2 *ᵥ Pi.single (Prod.swap s) 1) (ω (1 + 1), ω 1) * ind (Adm a b 1 (1 + k) ω) * (2 ^ Fintype.card Γ • T a b ^ 2 *ᵥ Pi.single t 1) (ω (1 + k), ω (1 + k + 1))) = pair (T a b ^ k *ᵥ (2 ^ Fintype.card Γ • 1 * T a b ^ 2 *ᵥ Pi.single (Prod.swap s) 1)) (2 ^ Fintype.card Γ • T a b ^ 2 *ᵥ Pi.single t 1)
  rw [smul_mul_assoc, one_mul, mulVec_smul, smul_pair, pair_smul, ← pair_T_pow, mulVec_mulVec, mulVec_mulVec,
    ← pow_add, ← pow_add, ← T_pow_eq_pair, ← mul_assoc, ← sq, show 2 + k + 2 = k + 4 by omega, add_comm 1] at h2
  --> h2 : (paths (k + 1 + 2) fun ω => … * ind (Adm a b 1 (k + 1) ω) * … (ω (k + 1), ω (k + 1 + 1))) = (2 ^ Fintype.card Γ) ^ 2 * (T a b ^ (k + 4)) s t
  rw [← h2, paths_succ]
  --> ⊢ (paths (k + 3) fun ω => ∑ τ, ind (Fits a b t (update ω (k + 3) τ (k + 1)) (update ω (k + 3) τ (k + 2)) ∧ Fits a b (Prod.swap s) (update ω (k + 3) τ 2) (update ω (k + 3) τ 1) ∧ Adm a b 1 (k + 1) (update ω (k + 3) τ))) = paths (k + 1 + 2) fun ω => 1 * (T a b ^ 2 *ᵥ Pi.single (Prod.swap s) 1) (ω (1 + 1), ω 1) * ind (Adm a b 1 (k + 1) ω) * (2 ^ Fintype.card Γ • T a b ^ 2 *ᵥ Pi.single t 1) (ω (k + 1), ω (k + 1 + 1))
  refine congrArg _ (funext fun ω => ?_)
  --> ω : ℕ → Finset Γ
  --> ⊢ ∑ τ, ind (Fits a b t (update ω (k + 3) τ (k + 1)) (update ω (k + 3) τ (k + 2)) ∧ Fits a b (Prod.swap s) (update ω (k + 3) τ 2) (update ω (k + 3) τ 1) ∧ Adm a b 1 (k + 1) (update ω (k + 3) τ)) = 1 * (T a b ^ 2 *ᵥ Pi.single (Prod.swap s) 1) (ω (1 + 1), ω 1) * ind (Adm a b 1 (k + 1) ω) * (2 ^ Fintype.card Γ • T a b ^ 2 *ᵥ Pi.single t 1) (ω (k + 1), ω (k + 1 + 1))
  have e (τ) : Adm a b 1 (k + 1) (update ω (k + 3) τ) ↔ Adm a b 1 (k + 1) ω :=
    forall₃_congr fun t _ _ => by simp (disch := omega) only [update_of_ne]
  simp (disch := omega) only [e, update_of_ne, T_sq_single, ind_and, sum_const, card_univ, Fintype.card_finset, nsmul_eq_mul,
    Pi.smul_apply, smul_eq_mul]
  --> ⊢ ↑(2 ^ Fintype.card Γ) * (ind (Fits a b t (ω (k + 1)) (ω (k + 2))) * (ind (Fits a b (Prod.swap s) (ω 2) (ω 1)) * ind (Adm a b 1 (k + 1) ω))) = 1 * ind (Fits a b (Prod.swap s) (ω (1 + 1)) (ω 1)) * ind (Adm a b 1 (k + 1) ω) * (2 ^ Fintype.card Γ * ind (Fits a b t (ω (k + 1)) (ω (k + 1 + 1))))
  push_cast
  --> ⊢ 2 ^ Fintype.card Γ * … = 1 * ind (Fits a b (Prod.swap s) (ω 2) (ω 1)) * ind (Adm a b 1 (k + 1) ω) * …
  ring

end

end X3
end

section -- X3.Torus
/-! A three-dimensional torus can be sliced in each direction, which compares different layers. -/
namespace X3
open Finset Matrix Real

noncomputable section

section
variable {H G : Type} [AddCommGroup H] [AddCommGroup G] {ι : H →+ G} {e a b : G} {L L1 L2 : ℕ}

theorem bijective_natCast (n : ℕ) [NeZero n] : Function.Bijective fun i : Fin n => ((i : ℕ) : ZMod n) :=
  (Fintype.bijective_iff_surjective_and_card _).2 ⟨fun x => ⟨⟨x.val, x.val_lt⟩, by simp⟩, by simp⟩

theorem stack_inr (n : ℕ) [NeZero n] : Stack (AddMonoidHom.inr (ZMod n) H) (1, 0) n :=
  ⟨by convert (bijective_natCast n).prodMap (Function.bijective_id (α := H)); simp [Prod.map], 0, by simp⟩

theorem stack_inl (n : ℕ) [NeZero n] : Stack (AddMonoidHom.inl H (ZMod n)) (0, 1) n :=
  ⟨by convert Prod.swap_bijective.comp (stack_inr (H := H) n).1; simp, 0, by simp⟩

theorem Stack.prod (h : Stack ι e L) (K : Type) [AddCommGroup K] : Stack (ι.prodMap (.id K)) (e, 0) L := by
  obtain ⟨bij, y, hy⟩ := h
  --> bij : Function.Bijective fun p => ↑p.1 • e + ι p.2;  y : H;  hy : L • e = ι y
  refine ⟨?_, (y, 0), by simp [hy]⟩
  --> ⊢ Function.Bijective fun p => ↑p.1 • (e, 0) + (ι.prodMap (AddMonoidHom.id K)) p.2
  convert (bij.prodMap (Function.bijective_id (α := K))).comp (Equiv.prodAssoc ..).symm.bijective
  --> x✝ : Fin L × H × K
  --> ⊢ ↑x✝.1 • (e, 0) + (ι.prodMap (AddMonoidHom.id K)) x✝.2 = (Prod.map (fun p => ↑p.1 • e + ι p.2) id ∘ ⇑(Equiv.prodAssoc (Fin L) H K).symm) x✝
  simp [Prod.map]

theorem isTorus_straight (L1 L2 : ℕ) [NeZero L1] : IsTorus ((1, 0) : ZMod L1 × ZMod L2) (0, 1) L1 L2 :=
  ⟨_, rfl, stack_inr L1⟩

theorem isTorus_helix (L1 L2 : ℕ) [NeZero L1] [NeZero L2] : IsTorus (1 : ZMod (L1 * L2)) L1 L1 L2 := by
  obtain ⟨ι, h⟩ : ∃ ι : ZMod L2 →+ ZMod (L1 * L2), ∀ k : ℕ, ι k = k * L1 :=
    ⟨ZMod.lift L2 ⟨zmultiplesHom _ L1, by simp [← Nat.cast_mul, mul_comm L2]⟩, fun k => by
      --> k : ℕ  ⊢ ((ZMod.lift L2) ⟨(zmultiplesHom (ZMod (L1 * L2))) ↑L1, ⋯⟩) ↑k = ↑k * ↑L1
      rw [← Int.cast_natCast k, ZMod.lift_coe]; /-> ⊢ ↑⟨(zmultiplesHom (ZMod (L1 * L2))) ↑L1, ⋯⟩ ↑k = ↑k * ↑L1 -/ simp⟩
  have h1 : ι 1 = L1 := by simpa using h 1
  refine ⟨ι, h1, (Fintype.bijective_iff_surjective_and_card _).2 ⟨fun x => ?_, by simp⟩, 1, by simp [h1]⟩
  --> x : ZMod (L1 * L2)  ⊢ ∃ a, (fun p => ↑p.1 • 1 + ι p.2) a = x
  obtain ⟨k, rfl⟩ := ZMod.natCast_zmod_surjective x
  --> k : ℕ  ⊢ ∃ a, (fun p => ↑p.1 • 1 + ι p.2) a = ↑k
  refine ⟨(⟨k % L1, Nat.mod_lt _ (NeZero.pos _)⟩, (k / L1 : ℕ)), ?_⟩
  --> ⊢ (fun p => ↑p.1 • 1 + ι p.2) (⟨k % L1, ⋯⟩, ↑(k / L1)) = ↑k
  simp only [h, nsmul_one, ← Nat.cast_mul, ← Nat.cast_add, Nat.mod_add_div']

theorem IsTorus.wide (h : IsTorus a b L1 L2) (h1 : 10 ≤ L1) (h2 : 10 ≤ L2) : Wide a b := by
  obtain ⟨ι, rfl, ⟨inj, -⟩, -⟩ := h
  --> ι : ZMod L2 →+ G;  inj : Function.Injective fun p => ↑p.1 • a + ι p.2  ⊢ Wide a (ι 1)
  intro i j hi hj e
  --> i j : ℤ;  hi : |i| ≤ 4;  hj : |j| ≤ 4;  e : i • a + j • ι 1 = 0  ⊢ i = 0 ∧ j = 0
  rw [abs_le] at hi
  --> hi : -4 ≤ i ∧ i ≤ 4
  obtain ⟨k, rfl⟩ : ∃ k : ℕ, i = k - 4 := ⟨(i + 4).toNat, by omega⟩
  --> ⊢ ↑k - 4 = 0 ∧ j = 0
  have := @inj (⟨k, by omega⟩, j • 1) (⟨4, by omega⟩, 0) (by
    --> ⊢ (fun p => ↑p.1 • a + ι p.2) (⟨k, ⋯⟩, j • 1) = (fun p => ↑p.1 • a + ι p.2) (⟨4, ⋯⟩, 0)
    simp only [map_zsmul, map_zero]; /-> ⊢ k • a + j • ι 1 = 4 • a + 0 -/ linear_combination (norm := module) e)
  --> this : (⟨k, ⋯⟩, j • 1) = (⟨4, ⋯⟩, 0)
  simp only [Prod.mk.injEq, Fin.mk.injEq, zsmul_one, ZMod.intCast_zmod_eq_zero_iff_dvd] at this
  --> this : k = 4 ∧ ↑L2 ∣ j
  exact ⟨by omega, Int.eq_zero_of_abs_lt_dvd this.2 (by omega)⟩

theorem Stack.card [Fintype H] [Fintype G] (h : Stack ι e L) : Fintype.card G = L * Fintype.card H := by
  simpa using (Fintype.card_of_bijective h.1).symm

theorem IsTorus.card [Fintype G] (h : IsTorus a b L1 L2) : Fintype.card G = L1 * L2 := by
  obtain ⟨ι, -, h⟩ := h
  --> ι : ZMod L2 →+ G;  h : Stack ι a L1
  simpa using (Nat.card_eq_of_bijective _ h.1).symm

end

variable {Γ G : Type} [AddCommGroup Γ] [Fintype Γ] [DecidableEq Γ] [AddCommGroup G] [Fintype G] [DecidableEq G]
  {a b : Γ} {ι : Γ →+ G} {e : G} {L L1 L2 : ℕ}

def DomAt (e a b : G) (S : Finset G) (x : G) : Prop :=
  x ∈ S ∨ (x + e ∈ S ∨ x - e ∈ S) ∨ (x + a ∈ S ∨ x - a ∈ S) ∨ x + b ∈ S ∨ x - b ∈ S

def tcount (e a b : G) : ℝ := ∑ S, ind (∀ x, DomAt e a b S x)

theorem tcount_cycle (e a b : G) : tcount e a b = tcount a b e :=
  sum_congr rfl fun _ _ => ind_congr (forall_congr' fun _ => or_congr_right or_rotate)

def slice (ι : Γ →+ G) (e : G) (S : Finset G) (t : ℕ) : Finset Γ := {y | t • e + ι y ∈ S}

theorem tri_slice (S : Finset G) (t : ℕ) : Tri a b (slice ι e S t) (slice ι e S (t + 1)) (slice ι e S (t + 2)) ↔
    ∀ y, DomAt e (ι a) (ι b) S (t • e + ι y + e) := by
  refine forall_congr' fun y => ?_
  --> y : Γ  ⊢ y ∈ plus a b (slice ι e S (t + 1)) → y ∈ slice ι e S t ∪ slice ι e S (t + 2) ↔ …
  simp only [mem_plus, slice, mem_filter, mem_univ, true_and, mem_union, DomAt, map_add, map_sub, succ_nsmul,
    ← add_assoc, ← add_sub_assoc, add_right_comm _ e (ι y), add_sub_cancel_right]
  --> ⊢ t • e + ι y + e ∉ S ∧ t • e + ι y + e + ι a ∉ S ∧ t • e + ι y + e - ι a ∉ S ∧ t • e + ι y + e + ι b ∉ S ∧ t • e + ι y + e - ι b ∉ S → t • e + ι y ∈ S ∨ t • e + ι y + e + e ∈ S ↔ t • e + ι y + e ∈ S ∨ (t • e + ι y + e + e ∈ S ∨ t • e + ι y ∈ S) ∨ (t • e + ι y + e + ι a ∈ S ∨ t • e + ι y + e - ι a ∈ S) ∨ t • e + ι y + e + ι b ∈ S ∨ t • e + ι y + e - ι b ∈ S
  generalize t • e + ι y + e = x
  --> x : G
  --> ⊢ x ∉ S ∧ x + ι a ∉ S ∧ x - ι a ∉ S ∧ x + ι b ∉ S ∧ x - ι b ∉ S → t • e + ι y ∈ S ∨ x + e ∈ S ↔ x ∈ S ∨ (x + e ∈ S ∨ t • e + ι y ∈ S) ∨ (x + ι a ∈ S ∨ x - ι a ∈ S) ∨ x + ι b ∈ S ∨ x - ι b ∈ S
  tauto

theorem tcount_eq (hs : Stack ι e L) (hL : 2 ≤ L) : ∃ h, tcount e (ι a) (ι b) = ∑ s, (T a b ^ L) s (sh2 h s) := by
  obtain ⟨bij, h, hh⟩ := hs
  --> bij : Function.Bijective fun p => ↑p.1 • e + ι p.2;  h : Γ;  hh : L • e = ι h
  have per (S t) : slice ι e S (L + t) = sh h (slice ι e S t) := by
    ext y; /-> y : Γ  ⊢ y ∈ slice ι e S (L + t) ↔ y ∈ (sh h) (slice ι e S t) -/ simp [slice, add_nsmul, hh, add_assoc, add_left_comm]
  have per0 (S) : slice ι e S L = _ := per S 0
  --> per0 : ∀ (S : Finset G), slice ι e S L = (sh h) (slice ι e S 0)
  use h
  --> ⊢ tcount e (ι a) (ι b) = ∑ s, (T a b ^ L) s ((sh2 h) s)
  rw [paths_twisted, paths, tcount]
  --> ⊢ ∑ S, ind (∀ (x : G), DomAt e (ι a) (ι b) S x) = ∑ O, ind ((lay O L, lay O (L + 1)) = (sh2 h) (lay O 0, lay O 1) ∧ Adm a b 0 L (lay O))
  refine Fintype.sum_of_injective (fun S => unlay (L + 2) (slice ι e S)) (fun S S' H => ?_) _ _
    (fun O hO => ind_neg fun ⟨H, _⟩ => hO ?_) fun S => ind_congr ?_
  --> S S' : Finset G
  --> H : (fun S => unlay (L + 2) (slice ι e S)) S = (fun S => unlay (L + 2) (slice ι e S)) S'  ⊢ S = S'
  · ext x
    --> x : G  ⊢ x ∈ S ↔ x ∈ S'
    obtain ⟨⟨t, y⟩, rfl⟩ := bij.2 x
    --> t : Fin L;  y : Γ  ⊢ (fun p => ↑p.1 • e + ι p.2) (t, y) ∈ S ↔ (fun p => ↑p.1 • e + ι p.2) (t, y) ∈ S'
    simpa [unlay, slice] using Finset.ext_iff.1 H (⟨t, by omega⟩, y)
  --> O : Finset (Fin (L + 2) × Γ);  hO : O ∉ Set.range fun S => unlay (L + 2) (slice ι e S)
  --> x✝ : (lay O L, lay O (L + 1)) = (sh2 h) (lay O 0, lay O 1) ∧ Adm a b 0 L (lay O)
  --> H : (lay O L, lay O (L + 1)) = (sh2 h) (lay O 0, lay O 1);  right✝ : Adm a b 0 L (lay O)
  --> ⊢ O ∈ Set.range fun S => unlay (L + 2) (slice ι e S)
  · obtain ⟨S, hS⟩ : ∃ S, ∀ t < L, slice ι e S t = lay O t :=
      ⟨(unlay L (lay O)).map ⟨_, bij.1⟩, fun t ht => Finset.ext fun y =>
        (mem_filter_univ _).trans ((mem_map' ⟨_, bij.1⟩ (a := (⟨t, ht⟩, y))).trans (mem_filter_univ _))⟩
    obtain ⟨H0, H1⟩ := Prod.mk.inj H
    --> H0 : lay O L = (sh h) (lay O 0);  H1 : lay O (L + 1) = (sh h) (lay O 1)
    refine ⟨S, lay_ext fun t ht => ?_⟩
    --> t : ℕ;  ht : t < L + 2  ⊢ lay ((fun S => unlay (L + 2) (slice ι e S)) S) t = lay O t
    rw [lay_unlay, if_pos ht]
    --> ⊢ slice ι e S t = lay O t
    obtain lt | rfl | rfl : t < L ∨ t = L ∨ t = L + 1 := by omega
    · exact hS t lt
    · rw [per0, hS 0 (by omega), H0]
    --> ⊢ slice ι e S (L + 1) = lay O (L + 1)
    · rw [per, hS 1 hL, H1]
  --> S : Finset G
  --> ⊢ … ↔ (lay (unlay (L + 2) (slice ι e S)) L, lay (unlay (L + 2) (slice ι e S)) (L + 1)) = (sh2 h) (lay (unlay (L + 2) (slice ι e S)) 0, lay (unlay (L + 2) (slice ι e S)) 1) ∧ Adm a b 0 L (lay (unlay (L + 2) (slice ι e S)))
  · rw [and_iff_right (by simp [lay_unlay, per, per0, sh2]), (Equiv.addRight e).surjective.forall, bij.2.forall]
    --> ⊢ (∀ (x : Fin L × Γ), DomAt e (ι a) (ι b) S ((Equiv.addRight e) (↑x.1 • e + ι x.2))) ↔ …
    simp only [Prod.forall, Equiv.coe_addRight, ← tri_slice, Fin.forall_iff, Adm, zero_le, true_imp_iff]
    --> ⊢ (∀ i < L, Tri a b (slice ι e S i) (slice ι e S (i + 1)) (slice ι e S (i + 2))) ↔ ∀ t < L, Tri a b (lay (unlay (L + 2) (slice ι e S)) t) (lay (unlay (L + 2) (slice ι e S)) (t + 1)) (lay (unlay (L + 2) (slice ι e S)) (t + 2))
    exact forall₂_congr fun t ht => by simp (disch := omega) only [lay_unlay, if_pos]

theorem RankOne.twisted {ε : ℝ} (H : RankOne a b L (exp ε)) (h : Γ) :
    |log (∑ s, (T a b ^ L) s (sh2 h s)) - L * log (Lam a b)| ≤ ε := by
  obtain ⟨u, v, hu, hv, H⟩ := H
  --> u v : State Γ → ℝ;  hu : 0 ≤ u;  hv : 0 ≤ v
  --> H : ∀ (s t : State Γ), u s * v t ≤ (T a b ^ L) s t ∧ (T a b ^ L) s t ≤ rexp ε * (u s * v t)
  have hL := pow_pos (Lam_pos a b) L
  --> hL : 0 < Lam a b ^ L
  have e (s) : Lam a b ^ L * Phi a b s = ∑ t, (T a b ^ L) s t * Phi a b t := by
    change _ = (T a b ^ L *ᵥ Phi a b) s
    --> ⊢ Lam a b ^ L * Phi a b s = (T a b ^ L *ᵥ Phi a b) s
    rw [T_pow_eq, smul_mulVec, Q_pow_Phi]; /-> ⊢ Lam a b ^ L * Phi a b s = (Lam a b ^ L • Phi a b) s -/ rfl
  have h1 (s) : u s * ∑ t, v t * Phi a b t ≤ Lam a b ^ L * Phi a b s ∧
      Lam a b ^ L * Phi a b s ≤ exp ε * (u s * ∑ t, v t * Phi a b t) := by
    simp only [e, mul_sum]
    --> ⊢ ∑ i, u s * (v i * Phi a b i) ≤ ∑ t, (T a b ^ L) s t * Phi a b t ∧ ∑ t, (T a b ^ L) s t * Phi a b t ≤ ∑ i, rexp ε * (u s * (v i * Phi a b i))
    constructor <;> exact sum_le_sum fun t _ => by nlinarith [H s t, Phi_pos a b t]
  have e2 := (sh2 h).sum_comp fun t => v t * Phi a b t
  --> e2 : ∑ i, v ((sh2 h) i) * Phi a b ((sh2 h) i) = ∑ i, v i * Phi a b i
  simp only [Phi_sh] at e2
  --> e2 : ∑ x, v ((sh2 h) x) * Phi a b x = ∑ i, v i * Phi a b i
  generalize ∑ t, v t * Phi a b t = c at h1 e2
  --> c : ℝ
  --> h1 : ∀ (s : State Γ), u s * c ≤ Lam a b ^ L * Phi a b s ∧ Lam a b ^ L * Phi a b s ≤ rexp ε * (u s * c)
  --> e2 : ∑ x, v ((sh2 h) x) * Phi a b x = c
  have hc : 0 < c := pos_of_mul_pos_right (pos_of_mul_pos_right
    ((mul_pos hL (Phi_pos ..)).trans_le (h1 ⊥).2) (exp_nonneg _)) (hu _)
  have h2 : (∑ s, u s * v (sh2 h s)) * c ≤ Lam a b ^ L * ∑ t, v (sh2 h t) * Phi a b t ∧
      Lam a b ^ L * ∑ t, v (sh2 h t) * Phi a b t ≤ (exp ε * ∑ s, u s * v (sh2 h s)) * c := by
    simp only [mul_sum, sum_mul]
    --> ⊢ ∑ i, u i * v ((sh2 h) i) * c ≤ ∑ i, Lam a b ^ L * (v ((sh2 h) i) * Phi a b i) ∧ ∑ i, Lam a b ^ L * (v ((sh2 h) i) * Phi a b i) ≤ ∑ i, rexp ε * (u i * v ((sh2 h) i)) * c
    constructor <;> exact sum_le_sum fun s _ => by nlinarith [h1 s, show 0 ≤ v (sh2 h s) from hv _]
  simp only [e2, mul_le_mul_iff_left₀ hc] at h2
  --> h2 : ∑ s, u s * v ((sh2 h) s) ≤ Lam a b ^ L ∧ Lam a b ^ L ≤ rexp ε * ∑ s, u s * v ((sh2 h) s)
  have h3 := sum_le_sum (s := univ) fun s _ => (H s (sh2 h s)).1
  --> h3 : ∑ i, u i * v ((sh2 h) i) ≤ ∑ i, (T a b ^ L) i ((sh2 h) i)
  have h4 := sum_le_sum (s := univ) fun s _ => (H s (sh2 h s)).2
  --> h4 : ∑ i, (T a b ^ L) i ((sh2 h) i) ≤ ∑ i, rexp ε * (u i * v ((sh2 h) i))
  rw [← mul_sum] at h4
  --> h4 : ∑ i, (T a b ^ L) i ((sh2 h) i) ≤ rexp ε * ∑ i, u i * v ((sh2 h) i)
  have pos := pos_of_mul_pos_right (hL.trans_le h2.2) (exp_nonneg _)
  --> pos : 0 < ∑ s, u s * v ((sh2 h) s)
  rw [abs_le]
  --> ⊢ -ε ≤ … ∧ log (∑ s, (T a b ^ L) s ((sh2 h) s)) - ↑L * log (Lam a b) ≤ ε
  constructor <;> linarith [log_le_log pos h2.1, log_le_log hL h2.2, log_le_log pos h3,
    log_le_log (pos.trans_le h3) h4, log_mul (exp_ne_zero ε) pos.ne', log_exp ε, log_pow (Lam a b) L]

def freeE (a b : Γ) : ℝ := log (Lam a b) / Fintype.card Γ

theorem Stack.bound (hs : Stack ι e L) (mix : MixOn a b) (hL : 10 ≤ L) :
    |log (tcount e (ι a) (ι b)) / Fintype.card G - freeE a b| ≤ sizeErr L := by
  obtain ⟨h, e⟩ := tcount_eq (a := a) (b := b) hs (by omega)
  --> hs : Stack ι e✝ L;  h : Γ;  e : tcount e✝ (ι a) (ι b) = ∑ s, (T a b ^ L) s ((sh2 h) s)
  --> ⊢ |log (tcount e✝ (ι a) (ι b)) / ↑(Fintype.card G) - freeE a b| ≤ sizeErr L
  have pos : (0 : ℝ) < L * Fintype.card Γ := by positivity
  have := div_le_div_of_nonneg_right ((mix.rankOne L hL).twisted h) (abs_nonneg (L * Fintype.card Γ : ℝ))
  --> this : |log (∑ s, (T a b ^ L) s ((sh2 h) s)) - ↑L * log (Lam a b)| / |↑L * ↑(Fintype.card Γ)| ≤ wallErr L * ↑(Fintype.card Γ) / |↑L * ↑(Fintype.card Γ)|
  rw [← abs_div, abs_of_pos pos, sub_div, mul_div_mul_left _ _ (by positivity), mul_div_mul_right _ _ (by positivity)] at this
  --> this : |… / (↑L * ↑(Fintype.card Γ)) - log (Lam a b) / ↑(Fintype.card Γ)| ≤ wallErr L / ↑L
  rwa [e, hs.card, Nat.cast_mul]

theorem IsTorus.tower (h : IsTorus a b L1 L2) (mix : Mix) (h1 : 10 ≤ L1) (h2 : 10 ≤ L2) {n : ℕ} [NeZero n] (hn : 10 ≤ n) :
    |log (tcount ((a, 0) : Γ × ZMod n) (b, 0) (0, 1)) / Fintype.card (Γ × ZMod n) - freeE a b| ≤ sizeErr n := by
  rw [← tcount_cycle]
  --> ⊢ |log (tcount (0, 1) (a, 0) (b, 0)) / ↑(Fintype.card (Γ × ZMod n)) - freeE a b| ≤ sizeErr n
  exact (stack_inl n).bound (mix.mix _ a b (h.wide h1 h2)) hn

theorem IsTorus.step (h : IsTorus a b L1 L2) (mix : Mix) (h1 : 10 ≤ L1) (h2 : 10 ≤ L2) {n : ℕ} [NeZero n] [NeZero L2]
    (hn : 10 ≤ n) : |freeE a b - freeE ((1, 0) : ZMod L2 × ZMod n) (0, 1)| ≤ sizeErr n + sizeErr L1 := by
  refine (abs_sub_le _ _ _).trans (add_le_add ((abs_sub_comm _ _).trans_le (h.tower mix h1 h2 hn)) ?_)
  --> ⊢ |log (tcount (a, 0) (b, 0) (0, 1)) / ↑(Fintype.card (Γ × ZMod n)) - freeE (1, 0) (0, 1)| ≤ sizeErr L1
  obtain ⟨ι, rfl, hs⟩ := h
  --> ι : ZMod L2 →+ Γ;  hs : Stack ι a L1
  --> ⊢ |log (tcount (a, 0) (ι 1, 0) (0, 1)) / ↑(Fintype.card (Γ × ZMod n)) - freeE (1, 0) (0, 1)| ≤ sizeErr L1
  simpa only [AddMonoidHom.coe_prodMap, Prod.map, map_zero, AddMonoidHom.id_apply] using
    (hs.prod (ZMod n)).bound (mix.mix _ _ _ ((isTorus_straight L2 n).wide h2 hn)) h1

end

end X3
end

section -- X3.Size
/-! (3a): the dominant eigenvalue on a small torus gives `value`. -/
namespace X3
open Finset Real Problem Filter

noncomputable section

def toTorus (n : ℕ) : Site →+ (ZMod n × ZMod n) × ZMod n := .mk' (fun x => ((x 0, x 1), x 2)) (by simp)

variable {n : ℕ} [NeZero n]

theorem toTorus_surj (y) : ∃ x ∈ cube n, toTorus n x = y :=
  ⟨fun i => (![y.1.1, y.1.2, y.2] i).val, Base.mem_cube.2 fun i => ⟨by omega, Nat.cast_lt.2 (ZMod.val_lt _)⟩,
    by simp [toTorus]⟩

theorem toTorus_inj : Set.InjOn (toTorus n) (cube n) := fun x hx y hy h => funext fun i => by
  --> ⊢ x i = y i
  have e : (x i : ZMod n) = y i := by
    simp only [toTorus, AddMonoidHom.mk'_apply, Prod.mk.injEq] at h
    --> h : (↑(x 0) = ↑(y 0) ∧ ↑(x 1) = ↑(y 1)) ∧ ↑(x 2) = ↑(y 2)
    fin_cases i <;> simp [h]
  obtain ⟨x0, x1⟩ := Base.mem_cube.1 hx i
  --> x0 : 0 ≤ x i;  x1 : x i < ↑n
  obtain ⟨y0, y1⟩ := Base.mem_cube.1 hy i
  --> y0 : 0 ≤ y i;  y1 : y i < ↑n
  rwa [ZMod.intCast_eq_intCast_iff', Int.emod_eq_of_lt x0 x1, Int.emod_eq_of_lt y0 y1] at e

theorem domAt_toTorus (S x) : DomAt ((1, 0), 0) ((0, 1), 0) (0, 1) S (toTorus n x) ↔
    toTorus n x ∈ S ∨ ∃ i, toTorus n (x + Pi.single i 1) ∈ S ∨ toTorus n (x - Pi.single i 1) ∈ S := by
  simp [DomAt, toTorus, Fin.exists_fin_succ]

abbrev TorusDoms (n : ℕ) := {S : Finset ((ZMod n × ZMod n) × ZMod n) // ∀ x, DomAt ((1, 0), 0) ((0, 1), 0) (0, 1) S x}

theorem count_le_torus : count n ≤ Nat.card (TorusDoms n) := by
  refine Nat.card_le_card_of_injective (fun S => ⟨S.1.image (toTorus n), fun y => ?_⟩) fun S S' h =>
    Subtype.ext ((image_eq_image_iff_of_injOn toTorus_inj S.2.1 S'.2.1).1 (Subtype.mk.inj h))
  --> S : { S // S ⊆ cube n ∧ ∀ x ∈ cube n, Dominates S x };  y : (ZMod n × ZMod n) × ZMod n
  --> ⊢ DomAt ((1, 0), 0) ((0, 1), 0) (0, 1) (image ⇑(toTorus n) ↑S) y
  obtain ⟨x, hx, rfl⟩ := toTorus_surj y
  --> x : Site;  hx : x ∈ cube n
  --> ⊢ DomAt ((1, 0), 0) ((0, 1), 0) (0, 1) (image ⇑(toTorus n) ↑S) ((toTorus n) x)
  exact (domAt_toTorus ..).2 ((S.2.2 x hx).imp (mem_image_of_mem _)
    (.imp fun _ => .imp (mem_image_of_mem _) (mem_image_of_mem _)))

theorem torus_le_count : Nat.card (TorusDoms n) ≤ count (n + 2) := by
  have : Finite {S : Finset Site // S ⊆ cube (n + 2) ∧ ∀ x ∈ cube (n + 2), Dominates S x} :=
    ((cube (n + 2)).powerset.finite_toSet.subset fun _ h => mem_powerset.2 (And.left h)).to_subtype
  have inner {x : Site} (h : x - 1 ∈ cube n) (i) :
      x ∈ cube (n + 2) ∧ x + Pi.single i 1 ∈ cube (n + 2) ∧ x - Pi.single i 1 ∈ cube (n + 2) := by
    simp only [Base.mem_cube, ← forall_and, Pi.sub_apply, Pi.add_apply, Pi.one_apply, Pi.single_apply] at h ⊢
    --> h : ∀ (i : Fin 3), 0 ≤ x i - 1 ∧ x i - 1 < ↑n
    --> ⊢ ∀ (x_1 : Fin 3), (0 ≤ x x_1 ∧ x x_1 < ↑(n + 2)) ∧ ((0 ≤ x x_1 + if x_1 = i then 1 else 0) ∧ (x x_1 + if x_1 = i then 1 else 0) < ↑(n + 2)) ∧ (0 ≤ x x_1 - if x_1 = i then 1 else 0) ∧ (x x_1 - if x_1 = i then 1 else 0) < ↑(n + 2)
    intro j; have := h j; /-> j : Fin 3;  this : 0 ≤ x j - 1 ∧ x j - 1 < ↑n  ⊢ (0 ≤ x j ∧ x j < ↑(n + 2)) ∧ ((0 ≤ x j + if j = i then 1 else 0) ∧ (x j + if j = i then 1 else 0) < ↑(n + 2)) ∧ (0 ≤ x j - if j = i then 1 else 0) ∧ (x j - if j = i then 1 else 0) < ↑(n + 2) -/ split_ifs <;> omega
  refine Nat.card_le_card_of_injective
    (fun S => ⟨{x ∈ cube (n + 2) | x - 1 ∈ cube n → toTorus n x ∈ S.1}, filter_subset _ _, fun x hx => ?_⟩)
    fun S S' h => Subtype.ext (Finset.ext fun y => ?_)
  --> S : TorusDoms n;  x : Site;  hx : x ∈ cube (n + 2)
  --> ⊢ Dominates ({x ∈ cube (n + 2) | x - 1 ∈ cube n → (toTorus n) x ∈ ↑S}) x
  · simp only [Dominates, mem_filter]
    --> ⊢ x ∈ cube (n + 2) ∧ (x - 1 ∈ cube n → (toTorus n) x ∈ ↑S) ∨ ∃ i, x + Pi.single i 1 ∈ cube (n + 2) ∧ (x + Pi.single i 1 - 1 ∈ cube n → (toTorus n) (x + Pi.single i 1) ∈ ↑S) ∨ x - Pi.single i 1 ∈ cube (n + 2) ∧ (x - Pi.single i 1 - 1 ∈ cube n → (toTorus n) (x - Pi.single i 1) ∈ ↑S)
    by_cases h : x - 1 ∈ cube n
    --> h : x - 1 ∈ cube n
    · exact ((domAt_toTorus _ x).1 (S.2 _)).imp (fun H => ⟨hx, fun _ => H⟩)
        (.imp fun i => .imp (fun H => ⟨(inner h i).2.1, fun _ => H⟩) fun H => ⟨(inner h i).2.2, fun _ => H⟩)
    --> h : x - 1 ∉ cube n
    · exact .inl ⟨hx, (absurd · h)⟩
  --> S S' : TorusDoms n
  --> h : (fun S => ⟨{x ∈ cube (n + 2) | x - 1 ∈ cube n → (toTorus n) x ∈ ↑S}, ⋯⟩) S = (fun S => ⟨{x ∈ cube (n + 2) | x - 1 ∈ cube n → (toTorus n) x ∈ ↑S}, ⋯⟩) S'
  --> y : (ZMod n × ZMod n) × ZMod n  ⊢ y ∈ ↑S ↔ y ∈ ↑S'
  · obtain ⟨x, hx, e⟩ := toTorus_surj (y - toTorus n 1)
    --> x : Site;  hx : x ∈ cube n;  e : (toTorus n) x = y - (toTorus n) 1
    simpa [hx, e, (inner (x := x + 1) (by simpa) 0).1] using Finset.ext_iff.1 (Subtype.mk.inj h) (x + 1)

theorem sizeErr_le (L : ℕ) : sizeErr L ≤ 900 / L :=
  div_le_div_of_nonneg_right (div_le_self (by norm_num) (one_le_pow₀ (by norm_num))) L.cast_nonneg

variable {Γ : Type} [AddCommGroup Γ] [Fintype Γ] [DecidableEq Γ] {a b : Γ} {L1 L2 : ℕ}

theorem torus_bound (mix : Mix) (h : IsTorus a b L1 L2) (h1 : 10 ≤ L1) (h2 : 10 ≤ L2) (hn : 10 ≤ n) :
    |log (Nat.card (TorusDoms n)) - freeE a b * n ^ 3| ≤ (sizeErr L1 + sizeErr L2) * n ^ 3 + 2700 * n ^ 2 := by
  have : NeZero L2 := ⟨by omega⟩
  have a1 := abs_le.1 (h.step mix h1 h2 hn)
  --> a1 : -(sizeErr n + sizeErr L1) ≤ freeE a b - freeE (1, 0) (0, 1) ∧ freeE a b - freeE (1, 0) (0, 1) ≤ sizeErr n + sizeErr L1
  have a2 := abs_le.1 ((isTorus_straight L2 n).step mix h2 hn hn)
  --> a2 : -(sizeErr n + sizeErr L2) ≤ freeE (1, 0) (0, 1) - freeE (1, 0) (0, 1) ∧ freeE (1, 0) (0, 1) - freeE (1, 0) (0, 1) ≤ sizeErr n + sizeErr L2
  have a3 := abs_le.1 ((isTorus_straight n n).tower mix hn hn hn)
  --> a3 : -sizeErr n ≤ log (tcount ((1, 0), 0) ((0, 1), 0) (0, 1)) / ↑(Fintype.card ((ZMod n × ZMod n) × ZMod n)) - freeE (1, 0) (0, 1) ∧ log (tcount ((1, 0), 0) ((0, 1), 0) (0, 1)) / ↑(Fintype.card ((ZMod n × ZMod n) × ZMod n)) - freeE (1, 0) (0, 1) ≤ sizeErr n
  have e1 : tcount (((1, 0), 0) : (ZMod n × ZMod n) × ZMod n) ((0, 1), 0) (0, 1) = Nat.card (TorusDoms n) := by
    classical
    simp only [tcount, ind_eq, sum_boole, Nat.card_eq_fintype_card, Fintype.card_subtype]
  have e2 : (Fintype.card ((ZMod n × ZMod n) × ZMod n) : ℝ) = n ^ 3 := by simp; /-> ⊢ ↑n * ↑n * ↑n = ↑n ^ 3 -/ ring
  rw [e1, e2] at a3
  --> a3 : -sizeErr n ≤ log ↑(Nat.card (TorusDoms n)) / ↑n ^ 3 - freeE (1, 0) (0, 1) ∧ log ↑(Nat.card (TorusDoms n)) / ↑n ^ 3 - freeE (1, 0) (0, 1) ≤ sizeErr n
  have pos : (0 : ℝ) < n ^ 3 := by positivity
  have : |log (Nat.card (TorusDoms n)) / n ^ 3 - freeE a b| ≤ sizeErr L1 + sizeErr L2 + 3 * (900 / n) := by
    rw [abs_le]; /-> ⊢ -(sizeErr L1 + sizeErr L2 + 3 * (900 / ↑n)) ≤ … ∧ log ↑(Nat.card (TorusDoms n)) / ↑n ^ 3 - freeE a b ≤ … -/ constructor <;> linarith [sizeErr_le n]
  rw [div_sub' pos.ne', abs_div, abs_of_pos pos, div_le_iff₀ pos, mul_comm] at this
  --> this : |log ↑(Nat.card (TorusDoms n)) - freeE a b * ↑n ^ 3| ≤ (sizeErr L1 + sizeErr L2 + 3 * (900 / ↑n)) * ↑n ^ 3
  refine this.trans_eq ?_
  --> ⊢ (sizeErr L1 + sizeErr L2 + 3 * (900 / ↑n)) * ↑n ^ 3 = (sizeErr L1 + sizeErr L2) * ↑n ^ 3 + 2700 * ↑n ^ 2
  field_simp; /-> ⊢ (sizeErr L1 + sizeErr L2) * ↑n + 3 * 900 = (sizeErr L1 + sizeErr L2) * ↑n + 2700 -/ ring

theorem finite_size (mix : Mix) (h : IsTorus a b L1 L2) (h1 : 10 ≤ L1) (h2 : 10 ≤ L2) :
    |value - log (Lam a b) / (L1 * L2)| ≤ sizeErr L1 + sizeErr L2 := by
  have key (n) [NeZero n] (hn) := abs_le.1 (torus_bound (n := n) mix h h1 h2 hn)
  --> key : ∀ (n : ℕ) [NeZero n], 10 ≤ n → -((sizeErr L1 + sizeErr L2) * ↑n ^ 3 + 2700 * ↑n ^ 2) ≤ log ↑(Nat.card (TorusDoms n)) - freeE a b * ↑n ^ 3 ∧ log ↑(Nat.card (TorusDoms n)) - freeE a b * ↑n ^ 3 ≤ (sizeErr L1 + sizeErr L2) * ↑n ^ 3 + 2700 * ↑n ^ 2
  rw [← Nat.cast_mul, ← h.card, ← freeE]
  --> ⊢ |value - freeE a b| ≤ sizeErr L1 + sizeErr L2
  generalize freeE a b = f, sizeErr L1 + sizeErr L2 = ε at key
  --> f ε : ℝ
  --> key : ∀ (n : ℕ) [NeZero n], 10 ≤ n → -(ε * ↑n ^ 3 + 2700 * ↑n ^ 2) ≤ log ↑(Nat.card (TorusDoms n)) - f * ↑n ^ 3 ∧ log ↑(Nat.card (TorusDoms n)) - f * ↑n ^ 3 ≤ ε * ↑n ^ 3 + 2700 * ↑n ^ 2
  --> ⊢ |value - f| ≤ ε
  have up : value ≤ f + ε := Base.upper_of_eventually 2700 (eventually_atTop.2 ⟨10, fun n hn => by
    --> n : ℕ;  hn : 10 ≤ n  ⊢ log ↑(count n) ≤ (f + ε) * ↑n ^ 3 + 2700 * ↑n ^ 2
    have : NeZero n := ⟨by omega⟩
    linarith [key n hn, log_le_log (Base.count_pos n) (Nat.cast_le.2 count_le_torus)]⟩)
  have lo : f - ε ≤ value := Base.lower_of_frequently (2700 + 6 * |f - ε|) (eventually_atTop.2 ⟨12, fun L hL => by
    --> L : ℕ;  hL : 12 ≤ L  ⊢ (f - ε) * ↑L ^ 3 - (2700 + 6 * |f - ε|) * ↑L ^ 2 ≤ log ↑(count L)
    obtain ⟨n, rfl⟩ : ∃ n, L = n + 2 := ⟨L - 2, by omega⟩
    --> ⊢ (f - ε) * ↑(n + 2) ^ 3 - (2700 + 6 * |f - ε|) * ↑(n + 2) ^ 2 ≤ log ↑(count (n + 2))
    have : NeZero n := ⟨by omega⟩
    push_cast
    --> ⊢ (f - ε) * (↑n + 2) ^ 3 - (2700 + 6 * |f - ε|) * (↑n + 2) ^ 2 ≤ log ↑(count (n + 2))
    linarith [key n (by omega), log_le_log ((Base.count_pos n).trans_le (Nat.cast_le.2 count_le_torus))
      (Nat.cast_le.2 torus_le_count), n.cast_nonneg (α := ℝ), show 0 ≤ |f - ε| * (12 * n + 16) by positivity,
      mul_le_mul_of_nonneg_right (le_abs_self (f - ε)) (show (0 : ℝ) ≤ 6 * n ^ 2 + 12 * n + 8 by positivity)]⟩).frequently
  rw [abs_le]; /-> ⊢ -ε ≤ value - f ∧ value - f ≤ ε -/ constructor <;> linarith

end

end X3
end

section -- X3.Resolv
/-! The correlations `corr n ψ` are bounded by `Dtrue ψ` times maximal correlations. -/
namespace X3
open Finset Matrix

noncomputable section
set_option maxHeartbeats 200000

variable {Γ : Type} [AddCommGroup Γ] [Fintype Γ] [DecidableEq Γ] (a b : Γ)

theorem Lam_mul_nrm (f : State Γ → ℝ) : Lam a b * nrm a b f = ∑ s : State Γ, Phi a b s.swap * (f s ^ 2 / Phi a b s) :=
  (pair_Phi ..).symm

theorem pair_sq_le (f g : State Γ → ℝ) : (pair f g / Lam a b) ^ 2 ≤ nrm a b f * nrm a b g := by
  have h (f : State Γ → ℝ) (s : State Γ) : 0 ≤ Phi a b s.swap * (f s ^ 2 / Phi a b s) :=
    mul_nonneg (Phi_pos ..).le (div_nonneg (sq_nonneg _) (Phi_pos ..).le)
  rw [div_pow, div_le_iff₀' (pow_pos (Lam_pos a b) 2), sq (Lam a b), mul_mul_mul_comm, Lam_mul_nrm, Lam_mul_nrm,
    ← Prod.swap_bijective.sum_comp]
  --> ⊢ pair f g ^ 2 ≤ (∑ i, Phi a b i.swap.swap * (f i.swap ^ 2 / Phi a b i.swap)) * ∑ s, Phi a b (Prod.swap s) * (g s ^ 2 / Phi a b s)
  refine sum_sq_le_sum_mul_sum_of_sq_le_mul _ (fun _ _ => h ..) (fun _ _ => h ..) fun s _ => le_of_eq ?_
  --> s : State Γ;  x✝ : s ∈ univ
  --> ⊢ (f (Prod.swap s) * g s) ^ 2 = Phi a b (Prod.swap s).swap * (f (Prod.swap s) ^ 2 / Phi a b (Prod.swap s)) * (Phi a b (Prod.swap s) * (g s ^ 2 / Phi a b s))
  have := Phi_pos a b s
  --> this : 0 < Phi a b s
  have := Phi_pos a b s.swap
  --> this : 0 < Phi a b (Prod.swap s)
  rw [Prod.swap_swap]; /-> ⊢ (f (Prod.swap s) * g s) ^ 2 = Phi a b s * … * … -/ field_simp

theorem nrm_Phi : nrm a b (Phi a b) = 1 := by simp [nrm, sq, mean_Phi]

theorem mean_sq_le (f : State Γ → ℝ) : mean a b f ^ 2 ≤ nrm a b f := by
  simpa only [nrm_Phi, one_mul, mean] using pair_sq_le a b (Phi a b) f

theorem nrm_nonneg (f : State Γ → ℝ) : 0 ≤ nrm a b f := (sq_nonneg _).trans (mean_sq_le a b f)

theorem nrm_perp (f : State Γ → ℝ) : nrm a b (perp a b f) = nrm a b f - mean a b f ^ 2 := by
  trans mean a b ((fun s => f s ^ 2 / Phi a b s) - mean a b f • f - mean a b f • perp a b f)
  --> ⊢ nrm a b (perp a b f) = mean a b ((fun s => f s ^ 2 / Phi a b s) - mean a b f • f - mean a b f • perp a b f)
  · refine congrArg (mean a b) (funext fun s => ?_)
    --> s : State Γ
    --> ⊢ perp a b f s ^ 2 / Phi a b s = ((fun s => f s ^ 2 / Phi a b s) - mean a b f • f - mean a b f • perp a b f) s
    have := Phi_pos a b s
    --> this : 0 < Phi a b s
    simp only [perp, Pi.sub_apply, Pi.smul_apply, smul_eq_mul]; /-> ⊢ (f s - mean a b f * Phi a b s) ^ 2 / Phi a b s = f s ^ 2 / Phi a b s - mean a b f * f s - mean a b f * (f s - mean a b f * Phi a b s) -/ field_simp
  --> ⊢ mean a b ((fun s => f s ^ 2 / Phi a b s) - mean a b f • f - mean a b f • perp a b f) = nrm a b f - mean a b f ^ 2
  · simp only [mean_sub, mean_smul, mean_perp, nrm]; /-> ⊢ (mean a b fun s => f s ^ 2 / Phi a b s) - mean a b f * mean a b f - mean a b f * 0 = (mean a b fun s => f s ^ 2 / Phi a b s) - mean a b f ^ 2 -/ ring

theorem nrm_Q_pow (n : ℕ) (f : State Γ → ℝ) : nrm a b (Q a b ^ n *ᵥ f) ≤ nrm a b f := by
  refine (mean_mono a b fun s => ?_).trans_eq (mean_Q_pow a b n _)
  --> s : State Γ  ⊢ (Q a b ^ n *ᵥ f) s ^ 2 / Phi a b s ≤ (Q a b ^ n *ᵥ fun s => f s ^ 2 / Phi a b s) s
  rw [div_le_iff₀ (Phi_pos a b s), ← congrFun (Q_pow_Phi a b n) s]
  --> ⊢ (Q a b ^ n *ᵥ f) s ^ 2 ≤ (Q a b ^ n *ᵥ fun s => f s ^ 2 / Phi a b s) s * (Q a b ^ n *ᵥ Phi a b) s
  refine sum_sq_le_sum_mul_sum_of_sq_le_mul _ ?_ ?_ ?_ <;> intro t _ <;> have := Phi_pos a b t <;>
    have := Q_pow_nonneg a b n s t
  --> t : State Γ;  a✝ : t ∈ univ;  this✝ : 0 < Phi a b t;  this : 0 ≤ (Q a b ^ n) s t
  --> ⊢ 0 ≤ (fun j => (Q a b ^ n) s j) t * (fun s => f s ^ 2 / Phi a b s) t
  · positivity
  --> t : State Γ;  a✝ : t ∈ univ;  this✝ : 0 < Phi a b t;  this : 0 ≤ (Q a b ^ n) s t
  --> ⊢ 0 ≤ (fun j => (Q a b ^ n) s j) t * Phi a b t
  · positivity
  --> t : State Γ;  a✝ : t ∈ univ;  this✝ : 0 < Phi a b t;  this : 0 ≤ (Q a b ^ n) s t
  --> ⊢ ((fun j => (Q a b ^ n) s j) t * f t) ^ 2 ≤ (fun j => (Q a b ^ n) s j) t * (fun s => f s ^ 2 / Phi a b s) t * ((fun j => (Q a b ^ n) s j) t * Phi a b t)
  · apply le_of_eq; /-> ⊢ ((fun j => (Q a b ^ n) s j) t * f t) ^ 2 = (fun j => (Q a b ^ n) s j) t * (fun s => f s ^ 2 / Phi a b s) t * ((fun j => (Q a b ^ n) s j) t * Phi a b t) -/ field_simp

theorem corr_succ (n : ℕ) (ψ : (Γ → Fin 3) → ℝ) :
    corr a b (n + 1) ψ = pair (hat a b ψ) (Q a b ^ n *ᵥ perp a b (hat a b ψ)) / Lam a b := by
  have := Lam_pos a b
  --> this : 0 < Lam a b
  rw [corr, J_iterate, T_pow_eq, smul_mulVec, Q_pow_perp, pair_sub, pair_smul, pair_smul, pair_comm _ (Phi a b), pair_Phi]
  --> ⊢ Lam a b ^ n * pair (hat a b ψ) (Q a b ^ n *ᵥ hat a b ψ) / Lam a b ^ (n + 1) - mean a b (hat a b ψ) ^ 2 = (pair (hat a b ψ) (Q a b ^ n *ᵥ hat a b ψ) - mean a b (hat a b ψ) * (Lam a b * mean a b (hat a b ψ))) / Lam a b
  field_simp; /-> ⊢ (… - Lam a b ^ (n + 1) * mean a b (hat a b ψ) ^ 2) * Lam a b = Lam a b ^ (n + 1) * (… - mean a b (hat a b ψ) ^ 2 * Lam a b) -/ ring

theorem contracts_one (n : ℕ) : Contracts a b n 1 := fun f _ => by simpa using nrm_Q_pow a b n f

variable {a b} {n k : ℕ} {ρ ρ' : ℝ}

theorem Contracts.add (h : Contracts a b n ρ) (h' : Contracts a b k ρ') : Contracts a b (n + k) (ρ * ρ') := fun f hf => by
  --> ⊢ nrm a b (Q a b ^ (n + k) *ᵥ f) ≤ (ρ * ρ') ^ 2 * nrm a b f
  grw [pow_add, ← mulVec_mulVec, h _ (by rw [mean_Q_pow, hf]), h' f hf, mul_pow, mul_assoc]

theorem Contracts.corr (h : Contracts a b n ρ) (h0 : 0 ≤ ρ) (ψ : (Γ → Fin 3) → ℝ) :
    |corr a b (n + 1) ψ| ≤ ρ * Dtrue a b ψ := by
  have := nrm_nonneg a b (hat a b ψ)
  --> this : 0 ≤ nrm a b (hat a b ψ)
  refine abs_le_of_sq_le_sq ?_ (mul_nonneg h0 this)
  --> ⊢ X3.corr a b (n + 1) ψ ^ 2 ≤ (ρ * Dtrue a b ψ) ^ 2
  grw [corr_succ, pair_sq_le, h _ (mean_perp ..), nrm_perp, sub_le_self _ (sq_nonneg _), Dtrue]
  --> ⊢ nrm a b (hat a b ψ) * (ρ ^ 2 * nrm a b (hat a b ψ)) ≤ (ρ * nrm a b (hat a b ψ)) ^ 2
  linarith

theorem Contracts.pow (h : Contracts a b 4 (1 / 16)) (n : ℕ) : Contracts a b n (8 / 2 ^ n) := by
  induction n using Nat.strong_induction_on with | _ n ih
  --> ih : ∀ m < n, Contracts a b m (8 / 2 ^ m)
  rcases le_or_gt n 3 with hn | hn
  --> hn : n ≤ 3
  · intro f _
    --> f : State Γ → ℝ;  a✝ : mean a b f = 0  ⊢ nrm a b (Q a b ^ n *ᵥ f) ≤ (8 / 2 ^ n) ^ 2 * nrm a b f
    grw [nrm_Q_pow, hn] <;> norm_num [nrm_nonneg]
  --> hn : 3 < n
  · obtain ⟨n, rfl⟩ := Nat.exists_eq_add_of_le hn
    --> ih : ∀ m < Nat.succ 3 + n, Contracts a b m (8 / 2 ^ m);  hn : 3 < Nat.succ 3 + n
    --> ⊢ Contracts a b (Nat.succ 3 + n) (8 / 2 ^ (Nat.succ 3 + n))
    convert h.add (ih n (by omega)) using 1
    --> ⊢ 8 / 2 ^ (Nat.succ 3 + n) = 1 / 16 * (8 / 2 ^ n)
    norm_num [pow_add]; /-> ⊢ 8 / (16 * 2 ^ n) = 1 / 16 * (8 / 2 ^ n) -/ ring

theorem Contracts.decay (h : Contracts a b 4 (1 / 16)) (ψ : (Γ → Fin 3) → ℝ) (n : ℕ) :
    |X3.corr a b n ψ| ≤ (|J a b ψ ψ| + 16 * Dtrue a b ψ) / 2 ^ n := by
  have h0 : 0 ≤ Dtrue a b ψ := nrm_nonneg ..
  rcases n with - | n
  --> ⊢ |X3.corr a b 0 ψ| ≤ (|J a b ψ ψ| + 16 * Dtrue a b ψ) / 2 ^ 0
  · have : _ ≤ Dtrue a b ψ := mean_sq_le ..
    --> this : mean a b (hat a b ψ) ^ 2 ≤ Dtrue a b ψ
    simp only [X3.corr, pow_zero, div_one, Function.iterate_zero_apply]
    --> ⊢ |J a b ψ ψ - mean a b (hat a b ψ) ^ 2| ≤ |J a b ψ ψ| + 16 * Dtrue a b ψ
    grw [abs_sub, abs_sq]; /-> ⊢ |J a b ψ ψ| + mean a b (hat a b ψ) ^ 2 ≤ |J a b ψ ψ| + 16 * Dtrue a b ψ -/ linarith
  --> ⊢ |X3.corr a b (n + 1) ψ| ≤ (|J a b ψ ψ| + 16 * Dtrue a b ψ) / 2 ^ (n + 1)
  · grw [(h.pow n).corr (by positivity), ← abs_nonneg]
    --> ⊢ 8 / 2 ^ n * Dtrue a b ψ ≤ (0 + 16 * Dtrue a b ψ) / 2 ^ (n + 1)
    apply le_of_eq; /-> ⊢ 8 / 2 ^ n * Dtrue a b ψ = (0 + 16 * Dtrue a b ψ) / 2 ^ (n + 1) -/ ring

theorem Contracts.resolv (h : Contracts a b 4 (1 / 16)) (ψ : (Γ → Fin 3) → ℝ) :
    |resolv a b ψ - J a b ψ ψ| ≤ ∑ n ∈ range 20, |X3.corr a b (n + 1) ψ| + Dtrue a b ψ / 2 ^ 16 := by
  have h1 (n) : |X3.corr a b (n + 20 + 1) ψ| ≤ Dtrue a b ψ / 2 ^ 16 / 2 / 2 ^ n :=
    ((h.pow _).corr (by positivity) ψ).trans_eq (by ring)
  have h2 := ((summable_geometric_two' _).of_norm_bounded (E := ℝ) h1).hasSum
  --> h2 : HasSum (fun i => X3.corr a b (i + 20 + 1) ψ) (∑' (b_1 : ℕ), X3.corr a b (b_1 + 20 + 1) ψ)
  grw [X3.resolv, add_sub_cancel_left, (h2.sum_range_add (f := fun n => X3.corr a b (n + 1) ψ)).tsum_eq, abs_add_le,
    abs_sum_le_sum_abs, ← h2.norm_le_of_bounded (hasSum_geometric_two' _) h1, Real.norm_eq_abs]

end

end X3
end

section -- X3.Temple
/-! The Kato-Temple formula. -/
namespace X3
open Finset Matrix Real

noncomputable section

theorem decay_of_diff {u : ℕ → ℝ} {t U V : ℝ} (ht : 3 / 4 ≤ t) (hU : ∀ n, |u n| ≤ U / 2 ^ n)
    (hV : ∀ n, |u (n + 1) - t * u n| ≤ V * t / 2 ^ n) (n : ℕ) : |u n| ≤ 3 * V / 2 ^ n := by
  simp only [le_div_iff₀ (pow_pos (two_pos (α := ℝ)) _)] at *
  --> hU : ∀ (n : ℕ), |u n| * 2 ^ n ≤ U;  hV : ∀ (n : ℕ), |u (n + 1) - t * u n| * 2 ^ n ≤ V * t
  --> ⊢ |u n| * 2 ^ n ≤ 3 * V
  have key (k : ℕ) : |u n| * 2 ^ n ≤ 3 * V + (U - 3 * V) * (2 / 3) ^ k := by
    induction k generalizing n with
    --> ⊢ |u n| * 2 ^ n ≤ 3 * V + (U - 3 * V) * (2 / 3) ^ 0
    | zero => simpa using hU n
    | succ k ih =>
      --> ih : ∀ (n : ℕ), |u n| * 2 ^ n ≤ 3 * V + (U - 3 * V) * (2 / 3) ^ k
      --> ⊢ |u n| * 2 ^ n ≤ 3 * V + (U - 3 * V) * (2 / 3) ^ (k + 1)
      have h1 := abs_sub_abs_le_abs_sub (t * u n) (u (n + 1))
      --> h1 : |t * u n| - |u (n + 1)| ≤ |t * u n - u (n + 1)|
      have h0 : 0 < t := by linarith
      have h2 := mul_le_mul_of_nonneg_left (ih (n + 1)) h0.le
      --> h2 : t * (|u (n + 1)| * 2 ^ (n + 1)) ≤ t * (3 * V + (U - 3 * V) * (2 / 3) ^ k)
      rw [abs_sub_comm, abs_mul, abs_of_pos h0] at h1
      --> h1 : t * |u n| - |u (n + 1)| ≤ |u (n + 1) - t * u n|
      simp only [pow_succ] at h2 ⊢
      --> h2 : t * (|u (n + 1)| * (2 ^ n * 2)) ≤ t * (3 * V + (U - 3 * V) * (2 / 3) ^ k)
      --> ⊢ |u n| * 2 ^ n ≤ 3 * V + (U - 3 * V) * ((2 / 3) ^ k * (2 / 3))
      refine le_of_mul_le_mul_left ?_ h0
      --> ⊢ t * (|u n| * 2 ^ n) ≤ t * (3 * V + (U - 3 * V) * ((2 / 3) ^ k * (2 / 3)))
      linarith [mul_le_mul_of_nonneg_right h1 (pow_pos two_pos n).le, hV n,
        mul_le_mul_of_nonneg_right ht (show 0 ≤ |u (n + 1)| * 2 ^ n by positivity)]
  simpa using ge_of_tendsto' (((tendsto_pow_atTop_nhds_zero_of_lt_one (by norm_num) (by norm_num)).const_mul _).const_add _) key

/-- Here `u` is the non-dominant part of the moments, and `1 - u 0` the dominant part. -/
theorem temple_seq {u v : ℕ → ℝ} {t U e : ℝ} (ht : 3 / 4 ≤ t) (he : e ≤ 1 / 100) (hU : ∀ n, |u n| ≤ U / 2 ^ n)
    (h1 : u 1 = t - (1 - u 0)) (hv : ∀ n, t ^ 2 * v n = u (n + 2) - 2 * t * u (n + 1) + t ^ 2 * u n)
    (hV : ∀ n, |v n| ≤ e / 2 ^ n) :
    |-log t - (v 0 + ((1 - t) / t) ^ 2 * (1 - u 0) + ∑' n, v (n + 1))| ≤ 200 * e ^ 2 := by
  have t0 : 0 < t := by linarith
  have e0 : 0 ≤ e := by simpa using (abs_nonneg _).trans (hV 0)
  let w (n) := u (n + 1) - t * u n
  have hv' (n) : w (n + 1) - t * w n = t ^ 2 * v n := by rw [hv]; simp only [w]; /-> ⊢ u (n + 1 + 1) - t * u (n + 1) - t * (u (n + 1) - t * u n) = u (n + 2) - 2 * t * u (n + 1) + t ^ 2 * u n -/ ring
  have hw := decay_of_diff (u := w) (U := U / 2 + t * U) (V := e * t) ht
    (fun n => by grw [abs_sub, abs_mul, hU, hU, abs_of_pos t0]; apply le_of_eq; /-> n : ℕ  ⊢ U / 2 ^ (n + 1) + t * (U / 2 ^ n) = (U / 2 + t * U) / 2 ^ n -/ ring)
    fun n => by grw [hv', abs_mul, hV, abs_sq]; apply le_of_eq; /-> n : ℕ  ⊢ t ^ 2 * (e / 2 ^ n) = e * t * t / 2 ^ n -/ ring
  --> hw : ∀ (n : ℕ), |w n| ≤ 3 * (e * t) / 2 ^ n
  have hu := abs_le.1 (decay_of_diff (V := 3 * e) ht hU (fun n => (hw n).trans_eq (by ring)) 0)
  --> hu : -(3 * (3 * e) / 2 ^ 0) ≤ u 0 ∧ u 0 ≤ 3 * (3 * e) / 2 ^ 0
  have geo (c : ℝ) : HasSum (fun n : ℕ => c / 2 ^ n) (c * 2) := by simpa using hasSum_geometric_two' (c * 2)
  obtain ⟨S, hS⟩ := (geo _).summable.of_norm_bounded (f := w) hw
  --> S : ℝ;  hS : HasSum w S
  have bS := abs_le.1 (hS.norm_le_of_bounded (geo _) hw)
  --> bS : -(3 * (e * t) * 2) ≤ S ∧ S ≤ 3 * (e * t) * 2
  have sv := (((hasSum_nat_add_iff' 1).2 hS).sub (hS.mul_left t)).div_const (t ^ 2)
  --> sv : HasSum (fun i => (w (i + 1) - t * w i) / t ^ 2) ((S - ∑ i ∈ range 1, w i - t * S) / t ^ 2)
  simp only [hv', mul_div_cancel_left₀ _ (pow_pos t0 2).ne'] at sv
  --> sv : HasSum (fun i => v i) ((S - ∑ i ∈ range 1, w i - t * S) / t ^ 2)
  rw [((hasSum_nat_add_iff' 1).2 sv).tsum_eq]
  --> ⊢ |-log t - (v 0 + ((1 - t) / t) ^ 2 * (1 - u 0) + ((S - ∑ i ∈ range 1, w i - t * S) / t ^ 2 - ∑ i ∈ range 1, v i))| ≤ 200 * e ^ 2
  have w0 : w 0 = (t - 1) * (1 - u 0) := by simp only [w, h1]; /-> ⊢ t - (1 - u 0) - t * u 0 = (t - 1) * (1 - u 0) -/ ring
  have hw := hw 0
  --> hw : |w 0| ≤ 3 * (e * t) / 2 ^ 0
  simp only [sum_range_one, pow_zero, div_one, w0] at hu hw ⊢
  --> hu : -(3 * (3 * e)) ≤ u 0 ∧ u 0 ≤ 3 * (3 * e);  hw : |(t - 1) * (1 - u 0)| ≤ 3 * (e * t)
  --> ⊢ |-log t - (v 0 + ((1 - t) / t) ^ 2 * (1 - u 0) + ((S - (t - 1) * (1 - u 0) - t * S) / t ^ 2 - v 0))| ≤ 200 * e ^ 2
  rw [abs_mul, abs_of_pos (a := 1 - u 0) (by linarith)] at hw
  --> hw : |t - 1| * (1 - u 0) ≤ 3 * (e * t)
  have hx : |t - 1| ≤ 4 * e := by nlinarith [abs_nonneg (t - 1), le_abs_self (t - 1)]
  have hx' := abs_le.1 hx
  --> hx' : -(4 * e) ≤ t - 1 ∧ t - 1 ≤ 4 * e
  have hl : |t - 1 - log t| ≤ |t - 1| ^ 2 / t := by
    rw [abs_of_nonneg (sub_nonneg.2 (log_le_sub_one_of_pos t0)), sq_abs]
    --> ⊢ t - 1 - log t ≤ (t - 1) ^ 2 / t
    grw [← one_sub_inv_le_log_of_pos t0]
    --> ⊢ t - 1 - (1 - t⁻¹) ≤ (t - 1) ^ 2 / t
    apply le_of_eq; /-> ⊢ t - 1 - (1 - t⁻¹) = (t - 1) ^ 2 / t -/ field_simp
  have hy : |(1 - t) * (2 + t - u 0) - u 0 + S| ≤ 32 * e := by rw [abs_le]; /-> ⊢ -(32 * e) ≤ (1 - t) * (2 + t - u 0) - u 0 + S ∧ (1 - t) * (2 + t - u 0) - u 0 + S ≤ 32 * e -/ constructor <;> nlinarith
  calc _ = |t - 1 - log t + (t - 1) * ((1 - t) * (2 + t - u 0) - u 0 + S) / t ^ 2| := by congr 1; field_simp; /-> ⊢ -(log t * t ^ 2) - (v 0 * t ^ 2 + (1 - t) ^ 2 * (1 - u 0) + (S - (1 - u 0) * (t - 1) - t * S - v 0 * t ^ 2)) = t ^ 2 * (t - 1 - log t) + … -/ ring
    _ ≤ (4 * e) ^ 2 / (9 / 10) + 4 * e * (32 * e) / (9 / 10) ^ 2 := by
      have : 9 / 10 ≤ t := by linarith
      grw [abs_add_le, hl, abs_div, abs_mul, abs_sq]; /-> ⊢ |t - 1| ^ 2 / t + |t - 1| * |(1 - t) * (2 + t - u 0) - u 0 + S| / t ^ 2 ≤ … -/ gcongr
    _ ≤ _ := by norm_num; /-> ⊢ (4 * e) ^ 2 / (9 / 10) + 4 * e * (32 * e) / (81 / 100) ≤ 200 * e ^ 2 -/ linarith [sq_nonneg e]

variable {Γ : Type} [AddCommGroup Γ] [Fintype Γ] [DecidableEq Γ] {a b : Γ}

theorem mean_residual (φ : (Γ → Fin 3) → ℝ) (l : ℝ) :
    mean a b (hat a b (TT a b φ - l • φ)) = (Lam a b - l) * mean a b (hat a b φ) := by
  rw [hat_sub_smul, hat_TT, ← pow_one (T a b), T_pow_eq, smul_mulVec, mean_sub, mean_smul, mean_smul, mean_Q_pow, sub_mul, pow_one]

theorem corr_residual (φ : (Γ → Fin 3) → ℝ) (l : ℝ) (n : ℕ) : corr a b n (TT a b φ - l • φ) =
    Lam a b ^ 2 * corr a b (n + 2) φ - 2 * l * Lam a b * corr a b (n + 1) φ + l ^ 2 * corr a b n φ := by
  have := Lam_pos a b
  --> this : 0 < Lam a b
  simp only [corr, mean_residual, iterate_sub_smul, J_sub_smul]
  simp only [J_comm a b (_ - _), J_sub_smul, Function.iterate_succ_apply', ← J_TT_comm a b _ φ, J_comm a b φ,
    (Function.Commute.iterate_self (TT a b) n).eq]
  field_simp; ring

theorem temple (mix : Contracts a b 4 (1 / 16)) {φ : (Γ → Fin 3) → ℝ} {l e : ℝ} (hR : 0 < J a b φ φ)
    (hl : J a b φ (TT a b φ) = l * J a b φ φ) (near : 3 / 4 * Lam a b ≤ l) (he : e ≤ 1 / 100)
    (hδ : ∀ n, |corr a b n (TT a b φ - l • φ)| ≤ e * (l ^ 2 * J a b φ φ) / 2 ^ n) :
    |log (Lam a b) - log l - resolv a b (TT a b φ - l • φ) / (l ^ 2 * J a b φ φ)| ≤ 200 * e ^ 2 := by
  have hL := Lam_pos a b
  --> hL : 0 < Lam a b
  have l0 : 0 < l := by linarith
  have c0 (ψ) : corr a b 0 ψ = J a b ψ ψ - mean a b (hat a b ψ) ^ 2 := by simp [corr]
  refine Eq.trans_le (congrArg abs ?_) (temple_seq (u := fun n => corr a b n φ / J a b φ φ)
    (v := fun n => corr a b n (TT a b φ - l • φ) / (l ^ 2 * J a b φ φ)) (U := (|J a b φ φ| + 16 * Dtrue a b φ) / |J a b φ φ|)
    ((le_div_iff₀ hL).2 near) he (fun n => ?_) ?_ (fun n => ?_) fun n => ?_)
  --> ⊢ … = -log (l / Lam a b) - (corr a b 0 (TT a b φ - l • φ) / (l ^ 2 * J a b φ φ) + ((1 - l / Lam a b) / (l / Lam a b)) ^ 2 * (1 - corr a b 0 φ / J a b φ φ) + ∑' (n : ℕ), corr a b (n + 1) (TT a b φ - l • φ) / (l ^ 2 * J a b φ φ))
  · rw [log_div l0.ne' hL.ne', tsum_div_const, resolv, c0, c0, mean_residual]
    field_simp; /-> ⊢ (log (Lam a b) - log l) * l ^ 2 * J a b φ φ - (J a b (TT a b φ - l • φ) (TT a b φ - l • φ) + ∑' (n : ℕ), corr a b (n + 1) (TT a b φ - l • φ)) = -(l ^ 2 * J a b φ φ * (log l - log (Lam a b))) - (J a b (TT a b φ - l • φ) (TT a b φ - l • φ) - (Lam a b - l) ^ 2 * mean a b (hat a b φ) ^ 2 + (Lam a b - l) ^ 2 * (J a b φ φ - (J a b φ φ - mean a b (hat a b φ) ^ 2)) + ∑' (n : ℕ), corr a b (n + 1) (TT a b φ - l • φ)) -/ ring
  --> n : ℕ  ⊢ |corr a b n φ / J a b φ φ| ≤ (|J a b φ φ| + 16 * Dtrue a b φ) / |J a b φ φ| / 2 ^ n
  · grw [abs_div, mix.decay, div_right_comm]
  --> ⊢ corr a b 1 φ / J a b φ φ = l / Lam a b - (1 - corr a b 0 φ / J a b φ φ)
  · simp only [c0]
    --> ⊢ corr a b 1 φ / J a b φ φ = l / Lam a b - (1 - (J a b φ φ - mean a b (hat a b φ) ^ 2) / J a b φ φ)
    rw [corr, Function.iterate_one, hl]
    --> ⊢ (l * J a b φ φ / Lam a b ^ 1 - mean a b (hat a b φ) ^ 2) / J a b φ φ = …
    field_simp; /-> ⊢ l * J a b φ φ - Lam a b * mean a b (hat a b φ) ^ 2 = l * J a b φ φ - Lam a b * (J a b φ φ - …) -/ ring
  --> n : ℕ
  --> ⊢ (l / Lam a b) ^ 2 * (corr a b n (TT a b φ - l • φ) / (l ^ 2 * J a b φ φ)) = corr a b (n + 2) φ / J a b φ φ - 2 * (l / Lam a b) * (corr a b (n + 1) φ / J a b φ φ) + (l / Lam a b) ^ 2 * (corr a b n φ / J a b φ φ)
  · simp only [corr_residual]
    --> ⊢ (l / Lam a b) ^ 2 * ((Lam a b ^ 2 * corr a b (n + 2) φ - 2 * l * Lam a b * corr a b (n + 1) φ + l ^ 2 * corr a b n φ) / (l ^ 2 * J a b φ φ)) = …
    field_simp
  --> n : ℕ  ⊢ |corr a b n (TT a b φ - l • φ) / (l ^ 2 * J a b φ φ)| ≤ e / 2 ^ n
  · grw [abs_div, hδ, abs_of_pos (by positivity)]
    --> ⊢ e * (l ^ 2 * J a b φ φ) / 2 ^ n / (l ^ 2 * J a b φ φ) ≤ e / 2 ^ n
    apply le_of_eq; /-> ⊢ e * (l ^ 2 * J a b φ φ) / 2 ^ n / (l ^ 2 * J a b φ φ) = e / 2 ^ n -/ field_simp

end

end X3
end

section -- X3.Main
/-! The results of Part 3D. See docs/x3.md. -/
namespace X3
open Finset Matrix Real

variable {Γ : Type} [AddCommGroup Γ] [Fintype Γ] [DecidableEq Γ] {a b : Γ} {L1 L2 : ℕ} {m : Sym}

theorem value_bound (mix : Mix) (hT : IsTorus a b L1 L2) (h1 : 10 ≤ L1) (h2 : 10 ≤ L2) {B Clo Chi : ℝ}
    (hC : Controls a b m B Clo Chi) {φ : (Γ → Fin 3) → ℝ} {l e : ℝ} (hR : 0 < J a b φ φ) (hl0 : 0 < l)
    (hl : J a b φ (TT a b φ) = l * J a b φ φ)
    (near : L1 * L2 * (0.68669 + (sizeErr L1 + sizeErr L2)) ≤ log l + 1 / 4) (he : B * e ≤ 1 / 100)
    (hM : M a b m (TT a b φ - l • φ) (TT a b φ - l • φ) ≤ e * (l ^ 2 * J a b φ φ)) :
    (log l - Clo * e - 200 * (B * e) ^ 2) / (L1 * L2) - (sizeErr L1 + sizeErr L2) ≤ value ∧
    value ≤ (log l + Chi * e + 200 * (B * e) ^ 2) / (L1 * L2) + (sizeErr L1 + sizeErr L2) := by
  have A0 : (0 : ℝ) < L1 * L2 := by positivity
  obtain ⟨s1, s2⟩ := abs_le.1 (finite_size mix hT h1 h2)
  --> s1 : -(sizeErr L1 + sizeErr L2) ≤ value - log (Lam a b) / (↑L1 * ↑L2)
  --> s2 : value - log (Lam a b) / (↑L1 * ↑L2) ≤ sizeErr L1 + sizeErr L2
  have key := temple (e := B * e) (mix.mix _ a b (hT.wide h1 h2)).rho hR hl (by
    --> ⊢ 3 / 4 * Lam a b ≤ l
    have : log (Lam a b) ≤ log l + 1 / 4 := ((div_le_iff₀' A0).1 (by linarith [mix.crude])).trans near
    have hL := Lam_pos a b
    --> hL : 0 < Lam a b
    rw [← log_le_log_iff (by positivity) hl0, log_mul (by norm_num) hL.ne']
    --> ⊢ log (3 / 4) + log (Lam a b) ≤ log l
    linarith [log_le_sub_one_of_pos (x := 3 / 4) (by norm_num)]) he
    fun n => by have := hC.nonneg.1; /-> n : ℕ;  this : 0 ≤ B  ⊢ |corr a b n (TT a b φ - l • φ)| ≤ B * e * (l ^ 2 * J a b φ φ) / 2 ^ n -/ grw [hC.decay, hM, mul_assoc]
  --> key : |log (Lam a b) - log l - resolv a b (TT a b φ - l • φ) / (l ^ 2 * J a b φ φ)| ≤ 200 * (B * e) ^ 2
  generalize TT a b φ - l • φ = δ at key hM
  --> δ : (Γ → Fin 3) → ℝ
  --> key : |log (Lam a b) - log l - resolv a b δ / (l ^ 2 * J a b φ φ)| ≤ 200 * (B * e) ^ 2
  --> hM : M a b m δ δ ≤ e * (l ^ 2 * J a b φ φ)
  obtain ⟨-, c1, c2⟩ := hC.nonneg
  --> c1 : 0 ≤ Clo;  c2 : 0 ≤ Chi
  have lo : -(Clo * e) ≤ resolv a b δ / (l ^ 2 * J a b φ φ) := by
    grw [le_div_iff₀ (by positivity), ← hC.lower, hM]; /-> ⊢ -(Clo * e) * (l ^ 2 * J a b φ φ) ≤ -(Clo * (e * (l ^ 2 * J a b φ φ))) -/ linarith
  have hi : resolv a b δ / (l ^ 2 * J a b φ φ) ≤ Chi * e := by grw [div_le_iff₀ (by positivity), hC.upper, hM, mul_assoc]
  rw [abs_le] at key
  --> key : -(200 * (B * e) ^ 2) ≤ … ∧ log (Lam a b) - log l - resolv a b δ / (l ^ 2 * J a b φ φ) ≤ 200 * (B * e) ^ 2
  grw [show log l - Clo * e - 200 * (B * e) ^ 2 ≤ log (Lam a b) by linarith,
    ← show log (Lam a b) ≤ log l + Chi * e + 200 * (B * e) ^ 2 by linarith]
  --> ⊢ log (Lam a b) / (↑L1 * ↑L2) - (sizeErr L1 + sizeErr L2) ≤ value ∧ value ≤ log (Lam a b) / (↑L1 * ↑L2) + (sizeErr L1 + sizeErr L2)
  constructor <;> linarith

/-- The same from bounds on the five partition functions. -/
theorem value_of_five (mix : Mix) (hT : IsTorus a b L1 L2) (h1 : 10 ≤ L1) (h2 : 10 ≤ L2) {B Clo Chi : ℝ}
    (hC : Controls a b m B Clo Chi) {φ : (Γ → Fin 3) → ℝ} {r1 R1 r2 R2 M1 m2 M3 e : ℝ}
    (hr1 : 0 < r1) (hr2 : 0 < r2) (hR1 : J a b φ φ ∈ Set.Icc r1 R1) (hR2 : J a b φ (TT a b φ) ∈ Set.Icc r2 R2)
    (hM1 : M a b m φ φ ≤ M1) (hM2 : m2 ≤ M a b m φ (TT a b φ)) (hM3 : M a b m (TT a b φ) (TT a b φ) ≤ M3)
    (hM30 : 0 ≤ M3) (near : L1 * L2 * (0.68669 + (sizeErr L1 + sizeErr L2)) ≤ log (r2 / R1) + 1 / 4)
    (e0 : 0 ≤ e) (he : B * e ≤ 1 / 100) (he1 : M3 * (r1 / R2) ^ 2 - 2 * m2 * (r1 / R2) + M1 ≤ e * r1)
    (he2 : M3 * (R1 / r2) ^ 2 - 2 * m2 * (R1 / r2) + M1 ≤ e * r1) :
    (log (r2 / R1) - Clo * e - 200 * (B * e) ^ 2) / (L1 * L2) - (sizeErr L1 + sizeErr L2) ≤ value ∧
    value ≤ (log (R2 / r1) + Chi * e + 200 * (B * e) ^ 2) / (L1 * L2) + (sizeErr L1 + sizeErr L2) := by
  obtain ⟨a1, b1⟩ := hR1
  --> a1 : r1 ≤ J a b φ φ;  b1 : J a b φ φ ≤ R1
  obtain ⟨a2, b2⟩ := hR2
  --> a2 : r2 ≤ J a b φ (TT a b φ);  b2 : J a b φ (TT a b φ) ≤ R2
  have p1 := hr1.trans_le a1
  --> p1 : 0 < J a b φ φ
  have p2 := hr2.trans_le a2
  --> p2 : 0 < J a b φ (TT a b φ)
  have P1 := p1.trans_le b1
  --> P1 : 0 < R1
  have P2 := p2.trans_le b2
  --> P2 : 0 < R2
  obtain ⟨y, hy⟩ : ∃ y, y = J a b φ φ / J a b φ (TT a b φ) := ⟨_, rfl⟩
  have y1 : r1 / R2 ≤ y := by rw [hy]; /-> ⊢ r1 / R2 ≤ J a b φ φ / J a b φ (TT a b φ) -/ gcongr
  have y2 : y ≤ R1 / r2 := by rw [hy]; /-> ⊢ J a b φ φ / J a b φ (TT a b φ) ≤ R1 / r2 -/ gcongr
  have y0 : 0 < y := (div_pos hr1 P2).trans_le y1
  have q : M3 * y ^ 2 - 2 * m2 * y + M1 ≤ e * r1 := by
    rcases le_total (M3 * y) m2 with h | h
    --> h : M3 * y ≤ m2
    · linarith [mul_nonneg hM30 (sq_nonneg (y - r1 / R2)), mul_nonneg (sub_nonneg.2 h) (sub_nonneg.2 y1)]
    --> h : m2 ≤ M3 * y
    · linarith [mul_nonneg hM30 (sq_nonneg (y - R1 / r2)), mul_nonneg (sub_nonneg.2 h) (sub_nonneg.2 y2)]
  obtain ⟨lo, hi⟩ := value_bound mix hT h1 h2 hC p1 (inv_pos.2 y0) (by rw [hy]; /-> ⊢ J a b φ (TT a b φ) = (J a b φ φ / J a b φ (TT a b φ))⁻¹ * J a b φ φ -/ field_simp)
    (near.trans (by rw [← inv_div]; gcongr)) he (by
      --> ⊢ M a b m (TT a b φ - y⁻¹ • φ) (TT a b φ - y⁻¹ • φ) ≤ e * (y⁻¹ ^ 2 * J a b φ φ)
      grw [M_sub_smul, hM1, ← hM2, hM3, ← a1, mul_left_comm e, ← q]
      --> ⊢ M3 - 2 * y⁻¹ * m2 + y⁻¹ ^ 2 * M1 ≤ y⁻¹ ^ 2 * (M3 * y ^ 2 - 2 * m2 * y + M1)
      apply le_of_eq; /-> ⊢ M3 - 2 * y⁻¹ * m2 + y⁻¹ ^ 2 * M1 = y⁻¹ ^ 2 * (M3 * y ^ 2 - 2 * m2 * y + M1) -/ field_simp)
  --> lo : (log y⁻¹ - Clo * e - 200 * (B * e) ^ 2) / (↑L1 * ↑L2) - (sizeErr L1 + sizeErr L2) ≤ value
  --> hi : value ≤ (log y⁻¹ + Chi * e + 200 * (B * e) ^ 2) / (↑L1 * ↑L2) + (sizeErr L1 + sizeErr L2)
  rw [← inv_div R1, ← inv_div r1]
  --> ⊢ (log (R1 / r2)⁻¹ - Clo * e - 200 * (B * e) ^ 2) / (↑L1 * ↑L2) - (sizeErr L1 + sizeErr L2) ≤ value ∧ value ≤ (log (r1 / R2)⁻¹ + Chi * e + 200 * (B * e) ^ 2) / (↑L1 * ↑L2) + (sizeErr L1 + sizeErr L2)
  exact ⟨le_trans (by gcongr) lo, hi.trans (by gcongr)⟩

end X3
end

section -- X3.Bochner
/-! Bochner's inequality for a monotone CNF, from an inequality on each clause's cube. -/
namespace X3
open Finset

noncomputable section

section
variable {V : Type} [DecidableEq V] [Fintype V] (ok : Finset V → Prop) (f : Finset V → ℝ) (u v : V)

def sqr (O : Finset V) : ℝ :=
  ind (ok O ∧ ok (tog u O) ∧ ok (tog v O) ∧ ok (tog u (tog v O))) *
    (f O * (f O - f (tog u O) - f (tog v O) + f (tog u (tog v O))))

def lsh (O : Finset V) : ℝ :=
  ind (ok (tog u O) ∧ ok (tog v O) ∧ ok (tog u (tog v O))) *
    ((f (tog u O) - f (tog u (tog v O))) * (f (tog v O) - f (tog u (tog v O))))

theorem sum_sqr_mono {ok ok' : Finset V → Prop} (h : ∀ {O}, ok O → ok' O) : ∑ O, sqr ok f u v O ≤ ∑ O, sqr ok' f u v O := by
  rw [← sub_nonneg, ← sum_sub_distrib, sum_two u, sum_two v]
  --> ⊢ 0 ≤ ∑ O, ((sqr ok' f u v O - sqr ok f u v O + (sqr ok' f u v (tog u O) - sqr ok f u v (tog u O))) / 2 + (sqr ok' f u v (tog v O) - sqr ok f u v (tog v O) + (sqr ok' f u v (tog u (tog v O)) - sqr ok f u v (tog u (tog v O)))) / 2) / 2
  refine sum_nonneg fun O _ => ?_
  --> O : Finset V;  x✝ : O ∈ univ
  --> ⊢ 0 ≤ ((sqr ok' f u v O - sqr ok f u v O + (sqr ok' f u v (tog u O) - sqr ok f u v (tog u O))) / 2 + (sqr ok' f u v (tog v O) - sqr ok f u v (tog v O) + (sqr ok' f u v (tog u (tog v O)) - sqr ok f u v (tog u (tog v O)))) / 2) / 2
  refine (mul_nonneg (sub_nonneg.2 (ind_mono (And.imp (@h O) (And.imp (@h (tog u O)) (And.imp (@h (tog v O)) (@h (tog u (tog v O))))))))
    (sq_nonneg ((f O - f (tog u O) - f (tog v O) + f (tog u (tog v O))) / 2))).trans_eq ?_
  --> ⊢ (ind (ok' O ∧ ok' (tog u O) ∧ ok' (tog v O) ∧ ok' (tog u (tog v O))) - ind (ok O ∧ ok (tog u O) ∧ ok (tog v O) ∧ ok (tog u (tog v O)))) * ((f O - f (tog u O) - f (tog v O) + f (tog u (tog v O))) / 2) ^ 2 = …
  simp only [sqr, ind_and, tog_comm u v, tog_tog]
  ring

theorem sum_sqr_nonneg : 0 ≤ ∑ O, sqr ok f u v O :=
  Eq.trans_le (by simp [sqr]) (sum_sqr_mono (ok := fun _ => False) f u v False.elim)

def spin (O : Finset V) : ℝ := ind (v ∈ O) + ind (v ∈ tog u O) - 1

/-- A share of the squares `u, v` that depends on the spin at `v`. -/
def sqT (r t : ℝ) : ℝ := ∑ O, (r + t * spin u v O) * sqr ok f u v O

theorem sqT_eq (r t : ℝ) : sqT ok f u v r t = r * ∑ O, sqr ok f u v O + t * ∑ O, spin u v O * sqr ok f u v O := by
  simp only [sqT, add_mul, sum_add_distrib, mul_sum, mul_assoc]

theorem sqT_sub (r t c : ℝ) : sqT ok (fun O => f O - c) u v r t = sqT ok f u v r t := by
  refine (sum_two u _).trans ((sum_congr rfl fun O _ => ?_).trans (sum_two u _).symm)
  --> O : Finset V;  x✝ : O ∈ univ
  --> ⊢ ((r + t * spin u v O) * sqr ok (fun O => f O - c) u v O + (r + t * spin u v (tog u O)) * sqr ok (fun O => f O - c) u v (tog u O)) / 2 = ((r + t * spin u v O) * sqr ok f u v O + (r + t * spin u v (tog u O)) * sqr ok f u v (tog u O)) / 2
  simp only [sqr, spin, ind_and, tog_comm u v, tog_tog]
  ring

theorem sqT_mono {ok ok' : Finset V → Prop} (h : ∀ {O}, ok O → ok' O) {a r t : ℝ} (h0 : 0 ≤ r ∧ 0 ≤ a ∧ t ^ 2 ≤ 4 * a * (a + r))
    (H : t = 0 ∨ ∀ O, ok O → ok (tog u O) → ok (tog v O)) :
    0 ≤ a * (∑ O, sqr ok' f u u O - ∑ O, sqr ok f u u O) + (sqT ok' f u v r t - sqT ok f u v r t) := by
  obtain ⟨r0, a0, ht⟩ := h0
  --> r0 : 0 ≤ r;  a0 : 0 ≤ a;  ht : t ^ 2 ≤ 4 * a * (a + r)
  rcases H with rfl | H
  --> ht : 0 ^ 2 ≤ 4 * a * (a + r)
  --> ⊢ 0 ≤ a * (∑ O, sqr ok' f u u O - ∑ O, sqr ok f u u O) + (sqT ok' f u v r 0 - sqT ok f u v r 0)
  · rw [sqT_eq, sqT_eq]; /-> ⊢ 0 ≤ … + (r * ∑ O, sqr ok' f u v O + 0 * ∑ O, spin u v O * sqr ok' f u v O - (r * ∑ O, sqr ok f u v O + 0 * ∑ O, spin u v O * sqr ok f u v O)) -/ linear_combination a * sum_sqr_mono f u u h + r * sum_sqr_mono f u v h
  --> H : ∀ (O : Finset V), ok O → ok (tog u O) → ok (tog v O)
  simp only [sqT, ← sum_sub_distrib, mul_sum, ← sum_add_distrib]
  --> ⊢ 0 ≤ ∑ x, (a * (sqr ok' f u u x - sqr ok f u u x) + ((r + t * spin u v x) * sqr ok' f u v x - (r + t * spin u v x) * sqr ok f u v x))
  rw [sum_two u]
  --> ⊢ 0 ≤ ∑ O, (a * (sqr ok' f u u O - sqr ok f u u O) + ((r + t * spin u v O) * sqr ok' f u v O - (r + t * spin u v O) * sqr ok f u v O) + (a * (sqr ok' f u u (tog u O) - sqr ok f u u (tog u O)) + ((r + t * spin u v (tog u O)) * sqr ok' f u v (tog u O) - (r + t * spin u v (tog u O)) * sqr ok f u v (tog u O)))) / 2
  refine sum_const_zero.ge.trans (sum_le_of_two v fun O _ => ?_)
  --> O : Finset V;  x✝ : v ∉ O
  --> ⊢ 0 + 0 ≤ … + (a * (sqr ok' f u u (tog v O) - sqr ok f u u (tog v O)) + ((r + t * spin u v (tog v O)) * sqr ok' f u v (tog v O) - (r + t * spin u v (tog v O)) * sqr ok f u v (tog v O)) + (a * (sqr ok' f u u (tog u (tog v O)) - sqr ok f u u (tog u (tog v O))) + ((r + t * spin u v (tog u (tog v O))) * sqr ok' f u v (tog u (tog v O)) - (r + t * spin u v (tog u (tog v O))) * sqr ok f u v (tog u (tog v O))))) / 2
  let e (ok : Finset V → Prop) (O) := ok O ∧ ok (tog u O)
  have e1 (ok : Finset V → Prop) (v O) : ok O ∧ ok (tog u O) ∧ ok (tog v O) ∧ ok (tog u (tog v O)) ↔ e ok O ∧ e ok (tog v O) := and_assoc.symm
  have e2 (ok O) : e ok (tog u O) ↔ e ok O := by simp only [e, tog_tog, and_comm]
  have e3 (O) (h : e ok O) : e ok (tog v O) := ⟨H _ h.1 h.2, tog_comm u v O ▸ H _ h.2 (by simpa using h.1)⟩
  replace e3 : e ok (tog v O) ↔ e ok O := ⟨by simpa using e3 (tog v O), e3 O⟩
  have e4 (O) : spin u v (tog u O) = spin u v O ∧ spin u v (tog v O) = -spin u v O := by
    simp only [spin, tog_tog, tog_comm v u, mem_tog (u := v), ne_self_iff_false, iff_false, ind_not]; /-> ⊢ ind (v ∈ tog u O) + ind (v ∈ O) - 1 = ind (v ∈ O) + ind (v ∈ tog u O) - 1 ∧ 1 - ind (v ∈ O) + (1 - ind (v ∈ tog u O)) - 1 = -(ind (v ∈ O) + ind (v ∈ tog u O) - 1) -/ constructor <;> ring
  simp only [sqr, e1]
  simp only [tog_comm u v, tog_tog, e2, e3, e4, ind_and]
  by_cases h1 : e ok O
  --> h1 : e ok O  ⊢ (long)
  · simp [h1, show e ok' O from h1.imp h h, show e ok' (tog v O) from (e3.2 h1).imp h h]
  --> h1 : ¬e ok O  ⊢ (long)
  have hs : spin u v O ^ 2 ≤ 1 := by unfold spin ind; /-> ⊢ (((if v ∈ O then 1 else 0) + if v ∈ tog u O then 1 else 0) - 1) ^ 2 ≤ 1 -/ split_ifs <;> norm_num
  have key (x y : ℝ) := (abs_le_of_sq_le_sq' (a := t * spin u v O * (x ^ 2 - y ^ 2)) (b := a * (x + y) ^ 2 + (a + r) * (x - y) ^ 2)
    (by linear_combination (x ^ 2 - y ^ 2) ^ 2 * (ht + t ^ 2 * hs) + sq_nonneg (a * (x + y) ^ 2 - (a + r) * (x - y) ^ 2)) (by positivity)).1
  --> key : ∀ (x y : ℝ), -(a * (x + y) ^ 2 + (a + r) * (x - y) ^ 2) ≤ t * spin u v O * (x ^ 2 - y ^ 2)
  --> ⊢ (long)
  have sq (O) := mul_nonneg a0 (sq_nonneg (f O - f (tog u O)))
  --> sq : ∀ (O : Finset V), 0 ≤ a * (f O - f (tog u O)) ^ 2  ⊢ (long)
  by_cases h2 : e ok' O <;> by_cases h3 : e ok' (tog v O) <;> simp only [h1, h2, h3, ind_true, ind_false] <;>
    linarith only [key (f O - f (tog u O)) (f (tog v O) - f (tog u (tog v O))), sq O, sq (tog v O)]

def Fair (r t : V → ℝ) : Prop := ∃ a : V → ℝ, ∑ v, a v ≤ r u ∧ ∀ v, 0 ≤ r v ∧ 0 ≤ a v ∧ t v ^ 2 ≤ 4 * a v * (a v + r v)

theorem Fair.mono {u : V} {r t : V → ℝ} (hf : Fair u r t) {ok ok' : Finset V → Prop} (h : ∀ {O}, ok O → ok' O)
    (H : ∀ v, t v = 0 ∨ ∀ O, ok O → ok (tog u O) → ok (tog v O)) : ∑ v, sqT ok f u v (r v) (t v) ≤ ∑ v, sqT ok' f u v (r v) (t v) := by
  obtain ⟨a, h1, h2⟩ := hf
  --> a : V → ℝ;  h1 : ∑ v, a v ≤ r u;  h2 : ∀ (v : V), 0 ≤ r v ∧ 0 ≤ a v ∧ t v ^ 2 ≤ 4 * a v * (a v + r v)
  have := single_le_sum (fun v _ => sqT_mono f u v h (h2 v) (H v)) (mem_univ u)
  --> this : a u * (∑ O, sqr (fun {O} => ok' O) f u u O - ∑ O, sqr (fun {O} => ok O) f u u O) + (sqT (fun {O} => ok' O) f u u (r u) (t u) - sqT (fun {O} => ok O) f u u (r u) (t u)) ≤ ∑ x, (a x * (∑ O, sqr (fun {O} => ok' O) f u u O - ∑ O, sqr (fun {O} => ok O) f u u O) + (sqT (fun {O} => ok' O) f u x (r x) (t x) - sqT (fun {O} => ok O) f u x (r x) (t x)))
  have e (O) : spin u u O = 0 := by simp [spin, mem_tog, ind_not]
  simp only [sum_add_distrib, sum_sub_distrib, ← sum_mul, sqT_eq _ f u u, e, zero_mul, sum_const_zero] at this
  --> this : … + (r u * ∑ O, sqr (fun {O} => ok' O) f u u O + t u * 0 - (r u * ∑ O, sqr (fun {O} => ok O) f u u O + t u * 0)) ≤ (∑ i, a i) * … + (∑ x, … - ∑ x, …)
  linarith [mul_nonneg (add_nonneg (h2 u).2.1 (sub_nonneg.2 h1)) (sub_nonneg.2 (sum_sqr_mono f u u @h))]

theorem gram_eq : gram ok f u v = ∑ O, (sqr ok f u v O + ind (¬ok O) * lsh ok f u v O) := by
  have this (O) : Lf ok u f O * Lf ok v f O = ind (ok O) * ind (ok (tog u O)) * ind (ok (tog v O)) *
      (f (tog u O) - f O) * (f (tog v O) - f O) := by
    by_cases h : ok O <;> simp [Lf, h]; /-> h : ok O  ⊢ ind (ok (tog u O)) * (f (tog u O) - f O) * (ind (ok (tog v O)) * (f (tog v O) - f O)) = ind (ok (tog u O)) * ind (ok (tog v O)) * (f (tog u O) - f O) * (f (tog v O) - f O) -/ ring
  rw [gram, ← sub_eq_zero, ← sum_sub_distrib, sum_two u, sum_two v]
  refine sum_eq_zero fun O _ => ?_
  --> O : Finset V;  x✝ : O ∈ univ  ⊢ (long)
  simp only [this, sqr, lsh, ind_and, ind_not, tog_comm u v, tog_tog]
  ring

end

abbrev Slot := Fin 7

def pat (rel U o : Finset Slot) : Prop := o ⊆ rel ∧ ∃ i ∈ U, i ∈ o

/-- Flipping one vertical neighbour, when only the other one, `e`, is occupied. -/
def vert (ok : Finset Slot → Prop) (e : Slot) (x y : Finset Slot → ℝ) : ℝ :=
  ind (ok {e} ∧ ok {0, 6}) * ((x {0, 6} - x {e}) * (y {0, 6} - y {e}))

def Local (rel U : Finset Slot) (e : Slot) (v : ℝ) (R T k : Slot → Slot → ℝ) : Prop :=
  ∀ x, v * vert (pat rel U) e x x ≤ ∑ i, ∑ j, (sqT (pat rel U) x i j (R i j) (T i j) + k i j * lsh (pat rel U) x i j ∅)

def LocalAll (rel : Finset Slot) (e : Slot) (v : ℝ) (R T k : Slot → Slot → ℝ) : Prop :=
  ∀ i ∈ rel, ∀ j ∈ rel, i ≠ j → e ∈ ({0, 6} : Finset Slot) ∧ Local rel {e} e v R T k ∧ Local rel rel e v R T k ∧
    ((i : ℕ) + j ≠ 6 → Local rel {i, j} e v R T k)

def Shares (rel : Finset Slot) (e : Slot) (v : ℝ) (R T : Slot → Slot → ℝ) : Prop :=
  ∀ i, Fair i (R i) (T i) ∧ ∀ j, T i j = 0 ∨ rel = univ ∧ (v = 0 ∨ e ≠ j)

theorem Shares.nonneg {rel e v R T} (h : Shares rel e v R T) (i j) : 0 ≤ R i j := ((h i).1.choose_spec.2 j).1

/-- Clause `c` says that `slot c i` is occupied for some `i ∈ rel c`. -/
structure Sys (V C : Type) where
  slot : C → Slot → V
  rel : C → Finset Slot
  inj : ∀ c, Function.Injective (slot c)
  meet : ∀ c c' i j i' j', c ≠ c' → i ≠ j → slot c' i' = slot c i → slot c' j' = slot c j →
    (i : ℕ) + j ≠ 6 ∧ ∀ l l', slot c' l' = slot c l → l = i ∨ l = j

namespace Sys
variable {V C : Type} (S : Sys V C)

def sat (c : C) (O : Finset V) : Prop := ∃ i ∈ S.rel c, S.slot c i ∈ O

def ok (X : Finset C) (O : Finset V) : Prop := ∀ c ∈ X, S.sat c O

theorem sat_mono (c : C) : Monotone (S.sat c) := fun _ _ h ⟨i, hi, hO⟩ => ⟨i, hi, h hO⟩

theorem ok_mono (X : Finset C) : Monotone (S.ok X) := fun _ _ h hO c hc => S.sat_mono c h (hO c hc)

variable [DecidableEq V]

def glue (c : C) (O : Finset V) (o : Finset Slot) : Finset V := O ∪ o.image (S.slot c)

def lok (X : Finset C) (c : C) (O : Finset V) (o : Finset Slot) : Prop := o ⊆ S.rel c ∧ S.ok X (S.glue c O o)

variable {S} {X : Finset C} {c : C} {O : Finset V}

theorem glue_tog (h : ¬S.sat c O) {i : Slot} (hi : i ∈ S.rel c) (o : Finset Slot) :
    S.glue c O (tog i o) = tog (S.slot c i) (S.glue c O o) := by
  have h1 : S.slot c i ∉ O := fun h' => h ⟨i, hi, h'⟩
  have h2 (j) : S.slot c j = S.slot c i ↔ j = i := (S.inj c).eq_iff
  ext v
  --> v : V  ⊢ v ∈ S.glue c O (tog i o) ↔ v ∈ tog (S.slot c i) (S.glue c O o)
  simp only [glue, mem_tog, mem_union, mem_image]
  --> ⊢ (v ∈ O ∨ ∃ a, (a ∈ o ↔ a ≠ i) ∧ S.slot c a = v) ↔ ((v ∈ O ∨ ∃ a ∈ o, S.slot c a = v) ↔ v ≠ S.slot c i)
  grind

theorem tog_subset {o r : Finset Slot} (h : o ⊆ r) (i : Slot) : tog i o ⊆ r ↔ i ∈ r := by
  unfold tog; /-> ⊢ (if i ∈ o then o.erase i else insert i o) ⊆ r ↔ i ∈ r -/ split_ifs <;> grind

theorem sqr_lok (h : ¬S.sat c O) (f : Finset V → ℝ) (i j : Slot) (o : Finset Slot) :
    sqr (S.lok X c O) (fun o => f (S.glue c O o)) i j o =
      ind (i ∈ S.rel c ∧ j ∈ S.rel c) * (ind (o ⊆ S.rel c) * sqr (S.ok X) f (S.slot c i) (S.slot c j) (S.glue c O o)) := by
  by_cases ho : o ⊆ S.rel c; swap; /-> ho : ¬o ⊆ S.rel c -/ · simp [sqr, lok, ho]
  --> ho : o ⊆ S.rel c
  by_cases hi : i ∈ S.rel c; swap; /-> hi : i ∉ S.rel c -/ · simp [sqr, lok, tog_subset ho, hi]
  --> hi : i ∈ S.rel c
  by_cases hj : j ∈ S.rel c; swap; /-> hj : j ∉ S.rel c -/ · simp [sqr, lok, tog_subset ho, hj]
  --> hj : j ∈ S.rel c
  simp [sqr, lok, tog_subset ho, tog_subset ((tog_subset ho j).2 hj), hi, hj, ho, glue_tog h]

theorem slot_of_ok (hc : c ∈ X) (h : ¬S.sat c O) {w : V} (hw : S.ok X (tog w O)) : ∃ i ∈ S.rel c, S.slot c i = w := by
  obtain ⟨i, hi, h1⟩ := hw c hc
  --> i : Slot;  hi : i ∈ S.rel c;  h1 : S.slot c i ∈ tog w O
  exact ⟨i, hi, by_contra fun e => h ⟨i, hi, (mem_tog.1 h1).2 e⟩⟩

theorem lsh_lok (hc : c ∈ X) (h : ¬S.sat c O) (f : Finset V → ℝ) (i j : Slot) :
    lsh (S.lok X c O) (fun o => f (S.glue c O o)) i j ∅ = lsh (S.ok X) f (S.slot c i) (S.slot c j) O := by
  have ho := empty_subset (S.rel c)
  --> ho : ∅ ⊆ S.rel c
  have out {i} (hi : i ∉ S.rel c) : ¬S.ok X (tog (S.slot c i) O) := fun hw => by
    --> hi : i ∉ S.rel c;  hw : S.ok X (tog (S.slot c i) O)  ⊢ False
    obtain ⟨l, hl, e⟩ := slot_of_ok hc h hw
    --> l : Slot;  hl : l ∈ S.rel c;  e : S.slot c l = S.slot c i
    exact hi (S.inj c e ▸ hl)
  have : S.glue c O ∅ = O := by simp [glue]
  by_cases hi : i ∈ S.rel c; swap; · simp [lsh, lok, tog_subset ho, hi, out hi]
  --> hi : i ∈ S.rel c
  by_cases hj : j ∈ S.rel c; swap; · simp [lsh, lok, tog_subset ho, hj, out hj]
  --> hj : j ∈ S.rel c
  simp [lsh, lok, tog_subset ho, tog_subset ((tog_subset ho j).2 hj), hi, hj, glue_tog h, this]

theorem lok_eq_pat (hc : c ∈ X) (h : ¬S.sat c O) {i j : Slot} (hij : i ≠ j)
    (hi : S.ok X (tog (S.slot c i) O)) (hj : S.ok X (tog (S.slot c j) O)) :
    S.lok X c O = pat (S.rel c) (S.rel c) ∨ (i : ℕ) + j ≠ 6 ∧ S.lok X c O = pat (S.rel c) {i, j} := by
  have hit {c' o} (hc' : c' ∈ X) (h' : ¬S.sat c' O) (ho : S.ok X (S.glue c O o)) :
      ∃ l ∈ o, ∃ l', S.slot c' l' = S.slot c l := by
    obtain ⟨l', hl', e⟩ := ho c' hc'
    --> l' : Slot;  hl' : l' ∈ S.rel c';  e : S.slot c' l' ∈ S.glue c O o
    obtain ⟨l, hl, e⟩ := mem_image.1 ((mem_union.1 e).resolve_left fun e => h' ⟨l', hl', e⟩)
    --> l : Slot;  hl : l ∈ o;  e : S.slot c l = S.slot c' l'
    exact ⟨l, hl, l', e.symm⟩
  by_cases H : ∃ c' ∈ X, c ≠ c' ∧ ¬S.sat c' O
  --> H : ∃ c' ∈ X, c ≠ c' ∧ ¬S.sat c' O
  · obtain ⟨c', hc', ne, h'⟩ := H
    --> c' : C;  hc' : c' ∈ X;  ne : c ≠ c';  h' : ¬S.sat c' O
    obtain ⟨i', -, ei⟩ := slot_of_ok hc' h' hi
    --> i' : Slot;  ei : S.slot c' i' = S.slot c i
    obtain ⟨j', -, ej⟩ := slot_of_ok hc' h' hj
    --> j' : Slot;  ej : S.slot c' j' = S.slot c j
    obtain ⟨h6, only⟩ := S.meet c c' i j i' j' ne hij ei ej
    --> h6 : ↑i + ↑j ≠ 6;  only : ∀ (l l' : Slot), S.slot c' l' = S.slot c l → l = i ∨ l = j
    refine .inr ⟨h6, funext fun o => propext (and_congr_right fun _ => ⟨fun ho => ?_, fun ⟨l, hl, ho⟩ => ?_⟩)⟩
    --> o : Finset Slot;  x✝ : o ⊆ S.rel c;  ho : S.ok X (S.glue c O o)  ⊢ ∃ i_1 ∈ {i, j}, i_1 ∈ o
    · obtain ⟨l, hl, l', e⟩ := hit hc' h' ho
      --> l : Slot;  hl : l ∈ o;  l' : Slot;  e : S.slot c' l' = S.slot c l
      exact ⟨l, by simpa using only l l' e, hl⟩
    --> o : Finset Slot;  x✝¹ : o ⊆ S.rel c;  x✝ : ∃ i_1 ∈ {i, j}, i_1 ∈ o;  l : Slot;  hl : l ∈ {i, j}
    --> ho : l ∈ o  ⊢ S.ok X (S.glue c O o)
    · refine S.ok_mono X (a := tog (S.slot c l) O) (fun v hv => ?_) (by grind)
      --> v : V;  hv : v ∈ tog (S.slot c l) O  ⊢ v ∈ S.glue c O o
      simp only [glue, mem_tog, mem_union, mem_image] at hv ⊢
      --> hv : v ∈ O ↔ v ≠ S.slot c l  ⊢ v ∈ O ∨ ∃ a ∈ o, S.slot c a = v
      by_cases e : v = S.slot c l
      --> e : v = S.slot c l
      exacts [.inr ⟨l, ho, e.symm⟩, .inl (hv.2 e)]
  --> H : ¬∃ c' ∈ X, c ≠ c' ∧ ¬S.sat c' O
  · refine .inl (funext fun o => propext (and_congr_right fun sub => ⟨fun ho => ?_, fun ⟨l, hl, ho⟩ c' hc' => ?_⟩))
    --> o : Finset Slot;  sub : o ⊆ S.rel c;  ho : S.ok X (S.glue c O o)  ⊢ ∃ i ∈ S.rel c, i ∈ o
    · obtain ⟨l, hl, -⟩ := hit hc h ho
      --> l : Slot;  hl : l ∈ o
      exact ⟨l, sub hl, hl⟩
    --> o : Finset Slot;  sub : o ⊆ S.rel c;  x✝ : ∃ i ∈ S.rel c, i ∈ o;  c' : C;  hc' : c' ∈ X;  l : Slot
    --> hl : l ∈ S.rel c;  ho : l ∈ o  ⊢ S.sat c' (S.glue c O o)
    · by_cases e : c = c'
      --> e : c = c'
      · exact e ▸ ⟨l, hl, mem_union_right _ (mem_image_of_mem _ ho)⟩
      --> e : ¬c = c'
      · exact S.sat_mono c' subset_union_left (by_contra fun h' => H ⟨c', hc', e, h'⟩)

variable [Fintype V]

theorem sum_glue (c : C) (h : Finset V → ℝ) :
    ∑ O, ∑ o, ind (¬S.sat c O ∧ o ⊆ S.rel c) * h (S.glue c O o) = ∑ O, h O := by
  classical
  rw [← Fintype.sum_prod_type']
  --> ⊢ ∑ x, ind (¬S.sat c x.1 ∧ x.2 ⊆ S.rel c) * h (S.glue c x.1 x.2) = ∑ O, h O
  simp only [ind_mul, ← sum_filter]
  --> ⊢ ∑ a with ¬S.sat c a.1 ∧ a.2 ⊆ S.rel c, h (S.glue c a.1 a.2) = ∑ O, h O
  have h2 (i j) : S.slot c j = S.slot c i ↔ j = i := (S.inj c).eq_iff
  refine sum_nbij' (fun p => S.glue c p.1 p.2)
    (fun O => (O \ (S.rel c).image (S.slot c), (S.rel c).filter (S.slot c · ∈ O))) (by simp) ?_ ?_ ?_ (by simp)
  --> ⊢ ∀ a ∈ univ, (a \ image (S.slot c) (S.rel c), {x ∈ S.rel c | S.slot c x ∈ a}) ∈ {a | ¬S.sat c a.1 ∧ a.2 ⊆ S.rel c}
  · intro O _
    --> O : Finset V;  a✝ : O ∈ univ
    --> ⊢ (O \ image (S.slot c) (S.rel c), {x ∈ S.rel c | S.slot c x ∈ O}) ∈ {a | ¬S.sat c a.1 ∧ a.2 ⊆ S.rel c}
    simp only [mem_filter, mem_univ, true_and, filter_subset, and_true, sat]
    --> ⊢ … ∈ {a | (¬∃ i ∈ S.rel c, S.slot c i ∈ a.1) ∧ a.2 ⊆ S.rel c}
    grind
  --> ⊢ ∀ a ∈ {a | ¬S.sat c a.1 ∧ a.2 ⊆ S.rel c}, (S.glue c a.1 a.2 \ image (S.slot c) (S.rel c), {x ∈ S.rel c | S.slot c x ∈ S.glue c a.1 a.2}) = a
  · rintro ⟨O, o⟩ H
    --> O : Finset V;  o : Finset Slot;  H : (O, o) ∈ {a | ¬S.sat c a.1 ∧ a.2 ⊆ S.rel c}
    --> ⊢ (S.glue c (O, o).1 (O, o).2 \ image (S.slot c) (S.rel c), {x ∈ S.rel c | S.slot c x ∈ S.glue c (O, o).1 (O, o).2}) = (O, o)
    simp only [mem_filter, mem_univ, true_and, sat] at H
    --> H : (O, o) ∈ {a | (¬∃ i ∈ S.rel c, S.slot c i ∈ a.1) ∧ a.2 ⊆ S.rel c}
    refine Prod.ext ?_ ?_ <;> ext v <;> simp only [glue, mem_sdiff, mem_union, mem_image, mem_filter, h2] <;> grind
  --> ⊢ ∀ a ∈ univ, S.glue c (a \ image (S.slot c) (S.rel c), {x ∈ S.rel c | S.slot c x ∈ a}).1 (a \ image (S.slot c) (S.rel c), {x ∈ S.rel c | S.slot c x ∈ a}).2 = a
  · intro O _
    --> O : Finset V;  a✝ : O ∈ univ
    --> ⊢ S.glue c (O \ image (S.slot c) (S.rel c), {x ∈ S.rel c | S.slot c x ∈ O}).1 (O \ image (S.slot c) (S.rel c), {x ∈ S.rel c | S.slot c x ∈ O}).2 = O
    ext v
    --> v : V  ⊢ v ∈ … ↔ v ∈ O
    simp only [glue, mem_sdiff, mem_union, mem_image, mem_filter]
    --> ⊢ ((v ∈ O ∧ ¬∃ a ∈ S.rel c, S.slot c a = v) ∨ ∃ a, (a ∈ S.rel c ∧ S.slot c a ∈ O) ∧ S.slot c a = v) ↔ v ∈ O
    grind

theorem sum_sqr_lok (f : Finset V → ℝ) (c : C) (i j : Slot) {r t : ℝ} (hr : 0 ≤ r) (H : t = 0 ∨ S.rel c = univ) :
    ∑ O, ind (¬S.sat c O) * sqT (S.lok X c O) (fun o => f (S.glue c O o)) i j r t ≤ sqT (S.ok X) f (S.slot c i) (S.slot c j) r t := by
  refine Eq.trans_le (b := ind (i ∈ S.rel c ∧ j ∈ S.rel c) * sqT (S.ok X) f (S.slot c i) (S.slot c j) r t) ?_ ?_
  --> ⊢ … = ind (i ∈ S.rel c ∧ j ∈ S.rel c) * …
  · rw [sqT, eq_comm, ← sum_glue (S := S) c, mul_sum]
    --> ⊢ ∑ i_1, ind (i ∈ S.rel c ∧ j ∈ S.rel c) * ∑ o, ind (¬S.sat c i_1 ∧ o ⊆ S.rel c) * ((r + t * spin (S.slot c i) (S.slot c j) (S.glue c i_1 o)) * sqr (S.ok X) f (S.slot c i) (S.slot c j) (S.glue c i_1 o)) = …
    refine sum_congr rfl fun O _ => ?_
    --> O : Finset V;  x✝ : O ∈ univ
    --> ⊢ ind (i ∈ S.rel c ∧ j ∈ S.rel c) * ∑ o, ind (¬S.sat c O ∧ o ⊆ S.rel c) * ((r + t * spin (S.slot c i) (S.slot c j) (S.glue c O o)) * sqr (S.ok X) f (S.slot c i) (S.slot c j) (S.glue c O o)) = …
    by_cases h : S.sat c O; /-> h : S.sat c O -/ · simp [h]
    --> h : ¬S.sat c O
    by_cases hi : i ∈ S.rel c ∧ j ∈ S.rel c; swap; /-> hi : ¬(i ∈ S.rel c ∧ j ∈ S.rel c) -/ · simp [sqT, sqr_lok h, hi]
    --> hi : i ∈ S.rel c ∧ j ∈ S.rel c
    have e (o) : S.slot c j ∈ S.glue c O o ↔ j ∈ o := by simp [glue, (S.inj c).eq_iff, show S.slot c j ∉ O from (h ⟨j, hi.2, ·⟩)]
    simp [sqT, h, sqr_lok, hi, spin, ← glue_tog h hi.1, e, mul_left_comm]
  --> ⊢ ind (i ∈ S.rel c ∧ j ∈ S.rel c) * … ≤ sqT (S.ok X) f (S.slot c i) (S.slot c j) r t
  rcases H with rfl | H; swap; /-> H : S.rel c = univ -/ · simp [H]
  --> ⊢ ind (i ∈ S.rel c ∧ j ∈ S.rel c) * sqT (S.ok X) f (S.slot c i) (S.slot c j) r 0 ≤ sqT (S.ok X) f (S.slot c i) (S.slot c j) r 0
  exact mul_le_of_le_one_left (by simpa [sqT_eq] using mul_nonneg hr (sum_sqr_nonneg ..)) (ind_le_one _)

theorem vert_le {R T k : Slot → Slot → ℝ} {e : Slot} {w : ℝ} (hR : Shares (S.rel c) e w R T) (loc : LocalAll (S.rel c) e w R T k) (x) :
    w * vert (S.lok X c O) e x x ≤ ∑ i, ∑ j, sqT (S.lok X c O) x i j (R i j) (T i j) := by
  by_cases H : w * vert (S.lok X c O) e x x = 0
  --> H : w * vert (S.lok X c O) e x x = 0
  · exact H.trans_le (sum_nonneg fun i _ => Eq.trans_le (by simp [sqT, sqr]) ((hR i).1.mono x (ok := fun _ => False) False.elim (by simp)))
  --> H : ¬w * vert (S.lok X c O) e x x = 0
  have w0 := left_ne_zero_of_mul H
  --> w0 : w ≠ 0
  replace H := of_not_not (mt ind_neg (left_ne_zero_of_mul (right_ne_zero_of_mul H)))
  --> H : S.lok X c O {e} ∧ S.lok X c O {0, 6}
  obtain ⟨he, h, -⟩ := loc 0 (H.2.1 (by simp)) 6 (H.2.1 (by simp)) (by simp)
  --> he : e ∈ {0, 6};  h : Local (S.rel c) {e} e w R T k
  refine Eq.trans_le ?_ ((h x).trans (sum_le_sum fun i _ => ?_))
  --> ⊢ w * vert (S.lok X c O) e x x = w * vert (pat (S.rel c) {e}) e x x
  · rw [vert, vert, ind_pos H, ind_pos ⟨⟨H.1.1, by simp⟩, H.2.1, e, by simp, he⟩]
  --> i : Slot;  x✝ : i ∈ univ
  --> ⊢ ∑ j, (sqT (pat (S.rel c) {e}) x i j (R i j) (T i j) + k i j * lsh (pat (S.rel c) {e}) x i j ∅) ≤ …
  have e0 (j) : lsh (pat (S.rel c) {e}) x i j ∅ = 0 := by rw [lsh, ind_neg (by simp +contextual [pat, mem_tog]), zero_mul]
  simp only [e0, mul_zero, add_zero]
  --> ⊢ ∑ x_1, sqT (pat (S.rel c) {e}) x i x_1 (R i x_1) (T i x_1) ≤ ∑ j, sqT (S.lok X c O) x i j (R i j) (T i j)
  refine (hR i).1.mono x (.imp_right fun h => S.ok_mono X (union_subset_union_right (image_subset_image (by simpa using h))) H.1.2)
    fun j => ((hR i).2 j).imp_right fun h => ?_
  --> j : Slot;  h : S.rel c = univ ∧ (w = 0 ∨ e ≠ j)
  --> ⊢ ∀ (O : Finset Slot), pat (S.rel c) {e} O → pat (S.rel c) {e} (tog i O) → pat (S.rel c) {e} (tog j O)
  simp +contextual [pat, h.1, mem_tog, h.2.resolve_left w0]

theorem absorb {R T : Slot → Slot → ℝ} {k : V → V → ℝ} {e : Slot} {w : ℝ} (hR : Shares (S.rel c) e w R T)
    (loc : LocalAll (S.rel c) e w R T fun i j => k (S.slot c i) (S.slot c j)) (hc : c ∈ X) (h : ¬S.sat c O)
    (f : Finset V → ℝ) : w * vert (S.lok X c O) e (fun o => f (S.glue c O o)) (fun o => f (S.glue c O o)) ≤
      ∑ i, ∑ j, sqT (S.lok X c O) (fun o => f (S.glue c O o)) i j (R i j) (T i j) + ∑ u, ∑ v, k u v * lsh (S.ok X) f u v O := by
  by_cases H : ∃ u v, S.ok X (tog u O) ∧ S.ok X (tog v O) ∧ S.ok X (tog u (tog v O))
  swap
  --> H : ¬∃ u v, S.ok X (tog u O) ∧ S.ok X (tog v O) ∧ S.ok X (tog u (tog v O))
  · have this (u v) : lsh (S.ok X) f u v O = 0 := by rw [lsh, ind_neg fun h => H ⟨u, v, h⟩, zero_mul]
    simpa only [this, mul_zero, sum_const_zero, add_zero] using vert_le hR loc _
  --> H : ∃ u v, S.ok X (tog u O) ∧ S.ok X (tog v O) ∧ S.ok X (tog u (tog v O))
  obtain ⟨u, v, hu, hv, huv⟩ := H
  --> u v : V;  hu : S.ok X (tog u O);  hv : S.ok X (tog v O);  huv : S.ok X (tog u (tog v O))
  obtain ⟨i, hi, rfl⟩ := slot_of_ok hc h hu
  --> i : Slot;  hi : i ∈ S.rel c;  hu : S.ok X (tog (S.slot c i) O)
  --> huv : S.ok X (tog (S.slot c i) (tog v O))
  obtain ⟨j, hj, rfl⟩ := slot_of_ok hc h hv
  --> j : Slot;  hj : j ∈ S.rel c;  hv : S.ok X (tog (S.slot c j) O)
  --> huv : S.ok X (tog (S.slot c i) (tog (S.slot c j) O))
  have hij : i ≠ j := by rintro rfl; /-> hj : i ∈ S.rel c;  hv : S.ok X (tog (S.slot c i) O);  huv : S.ok X (tog (S.slot c i) (tog (S.slot c i) O))  ⊢ False -/ exact h (by simpa using huv c hc)
  obtain ⟨U, e, hU⟩ : ∃ U, S.lok X c O = pat (S.rel c) U ∧ Local (S.rel c) U e w R T fun i j => k (S.slot c i) (S.slot c j) := by
    rcases lok_eq_pat hc h hij hu hv with e | ⟨h6, e⟩
    --> hR : Shares (S.rel c) e✝ w R T
    --> loc : LocalAll (S.rel c) e✝ w R T fun i j => k (S.slot c i) (S.slot c j)
    --> e : S.lok X c O = pat (S.rel c) (S.rel c)
    --> ⊢ ∃ U, S.lok X c O = pat (S.rel c) U ∧ Local (S.rel c) U e✝ w R T fun i j => k (S.slot c i) (S.slot c j)
    exacts [⟨_, e, (loc i hi j hj hij).2.2.1⟩, ⟨_, e, (loc i hi j hj hij).2.2.2 h6⟩]
  --> ⊢ (w * vert (S.lok X c O) e✝ (fun o => f (S.glue c O o)) fun o => f (S.glue c O o)) ≤ …
  rw [e]
  --> ⊢ (w * vert (pat (S.rel c) U) e✝ (fun o => f (S.glue c O o)) fun o => f (S.glue c O o)) ≤ ∑ i, ∑ j, sqT (pat (S.rel c) U) (fun o => f (S.glue c O o)) i j (R i j) (T i j) + …
  refine (hU fun o => f (S.glue c O o)).trans_eq ?_
  --> ⊢ ∑ i, ∑ j, (… + (fun i j => k (S.slot c i) (S.slot c j)) i j * lsh (pat (S.rel c) U) (fun o => f (S.glue c O o)) i j ∅) = ∑ i, ∑ j, sqT (pat (S.rel c) U) (fun o => f (S.glue c O o)) i j (R i j) (T i j) + …
  simp only [← e, sum_add_distrib, lsh_lok hc h, add_right_inj]
  --> ⊢ ∑ x, ∑ x_1, k (S.slot c x) (S.slot c x_1) * lsh (S.ok X) f (S.slot c x) (S.slot c x_1) O = …
  have out {w} (hw : w ∉ Set.range (S.slot c)) : ¬S.ok X (tog w O) := fun h' => by
    --> hR : Shares (S.rel c) e✝ w✝ R T
    --> loc : LocalAll (S.rel c) e✝ w✝ R T fun i j => k (S.slot c i) (S.slot c j)
    --> hU : Local (S.rel c) U e✝ w✝ R T fun i j => k (S.slot c i) (S.slot c j);  w : V
    --> hw : w ∉ Set.range (S.slot c);  h' : S.ok X (tog w O)  ⊢ False
    obtain ⟨l, -, e⟩ := slot_of_ok hc h h'
    --> hR : Shares (S.rel c) e✝¹ w✝ R T
    --> loc : LocalAll (S.rel c) e✝¹ w✝ R T fun i j => k (S.slot c i) (S.slot c j)
    --> hU : Local (S.rel c) U e✝¹ w✝ R T fun i j => k (S.slot c i) (S.slot c j);  l : Slot
    --> e : S.slot c l = w
    exact hw ⟨l, e⟩
  refine Fintype.sum_of_injective _ (S.inj c) _ _ (fun u hu => by simp [lsh, out hu]) fun i => ?_
  --> hi : i✝ ∈ S.rel c;  hu : S.ok X (tog (S.slot c i✝) O)
  --> huv : S.ok X (tog (S.slot c i✝) (tog (S.slot c j) O));  hij : i✝ ≠ j
  --> ⊢ ∑ x, k (S.slot c i) (S.slot c x) * lsh (S.ok X) f (S.slot c i) (S.slot c x) O = ∑ v, k (S.slot c i) v * lsh (S.ok X) f (S.slot c i) v O
  exact Fintype.sum_of_injective _ (S.inj c) _ _ (fun u hu => by simp [lsh, out hu]) fun j => rfl

variable [Fintype C] (S)

/-- The total that the clauses take from the pair `u, v`. -/
def load (R : C → Slot → Slot → ℝ) (u v : V) : ℝ :=
  ∑ c, ∑ i, ∑ j, ind (S.slot c i = u ∧ S.slot c j = v) * R c i j

theorem sum_load (R : C → Slot → Slot → ℝ) (h : V → V → ℝ) :
    ∑ u, ∑ v, S.load R u v * h u v = ∑ c, ∑ i, ∑ j, R c i j * h (S.slot c i) (S.slot c j) := by
  simp only [load, sum_mul, sum_comm (γ := V) (α := C), sum_comm (γ := V) (α := Slot)]
  --> ⊢ ∑ x, ∑ x_1, ∑ y, ∑ x_2, ∑ x_3, ind (S.slot x x_1 = x_2 ∧ S.slot x y = x_3) * R x x_1 y * h x_2 x_3 = …
  simp [ind_mul, ite_and]

def edge (X : Finset C) (c : C) (e : Slot) (f g : Finset V → ℝ) : ℝ :=
  ∑ O, ind (¬S.sat c O) * vert (S.lok X c O) e (fun o => f (S.glue c O o)) fun o => g (S.glue c O o)

/-- What one clause takes from a pair, another one gives. -/
def Skew (T : C → Slot → Slot → ℝ) : Prop := ∀ h : V → V → ℝ, ∑ c, ∑ i, ∑ j, T c i j * h (S.slot c i) (S.slot c j) = 0

theorem bochner {R T : C → Slot → Slot → ℝ} {k : V → V → ℝ} {e : C → Slot} {w : C → ℝ}
    (hR : ∀ c, Shares (S.rel c) (e c) (w c) (R c) (T c)) (hT : S.Skew T)
    (loc : ∀ c, LocalAll (S.rel c) (e c) (w c) (R c) (T c) fun i j => k (S.slot c i) (S.slot c j)) (X : Finset C) (f : Finset V → ℝ) :
    ∑ c, w c * S.edge X c (e c) f f ≤ ∑ c, ∑ i, ∑ j, sqT (S.ok X) f (S.slot c i) (S.slot c j) (R c i j) (T c i j) +
      ∑ u, ∑ v, k u v * ∑ O, ind (¬S.ok X O) * lsh (S.ok X) f u v O := by
  let pos (O c) := ∑ i, ∑ j, ind (¬S.sat c O) * sqT (S.lok X c O) (fun o => f (S.glue c O o)) i j (R c i j) (T c i j) -
    w c * (ind (¬S.sat c O) * vert (S.lok X c O) (e c) (fun o => f (S.glue c O o)) fun o => f (S.glue c O o))
  have h0 (O c) : 0 ≤ pos O c := by by_cases h : S.sat c O <;> simp [pos, h, vert_le (hR c) (loc c)]
  have h1 (O) : 0 ≤ ∑ c, pos O c + ∑ u, ∑ v, k u v * (ind (¬S.ok X O) * lsh (S.ok X) f u v O) := by
    by_cases h : S.ok X O
    --> h : S.ok X O
    · simpa [h] using sum_nonneg fun c _ => h0 O c
    --> h : ¬S.ok X O
    obtain ⟨c, hc, hO⟩ : ∃ c ∈ X, ¬S.sat c O := by simpa [ok] using h
    grw [← single_le_sum (fun c _ => h0 O c) (mem_univ c)]
    --> ⊢ 0 ≤ pos O c + ∑ u, ∑ v, k u v * ((ind ¬S.ok X O) * lsh (S.ok X) f u v O)
    simpa [pos, hO, h, sub_add_eq_add_sub] using absorb (hR c) (loc c) hc hO f
  refine sub_nonneg.1 ((sum_nonneg (s := univ) fun O _ => h1 O).trans ?_)
  --> ⊢ ∑ i, (∑ c, pos i c + ∑ u, ∑ v, k u v * ((ind ¬S.ok X i) * lsh (S.ok X) f u v i)) ≤ … - ∑ c, w c * S.edge X c (e c) f f
  simp only [sum_add_distrib, pos, sum_comm (γ := Finset V) (α := C), sum_comm (γ := Finset V) (α := Slot),
    sum_comm (γ := Finset V) (α := V), ← mul_sum, add_le_add_iff_right, sum_sub_distrib, sub_add_eq_add_sub, sub_le_sub_iff_right, edge]
  --> ⊢ ∑ y, ∑ x, (ind ¬S.sat y x) * ∑ i, ∑ i_1, sqT (S.lok X y x) (fun o => f (S.glue y x o)) i i_1 (R y i i_1) (T y i i_1) ≤ …
  refine sum_le_sum fun c _ => ?_
  --> c : C;  x✝ : c ∈ univ
  --> ⊢ ∑ x, (ind ¬S.sat c x) * ∑ i, ∑ i_1, sqT (S.lok X c x) (fun o => f (S.glue c x o)) i i_1 (R c i i_1) (T c i i_1) ≤ …
  simp only [mul_sum, sum_comm (γ := Finset V) (α := Slot)]
  --> ⊢ ∑ x, ∑ y, ∑ x_1, (ind ¬S.sat c x_1) * sqT (S.lok X c x_1) (fun o => f (S.glue c x_1 o)) x y (R c x y) (T c x y) ≤ …
  exact sum_le_sum fun i _ => sum_le_sum fun j _ =>
    sum_sqr_lok f c i j ((hR c).nonneg i j) (((hR c i).2 j).imp_right And.left)

theorem edge_nonneg (X c e f) : 0 ≤ S.edge X c e f f :=
  sum_nonneg fun _ _ => mul_nonneg (ind_nonneg _) (mul_nonneg (ind_nonneg _) (mul_self_nonneg _))

def Coercive (p q : V → ℝ) (e : C → Slot) (w : C → ℕ) (D : C → Slot → ℝ) : Prop :=
  ∀ X g, ∑ c, w c * S.edge X c (e c) g g + ∑ c, ∑ i, D c i * gram (S.ok X) g (S.slot c i) (S.slot c i) ≤
    ∑ O, Lw (S.ok X) p g O * Lw (S.ok X) q g O

theorem coercive {R T : C → Slot → Slot → ℝ} {D : C → Slot → ℝ} {k : V → V → ℝ} {p q : V → ℝ} {e : C → Slot} {w : C → ℕ}
    (hk : ∀ u v, k u v = (p u * q v + q u * p v) / 2)
    (hR : ∀ c, Shares (S.rel c) (e c) (w c) (R c) (T c)) (hT : S.Skew T)
    (loc : ∀ c, LocalAll (S.rel c) (e c) (w c) (R c) (T c) fun i j => k (S.slot c i) (S.slot c j))
    (hl : ∀ u v, S.load (fun c i j => R c i j + if i = j then D c i else 0) u v ≤ k u v) :
    S.Coercive p q e w D := by
  intro X g
  --> X : Finset C;  g : Finset V → ℝ
  --> ⊢ ∑ c, ↑(w c) * S.edge X c (e c) g g + ∑ c, ∑ i, D c i * gram (S.ok X) g (S.slot c i) (S.slot c i) ≤ ∑ O, Lw (S.ok X) p g O * Lw (S.ok X) q g O
  have h1 := S.bochner hR hT loc X g
  --> h1 : ∑ c, ↑(w c) * S.edge X c (e c) g g ≤ ∑ c, ∑ i, ∑ j, sqT (S.ok X) g (S.slot c i) (S.slot c j) (R c i j) (T c i j) + ∑ u, ∑ v, k u v * ∑ O, (ind ¬S.ok X O) * lsh (S.ok X) g u v O
  simp only [sqT_eq, sum_add_distrib, hT fun u v => ∑ O, spin u v O * sqr (S.ok X) g u v O] at h1
  --> h1 : ∑ c, ↑(w c) * S.edge X c (e c) g g ≤ ∑ x, ∑ x_1, ∑ x_2, R x x_1 x_2 * ∑ O, sqr (S.ok X) g (S.slot x x_1) (S.slot x x_2) O + 0 + …
  have h2 := sum_le_sum (s := univ) fun u _ => sum_le_sum (s := univ) fun v _ =>
    mul_le_mul_of_nonneg_right (hl u v) (sum_sqr_nonneg (S.ok X) g u v)
  --> h2 : ∑ i, ∑ i_1, S.load (fun c i j => R c i j + if i = j then D c i else 0) i i_1 * ∑ O, sqr (S.ok X) g i i_1 O ≤ ∑ i, ∑ i_1, k i i_1 * ∑ O, sqr (S.ok X) g i i_1 O
  have h3 (u) : ∑ O, sqr (S.ok X) g u u O = gram (S.ok X) g u u := by
    rw [gram_eq]
    --> ⊢ ∑ O, sqr (S.ok X) g u u O = ∑ O, (sqr (S.ok X) g u u O + (ind ¬S.ok X O) * lsh (S.ok X) g u u O)
    exact sum_congr rfl fun O _ => by by_cases h : S.ok X O <;> simp [h, lsh]
  simp only [sum_load, add_mul, sum_add_distrib, ite_mul, zero_mul, sum_ite_eq, mem_univ, if_true, h3] at h2
  --> h2 : ∑ x, ∑ x_1, ∑ x_2, R x x_1 x_2 * ∑ O, sqr (S.ok X) g (S.slot x x_1) (S.slot x x_2) O + ∑ x, ∑ x_1, D x x_1 * gram (S.ok X) g (S.slot x x_1) (S.slot x x_1) ≤ …
  have h4 : ∑ u, ∑ v, k u v * gram (S.ok X) g u v = ∑ O, Lw (S.ok X) p g O * Lw (S.ok X) q g O := by
    simp only [hk, div_mul_eq_mul_div, add_mul, ← sum_div, sum_add_distrib, ← sum_Lw_mul,
      mul_comm (Lw _ q _ _), add_self_div_two]
  simp only [gram_eq, sum_add_distrib, mul_add] at h4
  --> h4 : ∑ x, ∑ x_1, k x x_1 * ∑ x_2, sqr (S.ok X) g x x_1 x_2 + ∑ x, ∑ x_1, k x x_1 * ∑ x_2, (ind ¬S.ok X x_2) * lsh (S.ok X) g x x_1 x_2 = …
  linarith

end Sys

end

end X3
end

section -- X3.Cross
/-! Two far apart groups of clauses have almost additive effects on the log of the count. -/
namespace X3
open Finset Real

noncomputable section

theorem greedy {C : Type} [DecidableEq C] (Φ : Finset C → ℝ) {K : ℝ} (hK : 0 ≤ K) (A : Finset C)
    (h : ∀ X, ∀ A' ⊆ A, ∑ a ∈ A', (Φ (insert a X) - Φ X) ≤ K * √(#A')) (X : Finset C) :
    Φ (A ∪ X) - Φ X ≤ 2 * K * √(#A) := by
  induction A using Finset.strongInductionOn generalizing X with | _ A ih
  --> ih : ∀ t ⊂ A, (∀ (X A' : Finset C), A' ⊆ t → ∑ a ∈ A', (Φ (insert a X) - Φ X) ≤ K * √↑(#A')) → ∀ (X : Finset C), Φ (t ∪ X) - Φ X ≤ 2 * K * √↑(#t)
  rcases A.eq_empty_or_nonempty with rfl | ne
  --> ih : ∀ t ⊂ ∅, (∀ (X A' : Finset C), A' ⊆ t → ∑ a ∈ A', (Φ (insert a X) - Φ X) ≤ K * √↑(#A')) → ∀ (X : Finset C), Φ (t ∪ X) - Φ X ≤ 2 * K * √↑(#t)
  --> h : ∀ (X A' : Finset C), A' ⊆ ∅ → ∑ a ∈ A', (Φ (insert a X) - Φ X) ≤ K * √↑(#A')
  --> ⊢ Φ (∅ ∪ X) - Φ X ≤ 2 * K * √↑(#∅)
  · simp
  --> ne : A.Nonempty
  have h1 : (1 : ℝ) ≤ #A := by exact_mod_cast ne.card_pos
  obtain ⟨a, ha, le⟩ : ∃ a ∈ A, Φ (insert a X) - Φ X ≤ 2 * K * (√(#A) - √(#A - 1)) := by
    refine exists_le_of_sum_le ne ((h X A subset_rfl).trans ?_)
    --> ⊢ K * √↑(#A) ≤ ∑ i ∈ A, 2 * K * (√↑(#A) - √(↑(#A) - 1))
    have e1 := sq_sqrt (zero_le_one.trans h1)
    --> e1 : √↑(#A) ^ 2 = ↑(#A)
    have e2 := sq_sqrt (sub_nonneg.2 h1)
    --> e2 : √(↑(#A) - 1) ^ 2 = ↑(#A) - 1
    have : 0 ≤ K * √(#A) * (√(#A) - √(#A - 1)) ^ 2 := by positivity
    rw [sum_const, nsmul_eq_mul]
    --> ⊢ K * √↑(#A) ≤ ↑(#A) * (2 * K * (√↑(#A) - √(↑(#A) - 1)))
    linear_combination this + K * √(#A) * e2 + K * (√(#A) - 2 * √(#A - 1)) * e1
  have := ih (A.erase a) (erase_ssubset ha) (fun X A' hA => h X A' (hA.trans (erase_subset _ _))) (insert a X)
  --> this : Φ (A.erase a ∪ insert a X) - Φ (insert a X) ≤ 2 * K * √↑(#(A.erase a))
  rw [union_insert, ← insert_union, insert_erase ha, cast_card_erase_of_mem ha] at this
  --> this : Φ (A ∪ X) - Φ (insert a X) ≤ 2 * K * √(↑(#A) - 1)
  linarith

theorem abs_log_sub {x : ℝ} (h : -(1 / 2) ≤ x) : |log (1 + x) - x| ≤ 2 * x ^ 2 := by
  have h0 : 0 < 1 + x := by linarith
  have : (1 + x)⁻¹ ≤ 1 - x + 2 * x ^ 2 := by
    rw [inv_le_iff_one_le_mul₀ h0]; /-> ⊢ 1 ≤ (1 - x + 2 * x ^ 2) * (1 + x) -/ nlinarith [sq_nonneg x]
  rw [abs_le]
  --> ⊢ -(2 * x ^ 2) ≤ log (1 + x) - x ∧ log (1 + x) - x ≤ 2 * x ^ 2
  constructor <;> linarith [log_le_sub_one_of_pos h0, one_sub_inv_le_log_of_pos h0, sq_nonneg x]

def OpLe {C : Type} (A B : Finset C) (x : C → C → ℝ) (K : ℝ) : Prop :=
  ∀ A' ⊆ A, ∀ B' ⊆ B, ∀ α β : C → ℝ,
    ∑ a ∈ A', ∑ b ∈ B', α a * β b * x a b ≤ K / 2 * (∑ a ∈ A', α a ^ 2 + ∑ b ∈ B', β b ^ 2)

section
variable {C : Type} {A B : Finset C} {x : C → C → ℝ} {K : ℝ}

theorem OpLe.swap (h : OpLe A B x K) : OpLe B A (fun b a => x a b) K := fun B' hB A' hA β α => by
  --> ⊢ ∑ a ∈ B', ∑ b ∈ A', β a * α b * (fun b a => x a b) a b ≤ K / 2 * (∑ a ∈ B', β a ^ 2 + ∑ b ∈ A', α b ^ 2)
  rw [sum_comm, add_comm]; /-> ⊢ ∑ y ∈ A', ∑ x_1 ∈ B', β x_1 * α y * (fun b a => x a b) x_1 y ≤ K / 2 * (∑ b ∈ A', α b ^ 2 + ∑ a ∈ B', β a ^ 2) -/ simpa only [mul_comm (β _)] using h A' hA B' hB α β

theorem OpLe.row (h : OpLe A B x K) (hK : 0 < K) {a : C} (ha : a ∈ A) : ∑ b ∈ B, x a b ^ 2 ≤ K ^ 2 := by
  have := h {a} (by simpa) B subset_rfl (fun _ => K) (x a)
  --> this : ∑ a_1 ∈ {a}, ∑ b ∈ B, K * x a b * x a_1 b ≤ K / 2 * (∑ a ∈ {a}, K ^ 2 + ∑ b ∈ B, x a b ^ 2)
  simp only [sum_singleton, mul_assoc, ← sq, ← mul_sum] at this
  --> this : K * ∑ x_1 ∈ B, x a x_1 ^ 2 ≤ K / 2 * (K ^ 2 + ∑ x_1 ∈ B, x a x_1 ^ 2)
  nlinarith

theorem OpLe.sum_log (h : OpLe A B x K) (hK : 0 < K) (hK' : K ≤ 1 / 2) {s : ℝ} (hs : |s| = 1) :
    ∑ a ∈ A, ∑ b ∈ B, s * log (1 + x a b) ≤ (K + 2 * K ^ 2) * √(#A) * √(#B) := by
  rcases A.eq_empty_or_nonempty with rfl | nA; /-> h : OpLe ∅ B x K  ⊢ ∑ a ∈ ∅, ∑ b ∈ B, s * log (1 + x a b) ≤ (K + 2 * K ^ 2) * √↑(#∅) * √↑(#B) -/ · simp
  --> nA : A.Nonempty
  rcases B.eq_empty_or_nonempty with rfl | nB; /-> h : OpLe A ∅ x K  ⊢ ∑ a ∈ A, ∑ b ∈ ∅, s * log (1 + x a b) ≤ (K + 2 * K ^ 2) * √↑(#A) * √↑(#∅) -/ · simp
  --> nB : B.Nonempty
  have pA : 0 < √(#A) := by simpa
  have pB : 0 < √(#B) := by simpa
  have h1 := h A subset_rfl B subset_rfl (fun _ => s * √(#B)) fun _ => √(#A)
  --> h1 : ∑ a ∈ A, ∑ b ∈ B, s * √↑(#B) * √↑(#A) * x a b ≤ K / 2 * (∑ a ∈ A, (s * √↑(#B)) ^ 2 + ∑ b ∈ B, √↑(#A) ^ 2)
  have h2 := sum_le_card_nsmul A _ _ fun a ha => h.row hK ha
  --> h2 : ∑ a ∈ A, ∑ b ∈ B, x a b ^ 2 ≤ #A • K ^ 2
  have h3 := sum_le_card_nsmul B _ _ fun a ha => h.swap.row hK ha
  --> h3 : ∑ a ∈ B, ∑ b ∈ A, x b a ^ 2 ≤ #B • K ^ 2
  rw [sum_comm] at h3
  --> h3 : ∑ y ∈ A, ∑ x_1 ∈ B, x y x_1 ^ 2 ≤ #B • K ^ 2
  have s2 : s ^ 2 = 1 := by rw [← sq_abs, hs, one_pow]
  simp only [← mul_sum, sum_const, nsmul_eq_mul, mul_pow, s2, one_mul] at h1 h2 h3
  --> h1 : s * √↑(#B) * √↑(#A) * ∑ i ∈ A, ∑ i_1 ∈ B, x i i_1 ≤ K / 2 * (↑(#A) * √↑(#B) ^ 2 + ↑(#B) * √↑(#A) ^ 2)
  --> h2 : ∑ a ∈ A, ∑ b ∈ B, x a b ^ 2 ≤ ↑(#A) * K ^ 2
  --> h3 : ∑ y ∈ A, ∑ x_1 ∈ B, x y x_1 ^ 2 ≤ ↑(#B) * K ^ 2
  have eA := (sq_sqrt (#A).cast_nonneg).symm
  --> eA : ↑(#A) = √↑(#A) ^ 2
  have eB := (sq_sqrt (#B).cast_nonneg).symm
  --> eB : ↑(#B) = √↑(#B) ^ 2
  generalize √(#A) = u, √(#B) = v at *
  --> u v : ℝ;  pA : 0 < u;  pB : 0 < v
  --> h1 : s * v * u * ∑ i ∈ A, ∑ i_1 ∈ B, x i i_1 ≤ K / 2 * (↑(#A) * v ^ 2 + ↑(#B) * u ^ 2)
  --> eA : ↑(#A) = u ^ 2;  eB : ↑(#B) = v ^ 2
  --> ⊢ ∑ a ∈ A, ∑ b ∈ B, s * log (1 + x a b) ≤ (K + 2 * K ^ 2) * u * v
  simp only [eA, eB] at h1 h2 h3
  --> h1 : s * v * u * ∑ i ∈ A, ∑ i_1 ∈ B, x i i_1 ≤ K / 2 * (u ^ 2 * v ^ 2 + v ^ 2 * u ^ 2)
  --> h2 : ∑ a ∈ A, ∑ b ∈ B, x a b ^ 2 ≤ u ^ 2 * K ^ 2
  --> h3 : ∑ y ∈ A, ∑ x_1 ∈ B, x y x_1 ^ 2 ≤ v ^ 2 * K ^ 2
  have h4 : s * ∑ a ∈ A, ∑ b ∈ B, x a b ≤ K * u * v := le_of_mul_le_mul_left (by linarith) (mul_pos pA pB)
  have h5 : ∑ a ∈ A, ∑ b ∈ B, x a b ^ 2 ≤ u * v * K ^ 2 := by
    rcases le_total u v with h | h
    --> h : u ≤ v
    · exact h2.trans (by rw [sq u]; /-> ⊢ u * u * K ^ 2 ≤ u * v * K ^ 2 -/ gcongr)
    --> h : v ≤ u
    · exact h3.trans (by rw [sq v]; /-> ⊢ v * v * K ^ 2 ≤ u * v * K ^ 2 -/ gcongr)
  refine (sum_le_sum fun a ha => sum_le_sum (g := fun b => s * x a b + 2 * x a b ^ 2) fun b hb => ?_).trans ?_
  --> a : C;  ha : a ∈ A;  b : C;  hb : b ∈ B  ⊢ s * log (1 + x a b) ≤ s * x a b + 2 * x a b ^ 2
  · have := (abs_le_of_sq_le_sq' ((single_le_sum (fun b _ => sq_nonneg (x a b)) hb).trans (h.row hK ha)) hK.le).1
    --> this : -K ≤ x a b
    have h6 := le_abs_self (s * (log (1 + x a b) - x a b))
    --> h6 : s * (log (1 + x a b) - x a b) ≤ |s * (log (1 + x a b) - x a b)|
    rw [abs_mul, hs] at h6
    --> h6 : s * (log (1 + x a b) - x a b) ≤ 1 * |log (1 + x a b) - x a b|
    linarith [abs_log_sub (x := x a b) (by linarith)]
  --> ⊢ ∑ i ∈ A, ∑ i_1 ∈ B, (s * x i i_1 + 2 * x i i_1 ^ 2) ≤ (K + 2 * K ^ 2) * u * v
  · simp only [sum_add_distrib, ← mul_sum]
    --> ⊢ s * ∑ i ∈ A, ∑ i_1 ∈ B, x i i_1 + 2 * ∑ i ∈ A, ∑ i_1 ∈ B, x i i_1 ^ 2 ≤ (K + 2 * K ^ 2) * u * v
    linarith

end

variable {V C : Type} [DecidableEq V] [Fintype V] [DecidableEq C] [Fintype C]

/-- Under an increasing weight, `Y` is empty with probability at most `2 ^ -#Y`. -/
theorem sum_empty_le {w : Finset V → ℝ} (up : Monotone w) (Y : Finset V) :
    2 ^ #Y * ∑ O, w O * ind (∀ u ∈ Y, u ∉ O) ≤ ∑ O, w O := by
  induction Y using Finset.induction_on with
  --> ⊢ 2 ^ #∅ * ∑ O, w O * ind (∀ u ∈ ∅, u ∉ O) ≤ ∑ O, w O
  | empty => simp
  | insert u Y hu ih =>
    --> u : V;  hu : u ∉ Y;  ih : 2 ^ #Y * ∑ O, w O * ind (∀ u ∈ Y, u ∉ O) ≤ ∑ O, w O
    --> ⊢ 2 ^ #(insert u Y) * ∑ O, w O * ind (∀ u_1 ∈ insert u Y, u_1 ∉ O) ≤ ∑ O, w O
    refine le_trans ?_ ih
    --> ⊢ 2 ^ #(insert u Y) * ∑ O, w O * ind (∀ u_1 ∈ insert u Y, u_1 ∉ O) ≤ 2 ^ #Y * ∑ O, w O * ind (∀ u ∈ Y, u ∉ O)
    rw [card_insert_of_notMem hu, pow_succ, mul_assoc, mul_sum]
    --> ⊢ 2 ^ #Y * ∑ i, 2 * (w i * ind (∀ u_1 ∈ insert u Y, u_1 ∉ i)) ≤ 2 ^ #Y * ∑ O, w O * ind (∀ u ∈ Y, u ∉ O)
    refine mul_le_mul_of_nonneg_left (sum_le_of_two u fun O hO => ?_) (by positivity)
    --> O : Finset V;  hO : u ∉ O
    --> ⊢ 2 * (w O * ind (∀ u_1 ∈ insert u Y, u_1 ∉ O)) + 2 * (w (tog u O) * ind (∀ u_1 ∈ insert u Y, u_1 ∉ tog u O)) ≤ w O * ind (∀ u ∈ Y, u ∉ O) + w (tog u O) * ind (∀ u_1 ∈ Y, u_1 ∉ tog u O)
    have e : (∀ v ∈ Y, v ∉ insert u O) ↔ ∀ v ∈ Y, v ∉ O := by grind
    simp only [tog, hO, if_false, forall_mem_insert, e, mem_insert_self, not_true, false_and, ind_false,
      not_false_iff, true_and]
    --> ⊢ 2 * (w O * ind (∀ x ∈ Y, x ∉ O)) + 2 * (w (insert u O) * 0) ≤ w O * ind (∀ x ∈ Y, x ∉ O) + w (insert u O) * ind (∀ x ∈ Y, x ∉ O)
    nlinarith [up (subset_insert u O), ind_nonneg (∀ v ∈ Y, v ∉ O)]

def Light (rel : Finset Slot) (p D : Slot → ℝ) (K : ℝ) : Prop :=
  (∀ i ∈ rel, 0 < D i) ∧ 2 * 2 ^ #rel / (2 ^ #rel - 1) ^ 2 * ∑ i ∈ rel, p i ^ 2 / D i ≤ 8 * K

namespace Sys
variable (S : Sys V C)

def cnt (X : Finset C) : ℝ := ∑ O, ind (S.ok X O)

def ev (X : Finset C) (c : C) (O : Finset V) : ℝ := ind (S.sat c O) * (S.cnt X / S.cnt (insert c X)) - 1

def xr (X : Finset C) (a b : C) : ℝ :=
  S.cnt (insert a (insert b X)) * S.cnt X / (S.cnt (insert a X) * S.cnt (insert b X)) - 1

theorem ind_insert (X : Finset C) (c : C) (O : Finset V) :
    ind (S.ok (insert c X) O) = ind (S.ok X O) * ind (S.sat c O) := by
  simp only [ok, forall_mem_insert, ind_and, mul_comm]

theorem cnt_insert (X : Finset C) (c : C) : 2 ^ #(S.rel c) * (S.cnt X - S.cnt (insert c X)) ≤ S.cnt X := by
  have := sum_empty_le (fun _ _ h => ind_mono (S.ok_mono X h)) ((S.rel c).image (S.slot c))
  --> this : 2 ^ #(image (S.slot c) (S.rel c)) * ∑ O, ind (S.ok X O) * ind (∀ u ∈ image (S.slot c) (S.rel c), u ∉ O) ≤ ∑ O, ind (S.ok X O)
  have e (O) : (∀ u ∈ (S.rel c).image (S.slot c), u ∉ O) ↔ ¬S.sat c O := by simp [sat]
  simpa only [card_image_of_injective _ (S.inj c), e, ind_not, mul_one_sub, sum_sub_distrib, cnt, ind_insert] using this

variable {S} (ne : ∀ c, (S.rel c).Nonempty)
include ne

theorem ok_univ (X : Finset C) : S.ok X univ := fun c _ => (ne c).imp fun _ h => ⟨h, mem_univ _⟩

theorem cnt_pos (X : Finset C) : 0 < S.cnt X :=
  sum_pos' (fun _ _ => ind_nonneg _) ⟨univ, by simp [ok_univ ne]⟩

theorem Ex_ev (X : Finset C) (c : C) : ∑ O, ind (S.ok X O) * S.ev X c O = 0 := by
  simp only [ev, mul_sub, ← mul_assoc, ← ind_insert, sum_sub_distrib, ← sum_mul, ← cnt.eq_1]
  --> ⊢ S.cnt (insert c X) * (S.cnt X / S.cnt (insert c X)) - S.cnt X * 1 = 0
  rw [mul_div_cancel₀ _ (cnt_pos ne _).ne', mul_one, sub_self]

theorem Ex_ev_mul (X : Finset C) (a b : C) :
    ∑ O, S.ev X a O * (ind (S.ok X O) * S.ev X b O) = S.cnt X * S.xr X a b := by
  have e (O) : S.ev X a O * (ind (S.ok X O) * S.ev X b O) =
      (ind (S.ok (insert a (insert b X)) O) * (S.cnt X / S.cnt (insert b X)) - ind (S.ok (insert a X) O)) *
        (S.cnt X / S.cnt (insert a X)) - ind (S.ok X O) * S.ev X b O := by
    simp only [ev, ind_insert]; /-> ⊢ (ind (S.sat a O) * (S.cnt X / S.cnt (insert a X)) - 1) * (ind (S.ok X O) * (ind (S.sat b O) * (S.cnt X / S.cnt (insert b X)) - 1)) = (ind (S.ok X O) * ind (S.sat b O) * ind (S.sat a O) * (S.cnt X / S.cnt (insert b X)) - ind (S.ok X O) * ind (S.sat a O)) * (S.cnt X / S.cnt (insert a X)) - ind (S.ok X O) * (ind (S.sat b O) * (S.cnt X / S.cnt (insert b X)) - 1) -/ ring
  simp only [e, sum_sub_distrib, Ex_ev ne, ← sum_mul, ← cnt.eq_1, xr]
  --> ⊢ (S.cnt (insert a (insert b X)) * (S.cnt X / S.cnt (insert b X)) - S.cnt (insert a X)) * (S.cnt X / S.cnt (insert a X)) - 0 = S.cnt X * (S.cnt (insert a (insert b X)) * S.cnt X / (S.cnt (insert a X) * S.cnt (insert b X)) - 1)
  have := cnt_pos ne (insert a X)
  --> this : 0 < S.cnt (insert a X)
  have := cnt_pos ne (insert b X)
  --> this : 0 < S.cnt (insert b X)
  field_simp
  --> ⊢ S.cnt X * (… - S.cnt (insert b X) * S.cnt (insert a X)) - S.cnt (insert b X) * S.cnt (insert a X) * 0 = S.cnt X * (S.cnt (insert a (insert b X)) * S.cnt X - S.cnt (insert b X) * S.cnt (insert a X))
  ring

theorem gram_ev (X : Finset C) (c : C) (u : V) :
    gram (S.ok X) (S.ev X c) u u ≤ 2 * 2 ^ #(S.rel c) / (2 ^ #(S.rel c) - 1) ^ 2 * S.cnt X := by
  have h1 : gram (S.ok X) (S.ev X c) u u ≤
      ∑ O, (ind (S.ok X O) - ind (S.ok (insert c X) O)) * (2 * (S.cnt X / S.cnt (insert c X)) ^ 2) := by
    refine sum_le_of_two u fun O _ => ?_
    --> O : Finset V;  x✝ : u ∉ O
    --> ⊢ Lf (S.ok X) u (S.ev X c) O * Lf (S.ok X) u (S.ev X c) O + Lf (S.ok X) u (S.ev X c) (tog u O) * Lf (S.ok X) u (S.ev X c) (tog u O) ≤ … + (ind (S.ok X (tog u O)) - ind (S.ok (insert c X) (tog u O))) * (2 * (S.cnt X / S.cnt (insert c X)) ^ 2)
    simp only [Lf, ev, ind_insert, tog_tog]
    generalize S.cnt X / S.cnt (insert c X) = r
    --> r : ℝ  ⊢ (long)
    unfold ind
    split_ifs <;> linarith [sq_nonneg r]
  simp only [← sum_mul, sum_sub_distrib, ← cnt.eq_1] at h1
  --> h1 : gram (S.ok X) (S.ev X c) u u ≤ (S.cnt X - S.cnt (insert c X)) * (2 * (S.cnt X / S.cnt (insert c X)) ^ 2)
  have h2 := S.cnt_insert X c
  --> h2 : 2 ^ #(S.rel c) * (S.cnt X - S.cnt (insert c X)) ≤ S.cnt X
  have h3 : (0 : ℝ) < 2 ^ #(S.rel c) - 1 := sub_pos.2 (one_lt_pow₀ one_lt_two (ne c).card_ne_zero)
  generalize (2 : ℝ) ^ #(S.rel c) = t at *
  --> t : ℝ;  h2 : t * (S.cnt X - S.cnt (insert c X)) ≤ S.cnt X;  h3 : 0 < t - 1
  --> ⊢ gram (S.ok X) (S.ev X c) u u ≤ 2 * t / (t - 1) ^ 2 * S.cnt X
  have h4 := cnt_pos ne X
  --> h4 : 0 < S.cnt X
  have h5 := cnt_pos ne (insert c X)
  --> h5 : 0 < S.cnt (insert c X)
  have h6 : 0 < t := by linarith
  have h7 : S.cnt X / S.cnt (insert c X) ≤ t / (t - 1) := by rw [div_le_div_iff₀ h5 h3]; /-> ⊢ S.cnt X * (t - 1) ≤ t * S.cnt (insert c X) -/ linarith
  rw [← le_div_iff₀' h6] at h2
  --> h2 : S.cnt X - S.cnt (insert c X) ≤ S.cnt X / t
  refine h1.trans (le_trans (b := S.cnt X / t * (2 * (t / (t - 1)) ^ 2)) (by gcongr) (le_of_eq ?_))
  --> ⊢ S.cnt X / t * (2 * (t / (t - 1)) ^ 2) = 2 * t / (t - 1) ^ 2 * S.cnt X
  field_simp

theorem ev_mul_Lw {c : C} {p : V → ℝ} {D : Slot → ℝ} {K : ℝ} (hD : ∀ i, 0 ≤ D i)
    (h : Light (S.rel c) (fun i => p (S.slot c i)) D K) (X : Finset C) (g : Finset V → ℝ) (α : ℝ) :
    α * ∑ O, S.ev X c O * Lw (S.ok X) p g O ≤
      K / 2 * S.cnt X * α ^ 2 + ∑ i, D i * gram (S.ok X) g (S.slot c i) (S.slot c i) := by
  have h1 (u) (hu : u ∉ (S.rel c).image (S.slot c)) : Indep (S.ev X c) u := fun O => by
    --> u : V;  hu : u ∉ image (S.slot c) (S.rel c);  O : Finset V  ⊢ S.ev X c (tog u O) = S.ev X c O
    rw [ev, ev, ind_congr]
    --> ⊢ S.sat c (tog u O) ↔ S.sat c O
    simp only [sat, mem_tog]; /-> ⊢ (∃ i ∈ S.rel c, S.slot c i ∈ O ↔ S.slot c i ≠ u) ↔ ∃ i ∈ S.rel c, S.slot c i ∈ O -/ grind
  rw [sum_mul_Lw, ← sum_subset (subset_univ ((S.rel c).image (S.slot c))) fun u _ hu => by simp [(h1 u hu).Lf],
    sum_image (S.inj c).injOn, mul_sum, mul_sum]
  --> ⊢ ∑ i ∈ S.rel c, α * (-(1 / 2) * (p (S.slot c i) * ∑ O, Lf (S.ok X) (S.slot c i) (S.ev X c) O * Lf (S.ok X) (S.slot c i) g O)) ≤ …
  have h0 := cnt_pos ne X
  --> h0 : 0 < S.cnt X
  have h2 := gram_ev ne X c
  --> h2 : ∀ (u : V), gram (S.ok X) (S.ev X c) u u ≤ 2 * 2 ^ #(S.rel c) / (2 ^ #(S.rel c) - 1) ^ 2 * S.cnt X
  obtain ⟨pos, h3⟩ := h
  --> pos : ∀ i ∈ S.rel c, 0 < D i
  --> h3 : 2 * 2 ^ #(S.rel c) / (2 ^ #(S.rel c) - 1) ^ 2 * ∑ i ∈ S.rel c, (fun i => p (S.slot c i)) i ^ 2 / D i ≤ 8 * K
  generalize (2 * 2 ^ #(S.rel c) / (2 ^ #(S.rel c) - 1) ^ 2 : ℝ) = t at h2 h3
  --> t : ℝ;  h2 : ∀ (u : V), gram (S.ok X) (S.ev X c) u u ≤ t * S.cnt X
  --> h3 : t * ∑ i ∈ S.rel c, (fun i => p (S.slot c i)) i ^ 2 / D i ≤ 8 * K
  refine (sum_le_sum (g := fun i => α ^ 2 / 16 * (p (S.slot c i) ^ 2 / D i) * (t * S.cnt X) +
    D i * gram (S.ok X) g (S.slot c i) (S.slot c i)) fun i hi => ?_).trans ?_
  --> i : Slot;  hi : i ∈ S.rel c  ⊢ … ≤ α ^ 2 / 16 * (p (S.slot c i) ^ 2 / D i) * (t * S.cnt X) + …
  · have := pos i hi
    --> this : 0 < D i
    grw [← h2 (S.slot c i)]
    --> ⊢ … ≤ … * gram (S.ok X) (S.ev X c) (S.slot c i) (S.slot c i) + …
    simp only [gram, mul_sum, ← sum_add_distrib]
    --> ⊢ ∑ i_1, α * (-(1 / 2) * (p (S.slot c i) * (Lf (S.ok X) (S.slot c i) (S.ev X c) i_1 * Lf (S.ok X) (S.slot c i) g i_1))) ≤ ∑ x, (… * (Lf (S.ok X) (S.slot c i) (S.ev X c) x * Lf (S.ok X) (S.slot c i) (S.ev X c) x) + D i * (Lf (S.ok X) (S.slot c i) g x * Lf (S.ok X) (S.slot c i) g x))
    refine sum_le_sum fun O _ => ?_
    --> O : Finset V;  x✝ : O ∈ univ
    --> ⊢ α * (-(1 / 2) * (p (S.slot c i) * (Lf (S.ok X) (S.slot c i) (S.ev X c) O * Lf (S.ok X) (S.slot c i) g O))) ≤ … * (Lf (S.ok X) (S.slot c i) (S.ev X c) O * Lf (S.ok X) (S.slot c i) (S.ev X c) O) + D i * (Lf (S.ok X) (S.slot c i) g O * Lf (S.ok X) (S.slot c i) g O)
    generalize Lf _ _ g O = y, Lf _ _ (S.ev X c) O = x, p _ = r, D i = d at this
    --> y x r d : ℝ;  this : 0 < d
    --> ⊢ α * (-(1 / 2) * (r * (x * y))) ≤ α ^ 2 / 16 * (r ^ 2 / d) * (x * x) + d * (y * y)
    refine sub_nonneg.1 (le_of_le_of_eq (b := (α * r * x / 4 + d * y) ^ 2 / d) (by positivity) ?_)
    --> ⊢ (α * r * x / 4 + d * y) ^ 2 / d = … - α * (-(1 / 2) * (r * (x * y)))
    field_simp
    --> ⊢ (α * r * x + 4 * d * y) ^ 2 * 16 * 2 = 4 ^ 2 * ((α ^ 2 * r ^ 2 * x ^ 2 + d ^ 2 * y ^ 2 * 16) * 2 - -(α * r * x * d * y * 16))
    ring
  --> ⊢ ∑ i ∈ S.rel c, (α ^ 2 / 16 * (p (S.slot c i) ^ 2 / D i) * (t * S.cnt X) + …) ≤ K / 2 * S.cnt X * α ^ 2 + ∑ i, D i * gram (S.ok X) g (S.slot c i) (S.slot c i)
  · rw [sum_add_distrib, ← sum_mul, ← mul_sum]
    --> ⊢ (α ^ 2 / 16 * ∑ i ∈ S.rel c, p (S.slot c i) ^ 2 / D i) * (t * S.cnt X) + ∑ x ∈ S.rel c, D x * gram (S.ok X) g (S.slot c x) (S.slot c x) ≤ …
    refine add_le_add ?_ (sum_le_univ_sum_of_nonneg fun i => mul_nonneg (hD i) (gram_nonneg ..))
    --> ⊢ (α ^ 2 / 16 * ∑ i ∈ S.rel c, p (S.slot c i) ^ 2 / D i) * (t * S.cnt X) ≤ K / 2 * S.cnt X * α ^ 2
    linarith [mul_le_mul_of_nonneg_left h3 (mul_nonneg (sq_nonneg α) h0.le)]

variable {p q : V → ℝ} {e : C → Slot} {w : C → ℕ} {D : C → Slot → ℝ} {A B : Finset C} {K : ℝ} (co : S.Coercive p q e w D)
  (hp : ∀ u, 0 < p u) (hD : ∀ c i, 0 ≤ D c i) (dis : Disjoint A B)
  (hA : ∀ c ∈ A, Light (S.rel c) (fun i => p (S.slot c i)) (D c) K)
  (hB : ∀ c ∈ B, Light (S.rel c) (fun i => q (S.slot c i)) (D c) K)
include co hp hD dis hA hB

theorem opLe_xr (X : Finset C) : OpLe A B (S.xr X) K := by
  intro A' sA B' sB α β
  --> A' : Finset C;  sA : A' ⊆ A;  B' : Finset C;  sB : B' ⊆ B;  α β : C → ℝ
  --> ⊢ ∑ a ∈ A', ∑ b ∈ B', α a * β b * S.xr X a b ≤ K / 2 * (∑ a ∈ A', α a ^ 2 + ∑ b ∈ B', β b ^ 2)
  obtain ⟨g, hg⟩ := poisson (S.ok_mono X) (ok_univ ne X) hp (G := fun O => ∑ b ∈ B', β b * S.ev X b O) (by
    --> ⊢ (Ex (S.ok X) fun O => ∑ b ∈ B', β b * S.ev X b O) = 0
    simp only [Ex, mul_sum, mul_left_comm (ind _)]
    --> ⊢ ∑ x, ∑ x_1 ∈ B', β x_1 * (ind (S.ok X x) * S.ev X x_1 x) = 0
    rw [sum_comm]
    --> ⊢ ∑ y ∈ B', ∑ x, β y * (ind (S.ok X x) * S.ev X y x) = 0
    simp [← mul_sum, Ex_ev ne])
  --> g : Finset V → ℝ
  --> hg : ∀ (O : Finset V), Lw (S.ok X) p g O = ind (S.ok X O) * ∑ b ∈ B', β b * S.ev X b O
  have h1 := sum_le_sum fun c hc => ev_mul_Lw ne (hD c) (hA c (sA hc)) X g (α c)
  --> h1 : ∑ i ∈ A', α i * ∑ O, S.ev X i O * Lw (S.ok X) p g O ≤ ∑ i ∈ A', (K / 2 * S.cnt X * α i ^ 2 + ∑ i_1, D i i_1 * gram (S.ok X) g (S.slot i i_1) (S.slot i i_1))
  have h2 := sum_le_sum fun c hc => ev_mul_Lw ne (hD c) (hB c (sB hc)) X g (β c)
  --> h2 : ∑ i ∈ B', β i * ∑ O, S.ev X i O * Lw (S.ok X) q g O ≤ ∑ i ∈ B', (K / 2 * S.cnt X * β i ^ 2 + ∑ i_1, D i i_1 * gram (S.ok X) g (S.slot i i_1) (S.slot i i_1))
  have h3 := (le_add_of_nonneg_left (sum_nonneg fun c _ => mul_nonneg (w c).cast_nonneg (edge_nonneg ..))).trans (co X g)
  --> h3 : ∑ c, ∑ i, D c i * gram (S.ok X) g (S.slot c i) (S.slot c i) ≤ ∑ O, Lw (S.ok X) p g O * Lw (S.ok X) q g O
  have h4 := (sum_le_univ_sum_of_nonneg (s := A' ∪ B') fun c =>
    sum_nonneg fun i _ => mul_nonneg (hD c i) (gram_nonneg ..)).trans h3
  --> h4 : ∑ x ∈ A' ∪ B', ∑ i, D x i * gram (S.ok X) g (S.slot x i) (S.slot x i) ≤ ∑ O, Lw (S.ok X) p g O * Lw (S.ok X) q g O
  have e1 (a) : α a * ∑ O, S.ev X a O * Lw (S.ok X) p g O = S.cnt X * ∑ b ∈ B', α a * β b * S.xr X a b := by
    simp only [hg, mul_sum, mul_left_comm (S.cnt X), ← Ex_ev_mul ne]
    --> ⊢ ∑ x, ∑ i ∈ B', α a * (S.ev X a x * (ind (S.ok X x) * (β i * S.ev X i x))) = ∑ x ∈ B', ∑ i, α a * β x * (S.ev X a i * (ind (S.ok X i) * S.ev X x i))
    exact sum_comm.trans (sum_congr rfl fun _ _ => sum_congr rfl fun _ _ => by ring)
  have e2 : ∑ O, Lw (S.ok X) p g O * Lw (S.ok X) q g O = ∑ b ∈ B', β b * ∑ O, S.ev X b O * Lw (S.ok X) q g O := by
    simp only [hg, ind_mul_Lw]
    --> ⊢ ∑ x, (∑ b ∈ B', β b * S.ev X b x) * Lw (S.ok X) q g x = ∑ b ∈ B', β b * ∑ O, S.ev X b O * Lw (S.ok X) q g O
    simp only [sum_mul, mul_sum, mul_assoc]
    --> ⊢ ∑ x, ∑ x_1 ∈ B', β x_1 * (S.ev X x_1 x * Lw (S.ok X) q g x) = ∑ x ∈ B', ∑ i, β x * (S.ev X x i * Lw (S.ok X) q g i)
    exact sum_comm
  rw [sum_union (dis.mono sA sB), e2] at h4
  --> h4 : ∑ x ∈ A', … + ∑ x ∈ B', ∑ i, D x i * gram (S.ok X) g (S.slot x i) (S.slot x i) ≤ ∑ b ∈ B', β b * ∑ O, S.ev X b O * Lw (S.ok X) q g O
  simp only [e1, sum_add_distrib, ← mul_sum] at h1 h2
  --> h1 : S.cnt X * ∑ i ∈ A', ∑ b ∈ B', α i * β b * S.xr X i b ≤ K / 2 * S.cnt X * ∑ i ∈ A', α i ^ 2 + ∑ x ∈ A', ∑ i, D x i * gram (S.ok X) g (S.slot x i) (S.slot x i)
  --> h2 : … ≤ K / 2 * S.cnt X * ∑ i ∈ B', β i ^ 2 + ∑ x ∈ B', ∑ i, D x i * gram (S.ok X) g (S.slot x i) (S.slot x i)
  exact le_of_mul_le_mul_left (by linarith) (cnt_pos ne X)

theorem cross (hK : 0 < K) (hK' : K ≤ 1 / 2) (X : Finset C) :
    |log (S.cnt (B ∪ (A ∪ X))) - log (S.cnt (A ∪ X)) - (log (S.cnt (B ∪ X)) - log (S.cnt X))| ≤
      4 * (K + 2 * K ^ 2) * (√(#A) * √(#B)) := by
  have e (X a b) : log (1 + S.xr X a b) = log (S.cnt (insert a (insert b X))) + log (S.cnt X) -
      (log (S.cnt (insert a X)) + log (S.cnt (insert b X))) := by
    simp [xr, log_div, log_mul, (cnt_pos ne _).ne']
  have key (s : ℝ) (hs : |s| = 1) := greedy (fun X => s * (log (S.cnt (B ∪ X)) - log (S.cnt X)))
    (K := 2 * (K + 2 * K ^ 2) * √(#B)) (by positivity) A (fun X A' sA => by
      --> s : ℝ;  hs : |s| = 1;  A' : Finset C;  sA : A' ⊆ A
      --> ⊢ ∑ a ∈ A', (s * (log (S.cnt (B ∪ insert a X)) - log (S.cnt (insert a X))) - s * …) ≤ 2 * (K + 2 * K ^ 2) * √↑(#B) * √↑(#A')
      have := greedy (fun X => ∑ a ∈ A', s * (log (S.cnt (insert a X)) - log (S.cnt X)))
        (K := (K + 2 * K ^ 2) * √(#A')) (by positivity) B (fun X B' sB => by
          --> B' : Finset C;  sB : B' ⊆ B
          --> ⊢ ∑ a ∈ B', (∑ a_1 ∈ A', s * (log (S.cnt (insert a_1 (insert a X))) - log (S.cnt (insert a X))) - ∑ a ∈ A', s * (log (S.cnt (insert a X)) - log (S.cnt X))) ≤ (K + 2 * K ^ 2) * √↑(#A') * √↑(#B')
          refine Eq.trans_le ?_ ((opLe_xr ne co hp hD (dis.mono sA sB) (fun c h => hA c (sA h))
            (fun c h => hB c (sB h)) X).sum_log hK hK' hs)
          --> ⊢ … = ∑ a ∈ A', ∑ b ∈ B', s * log (1 + S.xr X a b)
          simp only [← sum_sub_distrib, e]
          --> ⊢ ∑ x ∈ B', ∑ x_1 ∈ A', (s * (log (S.cnt (insert x_1 (insert x X))) - log (S.cnt (insert x X))) - s * (log (S.cnt (insert x_1 X)) - log (S.cnt X))) = ∑ x ∈ A', ∑ x_1 ∈ B', s * (log (S.cnt (insert x (insert x_1 X))) + log (S.cnt X) - (log (S.cnt (insert x X)) + log (S.cnt (insert x_1 X))))
          exact sum_comm.trans (sum_congr rfl fun _ _ => sum_congr rfl fun _ _ => by ring)) X
      --> this : ∑ a ∈ A', s * (log (S.cnt (insert a (B ∪ X))) - log (S.cnt (B ∪ X))) - ∑ a ∈ A', s * (log (S.cnt (insert a X)) - log (S.cnt X)) ≤ 2 * ((K + 2 * K ^ 2) * √↑(#A')) * √↑(#B)
      refine Eq.trans_le ?_ (this.trans_eq (by ring))
      --> ⊢ … = ∑ a ∈ A', s * (log (S.cnt (insert a (B ∪ X))) - log (S.cnt (B ∪ X))) - ∑ a ∈ A', s * (log (S.cnt (insert a X)) - log (S.cnt X))
      simp only [← sum_sub_distrib, union_insert]
      --> ⊢ ∑ x ∈ A', (s * (log (S.cnt (insert x (B ∪ X))) - log (S.cnt (insert x X))) - …) = ∑ x ∈ A', (s * (log (S.cnt (insert x (B ∪ X))) - log (S.cnt (B ∪ X))) - s * (log (S.cnt (insert x X)) - log (S.cnt X)))
      exact sum_congr rfl fun _ _ => by ring) X
  --> key : ∀ (s : ℝ), |s| = 1 → s * (log (S.cnt (B ∪ (A ∪ X))) - log (S.cnt (A ∪ X))) - s * (log (S.cnt (B ∪ X)) - log (S.cnt X)) ≤ 2 * (2 * (K + 2 * K ^ 2) * √↑(#B)) * √↑(#A)
  rw [abs_le]
  --> ⊢ -(4 * (K + 2 * K ^ 2) * (√↑(#A) * √↑(#B))) ≤ … ∧ log (S.cnt (B ∪ (A ∪ X))) - log (S.cnt (A ∪ X)) - (log (S.cnt (B ∪ X)) - log (S.cnt X)) ≤ …
  constructor <;> linarith [key 1 (by simp), key (-1) (by simp)]

end Sys

end

end X3
end

section -- X3.Slab
/-! The clauses of a slab, and certificates for Bochner's inequality that depend only on the height. -/
namespace X3
open Finset

noncomputable section
set_option maxHeartbeats 200000

variable {Γ : Type} [AddCommGroup Γ] [Fintype Γ] [DecidableEq Γ] {a b : Γ} {n : ℕ}

def dZ (i : ℕ) : ℕ := (i + 4) / 5
def dX : Slot → ℤ := ![0, 0, -1, 0, 1, 0, 0]
def dY : Slot → ℤ := ![0, -1, 0, 0, 0, 1, 0]

def slotOf (a b : Γ) (c : Fin n × Γ) (i : Slot) : Fin (n + 2) × Γ :=
  (⟨c.1 + dZ i, by unfold dZ; omega⟩, c.2 + (dX i • a + dY i • b))

theorem slotOf_fst (c : Fin n × Γ) (i : Slot) : ((slotOf a b c i).1 : ℕ) = c.1 + dZ i := rfl

/-- The vector from slot `i` to `j` is the one from `i'` to `j'`. -/
abbrev Same (i j i' j' : ℕ) : Prop := i = i' ∧ j = j' ∨ i + j' = 6 ∧ j + i' = 6 ∨ i = j ∧ i' = j'

theorem slotOf_left {c c' : Fin n × Γ} {i : Slot} (h : slotOf a b c i = slotOf a b c' i) : c = c' := by
  simpa [slotOf, Prod.ext_iff, Fin.ext_iff] using h

theorem same_of_slot (hw : Wide a b) {c c' : Fin n × Γ} {i j i' j' : Slot}
    (hi : slotOf a b c i = slotOf a b c' i') (hj : slotOf a b c j = slotOf a b c' j') : Same i j i' j' := by
  have key : ∀ i j i' j' : Slot, |dX i - dX j - dX i' + dX j'| ≤ 4 ∧ |dY i - dY j - dY i' + dY j'| ≤ 4 ∧
      (dX i - dX j - dX i' + dX j' = 0 ∧ dY i - dY j - dY i' + dY j' = 0 → dZ i + dZ j' = dZ j + dZ i' →
        Same i j i' j') := by decide +kernel
  obtain ⟨h1, h2, h3⟩ := key i j i' j'
  --> h1 : |dX i - dX j - dX i' + dX j'| ≤ 4;  h2 : |dY i - dY j - dY i' + dY j'| ≤ 4
  --> h3 : dX i - dX j - dX i' + dX j' = 0 ∧ dY i - dY j - dY i' + dY j' = 0 → dZ ↑i + dZ ↑j' = dZ ↑j + dZ ↑i' → Same ↑i ↑j ↑i' ↑j'
  simp only [slotOf, Prod.mk.injEq, Fin.mk.injEq] at hi hj
  --> hi : ↑c.1 + dZ ↑i = ↑c'.1 + dZ ↑i' ∧ c.2 + (dX i • a + dY i • b) = c'.2 + (dX i' • a + dY i' • b)
  --> hj : ↑c.1 + dZ ↑j = ↑c'.1 + dZ ↑j' ∧ c.2 + (dX j • a + dY j • b) = c'.2 + (dX j' • a + dY j' • b)
  exact h3 (hw _ _ h1 h2 (by linear_combination (norm := module) hi.2 - hj.2)) (by omega)

def slab (hw : Wide a b) (rel : Fin n × Γ → Finset Slot) : Sys (Fin (n + 2) × Γ) (Fin n × Γ) where
  slot := slotOf a b
  rel := rel
  inj c i j h := by have := same_of_slot hw (i := i) rfl h; /-> this : Same ↑i ↑i ↑i ↑j  ⊢ i = j -/ grind
  meet c c' i j i' j' ne hij hi hj := by
    --> ⊢ ↑i + ↑j ≠ 6 ∧ ∀ (l l' : Slot), slotOf a b c' l' = slotOf a b c l → l = i ∨ l = j
    have key {j j'} (hij : i ≠ j) (hj : slotOf a b c' j' = slotOf a b c j) : (i' : ℕ) + j = 6 ∧ i' ≠ i := by
      have : i' ≠ i := by rintro rfl; /-> hij✝ : i' ≠ j✝;  hi : slotOf a b c' i' = slotOf a b c i';  hij : i' ≠ j  ⊢ False -/ exact ne (slotOf_left hi).symm
      have := same_of_slot hw hi hj
      --> this : Same ↑i' ↑j' ↑i ↑j
      grind
    have := key hij hj
    --> this : ↑i' + ↑j = 6 ∧ i' ≠ i
    refine ⟨by grind, fun l l' hl => or_iff_not_imp_left.2 fun h => ?_⟩
    --> l l' : Slot;  hl : slotOf a b c' l' = slotOf a b c l;  h : ¬l = i  ⊢ l = j
    have := key (Ne.symm h) hl
    --> this : ↑i' + ↑l = 6 ∧ i' ≠ i
    grind

theorem slab_sat (hw : Wide a b) (rel : Fin n × Γ → Finset Slot) (c : Fin n × Γ) (O) :
    (slab hw rel).sat c O ↔ 0 ∈ rel c ∧ c.2 ∈ lay O c.1 ∨ 1 ∈ rel c ∧ c.2 - b ∈ lay O (c.1 + 1) ∨
      2 ∈ rel c ∧ c.2 - a ∈ lay O (c.1 + 1) ∨ 3 ∈ rel c ∧ c.2 ∈ lay O (c.1 + 1) ∨ 4 ∈ rel c ∧ c.2 + a ∈ lay O (c.1 + 1) ∨
      5 ∈ rel c ∧ c.2 + b ∈ lay O (c.1 + 1) ∨ 6 ∈ rel c ∧ c.2 ∈ lay O (c.1 + 2) := by
  simp [Sys.sat, slab, mem_lay (O := O), Fin.exists_fin_succ, slotOf, dX, dY, dZ, sub_eq_add_neg]

theorem slab_sat_univ (hw : Wide a b) {rel : Fin n × Γ → Finset Slot} {c : Fin n × Γ} (h : rel c = univ) (O) :
    (slab hw rel).sat c O ↔ (c.2 ∈ plus a b (lay O (c.1 + 1)) → c.2 ∈ lay O c.1 ∪ lay O (c.1 + 2)) := by
  simp only [slab_sat, h, mem_univ, true_and, mem_plus, mem_union]; /-> ⊢ c.2 ∈ lay O ↑c.1 ∨ c.2 - b ∈ lay O (↑c.1 + 1) ∨ c.2 - a ∈ lay O (↑c.1 + 1) ∨ c.2 ∈ lay O (↑c.1 + 1) ∨ c.2 + a ∈ lay O (↑c.1 + 1) ∨ c.2 + b ∈ lay O (↑c.1 + 1) ∨ c.2 ∈ lay O (↑c.1 + 2) ↔ c.2 ∉ lay O (↑c.1 + 1) ∧ c.2 + a ∉ lay O (↑c.1 + 1) ∧ c.2 - a ∉ lay O (↑c.1 + 1) ∧ c.2 + b ∉ lay O (↑c.1 + 1) ∧ c.2 - b ∉ lay O (↑c.1 + 1) → c.2 ∈ lay O ↑c.1 ∨ c.2 ∈ lay O (↑c.1 + 2) -/ grind

def band (i j : ℕ) : Finset (Fin n × Γ) := {c | i ≤ c.1 ∧ c.1 < j}

theorem slab_ok_band (hw : Wide a b) {rel : Fin n × Γ → Finset Slot} {i j : ℕ} (hj : j ≤ n)
    (h : ∀ c : Fin n × Γ, i ≤ c.1 → c.1 < j → rel c = univ) (O) :
    (slab hw rel).ok (band i j) O ↔ Adm a b i j (lay O) := by
  simp only [Sys.ok, band, mem_filter, mem_univ, true_and]
  --> ⊢ (∀ (c : Fin n × Γ), i ≤ ↑c.1 ∧ ↑c.1 < j → (slab hw rel).sat c O) ↔ Adm a b i j (lay O)
  exact ⟨fun H t h1 h2 y => (slab_sat_univ hw (h (⟨t, by omega⟩, y) h1 h2) O).1 (H _ ⟨h1, h2⟩),
    fun H c ⟨h1, h2⟩ => (slab_sat_univ hw (h c h1 h2) O).2 fun hy => H c.1 h1 h2 hy⟩

/-- The weights of one layer's spins, and the shares and slack of its clauses. -/
structure Row where
  (p q : ℝ)
  e : Slot
  w : ℕ
  rel : Finset Slot
  (R T : Slot → Slot → ℝ)
  D : Slot → ℝ

def Row.ker (r r' : Row) : ℝ := (r.p * r'.q + r.q * r'.p) / 2

def Row.tot (r : Row) (i j : Slot) : ℝ := r.R i j + if i = j then r.D i else 0

/-- Rows `0, …, m`, of which the first and last are repeated for ever. -/
structure Cert (P : ℕ → Row) (m : ℕ) : Prop where
  pos : ∀ z ≤ m, 0 < (P z).p
  ker : ∀ z ≤ m, ∀ z' ≤ m, 0 ≤ (P z).ker (P z')
  R : ∀ z ≤ m, Shares (P z).rel (P z).e (P z).w (P z).R (P z).T
  skew : ∀ z ≤ m, ∀ i j : Slot, (P z).T i j = 0 ∨ 0 < z ∧ z < m ∧ 2 < z + dZ i + dZ j ∧ z + dZ i + dZ j < m + 2 ∧
    (P z).T i j + (P (z + dZ i + dZ j - 2)).T j.rev i.rev = 0
  D : ∀ z ≤ m, ∀ i, 0 ≤ (P z).D i
  load : ∀ z < m + 5, ∀ i' j' : Slot, ∑ i : Slot, ∑ j : Slot, ind (Same i j i' j') * (P (min (z - dZ i - 1) m)).tot i j ≤
    (P (min (z - 2) m)).ker (P (min (z + dZ j' - dZ i' - 2) m))
  loc : ∀ z < m + 3, LocalAll (P (min (z - 1) m)).rel (P (min (z - 1) m)).e (P (min (z - 1) m)).w (P (min (z - 1) m)).R
    (P (min (z - 1) m)).T fun i j => (P (min (z + dZ i - 2) m)).ker (P (min (z + dZ j - 2) m))

theorem sum_cancel {α : Type} [Fintype α] {f : α → ℝ} (r : α → α → Prop) (hr : ∀ x y z, r x y → r x z → y = z)
    (h : ∀ x, f x = 0 ∨ ∃ y, r x y ∧ r y x ∧ f x + f y = 0) : ∑ x, f x = 0 := by
  let g (x y) := ind (r x y ∧ r y x ∧ f x + f y = 0) * f x
  have e (x) : ∑ y, g x y = f x := by
    rcases h x with h | ⟨y, h⟩; /-> h : f x = 0 -/ · simp only [g, h, mul_zero, sum_const_zero]
    --> y : α;  h : r x y ∧ r y x ∧ f x + f y = 0
    exact (Fintype.sum_eq_single y fun z hz => by simp [g, mt (hr x z y · h.1) hz]).trans (by simp [g, h])
  have : ∑ x, ∑ y, (g x y + g y x) = 0 := sum_eq_zero fun x _ => sum_eq_zero fun y _ => by simp only [g, ind]; clear * -; /-> x y : α  ⊢ (if r x y ∧ r y x ∧ f x + f y = 0 then 1 else 0) * f x + (if r y x ∧ r x y ∧ f y + f x = 0 then 1 else 0) * f y = 0 -/ grind
  simp only [sum_add_distrib, sum_comm (f := fun x y => g y x), e] at this
  --> this : ∑ x, f x + ∑ x, f x = 0
  linarith

theorem Cert.cancel {P : ℕ → Row} {m N : ℕ} (h : Cert P m) (hw : Wide a b) {rel : Fin n × Γ → Finset Slot}
    (hT : ∀ z ≤ m, ∀ i j, (P z).T i j = 0 ∨ N + m ≤ n + 1) : (slab hw rel).Skew fun c => (P (min (c.1 + 1 - N) m)).T := fun W => by
  --> ⊢ ∑ c, ∑ i, ∑ j, (fun c => (P (min (↑c.1 + 1 - N) m)).T) c i j * W ((slab hw rel).slot c i) ((slab hw rel).slot c j) = 0
  simp only [← Fintype.sum_prod_type']
  --> ⊢ ∑ x, (P (min (↑x.1.1 + 1 - N) m)).T x.2.1 x.2.2 * W ((slab hw rel).slot x.1 x.2.1) ((slab hw rel).slot x.1 x.2.2) = 0
  refine sum_cancel (fun x y => y.2 = (x.2.2.rev, x.2.1.rev) ∧ slotOf a b y.1 x.2.2.rev = slotOf a b x.1 x.2.1)
    (fun _ _ _ h h' => Prod.ext (slotOf_left (h.2.trans h'.2.symm)) (h.1.trans h'.1.symm))
    fun ⟨c, i, j⟩ => or_iff_not_imp_left.2 fun ne => ?_
  --> x✝ : (Fin n × Γ) × Slot × Slot;  c : Fin n × Γ;  i j : Slot
  --> ne : ¬(P (min (↑(c, i, j).1.1 + 1 - N) m)).T (c, i, j).2.1 (c, i, j).2.2 * W ((slab hw rel).slot (c, i, j).1 (c, i, j).2.1) ((slab hw rel).slot (c, i, j).1 (c, i, j).2.2) = 0
  --> ⊢ (long)
  obtain ⟨h1, h2, h3, h4, h5⟩ := (h.skew _ (min_le_right ..) i j).resolve_left (left_ne_zero_of_mul ne)
  --> h1 : 0 < min (↑(c, i, j).1.1 + 1 - N) m;  h2 : min (↑(c, i, j).1.1 + 1 - N) m < m
  --> h3 : 2 < min (↑(c, i, j).1.1 + 1 - N) m + dZ ↑i + dZ ↑j
  --> h4 : min (↑(c, i, j).1.1 + 1 - N) m + dZ ↑i + dZ ↑j < m + 2
  --> h5 : (P (min (↑(c, i, j).1.1 + 1 - N) m)).T i j + (P (min (↑(c, i, j).1.1 + 1 - N) m + dZ ↑i + dZ ↑j - 2)).T (Fin.rev j) (Fin.rev i) = 0
  --> ⊢ (long)
  have := (hT _ (min_le_right ..) i j).resolve_left (left_ne_zero_of_mul ne)
  --> this : N + m ≤ n + 1  ⊢ (long)
  dsimp only at h1 h2 h3 h4 h5
  --> h1 : 0 < min (↑c.1 + 1 - N) m;  h2 : min (↑c.1 + 1 - N) m < m
  --> h3 : 2 < min (↑c.1 + 1 - N) m + dZ ↑i + dZ ↑j;  h4 : min (↑c.1 + 1 - N) m + dZ ↑i + dZ ↑j < m + 2
  --> h5 : (P (min (↑c.1 + 1 - N) m)).T i j + (P (min (↑c.1 + 1 - N) m + dZ ↑i + dZ ↑j - 2)).T (Fin.rev j) (Fin.rev i) = 0
  --> ⊢ (long)
  have r : ∀ i : Slot, dZ i.rev + dZ i = 2 ∧ dX i.rev = -dX i ∧ dY i.rev = -dY i := by decide +kernel
  obtain ⟨t, ht⟩ : ∃ t : Fin n, t + 2 = c.1 + dZ i + dZ j := ⟨⟨c.1 + dZ i + dZ j - 2, by omega⟩, by dsimp only; /-> ⊢ ↑c.1 + dZ ↑i + dZ ↑j - 2 + 2 = ↑c.1 + dZ ↑i + dZ ↑j -/ omega⟩
  obtain ⟨y, e⟩ : ∃ y, slotOf a b (t, y) j.rev = slotOf a b c i ∧ slotOf a b (t, y) i.rev = slotOf a b c j := by
    use c.2 + (dX i + dX j) • a + (dY i + dY j) • b
    --> ⊢ slotOf a b (t, c.2 + (dX i + dX j) • a + (dY i + dY j) • b) (Fin.rev j) = slotOf a b c i ∧ slotOf a b (t, c.2 + (dX i + dX j) • a + (dY i + dY j) • b) (Fin.rev i) = slotOf a b c j
    have := And.intro (r i).1 (r j).1
    --> this : dZ ↑(Fin.rev i) + dZ ↑i = 2 ∧ dZ ↑(Fin.rev j) + dZ ↑j = 2
    simp only [slotOf, Prod.mk.injEq, Fin.mk.injEq, r]
    --> ⊢ (↑t + dZ ↑(Fin.rev j) = ↑c.1 + dZ ↑i ∧ … + (-dX j • a + -dY j • b) = c.2 + (dX i • a + dY i • b)) ∧ ↑t + dZ ↑(Fin.rev i) = ↑c.1 + dZ ↑j ∧ … + (-dX i • a + -dY i • b) = c.2 + (dX j • a + dY j • b)
    clear * - ht this
    constructor <;> exact ⟨by omega, by module⟩
  refine ⟨((t, y), j.rev, i.rev), ⟨rfl, e.1⟩, ?_⟩
  simp only [slab, e, Fin.rev_rev, ← add_mul, h5, zero_mul, and_self,
    show min (t + 1 - N) m = min (c.1 + 1 - N) m + dZ i + dZ j - 2 by omega]

theorem Cert.coercive {P : ℕ → Row} {m : ℕ} (h : Cert P m) (hw : Wide a b) (N : ℕ) {rel : Fin n × Γ → Finset Slot}
    (hr : ∀ c, rel c = {3} ∨ rel c = (P (min (c.1 + 1 - N) m)).rel)
    (hT : ∀ z ≤ m, ∀ i j, (P z).T i j = 0 ∨ N + m ≤ n + 1 ∧ ∀ c, rel c = univ) :
    (slab hw rel).Coercive (fun u => (P (min (u.1 - N) m)).p) (fun u => (P (min (u.1 - N) m)).q)
      (fun c => (P (min (c.1 + 1 - N) m)).e) (fun c => (P (min (c.1 + 1 - N) m)).w) fun c => (P (min (c.1 + 1 - N) m)).D := by
  have le (i : Slot) : dZ i ≤ 2 := by unfold dZ; /-> ⊢ (↑i + 4) / 5 ≤ 2 -/ omega
  refine Sys.coercive _ (R := fun c => (P (min (c.1 + 1 - N) m)).R) (T := fun c => (P (min (c.1 + 1 - N) m)).T)
    (k := fun u v => (P (min (u.1 - N) m)).ker (P (min (v.1 - N) m))) (fun _ _ => rfl)
    (fun c i => ?_) ?_ (fun c => ?_) fun u v => ?_
  --> c : Fin n × Γ;  i : Slot
  --> ⊢ Fair i ((P (min (↑c.1 + 1 - N) m)).R i) ((P (min (↑c.1 + 1 - N) m)).T i) ∧ ∀ (j : Slot), (P (min (↑c.1 + 1 - N) m)).T i j = 0 ∨ (slab hw rel).rel c = univ ∧ (↑(P (min (↑c.1 + 1 - N) m)).w = 0 ∨ (P (min (↑c.1 + 1 - N) m)).e ≠ j)
  · have le := min_le_right (c.1 + 1 - N) m
    --> le : min (↑c.1 + 1 - N) m ≤ m
    exact ⟨(h.R _ le i).1, fun j => ((h.R _ le i).2 j).elim .inl fun H => (hT _ le i j).imp_right (⟨·.2 c, H.2⟩)⟩
  --> ⊢ (slab hw rel).Skew fun c => (P (min (↑c.1 + 1 - N) m)).T
  · exact h.cancel (N := N) (rel := rel) hw fun z hz i j => (hT z hz i j).imp_right And.left
  --> c : Fin n × Γ
  --> ⊢ LocalAll ((slab hw rel).rel c) (P (min (↑c.1 + 1 - N) m)).e (↑(P (min (↑c.1 + 1 - N) m)).w) (P (min (↑c.1 + 1 - N) m)).R (P (min (↑c.1 + 1 - N) m)).T fun i j => (P (min (↑((slab hw rel).slot c i).1 - N) m)).ker (P (min (↑((slab hw rel).slot c j).1 - N) m))
  · simp only [slab, slotOf_fst]
    --> ⊢ LocalAll (rel c) (P (min (↑c.1 + 1 - N) m)).e (↑(P (min (↑c.1 + 1 - N) m)).w) (P (min (↑c.1 + 1 - N) m)).R (P (min (↑c.1 + 1 - N) m)).T fun i j => (P (min (↑c.1 + dZ ↑i - N) m)).ker (P (min (↑c.1 + dZ ↑j - N) m))
    rcases hr c with e | e <;> rw [e]
    --> e : rel c = {3}
    --> ⊢ LocalAll {3} (P (min (↑c.1 + 1 - N) m)).e (↑(P (min (↑c.1 + 1 - N) m)).w) (P (min (↑c.1 + 1 - N) m)).R (P (min (↑c.1 + 1 - N) m)).T …
    · simp [LocalAll]
    --> e : rel c = (P (min (↑c.1 + 1 - N) m)).rel
    --> ⊢ LocalAll (P (min (↑c.1 + 1 - N) m)).rel (P (min (↑c.1 + 1 - N) m)).e (↑(P (min (↑c.1 + 1 - N) m)).w) (P (min (↑c.1 + 1 - N) m)).R (P (min (↑c.1 + 1 - N) m)).T …
    have e1 : min (min (c.1 + 2 - N) (m + 2) - 1) m = min (c.1 + 1 - N) m := by omega
    have e2 (i : Slot) : min (min (c.1 + 2 - N) (m + 2) + dZ i - 2) m = min (c.1 + dZ i - N) m := by have := le i; /-> this : dZ ↑i ≤ 2 -/ omega
    simpa only [e1, e2] using h.loc (min (c.1 + 2 - N) (m + 2)) (by omega)
  --> u v : Fin (n + 2) × Γ
  --> ⊢ (slab hw rel).load (fun c i j => (P (min (↑c.1 + 1 - N) m)).R i j + if i = j then (P (min (↑c.1 + 1 - N) m)).D i else 0) u v ≤ (P (min (↑u.1 - N) m)).ker (P (min (↑v.1 - N) m))
  simp only [Sys.load, slab]
  --> ⊢ ∑ c, ∑ i, ∑ j, ind (slotOf a b c i = u ∧ slotOf a b c j = v) * ((P (min (↑c.1 + 1 - N) m)).R i j + …) ≤ …
  by_cases H : ∃ c i j, slotOf a b c i = u ∧ slotOf a b c j = v
  swap
  --> H : ¬∃ c i j, slotOf a b c i = u ∧ slotOf a b c j = v
  · simp only [not_exists] at H
    --> H : ∀ (x : Fin n × Γ) (x_1 x_2 : Slot), ¬(slotOf a b x x_1 = u ∧ slotOf a b x x_2 = v)
    simpa only [H, ind_false, zero_mul, sum_const_zero] using h.ker _ (min_le_right ..) _ (min_le_right ..)
  --> H : ∃ c i j, slotOf a b c i = u ∧ slotOf a b c j = v
  obtain ⟨c', i', j', rfl, rfl⟩ := H
  --> c' : Fin n × Γ;  i' j' : Slot
  --> ⊢ ∑ c, ∑ i, ∑ j, ind (slotOf a b c i = slotOf a b c' i' ∧ slotOf a b c j = slotOf a b c' j') * … ≤ (P (min (↑(slotOf a b c' i').1 - N) m)).ker (P (min (↑(slotOf a b c' j').1 - N) m))
  have := le i'
  --> this : dZ ↑i' ≤ 2
  have := le j'
  --> this : dZ ↑j' ≤ 2
  refine le_trans ?_ ((h.load (min (c'.1 + dZ i' + 2 - N) (m + 4)) (by omega) i' j').trans_eq ?_)
  swap
  --> ⊢ (P (min (min (↑c'.1 + dZ ↑i' + 2 - N) (m + 4) - 2) m)).ker (P (min (min (↑c'.1 + dZ ↑i' + 2 - N) (m + 4) + dZ ↑j' - dZ ↑i' - 2) m)) = …
  · rw [slotOf_fst, slotOf_fst]
    --> ⊢ … = (P (min (↑c'.1 + dZ ↑i' - N) m)).ker (P (min (↑c'.1 + dZ ↑j' - N) m))
    exact congrArg₂ _ (congrArg P (by omega)) (congrArg P (by omega))
  --> ⊢ … ≤ ∑ i, ∑ j, ind (Same ↑i ↑j ↑i' ↑j') * (P (min (min (↑c'.1 + dZ ↑i' + 2 - N) (m + 4) - dZ ↑i - 1) m)).tot i j
  rw [← sum_comm_cycle]
  --> ⊢ ∑ x, ∑ y, ∑ z, ind (slotOf a b z x = slotOf a b c' i' ∧ slotOf a b z y = slotOf a b c' j') * ((P (min (↑z.1 + 1 - N) m)).R x y + if x = y then (P (min (↑z.1 + 1 - N) m)).D x else 0) ≤ …
  refine sum_le_sum fun i _ => sum_le_sum fun j _ => ?_
  --> i : Slot;  x✝¹ : i ∈ univ;  j : Slot;  x✝ : j ∈ univ
  --> ⊢ ∑ z, ind (slotOf a b z i = slotOf a b c' i' ∧ slotOf a b z j = slotOf a b c' j') * ((P (min (↑z.1 + 1 - N) m)).R i j + if i = j then (P (min (↑z.1 + 1 - N) m)).D i else 0) ≤ …
  by_cases H : ∃ c, slotOf a b c i = slotOf a b c' i' ∧ slotOf a b c j = slotOf a b c' j'
  --> H : ∃ c, slotOf a b c i = slotOf a b c' i' ∧ slotOf a b c j = slotOf a b c' j'
  · obtain ⟨c, hi, hj⟩ := H
    --> c : Fin n × Γ;  hi : slotOf a b c i = slotOf a b c' i';  hj : slotOf a b c j = slotOf a b c' j'
    rw [Fintype.sum_eq_single c fun d hd => by rw [ind_neg fun e => hd (slotOf_left (e.1.trans hi.symm)), zero_mul],
      ind_pos ⟨hi, hj⟩, ind_pos (same_of_slot hw hi hj)]
    --> ⊢ 1 * ((P (min (↑c.1 + 1 - N) m)).R i j + if i = j then (P (min (↑c.1 + 1 - N) m)).D i else 0) ≤ 1 * …
    have := le i
    --> this : dZ ↑i ≤ 2
    have : c.1 + dZ i = c'.1 + dZ i' := congrArg (·.1.1) hi
    exact (congrArg (fun z => 1 * (P z).tot i j) (by omega)).le
  --> H : ¬∃ c, slotOf a b c i = slotOf a b c' i' ∧ slotOf a b c j = slotOf a b c' j'
  · simp only [not_exists] at H
    --> H : ∀ (x : Fin n × Γ), ¬(slotOf a b x i = slotOf a b c' i' ∧ slotOf a b x j = slotOf a b c' j')
    simp only [H, ind_false, zero_mul, sum_const_zero]
    --> ⊢ 0 ≤ ind (Same ↑i ↑j ↑i' ↑j') * (P (min (min (↑c'.1 + dZ ↑i' + 2 - N) (m + 4) - dZ ↑i - 1) m)).tot i j
    exact mul_nonneg (ind_nonneg _) (add_nonneg ((h.R _ (min_le_right _ m)).nonneg i j) (ite_nonneg (h.D _ (min_le_right ..) _) le_rfl))

end

end X3
end

section -- X3.Wall
/-! A high power of `T` has rank one, entry by entry, up to a tiny relative error. -/
namespace X3
open Finset Matrix Real

noncomputable section

variable {Γ : Type} [AddCommGroup Γ] [Fintype Γ] [DecidableEq Γ] {a b : Γ} {k : ℕ}

/-- A certificate for `k + 2` free layers between two walls. -/
structure WallCert (P : ℕ → Row) (k : ℕ) (K : ℝ) : Prop extends Cert P (k + 3) where
  plain : ∀ z ≤ k + 3, ∀ i j, (P z).T i j = 0
  first : (P 1).rel = univ.erase 0
  mid : ∀ z < k, (P (z + 2)).rel = univ
  last : (P (k + 2)).rel = univ.erase 6
  left : ∀ r, r = {3} ∨ r = univ.erase 0 → Light r (fun i => (P (dZ i)).p) (P 1).D K
  right : ∀ r, r = {3} ∨ r = univ.erase 6 → Light r (fun i => (P (k + 1 + dZ i)).q) (P (k + 2)).D K

def wallRel (a b : Γ) (s t : State Γ) (c : Fin (k + 2) × Γ) : Finset Slot :=
  if (c.1 : ℕ) = 0 then if c.2 ∈ plus a b s.2 \ s.1 then {3} else univ.erase 0
  else if c.1 = k + 1 then if c.2 ∈ plus a b t.1 \ t.2 then {3} else univ.erase 6 else univ

def wallSet (z : Fin (k + 2)) (τ : Finset Γ) : Finset (Fin (k + 2) × Γ) := τᶜ.image (z, ·)

theorem ok_left (hw : Wide a b) (s t : State Γ) (O) :
    (slab hw (wallRel a b s t)).ok (wallSet (k := k) 0 s.2) O ↔ Fits a b s.swap (lay O 2) (lay O 1) := by
  simp only [Sys.ok, wallSet, forall_mem_image, Fits, Tri, subset_iff, ← forall_and, slab_sat, wallRel, Fin.val_zero,
    if_true, zero_add, Prod.swap, mem_union, mem_compl, mem_sdiff]
  refine forall_congr' fun y => ?_
  --> y : Γ  ⊢ (long)
  have : y ∈ plus a b s.2 → y ∉ s.2 := fun h => ((mem_plus a b).1 h).1
  rw [mem_plus a b (τ := lay O 1)]
  split_ifs <;> simp <;> grind

theorem ok_right (hw : Wide a b) (s t : State Γ) (O) :
    (slab hw (wallRel a b s t)).ok (wallSet (.last (k + 1)) t.1) O ↔ Fits a b t (lay O (k + 1)) (lay O (k + 2)) := by
  simp only [Sys.ok, wallSet, forall_mem_image, Fits, Tri, subset_iff, ← forall_and, slab_sat, wallRel, Fin.val_last,
    if_true, Nat.add_one_ne_zero, if_false, mem_union, mem_compl, mem_sdiff]
  refine forall_congr' fun y => ?_
  --> y : Γ  ⊢ (long)
  have : y ∈ plus a b t.1 → y ∉ t.1 := fun h => ((mem_plus a b).1 h).1
  rw [mem_plus a b (τ := lay O _)]
  split_ifs <;> simp <;> grind

theorem cnt_walls {C : Type} (S : Sys (Fin (k + 2 + 2) × Γ) C) (X : Finset C) (s t : State Γ)
    (h : ∀ O, S.ok X O ↔ Fits a b t (lay O (k + 1)) (lay O (k + 2)) ∧ Fits a b s.swap (lay O 2) (lay O 1) ∧
      Adm a b 1 (k + 1) (lay O)) : S.cnt X = (2 ^ Fintype.card Γ) ^ 2 * (T a b ^ (k + 4)) s t := by
  simp only [← paths_walls, Sys.cnt, h, paths]

theorem T_pow_pos (k : ℕ) (s t : State Γ) : 0 < (T a b ^ (k + 3)) s t := by
  induction k generalizing t with
  --> ⊢ 0 < (T a b ^ (0 + 3)) s t
  | zero => exact one_pos.trans_le (one_le_T_cube ..)
  | succ k ih =>
    --> ih : ∀ (t : State Γ), 0 < (T a b ^ (k + 3)) s t  ⊢ 0 < (T a b ^ (k + 1 + 3)) s t
    rw [add_right_comm, pow_succ, mul_apply]
    --> ⊢ 0 < ∑ j, (T a b ^ (k + 3)) s j * T a b j t
    exact sum_pos' (fun u _ => mul_nonneg (ih u).le (T_nonneg ..)) ⟨(univ, t.1), mem_univ _, mul_pos (ih _) (by simp [T, subset_iff])⟩

theorem WallCert.cross {P : ℕ → Row} {K : ℝ} (h : WallCert P k K) (hw : Wide a b) (hK : 0 < K) (hK' : K ≤ 1 / 2)
    (s t : State Γ) : |log ((T a b ^ (k + 4)) s t) - log ((T a b ^ (k + 4)) s (univ, univ)) -
      (log ((T a b ^ (k + 4)) (univ, univ) t) - log ((T a b ^ (k + 4)) (univ, univ) (univ, univ)))| ≤
      4 * (K + 2 * K ^ 2) * Fintype.card Γ := by
  have le (i : Slot) : dZ i ≤ 2 := by unfold dZ; omega
  have co := h.coercive hw 0 (rel := wallRel (k := k) a b s t) (hT := fun z hz i j => .inl (h.plain z hz i j)) fun c => by
    --> c : Fin (k + 2) × Γ
    --> ⊢ wallRel a b s t c = {3} ∨ wallRel a b s t c = (P (min (↑c.1 + 1 - 0) (k + 3))).rel
    rw [Nat.sub_zero, min_eq_left (by omega), wallRel]
    --> ⊢ (if ↑c.1 = 0 then if c.2 ∈ plus a b s.2 \ s.1 then {3} else univ.erase 0 else if ↑c.1 = k + 1 then if c.2 ∈ plus a b t.1 \ t.2 then {3} else univ.erase 6 else univ) = {3} ∨ (if ↑c.1 = 0 then if c.2 ∈ plus a b s.2 \ s.1 then {3} else univ.erase 0 else if ↑c.1 = k + 1 then if c.2 ∈ plus a b t.1 \ t.2 then {3} else univ.erase 6 else univ) = (P (↑c.1 + 1)).rel
    have := h.first
    --> this : (P 1).rel = univ.erase 0
    have := h.last
    --> this : (P (k + 2)).rel = univ.erase 6
    have := h.mid (c.1 - 1)
    --> this : ↑c.1 - 1 < k → (P (↑c.1 - 1 + 2)).rel = univ
    split_ifs <;> grind
  --> co : (slab hw (wallRel a b s t)).Coercive (fun u => (P (min (↑u.1 - 0) (k + 3))).p) (fun u => (P (min (↑u.1 - 0) (k + 3))).q) (fun c => (P (min (↑c.1 + 1 - 0) (k + 3))).e) (fun c => (P (min (↑c.1 + 1 - 0) (k + 3))).w) fun c => (P (min (↑c.1 + 1 - 0) (k + 3))).D
  have key := Sys.cross (A := wallSet 0 s.2) (B := wallSet (.last _) t.1)
    (fun c => ⟨3, by simp only [slab, wallRel]; split_ifs <;> decide⟩) co (fun _ => h.pos _ (min_le_right ..))
    (fun _ => h.D _ (min_le_right ..)) (by simp [wallSet, disjoint_left])
    (forall_mem_image.2 fun y _ => by
      --> y : Γ;  x✝ : y ∈ s.2ᶜ
      --> ⊢ Light ((slab hw (wallRel a b s t)).rel (0, y)) (fun i => (P (min (↑((slab hw (wallRel a b s t)).slot (0, y) i).1 - 0) (k + 3))).p) (P (min (↑(0, y).1 + 1 - 0) (k + 3))).D K
      have e (i : Slot) : min (dZ i) (k + 3) = dZ i := by have := le i; omega
      simpa [slab, slotOf_fst, e] using h.left (wallRel (k := k) a b s t (0, y)) (ite_eq_or_eq (y ∈ _) _ _))
    (forall_mem_image.2 fun y _ => by
      --> y : Γ;  x✝ : y ∈ t.1ᶜ
      --> ⊢ Light ((slab hw (wallRel a b s t)).rel (Fin.last (k + 1), y)) (fun i => (P (min (↑((slab hw (wallRel a b s t)).slot (Fin.last (k + 1), y) i).1 - 0) (k + 3))).q) (P (min (↑(Fin.last (k + 1), y).1 + 1 - 0) (k + 3))).D K
      have e (i : Slot) : min (k + 1 + dZ i) (k + 3) = k + 1 + dZ i := by have := le i; omega
      simpa [slab, slotOf_fst, e] using h.right (wallRel a b s t (.last (k + 1), y)) (by
        --> ⊢ wallRel a b s t (Fin.last (k + 1), y) = {3} ∨ wallRel a b s t (Fin.last (k + 1), y) = univ.erase 6
        rw [wallRel, if_neg (by simp), if_pos (by simp)]; exact ite_eq_or_eq ..)) hK hK' (band 1 (k + 1))
  --> key : |log ((slab hw (wallRel a b s t)).cnt (wallSet (Fin.last (k + 1)) t.1 ∪ (wallSet 0 s.2 ∪ band 1 (k + 1)))) - log ((slab hw (wallRel a b s t)).cnt (wallSet 0 s.2 ∪ band 1 (k + 1))) - (log ((slab hw (wallRel a b s t)).cnt (wallSet (Fin.last (k + 1)) t.1 ∪ band 1 (k + 1))) - log ((slab hw (wallRel a b s t)).cnt (band 1 (k + 1))))| ≤ 4 * (K + 2 * K ^ 2) * (√↑(#(wallSet 0 s.2)) * √↑(#(wallSet (Fin.last (k + 1)) t.1)))
  have mid := slab_ok_band hw (rel := wallRel a b s t) (i := 1) (k + 1).le_succ fun c h1 h2 => by
    --> c : Fin (k + 2) × Γ;  h1 : 1 ≤ ↑c.1;  h2 : ↑c.1 < k + 1  ⊢ wallRel a b s t c = univ
    rw [wallRel, if_neg (by omega), if_neg (by omega)]
  --> mid : ∀ (O : Finset (Fin (k + 2 + 2) × Γ)), (slab hw (wallRel a b s t)).ok (band 1 (k + 1)) O ↔ Adm a b 1 (k + 1) (lay O)
  have un (S : Sys (Fin (k + 2 + 2) × Γ) (Fin (k + 2) × Γ)) (X Y O) : S.ok (X ∪ Y) O ↔ S.ok X O ∧ S.ok Y O :=
    forall_mem_union
  have top (τ υ) : Fits a b (univ, univ) τ υ := by simp [Fits, Tri, subset_iff]
  rw [cnt_walls (a := a) (b := b) _ _ s t, cnt_walls (a := a) (b := b) _ _ s (univ, univ),
    cnt_walls (a := a) (b := b) _ _ (univ, univ) t, cnt_walls (a := a) (b := b) _ _ (univ, univ) (univ, univ)] at key
  --> key : |log ((2 ^ Fintype.card Γ) ^ 2 * (T a b ^ (k + 4)) s t) - log ((2 ^ Fintype.card Γ) ^ 2 * (T a b ^ (k + 4)) s (univ, univ)) - (log ((2 ^ Fintype.card Γ) ^ 2 * (T a b ^ (k + 4)) (univ, univ) t) - log ((2 ^ Fintype.card Γ) ^ 2 * (T a b ^ (k + 4)) (univ, univ) (univ, univ)))| ≤ …
  · simp only [log_mul (pow_ne_zero _ (pow_ne_zero _ two_ne_zero)) (T_pow_pos (a := a) (b := b) (k + 1) _ _).ne',
      add_sub_add_left_eq_sub] at key
    --> key : |log ((T a b ^ (k + 1 + 3)) s t) - log ((T a b ^ (k + 1 + 3)) s (univ, univ)) - (log ((T a b ^ (k + 1 + 3)) (univ, univ) t) - log ((T a b ^ (k + 1 + 3)) (univ, univ) (univ, univ)))| ≤ …
    have this (z : Fin (k + 2)) (τ : Finset Γ) : #(wallSet z τ) ≤ Fintype.card Γ := card_image_le.trans (card_le_univ _)
    grw [key, this, this, mul_self_sqrt (by positivity)]
  --> key : |log ((2 ^ Fintype.card Γ) ^ 2 * (T a b ^ (k + 4)) s t) - log ((2 ^ Fintype.card Γ) ^ 2 * (T a b ^ (k + 4)) s (univ, univ)) - (log ((2 ^ Fintype.card Γ) ^ 2 * (T a b ^ (k + 4)) (univ, univ) t) - …)| ≤ …
  --> ⊢ ∀ (O : Finset (Fin (k + 2 + 2) × Γ)), (slab hw (wallRel a b s t)).ok (band 1 (k + 1)) O ↔ Fits a b (univ, univ) (lay O (k + 1)) (lay O (k + 2)) ∧ Fits a b (univ, univ).swap (lay O 2) (lay O 1) ∧ Adm a b 1 (k + 1) (lay O)
  all_goals simp only [un, ok_left, ok_right, mid, Prod.swap_prod_mk, top, true_and, implies_true]

theorem WallCert.rankOne {P : ℕ → Row} {K ε : ℝ} (h : WallCert P k K) (hw : Wide a b) (hK : 0 < K) (hK' : K ≤ 1 / 2)
    (hε : 8 * (K + 2 * K ^ 2) ≤ ε) : RankOne a b (k + 4) (exp (ε * Fintype.card Γ)) := by
  refine ⟨fun s => exp (log ((T a b ^ (k + 4)) s (univ, univ)) - ε * Fintype.card Γ / 2),
    fun t => exp (log ((T a b ^ (k + 4)) (univ, univ) t) - log ((T a b ^ (k + 4)) (univ, univ) (univ, univ))),
    fun _ => exp_nonneg _, fun _ => exp_nonneg _, fun s t => ?_⟩
  --> s t : State Γ  ⊢ (long)
  obtain ⟨h1, h2⟩ := abs_le.1 (h.cross hw hK hK' s t)
  --> h1 : -(4 * (K + 2 * K ^ 2) * ↑(Fintype.card Γ)) ≤ log ((T a b ^ (k + 4)) s t) - log ((T a b ^ (k + 4)) s (univ, univ)) - (log ((T a b ^ (k + 4)) (univ, univ) t) - log ((T a b ^ (k + 4)) (univ, univ) (univ, univ)))
  --> h2 : log ((T a b ^ (k + 4)) s t) - log ((T a b ^ (k + 4)) s (univ, univ)) - (log ((T a b ^ (k + 4)) (univ, univ) t) - log ((T a b ^ (k + 4)) (univ, univ) (univ, univ))) ≤ 4 * (K + 2 * K ^ 2) * ↑(Fintype.card Γ)
  --> ⊢ (long)
  have := mul_le_mul_of_nonneg_right hε (Fintype.card Γ).cast_nonneg
  --> this : 8 * (K + 2 * K ^ 2) * ↑(Fintype.card Γ) ≤ ε * ↑(Fintype.card Γ)  ⊢ (long)
  simp only [← exp_add]
  --> ⊢ rexp (log ((T a b ^ (k + 4)) s (univ, univ)) - ε * ↑(Fintype.card Γ) / 2 + (log ((T a b ^ (k + 4)) (univ, univ) t) - log ((T a b ^ (k + 4)) (univ, univ) (univ, univ)))) ≤ (T a b ^ (k + 4)) s t ∧ (T a b ^ (k + 4)) s t ≤ rexp (ε * ↑(Fintype.card Γ) + (log ((T a b ^ (k + 4)) s (univ, univ)) - ε * ↑(Fintype.card Γ) / 2 + (log ((T a b ^ (k + 4)) (univ, univ) t) - log ((T a b ^ (k + 4)) (univ, univ) (univ, univ)))))
  rw [← le_log_iff_exp_le (T_pow_pos (k + 1) ..), ← log_le_iff_le_exp (T_pow_pos (k + 1) ..)]
  --> ⊢ … + … ≤ log ((T a b ^ (k + 1 + 3)) s t) ∧ log ((T a b ^ (k + 1 + 3)) s t) ≤ ε * ↑(Fintype.card Γ) + …
  constructor <;> linarith

theorem RankOne.mono {L L' : ℕ} {E : ℝ} (h : RankOne a b L E) (hL : L ≤ L') : RankOne a b L' E := by
  obtain ⟨n, rfl⟩ := Nat.exists_eq_add_of_le hL
  --> n : ℕ;  hL : L ≤ L + n  ⊢ RankOne a b (L + n) E
  obtain ⟨u, v, hu, hv, h⟩ := h
  --> u v : State Γ → ℝ;  hu : 0 ≤ u;  hv : 0 ≤ v
  --> h : ∀ (s t : State Γ), u s * v t ≤ (T a b ^ L) s t ∧ (T a b ^ L) s t ≤ E * (u s * v t)
  refine ⟨u, v ᵥ* T a b ^ n, hu, fun t => sum_nonneg fun s _ => mul_nonneg (hv s) (T_pow_nonneg ..), fun s t => ?_⟩
  --> s t : State Γ
  --> ⊢ u s * (v ᵥ* T a b ^ n) t ≤ (T a b ^ (L + n)) s t ∧ (T a b ^ (L + n)) s t ≤ E * (u s * (v ᵥ* T a b ^ n) t)
  simp only [pow_add, mul_apply, vecMul, dotProduct, mul_sum, ← mul_assoc] at h ⊢
  --> h : ∀ (s t : State Γ), u s * v t ≤ (T a b ^ L) s t ∧ (T a b ^ L) s t ≤ E * u s * v t
  --> ⊢ ∑ x, u s * v x * (T a b ^ n) x t ≤ ∑ j, (T a b ^ L) s j * (T a b ^ n) j t ∧ ∑ j, (T a b ^ L) s j * (T a b ^ n) j t ≤ ∑ x, E * u s * v x * (T a b ^ n) x t
  exact ⟨sum_le_sum fun r _ => mul_le_mul_of_nonneg_right (h s r).1 (T_pow_nonneg ..),
    sum_le_sum fun r _ => mul_le_mul_of_nonneg_right (h s r).2 (T_pow_nonneg ..)⟩

theorem rankOne_of_certs (h : ∀ i < 41, ∃ P, WallCert P (i + 6) (112 / 4 ^ (i + 10))) (hw : Wide a b) (L : ℕ)
    (hL : 10 ≤ L) : RankOne a b L (exp (wallErr L * Fintype.card Γ)) := by
  obtain ⟨i, e⟩ : ∃ i, min L 50 = i + 10 := ⟨min L 50 - 10, by omega⟩
  obtain ⟨P, h⟩ := h i (by omega)
  --> P : ℕ → Row;  h : WallCert P (i + 6) (112 / 4 ^ (i + 10))
  have h0 : (0 : ℝ) < 112 / 4 ^ (i + 10) := by positivity
  have h1 : (112 : ℝ) / 4 ^ (i + 10) ≤ 112 / 4 ^ 10 := by gcongr <;> simp
  refine (h.rankOne hw h0 (by linarith) ?_).mono (by omega)
  --> ⊢ 8 * (112 / 4 ^ (i + 10) + 2 * (112 / 4 ^ (i + 10)) ^ 2) ≤ wallErr L
  rw [show wallErr L = 900 / 112 * (112 / 4 ^ (i + 10)) by rw [wallErr, e]; /-> ⊢ 900 / 4 ^ (i + 10) = 900 / 112 * (112 / 4 ^ (i + 10)) -/ ring]
  --> ⊢ 8 * (112 / 4 ^ (i + 10) + 2 * (112 / 4 ^ (i + 10)) ^ 2) ≤ 900 / 112 * (112 / 4 ^ (i + 10))
  nlinarith

end

end X3
end

section -- X3.MaxCorr
/-! Correlations of the stationary chain, in terms of a Sobolev norm. -/
namespace X3
open Finset Matrix

noncomputable section
set_option maxHeartbeats 200000

section
variable {V C : Type} [DecidableEq V] [Fintype V] {ok : Finset V → Prop}

theorem cov_le (up : Monotone ok) (top : ok univ) {p q : V → ℝ} {ν μ EF EG : ℝ} (hν : 0 < ν) (hμ : 0 < μ)
    (hp : ∀ u, 0 < ν * p u + q u)
    {F G : Finset V → ℝ} (co : ∀ g, ∃ x y, x + y ≤ ∑ O, Lw ok p g O * Lw ok q g O ∧
      (∀ l, l * ∑ O, F O * Lw ok (q - ν • p) g O ≤ ν * EF + l ^ 2 * x) ∧
      ∀ l, l * ∑ O, G O * Lw ok (q - μ • p) g O ≤ μ * EG + l ^ 2 * y) :
    2 * (Ex ok (F * G) * Ex ok 1 - Ex ok F * Ex ok G) ≤
      Ex ok 1 * (Ex ok (F * F) + EF + 4 * ν * μ / (ν + μ) ^ 2 * (Ex ok (G * G) + EG)) := by
  have pos : 0 < Ex ok 1 := sum_pos' (by simp [ind_nonneg]) ⟨univ, by simp [top]⟩
  obtain ⟨r, hr⟩ : ∃ r, Ex ok G = Ex ok 1 * r := ⟨_, (mul_div_cancel₀ _ pos.ne').symm⟩
  obtain ⟨g, hg⟩ := poisson up top hp (G := fun O => G O - r) (by simpa [Ex, mul_sub, sum_mul] using sub_eq_zero.2 hr)
  --> g : Finset V → ℝ;  hg : ∀ (O : Finset V), Lw ok (fun u => ν * p u + q u) g O = ind (ok O) * (G O - r)
  obtain ⟨x, y, h1, h2, h3⟩ := co g
  --> x y : ℝ;  h1 : x + y ≤ ∑ O, Lw ok p g O * Lw ok q g O
  --> h2 : ∀ (l : ℝ), l * ∑ O, F O * Lw ok (q - ν • p) g O ≤ ν * EF + l ^ 2 * x
  --> h3 : ∀ (l : ℝ), l * ∑ O, G O * Lw ok (q - μ • p) g O ≤ μ * EG + l ^ 2 * y
  obtain ⟨u, hu⟩ : ∃ u, u = 2 / (ν + μ) := ⟨_, rfl⟩
  have key : ∑ O, ind (ok O) * (F O - (G O - r) - u * (ν - μ) / 2 * Lw ok (q - ν • p) g O) ^ 2 =
      Ex ok (F * F) + u ^ 2 * ν * μ * (Ex ok (G * G) - 2 * r * Ex ok G + r ^ 2 * Ex ok 1) - 2 * (Ex ok (F * G) - r * Ex ok F) -
      u * (ν - μ) * ∑ O, F O * Lw ok (q - ν • p) g O - (u * (ν - μ)) ^ 2 * ν * ∑ O, Lw ok p g O * Lw ok q g O +
      u ^ 2 * ν * (ν - μ) * (∑ O, G O * Lw ok (q - μ • p) g O - r * ∑ O, Lw ok (q - μ • p) g O) := by
    simp only [Ex, mul_sum, ← sum_add_distrib, ← sum_sub_distrib]
    --> ⊢ … = ∑ x, (ind (ok x) * (F * F) x + u ^ 2 * ν * μ * (ind (ok x) * (G * G) x - 2 * r * (ind (ok x) * G x) + r ^ 2 * (ind (ok x) * 1 x)) - 2 * (ind (ok x) * (F * G) x - r * (ind (ok x) * F x)) - u * (ν - μ) * (F x * Lw ok (q - ν • p) g x) - (u * (ν - μ)) ^ 2 * ν * (Lw ok p g x * Lw ok q g x) + u ^ 2 * ν * (ν - μ) * (G x * Lw ok (q - μ • p) g x - r * Lw ok (q - μ • p) g x))
    refine sum_congr rfl fun O _ => ?_
    --> O : Finset V;  x✝ : O ∈ univ
    --> ⊢ … = ind (ok O) * (F * F) O + u ^ 2 * ν * μ * (ind (ok O) * (G * G) O - 2 * r * (ind (ok O) * G O) + r ^ 2 * (ind (ok O) * 1 O)) - 2 * (ind (ok O) * (F * G) O - r * (ind (ok O) * F O)) - u * (ν - μ) * (F O * Lw ok (q - ν • p) g O) - (u * (ν - μ)) ^ 2 * ν * (Lw ok p g O * Lw ok q g O) + u ^ 2 * ν * (ν - μ) * (G O * Lw ok (q - μ • p) g O - r * Lw ok (q - μ • p) g O)
    by_cases h : ok O; swap; /-> h : ¬ok O -/ · simp [h, Lw_of_not]
    --> h : ok O
    have e (μ : ℝ) : Lw ok (q - μ • p) g O = Lw ok q g O - μ * Lw ok p g O := by simp [Lw, sub_mul, mul_sum, mul_assoc]
    have : G O - r = ν * Lw ok p g O + Lw ok q g O := by simpa [Lw, h, add_mul, sum_add_distrib, mul_sum, mul_assoc] using (hg O).symm
    simp only [e, h, ind_true, Pi.mul_apply, Pi.one_apply, eq_add_of_sub_eq this, hu]
    field_simp; ring
  have h0 := (sum_nonneg fun _ _ => mul_nonneg (ind_nonneg _) (sq_nonneg _)).trans_eq key
  --> h0 : 0 ≤ Ex ok (F * F) + u ^ 2 * ν * μ * (Ex ok (G * G) - 2 * r * Ex ok G + r ^ 2 * Ex ok 1) - 2 * (Ex ok (F * G) - r * Ex ok F) - u * (ν - μ) * ∑ O, F O * Lw ok (q - ν • p) g O - (u * (ν - μ)) ^ 2 * ν * ∑ O, Lw ok p g O * Lw ok q g O + u ^ 2 * ν * (ν - μ) * (∑ O, G O * Lw ok (q - μ • p) g O - r * ∑ O, Lw ok (q - μ • p) g O)
  rw [sum_Lw, hr] at h0
  --> h0 : 0 ≤ Ex ok (F * F) + u ^ 2 * ν * μ * (Ex ok (G * G) - 2 * r * (Ex ok 1 * r) + r ^ 2 * Ex ok 1) - 2 * (Ex ok (F * G) - r * Ex ok F) - … - … + u ^ 2 * ν * (ν - μ) * (∑ O, G O * Lw ok (q - μ • p) g O - r * 0)
  rw [hr, show 4 * ν * μ / (ν + μ) ^ 2 = u ^ 2 * ν * μ by rw [hu, div_pow]; /-> ⊢ 4 * ν * μ / (ν + μ) ^ 2 = 2 ^ 2 / (ν + μ) ^ 2 * ν * μ -/ ring]
  --> ⊢ 2 * (Ex ok (F * G) * Ex ok 1 - Ex ok F * (Ex ok 1 * r)) ≤ Ex ok 1 * (Ex ok (F * F) + EF + u ^ 2 * ν * μ * (Ex ok (G * G) + EG))
  refine Eq.trans_le (b := Ex ok 1 * (2 * (Ex ok (F * G) - r * Ex ok F))) (by ring) (mul_le_mul_of_nonneg_left ?_ pos.le)
  --> ⊢ 2 * (Ex ok (F * G) - r * Ex ok F) ≤ Ex ok (F * F) + EF + u ^ 2 * ν * μ * (Ex ok (G * G) + EG)
  refine le_of_mul_le_mul_left ?_ hν
  --> ⊢ ν * (2 * (Ex ok (F * G) - r * Ex ok F)) ≤ ν * (Ex ok (F * F) + EF + u ^ 2 * ν * μ * (Ex ok (G * G) + EG))
  linear_combination h2 (ν * u * (μ - ν)) + ν * h0 + (ν * u) ^ 2 * ((ν - μ) ^ 2 * h1 + h3 (ν - μ) + μ * r ^ 2 * pos.le)

theorem gram_eq_Ex (up : Monotone ok) (H : Finset V → ℝ) (u : V) :
    gram ok H u u = 2 * Ex ok fun O => (H (insert u O) - H O) ^ 2 := by
  rw [Ex, mul_sum]
  --> ⊢ gram ok H u u = ∑ i, 2 * (ind (ok i) * (H (insert u i) - H i) ^ 2)
  refine le_antisymm ?_ ?_ <;>
  · refine sum_le_of_two u fun O hO => ?_
    simp only [Lf, tog_tog]
    by_cases h : ok O
    · simp [tog, hO, h, up (subset_insert u O) h]; linarith
    · simp [tog, hO, h]

theorem Sys.sum_Lf_eq_edge {S : Sys V C} {X : Finset C} {c : C} (hc : c ∈ X) (hr : S.rel c = univ) {e : Slot}
    (he : e ∈ ({0, 6} : Finset Slot)) {H : Finset V → ℝ}
    (hH : ∀ O, ∀ i ∉ ({0, 6} : Finset Slot), S.slot c i ∈ O → H (tog (S.slot c e.rev) O) = H O) (g : Finset V → ℝ) :
    ∑ O, Lf (S.ok X) (S.slot c e.rev) H O * Lf (S.ok X) (S.slot c e.rev) g O = 2 * S.edge X c e H g := by
  obtain ⟨e1, e2, ne, e3⟩ : tog e.rev {e} = {0, 6} ∧ tog e.rev {0, 6} = {e} ∧ {e} ≠ ({0, 6} : Finset Slot) ∧
      ∀ o, o ≠ {e} ∧ o ≠ {0, 6} → o = ∅ ∨ tog e.rev o = ∅ ∨ ¬o ⊆ {0, 6} := by clear hH; revert e; /-> ⊢ ∀ {e : Slot}, e ∈ {0, 6} → … -/ decide +kernel
  rw [← Sys.sum_glue (S := S) c, Sys.edge, mul_sum]
  --> ⊢ ∑ O, ∑ o, ind (¬S.sat c O ∧ o ⊆ S.rel c) * (Lf (S.ok X) (S.slot c (Fin.rev e)) H (S.glue c O o) * Lf (S.ok X) (S.slot c (Fin.rev e)) g (S.glue c O o)) = ∑ i, 2 * ((ind ¬S.sat c i) * vert (S.lok X c i) e (fun o => H (S.glue c i o)) fun o => g (S.glue c i o))
  refine sum_congr rfl fun O _ => ?_
  --> O : Finset V;  x✝ : O ∈ univ
  --> ⊢ … = 2 * ((ind ¬S.sat c O) * vert (S.lok X c O) e (fun o => H (S.glue c O o)) fun o => g (S.glue c O o))
  by_cases h : S.sat c O; · simp [h]
  --> h : ¬S.sat c O
  have gl (i o) := (Sys.glue_tog h (hr ▸ mem_univ i) o).symm
  --> gl : ∀ (i : Slot) (o : Finset Slot), tog (S.slot c i) (S.glue c O o) = S.glue c O (tog i o)
  rw [Fintype.sum_eq_add _ _ ne fun o ho => ?_]
  --> ⊢ ind (¬S.sat c O ∧ {e} ⊆ S.rel c) * (Lf (S.ok X) (S.slot c (Fin.rev e)) H (S.glue c O {e}) * Lf (S.ok X) (S.slot c (Fin.rev e)) g (S.glue c O {e})) + ind (¬S.sat c O ∧ {0, 6} ⊆ S.rel c) * (Lf (S.ok X) (S.slot c (Fin.rev e)) H (S.glue c O {0, 6}) * Lf (S.ok X) (S.slot c (Fin.rev e)) g (S.glue c O {0, 6})) = …
  · simp only [Lf, gl, e1, e2, vert, Sys.lok, hr, subset_univ]
    by_cases h1 : S.ok X (S.glue c O {e}) <;> by_cases h2 : S.ok X (S.glue c O {0, 6}) <;> simp [h, h1, h2]
    --> h1 : S.ok X (S.glue c O {e});  h2 : S.ok X (S.glue c O {0, 6})
    --> ⊢ (H (S.glue c O {0, 6}) - H (S.glue c O {e})) * (g (S.glue c O {0, 6}) - g (S.glue c O {e})) + (H (S.glue c O {e}) - H (S.glue c O {0, 6})) * (g (S.glue c O {e}) - g (S.glue c O {0, 6})) = 2 * ((H (S.glue c O {0, 6}) - H (S.glue c O {e})) * (g (S.glue c O {0, 6}) - g (S.glue c O {e})))
    ring
  --> o : Finset Slot;  ho : o ≠ {e} ∧ o ≠ {0, 6}
  --> ⊢ ind (¬S.sat c O ∧ o ⊆ S.rel c) * (Lf (S.ok X) (S.slot c (Fin.rev e)) H (S.glue c O o) * Lf (S.ok X) (S.slot c (Fin.rev e)) g (S.glue c O o)) = 0
  · have bad : ¬S.ok X (S.glue c O ∅) := fun H => h (by simpa [Sys.glue] using H c hc)
    rcases e3 o ho with e | e | e
    --> he : e✝ ∈ {0, 6}
    --> hH : ∀ (O : Finset V), ∀ i ∉ {0, 6}, S.slot c i ∈ O → H (tog (S.slot c (Fin.rev e✝)) O) = H O
    --> e1 : tog (Fin.rev e✝) {e✝} = {0, 6};  e2 : tog (Fin.rev e✝) {0, 6} = {e✝};  ne : {e✝} ≠ {0, 6}
    --> e3 : ∀ (o : Finset (Fin 7)), o ≠ {e✝} ∧ o ≠ {0, 6} → o = ∅ ∨ tog (Fin.rev e✝) o = ∅ ∨ ¬o ⊆ {0, 6}
    --> ho : o ≠ {e✝} ∧ o ≠ {0, 6};  e : o = ∅
    --> ⊢ ind (¬S.sat c O ∧ o ⊆ S.rel c) * (Lf (S.ok X) (S.slot c (Fin.rev e✝)) H (S.glue c O o) * Lf (S.ok X) (S.slot c (Fin.rev e✝)) g (S.glue c O o)) = 0
    · simp [Lf, e, bad]
    --> he : e✝ ∈ {0, 6}
    --> hH : ∀ (O : Finset V), ∀ i ∉ {0, 6}, S.slot c i ∈ O → H (tog (S.slot c (Fin.rev e✝)) O) = H O
    --> e1 : tog (Fin.rev e✝) {e✝} = {0, 6};  e2 : tog (Fin.rev e✝) {0, 6} = {e✝};  ne : {e✝} ≠ {0, 6}
    --> e3 : ∀ (o : Finset (Fin 7)), o ≠ {e✝} ∧ o ≠ {0, 6} → o = ∅ ∨ tog (Fin.rev e✝) o = ∅ ∨ ¬o ⊆ {0, 6}
    --> ho : o ≠ {e✝} ∧ o ≠ {0, 6};  e : tog (Fin.rev e✝) o = ∅
    --> ⊢ ind (¬S.sat c O ∧ o ⊆ S.rel c) * (Lf (S.ok X) (S.slot c (Fin.rev e✝)) H (S.glue c O o) * Lf (S.ok X) (S.slot c (Fin.rev e✝)) g (S.glue c O o)) = 0
    · simp [Lf, gl, e, bad]
    --> he : e✝ ∈ {0, 6}
    --> hH : ∀ (O : Finset V), ∀ i ∉ {0, 6}, S.slot c i ∈ O → H (tog (S.slot c (Fin.rev e✝)) O) = H O
    --> e1 : tog (Fin.rev e✝) {e✝} = {0, 6};  e2 : tog (Fin.rev e✝) {0, 6} = {e✝};  ne : {e✝} ≠ {0, 6}
    --> e3 : ∀ (o : Finset (Fin 7)), o ≠ {e✝} ∧ o ≠ {0, 6} → o = ∅ ∨ tog (Fin.rev e✝) o = ∅ ∨ ¬o ⊆ {0, 6}
    --> ho : o ≠ {e✝} ∧ o ≠ {0, 6};  e : ¬o ⊆ {0, 6}
    --> ⊢ ind (¬S.sat c O ∧ o ⊆ S.rel c) * (Lf (S.ok X) (S.slot c (Fin.rev e✝)) H (S.glue c O o) * Lf (S.ok X) (S.slot c (Fin.rev e✝)) g (S.glue c O o)) = 0
    · obtain ⟨i, hi, e⟩ := not_subset.1 e
      --> he : e✝¹ ∈ {0, 6}
      --> hH : ∀ (O : Finset V), ∀ i ∉ {0, 6}, S.slot c i ∈ O → H (tog (S.slot c (Fin.rev e✝¹)) O) = H O
      --> e1 : tog (Fin.rev e✝¹) {e✝¹} = {0, 6};  e2 : tog (Fin.rev e✝¹) {0, 6} = {e✝¹};  ne : {e✝¹} ≠ {0, 6}
      --> e3 : ∀ (o : Finset (Fin 7)), o ≠ {e✝¹} ∧ o ≠ {0, 6} → o = ∅ ∨ tog (Fin.rev e✝¹) o = ∅ ∨ ¬o ⊆ {0, 6}
      --> ho : o ≠ {e✝¹} ∧ o ≠ {0, 6};  i : Slot;  hi : i ∈ o;  e : i ∉ {0, 6}
      --> ⊢ ind (¬S.sat c O ∧ o ⊆ S.rel c) * (Lf (S.ok X) (S.slot c (Fin.rev e✝¹)) H (S.glue c O o) * Lf (S.ok X) (S.slot c (Fin.rev e✝¹)) g (S.glue c O o)) = 0
      simp [Lf, hH (S.glue c O o) i e (mem_union_right _ (mem_image_of_mem _ hi))]

end

variable {Γ : Type} [AddCommGroup Γ] [Fintype Γ] [DecidableEq Γ] {a b : Γ} {β : ℝ} {F G : State Γ → ℝ}

def gr (F : State Γ → ℝ) (s : State Γ) : ℝ := ∑ y, (F (insert y s.1, s.2) - F s) ^ 2

def sob (β : ℝ) (F : State Γ → ℝ) : State Γ → ℝ := F * F + β • gr F

def Thin (a b : Γ) (β : ℝ) (F : State Γ → ℝ) : Prop := β ≠ 0 → ∀ σ τ, ∀ y ∉ plus a b τ, F (tog y σ, τ) = F (σ, τ)

theorem Thin.edge {n : ℕ} (hF : Thin a b β F) (hw : Wide a b) {S} (hS : S = slab hw fun _ : Fin n × Γ => univ) (t : Fin n)
    {e : Slot} (he : e ∈ ({0, 6} : Finset Slot)) {r : ℕ → ℝ} {μ : ℝ} {w : ℕ} (hβ : 0 ≤ μ * β) (r0 : r (t + 1) = 0)
    (r1 : r (t + dZ e.rev) ^ 2 ≤ 4 * (μ * β) * w) (g) (l : ℝ) :
    l * ∑ O, F (lay O (t + dZ e.rev), lay O (t + 1)) * Lw (S.ok univ) (r ·.1) g O ≤
      μ * (β * Ex (S.ok univ) fun O => gr F (lay O (t + dZ e.rev), lay O (t + 1))) + l ^ 2 * ∑ y, w * S.edge univ (t, y) e g g := by
  obtain ⟨ne, e1, e2⟩ : dZ e.rev ≠ 1 ∧ dX e.rev = 0 ∧ dY e.rev = 0 := by clear r1; revert e; /-> ⊢ ∀ {e : Slot}, e ∈ {0, 6} → dZ ↑(Fin.rev e) ≠ 1 ∧ dX (Fin.rev e) = 0 ∧ dY (Fin.rev e) = 0 -/ decide
  obtain ⟨z, hz, sl⟩ : ∃ z : Fin (n + 2), t + dZ e.rev = z ∧ ∀ y, S.slot (t, y) e.rev = (z, y) :=
    ⟨(slotOf a b (t, 0) e.rev).1, rfl, by simp only [hS, slab, slotOf, e1, e2]; /-> ⊢ ∀ (y : Γ), (⟨↑t + dZ ↑(Fin.rev e), ⋯⟩, y + (0 • a + 0 • b)) = (⟨↑t + dZ ↑(Fin.rev e), ⋯⟩, y) -/ simp⟩
  have ne (y O) := lay_tog (t := t + 1) (u := (z, (y : Γ))) (by dsimp only; omega) O
  --> ne : ∀ (y : Γ) (O : Finset (Fin (n + 2) × Γ)), lay (tog (z, y) O) (↑t + 1) = lay O (↑t + 1)
  rw [hz] at r1 ⊢
  --> r1 : r ↑z ^ 2 ≤ 4 * (μ * β) * ↑w
  --> ⊢ l * ∑ O, F (lay O ↑z, lay O (↑t + 1)) * … ≤ μ * (β * Ex (S.ok univ) fun O => gr F (lay O ↑z, lay O (↑t + 1))) + …
  rw [sum_mul_Lw, Fintype.sum_prod_type, Fintype.sum_eq_single z fun z' hz' => sum_eq_zero fun y _ => ?_]
  swap
  --> z' : Fin (n + 2);  hz' : z' ≠ z;  y : Γ;  x✝ : y ∈ univ
  --> ⊢ r ↑(z', y).1 * ∑ O, Lf (S.ok univ) (z', y) (fun O => F (lay O ↑z, lay O (↑t + 1))) O * Lf (S.ok univ) (z', y) g O = 0
  · by_cases h : (t + 1 : ℕ) = z'
    --> h : ↑t + 1 = ↑z'
    · simp [← h, r0]
    --> h : ¬↑t + 1 = ↑z'
    · simp [Lf, lay_tog (u := (z', y)) h, lay_tog (u := (z', y)) (Fin.val_injective.ne hz'.symm)]
  --> ⊢ l * (-(1 / 2) * ∑ x, r ↑(z, x).1 * ∑ O, Lf (S.ok univ) (z, x) (fun O => F (lay O ↑z, lay O (↑t + 1))) O * Lf (S.ok univ) (z, x) g O) ≤ …
  by_cases h0 : β = 0
  --> h0 : β = 0
  · simpa [h0, show r z = 0 by simpa [h0] using r1] using
      mul_nonneg (sq_nonneg l) (sum_nonneg fun y _ => mul_nonneg w.cast_nonneg (S.edge_nonneg univ (t, y) e g))
  --> h0 : ¬β = 0
  simp only [Ex, gr, mul_sum (ι := Γ), sum_comm (α := Γ), ← sum_add_distrib]
  --> ⊢ ∑ i, l * (-(1 / 2) * (r ↑z * ∑ O, Lf (S.ok univ) (z, i) … O * Lf (S.ok univ) (z, i) g O)) ≤ ∑ x, (μ * (β * ∑ x_1, ind (S.ok univ x_1) * (F (insert x (lay x_1 ↑z), lay x_1 (↑t + 1)) - F (lay x_1 ↑z, lay x_1 (↑t + 1))) ^ 2) + l ^ 2 * (↑w * S.edge univ (t, x) e g g))
  refine sum_le_sum fun y _ => ?_
  --> y : Γ;  x✝ : y ∈ univ
  --> ⊢ l * (-(1 / 2) * (r ↑z * ∑ O, Lf (S.ok univ) (z, y) … O * Lf (S.ok univ) (z, y) g O)) ≤ μ * (β * ∑ x, ind (S.ok univ x) * (F (insert y (lay x ↑z), lay x (↑t + 1)) - F (lay x ↑z, lay x (↑t + 1))) ^ 2) + l ^ 2 * (↑w * S.edge univ (t, y) e g g)
  have key := S.sum_Lf_eq_edge (mem_univ (t, y)) (by rw [hS]; rfl) he (H := fun O => F (lay O z, lay O (t + 1))) fun O i hi h => by
    --> O : Finset (Fin (n + 2) × Γ);  i : Slot;  hi : i ∉ {0, 6};  h : S.slot (t, y) i ∈ O
    --> ⊢ F (lay (tog (S.slot (t, y) (Fin.rev e)) O) ↑z, lay (tog (S.slot (t, y) (Fin.rev e)) O) (↑t + 1)) = F (lay O ↑z, lay O (↑t + 1))
    refine Eq.trans ?_ (hF h0 _ _ y ?_)
    --> ⊢ … = F (tog y (lay O ↑z), lay O (↑t + 1))
    · rw [sl, ne]; congr 2; ext; /-> ⊢ a✝ ∈ lay (tog (z, y) O) ↑z ↔ a✝ ∈ tog y (lay O ↑z) -/ simp [lay, mem_tog]
    --> ⊢ y ∉ plus a b (lay O (↑t + 1))
    · rw [hS, mem_lay] at h
      --> h : ((slab hw fun x => univ).slot (t, y) i).2 ∈ lay O ↑((slab hw fun x => univ).slot (t, y) i).1
      clear * - h hi
      fin_cases i <;> simp_all [slab, slotOf, dX, dY, dZ, mem_plus, sub_eq_add_neg]
  --> key : ∀ (g : Finset (Fin (n + 2) × Γ) → ℝ), ∑ O, Lf (S.ok univ) (S.slot (t, y) (Fin.rev e)) (fun O => F (lay O ↑z, lay O (↑t + 1))) O * Lf (S.ok univ) (S.slot (t, y) (Fin.rev e)) g O = 2 * S.edge univ (t, y) e (fun O => F (lay O ↑z, lay O (↑t + 1))) g
  have h1 := (key _).symm.trans (gram_eq_Ex (S.ok_mono _) _ _)
  --> h1 : (2 * S.edge univ (t, y) e (fun O => F (lay O ↑z, lay O (↑t + 1))) fun O => F (lay O ↑z, lay O (↑t + 1))) = 2 * Ex (S.ok univ) fun O => (F (lay (insert (S.slot (t, y) (Fin.rev e)) O) ↑z, lay (insert (S.slot (t, y) (Fin.rev e)) O) (↑t + 1)) - F (lay O ↑z, lay O (↑t + 1))) ^ 2
  have e3 (O : Finset (Fin (n + 2) × Γ)) : lay (insert (z, y) O) z = insert y (lay O z) ∧ lay (insert (z, y) O) (t + 1) = lay O (t + 1) := by
    constructor <;> ext <;> simp [lay, Fin.ext_iff, show (t + 1 : ℕ) ≠ z by omega]
  simp only [sl, e3, mul_right_inj' (two_ne_zero' ℝ), Ex] at h1 key
  --> h1 : (S.edge univ (t, y) e … …) = ∑ x, ind (S.ok univ x) * (F (insert y (lay x ↑z), lay x (↑t + 1)) - F (lay x ↑z, lay x (↑t + 1))) ^ 2
  --> key : ∀ (g : Finset (Fin (n + 2) × Γ) → ℝ), ∑ x, Lf (S.ok univ) (z, y) … x * Lf (S.ok univ) (z, y) g x = …
  rw [key, ← h1]
  --> ⊢ l * (-(1 / 2) * (r ↑z * (2 * S.edge univ (t, y) e … g))) ≤ μ * (β * S.edge univ (t, y) e (fun O => F (lay O ↑z, lay O (↑t + 1))) fun O => F (lay O ↑z, lay O (↑t + 1))) + …
  simp only [Sys.edge, vert, mul_sum, ← sum_add_distrib]
  refine sum_le_sum fun O _ => ?_
  --> O : Finset (Fin (n + 2) × Γ);  x✝ : O ∈ univ  ⊢ (long)
  generalize F _ - F _ = u, g _ - g _ = v
  --> u v : ℝ
  --> ⊢ l * (-(1 / 2) * (r ↑z * (2 * ((ind ¬S.sat (t, y) O) * (ind (S.lok univ (t, y) O {e} ∧ S.lok univ (t, y) O {0, 6}) * (u * v)))))) ≤ μ * (β * ((ind ¬S.sat (t, y) O) * (ind (S.lok univ (t, y) O {e} ∧ S.lok univ (t, y) O {0, 6}) * (u * u)))) + l ^ 2 * (↑w * ((ind ¬S.sat (t, y) O) * (ind (S.lok univ (t, y) O {e} ∧ S.lok univ (t, y) O {0, 6}) * (v * v))))
  have := (abs_le_of_sq_le_sq' (a := l * r z * u * v) (b := μ * β * u ^ 2 + w * (l * v) ^ 2)
    (by linear_combination (l * u * v) ^ 2 * r1 + sq_nonneg (μ * β * u ^ 2 - w * (l * v) ^ 2)) (by positivity)).1
  --> this : -(μ * β * u ^ 2 + ↑w * (l * v) ^ 2) ≤ l * r ↑z * u * v
  unfold ind; split_ifs <;> linarith

def Row.End (r r' : Row) (e : Slot) (μ β : ℝ) : Prop :=
  0 < μ ∧ 0 ≤ μ * β ∧ r.e = e ∧ r.q - μ * r.p = 0 ∧ (r'.q - μ * r'.p) ^ 2 ≤ 4 * (μ * β) * r.w

structure CorrCert (P : ℕ → Row) (m z k : ℕ) (ν μ β : ℝ) : Prop extends Cert P m where
  long : z + k + 1 ≤ m
  rel : ∀ z ≤ m, (P z).rel = univ
  left : (P z).End (P (z + 1)) 0 ν β
  right : (P (z + k + 1)).End (P (z + k)) 6 μ β

def CovLe (E : (State Γ → ℝ) → (State Γ → ℝ) → ℝ) (θ β : ℝ) (F G : State Γ → ℝ) : Prop :=
  2 * (E F G * E 1 1 - E F 1 * E 1 G) ≤ E 1 1 * (E (sob β F) 1 + θ * E 1 (sob β G))

variable {P : ℕ → Row} {m z k : ℕ} {ν μ : ℝ}

theorem CorrCert.finite (h : CorrCert P m z k ν μ β) (hw : Wide a b) {N : ℕ} (hN : m < N) (hF : Thin a b β F) (hG : Thin a b β G) :
    CovLe (fun F G => pair (T a b ^ k *ᵥ (T a b ^ N *ᵥ 1 * F)) (T a b ^ N *ᵥ 1 * G)) (4 * ν * μ / (ν + μ) ^ 2) β F G := by
  have := h.long
  --> this : z + k + 1 ≤ m
  have co := h.coercive hw (N - z) (n := N + k + N) (rel := fun _ => univ) (fun c => .inr (h.rel _ (min_le_right ..)).symm)
    (fun _ _ _ _ => .inr ⟨by omega, fun _ => rfl⟩) univ
  have e := slab_ok_band hw (i := 0) (le_refl (N + k + N)) fun _ _ _ => rfl
  --> e : ∀ (O : Finset (Fin (N + k + N + 2) × Γ)), (slab hw fun x => univ).ok (band 0 (N + k + N)) O ↔ Adm a b 0 (N + k + N) (lay O)
  rw [show band 0 (N + k + N) = univ by simp [band]] at e
  --> e : ∀ (O : Finset (Fin (N + k + N + 2) × Γ)), (slab hw fun x => univ).ok univ O ↔ Adm a b 0 (N + k + N) (lay O)
  have top := Sys.ok_univ (S := slab (n := N + k + N) hw fun _ => univ) (fun _ => univ_nonempty) univ
  --> top : (slab hw fun x => univ).ok univ univ
  generalize hS : (slab (n := N + k + N) hw fun _ => univ) = S at co e top
  --> S : Sys (Fin (N + k + N + 2) × Γ) (Fin (N + k + N) × Γ);  hS : (slab hw fun x => univ) = S
  --> co : ∀ (g : Finset (Fin (N + k + N + 2) × Γ) → ℝ), ∑ c, ↑((fun c => (P (min (↑c.1 + 1 - (N - z)) m)).w) c) * S.edge univ c ((fun c => (P (min (↑c.1 + 1 - (N - z)) m)).e) c) g g + ∑ c, ∑ i, (fun c => (P (min (↑c.1 + 1 - (N - z)) m)).D) c i * gram (S.ok univ) g (S.slot c i) (S.slot c i) ≤ ∑ O, Lw (S.ok univ) (fun u => (P (min (↑u.1 - (N - z)) m)).p) g O * Lw (S.ok univ) (fun u => (P (min (↑u.1 - (N - z)) m)).q) g O
  --> e : ∀ (O : Finset (Fin (N + k + N + 2) × Γ)), S.ok univ O ↔ Adm a b 0 (N + k + N) (lay O)
  --> top : S.ok univ univ
  have key := cov_le (S.ok_mono _) top h.left.1 h.right.1 (p := fun u => (P (min (u.1 - (N - z)) m)).p)
    (q := fun u => (P (min (u.1 - (N - z)) m)).q)
    (F := fun O => F (lay O (N + 1), lay O N)) (G := fun O => G (lay O (N + k), lay O (N + k + 1)))
    (EF := β * Ex (S.ok univ) fun O => gr F (lay O (N + 1), lay O N))
    (EG := β * Ex (S.ok univ) fun O => gr G (lay O (N + k), lay O (N + k + 1))) (fun u => ?_) fun g => ?_
  · simp only [CovLe, ← paths_two_point]
    simpa only [Ex, paths, e, sob, Pi.mul_apply, Pi.one_apply, Pi.add_apply, Pi.smul_apply, smul_eq_mul, mul_one, one_mul,
      mul_add (ind _), sum_add_distrib, mul_left_comm (ind _) β, ← mul_sum] using key
  --> u : Fin (N + k + N + 2) × Γ
  --> ⊢ 0 < ν * (P (min (↑u.1 - (N - z)) m)).p + (P (min (↑u.1 - (N - z)) m)).q
  · have le := min_le_right (u.1 - (N - z)) m
    --> le : min (↑u.1 - (N - z)) m ≤ m
    have := h.ker _ le _ le
    --> this : 0 ≤ (P (min (↑u.1 - (N - z)) m)).ker (P (min (↑u.1 - (N - z)) m))
    rw [Row.ker] at this
    --> this : 0 ≤ ((P (min (↑u.1 - (N - z)) m)).p * (P (min (↑u.1 - (N - z)) m)).q + (P (min (↑u.1 - (N - z)) m)).q * (P (min (↑u.1 - (N - z)) m)).p) / 2
    exact add_pos_of_pos_of_nonneg (mul_pos h.left.1 (h.pos _ le)) (nonneg_of_mul_nonneg_right (by linarith) (h.pos _ le))
  --> g : Finset (Fin (N + k + N + 2) × Γ) → ℝ  ⊢ (long)
  obtain ⟨-, l0, l1, l2, l3⟩ := h.left
  --> l0 : 0 ≤ ν * β;  l1 : (P z).e = 0;  l2 : (P z).q - ν * (P z).p = 0
  --> l3 : ((P (z + 1)).q - ν * (P (z + 1)).p) ^ 2 ≤ 4 * (ν * β) * ↑(P z).w  ⊢ (long)
  obtain ⟨-, r0, r1, r2, r3⟩ := h.right
  --> r0 : 0 ≤ μ * β;  r1 : (P (z + k + 1)).e = 6;  r2 : (P (z + k + 1)).q - μ * (P (z + k + 1)).p = 0
  --> r3 : ((P (z + k)).q - μ * (P (z + k)).p) ^ 2 ≤ 4 * (μ * β) * ↑(P (z + k + 1)).w  ⊢ (long)
  obtain ⟨t, ht⟩ : ∃ t : Fin (N + k + N), t + 1 = N := ⟨⟨N - 1, by omega⟩, by dsimp only; /-> ⊢ N - 1 + 1 = N -/ omega⟩
  obtain ⟨t', ht'⟩ : ∃ t : Fin (N + k + N), t = N + k := ⟨⟨_, by omega⟩, rfl⟩
  have e : t + dZ (0 : Slot).rev = N + 1 ∧ N + k + dZ (6 : Slot).rev = N + k := ⟨congrArg (· + 1) ht, rfl⟩
  have e' : min (N - (N - z)) m = z ∧ min (N + 1 - (N - z)) m = z + 1 ∧ min (N + k - (N - z)) m = z + k ∧
      min (N + k + 1 - (N - z)) m = z + k + 1 := by clear e; /-> e : ∀ (O : Finset (Fin (N + k + N + 2) × Γ)), S.ok univ O ↔ Adm a b 0 (N + k + N) (lay O) -/ omega
  let r (μ i) := (P (min (i - (N - z)) m)).q - μ * (P (min (i - (N - z)) m)).p
  have h1 := hF.edge hw hS.symm t (e := 0) (r := r ν) (w := (P z).w) (by simp) l0
  --> h1 : r ν (↑t + 1) = 0 → r ν (↑t + dZ ↑(Fin.rev 0)) ^ 2 ≤ 4 * (ν * β) * ↑(P z).w → ∀ (g : Finset (Fin (N + k + N + 2) × Γ) → ℝ) (l : ℝ), l * ∑ O, F (lay O (↑t + dZ ↑(Fin.rev 0)), lay O (↑t + 1)) * Lw (S.ok univ) (fun x => r ν ↑x.1) g O ≤ ν * (β * Ex (S.ok univ) fun O => gr F (lay O (↑t + dZ ↑(Fin.rev 0)), lay O (↑t + 1))) + l ^ 2 * ∑ y, ↑(P z).w * S.edge univ (t, y) 0 g g
  --> ⊢ (long)
  have h2 := hG.edge hw hS.symm t' (e := 6) (r := r μ) (w := (P (z + k + 1)).w) (by simp) r0
  --> h2 : r μ (↑t' + 1) = 0 → r μ (↑t' + dZ ↑(Fin.rev 6)) ^ 2 ≤ 4 * (μ * β) * ↑(P (z + k + 1)).w → ∀ (g : Finset (Fin (N + k + N + 2) × Γ) → ℝ) (l : ℝ), l * ∑ O, G (lay O (↑t' + dZ ↑(Fin.rev 6)), lay O (↑t' + 1)) * Lw (S.ok univ) (fun x => r μ ↑x.1) g O ≤ μ * (β * Ex (S.ok univ) fun O => gr G (lay O (↑t' + dZ ↑(Fin.rev 6)), lay O (↑t' + 1))) + l ^ 2 * ∑ y, ↑(P (z + k + 1)).w * S.edge univ (t', y) 6 g g
  --> ⊢ (long)
  simp only [r, ht, ht', e, e'] at h1 h2
  --> h1 : (P z).q - ν * (P z).p = 0 → ((P (z + 1)).q - ν * (P (z + 1)).p) ^ 2 ≤ 4 * (ν * β) * ↑(P z).w → ∀ (g : …) (l : ℝ), l * ∑ x, F (lay x (N + 1), lay x N) * Lw (S.ok univ) (fun x => (P (min (↑x.1 - (N - z)) m)).q - ν * (P (min (↑x.1 - (N - z)) m)).p) g x ≤ ν * (β * Ex (S.ok univ) fun O => gr F (lay O (N + 1), lay O N)) + …
  --> h2 : (P (z + k + 1)).q - μ * (P (z + k + 1)).p = 0 → ((P (z + k)).q - μ * (P (z + k)).p) ^ 2 ≤ 4 * (μ * β) * ↑(P (z + k + 1)).w → ∀ (g : …) (l : ℝ), l * ∑ x, G (lay x (N + k), lay x (N + k + 1)) * Lw (S.ok univ) (fun x => (P (min (↑x.1 - (N - z)) m)).q - μ * (P (min (↑x.1 - (N - z)) m)).p) g x ≤ μ * (β * Ex (S.ok univ) fun O => gr G (lay O (N + k), lay O (N + k + 1))) + …
  --> ⊢ (long)
  refine ⟨_, _, le_trans ?_ (le_of_add_le_of_nonneg_left (co g) (sum_nonneg fun c _ => sum_nonneg fun i _ =>
    mul_nonneg (h.D _ (min_le_right ..) i) (gram_nonneg ..))), h1 l2 l3 g, h2 r2 r3 g⟩
  --> ⊢ ∑ y, ↑(P z).w * S.edge univ (t, y) 0 g g + ∑ y, ↑(P (z + k + 1)).w * S.edge univ (t', y) 6 g g ≤ ∑ c, ↑((fun c => (P (min (↑c.1 + 1 - (N - z)) m)).w) c) * S.edge univ c ((fun c => (P (min (↑c.1 + 1 - (N - z)) m)).e) c) g g
  rw [Fintype.sum_prod_type]
  --> ⊢ … ≤ ∑ x, ∑ y, ↑(… (x, y)) * S.edge univ (x, y) (… (x, y)) g g
  refine Eq.trans_le ?_ (add_le_sum (fun _ _ => sum_nonneg fun _ _ => mul_nonneg (Nat.cast_nonneg _) (Sys.edge_nonneg ..))
    (mem_univ t) (mem_univ t') (by clear e e'; /-> e : ∀ (O : Finset (Fin (N + k + N + 2) × Γ)), S.ok univ O ↔ Adm a b 0 (N + k + N) (lay O)  ⊢ t ≠ t' -/ omega))
  --> ⊢ … = ∑ y, ↑(… (t, y)) * S.edge univ (t, y) (… (t, y)) g g + ∑ y, ↑((fun c => (P (min (↑c.1 + 1 - (N - z)) m)).w) (t', y)) * S.edge univ (t', y) ((fun c => (P (min (↑c.1 + 1 - (N - z)) m)).e) (t', y)) g g
  simp only [ht, ht', e', l1, r1]

def Sobolev (a b : Γ) (k : ℕ) (θ β : ℝ) : Prop := ∀ F G, Thin a b β F → Thin a b β G →
  2 * (pair (Phi a b * F) (Q a b ^ k *ᵥ (Phi a b * G)) / Lam a b - mean a b (Phi a b * F) * mean a b (Phi a b * G)) ≤
    mean a b (Phi a b * sob β F) + θ * mean a b (Phi a b * sob β G)

theorem CorrCert.sobolev (h : CorrCert P m z k ν μ β) (hw : Wide a b) : Sobolev a b k (4 * ν * μ / (ν + μ) ^ 2) β := by
  intro F G hF hG
  --> F G : State Γ → ℝ;  hF : Thin a b β F;  hG : Thin a b β G
  --> ⊢ 2 * (pair (Phi a b * F) (Q a b ^ k *ᵥ (Phi a b * G)) / Lam a b - mean a b (Phi a b * F) * mean a b (Phi a b * G)) ≤ mean a b (Phi a b * sob β F) + 4 * ν * μ / (ν + μ) ^ 2 * mean a b (Phi a b * sob β G)
  have fin (N hN) := h.finite hw (N := N) hN hF hG
  --> fin : ∀ (N : ℕ), m < N → CovLe (fun F G => pair (T a b ^ k *ᵥ (T a b ^ N *ᵥ 1 * F)) (T a b ^ N *ᵥ 1 * G)) (4 * ν * μ / (ν + μ) ^ 2) β F G
  generalize 4 * ν * μ / (ν + μ) ^ 2 = θ at fin ⊢
  --> θ : ℝ
  --> fin : ∀ (N : ℕ), m < N → CovLe (fun F G => pair (T a b ^ k *ᵥ (T a b ^ N *ᵥ 1 * F)) (T a b ^ N *ᵥ 1 * G)) θ β F G
  --> ⊢ … ≤ mean a b (Phi a b * sob β F) + θ * mean a b (Phi a b * sob β G)
  have hL := Lam_pos a b
  --> hL : 0 < Lam a b
  have key := Phi_mem_of_closed a b (S := {u | CovLe (fun F G => pair (T a b ^ k *ᵥ (u * F)) (u * G)) θ β F G})
    (by unfold CovLe pair; exact isClosed_le (by fun_prop) (by fun_prop)) (m + 1) fun N hN r hr => by
      --> N : ℕ;  hN : N ≥ m + 1;  r : ℝ;  hr : r > 0
      --> ⊢ r • T a b ^ N *ᵥ 1 ∈ {u | CovLe (fun F G => pair (T a b ^ k *ᵥ (u * F)) (u * G)) θ β F G}
      have := mul_le_mul_of_nonneg_left (fin N hN) (pow_pos hr 4).le
      simp only [Set.mem_ofPred, CovLe, smul_mul_assoc, mulVec_smul, pair_smul, smul_pair] at this ⊢
      linarith
  --> key : Phi a b ∈ {u | CovLe (fun F G => pair (T a b ^ k *ᵥ (u * F)) (u * G)) θ β F G}
  have e (F G) : pair (T a b ^ k *ᵥ F) G = Lam a b ^ k * pair F (Q a b ^ k *ᵥ G) := by
    rw [pair_T_pow, T_pow_eq, smul_mulVec, pair_smul]
  simp only [Set.mem_ofPred, CovLe, e, mul_one, Q_pow_Phi, pair_comm (_ * _) (Phi a b), pair_Phi, mean_Q_pow, mean_Phi] at key
  --> key : 2 * (Lam a b ^ k * pair (Phi a b * F) (Q a b ^ k *ᵥ (Phi a b * G)) * (Lam a b ^ k * Lam a b) - Lam a b ^ k * (Lam a b * mean a b (Phi a b * F)) * (Lam a b ^ k * (Lam a b * mean a b (Phi a b * G)))) ≤ Lam a b ^ k * Lam a b * (Lam a b ^ k * (Lam a b * mean a b (Phi a b * sob β F)) + θ * (Lam a b ^ k * (Lam a b * mean a b (Phi a b * sob β G))))
  rw [← div_mul_cancel₀ (pair _ _) hL.ne'] at key
  --> key : 2 * (Lam a b ^ k * (… / Lam a b * Lam a b) * (Lam a b ^ k * Lam a b) - …) ≤ …
  exact le_of_mul_le_mul_left (a := (Lam a b ^ k * Lam a b) ^ 2) (by linarith) (by positivity)

theorem Sobolev.contracts {θ ρ : ℝ} (h : Sobolev a b k θ 0) (hθ : θ ≤ ρ ^ 2) : Contracts a b k ρ := by
  intro f hf
  --> f : State Γ → ℝ;  hf : mean a b f = 0  ⊢ nrm a b (Q a b ^ k *ᵥ f) ≤ ρ ^ 2 * nrm a b f
  generalize hg : Q a b ^ k *ᵥ f = g
  --> g : State Γ → ℝ;  hg : Q a b ^ k *ᵥ f = g  ⊢ nrm a b g ≤ ρ ^ 2 * nrm a b f
  have hP (s) := Phi_pos a b s
  --> hP : ∀ (s : State Γ), 0 < Phi a b s
  have key := h ((g / Phi a b) ∘ Prod.swap) (f / Phi a b) (absurd rfl) (absurd rfl)
  --> key : 2 * (pair (Phi a b * (g / Phi a b) ∘ Prod.swap) (Q a b ^ k *ᵥ (Phi a b * (f / Phi a b))) / Lam a b - mean a b (Phi a b * (g / Phi a b) ∘ Prod.swap) * mean a b (Phi a b * (f / Phi a b))) ≤ mean a b (Phi a b * sob 0 ((g / Phi a b) ∘ Prod.swap)) + θ * mean a b (Phi a b * sob 0 (f / Phi a b))
  have e1 : Phi a b * (f / Phi a b) = f := funext fun s => mul_div_cancel₀ _ (hP s).ne'
  have e2 : mean a b (Phi a b * sob 0 (f / Phi a b)) = nrm a b f ∧
      mean a b (Phi a b * sob 0 ((g / Phi a b) ∘ Prod.swap)) = nrm a b g ∧
      pair (Phi a b * (g / Phi a b) ∘ Prod.swap) g / Lam a b = nrm a b g := by
    refine ⟨congrArg (· / _) ?_, congrArg (· / _) ((Prod.swap_bijective.sum_comp _).symm.trans ?_), congrArg (· / _) ?_⟩ <;>
    · refine sum_congr rfl fun s _ => ?_
      have := hP s
      simp [sob, -mul_eq_mul_left_iff]; field_simp
  have : 0 ≤ nrm a b f := div_nonneg (sum_nonneg fun s _ => by have := hP s; have := hP s.swap; positivity) (Lam_pos a b).le
  simp only [e1, e2, hg, hf] at key
  --> key : 2 * (nrm a b g - mean a b (Phi a b * (g / Phi a b) ∘ Prod.swap) * 0) ≤ nrm a b g + θ * nrm a b f
  grw [← hθ]; /-> ⊢ nrm a b g ≤ θ * nrm a b f -/ linarith

end

end X3
end

section -- X3.Check
/-! The local inequality as a matrix inequality, and a Cholesky test in natural numbers. -/
namespace X3
open Finset

noncomputable section
set_option maxHeartbeats 200000

def isEq {α : Type} [DecidableEq α] (x y : α) : ℕ := if x = y then 1 else 0

/-- The positive (`s = 0`) and negative parts of the coefficient of `x o * x o'`. -/
def coefR (s : ℕ) (o o' : Finset Slot) (i j : Slot) : ℕ :=
  if s = 0 then isEq o' o + isEq o' (tog i (tog j o)) else isEq o' (tog i o) + isEq o' (tog j o)

def coefK (s : ℕ) (o o' : Finset Slot) (i j : Slot) : ℕ :=
  isEq o (tog i ∅) * isEq o' (if s = 0 then tog j ∅ else tog i (tog j ∅)) +
    isEq o (tog i (tog j ∅)) * isEq o' (if s = 0 then tog i (tog j ∅) else tog j ∅)

def coefV (s : ℕ) (o o' : Finset Slot) (e : Slot) : ℕ :=
  isEq o {e} * isEq o' (if s = 0 then {0, 6} else {e}) + isEq o {0, 6} * isEq o' (if s = 0 then {e} else {0, 6})

def entry (ok : Finset Slot → Prop) (e : Slot) (v : ℝ) (R T k : Slot → Slot → ℝ) (s : ℕ) (o o' : Finset Slot) : ℝ :=
  coefV s o o' e * (v * ind (ok {e} ∧ ok {0, 6})) + ∑ i, ∑ j, (coefR s o o' i j * ((R i j + T i j * spin i j o) * ind (ok o ∧ ok (tog i o) ∧ ok (tog j o) ∧ ok (tog i (tog j o)))) +
    coefK s o o' i j * (k i j * ind (ok (tog i ∅) ∧ ok (tog j ∅) ∧ ok (tog i (tog j ∅)))))

variable {rel U : Finset Slot} {e : Slot} {v : ℝ} {R T k : Slot → Slot → ℝ}

theorem local_of_entry (h : ∀ x : Finset Slot → ℝ, (∀ o, ¬pat rel U o ∨ o = rel → x o = 0) →
      0 ≤ ∑ o, ∑ o', x o * (entry (pat rel U) e v R T k 0 o o' - entry (pat rel U) e v R T k 1 o o') * x o') : Local rel U e v R T k := by
  intro x
  --> x : Finset Slot → ℝ
  --> ⊢ v * vert (pat rel U) e x x ≤ ∑ i, ∑ j, (sqT (pat rel U) x i j (R i j) (T i j) + k i j * lsh (pat rel U) x i j ∅)
  generalize pat rel U = ok at h
  --> ok : Finset Slot → Prop
  --> h : ∀ (x : Finset Slot → ℝ), (∀ (o : Finset Slot), ¬ok o ∨ o = rel → x o = 0) → 0 ≤ ∑ o, ∑ o', x o * (entry ok e v R T k 0 o o' - entry ok e v R T k 1 o o') * x o'
  --> ⊢ v * vert ok e x x ≤ ∑ i, ∑ j, (sqT ok x i j (R i j) (T i j) + k i j * lsh ok x i j ∅)
  obtain ⟨y, hy⟩ : ∃ y : Finset Slot → ℝ, ∀ o, y o = ind (ok o) * (x o - x rel) := ⟨_, fun _ => rfl⟩
  have e1 (i j r t) : sqT ok x i j r t = ∑ o, (r + t * spin i j o) * sqr ok y i j o := by
    rw [← sqT_sub ok x i j r t (x rel)]
    --> ⊢ sqT ok (fun O => x O - x rel) i j r t = ∑ o, (r + t * spin i j o) * sqr ok y i j o
    refine sum_congr rfl fun o _ => ?_
    --> o : Finset Slot;  x✝ : o ∈ univ
    --> ⊢ (r + t * spin i j o) * sqr ok (fun O => x O - x rel) i j o = (r + t * spin i j o) * sqr ok y i j o
    by_cases H : ok o ∧ ok (tog i o) ∧ ok (tog j o) ∧ ok (tog i (tog j o)) <;> simp [sqr, H, hy]
  have e2 (i j) : lsh ok x i j ∅ = lsh ok y i j ∅ := by
    by_cases H : ok (tog i ∅) ∧ ok (tog j ∅) ∧ ok (tog i (tog j ∅)) <;> simp [lsh, H, hy]
  refine sub_nonneg.1 ((h y (by rintro o (H | H) <;> simp [hy, H])).trans_eq ?_)
  --> ⊢ ∑ o, ∑ o', y o * (entry ok e v R T k 0 o o' - entry ok e v R T k 1 o o') * y o' = … - v * vert ok e x x
  simp only [entry, add_sub_add_comm, mul_add (y _), add_mul _ _ (y _), sum_add_distrib (ι := Finset Slot)]
  rw [sub_eq_neg_add]
  refine congrArg₂ _ ?_ ?_
  --> ⊢ ∑ x, ∑ x_1, y x * (↑(coefV 0 x x_1 e) * (v * ind (ok {e} ∧ ok {0, 6})) - ↑(coefV 1 x x_1 e) * (v * ind (ok {e} ∧ ok {0, 6}))) * y x_1 = -(v * vert ok e x x)
  · by_cases H : ok {e} ∧ ok {0, 6}; swap; /-> H : ¬(ok {e} ∧ ok {0, 6}) -/ · simp [vert, H]
    --> H : ok {e} ∧ ok {0, 6}
    simp [coefV, isEq, vert, H, add_mul, sub_mul, mul_add, mul_sub, sum_add_distrib]
    --> ⊢ y {e} * v * y {0, 6} + y {0, 6} * v * y {e} - (y {e} * v * y {e} + y {0, 6} * v * y {0, 6}) = v * (x {0, 6} * x {e}) - v * (x {e} * x {e}) - (v * (x {0, 6} * x {0, 6}) - v * (x {e} * x {0, 6}))
    simp [hy, H]; /-> ⊢ (x {e} - x rel) * v * (x {0, 6} - x rel) + (x {0, 6} - x rel) * v * (x {e} - x rel) - ((x {e} - x rel) * v * (x {e} - x rel) + (x {0, 6} - x rel) * v * (x {0, 6} - x rel)) = … -/ ring
  simp only [e1, e2, ← sum_sub_distrib, mul_sum, sum_mul, sum_comm (γ := Finset Slot) (α := Slot)]
  refine sum_congr rfl fun i _ => sum_congr rfl fun j _ => ?_
  --> i : Slot;  x✝¹ : i ∈ univ;  j : Slot;  x✝ : j ∈ univ  ⊢ (long)
  obtain ⟨r, hr⟩ : ∃ r : Finset Slot → ℝ, ∀ o, R i j + T i j * spin i j o = r o := ⟨_, fun _ => rfl⟩
  simp only [hr]
  simp only [coefR, coefK, isEq, if_true, one_ne_zero, if_false, Nat.cast_add, Nat.cast_ite, Nat.cast_one, Nat.cast_zero,
    add_mul, sub_mul, mul_add, mul_sub, ite_mul, mul_ite, zero_mul, mul_zero, one_mul, mul_one, sum_add_distrib, sum_sub_distrib,
    sum_ite_eq', mem_univ, sqr, lsh]
  simp only [mul_assoc, mul_left_comm (y _) (r _), mul_left_comm (y _) (ind _)]
  ring

def rot : Slot ≃ Slot := ⟨![0, 2, 5, 3, 1, 4, 6], ![0, 4, 1, 3, 5, 2, 6], by decide, by decide⟩

theorem Local.turn (h : Local rel U e v R T k) (he : rot e = e) (hr : rel.map rot.toEmbedding = rel)
    (hR : ∀ i j, R (rot i) (rot j) = R i j ∧ T (rot i) (rot j) = T i j ∧ k (rot i) (rot j) = k i j) :
    Local rel (U.map rot.toEmbedding) e v R T k := by
  intro x
  --> x : Finset Slot → ℝ
  --> ⊢ v * vert (pat rel (map rot.toEmbedding U)) e x x ≤ ∑ i, ∑ j, (sqT (pat rel (map rot.toEmbedding U)) x i j (R i j) (T i j) + k i j * lsh (pat rel (map rot.toEmbedding U)) x i j ∅)
  have e1 (i o) : (tog i o).map rot.toEmbedding = tog (rot i) (o.map rot.toEmbedding) := by
    ext; /-> ⊢ a✝ ∈ map rot.toEmbedding (tog i o) ↔ a✝ ∈ tog (rot i) (map rot.toEmbedding o) -/ simp [mem_tog, Equiv.symm_apply_eq]
  have e2 (o) : pat rel U o ↔ pat rel (U.map rot.toEmbedding) (o.map rot.toEmbedding) :=
    and_congr (by rw [← map_subset_map (f := rot.toEmbedding), hr]) (rot.exists_congr (by simp))
  refine Eq.trans_le ?_ ((h fun o => x (o.map rot.toEmbedding)).trans_eq
    (Fintype.sum_equiv rot _ _ fun i => Fintype.sum_equiv rot _ _ fun j => ?_))
  --> ⊢ … = v * vert (pat rel U) e (fun o => x (map rot.toEmbedding o)) fun o => x (map rot.toEmbedding o)
  · simp only [vert, e2, map_insert, map_singleton, Equiv.coe_toEmbedding, he]; /-> ⊢ v * (ind (pat rel (map rot.toEmbedding U) {e} ∧ pat rel (map rot.toEmbedding U) {0, 6}) * ((x {0, 6} - x {e}) * (x {0, 6} - x {e}))) = v * (ind (pat rel (map rot.toEmbedding U) {e} ∧ pat rel (map rot.toEmbedding U) {rot 0, rot 6}) * ((x {rot 0, rot 6} - x {e}) * (x {rot 0, rot 6} - x {e}))) -/ rfl
  --> i j : Slot
  --> ⊢ sqT (pat rel U) (fun o => x (map rot.toEmbedding o)) i j (R i j) (T i j) + k i j * lsh (pat rel U) (fun o => x (map rot.toEmbedding o)) i j ∅ = sqT (pat rel (map rot.toEmbedding U)) x (rot i) (rot j) (R (rot i) (rot j)) (T (rot i) (rot j)) + k (rot i) (rot j) * lsh (pat rel (map rot.toEmbedding U)) x (rot i) (rot j) ∅
  · rw [sqT, sqT, ← rot.finsetCongr.sum_comp fun o => (_ + _ * spin _ _ o) * sqr _ x _ _ o]
    --> ⊢ ∑ O, (R i j + T i j * spin i j O) * sqr (pat rel U) … i j O + … = ∑ i_1, (R (rot i) (rot j) + T (rot i) (rot j) * spin (rot i) (rot j) (rot.finsetCongr i_1)) * sqr (pat rel (map rot.toEmbedding U)) x (rot i) (rot j) (rot.finsetCongr i_1) + …
    simp only [hR, spin, mem_map_equiv, Equiv.symm_apply_apply, mem_tog, rot.injective.ne_iff, sqr, lsh, e1, e2, map_empty, Equiv.finsetCongr_apply]

def orbit (l : ℕ) : Finset Slot := [{0, 1}, {1, 2}, {1, 3}, {1, 6}, {0, 3}].getD l {3, 6}

theorem localAll_of_orbits (he : e ∈ ({0, 6} : Finset Slot)) (hr : rel.map rot.toEmbedding = rel)
    (hR : ∀ i j, R (rot i) (rot j) = R i j ∧ T (rot i) (rot j) = T i j ∧ k (rot i) (rot j) = k i j)
    (h1 : Local rel {e} e v R T k) (h2 : Local rel rel e v R T k)
    (h : ∀ l < 6, Local rel (orbit l) e v R T k) : LocalAll rel e v R T k := by
  refine fun i _ j _ ne => ⟨he, h1, h2, fun h6 => ?_⟩
  --> i : Slot;  x✝¹ : i ∈ rel;  j : Slot;  x✝ : j ∈ rel;  ne : i ≠ j;  h6 : ↑i + ↑j ≠ 6
  --> ⊢ Local rel {i, j} e v R T k
  obtain ⟨l, hl, n, -, H⟩ := (by decide +kernel : ∀ i j : Slot, i ≠ j → (i : ℕ) + j ≠ 6 →
    ∃ l ∈ range 6, ∃ n ∈ range 4, (map rot.toEmbedding)^[n] (orbit l) = {i, j}) i j ne h6
  --> l : ℕ;  hl : l ∈ range 6;  n : ℕ;  H : (map rot.toEmbedding)^[n] (orbit l) = {i, j}
  rw [← H]
  --> ⊢ Local rel ((map rot.toEmbedding)^[n] (orbit l)) e v R T k
  exact Function.Iterate.rec (Local rel · e v R T k) (h l (mem_range.1 hl)) (fun U h => h.turn (by clear * - he; revert e; decide) hr hR) n

theorem psd_of_chol {n : ℕ} {ε : ℝ} {A L : ℕ → ℕ → ℝ}
    (h : ∀ a < n, ∀ b < n, |A a b - isEq a b * (n * ε) - ∑ k ∈ range (min a b + 1), L a k * L b k| ≤ ε) (x : ℕ → ℝ) :
    0 ≤ ∑ a ∈ range n, ∑ b ∈ range n, x a * A a b * x b := by
  let v (k a) := if k ≤ a then x a * L a k else 0
  refine le_trans ?_ (sum_le_sum fun a ha => sum_le_sum (f := fun b =>
    ∑ k : Fin n, v k a * v k b + (isEq a b * (n * ε * x a ^ 2) - ε / 2 * (x a ^ 2 + x b ^ 2))) fun b hb => ?_)
  --> ⊢ 0 ≤ ∑ i ∈ range n, ∑ i_1 ∈ range n, (∑ k, v (↑k) i * v (↑k) i_1 + (↑(isEq i i_1) * (↑n * ε * x i ^ 2) - ε / 2 * (x i ^ 2 + x i_1 ^ 2)))
  · simp +contextual only [sum_add_distrib, sum_sub_distrib, sum_comm (α := Fin n), ← sum_mul_sum, isEq, Nat.cast_ite,
      Nat.cast_one, Nat.cast_zero, ite_mul, one_mul, zero_mul, sum_ite_eq, if_true]
    --> ⊢ 0 ≤ ∑ x, (∑ i ∈ range n, v (↑x) i) * ∑ i ∈ range n, v (↑x) i + (∑ x_1 ∈ range n, ↑n * ε * x x_1 ^ 2 - ∑ x_1 ∈ range n, ∑ x_2 ∈ range n, ε / 2 * (x x_1 ^ 2 + x x_2 ^ 2))
    refine add_nonneg (sum_nonneg fun _ _ => mul_self_nonneg _) ?_
    --> ⊢ 0 ≤ ∑ x_1 ∈ range n, ↑n * ε * x x_1 ^ 2 - ∑ x_1 ∈ range n, ∑ x_2 ∈ range n, ε / 2 * (x x_1 ^ 2 + x x_2 ^ 2)
    simp only [← mul_sum, sum_add_distrib, sum_const, card_range, nsmul_eq_mul]
    --> ⊢ 0 ≤ ↑n * ε * ∑ i ∈ range n, x i ^ 2 - ε / 2 * (↑n * ∑ i ∈ range n, x i ^ 2 + ↑n * ∑ i ∈ range n, x i ^ 2)
    linarith
  --> a : ℕ;  ha : a ∈ range n;  b : ℕ;  hb : b ∈ range n
  --> ⊢ ∑ k, v (↑k) a * v (↑k) b + (↑(isEq a b) * (↑n * ε * x a ^ 2) - ε / 2 * (x a ^ 2 + x b ^ 2)) ≤ x a * A a b * x b
  · rw [mem_range] at ha hb
    --> ha : a < n;  hb : b < n
    have e : ∑ k : Fin n, v k a * v k b = x a * x b * ∑ k ∈ range (min a b + 1), L a k * L b k := by
      rw [← sum_range fun k => v k a * v k b]
      --> ⊢ ∑ i ∈ range n, v i a * v i b = x a * x b * ∑ k ∈ range (min a b + 1), L a k * L b k
      simp only [v, ite_zero_mul_ite_zero, ← sum_filter, mul_sum]
      --> ⊢ ∑ a_1 ∈ range n with a_1 ≤ a ∧ a_1 ≤ b, x a * L a a_1 * (x b * L b a_1) = ∑ i ∈ range (min a b + 1), x a * x b * (L a i * L b i)
      exact sum_congr (by ext; simp; omega) fun _ _ => by ring
    have e' : isEq a b * (n * ε * x a ^ 2) = isEq a b * (n * ε * (x a * x b)) := by by_cases H : a = b <;> simp [isEq, H, sq]
    obtain ⟨h1, h2⟩ := abs_le.1 (h a ha b hb)
    --> h1 : -ε ≤ A a b - ↑(isEq a b) * (↑n * ε) - ∑ k ∈ range (min a b + 1), L a k * L b k
    --> h2 : A a b - ↑(isEq a b) * (↑n * ε) - ∑ k ∈ range (min a b + 1), L a k * L b k ≤ ε
    linarith [mul_le_mul_of_nonneg_left h1 (sq_nonneg (x a + x b)), mul_le_mul_of_nonneg_left h2 (sq_nonneg (x a - x b))]

def enc (o : Finset Slot) : ℕ := ∑ i ∈ o, 2 ^ (i : ℕ)

def dec (n : ℕ) : Finset Slot := {i | n / 2 ^ (i : ℕ) % 2 = 1}

theorem dec_enc : ∀ o, dec (enc o) = o := by decide +kernel
theorem enc_dec : ∀ n < 128, enc (dec n) = n := by decide +kernel
theorem enc_lt : ∀ o, enc o < 128 := by decide +kernel
theorem enc_inj {o o'} : enc o = enc o' ↔ o = o' := (Function.LeftInverse.injective dec_enc).eq_iff

theorem sum_enc (f : ℕ → ℝ) : ∑ n ∈ range 128, f n = ∑ o, f (enc o) :=
  (sum_nbij' enc dec (by simp [enc_lt]) (by simp) (by simp [dec_enc]) (by simpa using enc_dec) (by simp)).symm

end

end X3
end

section -- X3.Glue
/-! `Mix` follows from the first assertion of the numerics, which is that of X3/Num.py. -/
namespace X3
open Finset Numerics

noncomputable section
set_option maxHeartbeats 200000

namespace Crude
open Problem Base

def rel (x y z k : ℕ) : Site := ![x - k, y - k, z - k]

theorem rel_eq {x y z k a b c l : ℕ} : rel x y z k = rel a b c l ↔ x + l = a + k ∧ y + l = b + k ∧ z + l = c + k := by
  simp [rel]; omega

theorem rel_add (x y z k a b c l : ℕ) : rel a b c l + rel x y z k = rel (x + a) (y + b) (z + c) (k + l) := by
  simp [rel]; omega

theorem rel_zero : rel 0 0 0 0 = 0 := by decide

theorem dir_eq (j : ℕ) : dir j = rel (x3bdx j) (x3bdy j) (x3bdz j) 1 := by
  simp only [dir, rel, x3bdx, x3bdy, x3bdz, Matrix.vecCons_inj, and_true]
  --> ⊢ (if j = 0 then -1 else if j = 6 then 1 else 0) = ↑(if j = 0 then 0 else if j = 6 then 2 else 1) - ↑1 ∧ (if j = 1 then -1 else if j = 5 then 1 else 0) = ↑(if j = 1 then 0 else if j = 5 then 2 else 1) - ↑1 ∧ (if j = 2 then -1 else if j = 4 then 1 else 0) = ↑(if j = 2 then 0 else if j = 4 then 2 else 1) - ↑1
  grind

theorem d_le (j : ℕ) : x3bdx j ≤ 2 ∧ x3bdy j ≤ 2 ∧ x3bdz j ≤ 2 := by grind [x3bdx, x3bdy, x3bdz]

/-- Node `p` describes the vertices `A` of its own kind and `B` of the other kind, within `n` steps of `v`. -/
def Agree (A B : Finset Site) (v : Site) (p n : ℕ) : Prop :=
  ∀ x y z k, k ≤ n → x ≤ 2 * k → y ≤ 2 * k → z ≤ 2 * k →
    (x3bmem p x y z k = 0 ↔ v + rel x y z k ∉ if k % 2 = 0 then A else B)

theorem Agree.child {A B v p n} (h : Agree A B v p (n + 1)) {j : ℕ} (hj : j < 7) :
    Agree (B \ nb v j) (A.erase v) (v + dir j) (7 * p + j + 1) n := by
  intro x y z k hk hx hy hz
  --> x y z k : ℕ;  hk : k ≤ n;  hx : x ≤ 2 * k;  hy : y ≤ 2 * k;  hz : z ≤ 2 * k
  --> ⊢ x3bmem (7 * p + j + 1) x y z k = 0 ↔ v + dir j + rel x y z k ∉ if k % 2 = 0 then B \ nb v j else A.erase v
  have hd := d_le j
  --> hd : x3bdx j ≤ 2 ∧ x3bdy j ≤ 2 ∧ x3bdz j ≤ 2
  have h := h (x + x3bdx j) (y + x3bdy j) (z + x3bdz j) (k + 1) (by omega) (by omega) (by omega) (by omega)
  --> h : x3bmem p (x + x3bdx j) (y + x3bdy j) (z + x3bdz j) (k + 1) = 0 ↔ v + rel (x + x3bdx j) (y + x3bdy j) (z + x3bdz j) (k + 1) ∉ if (k + 1) % 2 = 0 then A else B
  have e1 : (7 * p + j + 1 - 1) % 7 = j := by omega
  have e2 : (7 * p + j + 1 - 1) / 7 = p := by omega
  rw [x3bmem, add_assoc v, dir_eq, rel_add]
  simp only [e1, e2, Nat.add_one_ne_zero, if_false]
  --> ⊢ (if k % 2 = 1 ∧ x + x3bdx j = k + 1 ∧ y + x3bdy j = k + 1 ∧ z + x3bdz j = k + 1 then 0 else if k % 2 = 0 ∧ (∑ x_1 ∈ range j, if x + x3bdx j = k + x3bdx x_1 ∧ y + x3bdy j = k + x3bdy x_1 ∧ z + x3bdz j = k + x3bdz x_1 then 1 else 0) ≠ 0 then 0 else x3bmem p (x + x3bdx j) (y + x3bdy j) (z + x3bdz j) (k + 1)) = 0 ↔ v + rel (x + x3bdx j) (y + x3bdy j) (z + x3bdz j) (k + 1) ∉ …
  generalize x + x3bdx j = a, y + x3bdy j = b, z + x3bdz j = c at h ⊢
  --> a b c : ℕ;  h : x3bmem p a b c (k + 1) = 0 ↔ v + rel a b c (k + 1) ∉ if (k + 1) % 2 = 0 then A else B
  --> ⊢ (if k % 2 = 1 ∧ a = k + 1 ∧ b = k + 1 ∧ c = k + 1 then 0 else if k % 2 = 0 ∧ (∑ x ∈ range j, if a = k + x3bdx x ∧ b = k + x3bdy x ∧ c = k + x3bdz x then 1 else 0) ≠ 0 then 0 else x3bmem p a b c (k + 1)) = 0 ↔ v + rel a b c (k + 1) ∉ …
  have e3 : a = k + 1 ∧ b = k + 1 ∧ c = k + 1 ↔ v + rel a b c (k + 1) = v := by
    rw [add_eq_left, ← rel_zero, rel_eq]; omega
  have e4 (i) : a = k + x3bdx i ∧ b = k + x3bdy i ∧ c = k + x3bdz i ↔ v + dir i = v + rel a b c (k + 1) := by
    rw [add_right_inj, dir_eq, rel_eq]; /-> ⊢ … ↔ x3bdx i + (k + 1) = a + 1 ∧ x3bdy i + (k + 1) = b + 1 ∧ x3bdz i + (k + 1) = c + 1 -/ omega
  have e5 : (∑ i ∈ range j, if v + dir i = v + rel a b c (k + 1) then 1 else 0) ≠ 0 ↔
      v + rel a b c (k + 1) ∈ nb v j := by simp [mem_nb]
  simp only [e3, e4, e5]
  --> ⊢ (if k % 2 = 1 ∧ v + rel a b c (k + 1) = v then 0 else if k % 2 = 0 ∧ v + rel a b c (k + 1) ∈ nb v j then 0 else x3bmem p a b c (k + 1)) = 0 ↔ …
  clear e1 e2 e3 e4 e5 hd
  generalize v + rel a b c (k + 1) = w at h ⊢
  --> w : Site;  h : x3bmem p a b c (k + 1) = 0 ↔ w ∉ if (k + 1) % 2 = 0 then A else B
  --> ⊢ (if k % 2 = 1 ∧ w = v then 0 else if k % 2 = 0 ∧ w ∈ nb v j then 0 else x3bmem p a b c (k + 1)) = 0 ↔ w ∉ …
  grind

def Ratio (lo hi a b : ℝ) : Prop := ∃ x, 0 ≤ lo ∧ lo ≤ x ∧ x ≤ hi ∧ hi ≤ 1 ∧ a = x * b

theorem ratio_one (a : ℝ) : Ratio 1 1 a a := ⟨1, by simp⟩

theorem ratio_of_le {hi a b : ℝ} (h0 : 0 ≤ hi) (h1 : hi ≤ 1) (ha : 0 ≤ a) (hb : 0 ≤ b) (h : a ≤ hi * b) :
    Ratio 0 hi a b := …  -- left out, as it's much like another proof

theorem ratio_prod (lo hi f : ℕ → ℝ) (m : ℕ) (h : ∀ j < m, Ratio (lo j) (hi j) (f (j + 1)) (f j)) :
    Ratio (∏ j ∈ range m, lo j) (∏ j ∈ range m, hi j) (f m) (f 0) := …  -- left out, as it's much like another proof

theorem ratio_prod' (lo hi f : ℕ → ℝ) (m : ℕ) (h : ∀ j < m, Ratio (lo j) (hi j) (f j) (f (j + 1))) :
    Ratio (∏ j ∈ range m, lo j) (∏ j ∈ range m, hi j) (f 0) (f m) := …  -- left out, as it's much like another proof

theorem sdiff_nb (B : Finset Site) (v : Site) (j : ℕ) : (B \ nb v j).erase (v + dir j) = B \ nb v (j + 1) := by
  rw [nb, nb, range_add_one, image_insert, sdiff_insert]

theorem tree_sound (n : ℕ) : ∀ A B v p b, Agree A B v p n →
    Ratio (x3bF n p b 0 0) (x3bF n p b 0 1) (Z (A.erase v) B) (Z A B) ∧
    Ratio (x3bF n p b 1 0) (x3bF n p b 1 1) (Z B A) (Z B (A.erase v)) := by
  induction n using Nat.strong_induction_on with | _ n ih
  --> ih : ∀ m < n, ∀ (A B : Finset Site) (v : Site) (p b : ℕ), Agree A B v p m → Ratio (x3bF m p b 0 0) (x3bF m p b 0 1) (Z (A.erase v) B) (Z A B) ∧ Ratio (x3bF m p b 1 0) (x3bF m p b 1 1) (Z B A) (Z B (A.erase v))
  intro A B v p b h
  --> A B : Finset Site;  v : Site;  p b : ℕ;  h : Agree A B v p n
  have here : x3bmem p 0 0 0 0 = 0 ↔ v ∉ A := by simpa [rel_zero] using h 0 0 0 0
  rw [x3bF.eq_def n p b 0 0, x3bF.eq_def n p b 0 1, x3bF.eq_def n p b 1 0, x3bF.eq_def n p b 1 1]
  by_cases hv : v ∈ A
  swap
  --> hv : v ∉ A  ⊢ (long)
  · simp [here, hv, ratio_one]
  --> hv : v ∈ A  ⊢ (long)
  simp only [here, hv, not_true, if_false, if_true, one_ne_zero, or_false, Nat.sub_zero, Nat.sub_self]
  split_ifs with h0
  --> h0 : n = 0 ∨ b = 0  ⊢ Ratio 0 0.5 (Z (A.erase v) B) (Z A B) ∧ Ratio 0 1 (Z B A) (Z B (A.erase v))
  · refine ⟨ratio_of_le (by norm_num) (by norm_num) (Z_nonneg ..) (Z_nonneg ..) ?_,
      ratio_of_le (by norm_num) (by norm_num) (Z_nonneg ..) (Z_nonneg ..) ?_⟩
    --> ⊢ Z (A.erase v) B ≤ 0.5 * Z A B
    · linarith [two_mul_Z_erase_le B hv]
    --> ⊢ Z B A ≤ 1 * Z B (A.erase v)
    · linarith [Z_mono (subset_refl B) (erase_subset v A)]
  --> h0 : ¬(n = 0 ∨ b = 0)
  --> ⊢ Ratio (x3bodds (∏ x ∈ range 7, x3bF (n - 1) (7 * p + x + 1) b 1 0)) (x3bodds (∏ x ∈ range 7, x3bF (n - 1) (7 * p + x + 1) b 1 1)) (Z (A.erase v) B) (Z A B) ∧ Ratio (1 - ∏ x ∈ range 7, x3bF (n - 1) (7 * p + x + 1) (b - 1 - ∑ j ∈ range 7, x3bmem (7 * p + j + 1) 0 0 0 0) 0 1) (1 - ∏ x ∈ range 7, x3bF (n - 1) (7 * p + x + 1) (b - 1 - ∑ j ∈ range 7, x3bmem (7 * p + j + 1) 0 0 0 0) 0 0) (Z B A) (Z B (A.erase v))
  obtain ⟨m, rfl⟩ : ∃ m, n = m + 1 := ⟨n - 1, by omega⟩
  --> ⊢ Ratio (x3bodds (∏ x ∈ range 7, x3bF (m + 1 - 1) (7 * p + x + 1) b 1 0)) (x3bodds (∏ x ∈ range 7, x3bF (m + 1 - 1) (7 * p + x + 1) b 1 1)) (Z (A.erase v) B) (Z A B) ∧ Ratio (1 - ∏ x ∈ range 7, x3bF (m + 1 - 1) (7 * p + x + 1) … 0 1) (1 - ∏ x ∈ range 7, x3bF (m + 1 - 1) (7 * p + x + 1) … 0 0) (Z B A) (Z B (A.erase v))
  have ih (c j) (hj : j < 7) := ih m (by omega) _ _ _ _ c (h.child hj)
  --> ih : ∀ (c j : ℕ), j < 7 → Ratio (x3bF m (7 * p + j + 1) c 0 0) (x3bF m (7 * p + j + 1) c 0 1) (Z ((B \ nb v j).erase (v + dir j)) (A.erase v)) (Z (B \ nb v j) (A.erase v)) ∧ Ratio (x3bF m (7 * p + j + 1) c 1 0) (x3bF m (7 * p + j + 1) c 1 1) (Z (A.erase v) (B \ nb v j)) (Z (A.erase v) ((B \ nb v j).erase (v + dir j)))
  have e0 : B \ nb v 0 = B := by simp [nb]
  simp only [sdiff_nb, Nat.add_sub_cancel] at ih ⊢
  --> ih : ∀ (c j : ℕ), j < 7 → Ratio (x3bF m (7 * p + j + 1) c 0 0) (x3bF m (7 * p + j + 1) c 0 1) (Z (B \ nb v (j + 1)) (A.erase v)) (Z (B \ nb v j) (A.erase v)) ∧ Ratio (x3bF m (7 * p + j + 1) c 1 0) (x3bF m (7 * p + j + 1) c 1 1) (Z (A.erase v) (B \ nb v j)) (Z (A.erase v) (B \ nb v (j + 1)))
  --> ⊢ Ratio (x3bodds (∏ x ∈ range 7, x3bF m (7 * p + x + 1) b 1 0)) (x3bodds (∏ x ∈ range 7, x3bF m (7 * p + x + 1) b 1 1)) (Z (A.erase v) B) (Z A B) ∧ Ratio (1 - ∏ x ∈ range 7, x3bF m (7 * p + x + 1) … 0 1) (1 - ∏ x ∈ range 7, x3bF m (7 * p + x + 1) … 0 0) (Z B A) (Z B (A.erase v))
  constructor
  --> ⊢ Ratio (x3bodds (∏ x ∈ range 7, x3bF m (7 * p + x + 1) b 1 0)) (x3bodds (∏ x ∈ range 7, x3bF m (7 * p + x + 1) b 1 1)) (Z (A.erase v) B) (Z A B)
  · obtain ⟨x, h0, h1, h2, h3, e⟩ := ratio_prod' _ _ (fun j => Z (A.erase v) (B \ nb v j)) 7 fun j hj => (ih b j hj).2
    --> x : ℝ;  h0 : 0 ≤ ∏ j ∈ range 7, x3bF m (7 * p + j + 1) b 1 0
    --> h1 : ∏ j ∈ range 7, x3bF m (7 * p + j + 1) b 1 0 ≤ x
    --> h2 : x ≤ ∏ j ∈ range 7, x3bF m (7 * p + j + 1) b 1 1
    --> h3 : ∏ j ∈ range 7, x3bF m (7 * p + j + 1) b 1 1 ≤ 1
    --> e : Z (A.erase v) (B \ nb v 0) = x * Z (A.erase v) (B \ nb v 7)
    have mono {s t : ℝ} (hs : 0 ≤ s) (h : s ≤ t) : x3bodds s ≤ x3bodds t := by
      rw [x3bodds, x3bodds, div_le_div_iff₀] <;> linarith
    refine ⟨x3bodds x, div_nonneg h0 (by linarith), mono h0 h1, mono (h0.trans h1) h2,
      div_le_one_of_le₀ (by linarith) (by linarith), ?_⟩
    --> ⊢ Z (A.erase v) B = x3bodds x * Z A B
    have : 1 + x ≠ 0 := by linarith
    rw [e0] at e
    --> e : Z (A.erase v) B = x * Z (A.erase v) (B \ nb v 7)
    rw [Z_erase_left B hv, e, x3bodds]
    --> ⊢ x * Z (A.erase v) (B \ nb v 7) = x / (1 + x) * (x * Z (A.erase v) (B \ nb v 7) + Z (A.erase v) (B \ nb v 7))
    field_simp
    --> ⊢ x * Z (A.erase v) (B \ nb v 7) * (1 + x) = x * Z (A.erase v) (B \ nb v 7) * (x + 1)
    ring
  --> ⊢ Ratio (1 - ∏ x ∈ range 7, x3bF m (7 * p + x + 1) (b - 1 - ∑ j ∈ range 7, x3bmem (7 * p + j + 1) 0 0 0 0) 0 1) (1 - ∏ x ∈ range 7, x3bF m (7 * p + x + 1) (b - 1 - ∑ j ∈ range 7, x3bmem (7 * p + j + 1) 0 0 0 0) 0 0) (Z B A) (Z B (A.erase v))
  · generalize b - 1 - _ = c
    --> c : ℕ
    --> ⊢ Ratio (1 - ∏ x ∈ range 7, x3bF m (7 * p + x + 1) c 0 1) (1 - ∏ x ∈ range 7, x3bF m (7 * p + x + 1) c 0 0) (Z B A) (Z B (A.erase v))
    obtain ⟨x, h0, h1, h2, h3, e⟩ := ratio_prod _ _ (fun j => Z (B \ nb v j) (A.erase v)) 7 fun j hj => (ih c j hj).1
    --> x : ℝ;  h0 : 0 ≤ ∏ j ∈ range 7, x3bF m (7 * p + j + 1) c 0 0
    --> h1 : ∏ j ∈ range 7, x3bF m (7 * p + j + 1) c 0 0 ≤ x
    --> h2 : x ≤ ∏ j ∈ range 7, x3bF m (7 * p + j + 1) c 0 1
    --> h3 : ∏ j ∈ range 7, x3bF m (7 * p + j + 1) c 0 1 ≤ 1
    --> e : Z (B \ nb v 7) (A.erase v) = x * Z (B \ nb v 0) (A.erase v)
    rw [e0] at e
    --> e : Z (B \ nb v 7) (A.erase v) = x * Z B (A.erase v)
    exact ⟨1 - x, by linarith, by linarith, by linarith, by linarith, by linarith [Z_erase_right B hv]⟩

theorem agree_of_half {R S T v} (h : Half R S T v) : Agree T S v 0 R := …  -- left out, as it's much like another proof

theorem bounds (R b : ℕ) (a : ℝ) :
    (Real.exp a ≤ 2 * x3bF R 0 b 1 0 → Lower a) ∧ (2 * x3bF R 0 b 1 1 ≤ Real.exp a → Upper a) := by
  refine ⟨fun ha => lower_of_cavity R ?_, fun ha => upper_of_cavity R ?_⟩ <;>
  · intro S T v h
    obtain ⟨x, -, h1, h2, -, e⟩ := (tree_sound R T S v 0 b (agree_of_half h)).2
    rw [e, ← mul_assoc]
    exact mul_le_mul_of_nonneg_right (by linarith) (Z_nonneg ..)

end Crude

theorem tog_enc : ∀ (i : Slot) o, x3tog i (enc o) = enc (tog i o) := by decide +kernel
theorem tog_zero (i : Slot) : x3tog i 0 = enc (tog i ∅) := tog_enc i ∅
theorem bit_enc : ∀ (i : Slot) o, x3bit i (enc o) = if i ∈ o then 1 else 0 := by decide +kernel
theorem eq_enc (o o') : x3eq (enc o) (enc o') = isEq o o' := by simp only [x3eq, isEq, enc_inj]

theorem cr_enc (s o o') (i j : Slot) : x3cr s (enc o) (enc o') i j = coefR s o o' i j := by
  simp only [x3cr, coefR, tog_enc, eq_enc]

theorem ck_enc (s o o') (i j : Slot) : x3ck s (enc o) (enc o') i j = coefK s o o' i j := by
  simp only [x3ck, coefK, tog_zero, tog_enc, ← apply_ite enc, eq_enc]

theorem enc_vert : 65 = enc {0, 6} := rfl

theorem cv_enc (s o o' e) : x3cv s (enc o) (enc o') (enc {e}) = coefV s o o' e := by
  simp only [x3cv, coefV, enc_vert, ← apply_ite enc, eq_enc]

def sideOf (n : ℕ) : Slot := if n = 0 then 0 else 6

theorem side_val (n j) (h : sideOf n = j) : (j : ℕ) = if n = 0 then 0 else 6 := by rw [← h, sideOf]; /-> ⊢ ↑(if n = 0 then 0 else 6) = if n = 0 then 0 else 6 -/ split_ifs <;> rfl

theorem side_enc (t : ℕ) : x3side t = enc {sideOf (x3r t 15 4)} := by rw [x3side, sideOf]; /-> ⊢ (if x3r t 15 4 = 0 then 1 else 64) = enc {if x3r t 15 4 = 0 then 0 else 6} -/ split_ifs <;> rfl

theorem pat_enc (rel U o) : (x3pat (enc rel) (enc U) (enc o) : ℝ) = ind (pat rel U o) := by
  rw [x3pat, Nat.cast_ite, Nat.cast_one, Nat.cast_zero, ← ind_eq]
  --> ⊢ ind (∑ i ∈ range 7, (x3bit i (enc o) - x3bit i (enc rel)) = 0 ∧ ∑ i ∈ range 7, x3bit i (enc U) * x3bit i (enc o) ≠ 0) = ind (pat rel U o)
  simp only [sum_range, bit_enc, ne_eq, sum_eq_zero_iff, pat, subset_iff, mem_univ, true_imp_iff, not_forall]
  --> ⊢ ind ((∀ (i : Fin 7), ((if i ∈ o then 1 else 0) - if i ∈ rel then 1 else 0) = 0) ∧ ∃ x, ¬((if x ∈ U then 1 else 0) * if x ∈ o then 1 else 0) = 0) = ind ((∀ ⦃x : Slot⦄, x ∈ o → x ∈ rel) ∧ ∃ i ∈ U, i ∈ o)
  exact ind_congr (and_congr (forall_congr' fun i => by split_ifs <;> simp [*]) (exists_congr fun i => by split_ifs <;> simp [*]))

theorem mul_eq (x y : ℕ) : (x3mul (min x 268435456) (min y 268435456) : ℝ) =
    (((min x 268435456 : ℕ) : ℝ) - 134217728) * (((min y 268435456 : ℕ) : ℝ) - 134217728) + 18014398509481984 := by
  have hx := min_le_right x 268435456
  --> hx : min x 268435456 ≤ 268435456
  have hy := min_le_right y 268435456
  --> hy : min y 268435456 ≤ 268435456
  generalize min x _ = x, min y _ = y at *
  --> hx : x ≤ 268435456;  hy : y ≤ 268435456
  --> ⊢ ↑(x3mul x y) = (↑x - 134217728) * (↑y - 134217728) + 18014398509481984
  rw [x3mul, Nat.cast_sub (by nlinarith [(x * y).zero_le])]
  --> ⊢ ↑(36028797018963968 + x * y) - ↑(134217728 * (x + y)) = …
  push_cast; /-> ⊢ 36028797018963968 + ↑x * ↑y - 134217728 * (↑x + ↑y) = (↑x - 134217728) * (↑y - 134217728) + 18014398509481984 -/ ring

theorem share_enc {t : ℕ} {i j : Slot} (h : x3r t (i + 16) j ≤ 2 * x3r t i j) (o) :
    (x3share t (enc o) i j : ℝ) = x3r t i j + x3tr t i j * spin i j o := by
  by_cases h1 : j ∈ o <;> by_cases h2 : j ∈ tog i o <;> simp [x3share, x3tr, spin, tog_enc, bit_enc, h, h1, h2]
  --> h1 : j ∉ o;  h2 : j ∉ tog i o
  --> ⊢ 2 * ↑(x3r t ↑i ↑j) - ↑(x3r t (↑i + 16) ↑j) = ↑(x3r t ↑i ↑j) + (↑(x3r t ↑i ↑j) - ↑(x3r t (↑i + 16) ↑j))
  ring

theorem form_of_symm {α : Type} [Fintype α] {x : α → ℝ} {A : α → α → ℝ} (h : 0 ≤ ∑ a, ∑ b, x a * (A a b + A b a) * x b) :
    0 ≤ ∑ a, ∑ b, x a * A a b * x b := by
  have e (a b) : x a * (A a b + A b a) * x b = x a * A a b * x b + x b * A b a * x a := by ring
  simp only [e, sum_add_distrib, sum_comm (f := fun a b => x b * A b a * x a)] at h
  --> h : 0 ≤ ∑ x_1, ∑ x_2, x x_1 * A x_1 x_2 * x x_2 + ∑ x_1, ∑ x_2, x x_1 * A x_1 x_2 * x x_2
  linarith

attribute [local irreducible] x3psd x3near x3mul x3far

theorem local_of_psd {t : ℕ} {rel U : Finset Slot} (hr : x3r t 15 0 = enc rel) (hs : 0 < x3r t 15 1) (h : x3psd t (enc U) = 0)
    (le : ∀ i j : Slot, x3r t (i + 16) j ≤ 2 * x3r t i j) :
    Local rel U (sideOf (x3r t 15 4)) (x3r t 15 3) (fun i j => x3r t i j) (fun i j => x3tr t i j) fun i j => x3r t (i + 7) j := by
  unfold x3psd at h
  extract_lets ok ok3 share ker side vert ent pos neg low dot at h
  --> ok : ℕ → ℕ;  ok3 share : ℕ → ℕ → ℕ → ℕ;  ker : ℕ → ℕ → ℕ;  side vert : ℕ;  ent : ℕ → ℕ → ℕ → ℕ
  --> pos neg low dot : ℕ → ℕ → ℕ
  --> h : ∑ a ∈ range 128, ∑ b ∈ range 128, x3far (pos a b + 18014398509481984 * (1 + min a b)) (neg a b + dot (max a b) (min a b)) = 0
  have e (s o o') : (ent s (enc o) (enc o') : ℝ) =
      entry (pat rel U) (sideOf (x3r t 15 4)) (x3r t 15 3) (fun i j => x3r t i j) (fun i j => x3tr t i j) (fun i j => x3r t (i + 7) j) s o o' := by
    simp only [ent, entry, sum_range, Nat.cast_sum, Nat.cast_add]
    refine congrArg₂ _ ?_ (sum_congr rfl fun i _ => ?_)
    --> ⊢ ↑(x3cv s (enc o) (enc o') side * vert) = ↑(coefV s o o' (sideOf (x3r t 15 4))) * (↑(x3r t 15 3) * ind (pat rel U {sideOf (x3r t 15 4)} ∧ pat rel U {0, 6}))
    · simp only [Nat.cast_mul, vert, side, side_enc, cv_enc, enc_vert, ok, hr, pat_enc, ind_and]
    --> i : Fin 7;  x✝ : i ∈ univ  ⊢ (long)
    have skip (a b) (f g : Slot → ℕ) (H : x3near s a b i = 0) : 0 = ∑ j : Slot, (x3cr s a b i j * f j + x3ck s a b i j * g j) := by
      rw [x3near, sum_range, sum_eq_zero_iff] at H
      --> H : ∀ i_1 ∈ univ, x3cr s a b ↑i ↑i_1 + x3ck s a b ↑i ↑i_1 = 0
      simp only [mem_univ, true_imp_iff, Nat.add_eq_zero_iff] at H
      --> H : ∀ (i_1 : Fin 7), x3cr s a b ↑i ↑i_1 = 0 ∧ x3ck s a b ↑i ↑i_1 = 0
      simp only [H, zero_mul, add_zero, sum_const_zero]
    rw [ite_eq_right_iff.2 (skip _ _ _ _)]
    --> ⊢ ↑(∑ j, (x3cr s (enc o) (enc o') ↑i ↑j * share (enc o) ↑i ↑j + x3ck s (enc o) (enc o') ↑i ↑j * ker ↑i ↑j)) = ∑ x, (↑(coefR s o o' i x) * ((↑(x3r t ↑i ↑x) + x3tr t ↑i ↑x * spin i x o) * ind (pat rel U o ∧ pat rel U (tog i o) ∧ pat rel U (tog x o) ∧ pat rel U (tog i (tog x o)))) + ↑(coefK s o o' i x) * (↑(x3r t (↑i + 7) ↑x) * ind (pat rel U (tog i ∅) ∧ pat rel U (tog x ∅) ∧ pat rel U (tog i (tog x ∅)))))
    simp only [Nat.cast_sum, Nat.cast_add, Nat.cast_mul, cr_enc, ck_enc, share, share_enc (le _ _), ker, ok3, ok, hr, tog_zero, tog_enc, pat_enc, ind_and]
  refine local_of_entry fun x hx => form_of_symm (nonneg_of_mul_nonneg_right ?_ (Nat.cast_pos.2 hs))
  --> x : Finset Slot → ℝ;  hx : ∀ (o : Finset Slot), ¬pat rel U o ∨ o = rel → x o = 0  ⊢ (long)
  refine (psd_of_chol (n := 128) (ε := 268435456) (A := fun a b => pos a b - x3r t 15 1 * (ent 1 a b + ent 1 b a : ℕ))
    (L := fun a k => low a k - 134217728) (fun a ha b hb => ?_) fun a => x (dec a)).trans_eq ?_
  --> a : ℕ;  ha : a < 128;  b : ℕ;  hb : b < 128
  --> ⊢ |↑(pos a b) - ↑(x3r t 15 1) * ↑(ent 1 a b + ent 1 b a) - ↑(isEq a b) * (↑128 * 268435456) - ∑ k ∈ range (min a b + 1), (↑(low a k) - 134217728) * (↑(low b k) - 134217728)| ≤ 268435456
  · have far {x y} (h : x3far x y = 0) : |(x - y : ℝ)| ≤ 268435456 := by
      rw [x3far, Ne.ite_eq_left_iff zero_ne_one] at h
      --> h : max (x - y) (y - x) ≤ 268435456
      exact_mod_cast show |(x - y : ℤ)| ≤ 268435456 by rw [abs_le]; /-> ⊢ -268435456 ≤ ↑x - ↑y ∧ ↑x - ↑y ≤ 268435456 -/ omega
    refine Eq.trans_le (congrArg abs ?_) (far (sum_eq_zero_iff.1 (sum_eq_zero_iff.1 h a (mem_range.2 ha)) b (mem_range.2 hb)))
    --> ⊢ … = ↑(pos a b + 18014398509481984 * (1 + min a b)) - ↑(neg a b + dot (max a b) (min a b))
    have e1 (k) : (x3mul (low a k) (low b k) : ℝ) = (low a k - 134217728) * (low b k - 134217728) + 18014398509481984 := mul_eq ..
    rw [show neg a b = x3r t 15 1 * (ent 1 a b + ent 1 b a) + 34359738368 * isEq a b from rfl]
    --> ⊢ … = … - ↑(x3r t 15 1 * (ent 1 a b + ent 1 b a) + 34359738368 * isEq a b + dot (max a b) (min a b))
    rw [show dot (max a b) (min a b) = ∑ k ∈ range (min a b + 1), x3mul (low a k) (low b k) from
      (if_neg min_le_max.not_gt).trans (sum_congr rfl fun k _ => by
        --> k : ℕ;  x✝ : k ∈ range (min a b + 1)
        --> ⊢ x3mul (low (max a b) k) (low (min a b) k) = x3mul (low a k) (low b k)
        rcases le_total a b with H | H <;> simp only [H, min_eq_left, min_eq_right, max_eq_left, max_eq_right]
        --> H : a ≤ b  ⊢ x3mul (low b k) (low a k) = x3mul (low a k) (low b k)
        rw [x3mul, x3mul, mul_comm (low b k), add_comm (low b k)])]
    --> ⊢ … = … - ↑(… + ∑ k ∈ range (min a b + 1), x3mul (low a k) (low b k))
    clear_value dot low neg pos ent
    generalize ent 1 a b + ent 1 b a = E
    --> E : ℕ
    --> ⊢ ↑(pos a b) - ↑(x3r t 15 1) * ↑E - ↑(isEq a b) * (↑128 * 268435456) - … = … - ↑(x3r t 15 1 * E + 34359738368 * isEq a b + …)
    rw [Nat.cast_add, Nat.cast_add, Nat.cast_add, Nat.cast_mul, Nat.cast_mul, Nat.cast_mul, Nat.cast_sum,
      sum_congr rfl fun k _ => e1 k, sum_add_distrib, sum_const, card_range, nsmul_eq_mul, add_comm 1]
    --> ⊢ … = ↑(pos a b) + ↑18014398509481984 * ↑(min a b + 1) - (↑(x3r t 15 1) * ↑E + ↑34359738368 * ↑(isEq a b) + (∑ x ∈ range (min a b + 1), (↑(low a x) - 134217728) * (↑(low b x) - 134217728) + ↑(min a b + 1) * 18014398509481984))
    simp only [Nat.cast_ofNat]
    --> ⊢ ↑(pos a b) - ↑(x3r t 15 1) * ↑E - ↑(isEq a b) * (128 * 268435456) - … = ↑(pos a b) + 18014398509481984 * ↑(min a b + 1) - (↑(x3r t 15 1) * ↑E + 34359738368 * ↑(isEq a b) + (∑ k ∈ range (min a b + 1), (↑(low a k) - 134217728) * (↑(low b k) - 134217728) + ↑(min a b + 1) * 18014398509481984))
    ring
  · simp only [sum_enc, dec_enc, mul_sum, ← e]
    --> ⊢ ∑ x_1, ∑ x_2, x x_1 * (↑(pos (enc x_1) (enc x_2)) - ↑(x3r t 15 1) * ↑(ent 1 (enc x_1) (enc x_2) + ent 1 (enc x_2) (enc x_1))) * x x_2 = ∑ x_1, ∑ i, ↑(x3r t 15 1) * (x x_1 * (↑(ent 0 (enc x_1) (enc i)) - ↑(ent 1 (enc x_1) (enc i)) + (↑(ent 0 (enc i) (enc x_1)) - ↑(ent 1 (enc i) (enc x_1)))) * x i)
    refine sum_congr rfl fun o _ => sum_congr rfl fun o' _ => ?_
    --> o : Finset Slot;  x✝¹ : o ∈ univ;  o' : Finset Slot;  x✝ : o' ∈ univ
    --> ⊢ x o * (↑(pos (enc o) (enc o')) - ↑(x3r t 15 1) * ↑(ent 1 (enc o) (enc o') + ent 1 (enc o') (enc o))) * x o' = ↑(x3r t 15 1) * (x o * (↑(ent 0 (enc o) (enc o')) - ↑(ent 1 (enc o) (enc o')) + (↑(ent 0 (enc o') (enc o)) - ↑(ent 1 (enc o') (enc o)))) * x o')
    by_cases H : ¬pat rel U o ∨ o = rel
    --> H : ¬pat rel U o ∨ o = rel
    · simp [hx o H]
    --> H : ¬(¬pat rel U o ∨ o = rel)
    simp only [pos]
    --> ⊢ x o * (↑(x3r t 15 1 * (ent 0 (enc o) (enc o') + ent 0 (enc o') (enc o)) + if ok (enc o) = 0 ∨ enc o = x3r t 15 0 then 4503599627370496 * x3eq (enc o) (enc o') else 0) - …) * x o' = …
    rw [if_neg (by simp only [not_or, not_not] at H; /-> H : pat rel U o ∧ ¬o = rel  ⊢ ¬(ok (enc o) = 0 ∨ enc o = x3r t 15 0) -/ simp [ok, hr, enc_inj, ← Nat.cast_eq_zero (R := ℝ), pat_enc, H])]
    --> ⊢ x o * (↑(… + 0) - …) * x o' = …
    push_cast; /-> ⊢ x o * (↑(x3r t 15 1) * (↑(ent 0 (enc o) (enc o')) + ↑(ent 0 (enc o') (enc o))) + 0 - ↑(x3r t 15 1) * (↑(ent 1 (enc o) (enc o')) + ↑(ent 1 (enc o') (enc o)))) * x o' = … -/ ring

def row (f z : ℕ) : Row :=
  ⟨x3w f z 0, x3w f z 1, sideOf (x3row f z 15 4), x3row f z 15 3, dec (x3row f z 15 0), fun i j => x3row f z i j,
    fun i j => x3tr (x3t f (z + 1)) i j, fun i => x3row f z 14 i⟩

theorem tr_zero {f z : ℕ} {i j : Slot} (h : x3row f z (i + 16) j = x3row f z i j) : (row f z).T i j = 0 := sub_eq_zero.2 (congrArg _ h)

theorem row_ker (f y z : ℕ) : (row f y).ker (row f z) = x3ker f y z := by simp only [row, Row.ker, x3ker]; /-> ⊢ (x3w f y 0 * x3w f z 1 + x3w f y 1 * x3w f z 0) / 2 = (x3w f y 0 * x3w f z 1 + x3w f y 1 * x3w f z 0) * 0.5 -/ ring

theorem end_of_facts {f z y s : ℕ} {β : ℝ} (hp : 0 < x3w f z 0) (hq : 0 < x3w f z 1) (hβ : 0 ≤ β)
    (h : x3row f z 15 4 = s ∧ 0 ≤ x3end f z y β) : (row f z).End (row f y) (sideOf s) (x3w f z 1 / x3w f z 0) β := by
  refine ⟨by positivity, by positivity, congrArg sideOf h.1, by simp [row, hp.ne'], ?_⟩
  --> ⊢ ((row f y).q - x3w f z 1 / x3w f z 0 * (row f y).p) ^ 2 ≤ 4 * (x3w f z 1 / x3w f z 0 * β) * ↑(row f z).w
  simp only [row, x3end] at h ⊢
  --> h : x3row f z 15 4 = s ∧ 0 ≤ 4 * β * ↑(x3row f z 15 3) * (x3w f z 0 * x3w f z 1) - (x3w f y 1 * x3w f z 0 - x3w f z 1 * x3w f y 0) ^ 2
  --> ⊢ (x3w f y 1 - x3w f z 1 / x3w f z 0 * x3w f y 0) ^ 2 ≤ 4 * (x3w f z 1 / x3w f z 0 * β) * ↑(x3row f z 15 3)
  field_simp; /-> ⊢ (x3w f y 1 * x3w f z 0 - x3w f z 1 * x3w f y 0) ^ 2 ≤ x3w f z 1 * x3w f z 0 * 4 * β * ↑(x3row f z 15 3) -/ linarith

variable (h : X3.Facts)
include h

theorem localAll_of_facts {t : ℕ} (ht : t < x3r 0 15 2) :
    LocalAll (dec (x3r t 15 0)) (sideOf (x3r t 15 4)) (x3r t 15 3) (fun i j => x3r t i j) (fun i j => x3tr t i j) fun i j => x3r t (i + 7) j := by
  obtain ⟨h1, h2, h3, h4, h5, h6⟩ := h.1.2.1 t ht
  --> h1 : x3r t 15 0 = 63 ∨ x3r t 15 0 = 126 ∨ x3r t 15 0 = 127;  h2 : 0 < x3r t 15 1
  --> h3 : x3psd t (x3side t) = 0;  h4 : x3psd t (x3r t 15 0) = 0;  h5 : ∀ l < 6, x3psd t (x3orbit l) = 0
  --> h6 : ∀ i < 7, ∀ j < 7, x3r t (x3rot i) (x3rot j) = x3r t i j ∧ x3r t (x3rot i + 7) (x3rot j) = x3r t (i + 7) j ∧ x3r t (x3rot i + 16) (x3rot j) = x3r t (i + 16) j ∧ x3r t (i + 16) j ≤ 2 * x3r t i j
  have e := (enc_dec (x3r t 15 0) (by omega)).symm
  --> e : x3r t 15 0 = enc (dec (x3r t 15 0))
  have key {U} (h) := local_of_psd (U := U) e h2 h fun i j => (h6 i i.2 j j.2).2.2.2
  --> key : ∀ {U : Finset Slot}, x3psd t (enc U) = 0 → Local (dec (x3r t 15 0)) U (sideOf (x3r t 15 4)) (↑(x3r t 15 3)) (fun i j => ↑(x3r t ↑i ↑j)) (fun i j => x3tr t ↑i ↑j) fun i j => ↑(x3r t (↑i + 7) ↑j)
  refine localAll_of_orbits (by rw [sideOf]; split_ifs <;> simp) (by rcases h1 with e | e | e <;> rw [e] <;> decide)
    (fun i j => ?_) (key (by rwa [← side_enc])) (key (by rwa [← e])) fun l hl => key ?_
  --> i j : Slot
  --> ⊢ ↑(x3r t ↑(rot i) ↑(rot j)) = ↑(x3r t ↑i ↑j) ∧ x3tr t ↑(rot i) ↑(rot j) = x3tr t ↑i ↑j ∧ ↑(x3r t (↑(rot i) + 7) ↑(rot j)) = ↑(x3r t (↑i + 7) ↑j)
  · simp only [show ∀ i : Slot, rot i = x3rot i by decide +kernel, x3tr, h6 i i.2 j j.2, and_self]
  --> l : ℕ;  hl : l < 6  ⊢ x3psd t (enc (orbit l)) = 0
  · rw [(by decide +kernel : ∀ l < 6, enc (orbit l) = x3orbit l) l hl, h5 l hl]

theorem cert_of_facts {f : ℕ} (hf : f < 62) : Cert (row f) (x3m f) := by
  obtain ⟨h1, h2, h3, h4⟩ := h.1.2.2.1 f hf
  --> h1 : ∀ z < x3m f + 1, 0 < x3w f z 0 ∧ ∀ y < x3m f + 1, 0 ≤ x3ker f z y
  --> h2 : ∀ z < x3m f + 5, ∀ k < 7, ∀ l < 7, ↑(∑ i ∈ range 7, ∑ j ∈ range 7, if i = k ∧ j = l ∨ i + l = 6 ∧ j + k = 6 ∨ i = j ∧ k = l then x3row f (x3at f (z - x3dz i - 1)) i j + if i = j then x3row f (x3at f (z - x3dz i - 1)) 14 i else 0 else 0) ≤ x3ker f (x3at f (z - 2)) (x3at f (z + x3dz l - x3dz k - 2))
  simp only [Nat.lt_succ_iff] at h1
  --> h1 : ∀ z ≤ x3m f, 0 < x3w f z 0 ∧ ∀ y ≤ x3m f, 0 ≤ x3ker f z y
  replace h4 {z} (hz) (i : Slot) := h4 z (Nat.lt_succ_of_le hz) i i.2
  refine ⟨fun z hz => (h1 z hz).1, fun z hz => by simpa only [row_ker] using (h1 z hz).2,
    fun z hz i => ⟨⟨fun j => x3row f z (i + 23) j, ?_, fun j => ⟨Nat.cast_nonneg _, Nat.cast_nonneg _, ?_⟩⟩,
      fun j => ((h4 hz i).2 j j.2).imp tr_zero fun ⟨_, e, H, _⟩ => ⟨(congrArg dec e).trans (by decide),
        H.imp Nat.cast_eq_zero.2 (mt (side_val _ j))⟩⟩,
    fun z hz i j => ((h4 hz i).2 j j.2).imp tr_zero (·.2.2.2.2),
    fun _ _ _ => Nat.cast_nonneg _, fun z hz i j => ?_, fun z hz => ?_⟩
  --> z : ℕ;  hz : z ≤ x3m f;  i : Slot  ⊢ ∑ v, (fun j => ↑(x3row f z (↑i + 23) ↑j)) v ≤ (row f z).R i i
  · simpa only [row, sum_range, Nat.cast_sum] using Nat.cast_le (α := ℝ).2 (h4 hz i).1
  --> z : ℕ;  hz : z ≤ x3m f;  i j : Slot
  --> ⊢ (row f z).T i j ^ 2 ≤ 4 * (fun j => ↑(x3row f z (↑i + 23) ↑j)) j * ((fun j => ↑(x3row f z (↑i + 23) ↑j)) j + (row f z).R i j)
  · rcases (h4 hz i).2 j j.2 with e | ⟨-, -, -, e, -⟩
    --> e : x3row f z (↑i + 16) ↑j = x3row f z ↑i ↑j
    · rw [tr_zero e, sq, zero_mul, row]; /-> ⊢ 0 ≤ … * (… + { p := x3w f z 0, q := x3w f z 1, e := sideOf (x3row f z 15 4), w := x3row f z 15 3, rel := dec (x3row f z 15 0), R := fun i j => ↑(x3row f z ↑i ↑j), T := fun i j => x3tr (x3t f (z + 1)) ↑i ↑j, D := fun i => ↑(x3row f z 14 ↑i) }.R i j) -/ positivity
    --> e : x3tr (x3t f (z + 1)) ↑i ↑j ^ 2 ≤ ↑(4 * x3row f z (↑i + 23) ↑j) * (↑(x3row f z (↑i + 23) ↑j) + ↑(x3row f z ↑i ↑j))
    · simpa [row] using e
  --> z : ℕ;  hz : z < x3m f + 5;  i j : Slot
  --> ⊢ ∑ i_1, ∑ j_1, ind (Same ↑i_1 ↑j_1 ↑i ↑j) * (row f (min (z - dZ ↑i_1 - 1) (x3m f))).tot i_1 j_1 ≤ (row f (min (z - 2) (x3m f))).ker (row f (min (z + dZ ↑j - dZ ↑i - 2) (x3m f)))
  all_goals simp only [row_ker, ← x3at.eq_1, show dZ = x3dz from rfl]
  --> ⊢ ∑ x, ∑ x_1, ind (Same ↑x ↑x_1 ↑i ↑j) * (row f (x3at f (z - x3dz ↑x - 1))).tot x x_1 ≤ x3ker f (x3at f (z - 2)) (x3at f (z + x3dz ↑j - x3dz ↑i - 2))
  · refine Eq.trans_le ?_ (h2 z hz i i.2 j j.2)
    --> ⊢ … = ↑(∑ i_1 ∈ range 7, ∑ j_1 ∈ range 7, if i_1 = ↑i ∧ j_1 = ↑j ∨ i_1 + ↑j = 6 ∧ j_1 + ↑i = 6 ∨ i_1 = j_1 ∧ ↑i = ↑j then x3row f (x3at f (z - x3dz i_1 - 1)) i_1 j_1 + if i_1 = j_1 then x3row f (x3at f (z - x3dz i_1 - 1)) 14 i_1 else 0 else 0)
    simp only [sum_range, ind_mul, Row.tot, row, Fin.ext_iff, Nat.cast_sum, Nat.cast_ite, Nat.cast_add, Nat.cast_zero]
  --> hz : z < x3m f + 3
  --> ⊢ LocalAll (row f (x3at f (z - 1))).rel (row f (x3at f (z - 1))).e (↑(row f (x3at f (z - 1))).w) (row f (x3at f (z - 1))).R (row f (x3at f (z - 1))).T fun i j => x3ker f (x3at f (z + x3dz ↑i - 2)) (x3at f (z + x3dz ↑j - 2))
  · rcases h3 z hz with e | ⟨lt, e, e1, e2, H⟩
    --> e : x3row f (x3at f (z - 1)) 15 0 = 0
    · simp [row, e, dec, LocalAll]
    --> lt : x3t f z < x3r 0 15 2;  e : x3row f (x3at f (z - 1)) 15 0 = x3r (x3t f z) 15 0
    --> e1 : x3row f (x3at f (z - 1)) 15 3 = x3r (x3t f z) 15 3
    --> e2 : x3row f (x3at f (z - 1)) 15 4 = x3r (x3t f z) 15 4
    --> H : ∀ i < 7, ∀ j < 7, x3row f (x3at f (z - 1)) i j = x3r (x3t f z) i j ∧ x3row f (x3at f (z - 1)) (i + 16) j = x3r (x3t f z) (i + 16) j ∧ x3ker f (x3at f (z + x3dz i - 2)) (x3at f (z + x3dz j - 2)) = ↑(x3r (x3t f z) (i + 7) j)
    · simpa only [row, x3tr, ← x3row.eq_1, e, e1, e2, fun i j : Slot => H i i.2 j j.2] using localAll_of_facts h lt

theorem wallCert_of_facts {f : ℕ} (hf : f < 41) : WallCert (row f) (f + 6) (112 / 4 ^ (f + 10)) := by
  obtain ⟨h1, h2, h3, h4, h5⟩ := h.1.2.2.2.1 f hf
  --> h1 : x3row f 1 15 0 = 126;  h2 : x3row f (f + 8) 15 0 = 63
  --> h3 : ∀ z < f + 6, x3row f (z + 2) 15 0 = 127
  --> h4 : ∀ i < 6, 0 < x3row f 1 14 (i + 1) ∧ 0 < x3row f (f + 8) 14 i
  --> h5 : max (max (4 * x3cost f 0 0 3) (128 / 3969 * ∑ i ∈ range 6, x3cost f 0 0 (i + 1))) (max (4 * x3cost f (f + 7) 1 3) (128 / 3969 * ∑ i ∈ range 6, x3cost f (f + 7) 1 i)) ≤ 8 * (112 / 4 ^ (f + 10))
  have c := cert_of_facts h (f := f) (by omega)
  --> c : Cert (row f) (x3m f)
  rw [x3m, if_pos hf] at c
  --> c : Cert (row f) (f + 9)
  simp only [Nat.forall_lt_succ_right, zero_add, Nat.reduceAdd] at h4
  --> h4 : ((((((∀ m < 0, 0 < x3row f 1 14 (m + 1) ∧ 0 < x3row f (f + 8) 14 m) ∧ 0 < x3row f 1 14 1 ∧ 0 < x3row f (f + 8) 14 0) ∧ 0 < x3row f 1 14 2 ∧ 0 < x3row f (f + 8) 14 1) ∧ 0 < x3row f 1 14 3 ∧ 0 < x3row f (f + 8) 14 2) ∧ 0 < x3row f 1 14 4 ∧ 0 < x3row f (f + 8) 14 3) ∧ 0 < x3row f 1 14 5 ∧ 0 < x3row f (f + 8) 14 4) ∧ 0 < x3row f 1 14 6 ∧ 0 < x3row f (f + 8) 14 5
  simp only [max_le_iff, sum_range_succ, sum_range_zero, x3cost, x3dz, zero_add, Nat.reduceAdd, Nat.reduceDiv, add_assoc] at h5
  refine ⟨c, fun z hz i j => tr_zero ((((h.1.2.2.1 f (by omega)).2.2.2 z (by rw [x3m, if_pos hf]; omega) i i.2).2 j j.2).resolve_right
    (hf.not_ge ·.1)), (congrArg dec h1).trans (by decide), fun z hz => (congrArg dec (h3 z hz)).trans (by decide),
    (congrArg dec h2).trans (by decide), ?_, ?_⟩ <;> rintro r (rfl | rfl) <;>
  · refine ⟨by simp [Fin.forall_fin_succ, row, h4, add_assoc], ?_⟩
    norm_num [Fin.sum_univ_succ, row, dZ, add_assoc]
    linarith

variable {Γ : Type} [AddCommGroup Γ] [Fintype Γ] [DecidableEq Γ] {a b : Γ}

theorem sobolev_of_facts (hw : Wide a b) (k : ℕ) (hk : k < 21) :
    Sobolev a b (if k < 20 then k else 4) (x3theta k) (if k < 20 then x3beta else 0) := by
  obtain ⟨h0, -, H⟩ := h.1.2.2.2.2
  --> h0 : 0 ≤ x3beta
  --> H : ∀ k < 21, (∀ z < x3m (k + 41) + 1, x3row (k + 41) z 15 0 = 127 ∧ 0 < x3w (k + 41) z 1) ∧ (x3row (k + 41) (x3first k) 15 4 = 0 ∧ 0 ≤ x3end (k + 41) (x3first k) (x3first k + 1) (if k < 20 then x3beta else 0)) ∧ x3row (k + 41) (x3last k) 15 4 = 1 ∧ 0 ≤ x3end (k + 41) (x3last k) (x3last k - 1) (if k < 20 then x3beta else 0)
  obtain ⟨h1, h2, h3⟩ := H k hk
  --> h1 : ∀ z < x3m (k + 41) + 1, x3row (k + 41) z 15 0 = 127 ∧ 0 < x3w (k + 41) z 1
  --> h2 : x3row (k + 41) (x3first k) 15 4 = 0 ∧ 0 ≤ x3end (k + 41) (x3first k) (x3first k + 1) (if k < 20 then x3beta else 0)
  --> h3 : x3row (k + 41) (x3last k) 15 4 = 1 ∧ 0 ≤ x3end (k + 41) (x3last k) (x3last k - 1) (if k < 20 then x3beta else 0)
  simp only [Nat.lt_succ_iff] at h1
  --> h1 : ∀ z ≤ x3m (k + 41), x3row (k + 41) z 15 0 = 127 ∧ 0 < x3w (k + 41) z 1
  have c := cert_of_facts h (f := k + 41) (by omega)
  --> c : Cert (row (k + 41)) (x3m (k + 41))
  have long : x3last k ≤ x3m (k + 41) := by rw [x3last, x3first, x3m]; /-> ⊢ ((if k < 20 then 3 else 2) + if k < 20 then k else 4) + 1 ≤ if k + 41 < 41 then k + 41 + 9 else if k + 41 < 61 then k + 41 - 34 else 9 -/ split_ifs <;> omega
  have key {z y s} (hz) := end_of_facts (y := y) (s := s) (c.pos z hz) (h1 z hz).2 (ite_nonneg (p := k < 20) h0 le_rfl)
  --> key : ∀ {z y s : ℕ}, z ≤ x3m (k + 41) → x3row (k + 41) z 15 4 = s ∧ 0 ≤ x3end (k + 41) z y (if k < 20 then x3beta else 0) → (row (k + 41) z).End (row (k + 41) y) (sideOf s) (x3w (k + 41) z 1 / x3w (k + 41) z 0) (if k < 20 then x3beta else 0)
  exact CorrCert.sobolev (z := x3first k) ⟨c, long, fun z hz => (congrArg dec (h1 z hz).1).trans (by decide),
    key (by rw [x3last] at long; omega) h2, key long h3⟩ hw

theorem contracts_of_facts (hw : Wide a b) : Contracts a b 4 (1 / 16) :=
  Sobolev.contracts (sobolev_of_facts h hw 20 (by simp)) (by linarith [h.1.2.2.2.2.2.1])

theorem mix_of_facts : Mix where
  crude := (Crude.bounds _ _ _).2 h.1.1
  mix _ _ _ _ _ _ hw := ⟨rankOne_of_certs (fun _ hf => ⟨_, wallCert_of_facts h hf⟩) hw, contracts_of_facts h hw⟩

end

end X3
end

section -- X3.Tilt
/-! The odds that a site above `τ` is empty, under any product tilt. -/
namespace X3
open Finset Function

noncomputable section
set_option maxHeartbeats 200000

section
variable {V : Type} [DecidableEq V] [Fintype V] (t : V → ℝ) (F : Finset V → ℝ)

/-- The mean of `F`, if each `x` is empty with probability `t x`. -/
def Et : ℝ := ∑ υ, (∏ x, if x ∈ υ then 1 - t x else t x) * F υ

theorem Et_update (x : V) (p : ℝ) :
    Et (update t x p) F = (1 - p) * Et t (fun υ => F (insert x υ)) + p * Et t fun υ => F (υ.erase x) := by
  simp only [Et, mul_sum, ← sum_add_distrib, Fintype.prod_eq_mul_prod_compl x]
  --> ⊢ ∑ x_1, ((if x ∈ x_1 then 1 - update t x p x else update t x p x) * ∏ x_2 ∈ {x}ᶜ, if x_2 ∈ x_1 then 1 - update t x p x_2 else update t x p x_2) * F x_1 = ∑ x_1, ((1 - p) * (((if x ∈ x_1 then 1 - t x else t x) * ∏ x ∈ {x}ᶜ, if x ∈ x_1 then 1 - t x else t x) * F (insert x x_1)) + p * (((if x ∈ x_1 then 1 - t x else t x) * ∏ x ∈ {x}ᶜ, if x ∈ x_1 then 1 - t x else t x) * F (x_1.erase x)))
  have e (y) (hy : y ∈ ({x}ᶜ : Finset V)) : y ≠ x := by simpa using hy
  refine le_antisymm ?_ ?_ <;>
  · refine sum_le_of_two x fun υ h => ?_
    simp +contextual only [tog, h, if_false, mem_insert, true_or, if_true, update_apply, e, false_or, insert_idem,
      erase_insert h, erase_eq_of_notMem h]
    linarith

theorem Et_mul (r : ℝ) : Et t (fun υ => r * F υ) = r * Et t F := by simp only [Et, mul_sum, mul_left_comm r]

theorem Et_sub (r : ℝ) (G : Finset V → ℝ) : Et t (fun υ => (1 - r * G υ) * F υ) = Et t F - r * Et t fun υ => G υ * F υ := by
  simp only [Et, mul_sum, ← sum_sub_distrib]; /-> ⊢ ∑ x, (∏ x_1, if x_1 ∈ x then 1 - t x_1 else t x_1) * ((1 - r * G x) * F x) = ∑ x, ((∏ x_1, if x_1 ∈ x then 1 - t x_1 else t x_1) * F x - r * ((∏ x_1, if x_1 ∈ x then 1 - t x_1 else t x_1) * (G x * F x))) -/ exact sum_congr rfl fun _ _ => by ring

theorem Et_cond (x : V) : Et t (fun υ => ind (x ∉ υ) * F υ) = t x * Et t fun υ => F (υ.erase x) := by
  simpa [Et] using Et_update t (fun υ => ind (x ∉ υ) * F υ) x (t x)

def pin (S B : Finset V) (x : V) : ℝ := if x ∈ B then 1 else if x ∈ S then 0 else 1 / 2

theorem Et_pin {S B : Finset V} (h : B ⊆ S) : Et (pin S B) F = (1 / 2) ^ #Sᶜ * ∑ υ with S \ υ = B, F υ := by
  simp only [sum_filter, ← ind_mul, mul_sum, ← mul_assoc]
  --> ⊢ Et (pin S B) F = ∑ x, (1 / 2) ^ #Sᶜ * ind (S \ x = B) * F x
  refine sum_congr rfl fun υ _ => congrArg (· * _) ?_
  --> υ : Finset V;  x✝ : υ ∈ univ
  --> ⊢ (∏ x, if x ∈ υ then 1 - pin S B x else pin S B x) = (1 / 2) ^ #Sᶜ * ind (S \ υ = B)
  trans ∏ x, (if x ∈ Sᶜ then 1 / 2 else 1) * ind (x ∈ S \ υ ↔ x ∈ B)
  --> ⊢ … = ∏ x, (if x ∈ Sᶜ then 1 / 2 else 1) * ind (x ∈ S \ υ ↔ x ∈ B)
  · refine prod_congr rfl fun x _ => ?_
    --> x : V;  x✝ : x ∈ univ
    --> ⊢ (if x ∈ υ then 1 - pin S B x else pin S B x) = (if x ∈ Sᶜ then 1 / 2 else 1) * ind (x ∈ S \ υ ↔ x ∈ B)
    have := @h x
    --> this : x ∈ B → x ∈ S
    by_cases x ∈ υ <;> by_cases x ∈ B <;> by_cases x ∈ S <;> simp_all [pin]
    --> h✝² : x ∈ υ;  h✝¹ : x ∉ B;  h✝ : x ∉ S  ⊢ 1 - 2⁻¹ = 2⁻¹
    norm_num
  --> ⊢ ∏ x, (if x ∈ Sᶜ then 1 / 2 else 1) * ind (x ∈ S \ υ ↔ x ∈ B) = (1 / 2) ^ #Sᶜ * ind (S \ υ = B)
  · simp only [prod_mul_distrib, prod_ind, prod_ite_mem, univ_inter, prod_const, mem_univ, true_imp_iff, Finset.ext_iff]

def Dn (B : Finset V) : ℝ := ∑ υ with B ⊆ υ, F υ

theorem Dn_eq (B : Finset V) : Dn F B = 2 ^ #Bᶜ * Et (pin B ∅) F := by simp [Et_pin, Dn]

theorem Dn_insert {B : Finset V} {x : V} (h : x ∉ B) :
    Dn F (insert x B) = 2 ^ #(insert x B)ᶜ * Et (pin B ∅) (fun υ => F (insert x υ)) ∧
    Dn F B = 2 ^ #(insert x B)ᶜ * (Et (pin B ∅) (fun υ => F (insert x υ)) + Et (pin B ∅) fun υ => F (υ.erase x)) := by
  have e : pin (insert x B) ∅ = update (pin B ∅) x 0 := by ext; /-> ⊢ pin (insert x B) ∅ x✝ = update (pin B ∅) x 0 x✝ -/ grind [pin]
  have := Et_update (pin B ∅) F x (pin B ∅ x)
  --> this : Et (update (pin B ∅) x (pin B ∅ x)) F = ((1 - pin B ∅ x) * Et (pin B ∅) fun υ => F (insert x υ)) + pin B ∅ x * Et (pin B ∅) fun υ => F (υ.erase x)
  rw [update_eq_self] at this
  --> this : Et (pin B ∅) F = …
  rw [Dn_eq, Dn_eq, e, Et_update, this, ← card_erase_add_one (mem_compl.2 h)]
  --> ⊢ (2 ^ #(insert x B)ᶜ * (((1 - 0) * …) + 0 * Et (pin B ∅) fun υ => F (υ.erase x)) = 2 ^ #(insert x B)ᶜ * Et (pin B ∅) fun υ => F (insert x υ)) ∧ 2 ^ (#(Bᶜ.erase x) + 1) * (((1 - pin B ∅ x) * Et (pin B ∅) fun υ => F (insert x υ)) + pin B ∅ x * Et (pin B ∅) fun υ => F (υ.erase x)) = …
  simp [pin, h]; /-> ⊢ 2 ^ (#Bᶜ - 1 + 1) * (((1 - 2⁻¹) * …) + 2⁻¹ * Et (pin B ∅) fun υ => F (υ.erase x)) = 2 ^ (#Bᶜ - 1) * … -/ ring

def Prob : Prop := ∀ x, 0 ≤ t x ∧ t x ≤ 1

omit [Fintype V] in
theorem prob_pin (S B : Finset V) : Prob (pin S B) := fun x => by rw [pin]; /-> ⊢ (0 ≤ if x ∈ B then 1 else if x ∈ S then 0 else 1 / 2) ∧ (if x ∈ B then 1 else if x ∈ S then 0 else 1 / 2) ≤ 1 -/ split_ifs <;> norm_num

omit [Fintype V] in
theorem pin_le (S : Finset V) (x) : pin S ∅ x ≤ 1 / 2 := by grind [pin]

variable {t F}

theorem Et_mono (ht : Prob t) {G : Finset V → ℝ} (h : ∀ υ, F υ ≤ G υ) : Et t F ≤ Et t G :=
  sum_le_sum fun υ _ => mul_le_mul_of_nonneg_left (h υ) (prod_nonneg fun x _ => by split_ifs <;> linarith [ht x])

theorem Et_pos (ht : Prob t) (h : ∀ υ, 0 < F υ) : 0 < Et t F :=
  sum_pos' (fun υ _ => mul_nonneg (prod_nonneg fun x _ => by split_ifs <;> linarith [ht x]) (h υ).le)
    ⟨({x | t x = 0} : Finset V), mem_univ _, mul_pos (prod_pos fun x _ => by
      --> ⊢ 0 < if x ∈ {x | t x = 0} then 1 - t x else t x
      rcases (ht x).1.eq_or_lt' with e | e; exacts [by simp [e], by simp [e, e.ne']]) (h _)⟩

theorem Et_nonneg (ht : Prob t) (h : ∀ υ, 0 ≤ F υ) : 0 ≤ Et t F := by simpa [Et] using Et_mono ht h

/-- A bound on what the probability `p` becomes if its odds are multiplied by `1 - κ`. -/
def drop (κ p : ℝ) : ℝ := p * (1 - κ + κ * p)

structure Up (κ : ℝ) (F : Finset V → ℝ) (S : Set V) : Prop where
  k0 : 0 ≤ κ
  k1 : 0 ≤ 1 - κ
  F0 : ∀ υ, 0 ≤ F υ
  le : ∀ x ∈ S, ∀ υ, F (υ.erase x) ≤ (1 - κ) * F (insert x υ)

namespace Up
variable {κ p q : ℝ} {S S' : Set V} (up : Up κ F S)
include up

section
omit [Fintype V]

theorem drop0 (h : 0 ≤ p) : 0 ≤ drop κ p := by have := up.k0; have := up.k1; rw [drop]; /-> this✝ : 0 ≤ κ;  this : 0 ≤ 1 - κ  ⊢ 0 ≤ p * (1 - κ + κ * p) -/ positivity

theorem drop_le (h : 0 ≤ p) (le : p ≤ q) : drop κ p ≤ drop κ q := by
  have := up.k0; have := up.k1; have := h.trans le; unfold drop; /-> this✝¹ : 0 ≤ κ;  this✝ : 0 ≤ 1 - κ;  this : 0 ≤ q  ⊢ p * (1 - κ + κ * p) ≤ q * (1 - κ + κ * q) -/ gcongr

theorem clause (h : p ≤ 1) : 0 ≤ 1 - drop κ (1 / 2) * p := by rw [drop]; /-> ⊢ 0 ≤ 1 - 1 / 2 * (1 - κ + κ * (1 / 2)) * p -/ nlinarith [up.k0, up.k1]

theorem sixth : 0 ≤ 1 - drop κ (1 / 2) ^ 6 := sub_nonneg.2 (pow_le_one₀ (up.drop0 one_half_pos.le) (by simpa using up.clause le_rfl))

omit up in
protected theorem insert (up : Up κ F .univ) (x) : Up κ (fun υ => F (insert x υ)) {x}ᶜ := ⟨up.k0, up.k1, fun _ => up.F0 _,
  fun y h υ => by simpa only [erase_insert_of_ne (Ne.symm h), insert_comm] using up.le y trivial (insert x υ)⟩

theorem mul {G : Finset V → ℝ} (G0 : ∀ υ, 0 ≤ G υ) (hS : S' ⊆ S) (h : ∀ x ∈ S', ∀ υ, G (erase υ x) ≤ G (insert x υ)) :
    Up κ (fun υ => G υ * F υ) S' := ⟨up.k0, up.k1, fun _ => mul_nonneg (G0 _) (up.F0 _), fun x hx υ =>
  (mul_le_mul (h x hx υ) (up.le x (hS hx) υ) (up.F0 _) (G0 _)).trans_eq (mul_left_comm ..)⟩

end

theorem one (ht : Prob t) {x : V} (hx : x ∈ S) : Et t (fun υ => ind (x ∉ υ) * F υ) ≤ drop κ (t x) * Et t F := by
  have e := Et_update t F x (t x)
  --> e : Et (update t x (t x)) F = ((1 - t x) * Et t fun υ => F (insert x υ)) + t x * Et t fun υ => F (υ.erase x)
  have h := sub_nonneg.2 ((Et_mono ht (up.le x hx)).trans_eq (Et_mul ..))
  --> h : 0 ≤ ((1 - κ) * Et t fun υ => F (insert x υ)) - Et t fun υ => F (υ.erase x)
  have h0 := mul_nonneg (ht x).1 (sub_nonneg.2 (ht x).2)
  --> h0 : 0 ≤ t x * (1 - t x)
  have h1 := mul_nonneg h0 (mul_nonneg up.k0 (ht x).1)
  --> h1 : 0 ≤ t x * (1 - t x) * (κ * t x)
  rw [update_eq_self] at e
  --> e : Et t F = ((1 - t x) * Et t fun υ => F (insert x υ)) + t x * Et t fun υ => F (υ.erase x)
  rw [Et_cond, e, drop]
  --> ⊢ (t x * Et t fun υ => F (υ.erase x)) ≤ t x * (1 - κ + κ * t x) * (((1 - t x) * Et t fun υ => F (insert x υ)) + t x * Et t fun υ => F (υ.erase x))
  linarith [mul_nonneg (add_nonneg h0 h1) h, mul_nonneg (mul_nonneg h1 up.k0) (Et_nonneg ht fun υ => up.F0 (insert x υ))]

end Up

variable {κ : ℝ} {S : Set V}

theorem Et_empty (ht : Prob t) (up : Up κ F S) {J : Type} {y : J → V} (hS : ∀ j, y j ∈ S) (hy : Injective y) (I : Finset J) :
    Et t (fun υ => ind (∀ j ∈ I, y j ∉ υ) * F υ) ≤ (∏ j ∈ I, drop κ (t (y j))) * Et t F := by
  classical
  induction I using Finset.induction_on with
  --> ⊢ (Et t fun υ => ind (∀ j ∈ ∅, y j ∉ υ) * F υ) ≤ (∏ j ∈ ∅, drop κ (t (y j))) * Et t F
  | empty => simp
  | insert j I hj ih =>
    --> j : J;  hj : j ∉ I
    --> ih : (Et t fun υ => ind (∀ j ∈ I, y j ∉ υ) * F υ) ≤ (∏ j ∈ I, drop κ (t (y j))) * Et t F
    --> ⊢ (Et t fun υ => ind (∀ j_1 ∈ insert j I, y j_1 ∉ υ) * F υ) ≤ (∏ j ∈ insert j I, drop κ (t (y j))) * Et t F
    simp only [forall_mem_insert, ind_and, mul_assoc, prod_insert hj]
    --> ⊢ (Et t fun υ => ind (y j ∉ υ) * (ind (∀ x ∈ I, y x ∉ υ) * F υ)) ≤ drop κ (t (y j)) * ((∏ j ∈ I, drop κ (t (y j))) * Et t F)
    refine ((up.mul (fun _ => ind_nonneg _) (Set.singleton_subset_iff.2 (hS j)) ?_).one ht rfl).trans
      (mul_le_mul_of_nonneg_left ih (up.drop0 (ht _).1))
    --> ⊢ ∀ x ∈ {y j}, ∀ (υ : Finset V), ind (∀ x_1 ∈ I, y x_1 ∉ υ.erase x) ≤ ind (∀ x_1 ∈ I, y x_1 ∉ insert x υ)
    rintro _ rfl υ
    --> υ : Finset V  ⊢ ind (∀ x ∈ I, y x ∉ υ.erase (y j)) ≤ ind (∀ x ∈ I, y x ∉ insert (y j) υ)
    exact ind_mono fun h i hi => by simpa [hy.eq_iff, ne_of_mem_of_not_mem hi hj] using h i hi

theorem harris (ht : Prob t) (up : Up κ F S) {ι J : Type} [Fintype J] {y : ι → J → V} (hS : ∀ i j, y i j ∈ S)
    (hy : ∀ i, Injective (y i)) (I : Finset ι) : (∏ i ∈ I, (1 - drop κ (1 / 2) * ∏ j, drop κ (t (y i j)))) * Et t F ≤
      Et t fun υ => (∏ i ∈ I, (1 - drop κ (1 / 2) * ind (∀ j, y i j ∉ υ))) * F υ := by
  classical
  have c0 := up.drop0 one_half_pos.le
  --> c0 : 0 ≤ drop κ (1 / 2)
  induction I using Finset.induction_on with
  --> ⊢ (∏ i ∈ ∅, …) * Et t F ≤ Et t fun υ => (∏ i ∈ ∅, …) * F υ
  | empty => simp
  | insert i I hi ih =>
    --> i : ι;  hi : i ∉ I
    --> ih : (∏ i ∈ I, (1 - drop κ (1 / 2) * ∏ j, drop κ (t (y i j)))) * Et t F ≤ Et t fun υ => (∏ i ∈ I, (1 - drop κ (1 / 2) * ind (∀ (j : J), y i j ∉ υ))) * F υ
    --> ⊢ (∏ i ∈ insert i I, …) * Et t F ≤ Et t fun υ => (∏ i ∈ insert i I, …) * F υ
    have h1 := Et_empty ht (up.mul (G := fun υ => ∏ i ∈ I, (1 - drop κ (1 / 2) * ind (∀ j, y i j ∉ υ)))
      (fun _ => prod_nonneg fun _ _ => up.clause (ind_le_one _)) subset_rfl fun x _ υ =>
        prod_le_prod (fun _ _ => up.clause (ind_le_one _)) fun i _ => by
          --> hi : i✝ ∉ I;  x : V;  x✝¹ : x ∈ S;  υ : Finset V;  x✝ : i ∈ I
          --> ⊢ 1 - drop κ (1 / 2) * ind (∀ (j : J), y i j ∉ υ.erase x) ≤ 1 - drop κ (1 / 2) * ind (∀ (j : J), y i j ∉ insert x υ)
          grw [ind_mono (q := ∀ j, y i j ∉ υ.erase x) (by simp +contextual)]) (hS i) (hy i) univ
    --> h1 : (Et t fun υ => ind (∀ j ∈ univ, y i j ∉ υ) * ((∏ i ∈ I, (1 - drop κ (1 / 2) * ind (∀ (j : J), y i j ∉ υ))) * F υ)) ≤ (∏ j, drop κ (t (y i j))) * Et t fun υ => (∏ i ∈ I, (1 - drop κ (1 / 2) * ind (∀ (j : J), y i j ∉ υ))) * F υ
    have h2 := up.clause (prod_le_one (s := univ) (fun j _ => up.drop0 (ht (y i j)).1) fun _ _ =>
      (up.drop_le (ht _).1 (ht _).2).trans (by simp [drop]))
    --> h2 : 0 ≤ 1 - drop κ (1 / 2) * ∏ i_1, drop κ (t (y i i_1))
    simp only [prod_insert hi, mul_assoc, Et_sub, mem_univ, true_imp_iff] at h1 ⊢
    --> h1 : (Et t fun υ => ind (∀ (j : J), y i j ∉ υ) * …) ≤ …
    --> ⊢ … * ((∏ i ∈ I, (1 - drop κ (1 / 2) * ∏ j, drop κ (t (y i j)))) * Et t F) ≤ (Et t fun υ => (∏ i ∈ I, …) * F υ) - drop κ (1 / 2) * Et t fun υ => ind (∀ (j : J), y i j ∉ υ) * ((∏ i ∈ I, (1 - drop κ (1 / 2) * ind (∀ (j : J), y i j ∉ υ))) * F υ)
    linarith [mul_le_mul_of_nonneg_left ih h2, mul_le_mul_of_nonneg_left h1 c0]

section
variable {J L : Type} [DecidableEq L] (lab : J → L) (y : J → V)

def setIn (z : J) (C : List (List J)) := C.filter (·.all (lab · ≠ lab z))
def setOut (z : J) (C : List (List J)) := C.map (·.filter (lab · ≠ lab z))
def blend (A B : ℚ) := A - 0.4979 * |A - B|

/-- The mean of `sat`, by a decision tree. This sees that the clauses share sites, which `harris` doesn't. -/
def tree : ℕ → List (List J) → ℚ
  | 0, _ => 0
  | _ + 1, [] => 1
  | n + 1, [] :: C => 0.5021 * tree n C
  | n + 1, (z :: K) :: C => blend (tree n (setIn lab z ((z :: K) :: C))) (tree n (setOut lab z ((z :: K) :: C)))

def sat (C : List (List J)) (υ : Finset V) : ℝ := (C.map fun K => 1 - 0.4979 * ind (∀ z ∈ K, y z ∉ υ)).prod

variable {lab y} (hy : ∀ z w, lab z = lab w ↔ y z = y w)
include hy

omit [Fintype V] in
theorem sat_split (z C υ) : sat y C υ = if y z ∈ υ then sat y (setIn lab z C) υ else sat y (setOut lab z C) υ := by
  simp only [sat, setIn, setOut, ne_eq, hy, List.map_map]
  --> ⊢ (List.map (fun K => 1 - 0.4979 * ind (∀ z ∈ K, y z ∉ υ)) C).prod = if y z ∈ υ then (List.map (fun K => 1 - 0.4979 * ind (∀ z ∈ K, y z ∉ υ)) (List.filter (fun x => x.all fun x => decide ¬y x = y z) C)).prod else (List.map ((fun K => 1 - 0.4979 * ind (∀ z ∈ K, y z ∉ υ)) ∘ fun x => List.filter (fun x => decide ¬y x = y z) x) C).prod
  split_ifs with h
  --> h : y z ∈ υ
  --> ⊢ (List.map (fun K => 1 - 0.4979 * ind (∀ z ∈ K, y z ∉ υ)) C).prod = (List.map (fun K => 1 - 0.4979 * ind (∀ z ∈ K, y z ∉ υ)) (List.filter (fun x => x.all fun x => decide ¬y x = y z) C)).prod
  · induction C with
    --> ⊢ (List.map … []).prod = (List.map … (List.filter … [])).prod
    | nil => rfl
    | cons K C ih =>
      --> K : List J
      --> ih : (List.map (fun K => 1 - 0.4979 * ind (∀ z ∈ K, y z ∉ υ)) C).prod = (List.map (fun K => 1 - 0.4979 * ind (∀ z ∈ K, y z ∉ υ)) (List.filter (fun x => x.all fun x => decide ¬y x = y z) C)).prod
      --> ⊢ (List.map … (K :: C)).prod = (List.map … (List.filter … (K :: C))).prod
      rw [List.filter_cons, List.map_cons, List.prod_cons, ih]
      --> ⊢ (1 - 0.4979 * ind (∀ z ∈ K, y z ∉ υ)) * (List.map … (List.filter … C)).prod = (List.map (fun K => 1 - 0.4979 * ind (∀ z ∈ K, y z ∉ υ)) (if (K.all fun x => decide ¬y x = y z) = true then K :: List.filter (fun x => x.all fun x => decide ¬y x = y z) C else List.filter (fun x => x.all fun x => decide ¬y x = y z) C)).prod
      split_ifs with H; /-> H : (K.all fun x => decide ¬y x = y z) = true  ⊢ … = (List.map … (K :: …)).prod -/ · rfl
      --> H : ¬(K.all fun x => decide ¬y x = y z) = true  ⊢ … = (List.map … (List.filter … C)).prod
      rw [ind_neg fun h' => H (List.all_eq_true.2 fun w hw => decide_eq_true fun e => h' w hw (e ▸ h))]; /-> ⊢ (1 - 0.4979 * 0) * … = … -/ ring
  --> h : y z ∉ υ
  --> ⊢ (List.map (fun K => 1 - 0.4979 * ind (∀ z ∈ K, y z ∉ υ)) C).prod = (List.map ((fun K => 1 - 0.4979 * ind (∀ z ∈ K, y z ∉ υ)) ∘ fun x => List.filter (fun x => decide ¬y x = y z) x) C).prod
  · exact congrArg _ (List.map_congr_left fun K _ => congrArg (1 - 0.4979 * ·) (ind_congr (forall_congr' fun w => by
      --> K : List J;  x✝ : K ∈ C;  w : J
      --> ⊢ w ∈ K → y w ∉ υ ↔ w ∈ (fun x => List.filter (fun x => decide ¬y x = y z) x) K → y w ∉ υ
      by_cases e : y w = y z <;> simp [hy, e, h])))

theorem tree_le (ht : Prob t) (half : ∀ z, drop κ (t (y z)) ≤ 0.4979) (n C) (up : Up κ F (y '' {z | z ∈ C.flatten})) :
    tree lab n C * Et t F ≤ Et t fun υ => sat y C υ * F υ := by
  fun_induction tree lab n C generalizing F with
  | case1 C =>
    --> ⊢ ↑0 * Et t F ≤ Et t fun υ => sat y C υ * F υ
    rw [Rat.cast_zero, zero_mul]
    --> ⊢ 0 ≤ Et t fun υ => sat y C υ * F υ
    exact Et_nonneg ht fun υ => mul_nonneg (List.prod_nonneg (List.forall_mem_map.2 fun _ _ => by grw [ind_le_one]; norm_num)) (up.F0 _)
  --> up : Up κ F (y '' {z | z ∈ [].flatten})  ⊢ ↑1 * Et t F ≤ Et t fun υ => sat y [] υ * F υ
  | case2 => simp [sat]
  | case3 n C ih =>
    --> ih : ∀ {F : Finset V → ℝ}, Up κ F (y '' {z | z ∈ C.flatten}) → ↑(tree lab n C) * Et t F ≤ Et t fun υ => sat y C υ * F υ
    --> up : Up κ F (y '' {z | z ∈ ([] :: C).flatten})
    --> ⊢ ↑(0.5021 * tree lab n C) * Et t F ≤ Et t fun υ => sat y ([] :: C) υ * F υ
    simp only [sat, List.map_cons, List.prod_cons, List.not_mem_nil, false_imp_iff, implies_true, ind_true, mul_assoc, Et_mul] at ih ⊢
    --> ih : ∀ {F : Finset V → ℝ}, Up κ F (y '' {z | z ∈ C.flatten}) → ↑(tree lab n C) * Et t F ≤ Et t fun υ => (List.map (fun K => 1 - 0.4979 * ind (∀ z ∈ K, y z ∉ υ)) C).prod * F υ
    --> ⊢ ↑(0.5021 * tree lab n C) * Et t F ≤ (1 - 0.4979 * 1) * Et t fun υ => (List.map (fun K => 1 - 0.4979 * ind (∀ z ∈ K, y z ∉ υ)) C).prod * F υ
    push_cast; /-> ⊢ 0.5021 * ↑(tree lab n C) * Et t F ≤ … -/ linarith [ih up]
  | case4 n z K C ih1 ih2 =>
    --> z : J;  K : List J
    --> ih1 : ∀ {F : Finset V → ℝ}, Up κ F (y '' {z_1 | z_1 ∈ (setIn lab z ((z :: K) :: C)).flatten}) → ↑(tree lab n (setIn lab z ((z :: K) :: C))) * Et t F ≤ Et t fun υ => sat y (setIn lab z ((z :: K) :: C)) υ * F υ
    --> ih2 : ∀ {F : Finset V → ℝ}, Up κ F (y '' {z_1 | z_1 ∈ (setOut lab z ((z :: K) :: C)).flatten}) → ↑(tree lab n (setOut lab z ((z :: K) :: C))) * Et t F ≤ Et t fun υ => sat y (setOut lab z ((z :: K) :: C)) υ * F υ
    --> up : Up κ F (y '' {z_1 | z_1 ∈ ((z :: K) :: C).flatten})
    --> ⊢ ↑(blend (tree lab n (setIn lab z ((z :: K) :: C))) (tree lab n (setOut lab z ((z :: K) :: C)))) * Et t F ≤ Et t fun υ => sat y ((z :: K) :: C) υ * F υ
    have h0 := (up.one ht ⟨z, by simp, rfl⟩).trans (mul_le_mul_of_nonneg_right (half z) (Et_nonneg ht up.F0))
    --> h0 : (Et t fun υ => ind (y z ∉ υ) * F υ) ≤ 0.4979 * Et t F
    generalize (z :: K) :: C = C at *
    --> ih1 : ∀ {F : Finset V → ℝ}, Up κ F (y '' {z_1 | z_1 ∈ (setIn lab z C).flatten}) → ↑(tree lab n (setIn lab z C)) * Et t F ≤ Et t fun υ => sat y (setIn lab z C) υ * F υ
    --> ih2 : ∀ {F : Finset V → ℝ}, Up κ F (y '' {z_1 | z_1 ∈ (setOut lab z C).flatten}) → ↑(tree lab n (setOut lab z C)) * Et t F ≤ Et t fun υ => sat y (setOut lab z C) υ * F υ
    --> up : Up κ F (y '' {z | z ∈ C.flatten})
    --> ⊢ ↑(blend (tree lab n (setIn lab z C)) (tree lab n (setOut lab z C))) * Et t F ≤ Et t fun υ => sat y C υ * F υ
    have key {C' : List (List J)} (h : ∀ w ∈ C'.flatten, w ∈ C.flatten ∧ lab w ≠ lab z) (g : Prop → ℝ) (g0 : ∀ p, 0 ≤ g p) :
        Up κ (fun υ => g (y z ∉ υ) * F υ) (y '' {z | z ∈ C'.flatten}) :=
      up.mul (fun _ => g0 _) (Set.image_mono fun w hw => (h w hw).1) (by
        --> C' : List (List J);  h : ∀ w ∈ C'.flatten, w ∈ C.flatten ∧ lab w ≠ lab z;  g : Prop → ℝ
        --> g0 : ∀ (p : Prop), 0 ≤ g p
        --> ⊢ ∀ x ∈ y '' {z | z ∈ C'.flatten}, ∀ (υ : Finset V), g (y z ∉ υ.erase x) ≤ g (y z ∉ insert x υ)
        rintro _ ⟨w, hw, rfl⟩ υ; /-> w : J;  hw : w ∈ {z | z ∈ C'.flatten};  υ : Finset V  ⊢ g (y z ∉ υ.erase (y w)) ≤ g (y z ∉ insert (y w) υ) -/ simp [← hy, (h w hw).2.symm])
    have h1 := ih1 (key (by
      --> ⊢ ∀ w ∈ (setIn lab z C).flatten, w ∈ C.flatten ∧ lab w ≠ lab z
      simp only [setIn, List.mem_flatten, List.mem_filter, List.all_eq_true, decide_eq_true_eq]
      --> ⊢ ∀ (w : J), (∃ l, (l ∈ C ∧ ∀ x ∈ l, lab x ≠ lab z) ∧ w ∈ l) → (∃ l ∈ C, w ∈ l) ∧ lab w ≠ lab z
      exact fun w ⟨K, h, hw⟩ => ⟨⟨K, h.1, hw⟩, h.2 w hw⟩) (1 - 1 * ind ·) fun _ => by simp [ind_le_one])
    --> h1 : (↑(tree lab n (setIn lab z C)) * Et t fun υ => (1 - 1 * ind (y z ∉ υ)) * F υ) ≤ Et t fun υ => sat y (setIn lab z C) υ * ((1 - 1 * ind (y z ∉ υ)) * F υ)
    have h2 := ih2 (key (by clear * -; grind [setOut]) ind ind_nonneg)
    --> h2 : (↑(tree lab n (setOut lab z C)) * Et t fun υ => ind (y z ∉ υ) * F υ) ≤ Et t fun υ => sat y (setOut lab z C) υ * (ind (y z ∉ υ) * F υ)
    refine le_trans ?_ ((add_le_add h1 h2).trans_eq ?_)
    --> ⊢ … ≤ (↑(tree lab n (setIn lab z C)) * Et t fun υ => (1 - 1 * ind (y z ∉ υ)) * F υ) + ↑(tree lab n (setOut lab z C)) * Et t fun υ => ind (y z ∉ υ) * F υ
    · rw [Et_sub, blend]; push_cast
      --> ⊢ (↑(tree lab n (setIn lab z C)) - 0.4979 * |↑(tree lab n (setIn lab z C)) - ↑(tree lab n (setOut lab z C))|) * Et t F ≤ ↑(tree lab n (setIn lab z C)) * (Et t F - 1 * Et t fun υ => ind (y z ∉ υ) * F υ) + …
      set δ : ℝ := tree lab n (setIn lab z C) - tree lab n (setOut lab z C)
      --> ⊢ (↑(tree lab n (setIn lab z C)) - 0.4979 * |δ|) * Et t F ≤ …
      linarith [mul_le_mul (le_abs_self δ) h0 (Et_nonneg ht fun _ => mul_nonneg (ind_nonneg _) (up.F0 _)) (abs_nonneg _)]
    --> ⊢ ((Et t fun υ => sat y (setIn lab z C) υ * ((1 - 1 * ind (y z ∉ υ)) * F υ)) + Et t fun υ => sat y (setOut lab z C) υ * (ind (y z ∉ υ) * F υ)) = Et t fun υ => sat y C υ * F υ
    · simp only [Et, ← sum_add_distrib, sat_split hy z C]
      --> ⊢ ∑ x, ((∏ x_1, if x_1 ∈ x then 1 - t x_1 else t x_1) * (sat y (setIn lab z C) x * ((1 - 1 * ind (y z ∉ x)) * F x)) + (∏ x_1, if x_1 ∈ x then 1 - t x_1 else t x_1) * (sat y (setOut lab z C) x * (ind (y z ∉ x) * F x))) = ∑ x, (∏ x_1, if x_1 ∈ x then 1 - t x_1 else t x_1) * ((if y z ∈ x then sat y (setIn lab z C) x else sat y (setOut lab z C) x) * F x)
      exact sum_congr rfl fun υ _ => by by_cases h : y z ∈ υ <;> simp [h]

end

theorem Dn_anti (F0 : ∀ υ, 0 ≤ F υ) : Antitone (Dn F) := fun _ _ h =>
  sum_le_sum_of_subset_of_nonneg (monotone_filter_right _ fun _ _ => h.trans) fun _ _ _ => F0 _

theorem Dn_half (up : Up κ F .univ) {Y Y' : Finset V} {x : V} {p : Prop}
    (h : ∀ z ∈ Y', z ∈ Y ∨ p ∧ z = x) : (1 - drop κ (1 / 2) * ind p) * Dn F Y ≤ Dn F Y' := by
  by_cases H : p ∧ x ∉ Y
  --> H : p ∧ x ∉ Y
  · obtain ⟨e1, e2⟩ := Dn_insert F H.2
    --> e1 : Dn F (insert x Y) = 2 ^ #(insert x Y)ᶜ * Et (pin Y ∅) fun υ => F (insert x υ)
    --> e2 : Dn F Y = 2 ^ #(insert x Y)ᶜ * ((Et (pin Y ∅) fun υ => F (insert x υ)) + Et (pin Y ∅) fun υ => F (υ.erase x))
    grw [← Dn_anti up.F0 (show Y' ⊆ insert x Y by grind), ind_pos H.1, e1, e2, mul_left_comm]
    --> ⊢ 2 ^ #(insert x Y)ᶜ * ((1 - drop κ (1 / 2) * 1) * ((Et (pin Y ∅) fun υ => F (insert x υ)) + Et (pin Y ∅) fun υ => F (υ.erase x))) ≤ 2 ^ #(insert x Y)ᶜ * Et (pin Y ∅) fun υ => F (insert x υ)
    have e := Et_update (pin Y ∅) F x (pin Y ∅ x)
    --> e : Et (update (pin Y ∅) x (pin Y ∅ x)) F = ((1 - pin Y ∅ x) * Et (pin Y ∅) fun υ => F (insert x υ)) + pin Y ∅ x * Et (pin Y ∅) fun υ => F (υ.erase x)
    have := up.one (prob_pin Y ∅) (Set.mem_univ x)
    --> this : (Et (pin Y ∅) fun υ => ind (x ∉ υ) * F υ) ≤ drop κ (pin Y ∅ x) * Et (pin Y ∅) F
    rw [update_eq_self] at e
    --> e : Et (pin Y ∅) F = …
    rw [Et_cond, e, show pin Y ∅ x = 1 / 2 by simp [pin, H.2]] at this
    --> this : (1 / 2 * Et (pin Y ∅) fun υ => F (υ.erase x)) ≤ drop κ (1 / 2) * (((1 - 1 / 2) * Et (pin Y ∅) fun υ => F (insert x υ)) + 1 / 2 * Et (pin Y ∅) fun υ => F (υ.erase x))
    gcongr _ * ?_; /-> ⊢ (1 - drop κ (1 / 2) * 1) * … ≤ … -/ linarith
  --> H : ¬(p ∧ x ∉ Y)
  · exact (mul_le_of_le_one_left (sum_nonneg fun _ _ => up.F0 _) (by linarith [mul_nonneg (up.drop0 one_half_pos.le) (ind_nonneg p)])).trans
      (Dn_anti up.F0 (show Y' ⊆ Y by grind))

theorem Dn_halves (up : Up κ F .univ) {Y Y' : Finset V} {ι : Type} {x : ι → V} {p : ι → Prop} {I : Finset ι}
    (h : ∀ z ∈ Y', z ∈ Y ∨ ∃ i ∈ I, p i ∧ z = x i) : (∏ i ∈ I, (1 - drop κ (1 / 2) * ind (p i))) * Dn F Y ≤ Dn F Y' := by
  classical
  induction I using Finset.induction_on generalizing Y' with
  --> h : ∀ z ∈ Y', z ∈ Y ∨ ∃ i ∈ ∅, p i ∧ z = x i
  --> ⊢ (∏ i ∈ ∅, (1 - drop κ (1 / 2) * ind (p i))) * Dn F Y ≤ Dn F Y'
  | empty => simpa using Dn_anti up.F0 (show Y' ⊆ Y by grind)
  | insert i I hi ih =>
    --> i : ι;  hi : i ∉ I
    --> ih : ∀ {Y' : Finset V}, (∀ z ∈ Y', z ∈ Y ∨ ∃ i ∈ I, p i ∧ z = x i) → (∏ i ∈ I, (1 - drop κ (1 / 2) * ind (p i))) * Dn F Y ≤ Dn F Y'
    --> h : ∀ z ∈ Y', z ∈ Y ∨ ∃ i_1 ∈ insert i I, p i_1 ∧ z = x i_1
    --> ⊢ (∏ i ∈ insert i I, (1 - drop κ (1 / 2) * ind (p i))) * Dn F Y ≤ Dn F Y'
    rw [prod_insert hi, mul_assoc]
    --> ⊢ (1 - drop κ (1 / 2) * ind (p i)) * ((∏ x ∈ I, (1 - drop κ (1 / 2) * ind (p x))) * Dn F Y) ≤ Dn F Y'
    exact (mul_le_mul_of_nonneg_left (ih (Y' := {z ∈ Y' | ¬(p i ∧ z = x i)}) (by clear ih; grind)) (up.clause (ind_le_one _))).trans
      (Dn_half up (x := x i) (by clear ih; /-> ⊢ ∀ z ∈ Y', z ∈ {z ∈ Y' | ¬(p i ∧ z = x i)} ∨ p i ∧ z = x i -/ grind))

end

variable {Γ : Type} [AddCommGroup Γ] (a b : Γ)

def offZ : Fin 5 → ℤ × ℤ := ![(0, 0), (1, 0), (-1, 0), (0, 1), (0, -1)]

def off (i : Fin 5) : Γ := (offZ i).1 • a + (offZ i).2 • b

/-- The other sites of the plus in which `x` is site `i`. -/
def nbr (x : Γ) (i : Fin 5) (j : Fin 4) : Γ := x - off a b i + off a b (i.succAbove j)

variable {a b} (hw : Wide a b)
include hw

theorem off_add {i j k l} (h : off a b i + off a b j = off a b k + off a b l) : offZ i + offZ j = offZ k + offZ l := by
  refine sub_eq_zero.1 (Prod.ext_iff.2 (hw _ _ ?_ ?_ ?_))
  --> ⊢ |(offZ i + offZ j - (offZ k + offZ l)).1| ≤ 4
  iterate 2 clear h hw; revert i j k l; decide +kernel
  --> ⊢ (offZ i + offZ j - (offZ k + offZ l)).1 • a + (offZ i + offZ j - (offZ k + offZ l)).2 • b = 0
  simp only [off, Prod.fst_sub, Prod.fst_add, Prod.snd_sub, Prod.snd_add] at h ⊢
  --> h : (offZ i).1 • a + (offZ i).2 • b + ((offZ j).1 • a + (offZ j).2 • b) = (offZ k).1 • a + (offZ k).2 • b + ((offZ l).1 • a + (offZ l).2 • b)
  --> ⊢ ((offZ i).1 + (offZ j).1 - ((offZ k).1 + (offZ l).1)) • a + ((offZ i).2 + (offZ j).2 - ((offZ k).2 + (offZ l).2)) • b = 0
  linear_combination (norm := module) h

theorem off_inj : Injective (off a b) := fun i j h =>
  (by decide : Injective offZ) (add_left_cancel (off_add hw (congrArg (off a b 0 + ·) h)))

theorem nbr_inj (x : Γ) (i : Fin 5) : Injective (nbr a b x i) :=
  (add_right_injective _).comp ((off_inj hw).comp Fin.succAbove_right_injective)

theorem nbr_ne (x : Γ) (i j) : nbr a b x i j ≠ x := by
  simp [nbr, ← eq_sub_iff_add_eq, (off_inj hw).eq_iff]

variable [Fintype Γ] [DecidableEq Γ]

omit hw in
theorem mem_plus' {τ : Finset Γ} {x : Γ} : x ∈ plus a b τ ↔ ∀ i, x + off a b i ∉ τ := by
  simp [mem_plus, Fin.forall_fin_succ, off, offZ, sub_eq_add_neg]

variable (a b) in
/-- The unnormalised law of the layer above `τ`. -/
def law (τ υ : Finset Γ) : ℝ := Phi a b (τ, υ)

section
omit hw
variable (a b) (τ : Finset Γ)

theorem law_pos (υ) : 0 < law a b τ υ := Phi_pos ..
theorem law_nonneg (υ) : 0 ≤ law a b τ υ := (Phi_pos ..).le
theorem law_mono : Monotone (law a b τ) := fun _ _ h => Phi_mono a b ⟨le_rfl, h⟩
theorem Dn_pos (B) : 0 < Dn (law a b τ) B := sum_pos (fun _ _ => Phi_pos ..) ⟨B, by simp⟩

theorem law_eq (υ) : law a b τ υ = Dn (law a b υ) (plus a b υ \ τ) / Lam a b :=
  eq_div_of_mul_eq (Lam_pos a b).ne' ((mul_comm ..).trans (Lam_mul_Phi' ..))

end

section
variable {κ : ℝ} (up : ∀ τ, Up κ (law a b τ) .univ)
include up

theorem law_lower {τ : Finset Γ} {x : Γ} {I : Finset (Fin 5)} (hI : ∀ i, x - off a b i ∉ τ → i ∈ I) (υ : Finset Γ) :
    (1 - drop κ (1 / 2) ^ 6) * ((∏ i ∈ I, (1 - drop κ (1 / 2) * ind (∀ j, nbr a b x i j ∉ υ))) * law a b τ (insert x υ)) ≤ law a b τ (υ.erase x) := by
  have hL := Lam_pos a b
  --> hL : 0 < Lam a b
  have c0 := (up τ).drop0 one_half_pos.le
  --> c0 : 0 ≤ drop κ (1 / 2)
  have h1 (ζ) : (1 - drop κ (1 / 2) * ind (x ∈ plus a b ζ)) * law a b (insert x υ) ζ ≤ law a b (υ.erase x) ζ := by
    grw [law_eq, law_eq, ← mul_div_assoc, Dn_half (up ζ) (x := x)]
    --> ⊢ ∀ z ∈ plus a b ζ \ υ.erase x, z ∈ plus a b ζ \ insert x υ ∨ x ∈ plus a b ζ ∧ z = x
    grind
  have h2 (Y) : (1 - drop κ (1 / 2) ^ 6) * Dn (law a b (insert x υ)) Y ≤ Dn (law a b (υ.erase x)) Y := by
    have h2 := Et_empty (prob_pin Y ∅) (up (insert x υ)) (fun _ => trivial) ((add_right_injective x).comp (off_inj hw)) univ
    --> h2 : (Et (pin Y ∅) fun υ_1 => ind (∀ j ∈ univ, ((fun x_1 => x + x_1) ∘ off a b) j ∉ υ_1) * law a b (insert x υ) υ_1) ≤ (∏ j, drop κ (pin Y ∅ (((fun x_1 => x + x_1) ∘ off a b) j))) * Et (pin Y ∅) (law a b (insert x υ))
    have h3 := Et_pos (prob_pin Y ∅) (law_pos a b (insert x υ))
    --> h3 : 0 < Et (pin Y ∅) (law a b (insert x υ))
    simp only [mem_univ, true_imp_iff, comp_apply, ← mem_plus'] at h2
    --> h2 : (Et (pin Y ∅) fun υ_1 => ind (x ∈ plus a b υ_1) * law a b (insert x υ) υ_1) ≤ (∏ x_1, drop κ (pin Y ∅ (x + off a b x_1))) * Et (pin Y ∅) (law a b (insert x υ))
    grw [Dn_eq, Dn_eq, ← Et_mono (prob_pin _ _) h1, Et_sub, h2, prod_le_prod (g := fun _ => drop κ (1 / 2))
      (fun _ _ => (up τ).drop0 (prob_pin _ _ _).1) fun _ _ => (up τ).drop_le (prob_pin _ _ _).1 (pin_le ..), Fin.prod_const]
    --> ⊢ (1 - drop κ (1 / 2) ^ 6) * (2 ^ #Yᶜ * Et (pin Y ∅) (law a b (insert x υ))) ≤ 2 ^ #Yᶜ * (Et (pin Y ∅) (law a b (insert x υ)) - drop κ (1 / 2) * (drop κ (1 / 2) ^ 5 * Et (pin Y ∅) (law a b (insert x υ))))
    linarith
  have := (up τ).sixth
  --> this : 0 ≤ 1 - drop κ (1 / 2) ^ 6
  grw [law_eq, law_eq, ← h2, ← mul_div_assoc, mul_div_assoc (1 - _ ^ 6 : ℝ),
    Dn_halves (up _) (x := (x - off a b ·))]
  --> ⊢ ∀ z ∈ plus a b (υ.erase x) \ τ, z ∈ plus a b (insert x υ) \ τ ∨ ∃ i ∈ I, (∀ (j : Fin 4), nbr a b x i j ∉ υ) ∧ z = x - off a b i
  simp only [mem_sdiff, mem_plus']
  --> ⊢ ∀ (z : Γ), (∀ (i : Fin 5), z + off a b i ∉ υ.erase x) ∧ z ∉ τ → (∀ (i : Fin 5), z + off a b i ∉ insert x υ) ∧ z ∉ τ ∨ …
  rintro z ⟨h, hz⟩
  --> z : Γ;  h : ∀ (i : Fin 5), z + off a b i ∉ υ.erase x;  hz : z ∉ τ
  by_cases H : ∃ i, z + off a b i = x
  --> H : ∃ i, z + off a b i = x
  · obtain ⟨i, rfl⟩ := H
    --> i : Fin 5;  hI : ∀ (i_1 : Fin 5), z + off a b i - off a b i_1 ∉ τ → i_1 ∈ I
    --> h1 : ∀ (ζ : Finset Γ), (1 - drop κ (1 / 2) * ind (z + off a b i ∈ plus a b ζ)) * law a b (insert (z + off a b i) υ) ζ ≤ law a b (υ.erase (z + off a b i)) ζ
    --> h2 : ∀ (Y : Finset Γ), (1 - drop κ (1 / 2) ^ 6) * Dn (law a b (insert (z + off a b i) υ)) Y ≤ Dn (law a b (υ.erase (z + off a b i))) Y
    --> h : ∀ (i_1 : Fin 5), z + off a b i_1 ∉ υ.erase (z + off a b i)
    --> ⊢ (∀ (i_1 : Fin 5), z + off a b i_1 ∉ insert (z + off a b i) υ) ∧ z ∉ τ ∨ ∃ i_1 ∈ I, (∀ (j : Fin 4), nbr a b (z + off a b i) i_1 j ∉ υ) ∧ z = z + off a b i - off a b i_1
    exact .inr ⟨i, hI i (by simpa), fun j hj => h (i.succAbove j) (by
      --> j : Fin 4;  hj : nbr a b (z + off a b i) i j ∈ υ
      --> ⊢ z + off a b (i.succAbove j) ∈ υ.erase (z + off a b i)
      simpa only [nbr, add_sub_cancel_right] using mem_erase.2 ⟨nbr_ne hw _ i j, hj⟩), by simp⟩
  --> H : ¬∃ i, z + off a b i = x
  · exact .inl ⟨fun i => by simpa [not_exists.1 H i] using h i, hz⟩

theorem odds_lower {t : Γ → ℝ} (ht : Prob t) {τ : Finset Γ} {x : Γ} {I : Finset (Fin 5)} (hI : ∀ i, x - off a b i ∉ τ → i ∈ I) :
    (1 - drop κ (1 / 2) ^ 6) * (∏ i ∈ I, (1 - drop κ (1 / 2) * ∏ j, drop κ (t (nbr a b x i j)))) * Et t (fun υ => law a b τ (insert x υ)) ≤
      Et t fun υ => law a b τ (υ.erase x) := by
  grw [← Et_mono ht (law_lower hw up hI), Et_mul, mul_assoc, harris ht (S := {x}ᶜ) ((up τ).insert x) (nbr_ne hw x) (nbr_inj hw x)]
  --> ⊢ 0 ≤ 1 - drop κ (1 / 2) ^ 6
  exact (up τ).sixth

end

omit hw in
theorem Dn_insert_le {τ Y : Finset Γ} {x : Γ} (h : x ∉ Y) {R q : ℝ} (q0 : 0 ≤ q)
    (H : R * Et (pin Y ∅) (fun υ => law a b τ (insert x υ)) ≤ Et (pin Y ∅) fun υ => law a b τ (υ.erase x)) (hq : 1 ≤ q * (1 + R)) :
    Dn (law a b τ) (insert x Y) ≤ q * Dn (law a b τ) Y := by
  grw [(Dn_insert _ h).1, (Dn_insert _ h).2, mul_left_comm, ← H]
  --> ⊢ (2 ^ #(insert x Y)ᶜ * Et (pin Y ∅) fun υ => law a b τ (insert x υ)) ≤ 2 ^ #(insert x Y)ᶜ * (q * ((Et (pin Y ∅) fun υ => law a b τ (insert x υ)) + R * Et (pin Y ∅) fun υ => law a b τ (insert x υ)))
  gcongr; /-> ⊢ … ≤ q * ((Et (pin Y ∅) fun υ => law a b τ (insert x υ)) + …) -/ nlinarith [Et_pos (prob_pin Y ∅) fun υ => law_pos a b τ (insert x υ)]

omit hw in
theorem up_zero (τ) : Up 0 (law a b τ) .univ :=
  ⟨le_rfl, by simp, law_nonneg a b τ, fun x _ υ => by simpa using law_mono a b τ ((erase_subset x υ).trans (subset_insert x υ))⟩

omit hw in
theorem drop_zero (p) : drop 0 p = p := by simp [drop]

theorem Dn_crude (τ : Finset Γ) {Y : Finset Γ} {x : Γ} (h : x ∉ Y) :
    Dn (law a b τ) (insert x Y) ≤ 0.5436 * Dn (law a b τ) Y := by
  refine Dn_insert_le h (by norm_num) (odds_lower hw up_zero (prob_pin _ _) fun i _ => mem_univ i) ?_
  --> ⊢ 1 ≤ 0.5436 * (1 + (1 - drop 0 (1 / 2) ^ 6) * ∏ i, (1 - drop 0 (1 / 2) * ∏ j, drop 0 (pin Y ∅ (nbr a b x i j))))
  simp only [drop_zero]
  --> ⊢ 1 ≤ 0.5436 * (1 + (1 - (1 / 2) ^ 6) * ∏ x_1, (1 - 1 / 2 * ∏ x_2, pin Y ∅ (nbr a b x x_1 x_2)))
  grw [← prod_le_prod (f := fun _ => 31 / 32) (by norm_num) fun i _ => ?_, Fin.prod_const]
  --> ⊢ 1 ≤ 0.5436 * (1 + (1 - (1 / 2) ^ 6) * (31 / 32) ^ 5)
  · norm_num
  --> i : Fin 5;  x✝ : i ∈ univ  ⊢ 31 / 32 ≤ 1 - 1 / 2 * ∏ x_1, pin Y ∅ (nbr a b x i x_1)
  · grw [prod_le_prod (fun _ _ => (prob_pin _ _ _).1) fun _ _ => pin_le ..]
    --> ⊢ 31 / 32 ≤ 1 - 1 / 2 * ∏ i, 1 / 2
    norm_num

def oddsAt (l : Fin 5) (I : List (Fin 5)) : ℚ := (1 - (1 / 2) ^ 6) * ∏ i ∈ {l}ᶜ,
  (1 - 1 / 2 * ∏ j : Fin 4, if ∀ m, offZ l + offZ (i.succAbove j) = offZ i + offZ m → m ∈ I then 1 / 2 else 1)

def likely : List (Fin 5) → ℚ
  | [] => 1
  | l :: I => oddsAt l I / (1 + oddsAt l I) * likely I

theorem plus_likely {τ : Finset Γ} {x : Γ} (hx : x ∈ τ) {I : List (Fin 5)} (hI : I.Nodup ∧ ∀ K ∈ I.tails, 0 ≤ likely K ∧ ∀ l, 0 ≤ oddsAt l K)
    {t : Γ → ℝ} (ht : Prob t) (h1 : ∀ i ∈ I, t (x + off a b i) = 1 / 2) (h2 : ∀ z, (∀ i, z ≠ x + off a b i) → t z ≤ 1 / 2) :
    likely I * Et t (law a b τ) ≤ Et t fun υ => ind (∀ i ∈ I, x + off a b i ∉ υ) * law a b τ υ := by
  induction I generalizing t with
  --> hI : [].Nodup ∧ ∀ K ∈ [].tails, 0 ≤ likely K ∧ ∀ (l : Fin 5), 0 ≤ oddsAt l K
  --> h1 : ∀ i ∈ [], t (x + off a b i) = 1 / 2
  --> ⊢ ↑(likely []) * Et t (law a b τ) ≤ Et t fun υ => ind (∀ i ∈ [], x + off a b i ∉ υ) * law a b τ υ
  | nil => simp [likely]
  | cons l I ih =>
    --> l : Fin 5
    --> ih : (I.Nodup ∧ ∀ K ∈ I.tails, 0 ≤ likely K ∧ ∀ (l : Fin 5), 0 ≤ oddsAt l K) → ∀ {t : Γ → ℝ}, Prob t → (∀ i ∈ I, t (x + off a b i) = 1 / 2) → (∀ (z : Γ), (∀ (i : Fin 5), z ≠ x + off a b i) → t z ≤ 1 / 2) → ↑(likely I) * Et t (law a b τ) ≤ Et t fun υ => ind (∀ i ∈ I, x + off a b i ∉ υ) * law a b τ υ
    --> hI : (l :: I).Nodup ∧ ∀ K ∈ (l :: I).tails, 0 ≤ likely K ∧ ∀ (l : Fin 5), 0 ≤ oddsAt l K
    --> h1 : ∀ i ∈ l :: I, t (x + off a b i) = 1 / 2
    --> ⊢ ↑(likely (l :: I)) * Et t (law a b τ) ≤ Et t fun υ => ind (∀ i ∈ l :: I, x + off a b i ∉ υ) * law a b τ υ
    simp only [List.tails, List.nodup_cons, List.forall_mem_cons] at h1 hI
    --> h1 : t (x + off a b l) = 1 / 2 ∧ ∀ x_1 ∈ I, t (x + off a b x_1) = 1 / 2
    --> hI : (l ∉ I ∧ I.Nodup) ∧ (0 ≤ likely (l :: I) ∧ ∀ (l_1 : Fin 5), 0 ≤ oddsAt l_1 (l :: I)) ∧ ∀ x ∈ I.tails, 0 ≤ likely x ∧ ∀ (l : Fin 5), 0 ≤ oddsAt l x
    have ih := ih ⟨hI.1.2, hI.2.2⟩ (t := update t (x + off a b l) 1) (fun z => by have := ht z; clear ih hI; /-> z : Γ;  this : 0 ≤ t z ∧ t z ≤ 1  ⊢ 0 ≤ update t (x + off a b l) 1 z ∧ update t (x + off a b l) 1 z ≤ 1 -/ grind)
      (fun i hi => by rw [update_of_ne (by simp [(off_inj hw).eq_iff, ne_of_mem_of_not_mem hi hI.1.1]), h1.2 i hi])
      fun z hz => by rw [update_of_ne (hz l)]; /-> z : Γ;  hz : ∀ (i : Fin 5), z ≠ x + off a b i  ⊢ t z ≤ 1 / 2 -/ exact h2 z hz
    --> ih : ↑(likely I) * Et (update t (x + off a b l) 1) (law a b τ) ≤ Et (update t (x + off a b l) 1) …
    have e := Et_update t (law a b τ) (x + off a b l) (t (x + off a b l))
    --> e : Et (update t (x + off a b l) (t (x + off a b l))) (law a b τ) = ((1 - t (x + off a b l)) * Et t fun υ => law a b τ (insert (x + off a b l) υ)) + t (x + off a b l) * Et t fun υ => law a b τ (υ.erase (x + off a b l))
    have h4 := odds_lower hw up_zero ht (τ := τ) (x := x + off a b l) (I := {l}ᶜ) fun i hi => by
      --> i : Fin 5;  hi : x + off a b l - off a b i ∉ τ  ⊢ i ∈ {l}ᶜ
      rw [mem_compl, mem_singleton]; rintro rfl; simp [hx] at hi
    --> h4 : (((1 - drop 0 (1 / 2) ^ 6) * ∏ i ∈ {l}ᶜ, (1 - drop 0 (1 / 2) * ∏ j, drop 0 (t (nbr a b (x + off a b l) i j)))) * Et t fun υ => law a b τ (insert (x + off a b l) υ)) ≤ Et t fun υ => law a b τ (υ.erase (x + off a b l))
    replace h4 := (mul_le_mul_of_nonneg_right (b := (oddsAt l I : ℝ)) ?_ (Et_nonneg ht fun _ => law_nonneg ..)).trans h4
    --> h4 : (↑(oddsAt l I) * Et t fun x_1 => law a b τ (insert (x + off a b l) x_1)) ≤ …
    · obtain ⟨p0, o0⟩ := hI.2.2 I (by simp)
      --> p0 : 0 ≤ likely I;  o0 : ∀ (l : Fin 5), 0 ≤ oddsAt l I
      have p0 := Rat.cast_nonneg (K := ℝ).2 p0
      --> p0 : 0 ≤ ↑(likely I)
      have o0 := Rat.cast_nonneg (K := ℝ).2 (o0 l)
      --> o0 : 0 ≤ ↑(oddsAt l I)
      rw [update_eq_self] at e
      --> e : Et t (law a b τ) = …
      simp only [List.forall_mem_cons, ind_and, mul_assoc, Et_cond, Et_update, sub_self, zero_mul, zero_add, one_mul,
        likely, e, h1.1] at ih ⊢
      --> ih : (↑(likely I) * Et t fun υ => law a b τ (υ.erase (x + off a b l))) ≤ Et t fun υ => ind (∀ i ∈ I, x + off a b i ∉ υ.erase (x + off a b l)) * law a b τ (υ.erase (x + off a b l))
      --> ⊢ ↑(oddsAt l I / (1 + oddsAt l I) * likely I) * (((1 - 1 / 2) * Et t fun υ => law a b τ (insert (x + off a b l) υ)) + 1 / 2 * Et t fun υ => law a b τ (υ.erase (x + off a b l))) ≤ 1 / 2 * Et t fun υ => ind (∀ x_1 ∈ I, x + off a b x_1 ∉ υ.erase (x + off a b l)) * law a b τ (υ.erase (x + off a b l))
      grw [← ih]; push_cast; field_simp
      --> ⊢ ↑(oddsAt l I) * ↑(likely I) * (((2 - 1) * …) + …) ≤ (1 + ↑(oddsAt l I)) * ↑(likely I) * Et t fun υ => law a b τ (υ.erase (x + off a b l))
      linarith [mul_le_mul_of_nonneg_left h4 p0]
    --> ⊢ ↑(oddsAt l I) ≤ (1 - drop 0 (1 / 2) ^ 6) * ∏ i ∈ {l}ᶜ, (1 - drop 0 (1 / 2) * ∏ j, drop 0 (t (nbr a b (x + off a b l) i j)))
    · simp only [drop_zero, oddsAt]; push_cast [apply_ite Rat.cast]
      --> ⊢ (1 - (1 / 2) ^ 6) * ∏ x ∈ {l}ᶜ, (1 - 1 / 2 * ∏ x_1, if ∀ (m : Fin 5), offZ l + offZ (x.succAbove x_1) = offZ x + offZ m → m ∈ I then 1 / 2 else 1) ≤ (1 - (1 / 2) ^ 6) * ∏ x_1 ∈ {l}ᶜ, (1 - 1 / 2 * ∏ x_2, t (nbr a b (x + off a b l) x_1 x_2))
      gcongr with i _ j
      --> ⊢ ∀ i ∈ {l}ᶜ, 0 ≤ 1 - 1 / 2 * ∏ x, if ∀ (m : Fin 5), offZ l + offZ (i.succAbove x) = offZ i + offZ m → m ∈ I then 1 / 2 else 1
      · exact fun _ _ => by grw [prod_le_one] <;> intros <;> (try split_ifs) <;> norm_num
      --> i : Fin 5;  a✝ : i ∈ {l}ᶜ  ⊢ ∀ i_1 ∈ univ, 0 ≤ t (nbr a b (x + off a b l) i i_1)
      · exact fun _ _ => (ht _).1
      --> i : Fin 5;  a✝¹ : i ∈ {l}ᶜ;  j : Fin 4;  a✝ : j ∈ univ
      --> ⊢ t (nbr a b (x + off a b l) i j) ≤ if ∀ (m : Fin 5), offZ l + offZ (i.succAbove j) = offZ i + offZ m → m ∈ I then 1 / 2 else 1
      split_ifs with H; swap; /-> H : ¬∀ (m : Fin 5), offZ l + offZ (i.succAbove j) = offZ i + offZ m → m ∈ I  ⊢ t (nbr a b (x + off a b l) i j) ≤ 1 -/ exact (ht _).2
      --> H : ∀ (m : Fin 5), offZ l + offZ (i.succAbove j) = offZ i + offZ m → m ∈ I
      --> ⊢ t (nbr a b (x + off a b l) i j) ≤ 1 / 2
      by_contra le
      --> le : ¬t (nbr a b (x + off a b l) i j) ≤ 1 / 2  ⊢ False
      refine le (h2 _ fun m e => le ?_)
      --> m : Fin 5;  e : nbr a b (x + off a b l) i j = x + off a b m
      --> ⊢ t (nbr a b (x + off a b l) i j) ≤ 1 / 2
      rw [e, h1.2 m (H m (off_add hw (by rw [nbr] at e; /-> e : x + off a b l - off a b i + off a b (i.succAbove j) = x + off a b m  ⊢ off a b l + off a b (i.succAbove j) = off a b i + off a b m -/ linear_combination (norm := module) e)))]

theorem law_upper (τ : Finset Γ) (x : Γ) (υ : Finset Γ) : law a b τ (υ.erase x) ≤ 0.9915 * law a b τ (insert x υ) := by
  have hL := Lam_pos a b
  --> hL : 0 < Lam a b
  have sub := (erase_subset x υ).trans (subset_insert x υ)
  --> sub : υ.erase x ⊆ insert x υ
  have h1 (ζ) : law a b (υ.erase x) ζ ≤ (1 - 0.4564 * ind (x ∈ plus a b ζ)) * law a b (insert x υ) ζ := by
    by_cases h : x ∈ plus a b ζ
    --> h : x ∈ plus a b ζ
    · grw [law_eq, law_eq, Dn_anti (law_nonneg a b ζ) (show insert x (plus a b ζ \ insert x υ) ⊆ _ by grind),
        Dn_crude hw _ (by simp), ind_pos h]
      --> ⊢ 0.5436 * Dn (law a b ζ) (plus a b ζ \ insert x υ) / Lam a b ≤ (1 - 0.4564 * 1) * (Dn (law a b ζ) (plus a b ζ \ insert x υ) / Lam a b)
      apply le_of_eq; /-> ⊢ 0.5436 * Dn (law a b ζ) (plus a b ζ \ insert x υ) / Lam a b = (1 - 0.4564 * 1) * (Dn (law a b ζ) (plus a b ζ \ insert x υ) / Lam a b) -/ ring
    --> h : x ∉ plus a b ζ
    · simpa [h, law] using Phi_mono a b (Prod.mk_le_mk.2 ⟨sub, le_rfl⟩)
  have h2 := plus_likely hw (mem_insert_self x υ) (I := List.finRange 5) (by decide +kernel) (prob_pin (plus a b (insert x υ) \ τ) ∅)
    (by simp [pin, Fin.forall_fin_succ, off, offZ, mem_plus]) (by grind [pin])
  --> h2 : ↑(likely (List.finRange 5)) * Et (pin (plus a b (insert x υ) \ τ) ∅) (law a b (insert x υ)) ≤ Et (pin (plus a b (insert x υ) \ τ) ∅) fun υ_1 => ind (∀ i ∈ List.finRange 5, x + off a b i ∉ υ_1) * law a b (insert x υ) υ_1
  have h3 := Et_pos (prob_pin (plus a b (insert x υ) \ τ) ∅) (law_pos a b (insert x υ))
  --> h3 : 0 < Et (pin (plus a b (insert x υ) \ τ) ∅) (law a b (insert x υ))
  grw [← show 0.0187 ≤ likely (List.finRange 5) by decide +kernel] at h2
  --> h2 : ↑187e-4 * … ≤ …
  simp only [List.mem_finRange, true_imp_iff, ← mem_plus', Rat.cast_ofScientific] at h2
  --> h2 : 187e-4 * … ≤ Et (pin (plus a b (insert x υ) \ τ) ∅) fun υ_1 => ind (x ∈ plus a b υ_1) * law a b (insert x υ) υ_1
  grw [law_eq, law_eq, Dn_anti (law_nonneg a b _) (sdiff_subset_sdiff (plus_anti a b sub) subset_rfl), Dn_eq, Dn_eq,
    Et_mono (prob_pin _ _) h1, Et_sub, ← mul_div_assoc, mul_left_comm]
  --> ⊢ 2 ^ #(plus a b (insert x υ) \ τ)ᶜ * (Et (pin (plus a b (insert x υ) \ τ) ∅) (law a b (insert x υ)) - 0.4564 * Et (pin (plus a b (insert x υ) \ τ) ∅) fun υ_1 => ind (x ∈ plus a b υ_1) * law a b (insert x υ) υ_1) / Lam a b ≤ 2 ^ #(plus a b (insert x υ) \ τ)ᶜ * (0.9915 * Et (pin (plus a b (insert x υ) \ τ) ∅) (law a b (insert x υ))) / Lam a b
  gcongr _ * ?_ / _; /-> ⊢ … ≤ 0.9915 * … -/ linarith

theorem law_up (τ) : Up 0.0085 (law a b τ) .univ :=
  ⟨by norm_num, by norm_num, law_nonneg a b τ, fun x _ υ => by linarith [law_upper hw τ x υ]⟩

omit hw in
theorem tree_plus : 0.86242 ≤ tree (fun z : Fin 5 × Fin 4 => offZ (z.1.succAbove z.2) - offZ z.1) 20
    ((List.finRange 5).map fun i => (List.finRange 4).map (i, ·)) := by decide +kernel

theorem odds_half {t : Γ → ℝ} (ht : Prob t) (τ : Finset Γ) {x : Γ} (h : ∀ i j, t (nbr a b x i j) ≤ 1 / 2) :
    0.8492 * Et t (fun υ => law a b τ (insert x υ)) ≤ Et t fun υ => law a b τ (υ.erase x) := by
  have up := (law_up hw τ).insert x
  --> up : Up 85e-4 (fun υ => law a b τ (insert x υ)) {x}ᶜ
  have h0 := Et_nonneg ht up.F0
  --> h0 : 0 ≤ Et t fun υ => law a b τ (insert x υ)
  have := (mul_le_mul_of_nonneg_right (Rat.cast_le.2 tree_plus) h0).trans (tree_le (y := uncurry (nbr a b x)) (fun z w => ?_) ht
    (fun z => (up.drop_le (ht _).1 (h z.1 z.2)).trans (by norm_num [drop])) _ _
    { up with le := by rintro _ ⟨z, -, rfl⟩; exact up.le _ (nbr_ne hw _ _ _) })
  --> this : (↑0.86242 * Et t fun υ => law a b τ (insert x υ)) ≤ Et t fun υ => sat (uncurry (nbr a b x)) (List.map (fun i => List.map (fun x => (i, x)) (List.finRange 4)) (List.finRange 5)) υ * law a b τ (insert x υ)
  · grw [← Et_mono ht (law_lower hw (law_up hw) fun i _ => mem_univ i), Et_mul, ← this.trans (Et_mono ht fun υ => ?_)]
    --> ⊢ … ≤ (1 - drop 85e-4 (1 / 2) ^ 6) * (↑0.86242 * Et t fun υ => law a b τ (insert x υ))
    · norm_num [drop]; /-> ⊢ (2123 / 2500 * …) ≤ 258151344508629012430431 / 262144000000000000000000 * (43121 / 50000 * …) -/ linarith
    --> ⊢ 0 ≤ 1 - drop 85e-4 (1 / 2) ^ 6
    · exact up.sixth
    --> υ : Finset Γ
    --> ⊢ sat (uncurry (nbr a b x)) (List.map (fun i => List.map (fun x => (i, x)) (List.finRange 4)) (List.finRange 5)) υ * law a b τ (insert x υ) ≤ (∏ i, (1 - drop 85e-4 (1 / 2) * ind (∀ (j : Fin 4), nbr a b x i j ∉ υ))) * law a b τ (insert x υ)
    rw [sat, List.map_map, ← Fin.prod_univ_def]
    --> ⊢ (∏ i, ((fun K => 1 - 0.4979 * ind (∀ z ∈ K, uncurry (nbr a b x) z ∉ υ)) ∘ fun i => …) i) * law a b τ (insert x υ) ≤ …
    simp only [comp_apply, List.forall_mem_map, List.mem_finRange, true_imp_iff, uncurry]
    --> ⊢ (∏ i, (1 - 0.4979 * …)) * law a b τ (insert x υ) ≤ (∏ i, (1 - drop 85e-4 (1 / 2) * ind (∀ (j : Fin 4), nbr a b x i j ∉ υ))) * law a b τ (insert x υ)
    gcongr
    --> ⊢ 0 ≤ law a b τ (insert x υ)
    exacts [up.F0 _, fun _ _ => by grw [ind_le_one]; norm_num, ind_nonneg _, by norm_num [drop]]
  --> z w : Fin 5 × Fin 4
  --> ⊢ offZ (z.1.succAbove z.2) - offZ z.1 = offZ (w.1.succAbove w.2) - offZ w.1 ↔ uncurry (nbr a b x) z = uncurry (nbr a b x) w
  simp only [sub_eq_sub_iff_add_eq_add, uncurry, nbr]
  --> ⊢ offZ (z.1.succAbove z.2) + offZ w.1 = offZ (w.1.succAbove w.2) + offZ z.1 ↔ x - off a b z.1 + off a b (z.1.succAbove z.2) = x - off a b w.1 + off a b (w.1.succAbove w.2)
  refine ⟨fun e => ?_, fun e => off_add hw (by linear_combination (norm := module) e)⟩
  --> e : offZ (z.1.succAbove z.2) + offZ w.1 = offZ (w.1.succAbove w.2) + offZ z.1
  --> ⊢ x - off a b z.1 + off a b (z.1.succAbove z.2) = x - off a b w.1 + off a b (w.1.succAbove w.2)
  have := congrArg (fun z : ℤ × ℤ => z.1 • a + z.2 • b) e
  --> this : (offZ (z.1.succAbove z.2) + offZ w.1).1 • a + (offZ (z.1.succAbove z.2) + offZ w.1).2 • b = (offZ (w.1.succAbove w.2) + offZ z.1).1 • a + (offZ (w.1.succAbove w.2) + offZ z.1).2 • b
  simp only [off, Prod.fst_add, Prod.snd_add] at this ⊢
  --> this : ((offZ (z.1.succAbove z.2)).1 + (offZ w.1).1) • a + ((offZ (z.1.succAbove z.2)).2 + (offZ w.1).2) • b = ((offZ (w.1.succAbove w.2)).1 + (offZ z.1).1) • a + ((offZ (w.1.succAbove w.2)).2 + (offZ z.1).2) • b
  --> ⊢ x - ((offZ z.1).1 • a + (offZ z.1).2 • b) + ((offZ (z.1.succAbove z.2)).1 • a + (offZ (z.1.succAbove z.2)).2 • b) = x - ((offZ w.1).1 • a + (offZ w.1).2 • b) + ((offZ (w.1.succAbove w.2)).1 • a + (offZ (w.1.succAbove w.2)).2 • b)
  linear_combination (norm := module) this

def calm (p : ℝ) : ℝ := ind (p ≤ 1 / 2)

def least (p : Fin 5 → Fin 4 → ℝ) : ℝ :=
  max ((1 - drop 0.0085 (1 / 2) ^ 6) * ∏ i, (1 - drop 0.0085 (1 / 2) * ∏ j, drop 0.0085 (p i j))) (0.8492 * ∏ i, ∏ j, calm (p i j))

theorem odds {t : Γ → ℝ} (ht : Prob t) (τ : Finset Γ) (x : Γ) :
    ∃ R > 0, R ∈ Set.Icc (least fun i j => t (nbr a b x i j)) 0.9915 ∧
      ∃ c > 0, ∀ p, Et (update t x p) (law a b τ) = (1 - p + p * R) * c := by
  have h := Et_pos ht fun υ => law_pos a b τ (insert x υ)
  --> h : 0 < Et t fun υ => law a b τ (insert x υ)
  have h' := Et_pos ht fun υ => law_pos a b τ (υ.erase x)
  --> h' : 0 < Et t fun υ => law a b τ (υ.erase x)
  refine ⟨_, div_pos h' h, ⟨max_le ((le_div_iff₀ h).2 (odds_lower hw (law_up hw) ht (by simp))) ((le_div_iff₀ h).2 ?_), ?_⟩,
    _, h, fun p => ?_⟩
  --> ⊢ ((0.8492 * ∏ i, ∏ j, calm ((fun i j => t (nbr a b x i j)) i j)) * Et t fun υ => law a b τ (insert x υ)) ≤ Et t fun υ => law a b τ (υ.erase x)
  · simp only [calm, prod_ind, mem_univ, true_imp_iff]
    --> ⊢ (0.8492 * ind (∀ (i : Fin 5) (i_1 : Fin 4), t (nbr a b x i i_1) ≤ 1 / 2) * …) ≤ Et t fun υ => law a b τ (υ.erase x)
    rw [mul_assoc, ind_mul]; split_ifs with H
    --> H : ∀ (i : Fin 5) (i_1 : Fin 4), t (nbr a b x i i_1) ≤ 1 / 2
    --> ⊢ (0.8492 * Et t fun υ => law a b τ (insert x υ)) ≤ Et t fun υ => law a b τ (υ.erase x)
    exacts [odds_half hw ht τ H, by linarith]
  --> ⊢ ((Et t fun υ => law a b τ (υ.erase x)) / Et t fun υ => law a b τ (insert x υ)) ≤ 0.9915
  · grw [div_le_iff₀ h, Et_mono ht (law_upper hw τ x), Et_mul]
  --> p : ℝ
  --> ⊢ Et (update t x p) (law a b τ) = (1 - p + p * ((Et t fun υ => law a b τ (υ.erase x)) / Et t fun υ => law a b τ (insert x υ))) * Et t fun υ => law a b τ (insert x υ)
  · rw [Et_update]; /-> ⊢ (((1 - p) * …) + p * Et t fun υ => law a b τ (υ.erase x)) = (1 - p + p * ((Et t fun υ => law a b τ (υ.erase x)) / …)) * Et t fun υ => law a b τ (insert x υ) -/ field_simp

end

end X3
end

section -- X3.Refine
/-! The refined metric lemma, site by site. A site's status is 0 (not a plus), 1 (undecided), 2 (in `B`) or 3 (not in `B`).
Each plus carries a potential that depends on the statuses of its sites. -/
namespace X3
open Finset Function

noncomputable section
set_option maxHeartbeats 200000

def Sym.Pos (m : Sym) : Prop := 0 < m.oo ∧ m.oa ^ 2 ≤ m.oo * m.aa

theorem Sym.Pos.form {m : Sym} (h : m.Pos) (x y : ℝ) : 0 ≤ m.form x y := by
  refine nonneg_of_mul_nonneg_right ?_ h.1
  --> ⊢ 0 ≤ m.oo * m.form x y
  rw [Sym.form]; /-> ⊢ 0 ≤ m.oo * (m.oo * x ^ 2 + 2 * m.oa * x * y + m.aa * y ^ 2) -/ linarith [sq_nonneg (m.oo * x + m.oa * y), mul_le_mul_of_nonneg_left h.2 (sq_nonneg y)]

def Step (m : Sym) (t W0 W1 R R' : ℝ) : Prop :=
  ∀ x y, (1 - t + t * R') * (W0 * x ^ 2 / (1 + R') + W1 * R * (x - y) ^ 2) ≤ (1 - t + t * R) * m.form x y

theorem Step.left {m t W0 W1 lo hi R R'} (h : Step m t W0 W1 lo R') (h' : Step m t W0 W1 hi R') (h1 : lo ≤ R) (h2 : R ≤ hi) :
    Step m t W0 W1 R R' := fun x y => by
  --> ⊢ (1 - t + t * R') * (W0 * x ^ 2 / (1 + R') + W1 * R * (x - y) ^ 2) ≤ (1 - t + t * R) * m.form x y
  obtain ⟨u, v, hu, hv, e, rfl⟩ := Icc_subset_segment (𝕜 := ℝ) ⟨h1, h2⟩
  --> u v : ℝ;  hu : 0 ≤ u;  hv : 0 ≤ v;  e : u + v = 1;  h1 : lo ≤ u • lo + v • hi
  --> h2 : u • lo + v • hi ≤ hi
  --> ⊢ (1 - t + t * R') * (W0 * x ^ 2 / (1 + R') + W1 * (u • lo + v • hi) * (x - y) ^ 2) ≤ (1 - t + t * (u • lo + v • hi)) * m.form x y
  cases eq_sub_of_add_eq e
  --> hu : 0 ≤ 1 - v;  e : 1 - v + v = 1;  h1 : lo ≤ (1 - v) • lo + v • hi;  h2 : (1 - v) • lo + v • hi ≤ hi
  --> ⊢ (1 - t + t * R') * (W0 * x ^ 2 / (1 + R') + W1 * ((1 - v) • lo + v • hi) * (x - y) ^ 2) ≤ (1 - t + t * ((1 - v) • lo + v • hi)) * m.form x y
  simp only [smul_eq_mul]
  --> ⊢ (1 - t + t * R') * (W0 * x ^ 2 / (1 + R') + W1 * ((1 - v) * lo + v * hi) * (x - y) ^ 2) ≤ (1 - t + t * ((1 - v) * lo + v * hi)) * m.form x y
  linarith [mul_le_mul_of_nonneg_left (h x y) hu, mul_le_mul_of_nonneg_left (h' x y) hv]

theorem Step.right {m t W0 W1 lo hi R R'} (h : Step m t W0 W1 R lo) (h' : Step m t W0 W1 R hi) (h1 : lo ≤ R') (h2 : R' ≤ hi)
    (h0 : 0 ≤ lo) (ht : 0 ≤ 1 - 2 * t) (hW : 0 ≤ W0) : Step m t W0 W1 R R' := fun x y => by
  --> ⊢ (1 - t + t * R') * (W0 * x ^ 2 / (1 + R') + W1 * R * (x - y) ^ 2) ≤ (1 - t + t * R) * m.form x y
  have := h0.trans h1
  --> this : 0 ≤ R'
  have := this.trans h2
  --> this : 0 ≤ hi
  obtain ⟨u, v, hu, hv, e, e'⟩ := Icc_subset_segment (𝕜 := ℝ) ⟨h1, h2⟩
  --> u v : ℝ;  hu : 0 ≤ u;  hv : 0 ≤ v;  e : u + v = 1;  e' : u • lo + v • hi = R'
  have := add_le_add (mul_le_mul_of_nonneg_left (h x y) hu) (mul_le_mul_of_nonneg_left (h' x y) hv)
  --> this : u * ((1 - t + t * lo) * (W0 * x ^ 2 / (1 + lo) + W1 * R * (x - y) ^ 2)) + v * ((1 - t + t * hi) * (W0 * x ^ 2 / (1 + hi) + W1 * R * (x - y) ^ 2)) ≤ u * ((1 - t + t * R) * m.form x y) + v * ((1 - t + t * R) * m.form x y)
  refine le_of_add_le_of_nonneg_left (b := W0 * x ^ 2 * (1 - 2 * t) * u * v * (hi - lo) ^ 2 / ((1 + lo) * (1 + hi) * (1 + R')))
    (Eq.trans_le ?_ (this.trans_eq ?_)) (by positivity) <;>
  · field_simp
    simp only [← e', eq_sub_of_add_eq e, smul_eq_mul]; ring

def code (k : ℕ) : ℕ := 6 ^ k / 6

/-- The probability of being empty in the numerator (`s = 0`) and the denominator. -/
def tilt (t : ℝ) (s k : ℕ) : ℝ := if k = 1 then t else if k + s = 2 then 1 else if k + s = 3 then 0 else 0.5

def flag (s k : ℕ) : ℝ := (if k = 2 + 2 * s then 0 else 1 : ℕ)

def corner (p q : ℝ) (i : ℕ) : ℝ := if i = 0 then max (1032605 / 1048576 * p) (55653 / 65536 * q) else 64979 / 65536

structure MetCert (m : Sym) (t : ℝ) (pot : ℕ → ℝ) (cls : ℕ → ℕ → ℝ) (n : ℕ) : Prop where
  ht : 0 ≤ t ∧ 0 ≤ 1 - 2 * t
  pot0 : ∀ e, 0 ≤ pot e
  cls0 : ∀ c i, 0 ≤ cls c i
  ends : ∀ e, e < 6 ∨ e % 6 = 0 → pot e = 1
  site : ∀ (k : Fin 4 → Fin 4) e, ∑ j, code (k j) = e → ∃ c < n, pot (e + 36) ≤ cls c 2 * pot (e + 1) ∧
    pot (e + 6) ≤ cls c 3 * pot (e + 1) ∧ ∀ s < 2,
      cls c s ≤ 1 - drop 0.0085 (1 / 2) * ∏ j, drop 0.0085 (tilt t s (k j)) ∧ cls c (s + 4) ≤ ∏ j, flag s (k j)
  step : ∀ c : Fin 5 → ℕ, Monotone c → c 4 < n → ∀ u < 2, ∀ v < 2,
    Step m t (∏ i, cls (c i) 2) (∏ i, cls (c i) 3) (corner (∏ i, cls (c i) 0) (∏ i, cls (c i) 4) u)
      (corner (∏ i, cls (c i) 1) (∏ i, cls (c i) 5) v)

def near (pot : ℕ → ℝ) (k : Fin 5 → Fin 4 → Fin 4) (s : Fin 4) : ℝ := ∏ i, pot (∑ j, code (k i j) + code s)

variable {m : Sym} {t : ℝ} {pot : ℕ → ℝ} {cls : ℕ → ℕ → ℝ} {n : ℕ}

theorem MetCert.box (h : MetCert m t pot cls n) {k : Fin 5 → Fin 4 → Fin 4} {R R' : ℝ}
    (hR : R ∈ Set.Icc (least fun i j => tilt t 0 (k i j)) 0.9915) (hR' : R' ∈ Set.Icc (least fun i j => tilt t 1 (k i j)) 0.9915) :
    ∃ W0 W1, near pot k 3 ≤ W0 * near pot k 1 ∧ near pot k 2 ≤ W1 * near pot k 1 ∧ Step m t W0 W1 R R' := by
  choose c hc h0 h1 h2 using fun i => h.site (k i) _ rfl
  --> c : Fin 5 → ℕ;  hc : ∀ (i : Fin 5), c i < n
  --> h0 : ∀ (i : Fin 5), pot (∑ j, code ↑(k i j) + 36) ≤ cls (c i) 2 * pot (∑ j, code ↑(k i j) + 1)
  --> h1 : ∀ (i : Fin 5), pot (∑ j, code ↑(k i j) + 6) ≤ cls (c i) 3 * pot (∑ j, code ↑(k i j) + 1)
  --> h2 : ∀ (i : Fin 5), ∀ s < 2, cls (c i) s ≤ 1 - drop 85e-4 (1 / 2) * ∏ j, drop 85e-4 (tilt t s ↑(k i j)) ∧ cls (c i) (s + 4) ≤ ∏ j, flag s ↑(k i j)
  have H := h.step _ (Tuple.monotone_sort c) (hc _)
  --> H : ∀ u < 2, ∀ v < 2, Step m t (∏ i, cls ((c ∘ ⇑(Tuple.sort c)) i) 2) (∏ i, cls ((c ∘ ⇑(Tuple.sort c)) i) 3) (corner (∏ i, cls ((c ∘ ⇑(Tuple.sort c)) i) 0) (∏ i, cls ((c ∘ ⇑(Tuple.sort c)) i) 4) u) (corner (∏ i, cls ((c ∘ ⇑(Tuple.sort c)) i) 1) (∏ i, cls ((c ∘ ⇑(Tuple.sort c)) i) 5) v)
  simp only [comp_apply, fun s => Equiv.prod_comp (Tuple.sort c) fun i => cls (c i) s] at H
  --> H : ∀ u < 2, ∀ v < 2, Step m t (∏ i, cls (c i) 2) (∏ i, cls (c i) 3) (corner (∏ i, cls (c i) 0) (∏ i, cls (c i) 4) u) (corner (∏ i, cls (c i) 1) (∏ i, cls (c i) 5) v)
  have lo (s) (hs : s < 2) : corner (∏ i, cls (c i) s) (∏ i, cls (c i) (s + 4)) 0 ≤ least fun i j => tilt t s (k i j) := by
    refine max_le_max (mul_le_mul (by norm_num [drop]) (prod_le_prod (fun _ _ => h.cls0 ..) fun i _ => (h2 i s hs).1)
      (prod_nonneg fun _ _ => h.cls0 ..) (by norm_num [drop])) (mul_le_mul (by norm_num) (prod_le_prod (fun _ _ => h.cls0 ..)
        fun i _ => (h2 i s hs).2.trans (prod_le_prod (fun _ _ => Nat.cast_nonneg _) fun j _ => ?_)) (prod_nonneg fun _ _ => h.cls0 ..) (by norm_num))
    --> i : Fin 5;  x✝¹ : i ∈ univ;  j : Fin 4;  x✝ : j ∈ univ
    --> ⊢ flag s ↑(k i j) ≤ calm ((fun i j => tilt t s ↑(k i j)) i j)
    rw [flag, calm]; split_ifs with e <;> push_cast; /-> e : ↑(k i j) = 2 + 2 * s  ⊢ 0 ≤ ind (tilt t s ↑(k i j) ≤ 1 / 2) -/ exact ind_nonneg _
    --> e : ¬↑(k i j) = 2 + 2 * s  ⊢ 1 ≤ ind (tilt t s ↑(k i j) ≤ 1 / 2)
    refine (ind_pos ?_).ge
    --> ⊢ tilt t s ↑(k i j) ≤ 1 / 2
    simp only [tilt]; split_ifs
    --> h✝ : ↑(k i j) = 1  ⊢ t ≤ 1 / 2
    exacts [by linarith only [h.ht.2], by omega, by norm_num, by norm_num]
  have hi : (0.9915 : ℝ) ≤ 64979 / 65536 := by norm_num
  have H (v hv) := (H 0 two_pos v hv).left (H 1 one_lt_two v hv) ((lo 0 two_pos).trans hR.1) (hR.2.trans hi)
  --> H : ∀ v < 2, Step m t (∏ i, cls (c i) 2) (∏ i, cls (c i) 3) R (corner (∏ i, cls (c i) 1) (∏ i, cls (c i) 5) v)
  refine ⟨_, _, ?_, ?_, (H 0 two_pos).right (H 1 one_lt_two) ((lo 1 one_lt_two).trans hR'.1) (hR'.2.trans hi)
    (le_max_of_le_left <| mul_nonneg (by norm_num) (prod_nonneg fun _ _ => h.cls0 ..)) h.ht.2 (prod_nonneg fun _ _ => h.cls0 ..)⟩ <;>
    refine (prod_le_prod (fun _ _ => h.pot0 _) fun i _ => ?_).trans_eq prod_mul_distrib
  --> i : Fin 5;  x✝ : i ∈ univ
  --> ⊢ pot (∑ j, code ↑(k i j) + code ↑3) ≤ cls (c i) 2 * pot (∑ j, code ↑(k i j) + code ↑1)
  exacts [h0 i, h1 i]

variable {Γ : Type} [DecidableEq Γ]

def fill (k : Γ → Fin 4) (U B : Finset Γ) (x : Γ) : Fin 4 := if x ∈ B then 2 else if x ∈ U then 3 else k x

theorem Mloc_nonneg (h : ∀ x y, 0 ≤ m.form x y) (P : Finset Γ) (d) : 0 ≤ Mloc m P d d := by
  simpa using Mloc_dom P d (m := m) (m' := m) le_rfl zero_le_one (by simpa)

theorem bellman {w : (Γ → Fin 4) → ℝ} (m0 : ∀ x y, 0 ≤ m.form x y)
    (h : ∀ k x p q, w (update k x 3) * p ^ 2 + w (update k x 2) * (p - q) ^ 2 ≤ w (update k x 1) * m.form p q)
    (U : Finset Γ) (k d) :
    ∑ B ∈ U.powerset, w (fill k U B) * moeb d B ^ 2 ≤ w (U.piecewise 1 k) * Mloc m U d d := by
  induction U using Finset.induction_on generalizing k d with
  --> ⊢ ∑ B ∈ ∅.powerset, w (fill k ∅ B) * moeb d B ^ 2 ≤ w (∅.piecewise 1 k) * Mloc m ∅ d d
  | empty => unfold fill; /-> ⊢ ∑ B ∈ ∅.powerset, (w fun x => if x ∈ B then 2 else if x ∈ ∅ then 3 else k x) * moeb d B ^ 2 ≤ w (∅.piecewise 1 k) * Mloc m ∅ d d -/ simp [moeb, sq]
  | insert x U hx ih =>
    --> x : Γ;  hx : x ∉ U
    --> ih : ∀ (k : Γ → Fin 4) (d : Finset Γ → ℝ), ∑ B ∈ U.powerset, w (fill k U B) * moeb d B ^ 2 ≤ w (U.piecewise 1 k) * Mloc m U d d
    --> ⊢ ∑ B ∈ (insert x U).powerset, w (fill k (insert x U) B) * moeb d B ^ 2 ≤ w ((insert x U).piecewise 1 k) * Mloc m (insert x U) d d
    have key := Sym.dot_nonneg (n := gramM m U d fun A => d (insert x A))
      (m := let v (s) := w (update (U.piecewise 1 k) x s); ⟨v 1 * m.oo - v 3 - v 2, v 1 * m.oa + v 2, v 1 * m.aa - v 2⟩)
      (fun p q => by have := h (U.piecewise 1 k) x p q; simp only [Sym.form] at this ⊢; linarith)
      (by simp [gramM_form, Mloc_nonneg m0])
    --> key : 0 ≤ (let v := fun s => w (update (U.piecewise 1 k) x s); { oo := v 1 * m.oo - v 3 - v 2, oa := v 1 * m.oa + v 2, aa := v 1 * m.aa - v 2 }).dot (gramM m U d fun A => d (insert x A))
    refine Eq.trans_le ?_ ((add_le_add (ih (update k x 3) d) (ih (update k x 2) fun A => 1 * d A + -1 * d (insert x A))).trans ?_)
    --> ⊢ … = ∑ B ∈ U.powerset, w (fill (update k x 3) U B) * moeb d B ^ 2 + ∑ B ∈ U.powerset, w (fill (update k x 2) U B) * moeb (fun A => 1 * d A + -1 * d (insert x A)) B ^ 2
    · simp only [sum_powerset_insert hx, ← sum_add_distrib]
      --> ⊢ ∑ x_1 ∈ U.powerset, (w (fill k (insert x U) x_1) * moeb d x_1 ^ 2 + w (fill k (insert x U) (insert x x_1)) * moeb d (insert x x_1) ^ 2) = ∑ x_1 ∈ U.powerset, (w (fill (update k x 3) U x_1) * moeb d x_1 ^ 2 + w (fill (update k x 2) U x_1) * moeb … x_1 ^ 2)
      refine sum_congr rfl fun B hB => ?_
      --> B : Finset Γ;  hB : B ∈ U.powerset
      --> ⊢ w (fill k (insert x U) B) * moeb d B ^ 2 + w (fill k (insert x U) (insert x B)) * moeb d (insert x B) ^ 2 = w (fill (update k x 3) U B) * moeb d B ^ 2 + w (fill (update k x 2) U B) * moeb … B ^ 2
      have hB := notMem_of_mem_powerset_of_notMem hB hx
      --> hB : x ∉ B
      clear key ih h m0
      rw [moeb_insert _ hB, show fill k (insert x U) B = fill (update k x 3) U B by ext1; /-> ⊢ fill k (insert x U) B x✝ = fill (update k x 3) U B x✝ -/ grind [fill],
        show fill k (insert x U) (insert x B) = fill (update k x 2) U B by ext1; /-> ⊢ fill k (insert x U) (insert x B) x✝ = fill (update k x 2) U B x✝ -/ grind [fill]]
      --> ⊢ … + w (fill (update k x 2) U B) * (moeb d B - moeb (fun A => d (insert x A)) B) ^ 2 = w (fill (update k x 3) U B) * moeb d B ^ 2 + …
      simp [moeb, ← sub_eq_add_neg, mul_sub]
    --> ⊢ (w (U.piecewise 1 (update k x 3)) * Mloc m U d d + w (U.piecewise 1 (update k x 2)) * Mloc m U (fun A => 1 * d A + -1 * d (insert x A)) fun A => 1 * d A + -1 * d (insert x A)) ≤ …
    · simp only [← gramM_form, ← update_piecewise_of_notMem _ _ _ hx, piecewise_insert, Mloc_insert _ _ hx]
      --> ⊢ w (update (U.piecewise 1 k) x 3) * Mloc m U d d + w (update (U.piecewise 1 k) x 2) * (gramM m U d fun A => d (insert x A)).form 1 (-1) ≤ w (update (U.piecewise 1 k) x (1 x)) * m.dot (gramM m U d fun A => d (insert x A))
      simp only [Sym.dot, Sym.form, gramM, Pi.one_apply] at key ⊢
      --> key : 0 ≤ (w (update (U.piecewise 1 k) x 1) * m.oo - w (update (U.piecewise 1 k) x 3) - w (update (U.piecewise 1 k) x 2)) * Mloc m U d d + 2 * ((w (update (U.piecewise 1 k) x 1) * m.oa + w (update (U.piecewise 1 k) x 2)) * Mloc m U d fun A => d (insert x A)) + (w (update (U.piecewise 1 k) x 1) * m.aa - w (update (U.piecewise 1 k) x 2)) * Mloc m U (fun A => d (insert x A)) fun A => d (insert x A)
      --> ⊢ … + w (update (U.piecewise 1 k) x 2) * (Mloc m U d d * 1 ^ 2 + (2 * Mloc m U d fun A => d (insert x A)) * 1 * -1 + (Mloc m U (fun A => d (insert x A)) fun A => d (insert x A)) * (-1) ^ 2) ≤ w (update (U.piecewise 1 k) x 1) * (m.oo * Mloc m U d d + 2 * (m.oa * Mloc m U d fun A => d (insert x A)) + m.aa * Mloc m U (fun A => d (insert x A)) fun A => d (insert x A))
      linarith

variable [Fintype Γ]

def wgt (F : Finset Γ → ℝ) (P B : Finset Γ) : ℝ := (∑ υ with P \ υ = B, F υ) / Dn F B

def quot (t : ℝ) (F : Finset Γ → ℝ) (k : Γ → Fin 4) : ℝ :=
  (∏ x, if k x = 3 then 1 / 2 else 1) * Et (fun x => tilt t 0 (k x)) F / Et (fun x => tilt t 1 (k x)) F

theorem quot_fill (t : ℝ) (F : Finset Γ → ℝ) {P B : Finset Γ} (h : B ⊆ P) : quot t F (fill 0 P B) = wgt F P B := by
  have e (x) : tilt t 0 (fill 0 P B x) = pin P B x ∧ tilt t 1 (fill 0 P B x) = pin B ∅ x ∧ (fill 0 P B x = 3 ↔ x ∈ P \ B) := by
    by_cases h1 : x ∈ B <;> by_cases h2 : x ∈ P <;> simp [fill, tilt, pin, h1, h2] <;> norm_num
  have : #Bᶜ = #(P \ B) + #Pᶜ := by linarith [card_sdiff_add_card_eq_card h, card_compl_add_card B, card_compl_add_card P]
  simp only [quot, e, wgt, Et_pin F h, Dn_eq, prod_ite_mem, univ_inter, prod_const, this, one_div, inv_pow]
  --> ⊢ (2 ^ #(P \ B))⁻¹ * ((2 ^ #Pᶜ)⁻¹ * ∑ υ with P \ υ = B, F υ) / Et (fun x => pin B ∅ x) F = (∑ υ with P \ υ = B, F υ) / (2 ^ (#(P \ B) + #Pᶜ) * Et (pin B ∅) F)
  field_simp
  --> ⊢ (∑ υ with P \ υ = B, F υ) * 2 ^ (#(P \ B) + #Pᶜ) / Et (fun x => pin B ∅ x) F = (2 ^ #(P \ B) * 2 ^ #Pᶜ * ∑ υ with P \ υ = B, F υ) / Et (fun x => pin B ∅ x) F
  ring

variable [AddCommGroup Γ] {a b : Γ} (hw : Wide a b)
include hw

theorem quot_update (ht : 0 ≤ t ∧ 0 ≤ 1 - 2 * t) (τ : Finset Γ) (k : Γ → Fin 4) (x : Γ) :
    ∃ R > 0, ∃ R' > 0, ∃ c > 0, R ∈ Set.Icc (least fun i j => tilt t 0 (k (nbr a b x i j))) 0.9915 ∧
      R' ∈ Set.Icc (least fun i j => tilt t 1 (k (nbr a b x i j))) 0.9915 ∧
      quot t (law a b τ) (update k x 1) = c * (1 - t + t * R) / (1 - t + t * R') ∧
      quot t (law a b τ) (update k x 2) = c * R ∧ quot t (law a b τ) (update k x 3) = c / (1 + R') := by
  choose R R0 hR c c0 e using fun s => odds hw (t := fun x => tilt t s (k x)) (fun _ => by
    --> s : ℕ  ⊢ 0 ≤ (fun x => tilt t s ↑(k x)) x✝ ∧ (fun x => tilt t s ↑(k x)) x✝ ≤ 1
    simp only [tilt]; split_ifs <;> constructor <;> linarith) τ x
  --> R : ℕ → ℝ;  R0 : ∀ (s : ℕ), R s > 0
  --> hR : ∀ (s : ℕ), R s ∈ Set.Icc (least fun i j => tilt t s ↑(k (nbr a b x i j))) 0.9915;  c : ℕ → ℝ
  --> c0 : ∀ (s : ℕ), c s > 0
  --> e : ∀ (s : ℕ) (p : ℝ), Et (update (fun x => tilt t s ↑(k x)) x p) (law a b τ) = (1 - p + p * R s) * c s
  have h1 (s u y) := apply_update (fun _ (u : Fin 4) => tilt t s u) k x u y
  --> h1 : ∀ (s : ℕ) (u : Fin 4) (y : Γ), tilt t s ↑(update k x u y) = update (fun k_1 => tilt t s ↑(k k_1)) x (tilt t s ↑u) y
  have h2 (u y) (hy : y ∈ ({x}ᶜ : Finset Γ)) : update k x u y = k y := update_of_ne (by simpa using hy) ..
  refine ⟨_, R0 0, _, R0 1, (∏ y ∈ {x}ᶜ, if k y = 3 then 1 / 2 else 1) * c 0 / c 1,
    div_pos (mul_pos (by positivity) (c0 0)) (c0 1), hR 0, hR 1, ?_⟩
  --> ⊢ quot t (law a b τ) (update k x 1) = (∏ y ∈ {x}ᶜ, if k y = 3 then 1 / 2 else 1) * c 0 / c 1 * (1 - t + t * R 0) / (1 - t + t * R 1) ∧ quot t (law a b τ) (update k x 2) = (∏ y ∈ {x}ᶜ, if k y = 3 then 1 / 2 else 1) * c 0 / c 1 * R 0 ∧ quot t (law a b τ) (update k x 3) = (∏ y ∈ {x}ᶜ, if k y = 3 then 1 / 2 else 1) * c 0 / c 1 / (1 + R 1)
  simp +contextual only [quot, h1, e, Fintype.prod_eq_mul_prod_compl x, h2, update_self]
  norm_num [tilt, Fin.ext_iff (a := (1 : Fin 4)), Fin.ext_iff (a := (2 : Fin 4))]
  refine ⟨?_, ?_, ?_⟩ <;> field_simp

theorem wgt_insert (τ : Finset Γ) {P B : Finset Γ} {x : Γ} (h : insert x B ⊆ P) (hx : x ∉ B) :
    Dn (law a b τ) (insert x B) / Dn (law a b τ) B * wgt (law a b τ) P (insert x B) ≤ 0.9915 * wgt (law a b τ) P B := by
  obtain ⟨R, -, hR, c, c0, e⟩ := odds hw (prob_pin P B) τ x
  --> R : ℝ;  hR : R ∈ Set.Icc (least fun i j => pin P B (nbr a b x i j)) 0.9915;  c : ℝ;  c0 : c > 0
  --> e : ∀ (p : ℝ), Et (update (pin P B) x p) (law a b τ) = (1 - p + p * R) * c
  obtain ⟨h1, h2⟩ := insert_subset_iff.1 h
  --> h1 : x ∈ P;  h2 : B ⊆ P
  have e0 : pin P B = update (pin P B) x 0 := by simp [pin, h1, hx]
  have e1 : pin P (insert x B) = update (pin P B) x 1 := by clear * -; ext; /-> ⊢ pin P (insert x B) x✝ = update (pin P B) x 1 x✝ -/ grind [pin]
  have := Dn_pos a b τ B
  --> this : 0 < Dn (law a b τ) B
  have := Dn_pos a b τ (insert x B)
  --> this : 0 < Dn (law a b τ) (insert x B)
  have N {B} (h : B ⊆ P) := (eq_inv_mul_iff_mul_eq₀ (by positivity)).2 (Et_pin (law a b τ) h).symm
  --> N : ∀ {B : Finset Γ}, B ⊆ P → ∑ υ with P \ υ = B, law a b τ υ = ((1 / 2) ^ #Pᶜ)⁻¹ * Et (pin P B) (law a b τ)
  grw [wgt, wgt, N h, N h2, e0, e1, e, e, hR.2]
  --> ⊢ … * (((1 / 2) ^ #Pᶜ)⁻¹ * ((1 - 1 + 1 * 0.9915) * c) / Dn (law a b τ) (insert x B)) ≤ 0.9915 * (((1 / 2) ^ #Pᶜ)⁻¹ * ((1 - 0 + 0 * R) * c) / Dn (law a b τ) B)
  field_simp; /-> ⊢ 1 - 1 + 0.9915 ≤ 0.9915 * (1 - 0 + 0 * R) -/ norm_num

def total (a b : Γ) (pot : ℕ → ℝ) (k : Γ → Fin 4) : ℝ := ∏ c, pot (∑ i, code (k (c + off a b i)))

theorem total_update (h : ∀ e, 0 ≤ pot e) (k : Γ → Fin 4) (x : Γ) :
    ∃ C ≥ 0, ∀ s, total a b pot (update k x s) = near pot (fun i j => k (nbr a b x i j)) s * C := by
  refine ⟨∏ c ∈ (univ.image (x - off a b ·))ᶜ, pot (∑ i, code (k (c + off a b i))), prod_nonneg fun _ _ => h _, fun s => ?_⟩
  --> s : Fin 4
  --> ⊢ total a b pot (update k x s) = … * ∏ c ∈ (image (fun x_1 => x - off a b x_1) univ)ᶜ, pot (∑ i, code ↑(k (c + off a b i)))
  rw [total, ← prod_mul_prod_compl (univ.image (x - off a b ·)), prod_image fun _ _ _ _ e => off_inj hw (sub_right_injective e)]
  --> ⊢ (∏ x_1, pot (∑ i, code ↑(update k x s ((fun a => x - a) (off a b x_1) + off a b i)))) * ∏ i ∈ …, pot (∑ i_1, code ↑(update k x s (i + off a b i_1))) = near pot (fun i j => k (nbr a b x i j)) s * ∏ c ∈ (image (fun x_1 => x - off a b x_1) univ)ᶜ, …
  refine congrArg₂ _ (prod_congr rfl fun i _ => ?_) (prod_congr rfl fun c hc => congrArg _ (sum_congr rfl fun i _ => ?_))
  --> i : Fin 5;  x✝ : i ∈ univ
  --> ⊢ pot (∑ i_1, code ↑(update k x s ((fun a => x - a) (off a b i) + off a b i_1))) = pot (∑ j, code ↑((fun i j => k (nbr a b x i j)) i j) + code ↑s)
  · rw [Fin.sum_univ_succAbove _ i, add_comm]
    --> ⊢ pot (∑ i_1, code ↑(update k x s ((fun a => x - a) (off a b i) + off a b (i.succAbove i_1))) + code ↑(update k x s ((fun a => x - a) (off a b i) + off a b i))) = …
    simp [← nbr.eq_1, nbr_ne hw]
  --> c : Γ;  hc : c ∈ (image (fun x_1 => x - off a b x_1) univ)ᶜ;  i : Fin 5;  x✝ : i ∈ univ
  --> ⊢ code ↑(update k x s (c + off a b i)) = code ↑(k (c + off a b i))
  · rw [update_of_ne]; rintro rfl
    --> hc : c ∈ (image (fun x => c + off a b i - off a b x) univ)ᶜ  ⊢ False
    exact mem_compl.1 hc (mem_image.2 ⟨i, by simp⟩)

theorem MetCert.bound (h : MetCert m t pot cls n) (m0 : ∀ x y, 0 ≤ m.form x y) : MetricBound a b m 1 := by
  intro τ d
  --> τ : Finset Γ;  d : Finset Γ → ℝ
  --> ⊢ Dloc (fun υ => Phi a b (τ, υ)) (plus a b τ) d ≤ 1 * Mloc m (plus a b τ) d d
  generalize plus a b τ = P
  --> P : Finset Γ  ⊢ Dloc (fun υ => Phi a b (τ, υ)) P d ≤ 1 * Mloc m P d d
  refine Eq.trans_le (sum_congr rfl fun B hB => ?_)
    ((bellman (w := fun k => total a b pot k * quot t (law a b τ) k) m0 (fun k x p q => ?_) P 0 d).trans_eq ?_)
  --> B : Finset Γ;  hB : B ∈ P.powerset
  --> ⊢ ((∑ υ with P \ υ = B, (fun υ => Phi a b (τ, υ)) υ) / ∑ υ with B ⊆ υ, (fun υ => Phi a b (τ, υ)) υ) * moeb d B ^ 2 = total a b pot (fill 0 P B) * quot t (law a b τ) (fill 0 P B) * moeb d B ^ 2
  · rw [quot_fill _ _ (mem_powerset.1 hB), total, prod_eq_one fun c _ => h.ends _ (.inr ?_), one_mul]; /-> ⊢ … = wgt (law a b τ) P B * moeb d B ^ 2 -/ · rfl
    --> c : Γ;  x✝ : c ∈ univ  ⊢ (∑ i, code ↑(fill 0 P B (c + off a b i))) % 6 = 0
    refine Nat.mod_eq_zero_of_dvd (dvd_sum fun i _ => ?_)
    --> i : Fin 5;  x✝ : i ∈ univ  ⊢ 6 ∣ code ↑(fill 0 P B (c + off a b i))
    rw [fill, Pi.zero_apply]; /-> ⊢ 6 ∣ code ↑(if c + off a b i ∈ B then 2 else if c + off a b i ∈ P then 3 else 0) -/ split_ifs <;> decide
  --> k : Γ → Fin 4;  x : Γ;  p q : ℝ
  --> ⊢ total a b pot (update k x 3) * quot t (law a b τ) (update k x 3) * p ^ 2 + total a b pot (update k x 2) * quot t (law a b τ) (update k x 2) * (p - q) ^ 2 ≤ total a b pot (update k x 1) * quot t (law a b τ) (update k x 1) * m.form p q
  · obtain ⟨R, R0, R', R0', c, c0, hR, hR', e⟩ := quot_update hw h.ht τ k x
    --> R : ℝ;  R0 : R > 0;  R' : ℝ;  R0' : R' > 0;  c : ℝ;  c0 : c > 0
    --> hR : R ∈ Set.Icc (least fun i j => tilt t 0 ↑(k (nbr a b x i j))) 0.9915
    --> hR' : R' ∈ Set.Icc (least fun i j => tilt t 1 ↑(k (nbr a b x i j))) 0.9915
    --> e : quot t (law a b τ) (update k x 1) = c * (1 - t + t * R) / (1 - t + t * R') ∧ quot t (law a b τ) (update k x 2) = c * R ∧ quot t (law a b τ) (update k x 3) = c / (1 + R')
    obtain ⟨C, C0, e'⟩ := total_update hw h.pot0 k x
    --> C : ℝ;  C0 : C ≥ 0
    --> e' : ∀ (s : Fin 4), total a b pot (update k x s) = near pot (fun i j => k (nbr a b x i j)) s * C
    obtain ⟨W0, W1, h0, h1, H⟩ := h.box hR hR'
    --> W0 W1 : ℝ
    --> h0 : near pot (fun i j => k (nbr a b x i j)) 3 ≤ W0 * near pot (fun i j => k (nbr a b x i j)) 1
    --> h1 : near pot (fun i j => k (nbr a b x i j)) 2 ≤ W1 * near pot (fun i j => k (nbr a b x i j)) 1
    --> H : Step m t W0 W1 R R'
    have pos : 0 < 1 - t + t * R' := by nlinarith [h.ht]
    simp only [e, e']
    --> ⊢ near pot (fun i j => k (nbr a b x i j)) 3 * C * (c / (1 + R')) * p ^ 2 + near pot (fun i j => k (nbr a b x i j)) 2 * C * (c * R) * (p - q) ^ 2 ≤ near pot (fun i j => k (nbr a b x i j)) 1 * C * (c * (1 - t + t * R) / (1 - t + t * R')) * m.form p q
    grw [h0, h1]
    --> ⊢ W0 * … * C * (c / (1 + R')) * p ^ 2 + W1 * near pot (fun i j => k (nbr a b x i j)) 1 * C * (c * R) * (p - q) ^ 2 ≤ near pot (fun i j => k (nbr a b x i j)) 1 * C * … * m.form p q
    have : 0 ≤ near pot (fun i j => k (nbr a b x i j)) 1 := prod_nonneg fun _ _ => h.pot0 _
    linear_combination mul_le_mul_of_nonneg_left ((le_div_iff₀' pos).2 (H p q)) (mul_nonneg (mul_nonneg this C0) c0.le)
  --> ⊢ total a b pot (P.piecewise 1 0) * quot t (law a b τ) (P.piecewise 1 0) * Mloc m P d d = 1 * Mloc m P d d
  · have e (s x) (hs : s < 2) : tilt t s (P.piecewise (1 : Γ → Fin 4) 0 x) = if x ∈ P then t else 0.5 := by
      by_cases hx : x ∈ P <;> interval_cases s <;> simp [tilt, hx]
    simp only [quot, e, Nat.two_pos, Nat.one_lt_two, total]
    --> ⊢ (∏ c, pot (∑ i, code ↑(P.piecewise 1 0 (c + off a b i)))) * ((∏ x, if P.piecewise 1 0 x = 3 then 1 / 2 else 1) * Et (fun x => if x ∈ P then t else 0.5) (law a b τ) / Et (fun x => if x ∈ P then t else 0.5) (law a b τ)) * Mloc m P d d = 1 * Mloc m P d d
    rw [mul_div_cancel_right₀ _ (Et_pos (fun _ => by split_ifs <;> constructor <;> linarith [h.ht]) (law_pos a b τ)).ne',
      prod_eq_one fun c _ => h.ends _ (.inl ((sum_le_card_nsmul _ _ 1 fun i _ => ?_).trans_lt (by simp))),
      prod_eq_one fun x _ => if_neg ?_, mul_one] <;>
    · rw [piecewise]; split_ifs <;> simp [code]

end

end X3
end

section -- X3.Diag
/-! `J`, the mirror, and the bounds on `Dloc` and on the gradient are all diagonal in the basis `x - r y`, `y - r x`. -/
namespace X3
open Finset

noncomputable section
set_option maxHeartbeats 200000

def xi (r e ω : ℝ) : Sym := ⟨e * (1 + ω * r ^ 2), -e * (1 + ω) * r, e * (r ^ 2 + ω)⟩

theorem xi_form (r e ω x y : ℝ) : (xi r e ω).form x y = e * ((x - r * y) ^ 2 + ω * (y - r * x) ^ 2) := by
  simp only [xi, Sym.form]; /-> ⊢ e * (1 + ω * r ^ 2) * x ^ 2 + 2 * (-e * (1 + ω) * r) * x * y + e * (r ^ 2 + ω) * y ^ 2 = … -/ ring

theorem xi_nonneg {r e ω : ℝ} (he : 0 < e) (hω : 0 < ω) (x y : ℝ) : 0 ≤ (xi r e ω).form x y := by rw [xi_form]; /-> ⊢ 0 ≤ e * ((x - r * y) ^ 2 + ω * (y - r * x) ^ 2) -/ positivity

variable {Γ : Type} [DecidableEq Γ] (r e ω : ℝ) {P K : Finset Γ} {x : Γ} (d : Finset Γ → ℝ)

def lin (x : Γ) (p q : ℝ) (A : Finset Γ) : ℝ := p * d A + q * d (insert x A)

def coef (P K : Finset Γ) : ℝ := ∑ A ∈ P.powerset, (∏ x ∈ P, if x ∈ K ↔ x ∈ A then 1 else -r) * d A

theorem coef_insert (hx : x ∉ P) (hK : x ∉ K) : coef r d (insert x P) K = coef r (lin d x 1 (-r)) P K ∧
    coef r d (insert x P) (insert x K) = coef r (lin d x (-r) 1) P K := by
  have e (y) (hy : y ∈ P) : y ≠ x := by grind
  simp only [coef, sum_powerset_insert hx, prod_insert hx, ← sum_add_distrib]
  constructor <;> refine sum_congr rfl fun A hA => ?_ <;>
    simp +contextual only [mem_insert, e, hK, notMem_of_mem_powerset_of_notMem hA hx, false_or, lin] <;> norm_num <;> ring

theorem sum_coef (hx : x ∉ P) :
    ∑ K ∈ (insert x P).powerset, ind (x ∈ K) * (ω ^ #K * coef r d (insert x P) K ^ 2) =
      ω * ∑ K ∈ P.powerset, ω ^ #K * coef r (lin d x (-r) 1) P K ^ 2 ∧
    ∑ K ∈ (insert x P).powerset, ω ^ #K * coef r d (insert x P) K ^ 2 =
      ∑ K ∈ P.powerset, ω ^ #K * coef r (lin d x 1 (-r)) P K ^ 2 + ω * ∑ K ∈ P.powerset, ω ^ #K * coef r (lin d x (-r) 1) P K ^ 2 := by
  have e (K) (hK : K ∈ P.powerset) : x ∉ K := notMem_of_mem_powerset_of_notMem hK hx
  simp +contextual [-mem_powerset, sum_powerset_insert hx, coef_insert r d hx, e, mul_sum, pow_succ' ω, mul_assoc]

theorem Mloc_xi (P : Finset Γ) : Mloc (xi r e ω) P d d = e ^ #P * ∑ K ∈ P.powerset, ω ^ #K * coef r d P K ^ 2 := by
  induction P using Finset.induction_on generalizing d with
  --> ⊢ Mloc (xi r e ω) ∅ d d = e ^ #∅ * ∑ K ∈ ∅.powerset, ω ^ #K * coef r d ∅ K ^ 2
  | empty => simp [coef, sq]
  | insert x P hx ih =>
    --> x : Γ;  hx : x ∉ P
    --> ih : ∀ (d : Finset Γ → ℝ), Mloc (xi r e ω) P d d = e ^ #P * ∑ K ∈ P.powerset, ω ^ #K * coef r d P K ^ 2
    --> ⊢ Mloc (xi r e ω) (insert x P) d d = e ^ #(insert x P) * ∑ K ∈ (insert x P).powerset, ω ^ #K * coef r d (insert x P) K ^ 2
    have h (n : Sym) : (xi r e ω).dot n = e * (n.form 1 (-r) + ω * n.form (-r) 1) := by
      simp only [Sym.dot, Sym.form, xi]; /-> ⊢ e * (1 + ω * r ^ 2) * n.oo + 2 * (-e * (1 + ω) * r * n.oa) + e * (r ^ 2 + ω) * n.aa = e * (n.oo * 1 ^ 2 + 2 * n.oa * 1 * -r + n.aa * (-r) ^ 2 + ω * (n.oo * (-r) ^ 2 + 2 * n.oa * -r * 1 + n.aa * 1 ^ 2)) -/ ring
    simp only [Mloc_insert _ _ hx, h, gramM_form, ih, sum_coef r ω d hx, card_insert_of_notMem hx]
    --> ⊢ e * (e ^ #P * ∑ K ∈ P.powerset, ω ^ #K * coef r (fun A => 1 * d A + -r * d (insert x A)) P K ^ 2 + ω * (e ^ #P * ∑ K ∈ P.powerset, ω ^ #K * coef r (fun A => -r * d A + 1 * d (insert x A)) P K ^ 2)) = e ^ (#P + 1) * (∑ K ∈ P.powerset, ω ^ #K * coef r (lin d x 1 (-r)) P K ^ 2 + ω * ∑ K ∈ P.powerset, ω ^ #K * coef r (lin d x (-r) 1) P K ^ 2)
    unfold lin; /-> ⊢ … = e ^ (#P + 1) * (∑ K ∈ P.powerset, ω ^ #K * coef r (fun A => 1 * d A + -r * d (insert x A)) P K ^ 2 + ω * ∑ K ∈ P.powerset, ω ^ #K * coef r (fun A => -r * d A + 1 * d (insert x A)) P K ^ 2) -/ ring

variable [Fintype Γ]

/-- One `τ`'s term of the Dirichlet form for flipping the spins under its empty pluses. -/
def Gloc (F : Finset Γ → ℝ) (P : Finset Γ) (d : Finset Γ → ℝ) : ℝ :=
  ∑ B ∈ P.powerset, wgt F P B * ∑ x ∈ B, (moeb d B - Dn F B / Dn F (B.erase x) * moeb d (B.erase x)) ^ 2

def GradLe (β g0 g1 : ℝ) : Prop := 0 < g0 ∧ 0 ≤ g1 ∧
  β * (0.000532 / g0 + 0.7456 / (ω * (g0 + g1))) ≤ 1

variable {r e ω} {β g0 g1 : ℝ}

theorem GradLe.sq_le (h : GradLe ω β g0 g1) (hr : 0.48 ≤ r ∧ r ≤ 0.48003) (hω : 0 < ω) (hβ : 0 ≤ β) {q : ℝ}
    (hq : 0.5017 ≤ q ∧ q ≤ 0.5408) (x y : ℝ) : (1 - r ^ 2) ^ 2 * (β * (x - y - q * x) ^ 2) ≤
      (q * (2000 / 1983) + (1 - r) ^ 2) * (g0 * (x - r * y) ^ 2 + ω * (g0 + g1) * (y - r * x) ^ 2) := by
  obtain ⟨h0, h1, h⟩ := h
  --> h0 : 0 < g0;  h1 : 0 ≤ g1;  h : β * (532e-6 / g0 + 0.7456 / (ω * (g0 + g1))) ≤ 1
  have pos : 0 < ω * (g0 + g1) := by positivity
  generalize ω * (g0 + g1) = g at *
  --> g : ℝ;  h : β * (532e-6 / g0 + 0.7456 / g) ≤ 1;  pos : 0 < g
  --> ⊢ … ≤ (q * (2000 / 1983) + (1 - r) ^ 2) * (g0 * (x - r * y) ^ 2 + g * (y - r * x) ^ 2)
  have e0 : (1 - q - r) ^ 2 ≤ (q * (2000 / 1983) + (1 - r) ^ 2) * 0.000532 := by
    linarith [mul_nonneg (sub_nonneg.2 hq.1) (sub_nonneg.2 hq.2), mul_nonneg (sub_nonneg.2 hr.1) (sub_nonneg.2 hr.2),
      mul_nonneg (sub_nonneg.2 hq.2) (sub_nonneg.2 hr.1)]
  have e1 : (1 - (1 - q) * r) ^ 2 ≤ (q * (2000 / 1983) + (1 - r) ^ 2) * 0.7456 := by
    clear * - hq hr
    grw [pow_le_pow_left₀ (a := 1 - (1 - q) * r) (b := 1 - (1 - q) * 0.48) (by nlinarith) (by nlinarith) 2]
    --> ⊢ (1 - (1 - q) * 0.48) ^ 2 ≤ (q * (2000 / 1983) + (1 - r) ^ 2) * 0.7456
    linarith [mul_nonneg (sub_nonneg.2 hq.1) (sub_nonneg.2 hq.2), sq_nonneg (r - 0.48)]
  have k0 : 0 ≤ q * (2000 / 1983) + (1 - r) ^ 2 := by grw [← hq.1]; /-> ⊢ 0 ≤ 0.5017 * (2000 / 1983) + (1 - r) ^ 2 -/ positivity
  grw [← mul_le_of_le_one_right k0 h, mul_left_comm (_ + _), mul_add (_ + _), ← mul_div_assoc (_ + _),
    ← mul_div_assoc (_ + _), ← e0, ← e1]
  --> ⊢ … ≤ β * ((1 - q - r) ^ 2 / g0 + (1 - (1 - q) * r) ^ 2 / g) * …
  refine le_of_add_le_of_nonneg_left
    (b := β * ((1 - q - r) * g * (y - r * x) + (1 - (1 - q) * r) * g0 * (x - r * y)) ^ 2 / (g * g0)) (le_of_eq ?_) (by positivity)
  --> ⊢ … + β * ((1 - q - r) * g * (y - r * x) + (1 - (1 - q) * r) * g0 * (x - r * y)) ^ 2 / (g * g0) = …
  field_simp; /-> ⊢ β * ((1 - r ^ 2) ^ 2 * (x - y - x * q) ^ 2 * g * g0 + ((1 - q - r) * g * (y - r * x) + (1 - r * (1 - q)) * g0 * (x - r * y)) ^ 2) = β * ((1 - q - r) ^ 2 * g + (1 - r * (1 - q)) ^ 2 * g0) * … -/ ring

variable [AddCommGroup Γ] {a b : Γ} (hw : Wide a b) (τ : Finset Γ)
include hw

theorem Dn_ratio (hx : x ∉ K) : Dn (law a b τ) (insert x K) / Dn (law a b τ) K ∈ Set.Icc 0.5017 0.5408 := by
  refine ⟨(le_div_iff₀ (Dn_pos ..)).2 ?_, (div_le_iff₀ (Dn_pos ..)).2
    (Dn_insert_le hx (by norm_num) (odds_half hw (prob_pin _ _) τ fun _ _ => pin_le ..) (by norm_num))⟩
  --> ⊢ 0.5017 * Dn (law a b τ) K ≤ Dn (law a b τ) (insert x K)
  have := Et_pos (prob_pin K ∅) fun υ => law_pos a b τ (insert x υ)
  --> this : 0 < Et (pin K ∅) fun υ => law a b τ (insert x υ)
  simp only [Dn_insert _ hx]
  --> ⊢ 0.5017 * (2 ^ #(insert x K)ᶜ * ((Et (pin K ∅) fun υ => law a b τ (insert x υ)) + Et (pin K ∅) fun υ => law a b τ (υ.erase x))) ≤ 2 ^ #(insert x K)ᶜ * Et (pin K ∅) fun υ => law a b τ (insert x υ)
  grw [Et_mono (prob_pin _ _) (law_upper hw τ x), Et_mul, mul_left_comm]
  --> ⊢ 2 ^ #(insert x K)ᶜ * (0.5017 * (… + 0.9915 * …)) ≤ 2 ^ #(insert x K)ᶜ * Et (pin K ∅) fun υ => law a b τ (insert x υ)
  gcongr _ * ?_; /-> ⊢ 0.5017 * … ≤ … -/ linarith

theorem wgt_insert_le {m : Sym} (hx : x ∉ P) (hm : ∀ d, Dloc (law a b τ) (insert x P) d ≤ Mloc m (insert x P) d d) (r : ℝ) :
    ∑ B ∈ P.powerset, (Dn (law a b τ) (insert x B) / Dn (law a b τ) B * (2000 / 1983) + (1 - r) ^ 2) *
      wgt (law a b τ) (insert x P) (insert x B) * moeb d B ^ 2 ≤
      m.form 1 r * Mloc m P d d := by
  have e {P : Finset Γ} (hx : x ∉ P) (K) (hK : K ∈ P.powerset) : x ∉ K := notMem_of_mem_powerset_of_notMem hK hx
  refine le_trans ?_ ((hm fun A => (if x ∈ A then r else 1) * d (A.erase x)).trans_eq ?_)
  --> ⊢ … ≤ Dloc (law a b τ) (insert x P) fun A => (if x ∈ A then r else 1) * d (A.erase x)
  · rw [Dloc, sum_powerset_insert hx, ← sum_add_distrib]
    --> ⊢ … ≤ ∑ x_1 ∈ P.powerset, (((∑ υ with insert x P \ υ = x_1, law a b τ υ) / ∑ υ with x_1 ⊆ υ, law a b τ υ) * moeb (fun A => …) x_1 ^ 2 + ((∑ υ with insert x P \ υ = insert x x_1, law a b τ υ) / ∑ υ with insert x x_1 ⊆ υ, law a b τ υ) * moeb (fun A => (if x ∈ A then r else 1) * d (A.erase x)) (insert x x_1) ^ 2)
    refine sum_le_sum fun B hB => ?_
    --> B : Finset Γ;  hB : B ∈ P.powerset
    --> ⊢ … ≤ ((∑ υ with insert x P \ υ = B, law a b τ υ) / ∑ υ with B ⊆ υ, law a b τ υ) * moeb … B ^ 2 + ((∑ υ with insert x P \ υ = insert x B, law a b τ υ) / ∑ υ with insert x B ⊆ υ, law a b τ υ) * moeb … (insert x B) ^ 2
    have hx := e hx B hB
    --> hx : x ∉ B
    have := mul_le_mul_of_nonneg_right (wgt_insert hw τ (insert_subset_insert x (mem_powerset.1 hB)) hx) (sq_nonneg (moeb d B))
    --> this : Dn (law a b τ) (insert x B) / Dn (law a b τ) B * wgt (law a b τ) (insert x P) (insert x B) * moeb d B ^ 2 ≤ 0.9915 * wgt (law a b τ) (insert x P) B * moeb d B ^ 2
    rw [moeb_insert _ hx]
    --> ⊢ … ≤ … + … * (moeb … B - moeb (fun A => (if x ∈ insert x A then r else 1) * d ((insert x A).erase x)) B) ^ 2
    simp +contextual only [moeb, e hx, mem_insert_self, if_true, if_false, one_mul, mul_left_comm _ r, ← mul_sum, wgt, Dn,
      erase_insert_eq_erase, erase_eq_of_notMem, not_false_iff] at this ⊢
    --> this : ((∑ υ with insert x B ⊆ υ, law a b τ υ) / ∑ υ with B ⊆ υ, law a b τ υ) * ((∑ υ with insert x P \ υ = insert x B, law a b τ υ) / ∑ υ with insert x B ⊆ υ, law a b τ υ) * (∑ A ∈ B.powerset, (-1) ^ #A * d A) ^ 2 ≤ 0.9915 * ((∑ υ with insert x P \ υ = B, law a b τ υ) / ∑ υ with B ⊆ υ, law a b τ υ) * (∑ A ∈ B.powerset, (-1) ^ #A * d A) ^ 2
    --> ⊢ (long)
    linarith
  --> ⊢ (Mloc m (insert x P) (fun A => (if x ∈ A then r else 1) * d (A.erase x)) fun A => (if x ∈ A then r else 1) * d (A.erase x)) = m.form 1 r * Mloc m P d d
  · rw [Mloc_insert _ _ hx]
    --> ⊢ m.dot (gramM m P … fun A => (if x ∈ insert x A then r else 1) * d ((insert x A).erase x)) = m.form 1 r * Mloc m P d d
    simp +contextual only [Sym.dot, Sym.form, gramM, Mloc, e hx, mem_insert_self, if_true, if_false, mul_sum, ← sum_add_distrib,
      erase_insert_eq_erase, erase_eq_of_notMem, not_false_iff]
    exact sum_congr rfl fun _ _ => sum_congr rfl fun _ _ => by ring

theorem Gloc_le {e' ω' : ℝ} (hm' : ∀ d, Dloc (law a b τ) P d ≤ Mloc (xi r e' ω') P d d)
    (hm : ∀ d, Dloc (law a b τ) P d ≤ Mloc (xi r e ω) P d d) (h : GradLe ω β g0 g1)
    (hr : 0.48 ≤ r ∧ r ≤ 0.48003) (hω : 0 < ω) (hβ : 0 ≤ β) : β * Gloc (law a b τ) P d ≤
      g0 * e' ^ #P * ∑ K ∈ P.powerset, (#P - #K) * (ω' ^ #K * coef r d P K ^ 2) +
      (g0 + g1) * e ^ #P * ∑ K ∈ P.powerset, #K * (ω ^ #K * coef r d P K ^ 2) := by
  have e1 (B) (hB : B ∈ P.powerset) (f : Γ → ℝ) : ∑ x ∈ P, ind (x ∈ B) * f x = ∑ x ∈ B, f x := by
    simp [ind_mul, inter_eq_right.2 (mem_powerset.1 hB)]
  calc _ = ∑ x ∈ P, β * ∑ B ∈ P.powerset, wgt (law a b τ) P B *
        (ind (x ∈ B) * (moeb d B - Dn (law a b τ) B / Dn (law a b τ) (B.erase x) * moeb d (B.erase x)) ^ 2) := by
        simp +contextual only [← mul_sum, sum_comm (s := P), e1, Gloc]
    _ ≤ ∑ x ∈ P, (g0 * e' ^ #P * ∑ K ∈ P.powerset, (1 - ind (x ∈ K) * 1) * (ω' ^ #K * coef r d P K ^ 2) +
        (g0 + g1) * e ^ #P * ∑ K ∈ P.powerset, ind (x ∈ K) * 1 * (ω ^ #K * coef r d P K ^ 2)) := sum_le_sum fun x mem => ?_
    _ = _ := by simp +contextual only [← mul_sum, sum_comm (s := P), ← sum_mul P _ (_ * _), sum_add_distrib, sum_sub_distrib,
      e1, sum_const, nsmul_one]
  --> x : Γ;  mem : x ∈ P
  --> ⊢ β * ∑ B ∈ P.powerset, wgt (law a b τ) P B * (ind (x ∈ B) * (moeb d B - Dn (law a b τ) B / Dn (law a b τ) (B.erase x) * moeb d (B.erase x)) ^ 2) ≤ g0 * e' ^ #P * ∑ K ∈ P.powerset, (1 - ind (x ∈ K) * 1) * (ω' ^ #K * coef r d P K ^ 2) + (g0 + g1) * e ^ #P * ∑ K ∈ P.powerset, ind (x ∈ K) * 1 * (ω ^ #K * coef r d P K ^ 2)
  obtain ⟨P, hx, rfl⟩ : ∃ Q, x ∉ Q ∧ insert x Q = P := ⟨_, notMem_erase x P, insert_erase mem⟩
  --> ⊢ β * ∑ B ∈ (insert x P).powerset, wgt (law a b τ) (insert x P) B * … ≤ g0 * e' ^ #(insert x P) * ∑ K ∈ (insert x P).powerset, (1 - ind (x ∈ K) * 1) * (ω' ^ #K * coef r d (insert x P) K ^ 2) + (g0 + g1) * e ^ #(insert x P) * ∑ K ∈ (insert x P).powerset, ind (x ∈ K) * 1 * (ω ^ #K * coef r d (insert x P) K ^ 2)
  have e2 (p q B) : moeb (lin d x p q) B = p * moeb d B + q * moeb (fun A => d (insert x A)) B := by
    simp only [moeb, lin, mul_add, sum_add_distrib, mul_sum, mul_left_comm p, mul_left_comm q]
  have ⟨h0, h1, _⟩ := h
  --> h0 : 0 < g0;  h1 : 0 ≤ g1;  right✝ : β * (532e-6 / g0 + 0.7456 / (ω * (g0 + g1))) ≤ 1
  have := add_le_add (mul_le_mul_of_nonneg_left (wgt_insert_le (lin d x 1 (-r)) hw τ hx hm' r) h0.le)
    (mul_le_mul_of_nonneg_left (wgt_insert_le (lin d x (-r) 1) hw τ hx hm r) (show 0 ≤ ω * (g0 + g1) by positivity))
  refine le_of_mul_le_mul_left (le_trans ?_ (this.trans_eq ?_)) (pow_pos (show 0 < 1 - r ^ 2 by clear * - hr; nlinarith) 2)
  --> ⊢ (1 - r ^ 2) ^ 2 * (β * …) ≤ g0 * ∑ B ∈ P.powerset, (Dn (law a b τ) (insert x B) / Dn (law a b τ) B * (2000 / 1983) + (1 - r) ^ 2) * wgt (law a b τ) (insert x P) (insert x B) * moeb (lin d x 1 (-r)) B ^ 2 + ω * (g0 + g1) * ∑ B ∈ P.powerset, (Dn (law a b τ) (insert x B) / Dn (law a b τ) B * (2000 / 1983) + (1 - r) ^ 2) * wgt (law a b τ) (insert x P) (insert x B) * moeb (lin d x (-r) 1) B ^ 2
  · simp only [sum_powerset_insert hx, ← sum_add_distrib, mul_sum]
    refine sum_le_sum fun B hB => ?_
    --> B : Finset Γ;  hB : B ∈ P.powerset
    --> ⊢ (1 - r ^ 2) ^ 2 * (β * (… + … * (ind (x ∈ insert x B) * (moeb d (insert x B) - Dn (law a b τ) (insert x B) / Dn (law a b τ) ((insert x B).erase x) * moeb d ((insert x B).erase x)) ^ 2))) ≤ g0 * (… * moeb (lin d x 1 (-r)) B ^ 2) + ω * (g0 + g1) * ((Dn (law a b τ) (insert x B) / Dn (law a b τ) B * (2000 / 1983) + (1 - r) ^ 2) * wgt (law a b τ) (insert x P) (insert x B) * moeb (lin d x (-r) 1) B ^ 2)
    have hB := notMem_of_mem_powerset_of_notMem hB hx
    --> hB : x ∉ B
    have w0 : 0 ≤ wgt (law a b τ) (insert x P) (insert x B) := div_nonneg (sum_nonneg fun _ _ => law_nonneg ..) (Dn_pos ..).le
    simp only [hB, mem_insert_self, ind_true, ind_false, erase_insert hB, moeb_insert _ hB, e2]
    --> ⊢ (1 - r ^ 2) ^ 2 * (β * (wgt (law a b τ) (insert x P) B * (0 * …) + … * (1 * (moeb d B - moeb (fun A => d (insert x A)) B - … * moeb d B) ^ 2))) ≤ g0 * (… * (1 * moeb d B + -r * moeb (fun A => d (insert x A)) B) ^ 2) + ω * (g0 + g1) * ((Dn (law a b τ) (insert x B) / Dn (law a b τ) B * (2000 / 1983) + (1 - r) ^ 2) * wgt (law a b τ) (insert x P) (insert x B) * (-r * moeb d B + 1 * moeb (fun A => d (insert x A)) B) ^ 2)
    linear_combination mul_le_mul_of_nonneg_left (h.sq_le hr hω hβ (Dn_ratio hw τ hB) (moeb d B) (moeb (fun A => d (insert x A)) B)) w0
  --> ⊢ g0 * ((xi r e' ω').form 1 r * Mloc (xi r e' ω') P (lin d x 1 (-r)) (lin d x 1 (-r))) + ω * (g0 + g1) * ((xi r e ω).form 1 r * Mloc (xi r e ω) P (lin d x (-r) 1) (lin d x (-r) 1)) = (1 - r ^ 2) ^ 2 * (… + …)
  · simp only [mul_one, one_sub_mul (ind _), sum_sub_distrib, sum_coef r _ d hx, Mloc_xi, xi_form,
      card_insert_of_notMem hx]
    ring

/-- For a `τ` with `n` empty pluses, the regimes `e', ω'` and `e₂, ω₂` show `s J + α (D + β G) ≤ C M`. -/
def Covers (r e ω α s C e' ω' e₂ ω₂ g0 g1 : ℝ) (n : ℕ) : Prop := ∀ k ≤ n,
  s * (-1) ^ k * ((1 / (1 - r ^ 2) / e) ^ n * (1 / ω) ^ k) + α * (1 + (n - k : ℕ) * g0) * (e' / e) ^ n * (ω' / ω) ^ k +
    α * (g0 + g1) * (e₂ / e) ^ n * (k * (ω₂ / ω) ^ k) ≤ C

theorem Covers.le {α s C e' ω' e₂ ω₂ : ℝ} (h : Covers r e ω α s C e' ω' e₂ ω₂ g0 g1 #(plus a b τ))
    (hm : MetricBound a b (xi r e' ω') 1) (h₂ : MetricBound a b (xi r e₂ ω₂) 1)
    (hg : GradLe ω₂ β g0 g1) (hr : 0.48 ≤ r ∧ r ≤ 0.48003) (he : 0 < e) (hω : 0 < ω) (hω' : 0 < ω₂) (hα : 0 ≤ α) (hβ : 0 ≤ β) :
    s * Mloc ⟨1, 0, -1⟩ (plus a b τ) d d + α * (Dloc (law a b τ) (plus a b τ) d + β * Gloc (law a b τ) (plus a b τ) d) ≤
      C * Mloc (xi r e ω) (plus a b τ) d d := by
  have hm (d) : Dloc (law a b τ) _ d ≤ _ := (hm τ d).trans_eq (one_mul _)
  --> hm : ∀ (d : Finset Γ → ℝ), Dloc (law a b τ) (plus a b τ) d ≤ Mloc (xi r e' ω') (plus a b τ) d d
  have : 0 < 1 - r ^ 2 := by nlinarith
  have hJ : ⟨1, 0, -1⟩ = xi r (1 / (1 - r ^ 2)) (-1) := by rw [xi]; /-> ⊢ { oo := 1, oa := 0, aa := -1 } = { oo := 1 / (1 - r ^ 2) * (1 + -1 * r ^ 2), oa := -(1 / (1 - r ^ 2)) * (1 + -1) * r, aa := 1 / (1 - r ^ 2) * (r ^ 2 + -1) } -/ congr 1 <;> field_simp <;> ring
  grw [hm, Gloc_le d hw τ hm (fun d => (h₂ τ d).trans_eq (one_mul _)) hg hr hω' hβ, hJ]
  --> ⊢ s * Mloc (xi r (1 / (1 - r ^ 2)) (-1)) (plus a b τ) d d + α * (Mloc (xi r e' ω') (plus a b τ) d d + (g0 * e' ^ #(plus a b τ) * ∑ K ∈ (plus a b τ).powerset, (↑(#(plus a b τ)) - ↑(#K)) * (ω' ^ #K * coef r d (plus a b τ) K ^ 2) + (g0 + g1) * e₂ ^ #(plus a b τ) * ∑ K ∈ (plus a b τ).powerset, ↑(#K) * (ω₂ ^ #K * coef r d (plus a b τ) K ^ 2))) ≤ …
  simp only [Mloc_xi, mul_sum, ← sum_add_distrib]
  refine sum_le_sum fun K hK => ?_
  --> K : Finset Γ;  hK : K ∈ (plus a b τ).powerset
  --> ⊢ s * ((1 / (1 - r ^ 2)) ^ #(plus a b τ) * ((-1) ^ #K * coef r d (plus a b τ) K ^ 2)) + α * (e' ^ #(plus a b τ) * … + (g0 * e' ^ #(plus a b τ) * ((↑(#(plus a b τ)) - ↑(#K)) * (ω' ^ #K * coef r d (plus a b τ) K ^ 2)) + (g0 + g1) * e₂ ^ #(plus a b τ) * (↑(#K) * …))) ≤ C * (e ^ #(plus a b τ) * (ω ^ #K * coef r d (plus a b τ) K ^ 2))
  grw [← h #K (card_le_card (mem_powerset.1 hK))]
  --> ⊢ … ≤ (s * (-1) ^ #K * ((1 / (1 - r ^ 2) / e) ^ #(plus a b τ) * (1 / ω) ^ #K) + α * (1 + ↑(#(plus a b τ) - #K) * g0) * (e' / e) ^ #(plus a b τ) * (ω' / ω) ^ #K + α * (g0 + g1) * (e₂ / e) ^ #(plus a b τ) * (↑(#K) * (ω₂ / ω) ^ #K)) * …
  simp only [div_pow, one_pow, Nat.cast_sub (card_le_card (mem_powerset.1 hK))]
  --> ⊢ s * (1 / (1 - r ^ 2) ^ #(plus a b τ) * …) + … ≤ (s * (-1) ^ #K * (1 / (1 - r ^ 2) ^ #(plus a b τ) / e ^ #(plus a b τ) * (1 / ω ^ #K)) + α * (1 + (↑(#(plus a b τ)) - ↑(#K)) * g0) * (e' ^ #(plus a b τ) / e ^ #(plus a b τ)) * (ω' ^ #K / ω ^ #K) + α * (g0 + g1) * (e₂ ^ #(plus a b τ) / e ^ #(plus a b τ)) * (↑(#K) * (ω₂ ^ #K / ω ^ #K))) * …
  apply le_of_eq; field_simp; ring

end

end X3
end

section -- X3.Control
/-! `Controls`, from the Sobolev inequalities and the metric lemma. -/
namespace X3
open Finset Matrix

noncomputable section
set_option maxHeartbeats 200000

theorem exists_cell {g : ℕ → ℕ} (h0 : g 0 = 0) {n : ℕ} (N : ℕ) (h : n < g N) : ∃ i < N, g i ≤ n ∧ n ≤ g (i + 1) - 1 := by
  induction N with
  --> h : n < g 0  ⊢ ∃ i < 0, g i ≤ n ∧ n ≤ g (i + 1) - 1
  | zero => omega
  --> ih : n < g N → ∃ i < N, g i ≤ n ∧ n ≤ g (i + 1) - 1;  h : n < g (N + 1)
  --> ⊢ ∃ i < N + 1, g i ≤ n ∧ n ≤ g (i + 1) - 1
  | succ N ih => exact (lt_or_ge n (g N)).elim (fun h => (ih h).imp (by omega)) fun _ => ⟨N, by omega⟩

def pmax (x : ℝ) (lo hi : ℕ) : ℝ := x ^ if x ≤ 1 then lo else hi

theorem le_pmax {x : ℝ} (hx : 0 < x) {lo n hi : ℕ} (h : lo ≤ n ∧ n ≤ hi) : x ^ n ≤ pmax x lo hi := by
  rw [pmax]; split_ifs with H
  --> H : x ≤ 1  ⊢ x ^ n ≤ x ^ lo
  exacts [pow_le_pow_of_le_one hx.le H h.1, pow_le_pow_right₀ (le_of_not_ge H) h.2]

theorem cell_le {u v x y x' y' α g0 g1 : ℝ} (hu : 0 < u) (hv : 0 < v) (hx : 0 < x) (hy : 0 < y) (hx' : 0 < x') (hy' : 0 < y')
    (hα : 0 ≤ α) (h0 : 0 < g0) (h1 : 0 ≤ g1)
    (h : u ≤ 1 ∧ u * v ≤ 1) {n1 n n2 k1 k k2 : ℕ} (hn : n1 ≤ n ∧ n ≤ n2) (hk : k1 ≤ k ∧ k ≤ k2) (le : k ≤ n) (s : ℕ) :
    (-1) ^ s * (-1) ^ k * (u ^ n * v ^ k) + α * (1 + (n - k : ℕ) * g0) * x ^ n * y ^ k + α * (g0 + g1) * x' ^ n * (k * y' ^ k) ≤
      (if k1 = k2 ∧ (s + k1) % 2 = 1 then 0 else u ^ min (n1 - k2) 2000 * (u * v) ^ k1) +
        α * (1 + n2 * g0) * pmax x n1 n2 * pmax y k1 k2 + α * (g0 + g1) * pmax x' n1 n2 * (k2 * pmax y' k1 k2) := by
  refine add_le_add_three ?_ ?_ ?_
  --> ⊢ … ≤ if k1 = k2 ∧ (s + k1) % 2 = 1 then 0 else …
  · rw [← pow_add]; split_ifs with H
    --> H : k1 = k2 ∧ (s + k1) % 2 = 1  ⊢ (-1) ^ (s + k) * (u ^ n * v ^ k) ≤ 0
    · rw [(Nat.odd_iff.2 (by omega)).neg_one_pow, neg_one_mul, neg_nonpos]; /-> ⊢ 0 ≤ u ^ n * v ^ k -/ positivity
    --> H : ¬(k1 = k2 ∧ (s + k1) % 2 = 1)
    --> ⊢ (-1) ^ (s + k) * (u ^ n * v ^ k) ≤ u ^ min (n1 - k2) 2000 * (u * v) ^ k1
    · grw [(le_abs_self _).trans_eq (abs_neg_one_pow (α := ℝ) (s + k)), one_mul,
        ← pow_le_pow_of_le_one (by positivity) h.2 hk.1, ← pow_le_pow_of_le_one hu.le h.1 (show min (n1 - k2) 2000 ≤ n - k by omega),
        mul_pow, ← mul_assoc, pow_sub_mul_pow _ le]
  --> ⊢ α * (1 + ↑(n - k) * g0) * x ^ n * y ^ k ≤ α * (1 + ↑n2 * g0) * pmax x n1 n2 * pmax y k1 k2
  · grw [← le_pmax hy hk, ← le_pmax hx hn, ← (n.sub_le k).trans hn.2]
    --> ⊢ 0 ≤ α * (1 + ↑n2 * g0) * pmax x n1 n2
    rw [pmax]; /-> ⊢ 0 ≤ α * (1 + ↑n2 * g0) * x ^ if x ≤ 1 then n1 else n2 -/ positivity
  --> ⊢ α * (g0 + g1) * x' ^ n * (↑k * y' ^ k) ≤ α * (g0 + g1) * pmax x' n1 n2 * (↑k2 * pmax y' k1 k2)
  · grw [← le_pmax hy' hk, ← le_pmax hx' hn, ← hk.2]
    --> ⊢ 0 ≤ α * (g0 + g1) * pmax x' n1 n2
    rw [pmax]; /-> ⊢ 0 ≤ α * (g0 + g1) * x' ^ if x' ≤ 1 then n1 else n2 -/ positivity

variable {Γ : Type} [AddCommGroup Γ] [Fintype Γ] [DecidableEq Γ] (a b : Γ) (β : ℝ) (ψ : (Γ → Fin 3) → ℝ)

def Sob : ℝ := Dtrue a b ψ + β * ∑ τ, Gloc (law a b τ) (plus a b τ) fun A => ψ (st τ A)

theorem mean_gr : mean a b (Phi a b * gr (hat a b ψ / Phi a b)) = ∑ τ, Gloc (law a b τ) (plus a b τ) fun A => ψ (st τ A) := by
  simp only [mean, pair, Fintype.sum_prod_type_right, sum_div, Gloc, wgt, sum_mul]
  --> ⊢ ∑ x, ∑ i, Phi a b (i, x).swap * … (i, x) / Lam a b = ∑ τ, ∑ x ∈ (plus a b τ).powerset, ∑ i with plus a b τ \ i = x, law a b τ i / Dn (law a b τ) x * ∑ x_1 ∈ x, (moeb (fun A => ψ (st τ A)) x - Dn (law a b τ) x / Dn (law a b τ) (x.erase x_1) * moeb (fun A => ψ (st τ A)) (x.erase x_1)) ^ 2
  refine sum_congr rfl fun τ _ => ?_
  --> τ : Finset Γ;  x✝ : τ ∈ univ  ⊢ ∑ i, Phi a b (i, τ).swap * … (i, τ) / Lam a b = …
  rw [← sum_fiberwise_of_maps_to (g := (plus a b τ \ ·)) fun _ _ => mem_powerset.2 sdiff_subset]
  --> ⊢ ∑ j ∈ (plus a b τ).powerset, ∑ i with plus a b τ \ i = j, … = …
  refine sum_congr rfl fun B _ => sum_congr rfl fun σ h => ?_
  --> B : Finset Γ;  x✝ : B ∈ (plus a b τ).powerset;  σ : Finset Γ;  h : σ ∈ {υ | plus a b τ \ υ = B}
  --> ⊢ Phi a b (σ, τ).swap * … (σ, τ) / Lam a b = law a b τ σ / Dn (law a b τ) B * ∑ x ∈ B, (moeb (fun A => ψ (st τ A)) B - Dn (law a b τ) B / Dn (law a b τ) (B.erase x) * moeb (fun A => ψ (st τ A)) (B.erase x)) ^ 2
  simp only [Pi.mul_apply, Pi.div_apply, gr, hat, Prod.swap, ← law.eq_1, law_eq a b _ τ, sdiff_insert, (mem_filter.1 h).2]
  --> ⊢ law a b τ σ * (Dn (law a b τ) B / Lam a b * ∑ x, (… / (Dn (law a b τ) (B.erase x) / Lam a b) - moeb (fun A => ψ (st τ A)) B / (Dn (law a b τ) B / Lam a b)) ^ 2) / Lam a b = law a b τ σ / Dn (law a b τ) B * ∑ x ∈ B, (moeb (fun A => ψ (st τ A)) B - Dn (law a b τ) B / Dn (law a b τ) (B.erase x) * moeb (fun A => ψ (st τ A)) (B.erase x)) ^ 2
  rw [← sum_subset (subset_univ B) (by simp +contextual)]
  --> ⊢ law a b τ σ * (Dn (law a b τ) B / Lam a b * ∑ x ∈ B, …) / Lam a b = …
  simp only [mul_sum, sum_div]
  --> ⊢ ∑ i ∈ B, law a b τ σ * (Dn (law a b τ) B / Lam a b * (moeb (fun A => ψ (st τ A)) (B.erase i) / (Dn (law a b τ) (B.erase i) / Lam a b) - …) ^ 2) / Lam a b = ∑ i ∈ B, law a b τ σ / Dn (law a b τ) B * (moeb (fun A => ψ (st τ A)) B - Dn (law a b τ) B / Dn (law a b τ) (B.erase i) * moeb (fun A => ψ (st τ A)) (B.erase i)) ^ 2
  refine sum_congr rfl fun x _ => ?_
  --> x : Γ;  x✝ : x ∈ B
  --> ⊢ law a b τ σ * (Dn (law a b τ) B / Lam a b * (moeb (fun A => ψ (st τ A)) (B.erase x) / (Dn (law a b τ) (B.erase x) / Lam a b) - …) ^ 2) / Lam a b = law a b τ σ / Dn (law a b τ) B * (moeb (fun A => ψ (st τ A)) B - Dn (law a b τ) B / Dn (law a b τ) (B.erase x) * moeb (fun A => ψ (st τ A)) (B.erase x)) ^ 2
  have := Lam_pos a b
  --> this : 0 < Lam a b
  have := Dn_pos a b τ B
  --> this : 0 < Dn (law a b τ) B
  have := Dn_pos a b τ (B.erase x)
  --> this : 0 < Dn (law a b τ) (B.erase x)
  field_simp; /-> ⊢ law a b τ σ * (Dn (law a b τ) B * … - Dn (law a b τ) (B.erase x) * moeb (fun A => ψ (st τ A)) B) ^ 2 = law a b τ σ * (Dn (law a b τ) (B.erase x) * moeb (fun A => ψ (st τ A)) B - Dn (law a b τ) B * …) ^ 2 -/ ring

theorem mean_sob (s : ℝ) : mean a b (Phi a b * sob β (s • (hat a b ψ / Phi a b))) = s ^ 2 * Sob a b β ψ := by
  rw [Sob, ← mean_gr]
  --> ⊢ … = s ^ 2 * (Dtrue a b ψ + β * mean a b (Phi a b * gr (hat a b ψ / Phi a b)))
  simp only [Dtrue, nrm, mean, pair, sum_div, mul_sum, ← sum_add_distrib]
  --> ⊢ ∑ i, Phi a b (Prod.swap i) * … i / Lam a b = ∑ i, s ^ 2 * (Phi a b (Prod.swap i) * (hat a b ψ i ^ 2 / Phi a b i) / Lam a b + β * (Phi a b (Prod.swap i) * … i / Lam a b))
  refine sum_congr rfl fun t _ => ?_
  --> t : State Γ;  x✝ : t ∈ univ
  --> ⊢ Phi a b (Prod.swap t) * … t / Lam a b = s ^ 2 * (Phi a b (Prod.swap t) * (hat a b ψ t ^ 2 / Phi a b t) / Lam a b + β * (Phi a b (Prod.swap t) * … t / Lam a b))
  have := Phi_pos a b t
  --> this : 0 < Phi a b t
  simp only [sob, gr, Pi.mul_apply, Pi.add_apply, Pi.smul_apply, Pi.div_apply, smul_eq_mul, ← mul_sub, mul_pow, ← mul_sum]
  --> ⊢ Phi a b (Prod.swap t) * (Phi a b t * (s * (hat a b ψ t / Phi a b t) * (s * (hat a b ψ t / Phi a b t)) + β * (s ^ 2 * ∑ i, (hat a b ψ (insert i t.1, t.2) / Phi a b (insert i t.1, t.2) - hat a b ψ t / Phi a b t) ^ 2))) / Lam a b = s ^ 2 * (… + β * (Phi a b (Prod.swap t) * (Phi a b t * ∑ x, (hat a b ψ (insert x t.1, t.2) / Phi a b (insert x t.1, t.2) - hat a b ψ t / Phi a b t) ^ 2) / Lam a b))
  field_simp

variable {a b β}

theorem Dtrue_le_Sob (hβ : 0 ≤ β) : Dtrue a b ψ ≤ Sob a b β ψ :=
  le_add_of_nonneg_right (mul_nonneg hβ (sum_nonneg fun _ _ => sum_nonneg fun _ _ =>
    mul_nonneg (div_nonneg (sum_nonneg fun _ _ => law_nonneg ..) (Dn_pos ..).le) (by positivity)))

theorem Sobolev.corr_le {k : ℕ} {θ : ℝ} (h : Sobolev a b k θ β) (hβ : 0 ≤ β) : |corr a b (k + 1) ψ| ≤ √θ * Sob a b β ψ := by
  have thin (s : ℝ) : Thin a b β (s • (hat a b ψ / Phi a b)) := fun _ σ τ y hy => by
    --> s : ℝ;  x✝ : β ≠ 0;  σ τ : Finset Γ;  y : Γ;  hy : y ∉ plus a b τ
    --> ⊢ (s • (hat a b ψ / Phi a b)) (tog y σ, τ) = (s • (hat a b ψ / Phi a b)) (σ, τ)
    have : plus a b τ \ tog y σ = plus a b τ \ σ := by ext; simp only [mem_sdiff, mem_tog]; /-> ⊢ a✝ ∈ plus a b τ ∧ ¬(a✝ ∈ σ ↔ a✝ ≠ y) ↔ a✝ ∈ plus a b τ ∧ a✝ ∉ σ -/ grind
    simp only [Pi.smul_apply, Pi.div_apply, hat, ← law.eq_1, law_eq a b _ τ, this]
  have e : Phi a b * (hat a b ψ / Phi a b) = hat a b ψ := funext fun s => mul_div_cancel₀ _ (Phi_pos ..).ne'
  have := discrim_le_zero (a := Sob a b β ψ) (b := -2 * corr a b (k + 1) ψ) (c := θ * Sob a b β ψ) fun s => by
    --> s : ℝ  ⊢ 0 ≤ Sob a b β ψ * (s * s) + -2 * corr a b (k + 1) ψ * s + θ * Sob a b β ψ
    have := h _ _ (thin s) (thin 1)
    --> this : 2 * (pair (Phi a b * s • (hat a b ψ / Phi a b)) (Q a b ^ k *ᵥ (Phi a b * 1 • (hat a b ψ / Phi a b))) / Lam a b - mean a b (Phi a b * s • (hat a b ψ / Phi a b)) * mean a b (Phi a b * 1 • (hat a b ψ / Phi a b))) ≤ mean a b (Phi a b * sob β (s • (hat a b ψ / Phi a b))) + θ * mean a b (Phi a b * sob β (1 • (hat a b ψ / Phi a b)))
    simp only [mean_sob, mul_smul_comm, e] at this
    --> this : 2 * (pair (s • hat a b ψ) (Q a b ^ k *ᵥ 1 • hat a b ψ) / Lam a b - mean a b (s • hat a b ψ) * mean a b (1 • hat a b ψ)) ≤ s ^ 2 * Sob a b β ψ + θ * (1 ^ 2 * Sob a b β ψ)
    rw [one_smul, smul_pair, mean_smul] at this
    --> this : 2 * (s * pair (hat a b ψ) (Q a b ^ k *ᵥ hat a b ψ) / Lam a b - s * mean a b (hat a b ψ) * mean a b (hat a b ψ)) ≤ …
    rw [corr_succ, Q_pow_perp, pair_sub, pair_smul, pair_comm _ (Phi a b)]
    --> ⊢ 0 ≤ Sob a b β ψ * (s * s) + -2 * ((pair (hat a b ψ) (Q a b ^ k *ᵥ hat a b ψ) - mean a b (hat a b ψ) * pair (Phi a b) (hat a b ψ)) / Lam a b) * s + θ * Sob a b β ψ
    rw [mean] at this ⊢
    --> this : 2 * (… - s * (pair (Phi a b) (hat a b ψ) / Lam a b) * (pair (Phi a b) (hat a b ψ) / Lam a b)) ≤ …
    --> ⊢ 0 ≤ Sob a b β ψ * (s * s) + -2 * ((… - pair (Phi a b) (hat a b ψ) / Lam a b * pair (Phi a b) (hat a b ψ)) / Lam a b) * s + θ * Sob a b β ψ
    linear_combination this
  --> this : discrim (Sob a b β ψ) (-2 * corr a b (k + 1) ψ) (θ * Sob a b β ψ) ≤ 0
  rw [discrim] at this
  --> this : (-2 * corr a b (k + 1) ψ) ^ 2 - 4 * Sob a b β ψ * (θ * Sob a b β ψ) ≤ 0
  rw [← Real.sqrt_sq ((nrm_nonneg ..).trans (Dtrue_le_Sob ψ hβ)), ← Real.sqrt_mul' _ (sq_nonneg _)]
  --> ⊢ |corr a b (k + 1) ψ| ≤ √(θ * Sob a b β ψ ^ 2)
  exact Real.abs_le_sqrt (by linarith)

theorem sob_le (hw : Wide a b) {r e ω α s C : ℝ} (h : ∀ n ≤ Fintype.card Γ, ∃ e' ω' e₂ ω₂ g0 g1, MetricBound a b (xi r e' ω') 1 ∧
      MetricBound a b (xi r e₂ ω₂) 1 ∧ 0 < ω₂ ∧ GradLe ω₂ β g0 g1 ∧ Covers r e ω α s C e' ω' e₂ ω₂ g0 g1 n)
    (hr : 0.48 ≤ r ∧ r ≤ 0.48003) (he : 0 < e) (hω : 0 < ω) (hα : 0 ≤ α) (hβ : 0 ≤ β) (hC : 0 ≤ C) {m : Sym}
    (hm : ∀ x y, (xi r e ω).form x y ≤ m.form x y) : s * J a b ψ ψ + α * Sob a b β ψ ≤ C * M a b m ψ ψ := by
  simp only [J_eq_M, Sob, Dtrue_eq, M, mul_sum, ← sum_add_distrib]
  --> ⊢ ∑ x, ((s * Mloc { oo := 1, oa := 0, aa := -1 } (plus a b x) (fun A => ψ (st x A)) fun A => ψ (st x A)) + α * ((Dloc (fun υ => Phi a b (x, υ)) (plus a b x) fun A => ψ (st x A)) + β * Gloc (law a b x) (plus a b x) fun A => ψ (st x A))) ≤ ∑ i, C * Mloc m (plus a b i) (fun A => ψ (st i A)) fun A => ψ (st i A)
  refine sum_le_sum fun τ _ => ?_
  --> τ : Finset Γ;  x✝ : τ ∈ univ
  --> ⊢ (s * Mloc { oo := 1, oa := 0, aa := -1 } (plus a b τ) (fun A => ψ (st τ A)) fun A => ψ (st τ A)) + α * ((Dloc (fun υ => Phi a b (τ, υ)) (plus a b τ) fun A => ψ (st τ A)) + β * Gloc (law a b τ) (plus a b τ) fun A => ψ (st τ A)) ≤ C * Mloc m (plus a b τ) (fun A => ψ (st τ A)) fun A => ψ (st τ A)
  obtain ⟨e', ω', e₂, ω₂, g0, g1, h0, h1, h2, h3, h⟩ := h _ (card_le_univ (plus a b τ))
  --> e' ω' e₂ ω₂ g0 g1 : ℝ;  h0 : MetricBound a b (xi r e' ω') 1;  h1 : MetricBound a b (xi r e₂ ω₂) 1
  --> h2 : 0 < ω₂;  h3 : GradLe ω₂ β g0 g1;  h : Covers r e ω α s C e' ω' e₂ ω₂ g0 g1 #(plus a b τ)
  exact (h.le _ hw τ h0 h1 h3 hr he hω h2 hα hβ).trans (mul_le_mul_of_nonneg_left (Mloc_mono _ _ (xi_nonneg he hω) hm) hC)

omit ψ in
theorem controls_of_sob (mix : Contracts a b 4 (1 / 16)) {θ C : ℕ → ℝ} {α B : ℝ} {m : Sym} (hβ : 0 ≤ β)
    (m0 : ∀ x y, 0 ≤ m.form x y) (hθ : ∀ k ∈ range 20, Sobolev a b k (θ k) β)
    (hα : ∑ k ∈ range 20, √(θ k) + 1 / 65536 ≤ α ∧ 0.2 ≤ α) (hC : ∀ s < 2, 0 ≤ C s ∧ 80 * C s ≤ B)
    (h : ∀ s < 2, ∀ ψ, (-1) ^ s * J a b ψ ψ + α * Sob a b β ψ ≤ C s * M a b m ψ ψ) : Controls a b m B (C 1) (C 0) := by
  have S0 (ψ) : 0 ≤ Sob a b β ψ := (nrm_nonneg ..).trans (Dtrue_le_Sob ψ hβ)
  have key (ψ) : |resolv a b ψ - J a b ψ ψ| ≤ α * Sob a b β ψ := by
    have := S0 ψ
    --> this : 0 ≤ Sob a b β ψ
    grw [mix.resolv, sum_le_sum fun k hk => (hθ k hk).corr_le ψ hβ, Dtrue_le_Sob ψ hβ, ← hα.1, ← sum_mul]
    --> ⊢ (∑ i ∈ range 20, √(θ i)) * Sob a b β ψ + Sob a b β ψ / 2 ^ 16 ≤ (∑ k ∈ range 20, √(θ k) + 1 / 65536) * Sob a b β ψ
    linarith
  simp only [Nat.forall_lt_succ_right, Nat.not_lt_zero, false_imp_iff, implies_true, true_and, ← forall_and, abs_le] at hC h key
  --> hC : (0 ≤ C 0 ∧ 80 * C 0 ≤ B) ∧ 0 ≤ C 1 ∧ 80 * C 1 ≤ B
  --> h : ∀ (x : (Γ → Fin 3) → ℝ), (-1) ^ 0 * J a b x x + α * Sob a b β x ≤ C 0 * M a b m x x ∧ (-1) ^ 1 * J a b x x + α * Sob a b β x ≤ C 1 * M a b m x x
  --> key : ∀ (ψ : (Γ → Fin 3) → ℝ), -(α * Sob a b β ψ) ≤ resolv a b ψ - J a b ψ ψ ∧ resolv a b ψ - J a b ψ ψ ≤ α * Sob a b β ψ
  refine ⟨⟨by linarith, hC.2.1, hC.1.1⟩, fun ψ n => (mix.decay ψ n).trans ?_, fun ψ => ?_, fun ψ => ?_⟩
  --> ψ : (Γ → Fin 3) → ℝ;  n : ℕ  ⊢ (|J a b ψ ψ| + 16 * Dtrue a b ψ) / 2 ^ n ≤ B * M a b m ψ ψ / 2 ^ n
  · have : 0 ≤ M a b m ψ ψ := sum_nonneg fun _ _ => Mloc_nonneg m0 ..
    gcongr ?_ / _
    --> ⊢ |J a b ψ ψ| + 16 * Dtrue a b ψ ≤ B * M a b m ψ ψ
    cases abs_cases (J a b ψ ψ) <;> linarith [h ψ, Dtrue_le_Sob (a := a) (b := b) ψ hβ, mul_le_mul_of_nonneg_right hα.2 (S0 ψ),
      mul_le_mul_of_nonneg_right hC.1.2 this, mul_le_mul_of_nonneg_right hC.2.2 this]
  --> ψ : (Γ → Fin 3) → ℝ  ⊢ -(C 1 * M a b m ψ ψ) ≤ resolv a b ψ
  all_goals linarith [h ψ, key ψ]

end

end X3
end

section -- X3.MetGlue
/-! `Controls` follows from the assertions of X3/Num.py and X3/Met.py. -/
namespace X3
open Finset Numerics

noncomputable section
set_option maxHeartbeats 200000

theorem form_of_pos {a b c : ℝ} (h : 0 < x3pos a b c) (x y : ℝ) : 0 ≤ a * x ^ 2 + 2 * b * x * y + c * y ^ 2 :=
  Sym.Pos.form (m := ⟨a, b, c⟩) ((lt_min_iff.1 h).imp_right fun h => by linarith) x y

theorem step_of_pos {g : ℕ} {W0 W1 R R' : ℝ} (h0 : 0 ≤ R') (h : 0 < x3step g W0 W1 R R') :
    Step (xi (x3c 0) (x3p g 1) (x3p g 2)) (x3p g 0) W0 W1 R R' := fun x y => by
  --> ⊢ (1 - x3p g 0 + x3p g 0 * R') * (W0 * x ^ 2 / (1 + R') + W1 * R * (x - y) ^ 2) ≤ (1 - x3p g 0 + x3p g 0 * R) * (xi (x3c 0) (x3p g 1) (x3p g 2)).form x y
  rw [show xi _ _ _ = ⟨x3reg g 0, x3reg g 1, x3reg g 2⟩ from rfl, Sym.form]
  --> ⊢ … ≤ (1 - x3p g 0 + x3p g 0 * R) * ({ oo := x3reg g 0, oa := x3reg g 1, aa := x3reg g 2 }.oo * x ^ 2 + 2 * { oo := x3reg g 0, oa := x3reg g 1, aa := x3reg g 2 }.oa * x * y + { oo := x3reg g 0, oa := x3reg g 1, aa := x3reg g 2 }.aa * y ^ 2)
  field_simp
  --> ⊢ (1 - x3p g 0 + x3p g 0 * R') * (W0 * x ^ 2 + (1 + R') * W1 * R * (x - y) ^ 2) ≤ (1 + R') * (1 - x3p g 0 + x3p g 0 * R) * (x * (x * x3reg g 0 + y * 2 * x3reg g 1) + y ^ 2 * x3reg g 2)
  linear_combination form_of_pos h x y

def mir : Sym := ⟨x3_m 0, x3_m 1, x3_m 2⟩

variable (h : X3.Facts) (H : X3.Met.Facts)
include H

theorem metCert_of_facts {g : ℕ} (hg : g < x3n 450) :
    MetCert (xi (x3c 0) (x3p g 1) (x3p g 2)) (x3p g 0) (x3pot g) (x3cls g) (x3n 451) := by
  obtain ⟨ht, -, -, h1, h2⟩ := H.1 g hg
  --> ht : 0 ≤ x3p g 0 ∧ 0 ≤ 1 - 2 * x3p g 0
  --> h2 : ∀ e < x3n 451, ∀ d < e + 1, ∀ c < d + 1, ∀ b < c + 1, ∀ a < b + 1, 0 < x3five g a b c d e
  refine ⟨ht, fun _ => ite_nonneg zero_le_one (abs_nonneg _), fun _ _ => abs_nonneg _, fun _ => (if_pos ·), ?_,
    fun c hc h4 u hu v hv => step_of_pos (by unfold corner x3cls; positivity) ?_⟩
  --> ⊢ ∀ (k : Fin 4 → Fin 4) (e : ℕ), ∑ j, code ↑(k j) = e → ∃ c < x3n 451, x3pot g (e + 36) ≤ x3cls g c 2 * x3pot g (e + 1) ∧ x3pot g (e + 6) ≤ x3cls g c 3 * x3pot g (e + 1) ∧ ∀ s < 2, x3cls g c s ≤ 1 - drop 85e-4 (1 / 2) * ∏ j, drop 85e-4 (tilt (x3p g 0) s ↑(k j)) ∧ x3cls g c (s + 4) ≤ ∏ j, flag s ↑(k j)
  · rintro k _ rfl
    --> k : Fin 4 → Fin 4
    --> ⊢ ∃ c < x3n 451, x3pot g (∑ j, code ↑(k j) + 36) ≤ x3cls g c 2 * x3pot g (∑ j, code ↑(k j) + 1) ∧ x3pot g (∑ j, code ↑(k j) + 6) ≤ x3cls g c 3 * x3pot g (∑ j, code ↑(k j) + 1) ∧ …
    simp only [Fin.sum_univ_four, Fin.prod_univ_four]
    exact ⟨_, h1 _ (k 0).2 _ (k 1).2 _ (k 2).2 _ (k 3).2⟩
  --> c : Fin 5 → ℕ;  hc : Monotone c;  h4 : c 4 < x3n 451;  u : ℕ;  hu : u < 2;  v : ℕ;  hv : v < 2
  --> ⊢ 0 < x3step g (∏ i, x3cls g (c i) 2) (∏ i, x3cls g (c i) 3) (corner (∏ i, x3cls g (c i) 0) (∏ i, x3cls g (c i) 4) u) (corner (∏ i, x3cls g (c i) 1) (∏ i, x3cls g (c i) 5) v)
  · have le (i : Fin 4) := Nat.lt_succ_of_le (hc i.castSucc_le_succ)
    --> le : ∀ (i : Fin 4), c i.castSucc < (c i.succ).succ
    have := h2 (c 4) h4 (c 3) (le 3) (c 2) (le 2) (c 1) (le 1) (c 0) (le 0)
    --> this : 0 < x3five g (c 0) (c 1) (c 2) (c 3) (c 4)
    simp only [x3five, x3lo, x3mid, x3hi, lt_min_iff] at this
    simp only [Fin.prod_univ_five, corner]
    split_ifs <;> simp only [this]

include h

theorem controls_of_facts {Γ : Type} [AddCommGroup Γ] [Fintype Γ] [DecidableEq Γ] {a b : Γ} (hw : Wide a b)
    (hA : Fintype.card Γ ≤ 17000) : Controls a b mir (x3_C 2) (x3_C 1) (x3_C 0) := by
  have ⟨h1, h2, ⟨hr, he, hω, hu, hm, hα, hC⟩, _⟩ := H
  --> h2 : ∀ i < 450, x3n i < x3n 450 ∧ x3o i < x3n 450 ∧ (0 < x3g i 0 ∧ 0 ≤ x3g i 1 ∧ x3beta * (532e-6 / x3g i 0 + 0.7456 / (x3p (x3o i) 2 * (x3g i 0 + x3g i 1))) ≤ 1) ∧ ∀ j < 96, x3gn (i + 1) - 1 < x3gk j ∨ x3xn i * x3yk (x3n i) j + x3xo i * (↑(x3gk (j + 1) - 1) * x3yk (x3o i) j) ≤ min (x3room i j 0) (x3room i j 1)
  --> hr : 0.48 ≤ x3c 0 ∧ x3c 0 ≤ 0.48003;  he : 0 < x3c 1;  hω : 0 < x3c 2
  --> hu : x3u ≤ 1 ∧ x3u * (1 / x3c 2) ≤ 1;  hm : 0 < x3pos (x3spare 0) (x3spare 1) (x3spare 2)
  --> hα : ∑ k ∈ range 20, √(x3theta k) + 1 / 65536 ≤ x3c 3 ∧ 0.2 ≤ x3c 3
  --> hC : ∀ s < 2, 0 ≤ x3_C s ∧ 80 * x3_C s ≤ x3_C 2;  right✝ : True
  have hβ := h.1.2.2.2.2.1
  --> hβ : 0 ≤ x3beta
  have α0 : 0 ≤ x3c 3 := le_trans (by norm_num) hα.2
  have hm (x y) : (xi (x3c 0) (x3c 1) (x3c 2)).form x y ≤ mir.form x y := by
    have := form_of_pos hm x y
    --> this : 0 ≤ x3spare 0 * x ^ 2 + 2 * x3spare 1 * x * y + x3spare 2 * y ^ 2
    simp only [x3spare, x3xi, Nat.reduceEqDiff, reduceIte, xi, mir, Sym.form] at this ⊢
    --> this : 0 ≤ (x3_m 0 - x3c 1 * (1 + x3c 2 * x3c 0 ^ 2)) * x ^ 2 + 2 * (x3_m 1 - -x3c 1 * (1 + x3c 2) * x3c 0) * x * y + (x3_m 2 - x3c 1 * (x3c 0 ^ 2 + x3c 2)) * y ^ 2
    --> ⊢ x3c 1 * (1 + x3c 2 * x3c 0 ^ 2) * x ^ 2 + 2 * (-x3c 1 * (1 + x3c 2) * x3c 0) * x * y + x3c 1 * (x3c 0 ^ 2 + x3c 2) * y ^ 2 ≤ x3_m 0 * x ^ 2 + 2 * x3_m 1 * x * y + x3_m 2 * y ^ 2
    linear_combination this
  refine controls_of_sob (contracts_of_facts h hw) hβ (fun x y => (xi_nonneg he hω x y).trans (hm x y)) (fun k hk => ?_) hα hC
    fun s hs ψ => sob_le ψ hw (fun n hn => ?_) hr he hω α0 hβ (hC s hs).1 hm
  --> k : ℕ;  hk : k ∈ range 20  ⊢ Sobolev a b k (x3theta k) x3beta
  · rw [mem_range] at hk
    --> hk : k < 20
    simpa only [if_pos hk] using sobolev_of_facts h hw k (by omega)
  --> s : ℕ;  hs : s < 2;  ψ : (Γ → Fin 3) → ℝ;  n : ℕ;  hn : n ≤ Fintype.card Γ
  --> ⊢ ∃ e' ω' e₂ ω₂ g0 g1, MetricBound a b (xi (x3c 0) e' ω') 1 ∧ MetricBound a b (xi (x3c 0) e₂ ω₂) 1 ∧ 0 < ω₂ ∧ GradLe ω₂ x3beta g0 g1 ∧ Covers (x3c 0) (x3c 1) (x3c 2) (x3c 3) ((-1) ^ s) (x3_C s) e' ω' e₂ ω₂ g0 g1 n
  obtain ⟨i, hi, hn⟩ := exists_cell (g := x3gn) (n := n) rfl 450 (by rw [x3gn]; /-> ⊢ n < 450 + 450 ^ 5 / 1073741824 -/ omega)
  --> i : ℕ;  hi : i < 450;  hn : x3gn i ≤ n ∧ n ≤ x3gn (i + 1) - 1
  obtain ⟨hg, hg₂, grad, cell⟩ := h2 i hi
  --> hg : x3n i < x3n 450;  hg₂ : x3o i < x3n 450
  --> grad : 0 < x3g i 0 ∧ 0 ≤ x3g i 1 ∧ x3beta * (532e-6 / x3g i 0 + 0.7456 / (x3p (x3o i) 2 * (x3g i 0 + x3g i 1))) ≤ 1
  --> cell : ∀ j < 96, x3gn (i + 1) - 1 < x3gk j ∨ x3xn i * x3yk (x3n i) j + x3xo i * (↑(x3gk (j + 1) - 1) * x3yk (x3o i) j) ≤ min (x3room i j 0) (x3room i j 1)
  obtain ⟨-, he', hω', -⟩ := h1 _ hg
  --> he' : 0 < x3p (x3n i) 1;  hω' : 0 < x3p (x3n i) 2
  obtain ⟨-, he₂, hω₂, -⟩ := h1 _ hg₂
  --> he₂ : 0 < x3p (x3o i) 1;  hω₂ : 0 < x3p (x3o i) 2
  refine ⟨_, _, _, _, _, _, (metCert_of_facts H hg).bound hw (xi_nonneg he' hω'),
    (metCert_of_facts H hg₂).bound hw (xi_nonneg he₂ hω₂), hω₂, grad, fun k le => ?_⟩
  --> k : ℕ;  le : k ≤ n
  --> ⊢ (-1) ^ s * (-1) ^ k * ((1 / (1 - x3c 0 ^ 2) / x3c 1) ^ n * (1 / x3c 2) ^ k) + x3c 3 * (1 + ↑(n - k) * x3g i 0) * (x3p (x3n i) 1 / x3c 1) ^ n * (x3p (x3n i) 2 / x3c 2) ^ k + x3c 3 * (x3g i 0 + x3g i 1) * (x3p (x3o i) 1 / x3c 1) ^ n * (↑k * (x3p (x3o i) 2 / x3c 2) ^ k) ≤ x3_C s
  obtain ⟨j, hj, hk⟩ := exists_cell (g := x3gk) (n := k) rfl 96 (by rw [x3gk]; /-> ⊢ k < 96 + 96 ^ 7 / 4294967296 -/ omega)
  --> j : ℕ;  hj : j < 96;  hk : x3gk j ≤ k ∧ k ≤ x3gk (j + 1) - 1
  have room := ((cell j hj).resolve_left (by omega)).trans (show _ ≤ x3room i j s by
    clear * - hs; interval_cases s; /-> hs : 0 < 2  ⊢ min (x3room i j 0) (x3room i j 1) ≤ x3room i j 0 -/ exacts [min_le_left .., min_le_right ..])
  --> room : x3xn i * x3yk (x3n i) j + x3xo i * (↑(x3gk (j + 1) - 1) * x3yk (x3o i) j) ≤ x3room i j s
  exact (cell_le (div_pos (one_div_pos.2 (by clear * - hr; nlinarith)) he) (one_div_pos.2 hω) (div_pos he' he) (div_pos hω' hω)
    (div_pos he₂ he) (div_pos hω₂ hω) α0 grad.1 grad.2.1 hu hn hk le s).trans ((add_assoc ..).trans_le (add_le_of_le_sub_left room))

end

end X3
end

section -- Top.Value
/-! From the five partition functions to the value. -/
namespace Final
open Numerics Real Spin
set_option maxHeartbeats 200000

def Known (n : ℕ) (q : ℝ) : Prop := letI Z := (model n).Z ((1, 0) : ZMod x2_L1 × ZMod x2_L2) (0, 1)
  0 < Z ∧ |log Z / (x2_L1 * x2_L2) - x2_mid n| ≤ x2_err n + x2_k2 n * q

theorem ends {n q} (k : 0 ≤ x2_k2 n) (pos : 0 ≤ q) (le : q ≤ fi_worth 5 / fi_worth n) : (fi_far n 1 ≤ fi_end n 1 q ∧ fi_end n 0 q ≤ fi_far n 0) ∧
    fi_end n 1 0 * (1 - x2_k2 n * q * fi_area) ≤ fi_end n 1 q ∧ fi_end n 0 q ≤ fi_end n 0 0 + fi_far n 0 * (x2_k2 n * q * fi_area) := by
  have : 0 ≤ fi_area := by unfold fi_area; /-> ⊢ 0 ≤ ↑x2_L1 * ↑x2_L2 -/ positivity
  have t (s a b) : fi_end n s a * ((-1) ^ s * (x2_k2 n * (b - a) * fi_area) + 1) ≤ fi_end n s b := by
    grw [fi_end, fi_end, add_one_le_exp, ← exp_add, exp_le_exp]; /-> ⊢ (x2_mid n + (-1) ^ s * (x2_err n + x2_k2 n * a) - log (sp_z n)) * fi_area + … ≤ (x2_mid n + (-1) ^ s * (x2_err n + x2_k2 n * b) - log (sp_z n)) * fi_area -/ linarith only
  have a : fi_end n 0 q ≤ fi_far n 0 := by grw [fi_far, fi_end, fi_end, pow_zero, le]
  refine ⟨⟨?_, a⟩, by linarith only [t 1 0 q], by grw [← a]; /-> ⊢ fi_end n 0 q ≤ fi_end n 0 0 + fi_end n 0 q * (x2_k2 n * q * fi_area) -/ linarith only [t 0 q 0]⟩
  --> ⊢ fi_far n 1 ≤ fi_end n 1 q
  simp only [fi_far, fi_end, pow_one, neg_one_mul]; /-> ⊢ rexp ((x2_mid n + -(x2_err n + x2_k2 n * (fi_worth 5 / fi_worth n)) - log (sp_z n)) * fi_area) ≤ rexp ((x2_mid n + -(x2_err n + x2_k2 n * q) - log (sp_z n)) * fi_area) -/ gcongr

theorem square_le {a y b} (h : a ≤ y) (k : y ≤ b) : fi_square y ≤ max (fi_square a) (fi_square b) := by
  have p : 0 ≤ fi_end 4 0 0 := exp_nonneg _
  rw [← sub_nonneg] at h k
  --> h : 0 ≤ y - a;  k : 0 ≤ b - y
  refine le_max_iff.2 ((le_total (fi_end 4 0 0 * y) (fi_end 3 1 0)).imp (fun s => ?_) fun s => ?_) <;> unfold fi_square
  --> s : fi_end 4 0 0 * y ≤ fi_end 3 1 0
  --> ⊢ fi_end 4 0 0 * y ^ 2 - 2 * fi_end 3 1 0 * y + fi_end 2 0 0 ≤ fi_end 4 0 0 * a ^ 2 - 2 * fi_end 3 1 0 * a + fi_end 2 0 0
  · linarith only [mul_nonneg h (sub_nonneg.2 s), mul_nonneg p (sq_nonneg (y - a))]
  --> s : fi_end 3 1 0 ≤ fi_end 4 0 0 * y
  --> ⊢ fi_end 4 0 0 * y ^ 2 - 2 * fi_end 3 1 0 * y + fi_end 2 0 0 ≤ fi_end 4 0 0 * b ^ 2 - 2 * fi_end 3 1 0 * b + fi_end 2 0 0
  · linarith only [mul_nonneg k (sub_nonneg.2 s), mul_nonneg p (sq_nonneg (y - b))]

theorem value_of_known (h : X3.Facts) (met : X3.Met.Facts) (spin : Spin.Facts) (cap : Spin.Cap.Facts) (num : Top.ValueNum.Facts)
    {q : ℕ → ℝ} (pos : ∀ n, 0 ≤ q n) (sum : ∑ n ∈ .range 5, fi_worth n * q n ≤ fi_worth 5) (known : ∀ n < 5, Known n (q n)) :
    fi_lower ≤ value ∧ value ≤ fi_upper := by
  obtain ⟨⟨l1, l2, area, e0, e1, near, sign, slope⟩, -⟩ := num
  --> l1 : 10 ≤ x2_L1;  l2 : 10 ≤ x2_L2;  area : x2_L1 * x2_L2 ≤ 17000;  e0 : 0 ≤ fi_e
  --> e1 : x3_C 2 * fi_most ≤ 1 / 100
  --> near : fi_area * (0.68669 + fi_fs) ≤ log (fi_far 1 1 / fi_far 0 0) + 1 / 4
  --> sign : ∀ n < 5, 0 < fi_worth n ∧ 0 ≤ x2_k2 n
  --> slope : ∀ s < 2, 0 ≤ fi_worth (7 + s) ∧ ∀ n < 5, (x3_C s * fi_grow n + if n < 2 then x2_k2 n else 0) ≤ fi_worth (7 + s) * fi_worth n
  obtain ⟨φ, e⟩ := Pf.Z_five ((1, 0) : ZMod x2_L1 × ZMod x2_L2) (0, 1) (fun _ => Pf.shape spin) cap
  --> φ : (ZMod x2_L1 × ZMod x2_L2 → Fin 3) → ℝ
  generalize hx : (![_, _, _, _, _] : Fin 5 → ℝ) = x at e
  --> x : Fin (Nat.succ 4) → ℝ
  --> hx : ![X3.J (1, 0) (0, 1) φ φ, X3.J (1, 0) (0, 1) φ (X3.TT (1, 0) (0, 1) φ), X3.M (1, 0) (0, 1) { oo := x3_m 0, oa := x3_m 1, aa := x3_m 2 } φ φ, X3.M (1, 0) (0, 1) { oo := x3_m 0, oa := x3_m 1, aa := x3_m 2 } φ (X3.TT (1, 0) (0, 1) φ), X3.M (1, 0) (0, 1) { oo := x3_m 0, oa := x3_m 1, aa := x3_m 2 } (X3.TT (1, 0) (0, 1) φ) (X3.TT (1, 0) (0, 1) φ)] = x
  --> e : ∀ (n : Fin 5), 0 < sp_z ↑n ∧ (model ↑n).Z (1, 0) (0, 1) = sp_z ↑n ^ Fintype.card (ZMod x2_L1 × ZMod x2_L2) * x n
  have k (n : Fin 5) : x n ∈ Set.Icc (fi_end n 1 (q n)) (fi_end n 0 (q n)) := by
    obtain ⟨a, b⟩ := known _ n.2
    --> a : 0 < (model ↑n).Z (1, 0) (0, 1)
    --> b : |log ((model ↑n).Z (1, 0) (0, 1)) / (↑x2_L1 * ↑x2_L2) - x2_mid ↑n| ≤ x2_err ↑n + x2_k2 ↑n * q ↑n
    obtain ⟨z, e⟩ := e n
    --> z : 0 < sp_z ↑n
    --> e : (model ↑n).Z (1, 0) (0, 1) = sp_z ↑n ^ Fintype.card (ZMod x2_L1 × ZMod x2_L2) * x n
    rw [e] at a b
    --> a : 0 < sp_z ↑n ^ Fintype.card (ZMod x2_L1 × ZMod x2_L2) * x n
    --> b : |log (sp_z ↑n ^ Fintype.card (ZMod x2_L1 × ZMod x2_L2) * x n) / (↑x2_L1 * ↑x2_L2) - x2_mid ↑n| ≤ x2_err ↑n + x2_k2 ↑n * q ↑n
    replace a := pos_of_mul_pos_right a (by positivity)
    --> a : 0 < x n
    rw [log_mul (by positivity) a.ne', log_pow, Fintype.card_prod, ZMod.card, ZMod.card, Nat.cast_mul, add_div,
      mul_div_cancel_left₀ _ (by positivity), abs_le] at b
    --> b : -(x2_err ↑n + x2_k2 ↑n * q ↑n) ≤ log (sp_z ↑n) + log (x n) / (↑x2_L1 * ↑x2_L2) - x2_mid ↑n ∧ log (sp_z ↑n) + log (x n) / (↑x2_L1 * ↑x2_L2) - x2_mid ↑n ≤ x2_err ↑n + x2_k2 ↑n * q ↑n
    rw [Set.mem_Icc, fi_end, fi_end, fi_area, ← le_log_iff_exp_le a, ← log_le_iff_le_exp a, ← le_div_iff₀ (by positivity), ← div_le_iff₀ (by positivity)]
    --> ⊢ x2_mid ↑n + (-1) ^ 1 * (x2_err ↑n + x2_k2 ↑n * q ↑n) - log (sp_z ↑n) ≤ log (x n) / (↑x2_L1 * ↑x2_L2) ∧ log (x n) / (↑x2_L1 * ↑x2_L2) ≤ x2_mid ↑n + (-1) ^ 0 * (x2_err ↑n + x2_k2 ↑n * q ↑n) - log (sp_z ↑n)
    exact ⟨by linarith only [b.1], by linarith only [b.2]⟩
  subst hx
  --> e : ∀ (n : Fin 5), 0 < sp_z ↑n ∧ (model ↑n).Z (1, 0) (0, 1) = … * ![X3.J (1, 0) (0, 1) φ φ, X3.J (1, 0) (0, 1) φ (X3.TT (1, 0) (0, 1) φ), X3.M (1, 0) (0, 1) { oo := x3_m 0, oa := x3_m 1, aa := x3_m 2 } φ φ, X3.M (1, 0) (0, 1) { oo := x3_m 0, oa := x3_m 1, aa := x3_m 2 } φ (X3.TT (1, 0) (0, 1) φ), X3.M (1, 0) (0, 1) { oo := x3_m 0, oa := x3_m 1, aa := x3_m 2 } (X3.TT (1, 0) (0, 1) φ) (X3.TT (1, 0) (0, 1) φ)] n
  --> k : ∀ (n : Fin 5), ![X3.J (1, 0) (0, 1) φ φ, X3.J (1, 0) (0, 1) φ (X3.TT (1, 0) (0, 1) φ), X3.M (1, 0) (0, 1) { oo := x3_m 0, oa := x3_m 1, aa := x3_m 2 } φ φ, X3.M (1, 0) (0, 1) { oo := x3_m 0, oa := x3_m 1, aa := x3_m 2 } φ (X3.TT (1, 0) (0, 1) φ), X3.M (1, 0) (0, 1) { oo := x3_m 0, oa := x3_m 1, aa := x3_m 2 } (X3.TT (1, 0) (0, 1) φ) (X3.TT (1, 0) (0, 1) φ)] n ∈ …
  have t := X3.isTorus_straight x2_L1 x2_L2
  --> t : X3.IsTorus (1, 0) (0, 1) x2_L1 x2_L2
  have C := X3.controls_of_facts h met (t.wide l1 l2) (by simpa)
  --> C : X3.Controls (1, 0) (0, 1) X3.mir (x3_C 2) (x3_C 1) (x3_C 0)
  have A : 0 < fi_area := by unfold fi_area; /-> ⊢ 0 < ↑x2_L1 * ↑x2_L2 -/ positivity
  have E {n s q} : 0 < fi_end n s q := exp_pos _
  have most (n) (hn : n < 5) : q n ≤ fi_worth 5 / fi_worth n := (le_div_iff₀' (sign n hn).1).2 <| sum.trans' <|
    Finset.single_le_sum (fun n hn => mul_nonneg (sign n (Finset.mem_range.1 hn)).1.le (pos n)) (Finset.mem_range.2 hn)
  have ends (n : Fin 5) := ends (sign n n.2).2 (pos n) (most n n.2)
  --> ends : ∀ (n : Fin 5), (fi_far (↑n) 1 ≤ fi_end (↑n) 1 (q ↑n) ∧ fi_end (↑n) 0 (q ↑n) ≤ fi_far (↑n) 0) ∧ fi_end (↑n) 1 0 * (1 - x2_k2 ↑n * q ↑n * fi_area) ≤ fi_end (↑n) 1 (q ↑n) ∧ fi_end (↑n) 0 (q ↑n) ≤ fi_end (↑n) 0 0 + fi_far (↑n) 0 * (x2_k2 ↑n * q ↑n * fi_area)
  have grow (n) (hn : n ∈ Finset.range 5) : 0 ≤ fi_grow n := by
    have := (sign n (Finset.mem_range.1 hn)).2; unfold fi_grow fi_y fi_far fi_end; /-> this : 0 ≤ x2_k2 n  ⊢ (long) -/ positivity
  let e := fi_e + fi_area * ∑ n ∈ .range 5, fi_grow n * q n
  replace e0 : 0 ≤ e := add_nonneg e0 (mul_nonneg A.le (Finset.sum_nonneg fun n hn => mul_nonneg (grow n hn) (pos n)))
  have le : e ≤ fi_most := add_le_add_right (mul_le_mul_of_nonneg_left (Finset.sum_le_sum fun n hn =>
    mul_le_mul_of_nonneg_left (most n (Finset.mem_range.1 hn)) (grow n hn)) A.le) _
  have square {a b} (ha : a ∈ Set.Icc (fi_end 0 1 (q 0)) (fi_end 0 0 (q 0))) (hb : b ∈ Set.Icc (fi_end 1 1 (q 1)) (fi_end 1 0 (q 1))) :
      fi_end 4 0 (q 4) * (a / b) ^ 2 - 2 * fi_end 3 1 (q 3) * (a / b) + fi_end 2 0 (q 2) ≤ e * fi_end 0 1 (q 0) := by
    have a0 := E.trans_le ha.1; have b0 := E.trans_le hb.1
    --> a0 : 0 < a;  b0 : 0 < b
    have hi : a / b ≤ fi_y := div_le_div₀ E.le (ha.2.trans (ends 0).1.2) E ((ends 1).1.1.trans hb.1)
    have s := square_le (div_le_div₀ a0.le ((ends 0).1.1.trans ha.1) b0 (hb.2.trans (ends 1).1.2)) hi
    --> s : fi_square (a / b) ≤ max (fi_square (fi_far (↑0) 1 / fi_far (↑1) 0)) (fi_square fi_y)
    have p (n) (hn : n < 5) {s x} := mul_nonneg (@E n s x).le (mul_nonneg (mul_nonneg (sign n hn).2 (pos n)) A.le)
    --> p : ∀ n < 5, ∀ {s : ℕ} {x : ℝ}, 0 ≤ fi_end n s x * (x2_k2 n * q n * fi_area)
    have y := (div_pos a0 b0).le
    --> y : 0 ≤ a / b
    refine (add_le_add (sub_le_sub (mul_le_mul_of_nonneg_right (ends 4).2.2 (sq_nonneg _)) (mul_le_mul_of_nonneg_right
      (mul_le_mul_of_nonneg_left (ends 3).2.1 zero_le_two) y)) (ends 2).2.2).trans (le_trans ?_ (mul_le_mul_of_nonneg_left (ends 0).1.1 e0))
    --> ⊢ (fi_end (↑4) 0 0 + fi_far (↑4) 0 * (x2_k2 ↑4 * q ↑4 * fi_area)) * (a / b) ^ 2 - 2 * (fi_end (↑3) 1 0 * (1 - x2_k2 ↑3 * q ↑3 * fi_area)) * (a / b) + (fi_end (↑2) 0 0 + fi_far (↑2) 0 * (x2_k2 ↑2 * q ↑2 * fi_area)) ≤ e * fi_far (↑0) 1
    have c (x) := div_mul_cancel₀ x (b := fi_far 0 1) E.ne'
    --> c : ∀ (x : ℝ), x / fi_far 0 1 * fi_far 0 1 = x
    simp only [Fin.coe_ofNat_eq_mod, Nat.reduceMod, e, add_mul fi_e, mul_assoc fi_area, Finset.sum_mul, mul_right_comm _ (q _) (fi_far 0 1)] at s ⊢
    --> s : fi_square (a / b) ≤ max (fi_square (fi_far 0 1 / fi_far 1 0)) (fi_square fi_y)
    --> ⊢ (fi_end 4 0 0 + fi_far 4 0 * (x2_k2 4 * q 4 * fi_area)) * (a / b) ^ 2 - 2 * (fi_end 3 1 0 * (1 - x2_k2 3 * q 3 * fi_area)) * (a / b) + (fi_end 2 0 0 + fi_far 2 0 * (x2_k2 2 * q 2 * fi_area)) ≤ fi_e * fi_far 0 1 + fi_area * ∑ x ∈ Finset.range 5, fi_grow x * fi_far 0 1 * q x
    simp only [fi_e, fi_grow, c, Finset.sum_range_succ, Finset.sum_range_zero, Nat.reduceLT, Nat.reduceEqDiff, reduceIte, lt_irrefl]
    --> ⊢ … ≤ max (fi_square (fi_far 0 1 / fi_far 1 0)) (fi_square fi_y) + fi_area * (0 + x2_k2 0 * 0 * q 0 + x2_k2 1 * 0 * q 1 + x2_k2 2 * fi_far 2 0 * q 2 + x2_k2 3 * (2 * fi_end 3 1 0 * fi_y) * q 3 + x2_k2 4 * (fi_far 4 0 * fi_y ^ 2) * q 4)
    rw [fi_square] at s
    --> s : fi_end 4 0 0 * (a / b) ^ 2 - 2 * fi_end 3 1 0 * (a / b) + fi_end 2 0 0 ≤ …
    linarith only [s, mul_le_mul_of_nonneg_left hi (@p 3 (by decide) 1 0),
      mul_le_mul_of_nonneg_left (a := fi_far 4 0 * _) (pow_le_pow_left₀ y hi 2) (p 4 (by decide))]
  have o (n) := (k n).1.trans (k n).2
  --> o : ∀ (n : Fin 5), fi_end (↑n) 1 (q ↑n) ≤ fi_end (↑n) 0 (q ↑n)
  have B := C.nonneg.1
  --> B : 0 ≤ x3_C 2
  have v := X3.value_of_five (X3.mix_of_facts h) t l1 l2 C E E (k 0) (k 1) (k 2).2 (k 3).1 (k 4).2 E.le
    (near.trans (add_le_add_left (log_le_log (div_pos E E) (div_le_div₀ E.le (ends 1).1.1 E (ends 0).1.2)) _)) e0 (by grw [le, e1])
    (square ⟨le_rfl, o 0⟩ ⟨o 1, le_rfl⟩) (square ⟨o 0, le_rfl⟩ ⟨le_rfl, o 1⟩)
  --> v : (log (fi_end (↑1) 1 (q ↑1) / fi_end (↑0) 0 (q ↑0)) - x3_C 1 * e - 200 * (x3_C 2 * e) ^ 2) / (↑x2_L1 * ↑x2_L2) - (X3.sizeErr x2_L1 + X3.sizeErr x2_L2) ≤ value ∧ value ≤ (log (fi_end (↑1) 0 (q ↑1) / fi_end (↑0) 1 (q ↑0)) + x3_C 0 * e + 200 * (x3_C 2 * e) ^ 2) / (↑x2_L1 * ↑x2_L2) + (X3.sizeErr x2_L1 + X3.sizeErr x2_L2)
  have side (s) (hs : s < 2) : (x3_C s * e + 200 * (x3_C 2 * e) ^ 2) / fi_area + fi_fs + x2_k2 0 * q 0 + x2_k2 1 * q 1 ≤ fi_side s := by
    obtain ⟨_, k⟩ := slope s hs
    --> left✝ : 0 ≤ fi_worth (7 + s)
    --> k : ∀ n < 5, (x3_C s * fi_grow n + if n < 2 then x2_k2 n else 0) ≤ fi_worth (7 + s) * fi_worth n
    have := Finset.sum_le_sum fun n hn => mul_le_mul_of_nonneg_right (k n (Finset.mem_range.1 hn)) (pos n)
    --> this : ∑ i ∈ Finset.range 5, (x3_C s * fi_grow i + if i < 2 then x2_k2 i else 0) * q i ≤ ∑ i ∈ Finset.range 5, fi_worth (7 + s) * fi_worth i * q i
    grw [fi_side, ← le, ← sum, mul_add (x3_C s), mul_left_comm _ fi_area, add_div, add_div, add_div, mul_div_cancel_left₀ _ A.ne']
    --> ⊢ x3_C s * fi_e / fi_area + x3_C s * ∑ n ∈ Finset.range 5, fi_grow n * q n + 200 * (x3_C 2 * e) ^ 2 / fi_area + fi_fs + x2_k2 0 * q 0 + x2_k2 1 * q 1 ≤ x3_C s * fi_e / fi_area + 200 * (x3_C 2 * e) ^ 2 / fi_area + fi_fs + fi_worth (7 + s) * ∑ n ∈ Finset.range 5, fi_worth n * q n
    simp only [Finset.sum_range_succ, Finset.sum_range_zero, Nat.reduceLT, reduceIte, lt_irrefl] at this ⊢
    --> this : 0 + (x3_C s * fi_grow 0 + x2_k2 0) * q 0 + (x3_C s * fi_grow 1 + x2_k2 1) * q 1 + (x3_C s * fi_grow 2 + 0) * q 2 + (x3_C s * fi_grow 3 + 0) * q 3 + (x3_C s * fi_grow 4 + 0) * q 4 ≤ 0 + fi_worth (7 + s) * fi_worth 0 * q 0 + fi_worth (7 + s) * fi_worth 1 * q 1 + fi_worth (7 + s) * fi_worth 2 * q 2 + fi_worth (7 + s) * fi_worth 3 * q 3 + fi_worth (7 + s) * fi_worth 4 * q 4
    --> ⊢ x3_C s * fi_e / fi_area + x3_C s * (0 + fi_grow 0 * q 0 + fi_grow 1 * q 1 + fi_grow 2 * q 2 + fi_grow 3 * q 3 + fi_grow 4 * q 4) + 200 * (x3_C 2 * e) ^ 2 / fi_area + fi_fs + x2_k2 0 * q 0 + x2_k2 1 * q 1 ≤ … + fi_worth (7 + s) * (0 + fi_worth 0 * q 0 + fi_worth 1 * q 1 + fi_worth 2 * q 2 + fi_worth 3 * q 3 + fi_worth 4 * q 4)
    linarith only [this]
  change _ / fi_area - fi_fs ≤ _ ∧ _ ≤ _ / fi_area + fi_fs at v
  --> v : … / fi_area - fi_fs ≤ value ∧ value ≤ … / fi_area + fi_fs
  have a := side 0 two_pos; have b := side 1 one_lt_two
  --> a : (x3_C 0 * e + 200 * (x3_C 2 * e) ^ 2) / fi_area + fi_fs + x2_k2 0 * q 0 + x2_k2 1 * q 1 ≤ fi_side 0
  --> b : (x3_C 1 * e + 200 * (x3_C 2 * e) ^ 2) / fi_area + fi_fs + x2_k2 0 * q 0 + x2_k2 1 * q 1 ≤ fi_side 1
  simp only [fi_lower, fi_upper, fi_end, ← exp_sub, log_exp, add_div, sub_div, mul_div_cancel_right₀ _ A.ne', Fin.val_zero, Fin.val_one] at a b v ⊢
  --> a : x3_C 0 * e / fi_area + 200 * (x3_C 2 * e) ^ 2 / fi_area + fi_fs + x2_k2 0 * q 0 + x2_k2 1 * q 1 ≤ fi_side 0
  --> b : x3_C 1 * e / fi_area + 200 * (x3_C 2 * e) ^ 2 / fi_area + fi_fs + x2_k2 0 * q 0 + x2_k2 1 * q 1 ≤ fi_side 1
  --> v : x2_mid 1 + (-1) ^ 1 * (x2_err 1 + x2_k2 1 * q 1) - log (sp_z 1) - (x2_mid 0 + (-1) ^ 0 * (x2_err 0 + x2_k2 0 * q 0) - log (sp_z 0)) - x3_C 1 * e / fi_area - 200 * (x3_C 2 * e) ^ 2 / fi_area - fi_fs ≤ value ∧ value ≤ x2_mid 1 + (-1) ^ 0 * (x2_err 1 + x2_k2 1 * q 1) - log (sp_z 1) - (x2_mid 0 + (-1) ^ 1 * (x2_err 0 + x2_k2 0 * q 0) - log (sp_z 0)) + x3_C 0 * e / fi_area + 200 * (x3_C 2 * e) ^ 2 / fi_area + fi_fs
  --> ⊢ x2_mid 1 + (-1) ^ 1 * (x2_err 1 + x2_k2 1 * 0) - log (sp_z 1) - (x2_mid 0 + (-1) ^ 0 * (x2_err 0 + x2_k2 0 * 0) - log (sp_z 0)) - fi_side 1 ≤ value ∧ value ≤ x2_mid 1 + (-1) ^ 0 * (x2_err 1 + x2_k2 1 * 0) - log (sp_z 1) - (x2_mid 0 + (-1) ^ 1 * (x2_err 0 + x2_k2 0 * 0) - log (sp_z 0)) + fi_side 0
  exact ⟨by linarith only [v.1, b], by linarith only [v.2, a]⟩

end Final
end

section -- Top.Net
/-! From the tests to the partition function of one net. -/
namespace Final
open Finset Matrix Numerics Spin
set_option maxHeartbeats 200000

theorem known {n q B} [Fintype B] [DecidableEq B] [Zero B] {Fx Fp Wx Wp N c} (hc : c = full n Fx Fp Wx Wp N) (f : Pad (model n) B) (hn : n < 5)
    (sh : Shape n) (formula : Sig.Facts) (gap : Gap.Ok) (s : c.Sizes) (symm : ∀ e, (c.Fx e).IsSymm ∧ (c.Fp e).IsSymm) (symmN : c.N.IsSymm)
    (vac : gp_fvac n ≤ (∑ e, c.v e * c.Fx e 0 0) ^ 2)
    (traces : |trace c.rayleigh| ≤ c.ray ∧ c.total + trace (Gap.tests n c.toArrays) ≤ c.q1 ∧ c.size + trace (form c.Γ (Gap.scaled n 2 c.fx)) ≤ c.q3)
    (q2 : c.two ≤ c.q2) (two : c.two ≤ q) (fsq : c.q3 ≤ gp_fsq n)
    (twin : gp_twin n 0 = c.a' ∧ gp_twin n 1 = c.β' ∧ gp_twin n 2 = c.θ' ∧ gp_twin n 3 = c.H') : Known n q := by
  subst hc
  --> s : (full n Fx Fp Wx Wp N).Sizes
  --> symm : ∀ (e : Fin (en_states n)), ((full n Fx Fp Wx Wp N).Fx e).IsSymm ∧ ((full n Fx Fp Wx Wp N).Fp e).IsSymm
  --> symmN : (full n Fx Fp Wx Wp N).N.IsSymm
  --> vac : gp_fvac n ≤ (∑ e, (full n Fx Fp Wx Wp N).v e * (full n Fx Fp Wx Wp N).Fx e 0 0) ^ 2
  --> traces : |(full n Fx Fp Wx Wp N).rayleigh.trace| ≤ (full n Fx Fp Wx Wp N).ray ∧ (full n Fx Fp Wx Wp N).total + (Gap.tests n (full n Fx Fp Wx Wp N).toArrays).trace ≤ (full n Fx Fp Wx Wp N).q1 ∧ (full n Fx Fp Wx Wp N).size + (form (full n Fx Fp Wx Wp N).Γ (Gap.scaled n 2 (full n Fx Fp Wx Wp N).fx)).trace ≤ (full n Fx Fp Wx Wp N).q3
  --> q2 : (full n Fx Fp Wx Wp N).two ≤ (full n Fx Fp Wx Wp N).q2;  two : (full n Fx Fp Wx Wp N).two ≤ q
  --> fsq : (full n Fx Fp Wx Wp N).q3 ≤ gp_fsq n
  --> twin : gp_twin n 0 = (full n Fx Fp Wx Wp N).a' ∧ gp_twin n 1 = (full n Fx Fp Wx Wp N).β' ∧ gp_twin n 2 = (full n Fx Fp Wx Wp N).θ' ∧ gp_twin n 3 = (full n Fx Fp Wx Wp N).H'
  obtain ⟨ray, q1, q3⟩ := traces
  --> ray : |(full n Fx Fp Wx Wp N).rayleigh.trace| ≤ (full n Fx Fp Wx Wp N).ray
  --> q1 : (full n Fx Fp Wx Wp N).total + (Gap.tests n (full n Fx Fp Wx Wp N).toArrays).trace ≤ (full n Fx Fp Wx Wp N).q1
  --> q3 : (full n Fx Fp Wx Wp N).size + (form (full n Fx Fp Wx Wp N).Γ (Gap.scaled n 2 (full n Fx Fp Wx Wp N).fx)).trace ≤ (full n Fx Fp Wx Wp N).q3
  have ok := Sig.par_ok (formula.1 n hn) Fx Fp Wx Wp N
  --> ok : (full n Fx Fp Wx Wp N).toClaims.Ok x2_L1 x2_L2
  let c := full n Fx Fp Wx Wp N
  obtain ⟨row, slack, op, gaps, A, P, t, gaps'⟩ := Gap.results (Wx := Wx) (Wp := Wp) (N := N) gap hn sh f
    ⟨symm, vac, le_of_add_le_of_nonneg_right q1 (Sig.total_nonneg (c := c) f s ok), (le_of_add_le_of_nonneg_right q3 (Sig.size_nonneg (c := c) f s)).trans fsq⟩
  --> row : 20 ≤ x2_L1 → X2.Pf.Rest (f.net.row x2_L1) (fun x => 0) (arrays n Fx Fp Wx Wp N).θv (arrays n Fx Fp Wx Wp N).Hv ∧ Real.exp (↑x2_L1 * -152e-6) ≤ (X2.Pf.state ((arrays n Fx Fp Wx Wp N).mps f) x2_L1 fun x => 0) ^ 2
  --> slack : (arrays n Fx Fp Wx Wp N).Slack
  --> op : ∀ (y : Fin (sp_chi n) → ℝ), X2.nsq (((arrays n Fx Fp Wx Wp N).mps f).flat *ᵥ y) ≤ 1.3 * X2.nsq y
  --> gaps : X2.HGaps f.net ((arrays n Fx Fp Wx Wp N).mps f) 0 0 (arrays n Fx Fp Wx Wp N).a (arrays n Fx Fp Wx Wp N).β (arrays n Fx Fp Wx Wp N).θ (arrays n Fx Fp Wx Wp N).H
  --> A : X2.Mps B (Fin (sp_chi n));  P : Matrix (Fin (sp_chi n)) (Fin (sp_chi n)) ℝ
  --> t : Sig.Twin ((arrays n Fx Fp Wx Wp N).mps f) A P 0
  --> gaps' : Sig.Quick f.net A 0 0 (gp_twin n 0) (gp_twin n 1) (gp_twin n 2) (gp_twin n 3)
  simp only [twin] at gaps'
  --> gaps' : Sig.Quick f.net A 0 0 (full n Fx Fp Wx Wp N).a' (full n Fx Fp Wx Wp N).β' (full n Fx Fp Wx Wp N).θ' (full n Fx Fp Wx Wp N).H'
  obtain ⟨pos, le⟩ := Sig.bound (c := c) (f := f) ⟨symm, symmN, s, slack, op, ray, le_of_add_le_of_nonneg_left q1 (Gap.terms_nonneg gap hn _), q2,
    le_of_add_le_of_nonneg_left q3 (Pf.psd_form _ (Pf.psd_Γ f)).trace_nonneg⟩ ok t gaps gaps' (row ok.ring.1)
  --> pos : 0 < f.net.Z x2_L1 x2_L2
  --> le : |Real.log (f.net.Z x2_L1 x2_L2) / (↑x2_L1 * ↑x2_L2) - c.toClaims.mid| ≤ c.err + c.toClaims.k2 x2_L1 * c.two
  rw [Sig.Z_pad (c := c) (f := f)] at pos le
  --> pos : 0 < c.Z (1, 0) (0, 1)
  --> le : |Real.log (c.Z (1, 0) (0, 1)) / (↑x2_L1 * ↑x2_L2) - c.toClaims.mid| ≤ c.err + c.toClaims.k2 x2_L1 * c.two
  exact ⟨pos, le.trans (add_le_add_right (mul_le_mul_of_nonneg_left two (mul_nonneg (mul_nonneg ok.signs.2.2.2 ok.signs.1) (sq_nonneg _))) _)⟩

end Final
end

section -- Vm.Field
/-! Arithmetic modulo `p`. -/
namespace Vm
open Finset Numerics Probe
set_option maxHeartbeats 200000

class Modulus (p : ℕ) : Prop where
  odd : Odd p
  le : p ≤ 2 ^ 48

/-- `a` is a residue of the dyadic number `x`. -/
structure Cg (p : ℕ) (x : ℝ) (a : ℕ) : Prop where
  red : Red p x a

variable {p a b n : ℕ} {x y : ℝ}

theorem digit (h : a < n) (b : ℕ) : (a + b * n) % n = a ∧ (a + b * n) / n = b := by
  simp [Nat.mod_eq_of_lt h, Nat.add_mul_div_right _ _ h.pos, Nat.div_eq_of_lt h]

theorem digit_lt {m} (h : a < n) (k : b < m) : a + b * n < m * n := by rwa [← Nat.div_lt_iff_lt_mul h.pos, (digit h b).2]

theorem sum_blocks {M : Type} [AddCommMonoid M] (m n : ℕ) (g : ℕ → M) :
    ∑ i ∈ range (m * n), g i = ∑ a ∈ range n, ∑ b ∈ range m, g (m * a + b) := …  -- left out, as it's much like another proof

theorem sum_cut (g : ℕ → ℝ) : ∑ i ∈ range a, (if i < b then g i else 0) = ∑ i ∈ range (min a b), g i := by
  simp only [← range_inter_range, ← sum_ite_mem, mem_range]

theorem cast_mod (a b : ℕ) : (↑(a % b) : ZMod p) = a - b * ↑(a / b) := by
  rw [eq_sub_iff_add_eq, ← Nat.cast_mul, ← Nat.cast_add, Nat.mod_add_div]

@[simp] theorem cast_mul : (vm_mul p a b : ZMod p) = a * b := by
  simp only [vm_mul, ZMod.natCast_mod, Nat.cast_add, Nat.cast_mul]
  --> ⊢ (↑(a / 4294967296) * ↑b * ↑65536 + ↑(a / 65536 % 65536) * ↑b) * ↑65536 + ↑(a % 65536) * ↑b = ↑a * ↑b
  simp only [cast_mod, Nat.div_div_eq_div_mul]; /-> ⊢ (↑(a / 4294967296) * ↑b * ↑65536 + (↑(a / 65536) - ↑65536 * ↑(a / (65536 * 65536))) * ↑b) * ↑65536 + (↑a - ↑65536 * ↑(a / 65536)) * ↑b = ↑a * ↑b -/ ring

@[simp] theorem cast_pow : (vm_pow p a n : ZMod p) = a ^ n := by
  fun_induction vm_pow with
  --> ⊢ ↑1 = ↑x✝ ^ 0
  | case1 => simp
  --> x : ℕ;  h✝ : ¬n = 0;  ih : ↑(vm_pow p (vm_square p x) (n / 2)) = ↑(vm_square p x) ^ (n / 2)
  --> ⊢ ↑(vm_mul p (vm_pow p (vm_square p x) (n / 2)) (x ^ (n % 2))) = ↑x ^ n
  | case2 x n _ ih => simp [ih]; /-> ⊢ ↑(vm_square p x) ^ (n / 2) * ↑x ^ (n % 2) = ↑x ^ n -/ simp [vm_square, ← sq, ← pow_mul, ← pow_add, Nat.div_add_mod]

def IsBank (p : ℕ) (f : ℕ → ℕ) (bank : ℕ → ℕ → ℕ → ℕ → ℕ → ℕ → ℕ → ℕ → ℕ → ℕ) :=
  ∀ q b x, (vm_chunk bank q b x : ZMod p) = ∑ t ∈ range 8, (f (8 * q + t) * x b t : ZMod p)

theorem IsBank.dot {f bank} (H : IsBank p f bank) (q T b stride run s m) :
    (vm_dot p bank q T b stride run s m : ZMod p) = ↑(∑ c ∈ range (8 * m), f (c + 8 * q) * T (b + (stride * (c / 8) + c / 8 / run) + c % 8 * s)) := by
  simp only [vm_dot, ZMod.natCast_mod, Nat.cast_sum, sum_blocks, Nat.cast_mul, H _]
  --> ⊢ ∑ x ∈ range m, ∑ t ∈ range 8, ↑(f (8 * (q + x) + t)) * ↑(T (b + (stride * x + x / run) + t * s)) = ∑ x ∈ range m, ∑ x_1 ∈ range 8, ↑(f (8 * x + x_1 + 8 * q)) * ↑(T (b + (stride * ((8 * x + x_1) / 8) + (8 * x + x_1) / 8 / run) + (8 * x + x_1) % 8 * s))
  exact sum_congr rfl fun t _ => sum_congr rfl fun c hc => by simp only [mul_comm 8 t, add_comm _ c, digit (mem_range.1 hc)]; /-> t : ℕ;  x✝ : t ∈ range m;  c : ℕ;  hc : c ∈ range 8  ⊢ ↑(f (c + 8 * (q + t))) * ↑(T (b + (stride * t + t / run) + c * s)) = ↑(f (c + t * 8 + 8 * q)) * ↑(T (b + (stride * t + t / run) + c * s)) -/ ring_nf

theorem lanes (a : ℕ) : vm_lane a 0 + 2 ^ 32 * vm_lane a 1 = a := a.mod_add_div _

theorem cache {f} : vm_cache n f = f := (rfl)

namespace Cg

theorem congr (h : Cg p x a) (e : x = y) : Cg p y a := e ▸ h
theorem cast (h : Cg p x a) (e : (b : ZMod p) = a) : Cg p x b := ⟨e ▸ h.1⟩
theorem nat (a : ℕ) : Cg p a a := ⟨.nat a⟩
theorem zero : Cg p 0 0 := by simpa using nat 0
theorem one : Cg p 1 1 := by simpa using nat 1
theorem mod (h : Cg p x a) : Cg p x (a % p) := h.cast (by simp)
theorem add (h : Cg p x a) (k : Cg p y b) : Cg p (x + y) (a + b) := ⟨by simpa using h.1.add k.1⟩
theorem mul (h : Cg p x a) (k : Cg p y b) : Cg p (x * y) (a * b) := ⟨by simpa using h.1.mul k.1⟩
theorem times (h : Cg p x a) (k : Cg p y b) : Cg p (x * y) (vm_mul p a b) := (h.mul k).cast (by simp)
theorem pow (h : Cg p x a) : Cg p (x ^ n) (vm_pow p a n) := ⟨by simpa using h.1.pow n⟩

theorem ite {c : Prop} {_ : Decidable c} (h : c → Cg p x a) (k : ¬c → Cg p y b := by exact fun _ => .zero) :
    Cg p (if c then x else y) (if c then a else b) := by split <;> tauto

theorem sum {s : Finset ℕ} {x : ℕ → ℝ} {a : ℕ → ℕ} (h : ∀ i ∈ s, Cg p (x i) (a i)) : Cg p (∑ i ∈ s, x i) (∑ i ∈ s, a i) :=
  ⟨by rw [Nat.cast_sum]; /-> ⊢ Red p (∑ i ∈ s, x i) (∑ x ∈ s, ↑(a x)) -/ exact .sum fun i hi => (h i hi).1⟩

theorem range {x : ℕ → ℝ} {a : ℕ → ℕ} (h : ∀ i < n, Cg p (x i) (a i)) : Cg p (∑ i ∈ range n, x i) (∑ i ∈ range n, a i) :=
  sum fun i hi => h i (mem_range.1 hi)

end Cg

variable [hp : Modulus p]

theorem mod_lt (a : ℕ) : a % p < 2 ^ 48 := (a.mod_lt hp.odd.pos).trans_le hp.le

@[simp] theorem cast_neg : (vm_neg p a : ZMod p) = -a := by unfold vm_neg; /-> ⊢ ↑(p - if a < p then a else a % p) = -↑a -/ split <;> simp [le_of_lt, a.mod_lt hp.odd.pos, *]

theorem cast_half : (vm_pow p ((p + 1) / 2) n * 2 ^ n : ZMod p) = 1 := by
  rw [cast_pow, ← mul_pow, ← Nat.cast_two (R := ZMod p), ← Nat.cast_mul, Nat.div_two_mul_two_of_even hp.odd.add_one]; /-> ⊢ ↑(p + 1) ^ n = 1 -/ simp

theorem cast_down (n a : ℕ) : (2 ^ n * vm_down a (2 ^ n) (vm_pow p ((p + 1) / 2) n) : ZMod p) = a := by
  rw [vm_down, Nat.mod_eq_of_lt (a := vm_pow ..) (by rw [vm_pow]; split; /-> h✝ : n = 0  ⊢ 1 < 2 ^ 48 -/ exacts [by decide, mod_lt _])]
  --> ⊢ 2 ^ n * ↑(a / 2 ^ n + a % 2 ^ n * vm_pow p ((p + 1) / 2) n) = ↑a
  push_cast [cast_mod]
  --> ⊢ 2 ^ n * (↑(a / 2 ^ n) + (↑a - 2 ^ n * ↑(a / 2 ^ n)) * ↑(vm_pow p ((p + 1) / 2) n)) = ↑a
  linear_combination (a - 2 ^ n * ↑(a / 2 ^ n) : ZMod p) * cast_half (p := p) (n := n)

theorem cast_down₂ (m n a : ℕ) :
    (2 ^ (m + n) * vm_down (vm_down a (2 ^ m) (vm_pow p ((p + 1) / 2) m)) (2 ^ n) (vm_pow p ((p + 1) / 2) n) : ZMod p) = a := by
  rw [pow_add, mul_assoc, cast_down, cast_down]

theorem cast_times {f x} : (vm_times (vm_constants p n f) a b x : ZMod p) = ∑ t ∈ range a, (f (b + t) * x t : ZMod p) := by
  have limbs (y : ℕ) : (y % 16777216 + y / 16777216 * 4294967296) % 2 ^ 32 + 2 ^ 24 * ((y % 16777216 + y / 16777216 * 4294967296) / 2 ^ 32) = y := by omega
  have e (a b : ℕ) : (a + 2 ^ (16 + 8) * b : ZMod p) = (a + 2 ^ 24 * b : ℕ) := by norm_num
  refine ((two_unit hp.odd).pow (16 + 8)).mul_left_cancel ?_
  --> ⊢ 2 ^ (16 + 8) * ↑(vm_times (vm_constants p n f) a b x) = 2 ^ (16 + 8) * ∑ t ∈ range a, ↑(f (b + t)) * ↑(x t)
  rw [vm_times, Nat.cast_add, mul_add]
  --> ⊢ 2 ^ (16 + 8) * ↑(vm_down (vm_down (∑ t ∈ range (2 * a), (vm_constants p n f).words (2 * b + t) % 2 ^ 32 * vm_lane (x (t / 2)) t) 65536 (vm_constants p n f).h16) 256 (vm_constants p n f).h8) + 2 ^ (16 + 8) * ↑(∑ t ∈ range (2 * a), (vm_constants p n f).words (2 * b + t) / 2 ^ 32 * vm_lane (x (t / 2)) t) = …
  have down (a : ℕ) : (2 ^ (16 + 8) * vm_down (vm_down a 65536 (vm_constants p n f).h16) 256 (vm_constants p n f).h8 : ZMod p) = a := cast_down₂ 16 8 a
  rw [down, e]
  --> ⊢ ↑(∑ t ∈ range (2 * a), … + 2 ^ 24 * ∑ t ∈ range (2 * a), …) = …
  simp only [mul_sum, ← sum_add_distrib, ← mul_assoc, ← add_mul, vm_constants, cache, vm_limbs, limbs]
  --> ⊢ ↑(∑ x_1 ∈ range (2 * a), vm_mul p 16777216 (if (2 * b + x_1) % 2 = 0 then f ((2 * b + x_1) / 2) else vm_mul p 4294967296 (f ((2 * b + x_1) / 2))) * vm_lane (x (x_1 / 2)) x_1) = ∑ x_1 ∈ range a, 2 ^ (16 + 8) * ↑(f (b + x_1)) * ↑(x x_1)
  rw [sum_blocks, Nat.cast_sum]
  --> ⊢ ∑ x_1 ∈ range a, ↑(∑ b_1 ∈ range 2, vm_mul p 16777216 (if (2 * b + (2 * x_1 + b_1)) % 2 = 0 then f ((2 * b + (2 * x_1 + b_1)) / 2) else vm_mul p 4294967296 (f ((2 * b + (2 * x_1 + b_1)) / 2))) * vm_lane (x ((2 * x_1 + b_1) / 2)) (2 * x_1 + b_1)) = …
  refine sum_congr rfl fun t _ => ?_
  --> t : ℕ;  x✝ : t ∈ range a
  --> ⊢ ↑(∑ b_1 ∈ range 2, vm_mul p 16777216 (if (2 * b + (2 * t + b_1)) % 2 = 0 then f ((2 * b + (2 * t + b_1)) / 2) else vm_mul p 4294967296 (f ((2 * b + (2 * t + b_1)) / 2))) * vm_lane (x ((2 * t + b_1) / 2)) (2 * t + b_1)) = 2 ^ (16 + 8) * ↑(f (b + t)) * ↑(x t)
  simp [sum_range_succ, Nat.mul_add_div, vm_lane, cast_mod]; /-> ⊢ 16777216 * ↑(f (b + t)) * (↑(x t) - 4294967296 * ↑(x t / 4294967296)) + 16777216 * (4294967296 * ↑(f (b + t))) * ↑(x t / 4294967296) = 2 ^ 24 * ↑(f (b + t)) * ↑(x t) -/ ring

theorem isBank (f) : IsBank p f (vm_bank p n f) := fun q b x => by
  --> ⊢ ↑(vm_chunk (vm_bank p n f) q b x) = ∑ t ∈ range 8, ↑(f (8 * q + t)) * ↑(x b t)
  rw [vm_chunk]
  --> ⊢ ↑(vm_bank p n f q (x b 0) (x b 1) (x b 2) (x b 3) (x b 4) (x b 5) (x b 6) (x b 7)) = …
  simp only [vm_bank, cast_times]
  --> ⊢ ∑ t ∈ range 8, ↑(f (8 * q + t)) * ↑([x b 0, x b 1, x b 2, x b 3, x b 4, x b 5, x b 6, x b 7].getD t 0) = …
  exact sum_congr rfl fun t ht => by rw [mem_range] at ht; /-> t : ℕ;  ht : t < 8  ⊢ … = ↑(f (8 * q + t)) * ↑(x b t) -/ interval_cases t <;> rfl

namespace Cg

theorem neg (h : Cg p x a) : Cg p (-x) (vm_neg p a) := ⟨by simpa using h.1.neg⟩

theorem signed (h : Cg p x a) : Cg p ((-1) ^ b * x) (vm_signed p b a) := by
  rw [vm_signed, neg_one_pow_eq_pow_mod_two]
  --> ⊢ Cg p ((-1) ^ (b % 2) * x) (if b % 2 = 0 then a else vm_neg p a)
  obtain e | e := b.mod_two_eq_zero_or_one <;> simp [e, h, h.neg]

theorem half : Cg p (2 ^ n)⁻¹ (vm_pow p ((p + 1) / 2) n) := ⟨.inv cast_half⟩

theorem cheb : Cg p (cheb (a : ℝ) n) (vm_cheb p a n) := by
  have two : Cg p 2 2 := nat 2
  fun_induction vm_cheb with
  --> ⊢ Cg p (Probe.cheb (↑a) 0) 2
  | case1 => simpa [Probe.cheb]
  --> h✝ : ¬1 = 0  ⊢ Cg p (Probe.cheb (↑a) 1) a
  | case2 => simp [Probe.cheb, nat]
  | case3 n _ _ g h k =>
    --> h✝¹ : ¬n = 0;  h✝ : ¬n = 1;  g : n % 2 = 0 → Cg p (Probe.cheb (↑a) (n / 2)) (vm_cheb p a (n / 2))
    --> h : ¬n % 2 = 0 → Cg p (Probe.cheb (↑a) (n / 2)) (vm_cheb p a (n / 2))
    --> k : ¬n % 2 = 0 → Cg p (Probe.cheb (↑a) (n / 2 + 1)) (vm_cheb p a (n / 2 + 1))
    --> ⊢ Cg p (Probe.cheb (↑a) n) ((if n % 2 = 0 then vm_square p (vm_cheb p a (n / 2)) + vm_neg p 2 else vm_mul p (vm_cheb p a (n / 2)) (vm_cheb p a (n / 2 + 1)) + vm_neg p a) % p)
    refine (ite (fun o => ((g o).times (g o)).add two.neg) fun o => (((h o).times (k o))).add (nat a).neg).mod.congr ?_
    --> ⊢ (if n % 2 = 0 then Probe.cheb (↑a) (n / 2) * Probe.cheb (↑a) (n / 2) + -2 else Probe.cheb (↑a) (n / 2) * Probe.cheb (↑a) (n / 2 + 1) + -↑a) = Probe.cheb (↑a) n
    obtain ⟨k, rfl | rfl⟩ := n.even_or_odd' <;> simp [cheb_even, cheb_odd, sub_eq_add_neg, Nat.mul_add_div]

theorem number : Cg p (∑ j ∈ .range n, (vm_byte (a + j) - 128) * 256 ^ j) (vm_number p a n) := by
  induction n generalizing a with rw [vm_number]
  --> ⊢ Cg p (∑ j ∈ Finset.range 0, …) (if 0 = 0 then 0 else (vm_byte a + vm_neg p 128 + 256 * vm_number p (a + 1) (0 - 1)) % p)
  | zero => exact zero
  | succ n ih =>
    --> ih : ∀ {a : ℕ}, Cg p (∑ j ∈ Finset.range n, (↑(vm_byte (a + j)) - 128) * 256 ^ j) (vm_number p a n)
    --> ⊢ Cg p (∑ j ∈ Finset.range (n + 1), …) (if n + 1 = 0 then 0 else (vm_byte a + vm_neg p 128 + 256 * vm_number p (a + 1) (n + 1 - 1)) % p)
    refine (((nat _).add (nat _).neg).add ((nat _).mul ih)).mod.congr ?_
    --> ⊢ ↑(vm_byte a) + -↑128 + ↑256 * ∑ j ∈ Finset.range n, (↑(vm_byte (a + 1 + j)) - 128) * 256 ^ j = ∑ j ∈ Finset.range (n + 1), …
    rw [sum_range_succ', mul_sum]; push_cast; /-> ⊢ ↑(vm_byte a) + -128 + ∑ x ∈ Finset.range n, 256 * ((↑(vm_byte (a + 1 + x)) - 128) * 256 ^ x) = ∑ k ∈ Finset.range n, (↑(vm_byte (a + (k + 1))) - 128) * 256 ^ (k + 1) + (↑(vm_byte (a + 0)) - 128) * 256 ^ 0 -/ ring_nf

theorem list : Cg p (∑ k ∈ .range (4 * vm_middle (n / 3) + 1), vm_coef n k * Probe.cheb (a : ℝ) k) (vm_list p a n) :=
  (half.times (range fun _ _ => number.times cheb).mod).congr (by simp only [mul_sum, vm_coef, div_eq_inv_mul, ← mul_assoc])

end Cg
end Vm
end

section -- Vm.Sem
/-! What the operations stand for. -/
namespace Vm
open Finset Numerics Probe
set_option maxHeartbeats 200000
noncomputable section

variable (n p : ℕ) (C : en_Cert)

def weight (i c : ℕ) : ℝ := if c = 0 then 1 else sp_real (vm_diagonal n ((c - 1) % 128) i) * weight i ((c - 1) / 128)

def tensor : ℕ → en_Tensor
  | 0 => C.Fx | 1 => C.Fp | 2 => C.Wx | 3 => C.Wp | 4 => C.N | 7 => en_T C.Wx | _ => en_T C.Wp

def product (a e e' : ℕ) : ℝ := ∏ f ∈ range 3, sp_real (vm_factor n a f (sp_digit n e f) (sp_digit n e' f))

def square (a k i : ℕ) : ℝ := if a = vm_corners then ∑ e ∈ range (en_states n), weight n e vm_vacuum * C.Fx.val e k i
  else if max (gp_swap n k) (gp_swap n i) < vm_top n a then sp_real (vm_corner n a (gp_swap n k) (gp_swap n i)) else if k = i then 1 else 0

def act (op a : ℕ) (x : ℕ → ℕ → ℝ) (e k : ℕ) : ℝ := match op with
  | 0 => ∑ i ∈ range (sp_chi n), (tensor C a).val e k i * x e i
  | 1 => ∑ i ∈ range (sp_chi n), (tensor C a).val e k i * x 0 i
  | 2 => ∑ e ∈ range (en_states n), ∑ i ∈ range (sp_chi n), (tensor C a).val e k i * x e i
  | 3 => ∑ e' ∈ range (en_states n), product n a e e' * x e' k
  | _ => ∑ i ∈ range (sp_chi n), square n C a k i * x (if op = 4 then e else 0) i

def Holds (x : ℕ → ℕ → ℝ) (a : ℕ → ℕ → ℕ) := ∀ e < en_states n, ∀ i < sp_chi n, Cg p (x e i) (a e i)

abbrev field : vm_Field := ⟨n, p, sp_chi n, en_states n, en_slots n, vm_width n, en_position n, en_state n, en_odd n,
  vm_height n, fun j => vm_window n (j % 3) (j / 3), vm_side n, vm_top n⟩

abbrev machine : vm_Machine := letI X := field n p
  ⟨X, vm_weights X, vm_tensors C n p (vm_width n), vm_factors X, vm_matrices X (vm_combine X C.Fx)⟩

/-- `T j` is the memory of task `t` before its word `j` is written. -/
structure Memory (t : ℕ) (g : ℕ → ℕ) (T : ℕ → ℕ → ℕ) : Prop where
  ok : C.Ok n
  sorted : (vm_lists n (vm_width n)).ok = 1
  word {b s op a j q} : vm_ready n t b s op a = 1 → q < vm_size n op a → vm_base s + q < j →
    T j (vm_base s + q) = vm_cell (machine n p C) t g (T (vm_base s + q)) (vm_who s) s q

/-- From time `b` on, input `u` is `x`. -/
def Input (T : ℕ → ℕ → ℕ) (b u : ℕ) (x : ℕ → ℕ → ℝ) := ∀ j ≥ b, Holds n p x (vm_input (machine n p C) (T j) u)

/-- The blocks of `X` from word `b` on hold `y`. -/
structure Line (X : ℕ → ℕ) (b : ℕ) (y : ℕ → ℝ) : Prop where
  entry {i j} : i < 32 * vm_width n ∧ j = b + i / 32 * 33 + i % 32 → Cg p (if i < sp_chi n then y i else 0) (X j)
  excess : ∀ I < vm_width n, X (b + I * 33 + 32) = vm_excess p (∑ t ∈ range 32, X (b + I * 33 + t))

theorem yes {c : Prop} {_ : Decidable c} (h : (if c then 1 else 0) = 1) : c := one_ne_zero.ite_eq_left_iff.1 h

theorem le_width : sp_chi n ≤ 32 * vm_width n := by unfold vm_width; /-> ⊢ sp_chi n ≤ 32 * ((sp_chi n + 31) / 32) -/ omega

variable {n p C} {a : ℕ} {x : ℝ} {A : en_Tensor}

theorem tensor_ok (ok : C.Ok n) (a : ℕ) : (tensor C a).Ok n := by
  unfold tensor; split
  --> ⊢ C.Fx.Ok n
  exacts [ok.Fx, ok.Fp, ok.Wx, ok.Wp, ok.N, ok.Wx.T, ok.Wp.T]

theorem ht_stored (ok : A.Ok n) (r k i : ℕ) : Ht 65 (A.stored r k i) := by
  refine .sum (h := 48) (h' := 17) (by have := (ok.facts.1 _ ok.layout_lt).1; rw [card_range]; omega) fun u hu => ?_
  --> u : ℕ;  hu : u ∈ range (2 * en_tiles A.layout)
  --> ⊢ Ht 48 (if (A.mode = 2 ∨ A.mode = u % 2) ∧ en_block A.layout u = k / 32 ∧ en_column A.layout u = i / 32 then (↑(en_cell A r u (k % 32) (i % 32)) - ↑en_offset) / 2 ^ en_shift A.layout (u / 2) else 0)
  have := ok.cell_lt r u (k % 32) (i % 32)
  --> this : en_cell A r u (k % 32) (i % 32) < 2 * en_offset
  split
  swap; /-> h✝ : ¬((A.mode = 2 ∨ A.mode = u % 2) ∧ en_block A.layout u = k / 32 ∧ en_column A.layout u = i / 32)  ⊢ Ht 48 0 -/ exact .zero
  --> h✝ : (A.mode = 2 ∨ A.mode = u % 2) ∧ en_block A.layout u = k / 32 ∧ en_column A.layout u = i / 32
  --> ⊢ Ht 48 ((↑(en_cell A r u (k % 32) (i % 32)) - ↑en_offset) / 2 ^ en_shift A.layout (u / 2))
  simpa using Ht.fixed (h := 48) (m := en_cell A r u (k % 32) (i % 32) - en_offset)
    (le_trans (b := 2 ^ 27) (abs_le.2 (by unfold en_offset at *; omega)) (pow_le_pow_right₀ one_le_two (by omega))) (ok.bounds (mem_range.1 hu)).2.2

theorem block_lt (h : a < sp_chi n) : a / 32 < vm_width n := by unfold vm_width; /-> ⊢ a / 32 < (sp_chi n + 31) / 32 -/ omega

variable {t b s op j q : ℕ} {g : ℕ → ℕ} {T : ℕ → ℕ → ℕ}

theorem memory (ok : C.Ok n) (sorted : (vm_lists n (vm_width n)).ok = 1) : Memory n p C t g (fbefore (vm_memory (machine n p C) t g)) := by
  refine ⟨ok, sorted, fun {b s op a j q} R hq lt => (if_pos lt).trans ((ffix.eq_1 ..).trans ?_)⟩
  --> b s op a j q : ℕ;  R : vm_ready n t b s op a = 1;  hq : q < vm_size n op a;  lt : vm_base s + q < j
  --> ⊢ (long)
  obtain ⟨-, -, size, -, owner⟩ := yes R
  --> size : vm_base s + vm_size n op a = vm_end s
  --> owner : ∀ k < vm_end s / 4096 + 1 - vm_base s / 4096, vm_owner (vm_home n t + (vm_base s / 4096 + k)) = s
  --> ⊢ (long)
  specialize owner ((vm_base s + q) / 4096 - vm_base s / 4096) (by omega)
  --> owner : vm_owner (vm_home n t + (vm_base s / 4096 + ((vm_base s + q) / 4096 - vm_base s / 4096))) = s
  --> ⊢ (long)
  rw [Nat.add_sub_cancel' (by omega)] at owner
  --> owner : vm_owner (vm_home n t + (vm_base s + q) / 4096) = s  ⊢ (long)
  simp only [owner, ← size, Nat.add_lt_add_iff_left, hq, if_true, Nat.add_sub_cancel_left]; rfl

theorem Memory.get (M : Memory n p C t g T) (R : vm_ready n t b s op a = 1) (le : b ≤ j) (hq : q < vm_size n op a) :
    T j (vm_base s + q) = vm_cell (machine n p C) t g (T (vm_base s + q)) (vm_who s) s q :=
  M.word R hq (by have := (yes R).2.2; /-> this : vm_base s + vm_size n op a = vm_end s ∧ vm_end s ≤ b ∧ ∀ k < vm_end s / 4096 + 1 - vm_base s / 4096, vm_owner (vm_home n t + (vm_base s / 4096 + k)) = s  ⊢ vm_base s + q < j -/ omega)

theorem Memory.line {l y} (M : Memory n p C t g T) (R : vm_ready n t b s op a = 1) (le : b ≤ j)
    (hl : (op ≠ 3 ∧ op ≠ 6 ∧ op ≠ 7) ∧ l < if op % 4 = 1 then 1 else if op = 4 then en_states n else 2 * en_slots n)
    (H : ∀ j ≥ vm_base s, ∀ i < sp_chi n, Cg p (y i) (vm_line (field n p) (vm_input (machine n p C) (T j)) (vm_who s) l i)) :
    Line n p (T j) (vm_base s + l * vm_width n * 33) y := by
  obtain ⟨who, -, size, fit, -⟩ := yes R
  --> who : vm_who s % 8 = op;  size : vm_base s + vm_size n op a = vm_end s;  fit : vm_end s ≤ b
  have lt {I k} (hI : I < vm_width n) (hk : k < 33) : k + (I + l * vm_width n) * 33 < vm_size n op a := by
    simpa only [vm_size, hl.1, if_false] using digit_lt hk (digit_lt hI hl.2)
  have eq {I k j} (hI : I < _) (hk : k < 33) (h : _ < j) := (M.word R (lt hI hk) h).trans (by
    --> le : b ≤ j✝;  I k : ℕ;  hI : I < vm_width n;  hk : k < 33
    --> h : vm_base s + (k + (I + l * vm_width n) * 33) < j
    --> ⊢ vm_cell (machine n p C) t g (T (vm_base s + (k + (I + l * vm_width n) * 33))) (vm_who s) s (k + (I + l * vm_width n) * 33) = ?m.195 hI hk h
    simp only [vm_cell, vm_mix, who, hl.1, false_and, if_false, if_pos hl.1.2.2, vm_lines, digit hk, digit hI]; /-> ⊢ (if k = 32 then vm_excess p (∑ x ∈ range 32, T … (vm_base s + (x + (I + l * vm_width n) * 33))) else if k + I * 32 < sp_chi n then vm_line (field n p) (vm_input (machine n p C) (T (vm_base s + (k + (I + l * vm_width n) * 33)))) (vm_who s) l (k + I * 32) % p else 0) = ?m.195 hI hk h -/ rfl)
  have e (I k) : vm_base s + l * vm_width n * 33 + I * 33 + k = vm_base s + (k + (I + l * vm_width n) * 33) := by ring
  clear hl who
  refine ⟨fun {i _} ⟨hi, h⟩ => ?_, fun I hI => ?_⟩
  --> i : ℕ;  x✝ : i < 32 * vm_width n ∧ x✝¹ = vm_base s + l * vm_width n * 33 + i / 32 * 33 + i % 32
  --> hi : i < 32 * vm_width n;  h : x✝¹ = vm_base s + l * vm_width n * 33 + i / 32 * 33 + i % 32
  --> ⊢ Cg p (if i < sp_chi n then y i else 0) (T j x✝¹)
  · have := @lt (i / 32) (i % 32) (by omega) (by omega)
    --> this : i % 32 + (i / 32 + l * vm_width n) * 33 < vm_size n op a
    rw [h, e, eq, if_neg (c := _ = 32), Nat.mod_add_div']
    --> ⊢ Cg p (if i < sp_chi n then y i else 0) (if i < sp_chi n then vm_line (field n p) (vm_input (machine n p C) (T (vm_base s + (i % 32 + (i / 32 + l * vm_width n) * 33)))) (vm_who s) l i % p else 0)
    exact .ite fun hi => (H _ le_self_add i hi).mod
    --> ⊢ ¬i % 32 = 32
    all_goals omega
  --> I : ℕ;  hI : I < vm_width n
  --> ⊢ T j (vm_base s + l * vm_width n * 33 + I * 33 + 32) = vm_excess p (∑ t ∈ range 32, T j (vm_base s + l * vm_width n * 33 + I * 33 + t))
  · have := lt hI (Nat.lt_add_one 32)
    --> this : 32 + (I + l * vm_width n) * 33 < vm_size n op a
    rw [e, eq hI (by decide) (by omega), if_pos rfl]
    --> ⊢ vm_excess p (∑ x ∈ range 32, T (vm_base s + (32 + (I + l * vm_width n) * 33)) (vm_base s + (x + (I + l * vm_width n) * 33))) = …
    refine congrArg _ (sum_congr rfl fun k hk => ?_)
    --> k : ℕ;  hk : k ∈ range 32  ⊢ T … (vm_base s + (k + (I + l * vm_width n) * 33)) = T j (… + k)
    rw [mem_range] at hk
    --> hk : k < 32
    rw [e, eq hI, eq hI] <;> omega

variable [Modulus p]

theorem Cg.word : Cg p (sp_real a) (vm_word p a) := (((nat _).add (nat _).neg).mod.times half).congr (by rw [sp_real]; /-> ⊢ (↑(a / 128 % 2 ^ 56) + -↑(2 ^ 55)) * (2 ^ (a % 128))⁻¹ = (↑(a / 128 % 2 ^ 56) - ↑(2 ^ 55)) / 2 ^ (a % 128) -/ ring)

theorem Cg.weight {i c} : Cg p (weight n i c) (vm_weight n p i c) := by
  induction c using Nat.strong_induction_on with | _ c ih
  --> ih : ∀ m < c, Cg p (Vm.weight n i m) (vm_weight n p i m)
  rw [Vm.weight, vm_weight]
  --> ⊢ Cg p (if c = 0 then 1 else sp_real (vm_diagonal n ((c - 1) % 128) i) * Vm.weight n i ((c - 1) / 128)) (if c = 0 then 1 else vm_mul p (vm_word p (vm_diagonal n ((c - 1) % 128) i)) (vm_weight n p i ((c - 1) / 128)))
  exact ite (fun _ => one) fun _ => word.times (ih _ (by omega))

end
end Vm
end

section -- Vm.Tree
/-! The circuit as a list of trees. Each of its three results is a quadratic form of bounded height. -/
namespace Vm
open Finset Numerics Probe
set_option maxHeartbeats 50000
noncomputable section

/-- An operation, its weights on the states and on the indices, its argument, and the rest of the sum. -/
inductive Tree | nil | cons (op a s d : ℕ) (x r : Tree)
  deriving DecidableEq

def tree : (fuel cell : ℕ) → Tree
  | f + 1, c + 1 => letI w := vm_code (c + 1)
    .cons (w % 8) (vm_arg w) (vm_product (w / 256 % 256)) (vm_product (w / 65536 % 256)) (tree f (c - w / 2 ^ 24 % 4096)) (tree f (c - w / 2 ^ 36))
  | _, _ => .nil

def side (o b : ℕ) := tree 4096 (vm_output o / 8 / 4096 ^ b % 4096)

variable (n : ℕ) (C : en_Cert) (g : ℕ → ℝ)

def Tree.run : Tree → ℕ → ℕ → ℝ
  | nil, _, _ => 0
  | cons op a s d x r, e, i => weight n e s * (weight n i d * if op = 7 then g i else act n C op a x.run e i) + r.run e i

/-- The Gram matrix of test 0. -/
def slack : Tree :=
  letI u (k) := Tree.cons 1 0 0 k (.cons 7 0 0 31 .nil .nil) .nil
  .cons 2 0 0 0 (.cons 3 0 0 0 (u (129 * 26)) (u (4 + 128 * (129 * 26)))) .nil

theorem slack_eq : tree 4096 vm_slack = slack := by decide +kernel

def warm : ℕ → ℕ → ℝ
  | 0 => g
  | t + 1 => fun i => sp_real (gp_right n 0 i) * slack.run n C (warm t) 0 i + -1 * (sp_real (gp_centre n 0 i) * warm t i + sp_real (gp_root n 0 t) * warm t i)

def extra (o : ℕ) := vm_extra n (vm_plain (vm_output o / 2 ^ 27))
def unit (k i : ℕ) : ℝ := if i = k then 1 else 0
def rows (o : ℕ) := if vm_output o % 8 < 4 then en_states n else 1
def wanted (j : ℕ) := {o ∈ range vm_outputs | vm_wanted n (vm_output o / 2 ^ 27) = 1 ∧ vm_output o % 4 = j}
def inner (o : ℕ) := ∑ e ∈ range (rows n o), ∑ i ∈ range (sp_chi n),
  (side o 0).run n C (warm n C g (extra n o)) e i * (side o 1).run n C (warm n C g (extra n o)) e i
def tr (o : ℕ) := ∑ k ∈ range (sp_chi n), inner n C (unit k) o

def cost (op a : ℕ) := if a = vm_corners then 282 else if op = 3 then 204 else 90

def Tree.height : Tree → ℕ
  | nil => 0
  | cons op a s d x r => 1 + max (64 * Nat.clog 128 (s + 1) + (64 * Nat.clog 128 (d + 1) + if op = 7 then 0 else cost op a + x.height)) r.height

structure Lin (n h : ℕ) (x : (ℕ → ℝ) → ℝ) : Prop where
  ht : ∀ k, Ht h (x (unit k))
  eq : ∀ g, ∑ k ∈ range n, x (unit k) * g k = x g

variable {n C} {h h' i : ℕ} {x y : (ℕ → ℝ) → ℝ}

theorem weight_zero : weight n i 0 = 1 := by rw [weight, if_pos rfl]

theorem weight_succ {k a} (h : k < 128) : weight n i (k + a * 128 + 1) = sp_real (vm_diagonal n k i) * weight n i a := by
  rw [weight]; /-> ⊢ (if k + a * 128 + 1 = 0 then 1 else sp_real (vm_diagonal n ((k + a * 128 + 1 - 1) % 128) i) * weight n i ((k + a * 128 + 1 - 1) / 128)) = … -/ simp only [Nat.add_one_ne_zero, if_false, Nat.add_sub_cancel, digit h]

theorem Lin.mono (H : Lin n h x) (le : h ≤ h') : Lin n h' x := ⟨(H.1 · |>.mono le), H.2⟩
theorem Lin.mul {a} (H : Lin n h x) (K : Ht h' a) : Lin n (h' + h) (a * x ·) := ⟨(K.mul <| H.1 ·), by simp [mul_assoc, ← mul_sum, H.2]⟩

theorem Lin.add (H : Lin n h x) (K : Lin n h' y) : Lin n (1 + max h h') fun g => x g + y g :=
  ⟨fun k => (H.1 k).add (K.1 k), by simp [add_mul, sum_add_distrib, H.2, K.2]⟩

theorem Lin.sum {m} {x : ℕ → _} (le : m ≤ 2 ^ h') (H : ∀ i < m, Lin n h (x i)) : Lin n (h' + h) (∑ i ∈ range m, x i ·) :=
  ⟨fun k => .sum (by simpa) fun i hi => (H i (mem_range.1 hi)).1 k, fun g => by
    --> ⊢ ∑ k ∈ range n, (∑ i ∈ range m, x i (unit k)) * g k = ∑ i ∈ range m, x i g
    simp only [sum_mul]; /-> ⊢ ∑ x_1 ∈ range n, ∑ i ∈ range m, x i (unit x_1) * g x_1 = ∑ i ∈ range m, x i g -/ exact sum_comm.trans (sum_congr rfl fun i hi => (H i (mem_range.1 hi)).2 g)⟩

theorem Lin.form (H : Lin n h x) (K : Lin n h' y) : Form n (h + h') fun g => x g * y g :=
  ⟨_, fun i k => (H.1 i).mul (K.1 k), fun g => by simp only [← H.2 g, ← K.2 g, sum_mul_sum, mul_mul_mul_comm]⟩

theorem ht_word (x : ℕ) : Ht 64 (sp_real x) := by
  have := Ht.fixed (m := (x / 128 % 2 ^ 56 : ℕ) - 2 ^ 55) (h := 64) (n := x % 128)
    (le_trans (b := 2 ^ 55) (abs_le.2 (by omega)) (pow_le_pow_right₀ one_le_two (by omega))) (by omega)
  --> this : Ht 64 (↑(↑(x / 128 % 2 ^ 56) - 2 ^ 55) / 2 ^ (x % 128))
  simpa only [sp_real, Int.cast_sub, Int.cast_pow, Int.cast_natCast, Int.cast_ofNat, Nat.cast_pow, Nat.cast_ofNat]

theorem ht_weight {c} (lt : c < 128 ^ h) : Ht (64 * h) (weight n i c) := by
  induction h generalizing c with (rw [weight]; split; exact .one)
  --> lt : c < 128 ^ 0;  h✝ : ¬c = 0
  --> ⊢ Ht (64 * 0) (sp_real (vm_diagonal n ((c - 1) % 128) i) * weight n i ((c - 1) / 128))
  | zero => omega
  --> ih : ∀ {c : ℕ}, c < 128 ^ h → Ht (64 * h) (weight n i c);  lt : c < 128 ^ (h + 1);  h✝ : ¬c = 0
  --> ⊢ Ht (64 * (h + 1)) (sp_real (vm_diagonal n ((c - 1) % 128) i) * weight n i ((c - 1) / 128))
  | succ h ih => exact ((ht_word _).mul (ih (by omega))).mono (by omega)

theorem ht_val {A : en_Tensor} (ok : A.Ok n) (e k i) : Ht 65 (A.val e k i) :=
  have h (s k) : Ht 0 (A.sign s k) := .sign (by simp [en_Tensor.sign, ← mul_pow])
  ((h _ _).mul (ht_stored ok _ _ _)).mul (h _ _)

variable (ok : C.Ok n) (pos : 0 < en_states n) (R : en_states n ≤ 2 ^ 12) (chi : sp_chi n ≤ 2 ^ 13)
include ok pos R chi

theorem lin_act {x : _ → ℕ → ℕ → ℝ} (H : ∀ e < en_states n, ∀ i < sp_chi n, Lin (sp_chi n) h (x · e i)) (op a) :
    ∀ e < en_states n, ∀ i < sp_chi n, Lin (sp_chi n) (cost op a + h) fun g => act n C op a (x g) e i := by
  intro e he k hk
  --> e : ℕ;  he : e < en_states n;  k : ℕ;  hk : k < sp_chi n
  --> ⊢ Lin (sp_chi n) (cost op a + h) fun g => act n C op a (x g) e k
  have pass {e} (he) (e') := Lin.sum chi fun i hi => (H e he i hi).mul (ht_val (tensor_ok ok a) e' k i)
  --> pass : ∀ {e : ℕ}, e < en_states n → ∀ (e' : ℕ), Lin (sp_chi n) (13 + (65 + h)) fun x_1 => ∑ i ∈ range (sp_chi n), (tensor C a).val e' k i * x x_1 e i
  have : 90 ≤ cost op a := by grind [cost]
  have square (i) : Ht (cost op a - 13) (square n C a k i) := by
    unfold square; split_ifs
    --> h✝ : a = vm_corners
    --> ⊢ Ht (cost op a - 13) (∑ e ∈ range (en_states n), weight n e vm_vacuum * C.Fx.val e k i)
    exacts [(Ht.sum ((card_range _).trans_le R) fun e _ => (ht_weight (h := 3) (by decide)).mul (ht_val ok.Fx e k i)).mono (by simp [cost, *]),
      (ht_word _).mono (by omega), .one, .zero]
  have product (e') : Ht (64 + 64 + 64) (product n a e e') := by
    simpa only [product, prod_range_succ, prod_range_zero, one_mul] using ((ht_word _).mul (ht_word _)).mul (ht_word _)
  unfold act; split
  --> this : 90 ≤ cost 0 a;  square : ∀ (i : ℕ), Ht (cost 0 a - 13) (Vm.square n C a k i)
  --> ⊢ Lin (sp_chi n) (cost 0 a + h) fun g => ∑ i ∈ range (sp_chi n), (tensor C a).val e k i * x g e i
  exacts [(pass he e).mono (by omega), (pass pos e).mono (by omega), (Lin.sum R fun e he => pass he e).mono (by omega),
    (Lin.sum R fun e he => (H e he k hk).mul (product e)).mono (by grind [cost]),
    (Lin.sum chi fun i hi => (H _ (by split <;> omega) i hi).mul (square i)).mono (by omega)]

theorem lin_run {G : _ → ℕ → ℝ} (H : ∀ i < sp_chi n, Lin (sp_chi n) h (G · i)) (t : Tree) :
    ∀ e < en_states n, ∀ i < sp_chi n, Lin (sp_chi n) (t.height + h) fun g => t.run n C (G g) e i := by
  induction t with intro e he i hi
  --> e : ℕ;  he : e < en_states n;  i : ℕ;  hi : i < sp_chi n
  --> ⊢ Lin (sp_chi n) (Tree.nil.height + h) fun g => Tree.run n C (G g) Tree.nil e i
  | nil => exact ⟨fun _ => .zero, by simp [Tree.run]⟩
  | cons op a s d x r hx hr =>
    --> op a s d : ℕ;  x r : Tree
    --> hx : ∀ e < en_states n, ∀ i < sp_chi n, Lin (sp_chi n) (x.height + h) fun g => Tree.run n C (G g) x e i
    --> hr : ∀ e < en_states n, ∀ i < sp_chi n, Lin (sp_chi n) (r.height + h) fun g => Tree.run n C (G g) r e i
    --> e : ℕ;  he : e < en_states n;  i : ℕ;  hi : i < sp_chi n
    --> ⊢ Lin (sp_chi n) ((Tree.cons op a s d x r).height + h) fun g => Tree.run n C (G g) (Tree.cons op a s d x r) e i
    refine .mono (.add (.mul (.mul (h := (if op = 7 then 0 else cost op a + x.height) + h) ?_ (ht_weight (Nat.le_pow_clog (by decide) (d + 1))))
      (ht_weight (Nat.le_pow_clog (by decide) (s + 1)))) (hr e he i hi)) (by rw [Tree.height]; /-> ⊢ 1 + max (64 * Nat.clog 128 (s + 1) + (64 * Nat.clog 128 (d + 1) + ((if op = 7 then 0 else cost op a + x.height) + h))) (r.height + h) ≤ 1 + max (64 * Nat.clog 128 (s + 1) + (64 * Nat.clog 128 (d + 1) + if op = 7 then 0 else cost op a + x.height)) r.height + h -/ omega)
    --> ⊢ Lin (sp_chi n) ((if op = 7 then 0 else cost op a + x.height) + h) fun g => if op = 7 then G g i else act n C op a (Tree.run n C (G g) x) e i
    split
    --> h✝ : op = 7  ⊢ Lin (sp_chi n) (0 + h) fun g => G g i
    exacts [(H i hi).mono (by omega), (lin_act ok pos R chi hx op a e he i hi).mono (by omega)]

theorem lin_warm (t) : ∀ i < sp_chi n, Lin (sp_chi n) (660 * t) (warm n C · t i) := by
  induction t with (intro i hi; simp only [warm])
  --> i : ℕ;  hi : i < sp_chi n  ⊢ Lin (sp_chi n) (660 * 0) fun x => x i
  | zero => exact ⟨fun k => by unfold unit; split; exacts [.one, .zero], by simp [unit, hi]⟩
  | succ t H =>
    --> H : ∀ i < sp_chi n, Lin (sp_chi n) (660 * t) fun x => warm n C x t i;  i : ℕ;  hi : i < sp_chi n
    --> ⊢ Lin (sp_chi n) (660 * (t + 1)) fun x => sp_real (gp_right n 0 i) * Tree.run n C (warm n C x t) slack 0 i + -1 * (sp_real (gp_centre n 0 i) * warm n C x t i + sp_real (gp_root n 0 t) * warm n C x t i)
    have : slack.height ≤ 590 := by decide +kernel
    exact (((lin_run ok pos R chi H slack 0 pos i hi).mul (ht_word _)).add
      ((((H i hi).mul (ht_word _)).add ((H i hi).mul (ht_word _))).mul (h' := 0) (.neg .one))).mono (by omega)

theorem form_inner (few : vm_extra n 0 ≤ 7) (j) : Form (sp_chi n) 14400 (∑ o ∈ wanted n j, inner n C · o) := by
  refine Form.sum (h' := 8) (h := 14392) ((card_filter_le ..).trans (by decide)) fun o ho => ?_
  --> o : ℕ;  ho : o ∈ wanted n j  ⊢ Form (sp_chi n) 14392 fun x => inner n C x o
  have le : rows n o ≤ en_states n := by grind [rows]
  have lin (b) {e i} (he : e ∈ _) (hi : i ∈ _) :=
    lin_run ok pos R chi (lin_warm ok pos R chi (extra n o)) (side o b) e ((mem_range.1 he).trans_le le) i (mem_range.1 hi)
  --> lin : ∀ (b : ℕ) {e i : ℕ}, e ∈ range (rows n o) → i ∈ range (sp_chi n) → Lin (sp_chi n) ((side o b).height + 660 * extra n o) fun g => Tree.run n C (warm n C g (extra n o)) (side o b) e i
  refine (Form.sum ((card_range _).trans_le (le.trans R)) fun e he => .sum ((card_range _).trans_le chi) fun i hi =>
    (lin 0 he hi).form (lin 1 he hi)).mono ?_
  --> ⊢ 12 + (13 + ((side o 0).height + 660 * extra n o + ((side o 1).height + 660 * extra n o))) ≤ 14392
  have : ∀ o ∈ range vm_outputs, (side o 0).height + (side o 1).height ≤ if vm_plain (vm_output o / 2 ^ 27) = 0 then 5000 else 14000 := by decide +kernel
  specialize this o (filter_subset _ _ ho)
  --> this : (side o 0).height + (side o 1).height ≤ if vm_plain (vm_output o / 2 ^ 27) = 0 then 5000 else 14000
  unfold extra vm_extra at *
  --> few : (if 0 = 0 then gp_order n 0 - 3 else 0) ≤ 7
  --> lin : ∀ (b : ℕ) {e i : ℕ}, e ∈ range (rows n o) → i ∈ range (sp_chi n) → Lin (sp_chi n) ((side o b).height + 660 * if vm_plain (vm_output o / 2 ^ 27) = 0 then gp_order n 0 - 3 else 0) fun g => Tree.run n C (warm n C g (if vm_plain (vm_output o / 2 ^ 27) = 0 then gp_order n 0 - 3 else 0)) (side o b) e i
  --> ⊢ 12 + (13 + (((side o 0).height + 660 * if vm_plain (vm_output o / 2 ^ 27) = 0 then gp_order n 0 - 3 else 0) + ((side o 1).height + 660 * if vm_plain (vm_output o / 2 ^ 27) = 0 then gp_order n 0 - 3 else 0))) ≤ 14392
  split_ifs at * <;> omega

end
end Vm
end

section -- Vm.Tile
/-! The kernel. -/
namespace Vm
open Finset Numerics Probe
set_option maxHeartbeats 80000

variable {n p a r k f u q b d w : ℕ} {C : en_Cert} {X : ℕ → ℕ}

def View (a : ℕ) := a < 5 ∨ a = 7 ∨ a = 8

theorem View.eq (ha : View a) (ok : C.Ok n) : (tensor C a).layout = 5 * n + a % 5 ∧ (tensor C a).mode = if a % 5 / 2 = 1 then a / 5 else 2 := by
  obtain h | rfl | rfl := ha
  --> h : a < 5
  interval_cases a
  --> h : 0 < 5
  --> ⊢ (tensor C 0).layout = 5 * n + 0 % 5 ∧ (tensor C 0).mode = if 0 % 5 / 2 = 1 then 0 / 5 else 2
  all_goals simp [tensor, en_T, ok.layouts, ok.modes]

theorem View.slot (ha : View a) (ok : C.Ok n) : en_slot (tensor C a).layout r = en_slot a r := by simp [ha.eq ok, en_slot]

theorem View.kernel (ha : View a) (ne : a ≠ 4) : vm_kernel (vm_tensors C n p w) X (a % 5) =
    vm_both (vm_across (vm_shifts p) X (tensor C a).words 4) (vm_column (vm_shifts p) X (tensor C a).words fun k => k) := by
  have this (M W) : vm_either M X W = vm_column M X W fun k => k := by
    have e {D D' j q b d k} (h : ∀ q, D q k = D' q k) : vm_form M X j D q b d k = vm_form M X j D' q b d k := by unfold vm_form; dsimp only; rw [h, h]
    rw [vm_either]; ext
    --> ⊢ (if x✝ % 2 = 0 then vm_column M X W (fun k => 0) x✝³ x✝² x✝¹ x✝ else vm_column M X W (fun k => 1) x✝³ x✝² x✝¹ x✝) = vm_column M X W (fun k => k) x✝³ x✝² x✝¹ x✝
    split <;> rw [vm_column, vm_column] <;> exact e fun _ => by simp +decide only [vm_lane, *]
  simp only [vm_kernel, this, vm_tensors]
  obtain h | rfl | rfl := ha
  --> h : a < 5  ⊢ (long)
  interval_cases a
  --> ne : 0 ≠ 4;  h : 0 < 5  ⊢ (long)
  all_goals simp [tensor, en_T] at ne ⊢

noncomputable def term (A : vm_Tensors) (X : ℕ → ℕ) (a r k b d : ℕ) := letI b := b + d % en_lane / 65536
  vm_times A.shifts 1 (d % 256) fun _ =>
    vm_kernel A X (a % 5) (d / en_lane + if d / 256 % 2 = 0 then vm_offset a (en_slot a r) k 0 else vm_offset a (en_slot a r) k 1) b d k + X (b + 32)

theorem row_sum {A L l} (e : A.lists = L) : vm_row A X a r l k b w = ∑ j ∈ range (L.live l (en_slot a r / en_span)),
    term A X a r k b (L.plan (l * L.stride + L.first l (en_slot a r / en_span) + j)) := by
  rw [← sum_seven fun q => term A X a r k b (L.plan q)]; /-> ⊢ vm_row A X a r l k b w = ∑ k_1 ∈ range ((L.live l (en_slot a r / en_span) + 6) / 7), ∑ j ∈ range 7, if j < L.live l (en_slot a r / en_span) - 7 * k_1 then term A X a r k b (L.plan (… + 7 * k_1 + j)) else 0 -/ simp only [vm_row, e, term, zero_mul, add_zero]

theorem item_eq : letI z := vm_item a u d; z / en_lane = (if a = 4 then 512 * u else d / 131072 % en_lane) ∧
    z % en_lane / 65536 = d % 65536 / 256 * 33 ∧ z / 256 % 2 = d / 65536 % 2 ∧ z % 256 = d % 256 := by
  have : d % 65536 / 256 < 256 ∧ d / 65536 % 2 < 2 ∧ d % 256 < 256 := by omega
  rw [vm_item, en_lane]
  generalize ite (a = 4) (512 * u) _ = x, d % 65536 / 256 = I, d / 65536 % 2 = b, d % 256 = s at *
  --> x I b s : ℕ;  this : I < 256 ∧ b < 2 ∧ s < 256
  --> ⊢ (x * 2 ^ 32 + I * 33 * 65536 + b * 256 + s) / 2 ^ 32 = x ∧ (x * 2 ^ 32 + I * 33 * 65536 + b * 256 + s) % 2 ^ 32 / 65536 = I * 33 ∧ (x * 2 ^ 32 + I * 33 * 65536 + b * 256 + s) / 256 % 2 = b ∧ (x * 2 ^ 32 + I * 33 * 65536 + b * 256 + s) % 256 = s
  and_intros <;> omega

theorem copy_eq {A : en_Tensor} (ok : A.Ok n) (hl : A.layout % 5 = 4) (hk : k < 32) (hq : q < 32) :
    vm_lane (vm_copy A (512 * u + 16 * k + 1 * (q / 2))) q = en_cell A r u k q := by
  have lt (i) : en_cell A 0 u k i < 2 ^ 32 := (ok.cell_lt ..).trans (by decide)
  generalize e : 512 * u + 16 * k + 1 * (q / 2) = j
  --> j : ℕ;  e : 512 * u + 16 * k + 1 * (q / 2) = j  ⊢ vm_lane (vm_copy A j) q = en_cell A r u k q
  simp only [vm_copy, cache, vm_lane, show j / 512 = u by omega, show j / 16 = k + u * 32 by omega, digit hk, digit (lt _), ← apply_ite]
  --> ⊢ en_cell A 0 u k (j % 16 * 2 + if q % 2 = 0 then 0 else 1) = en_cell A r u k q
  rw [show j % 16 * 2 + (if q % 2 = 0 then 0 else 1) = q by split <;> omega]
  --> ⊢ en_cell A 0 u k q = en_cell A r u k q
  simp only [en_cell, en_slot, hl, if_true]

variable [Modulus p]

theorem cast_excess : (2 ^ 32 * vm_excess p a : ZMod p) = -(en_offset * a) := by
  have e (x) : (2 * vm_halve p x : ZMod p) = x := by
    have := Nat.odd_iff.1 (Modulus.odd (p := p))
    --> this : p % 2 = 1
    rw [← Nat.cast_two, ← Nat.cast_mul, vm_halve, Nat.mul_div_cancel' (by obtain h | h := x.mod_two_eq_zero_or_one <;> rw [h] <;> omega)]; /-> ⊢ ↑(x + x % 2 * p) = ↑x -/ simp
  rw [← e a]
  --> ⊢ 2 ^ 32 * ↑(vm_excess p a) = -(↑en_offset * (2 * ↑(vm_halve p a)))
  iterate 4 rw [← e (vm_halve ..)]
  --> ⊢ 2 ^ 32 * ↑(vm_excess p a) = -(↑en_offset * (2 * (2 * (2 * (2 * (2 * ↑(vm_halve p (vm_halve p (vm_halve p (vm_halve p (vm_halve p a)))))))))))
  simp only [vm_excess, cast_neg, en_offset]; push_cast; /-> ⊢ 2 ^ 32 * -… = -(134217728 * (2 * (2 * (2 * (2 * (2 * ↑(vm_halve p (vm_halve p (vm_halve p (vm_halve p (vm_halve p a))))))))))) -/ ring

theorem cast_form {D j} (hD : ∀ t, D (q + j) k t = D q k (16 + t)) : (vm_times (vm_shifts p) 1 f fun _ => vm_form (vm_shifts p) X j D q b d k + w : ZMod p) =
    vm_pow p ((p + 1) / 2) f * (2 ^ 32 * w + ↑(∑ t ∈ range 32, D q k t * X (b + t))) := by
  have e (D X : ℕ → ℕ) : ∑ t ∈ range 16, D t * X t = ∑ t ∈ range 16, D t * vm_lane (X t) 0 + 2 ^ 32 * ∑ t ∈ range 16, D t * vm_lane (X t) 1 := by
    simp only [mul_sum, ← sum_add_distrib, mul_left_comm (2 ^ 32), ← mul_add, lanes]
  have down (x) : (2 ^ 32 * vm_down (vm_down x 65536 (vm_shifts p).h16) 65536 (vm_shifts p).h16 : ZMod p) = x := cast_down₂ 16 16 x
  refine cast_times.trans ?_
  --> ⊢ ∑ t ∈ range 1, ↑(vm_mul p (2 ^ 32) (vm_pow p ((p + 1) / 2) (f + t))) * ↑(vm_form (vm_shifts p) X j D q b d k + w) = …
  rw [sum_range_one, cast_mul, mul_assoc, mul_left_comm, sum_range_add _ 16 16, e _ fun _ => X _, e _ fun _ => X _]
  --> ⊢ ↑(vm_pow p ((p + 1) / 2) (f + 0)) * (↑(2 ^ 32) * …) = ↑(vm_pow p ((p + 1) / 2) f) * (2 ^ 32 * ↑w + ↑(∑ t ∈ range 16, D q k t * vm_lane (X (b + t)) 0 + 2 ^ 32 * ∑ t ∈ range 16, D q k t * vm_lane (X (b + t)) 1 + (∑ t ∈ range 16, D q k (16 + t) * vm_lane (X (b + (16 + t))) 0 + 2 ^ 32 * ∑ t ∈ range 16, D q k (16 + t) * vm_lane (X (b + (16 + t))) 1)))
  refine congrArg _ ?_
  --> ⊢ ↑(2 ^ 32) * … = 2 ^ 32 * ↑w + …
  unfold vm_form
  simp only [Nat.cast_add, Nat.cast_mul, Nat.cast_pow, Nat.cast_ofNat, mul_add, down, hD, add_assoc b]; ring

theorem View.term (ha : View a) (ok : C.Ok n) (hu : u < 2 * en_tiles (tensor C a).layout) (live : (tensor C a).Live r u) (hk : k < 32) :
    letI A := tensor C a; letI q := b + en_column A.layout u * 33
    (term (vm_tensors C n p w) X a r k b (vm_item a u (en_label A.layout u)) : ZMod p) =
      vm_pow p ((p + 1) / 2) (en_shift A.layout (u / 2)) * (2 ^ 32 * X (q + 32) + ↑(∑ t ∈ range 32, en_cell A r u k t * X (q + t))) := by
  have A := tensor_ok ok a
  --> A : (tensor C a).Ok n
  have key {D j f z q w} (hD) (h : ∀ t < 32, D z k t = en_cell (tensor C a) r u k t) := (@cast_form p k f z q (vm_item a u (en_label (tensor C a).layout u)) w X _ D j hD).trans (by
    --> D : ℕ → ℕ → ℕ → ℕ;  j f z q : ℕ;  hD : ∀ (t : ℕ), D (z + j) k t = D z k (16 + t)
    --> h : ∀ t < 32, D z k t = en_cell (tensor C a) r u k t
    --> ⊢ ↑(vm_pow p ((p + 1) / 2) f) * (2 ^ 32 * ↑w + ↑(∑ t ∈ range 32, D z k t * X (q + t))) = ?m.151 hD h
    simp +contextual only [h _ (mem_range.1 _)]; /-> ⊢ ↑(vm_pow p ((p + 1) / 2) f) * (2 ^ 32 * ↑w + ↑(∑ x ∈ range 32, en_cell (tensor C a) r u k x * X (q + x))) = ?m.151 hD h -/ rfl)
  --> key : ∀ {D : ℕ → ℕ → ℕ → ℕ} {j f z q w : ℕ}, (∀ (t : ℕ), D (z + j) k t = D z k (16 + t)) → (∀ t < 32, D z k t = en_cell (tensor C a) r u k t) → ↑(vm_times (vm_shifts p) 1 f fun x => vm_form (vm_shifts p) X j D z q (vm_item a u (en_label (tensor C a).layout u)) k + w) = ↑(vm_pow p ((p + 1) / 2) f) * (2 ^ 32 * ↑w + ↑(∑ x ∈ range 32, en_cell (tensor C a) r u k x * X (q + x)))
  have across {W : ℕ → ℕ} {z s} (t) : vm_lane (W (z + s * 8 + s * (t / 2))) t = vm_lane (W (z + s * ((16 + t) / 2))) (16 + t) := by
    rw [add_assoc, ← mul_add, show 8 + t / 2 = (16 + t) / 2 by clear * -; omega]; /-> ⊢ vm_lane (W (z + s * ((16 + t) / 2))) t = vm_lane (W (z + s * ((16 + t) / 2))) (16 + t) -/ exact if_congr (by clear * -; omega) rfl rfl
  simp only [Vm.term, show (vm_tensors C n p w).shifts = vm_shifts p by rw [vm_tensors], item_eq, A.label hu, vm_offset]
  obtain rfl | ne := eq_or_ne a 4
  --> ha : View 4;  hu : u < 2 * en_tiles (tensor C 4).layout;  live : (tensor C 4).Live r u
  --> A : (tensor C 4).Ok n
  --> key : ∀ {D : ℕ → ℕ → ℕ → ℕ} {j f z q w : ℕ}, … → (∀ t < 32, D z k t = en_cell (tensor C 4) r u k t) → ↑(vm_times (vm_shifts p) 1 f fun x => vm_form (vm_shifts p) X j D z q (vm_item 4 u (en_label (tensor C 4).layout u)) k + w) = ↑(vm_pow p ((p + 1) / 2) f) * (2 ^ 32 * ↑w + ↑(∑ x ∈ range 32, en_cell (tensor C 4) r u k x * X (q + x)))
  --> ⊢ (long)
  · simp only [if_true, ite_self]
    exact key (D := fun z _ t => vm_lane (vm_copy C.N (z + 1 * (t / 2))) t) across fun t => copy_eq ok.N (by simp [ok.layouts]) hk
  --> ne : a ≠ 4  ⊢ (long)
  simp only [ha.kernel ne, vm_both, item_eq, A.label hu, ne, one_ne_zero, if_true, if_false, vm_across, vm_column]
  split <;> rename_i h <;> refine key ?_ fun t _ => ?_
  on_goal 3 => exact fun t => congrArg (vm_lane · k) (congrArg _ (by rw [en_page]; clear * -; /-> t : ℕ  ⊢ en_base (tensor C a).layout (u / 2) + (en_slot a r + 4 * (k / 2)) + 4 * (16 * 64 + 8) + (t / 4 * (16 * 64 + 8) + t % 4) = en_base (tensor C a).layout (u / 2) + (en_slot a r + 4 * (k / 2)) + ((16 + t) / 4 * (16 * 64 + 8) + (16 + t) % 4) -/ omega))
  --> h : u % 2 = 0
  --> ⊢ ∀ (t : ℕ), vm_lane ((tensor C a).words (en_base (tensor C a).layout (u / 2) + (en_slot a r + (k / 4 * en_page + k % 4)) + 4 * 8 + 4 * (t / 2))) t = vm_lane ((tensor C a).words (en_base (tensor C a).layout (u / 2) + (en_slot a r + (k / 4 * en_page + k % 4)) + 4 * ((16 + t) / 2))) (16 + t)
  · exact across
  --> h : u % 2 = 0;  t : ℕ;  x✝ : t < 32
  --> ⊢ vm_lane ((tensor C a).words (en_base (tensor C a).layout (u / 2) + (en_slot a r + (k / 4 * en_page + k % 4)) + 4 * (t / 2))) t = en_cell (tensor C a) r u k t
  all_goals rw [en_cell, if_pos live, ha.slot ok]; simp only [h, if_true, if_false]
  --> ⊢ … = en_digit (tensor C a).words (en_base (tensor C a).layout (u / 2) + en_slot a r) k t
  exacts [by rw [← add_assoc]; rfl, by rw [← add_assoc (en_base ..), add_right_comm]; /-> h : ¬u % 2 = 0  ⊢ vm_lane ((tensor C a).words (en_base (tensor C a).layout (u / 2) + en_slot a r + (t / 4 * en_page + t % 4) + 4 * (k / 2))) k = en_digit (tensor C a).words … t k -/ rfl]

theorem Memory.row {t g T y} (M : Memory n p C t g T) (ha : View a) (hk : k < sp_chi n) (hf : f < 3) (hr : r < en_slots n) (L : Line n p X b y) :
    Cg p (∑ i ∈ range (sp_chi n), if f = 2 ∨ f = en_parity (tensor C a).layout (i / 32) then (tensor C a).stored r k i * y i else 0)
      (vm_sweep (vm_tensors C n p (vm_width n)) X a f r (k / 32) (k % 32) b w) := by
  obtain ⟨l, mode⟩ := ha.eq M.ok
  --> l : (tensor C a).layout = 5 * n + a % 5
  --> mode : (tensor C a).mode = if a % 5 / 2 = 1 then a / 5 else 2
  have lt : a < 9 := by unfold View at ha; /-> ha : a < 5 ∨ a = 7 ∨ a = 8 -/ omega
  have k32 : k % 32 < 32 := k.mod_lt (by decide)
  refine .congr ?_ (((tensor C a).sum_cells (r := r) (K := k / 32) (c := vm_width n) (f := f) k32 fun i => if i < sp_chi n then y i else 0).trans ?_)
  swap; rw [Nat.div_add_mod]; /-> ⊢ (∑ i ∈ range (32 * vm_width n), if … then (tensor C a).stored r k i * if i < sp_chi n then y i else 0 else 0) = ∑ i ∈ range (sp_chi n), if f = 2 ∨ f = en_parity (tensor C a).layout (i / 32) then (tensor C a).stored r k i * y i else 0 -/ exact (sum_subset_zero_on_sdiff (range_mono (le_width n)) (by simp +contextual [-not_lt]) (by simp +contextual)).symm
  --> ⊢ Cg p (∑ u ∈ (tensor C a).tiles (k / 32) (vm_width n) f, ∑ j ∈ range 32, (↑(en_cell (tensor C a) r u (k % 32) j) - ↑en_offset) / 2 ^ en_shift (tensor C a).layout (u / 2) * if 32 * en_column (tensor C a).layout u + j < sp_chi n then y (32 * en_column (tensor C a).layout u + j) else 0) …
  rw [vm_sweep, row_sum (L := vm_lists n (vm_width n)) (by rw [vm_tensors]), sorted_spec (vm_lists.eq_1 ..) M.sorted (by have := block_lt hk; clear * - this lt hf; /-> this : k / 32 < vm_width n  ⊢ k % 32 % 2 + (f + (a + k / 32 * 9) * 3) * 2 < 54 * vm_width n -/ omega)
    (by rw [en_slot, en_span, en_page]; clear * - hr; /-> ⊢ (if a % 5 = 4 then 0 else r % 16 * 64 + r / 16 * (8 * (16 * 64 + 8) + 8)) / (8 * (16 * 64 + 8) + 8) < en_slots n / 16 + 1 -/ split <;> omega)]
  simp only [vm_listed, vm_view, digit (Nat.mod_lt _ two_pos), digit hf, digit lt, ← l, ← mode]
  rw [(tensor_ok M.ok a).sum_tiles hf fun u d => du_alive (d / 2 ^ 49) _ * term _ X a r _ b (vm_item a u d)]
  --> ⊢ Cg p … (∑ u ∈ (tensor C a).tiles (k / 32) (vm_width n) f, du_alive (en_label (tensor C a).layout u / 2 ^ 49) (en_slot a r / en_span) * term (vm_tensors C n p (vm_width n)) X a r (k % 32) b (vm_item a u (en_label (tensor C a).layout u)))
  refine .sum fun u hu => ?_
  --> u : ℕ;  hu : u ∈ (tensor C a).tiles (k / 32) (vm_width n) f  ⊢ Cg p (∑ j ∈ range 32, …) (… * …)
  obtain ⟨hu, -, -, hc⟩ := en_Tensor.mem_tiles.1 hu
  --> hu : u < 2 * en_tiles (tensor C a).layout;  hc : en_column (tensor C a).layout u < vm_width n
  simp only [du_alive, show ∀ d, d / 2 ^ 49 / 4 = d / 2 ^ 51 from fun _ => Nat.div_div_eq_div_mul .., (tensor_ok M.ok a).label hu, boole_mul, ← ha.slot M.ok]
  --> ⊢ Cg p … (if en_head (tensor C a).layout (u / 2) ≤ en_slot (tensor C a).layout r / en_span ∧ en_slot (tensor C a).layout r / en_span < en_groups (tensor C a).layout (u / 2) then … else 0)
  split <;> rename_i live
  swap; /-> live : ¬(en_head (tensor C a).layout (u / 2) ≤ en_slot (tensor C a).layout r / en_span ∧ en_slot (tensor C a).layout r / en_span < en_groups (tensor C a).layout (u / 2))  ⊢ Cg p (∑ j ∈ range 32, (↑(en_cell (tensor C a) r u (k % 32) j) - ↑en_offset) / 2 ^ en_shift (tensor C a).layout (u / 2) * if 32 * en_column (tensor C a).layout u + j < sp_chi n then y (32 * en_column (tensor C a).layout u + j) else 0) 0 -/ simpa only [en_cell, if_neg live, sub_self, zero_div, zero_mul, sum_const_zero] using Cg.zero
  --> live : en_head (tensor C a).layout (u / 2) ≤ en_slot (tensor C a).layout r / en_span ∧ en_slot (tensor C a).layout r / en_span < en_groups (tensor C a).layout (u / 2)
  --> ⊢ Cg p … (term (vm_tensors C n p (vm_width n)) X a r (k % 32) b …)
  refine (Cg.range fun j hj => (((Cg.nat _).add (Cg.nat _).neg).mul .half).mul
    (L.entry (j := b + en_column (tensor C a).layout u * 33 + j) (by clear * - hc hj; omega))).cast ?_
  --> ⊢ ↑… = ↑(∑ i ∈ range 32, (en_cell (tensor C a) r u (k % 32) i + vm_neg p en_offset) * vm_pow p ((p + 1) / 2) (en_shift (tensor C a).layout (u / 2)) * X (b + en_column (tensor C a).layout u * 33 + i))
  rw [ha.term M.ok hu live k32, L.excess _ hc, cast_excess]
  --> ⊢ ↑(vm_pow p ((p + 1) / 2) …) * (-(↑en_offset * ↑(∑ t ∈ range 32, X (… + t))) + ↑(∑ t ∈ range 32, en_cell (tensor C a) r u (k % 32) t * X (b + en_column (tensor C a).layout u * 33 + t))) = ↑(∑ i ∈ range 32, (en_cell (tensor C a) r u (k % 32) i + vm_neg p en_offset) * vm_pow p ((p + 1) / 2) (en_shift (tensor C a).layout (u / 2)) * X (b + en_column (tensor C a).layout u * 33 + i))
  push_cast [cast_neg, mul_sum, ← sum_neg_distrib, ← sum_add_distrib]
  --> ⊢ ∑ i ∈ range 32, … * (-(↑en_offset * ↑(X …)) + ↑(en_cell (tensor C a) r u (k % 32) i) * ↑(X (b + en_column (tensor C a).layout u * 33 + i))) = ∑ x ∈ range 32, (↑(en_cell (tensor C a) r u (k % 32) x) + -↑en_offset) * ↑(vm_pow p ((p + 1) / 2) (en_shift (tensor C a).layout (u / 2))) * ↑(X (b + en_column (tensor C a).layout u * 33 + x))
  exact sum_congr rfl fun j _ => by ring

end Vm
end

section -- Vm.Pass
/-! Passes, spreads and gathers. -/
namespace Vm
open Finset Numerics Probe
set_option maxHeartbeats 80000

theorem Memory.pass {n p C t g T b j w u} [Modulus p] (M : Memory n p C t g T) (P : vm_placed n t b w = 1) (le : b ≤ j) (op : w % 8 < 3)
    (H : Input n p C T (vm_base (w / 2 ^ 32)) (vm_who (w / 2 ^ 32) / 256) u) :
    Holds n p (act n C (w % 8) (vm_arg w) u) (vm_passed (field n p) (T j) w) := by
  obtain ⟨(ha : View _), rank, out, R⟩ := (if_pos op).mp (yes P)
  --> ha : View (vm_arg w);  rank : vm_rank w < vm_arg (vm_who (w / 2 ^ 32 + (vm_rank w + 1)))
  --> out : vm_ready n t b (w / 2 ^ 32 + (vm_rank w + 1)) 6 (vm_arg (vm_who (w / 2 ^ 32 + (vm_rank w + 1)))) = 1
  --> R : vm_ready n t (vm_base (w / 2 ^ 32 + (vm_rank w + 1))) (w / 2 ^ 32) (w % 8) (vm_arg w) = 1
  obtain ⟨who, arg, -⟩ := yes R
  --> who : vm_who (w / 2 ^ 32) % 8 = w % 8;  arg : vm_arg (vm_who (w / 2 ^ 32)) = vm_arg w
  intro e he k hk
  --> e : ℕ;  he : e < en_states n;  k : ℕ;  hk : k < sp_chi n
  --> ⊢ Cg p (act n C (w % 8) (vm_arg w) u e k) (vm_passed (field n p) (T j) w e k)
  simp only [vm_passed]
  generalize w / 2 ^ 32 = s at *
  --> s : ℕ;  H : Input n p C T (vm_base s) (vm_who s / 256) u
  --> rank : vm_rank w < vm_arg (vm_who (s + (vm_rank w + 1)))
  --> out : vm_ready n t b (s + (vm_rank w + 1)) 6 (vm_arg (vm_who (s + (vm_rank w + 1)))) = 1
  --> R : vm_ready n t (vm_base (s + (vm_rank w + 1))) s (w % 8) (vm_arg w) = 1;  who : vm_who s % 8 = w % 8
  --> arg : vm_arg (vm_who s) = vm_arg w  ⊢ (long)
  generalize hV : vm_arg (vm_who (s + _)) = V at *
  --> V : ℕ;  hV : vm_arg (vm_who (s + (vm_rank w + 1))) = V;  rank : vm_rank w < V
  --> out : vm_ready n t b (s + (vm_rank w + 1)) 6 V = 1  ⊢ (long)
  have A := tensor_ok M.ok (vm_arg w)
  --> A : (tensor C (vm_arg w)).Ok n  ⊢ (long)
  have l := (ha.eq M.ok).1.symm
  --> l : 5 * n + vm_arg w % 5 = (tensor C (vm_arg w)).layout  ⊢ (long)
  obtain ⟨lt, state⟩ := A.position he
  --> lt : en_position n e < 2 * en_slots n;  state : en_state n (en_position n e) = e  ⊢ (long)
  have parity {w'} (e : vm_arg w' = vm_arg w) (I) : vm_parity (field n p) w' I = en_parity (tensor C (vm_arg w)).layout I :=
    if_congr (by unfold View at ha; omega) rfl (by rw [A.layout])
  have input {j} (hj : j ≥ vm_base s) (z i) (hi : i < sp_chi n) :
      Cg p (if en_state n z < en_states n then (tensor C (vm_arg w)).sign z i * u (en_state n z) i else 0)
        (vm_at (field n p) (vm_input (machine n p C) (T j)) (vm_who s) z i) := .ite fun h => by rw [parity arg]; /-> le : b ≤ j✝;  hj : j ≥ vm_base s;  z i : ℕ;  hi : i < sp_chi n;  h : en_state n z < en_states n  ⊢ Cg p ((tensor C (vm_arg w)).sign z i * u (en_state n z) i) (vm_signed (field n p).p (z * en_parity (tensor C (vm_arg w)).layout (i / 32)) (vm_input (machine n p C) (T j) (vm_who s / 256) ((field n p).state z) i)) -/ exact (H j hj _ h i hi).signed
  have split {f} (hf : f < 2) : k % 32 + f * 32 < 64 ∧ ∀ q, (k % 32 + f * 32 + q * 64) / 32 % 2 = f ∧ (k % 32 + f * 32 + q * 64) % 32 = k % 32 := by
    clear * - hf; constructor <;> omega
  have eq {r f} (hr : r < en_slots n) (hf : f < 2) := (M.get out le (digit_lt (split hf).1 (digit_lt rank (digit_lt hr (block_lt hk))))).trans (by
    --> r f : ℕ;  hr : r < en_slots n;  hf : f < 2
    --> ⊢ vm_cell (machine n p C) t g (T (vm_base (s + (vm_rank w + 1)) + (k % 32 + f * 32 + (vm_rank w + (r + k / 32 * en_slots n) * V) * 64))) (vm_who (s + (vm_rank w + 1))) (s + (vm_rank w + 1)) (k % 32 + f * 32 + (vm_rank w + (r + k / 32 * en_slots n) * V) * 64) = ?m.493 hr hf
    simp +decide only [vm_cell, (yes out).1, false_and, if_true, if_false, vm_pass, hV, digit (split hf).1, digit rank, digit hr, Nat.add_sub_cancel, who, arg, parity arg, split hf]
    --> ⊢ (if if w % 8 = 0 then en_states n ≤ en_state n (2 * r + f) else if w % 8 = 1 then vm_arg w = 4 ∧ 0 < r else f ≠ en_parity (tensor C (vm_arg w)).layout (k / 32) then 0 else vm_sweep (vm_tensors C n p (vm_width n)) … (vm_arg w) (if w % 8 = 1 then f else 2) r (k / 32) (k % 32) (vm_base s + (if w % 8 = 1 then 0 else 2 * r + f) * vm_width n * 33) (vm_rank w + if w % 8 = 0 then k % 32 + f * 32 else k % 32)) = ?m.493 hr hf
    rfl)
  have line {l q} (y hl) := M.line (l := l) (y := y) R (Nat.le_add_right _ q) ⟨by omega, hl⟩
  --> line : ∀ {l q : ℕ} (y : ℕ → ℝ), (l < if w % 8 % 4 = 1 then 1 else if w % 8 = 4 then en_states n else 2 * en_slots n) → (∀ j ≥ vm_base s, ∀ i < sp_chi n, Cg p (y i) (vm_line (field n p) (vm_input (machine n p C) (T j)) (vm_who s) l i)) → Line n p (T (vm_base (s + (vm_rank w + 1)) + q)) (vm_base s + l * vm_width n * 33) y
  --> ⊢ (long)
  simp only [vm_line, who] at line
  have shared : w % 256 = 33 ↔ w % 8 = 1 ∧ vm_arg w = 4 := by unfold vm_arg; /-> ⊢ w % 256 = 33 ↔ w % 8 = 1 ∧ w % 256 / 8 = 4 -/ omega
  simp only [parity rfl, shared]
  obtain op | op | op : w % 8 = 0 ∨ w % 8 = 1 ∨ w % 8 = 2 := by omega
  all_goals simp +decide only [op, act, if_true, if_false, en_Tensor.val, A.net, false_or, true_or, false_and, true_and] at eq ⊢
  · rw [eq (by omega) (by omega), Nat.div_add_mod, if_neg (by omega), add_zero]
    refine (Cg.signed (.mod <| M.row ha hk (by decide) (by omega) (line (fun i => _) (by rwa [op]) fun j hj i hi => by
      --> le : b ≤ j✝;  hj : j ≥ vm_base s;  i : ℕ;  hi : i < sp_chi n  ⊢ (long)
      rw [if_pos op]; exact input hj _ i hi))).congr (by simp [state, he, mul_sum, mul_assoc, en_Tensor.sign])
  --> op : w % 8 = 1
  --> eq : ∀ {r f : ℕ}, r < en_slots n → f < 2 → T j (vm_base (s + (vm_rank w + 1)) + (k % 32 + f * 32 + (vm_rank w + (r + k / 32 * en_slots n) * V) * 64)) = if vm_arg w = 4 ∧ 0 < r then 0 else vm_sweep (vm_tensors C n p (vm_width n)) (T (vm_base (s + (vm_rank w + 1)) + (k % 32 + f * 32 + (vm_rank w + (r + k / 32 * en_slots n) * V) * 64))) (vm_arg w) f r (k / 32) (k % 32) (vm_base s + 0 * vm_width n * 33) (vm_rank w + k % 32)
  --> ⊢ (long)
  · generalize hr : ite (vm_arg w = 4) 0 _ = r
    --> r : ℕ;  hr : (if vm_arg w = 4 then 0 else en_position n e / 2) = r  ⊢ (long)
    have same : (tensor C (vm_arg w)).stored (en_position n e / 2) = (tensor C (vm_arg w)).stored r := by
      split at hr <;> subst hr
      --> h✝ : vm_arg w = 4
      --> ⊢ (tensor C (vm_arg w)).stored (en_position n e / 2) = (tensor C (vm_arg w)).stored 0
      · ext; /-> ⊢ (tensor C (vm_arg w)).stored (en_position n e / 2) x✝¹ x✝ = (tensor C (vm_arg w)).stored 0 x✝¹ x✝ -/ simp only [en_Tensor.stored, en_cell, en_slot, show (tensor C (vm_arg w)).layout % 5 = 4 by omega, if_true]
      --> h✝ : ¬vm_arg w = 4
      --> ⊢ (tensor C (vm_arg w)).stored (en_position n e / 2) = (tensor C (vm_arg w)).stored (en_position n e / 2)
      rfl
    replace hr : r < en_slots n ∧ ¬(vm_arg w = 4 ∧ 0 < r) := by split at hr <;> omega
    rw [show ∀ q a b, q + (a + 0 * 32 + b) + 32 = q + (a + 1 * 32 + b) by intros; ring, eq hr.1 two_pos, eq hr.1 one_lt_two, if_neg hr.2, if_neg hr.2]
    refine (Cg.signed (.mod <| .add (M.row (y := u 0) ha hk (by decide) hr.1 ?_) (.signed (M.row (y := u 0) ha hk (by decide) hr.1 ?_)))).congr ?_
    --> ⊢ Line n p (T (vm_base (s + (vm_rank w + 1)) + (k % 32 + 0 * 32 + (vm_rank w + (r + k / 32 * en_slots n) * V) * 64))) (vm_base s + 0 * vm_width n * 33) (u 0)
    iterate 2 exact line _ (by simp [op]) fun j hj => by rw [op]; exact H j hj 0 he.pos
    simp only [mul_sum, ← sum_add_distrib, en_Tensor.sign, same]
    refine sum_congr rfl fun i _ => ?_
    --> i : ℕ;  x✝ : i ∈ range (sp_chi n)  ⊢ (long)
    have := en_Tensor.parity_lt (tensor C (vm_arg w)).layout (i / 32)
    --> this : en_parity (tensor C (vm_arg w)).layout (i / 32) < 2  ⊢ (long)
    interval_cases en_parity (tensor C (vm_arg w)).layout (i / 32) <;> simp <;> ring
  --> op : w % 8 = 2  ⊢ (long)
  have hf := en_Tensor.parity_lt (tensor C (vm_arg w)).layout (k / 32)
  --> hf : en_parity (tensor C (vm_arg w)).layout (k / 32) < 2  ⊢ (long)
  rw [A.sum_states fun e s => ∑ i ∈ range (sp_chi n), en_Tensor.sign _ s k * en_Tensor.stored _ (s / 2) k i * en_Tensor.sign _ s i * u e i]
  refine .range fun r hr => .mod ?_
  --> r : ℕ;  hr : r < en_slots n  ⊢ (long)
  rw [show ∀ q a b c, q + (a + (b + (0 + c) * V) * 64) + r * V * 64 = q + (a + (b + (r + c) * V) * 64) by intros; ring, eq hr hf, if_neg (by simp)]
  refine (M.row ha hk (by decide) hr <| line (fun i => _) (by simp [op]; omega) fun j hj i hi => by
    --> le : b ≤ j✝;  hj : j ≥ vm_base s;  i : ℕ;  hi : i < sp_chi n  ⊢ (long)
    rw [op, Nat.mul_add_div two_pos, Nat.div_eq_of_lt hf, add_zero, mul_comm r]; exact (input hj _ i hi).add (input hj _ i hi).signed).congr ?_
  by_cases h0 : en_state n (2 * r) < en_states n <;> by_cases h1 : en_state n (2 * r + 1) < en_states n <;>
    simp [sum_range_succ, h0, h1, en_Tensor.sign, pow_add, pow_mul, Nat.mul_add_div, mul_add, sum_add_distrib, mul_assoc, mul_left_comm (en_Tensor.stored ..)]

end Vm
end

section -- Vm.Kron
/-! Kronecker products, one factor at a time. -/
namespace Vm
open Finset Numerics
set_option maxHeartbeats 50000

variable {n p f : ℕ}

/-- The weight of state `e` in row `u` of layer `f`. -/
noncomputable def layer (n a f u e : ℕ) : ℝ := ∏ d ∈ range 3,
  if d + f < 3 then if vm_label n f u d = sp_digit n e d then 1 else 0 else sp_real (vm_factor n a d (vm_label n f u d) (sp_digit n e d))

def IsLayer (n p a f s : ℕ) (z : ℕ → ℕ → ℝ) (X : ℕ → ℕ) := ∀ u < vm_height n f, ∀ i < sp_chi n,
  Cg p (∑ e ∈ range (en_states n), layer n a f u e * z e i) (X (vm_base (s + f) + (i % 32 + (u + i / 32 * vm_height n f) * 32)))

theorem Memory.tier {C t g T b s a j u i} (M : Memory n p C t g T) (ha : a < 2) (R : vm_ready n t b s 3 (a + f * 2) = 1) (le : b ≤ j)
    (hu : u < vm_height n f) (hi : i < sp_chi n) : letI q := i % 32 + (u + i / 32 * vm_height n f) * 32; letI X := T (vm_base s + q)
    T j (vm_base s + q) = if 0 < f then vm_step (field n p) (vm_factors (field n p)) X a (f - 1) s q else vm_mix (machine n p C) t g X (vm_who s) s q := by
  rw [M.get R le (by simpa +decide only [vm_size, digit ha, if_true, if_false] using digit_lt (i.mod_lt (by decide)) (digit_lt hu (block_lt hi)))]
  --> ⊢ vm_cell (machine n p C) t g … (vm_who s) s … = if 0 < f then vm_step (field n p) (vm_factors (field n p)) … a (f - 1) s … else vm_mix (machine n p C) t g (T (vm_base s + (i % 32 + (u + i / 32 * vm_height n f) * 32))) (vm_who s) s (i % 32 + (u + i / 32 * vm_height n f) * 32)
  simp +decide only [vm_cell, (yes R).1, (yes R).2.1, digit ha, true_and, if_false, show 1 < a + f * 2 ↔ 0 < f by omega]

variable (facts : Facts) (hn : n < 5)
include facts hn

theorem layer_succ {a u e} (hf : f < 3) (hu : u < vm_height n (f + 1)) (he : e < en_states n) :
    layer n a (f + 1) u e = ∑ c ∈ range (8 * (vm_window n f u % 8)), letI w := vm_window n f u / 8 + c
      (if vm_edge n f u w = 1 then sp_real (vm_factor n a (2 - f) (vm_label n (f + 1) u (2 - f)) (vm_label n f w (2 - f))) else 0) * layer n a f w e := by
  trans vm_hits n f u (sp_digit n e (2 - f)) * layer n a (f + 1) u e
  --> ⊢ layer n a (f + 1) u e = ↑(vm_hits n f u (sp_digit n e (2 - f))) * layer n a (f + 1) u e
  · obtain h | h | h := (facts.2.1 n hn f hf u hu).2.2 e he
    --> h : f < 2 ∧ vm_label n (f + 1) u 0 ≠ sp_digit n e 0
    · rw [layer, prod_eq_zero (i := 0) (by decide) (by grind), mul_zero]
    --> h : f < 1 ∧ vm_label n (f + 1) u 1 ≠ sp_digit n e 1
    · rw [layer, prod_eq_zero (i := 1) (by decide) (by grind), mul_zero]
    --> h : vm_hits n f u (sp_digit n e (2 - f)) = 1
    · simp [h]
  --> ⊢ ↑(vm_hits n f u (sp_digit n e (2 - f))) * layer n a (f + 1) u e = …
  rw [vm_hits, Nat.cast_sum, sum_mul]
  --> ⊢ ∑ i ∈ range (8 * (vm_window n f u % 8)), ↑(if vm_label n f (vm_window n f u / 8 + i) (2 - f) = sp_digit n e (2 - f) then vm_edge n f u (vm_window n f u / 8 + i) else 0) * layer n a (f + 1) u e = …
  refine sum_congr rfl fun c _ => ?_
  --> c : ℕ;  x✝ : c ∈ range (8 * (vm_window n f u % 8))
  --> ⊢ ↑(if vm_label n f (vm_window n f u / 8 + c) (2 - f) = sp_digit n e (2 - f) then … else 0) * layer n a (f + 1) u e = (if vm_edge n f u (vm_window n f u / 8 + c) = 1 then … else 0) * …
  generalize _ + c = w
  --> w : ℕ
  --> ⊢ ↑(if vm_label n f w (2 - f) = sp_digit n e (2 - f) then vm_edge n f u w else 0) * layer n a (f + 1) u e = (if vm_edge n f u w = 1 then sp_real (vm_factor n a (2 - f) (vm_label n (f + 1) u (2 - f)) (vm_label n f w (2 - f))) else 0) * layer n a f w e
  interval_cases f <;> simp [layer, vm_edge, prod_range_succ] <;> grind

variable [Modulus p]

theorem Memory.step {C t g T b s a j z} (M : Memory n p C t g T) (ha : a < vm_krons) (hf : f < 3) (R : vm_ready n t b (s + (f + 1)) 3 (a + (f + 1) * 2) = 1)
    (H : ∀ j ≥ vm_base (s + (f + 1)), IsLayer n p a f s z (T j)) (le : b ≤ j) : IsLayer n p a (f + 1) s z (T j) := by
  intro u hu i hi
  --> u : ℕ;  hu : u < vm_height n (f + 1);  i : ℕ;  hi : i < sp_chi n
  --> ⊢ Cg p (∑ e ∈ range (en_states n), layer n a (f + 1) u e * z e i) (T j (vm_base (s + (f + 1)) + (i % 32 + (u + i / 32 * vm_height n (f + 1)) * 32)))
  obtain ⟨four, fit, -⟩ := facts.2.1 n hn f hf u hu
  --> four : vm_window n f u % 8 ≤ 4;  fit : vm_window n f u / 8 + 8 * (vm_window n f u % 8) ≤ vm_height n f
  rw [M.tier ha R le hu hi, if_pos f.succ_pos, Nat.add_sub_cancel, vm_step, vm_factors]
  simp +contextual only [layer_succ facts hn hf hu (mem_range.1 _), sum_mul, mul_assoc (G := ℝ), digit hf, digit hu, digit (i.mod_lt (Nat.succ_pos 31))]
  rw [sum_comm]
  refine .cast (.range fun c hc => ?_) ((isBank _).dot ..)
  --> c : ℕ;  hc : c < 8 * (vm_window n f u % 8)  ⊢ (long)
  have row : vm_window n f u / 8 + c < vm_height n f := by omega
  have e (q b v) : b + (i % 32 + (v + q) * 32) + (256 * (c / 8) + c / 8 / 0) + c % 8 * 32 = b + (i % 32 + (v + c + q) * 32) := by clear * -; omega
  simp only [e, show ∀ q, 8 * (q * 4) = q * 32 by intro; ring, Nat.add_succ_sub_one, digit (show c < 32 by omega), digit hf, digit ha, vm_entry, row, true_and, ← mul_sum]
  exact .mul (.ite fun _ => .word) (H _ le_self_add _ row i hi)

theorem Memory.kron {C t g T b j s a u} (sh : Spin.Shape n) (M : Memory n p C t g T) (le : b ≤ j)
    (P : a < vm_krons ∧ ∀ f < 4, vm_ready n t (if f = 3 then b else vm_base (s + (f + 1))) (s + f) 3 (a + f * 2) = 1) (H : Input n p C T (vm_base s) (vm_who s / 256) u) :
    Holds n p (act n C 3 a u) fun e i => T j (vm_base (s + 3) + (i % 32 + (e + i / 32 * en_states n) * 32)) := by
  obtain ⟨ha, R⟩ := P
  --> ha : a < vm_krons
  --> R : ∀ f < 4, vm_ready n t (if f = 3 then b else vm_base (s + (f + 1))) (s + f) 3 (a + f * 2) = 1
  obtain ⟨h0, l0⟩ := facts.2.2.1 n hn 0 two_pos
  --> h0 : vm_height n (3 * 0) = en_states n
  --> l0 : ∀ e < en_states n, ∀ d < 3, vm_label n (3 * 0) e d = sp_digit n e d
  obtain ⟨h3, l3⟩ := facts.2.2.1 n hn 1 one_lt_two
  --> h3 : vm_height n (3 * 1) = en_states n
  --> l3 : ∀ e < en_states n, ∀ d < 3, vm_label n (3 * 1) e d = sp_digit n e d
  replace H (j) (le : j ≥ vm_base (s + 1)) : IsLayer n p a 0 s u (T j) := fun e he i hi => by
    --> le✝ : b ≤ j✝;  le : j ≥ vm_base (s + 1);  e : ℕ;  he : e < vm_height n 0;  i : ℕ;  hi : i < sp_chi n
    --> ⊢ Cg p (∑ e_1 ∈ range (en_states n), layer n a 0 e e_1 * u e_1 i) (T j (vm_base (s + 0) + (i % 32 + (e + i / 32 * vm_height n 0) * 32)))
    rw [M.tier ha (R 0 four_pos) le he hi, if_neg (lt_irrefl 0)]
    --> ⊢ Cg p … (vm_mix (machine n p C) t g (T …) (vm_who (s + 0)) (s + 0) (i % 32 + (e + i / 32 * vm_height n 0) * 32))
    rw [h0] at he ⊢
    --> he : e < en_states n
    --> ⊢ Cg p … (vm_mix (machine n p C) t g (T (vm_base (s + 0) + (i % 32 + (e + i / 32 * en_states n) * 32))) (vm_who (s + 0)) (s + 0) (i % 32 + (e + i / 32 * en_states n) * 32))
    simp only [vm_mix, (yes (R 0 four_pos)).1, digit he, digit (i.mod_lt (Nat.succ_pos 31)), Nat.mod_add_div', hi, if_true]
    --> ⊢ Cg p … (vm_input (machine n p C) … (vm_who (s + 0) / 256) e i)
    rw [sum_eq_single_of_mem e (mem_range.2 he) fun e' he' ne => ?_]
    --> ⊢ Cg p (layer n a 0 e e * u e i) …
    · simpa [layer, prod_range_succ, l0 e he] using H _ le_self_add e he i hi
    --> e' : ℕ;  he' : e' ∈ range (en_states n);  ne : e' ≠ e  ⊢ layer n a 0 e e' * u e' i = 0
    have := sh.index_digit e he
    --> this : sp_index n (sp_digit n e 0) (sp_digit n e 1) (sp_digit n e 2) = e
    have := sh.index_digit e' (mem_range.1 he')
    --> this : sp_index n (sp_digit n e' 0) (sp_digit n e' 1) (sp_digit n e' 2) = e'
    simp [layer, prod_range_succ, l0 e he]; /-> ⊢ sp_digit n e 2 = sp_digit n e' 2 → sp_digit n e 1 = sp_digit n e' 1 → sp_digit n e 0 = sp_digit n e' 0 → u e' i = 0 -/ grind
  intro e he i hi
  --> e : ℕ;  he : e < en_states n;  i : ℕ;  hi : i < sp_chi n
  --> ⊢ Cg p (act n C 3 a u e i) ((fun e i => T j (vm_base (s + 3) + (i % 32 + (e + i / 32 * en_states n) * 32))) e i)
  replace H := M.step facts hn ha (by decide) (R 3 (by decide)) (fun _ => M.step facts hn ha (by decide) (R 2 (by decide)) fun _ =>
    M.step facts hn ha three_pos (R 1 (by decide)) H) le e (h3 ▸ he) i hi
  --> H : Cg p (∑ e_1 ∈ range (en_states n), layer n a (2 + 1) e e_1 * u e_1 i) (T j (vm_base (s + (2 + 1)) + (i % 32 + (e + i / 32 * vm_height n (2 + 1)) * 32)))
  simp only [Nat.reduceAdd, show vm_height n 3 = _ from h3] at H
  --> H : Cg p (∑ x ∈ range (en_states n), layer n a 3 e x * u x i) (T j (vm_base (s + 3) + (i % 32 + (e + i / 32 * en_states n) * 32)))
  exact H.congr (by simp [act, product, layer, prod_range_succ, l3 e he])

end Vm
end

section -- Vm.Dense
/-! Matrices that don't depend on the state. -/
namespace Vm
open Finset Numerics
set_option maxHeartbeats 50000

variable {n p : ℕ} {A : en_Tensor} {C : en_Cert} [Modulus p]

theorem sum_column (ok : A.Ok n) (K I : ℕ) (g : ℕ → ℕ) : letI w := 9 * A.layout + 3 * A.mode + 2
    ∑ j ∈ range (en_length w K (I + 1) - en_length w K I), (letI u := en_which (en_start w K + (en_length w K I + j))
      if en_column A.layout u = I then g u else 0) =
    ∑ u ∈ range (2 * en_tiles A.layout) with (A.mode = 2 ∨ A.mode = u % 2) ∧ en_block A.layout u = K ∧ en_column A.layout u = I, g u := by
  have e (c) := ok.sum_tiles (K := K) (c := c) (Nat.lt_succ_self 2) fun u _ => if en_column A.layout u = I then g u else 0
  --> e : ∀ (c : ℕ), (∑ j ∈ range (en_length (9 * A.layout + 3 * A.mode + 2) K c), if en_column A.layout (en_which (en_start (9 * A.layout + 3 * A.mode + 2) K + j)) = I then g (en_which (en_start (9 * A.layout + 3 * A.mode + 2) K + j)) else 0) = ∑ u ∈ A.tiles K c 2, if en_column A.layout u = I then g u else 0
  have le : #(A.tiles K I 2) ≤ #(A.tiles K (I + 1) 2) := card_le_card fun u => by simp only [en_Tensor.mem_tiles]; /-> u : ℕ  ⊢ u < 2 * en_tiles A.layout ∧ en_used A.layout A.mode 2 u = 1 ∧ en_block A.layout u = K ∧ en_column A.layout u < I → u < 2 * en_tiles A.layout ∧ en_used A.layout A.mode 2 u = 1 ∧ en_block A.layout u = K ∧ en_column A.layout u < I + 1 -/ omega
  simp only [ok.card_tiles (Nat.lt_succ_self 2)] at le
  --> le : en_length (9 * A.layout + 3 * A.mode + 2) K I ≤ en_length (9 * A.layout + 3 * A.mode + 2) K (I + 1)
  have := e (I + 1)
  --> this : (∑ j ∈ range (en_length (9 * A.layout + 3 * A.mode + 2) K (I + 1)), if en_column A.layout (en_which (en_start (9 * A.layout + 3 * A.mode + 2) K + j)) = I then g (en_which (en_start (9 * A.layout + 3 * A.mode + 2) K + j)) else 0) = ∑ u ∈ A.tiles K (I + 1) 2, if en_column A.layout u = I then g u else 0
  rw [← Nat.add_sub_cancel' le, sum_range_add, e, sum_eq_zero fun u hu => if_neg (en_Tensor.mem_tiles.1 hu).2.2.2.ne, zero_add] at this
  --> this : (∑ x ∈ range (en_length (9 * A.layout + 3 * A.mode + 2) K (I + 1) - en_length (9 * A.layout + 3 * A.mode + 2) K I), if en_column A.layout (en_which (… + (en_length (9 * A.layout + 3 * A.mode + 2) K I + x))) = I then g (en_which (… + (en_length (9 * A.layout + 3 * A.mode + 2) K I + x))) else 0) = …
  rw [this, ← sum_filter]
  --> ⊢ ∑ a ∈ A.tiles K (I + 1) 2 with en_column A.layout a = I, g a = …
  exact sum_congr (by ext; simp only [mem_filter, en_Tensor.tiles, en_used]; grind) fun _ _ => rfl

theorem cell_eq {c r t k i} (hl : A.layout % 5 = 0) (hr : r ∈ range 8) : en_cell A (8 * c + r) (2 * t) k i =
    if c ∈ range (2 * en_groups A.layout t) ∧ en_head A.layout t ≤ c / 2
    then vm_lane (A.words (en_base A.layout t + (k / 4 * en_page + k % 4) + 4 * (i / 2) + en_slot 0 (8 * c) + 64 * r)) i else en_offset := by
  rw [mem_range] at hr
  --> hr : r < 8
  have : 1024 ≤ en_span := by decide
  have e : (8 * c + r) / 16 = c / 2 ∧ 8 * c / 16 = c / 2 ∧ 2 * t / 2 = t ∧ 2 * t % 2 = 0 ∧ (8 * c + r) % 16 * 64 < en_span := by omega
  simp +decide only [en_cell, en_slot, hl, e, if_true, if_false, digit e.2.2.2.2, mem_range]
  --> ⊢ (if en_head A.layout t ≤ c / 2 ∧ c / 2 < en_groups A.layout t then en_digit A.words (en_base A.layout t + ((8 * c + r) % 16 * 64 + c / 2 * en_span)) k i else en_offset) = if c < 2 * en_groups A.layout t ∧ en_head A.layout t ≤ c / 2 then vm_lane (A.words (… + (8 * c % 16 * 64 + c / 2 * en_span) + 64 * r)) i else en_offset
  exact if_congr (by omega) (congrArg (vm_lane · i) (congrArg A.words (by omega))) rfl

theorem combine_ok (ok : A.Ok n) (hl : A.layout % 5 = 0) (k i : ℕ) :
    Cg p (∑ e ∈ range (en_states n), weight n e vm_vacuum * A.val e k i) (vm_combine (field n p) A k i) := by
  generalize h : vm_combine _ A = F
  --> F : ℕ → ℕ → ℕ;  h : vm_combine (field n p) A = F
  --> ⊢ Cg p (∑ e ∈ range (en_states n), weight n e vm_vacuum * A.val e k i) (F k i)
  dsimp -zeta only [vm_combine] at h; extract_lets l minus S bank combined cell w entry at h; subst h
  --> l minus S : ℕ;  bank : ℕ → ℕ → ℕ → ℕ → ℕ → ℕ → ℕ → ℕ → ℕ → ℕ;  combined cell : ℕ → ℕ → ℕ → ℕ;  w : ℕ
  --> entry : ℕ → ℕ → ℕ  ⊢ Cg p (∑ e ∈ range (en_states n), weight n e vm_vacuum * A.val e k i) (entry k i)
  have key (t k i) : Cg p (∑ e ∈ range (en_states n), (-1) ^ (en_position n e * (en_parity l (en_block l (2 * t)) +
      en_parity l (en_block l (2 * t + 1)))) * weight n e vm_vacuum * (en_cell A (en_position n e / 2) (2 * t) k i + -en_offset) /
      2 ^ en_shift l t) (combined t k i) := by
    simp only [combined]
    --> ⊢ Cg p … (vm_mul p (vm_pow p ((p + 1) / 2) (en_shift l t)) ((∑ x ∈ range (min S (2 * en_groups l t)), if en_head l t ≤ x / 2 then (vm_chunk bank ((en_parity l (en_block l (2 * t)) + en_parity l (en_block l (2 * t + 1))) * S + x) (en_base l t + (k / 4 * en_page + k % 4) + 4 * (i / 2) + en_slot 0 (8 * x)) fun b r => vm_lane (A.words (b + 64 * r)) i + minus) % p else 0) % p))
    generalize en_parity l _ + _ = f
    --> f : ℕ
    --> ⊢ Cg p (∑ e ∈ range (en_states n), (-1) ^ (en_position n e * f) * weight n e vm_vacuum * … / 2 ^ en_shift l t) (vm_mul p … ((∑ x ∈ range (min S (2 * en_groups l t)), if en_head l t ≤ x / 2 then (vm_chunk bank (f * S + x) … …) % p else 0) % p))
    have h (r) : Cg p _ (vm_paired n p f r) := .mod (.range fun _ _ => .ite fun _ => .signed .weight)
    --> h : ∀ (r : ℕ), Cg p (∑ i ∈ range (en_states n), if en_position n i / 2 = r then (-1) ^ (en_position n i * f) * weight n i vm_vacuum else 0) (vm_paired n p f r)
    refine (Cg.half.times <| .mod <| (Cg.range (n := 8 * S) fun r _ => (h r).mul (.add (.nat (en_cell A r (2 * t) k i)) (.neg (.nat en_offset)))).cast ?_).congr ?_
    --> ⊢ ↑… = ↑(∑ i_1 ∈ range (8 * S), vm_paired n p f i_1 * (en_cell A i_1 (2 * t) k i + vm_neg p en_offset))
    · rw [sum_blocks, ← range_inter_range, ← sum_ite_mem, Nat.cast_sum, Nat.cast_sum]
      --> ⊢ ∑ x ∈ range S, ↑(if x ∈ range (2 * en_groups l t) then … else 0) = ∑ x ∈ range S, ↑(∑ b ∈ range 8, vm_paired n p f (8 * x + b) * (en_cell A (8 * x + b) (2 * t) k i + vm_neg p en_offset))
      refine sum_congr rfl fun c hc => ?_
      --> c : ℕ;  hc : c ∈ range S
      --> ⊢ ↑(if c ∈ range (2 * en_groups l t) then if en_head l t ≤ c / 2 then (vm_chunk bank (f * S + c) (… + en_slot 0 (8 * c)) …) % p else 0 else 0) = ↑(∑ b ∈ range 8, vm_paired n p f (8 * c + b) * (en_cell A (8 * c + b) (2 * t) k i + vm_neg p en_offset))
      have e (r) (hr : r ∈ range 8) : 8 * (f * S + c) + r = 8 * c + r + f * (8 * S) ∧ 8 * c + r < 8 * S := by
        rw [mem_range] at hc hr; /-> hc : c < S;  hr : r < 8 -/ exact ⟨by ring, by omega⟩
      simp +contextual only [← ite_and, cell_eq hl, l]
      split
      swap; /-> h✝ : ¬(c ∈ range (2 * en_groups A.layout t) ∧ en_head A.layout t ≤ c / 2)  ⊢ ↑0 = ↑(∑ x ∈ range 8, vm_paired n p f (8 * c + x) * (en_offset + vm_neg p en_offset)) -/ simp
      --> h✝ : c ∈ range (2 * en_groups A.layout t) ∧ en_head A.layout t ≤ c / 2
      --> ⊢ ↑((vm_chunk bank (f * S + c) (en_base A.layout t + (k / 4 * en_page + k % 4) + 4 * (i / 2) + en_slot 0 (8 * c)) …) % p) = ↑(∑ x ∈ range 8, vm_paired n p f (8 * c + x) * (vm_lane (A.words (en_base A.layout t + (k / 4 * en_page + k % 4) + 4 * (i / 2) + en_slot 0 (8 * c) + 64 * x)) i + vm_neg p en_offset))
      rw [ZMod.natCast_mod, isBank, Nat.cast_sum]
      --> ⊢ ∑ t_1 ∈ range 8, ↑(vm_paired n p ((8 * (f * S + c) + t_1) / (8 * S)) ((8 * (f * S + c) + t_1) % (8 * S))) * ↑(vm_lane (A.words (… + 64 * t_1)) i + minus) = ∑ x ∈ range 8, ↑(vm_paired n p f (8 * c + x) * (vm_lane (A.words (en_base A.layout t + (k / 4 * en_page + k % 4) + 4 * (i / 2) + en_slot 0 (8 * c) + 64 * x)) i + vm_neg p en_offset))
      exact sum_congr rfl fun r hr => by simp only [e r hr, digit (e r hr).2, Nat.cast_mul, minus]
    --> ⊢ (2 ^ en_shift l t)⁻¹ * ∑ i_1 ∈ range (8 * S), (∑ i ∈ range (en_states n), if en_position n i / 2 = i_1 then (-1) ^ (en_position n i * f) * weight n i vm_vacuum else 0) * (↑(en_cell A i_1 (2 * t) k i) + -↑en_offset) = ∑ e ∈ range (en_states n), …
    · simp only [sum_mul, sum_comm (s := range (8 * S)), ite_mul, zero_mul, sum_ite_eq]
      --> ⊢ ((2 ^ en_shift l t)⁻¹ * ∑ x ∈ range (en_states n), if en_position n x / 2 ∈ range (8 * S) then (-1) ^ (en_position n x * f) * weight n x vm_vacuum * (↑(en_cell A (en_position n x / 2) (2 * t) k i) + -↑en_offset) else 0) = …
      rw [sum_ite_of_true fun e he => mem_range.2 (by have := ok.position (mem_range.1 he); omega), inv_mul_eq_div, sum_div]
  simp only [entry, cell, l, w, sum_column ok _ _ fun u => if u % 2 = 0 then combined (u / 2) (k % 32) (i % 32) else combined (u / 2) (i % 32) (k % 32)]
  --> ⊢ Cg p … ((∑ u ∈ range (2 * en_tiles A.layout) with (A.mode = 2 ∨ A.mode = u % 2) ∧ en_block A.layout u = k / 32 ∧ en_column A.layout u = i / 32, if u % 2 = 0 then combined (u / 2) (k % 32) (i % 32) else combined (u / 2) (i % 32) (k % 32)) % p)
  simp only [en_Tensor.val, en_Tensor.stored, ← sum_filter, mul_sum, sum_mul, sum_comm (s := range (en_states n)), en_Tensor.sign, ok.net]
  --> ⊢ Cg p (∑ y ∈ range (2 * en_tiles A.layout) with (A.mode = 2 ∨ A.mode = y % 2) ∧ en_block A.layout y = k / 32 ∧ en_column A.layout y = i / 32, ∑ x ∈ range (en_states n), weight n x vm_vacuum * ((-1) ^ (en_position n x * en_parity A.layout (k / 32)) * ((↑(en_cell A (en_position n x / 2) y (k % 32) (i % 32)) - ↑en_offset) / 2 ^ en_shift A.layout (y / 2)) * (-1) ^ (en_position n x * en_parity A.layout (i / 32)))) …
  refine .mod (.sum fun u hu => ?_)
  --> u : ℕ
  --> hu : u ∈ {a ∈ range (2 * en_tiles A.layout) | (A.mode = 2 ∨ A.mode = a % 2) ∧ en_block A.layout a = k / 32 ∧ en_column A.layout a = i / 32}
  --> ⊢ Cg p (∑ x ∈ range (en_states n), weight n x vm_vacuum * (… * ((↑(en_cell A (en_position n x / 2) u (k % 32) (i % 32)) - ↑en_offset) / 2 ^ en_shift A.layout (u / 2)) * …)) (if u % 2 = 0 then combined (u / 2) (k % 32) (i % 32) else combined (u / 2) (i % 32) (k % 32))
  obtain ⟨-, -, hk, hi⟩ := mem_filter.1 hu
  --> hk : en_block A.layout u = k / 32;  hi : en_column A.layout u = i / 32
  refine (Cg.ite (fun _ => key ..) fun _ => key ..).congr ?_
  rw [← hk, ← hi]
  obtain ⟨t, rfl | rfl⟩ := u.even_or_odd' <;> simp [en_column, en_cell, Nat.mul_add_div, l] <;> exact sum_congr rfl fun _ _ => by ring

noncomputable def chunks (n a k : ℕ) := if a = vm_corners then 4 * vm_width n else if k < vm_top n a then min (vm_side n) (4 * vm_width n) else 0

theorem matrices_ok (ok : C.Ok n) (top : ∀ a < vm_corners, vm_top n a ≤ 8 * vm_side n) (s : Gap.Swap n) :
    ∃ f, IsBank p f (vm_matrices (field n p) (vm_combine (field n p) C.Fx)) ∧
      ∀ a ≤ vm_corners, ∀ k, ∀ i < 8 * chunks n a k, Cg p (square n C a (gp_swap n k) (gp_swap n i)) (f (i + 8 * vm_address (vm_side n) (vm_width n) a k)) := by
  dsimp only [vm_matrices]
  refine ⟨_, isBank _, fun a ha k i hi => ?_⟩
  --> a : ℕ;  ha : a ≤ vm_corners;  k i : ℕ;  hi : i < 8 * chunks n a k  ⊢ (long)
  unfold chunks at hi
  --> hi : i < 8 * if a = vm_corners then 4 * vm_width n else if k < vm_top n a then min (vm_side n) (4 * vm_width n) else 0
  --> ⊢ (long)
  obtain rfl | lt := ha.eq_or_lt
  --> ha : vm_corners ≤ vm_corners
  --> hi : i < 8 * if vm_corners = vm_corners then 4 * vm_width n else if k < vm_top n vm_corners then min (vm_side n) (4 * vm_width n) else 0
  --> ⊢ (long)
  · rw [show i + 8 * _ = vm_corners * (8 * vm_side n) * (8 * vm_side n) + (i + k * (32 * vm_width n)) by simp [vm_address]; /-> ⊢ i + 8 * (vm_corners * (8 * vm_side n) * vm_side n + k * (4 * vm_width n)) = … -/ ring]
    rw [if_pos rfl] at hi
    --> hi : i < 8 * (4 * vm_width n)  ⊢ (long)
    simpa only [square, (Nat.le_add_right _ _).not_gt, if_true, if_false, Nat.add_sub_cancel_left, digit (show i < 32 * vm_width n by omega)] using
      combine_ok ok.Fx (by simp [ok.layouts]) _ _
  --> lt : a < vm_corners  ⊢ (long)
  obtain ⟨hi, hk⟩ : i < 8 * vm_side n ∧ k < vm_top n a := by grind
  rw [show 8 * vm_address .. = (k + a * (8 * vm_side n)) * (8 * vm_side n) by simp [vm_address, lt]; /-> ⊢ 8 * (a * (8 * vm_side n) * vm_side n + k * vm_side n) = (k + a * (8 * vm_side n)) * (8 * vm_side n) -/ ring]
  simp only [← Nat.div_lt_iff_lt_mul hi.pos, digit hi, digit (hk.trans_le (top a lt)), lt, square, s.twice, Function.LeftInverse.injective s.twice |>.eq_iff, lt.ne, if_true, if_false]
  --> ⊢ Cg p (if max k i < vm_top n a then sp_real (vm_corner n a k i) else if k = i then 1 else 0) (vm_cornered n p a k i)
  exact .ite (fun _ => .word) fun _ => Cg.zero.congr (by grind)

theorem Memory.matrix {t g T b j w u} (M : Memory n p C t g T) (top : (∀ a < vm_corners, vm_top n a ≤ 8 * vm_side n) ∧ gp_swaps n = 1) (le : b ≤ j)
    (P : w % 8 / 2 = 2 ∧ vm_arg w ≤ vm_corners ∧ vm_ready n t b (w / 2 ^ 32) (w % 8) (vm_arg w) = 1)
    (H : Input n p C T (vm_base (w / 2 ^ 32)) (vm_who (w / 2 ^ 32) / 256) u) : Holds n p (act n C (w % 8) (vm_arg w) u)
      fun e i => vm_matrix (field n p) (vm_matrices (field n p) (vm_combine (field n p) C.Fx)) (T j) w e (gp_swap n i) := by
  obtain ⟨op, ha, R⟩ := P
  --> op : w % 8 / 2 = 2;  ha : vm_arg w ≤ vm_corners
  --> R : vm_ready n t b (w / 2 ^ 32) (w % 8) (vm_arg w) = 1
  intro e he k hk
  --> e : ℕ;  he : e < en_states n;  k : ℕ;  hk : k < sp_chi n
  --> ⊢ Cg p (act n C (w % 8) (vm_arg w) u e k) ((fun e i => …) e k)
  obtain ⟨top, s⟩ := top.imp_right Gap.Swap.of
  --> top : ∀ a < vm_corners, vm_top n a ≤ 8 * vm_side n;  s : Gap.Swap n
  obtain ⟨k, rfl⟩ := Function.RightInverse.surjective s.twice k
  --> hk : gp_swap n k < sp_chi n
  --> ⊢ Cg p (act n C (w % 8) (vm_arg w) u e (gp_swap n k)) (… e (gp_swap n k))
  rw [s.lt] at hk
  --> hk : k < sp_chi n
  obtain ⟨f, bank, hf⟩ := matrices_ok (p := p) M.ok top s
  --> f : ℕ → ℕ;  bank : IsBank p f (vm_matrices (field n p) (vm_combine (field n p) C.Fx))
  --> hf : ∀ a ≤ vm_corners, ∀ (k i : ℕ), i < 8 * chunks n a k → Cg p (square n C a (gp_swap n k) (gp_swap n i)) (f (i + 8 * vm_address (vm_side n) (vm_width n) a k))
  generalize vm_matrices _ _ = B at bank ⊢
  --> B : ℕ → ℕ → ℕ → ℕ → ℕ → ℕ → ℕ → ℕ → ℕ → ℕ;  bank : IsBank p f B
  --> ⊢ Cg p … ((fun e i => vm_matrix (field n p) B (T j) w e (gp_swap n i)) e (gp_swap n k))
  replace H := M.line (l := if w % 8 = 4 then e else 0) R le (by clear * - op he; grind) fun j hj i hi => by
    --> le : b ≤ j✝;  hj : j ≥ vm_base (w / 2 ^ 32);  i : ℕ;  hi : i < sp_chi n
    --> ⊢ Cg p (?m.248 i) (vm_line (field n p) (vm_input (machine n p C) (T j)) (vm_who (w / 2 ^ 32)) (if w % 8 = 4 then e else 0) i)
    simp only [vm_line, (yes R).1, show w % 8 ≠ 0 ∧ w % 8 ≠ 1 ∧ w % 8 ≠ 2 by omega, if_false]
    --> ⊢ Cg p (?m.248 i) (vm_input (machine n p C) (T j) (vm_who (w / 2 ^ 32) / 256) (if w % 8 = 4 then e else 0) (gp_swap n i))
    exact H j hj _ (by split <;> omega) _ ((s.lt i).2 hi)
  --> H : Line n p (T j) (vm_base (w / 2 ^ 32) + (if w % 8 = 4 then e else 0) * vm_width n * 33) fun i => u (if w % 8 = 4 then e else 0) (gp_swap n i)
  clear R M
  have sq (i) := square.eq_1 n C (vm_arg w) (gp_swap n k) (gp_swap n i)
  --> sq : ∀ (i : ℕ), square n C (vm_arg w) (gp_swap n k) (gp_swap n i) = if vm_arg w = vm_corners then ∑ e ∈ range (en_states n), weight n e vm_vacuum * C.Fx.val e (gp_swap n k) (gp_swap n i) else if max (gp_swap n (gp_swap n k)) (gp_swap n (gp_swap n i)) < vm_top n (vm_arg w) then sp_real (vm_corner n (vm_arg w) (gp_swap n (gp_swap n k)) (gp_swap n (gp_swap n i))) else if gp_swap n k = gp_swap n i then 1 else 0
  simp only [s.twice, Function.LeftInverse.injective s.twice |>.eq_iff] at sq
  --> sq : ∀ (i : ℕ), … = if vm_arg w = vm_corners then … else if max k i < vm_top n (vm_arg w) then sp_real (vm_corner n (vm_arg w) k i) else if k = i then 1 else 0
  have := le_width n
  --> this : sp_chi n ≤ 32 * vm_width n
  specialize top (vm_arg w)
  --> top : vm_arg w < vm_corners → vm_top n (vm_arg w) ≤ 8 * vm_side n
  rw [act.eq_5, s.sum] <;> try omega
  --> ⊢ Cg p (∑ i ∈ range (sp_chi n), square n C (vm_arg w) (gp_swap n k) (gp_swap n i) * u (if w % 8 = 4 then e else 0) (gp_swap n i)) …
  simp only [vm_matrix, s.twice, ← chunks.eq_1]
  --> ⊢ Cg p … (if chunks n (vm_arg w) k = 0 then T j (vm_base (w / 2 ^ 32) + (if w % 8 = 4 then e else 0) * vm_width n * 33 + (k + k / 32)) else vm_dot p (fun j x0 x1 x2 x3 x4 x5 x6 x7 => B j x0 x1 x2 x3 x4 x5 x6 x7 % p) (vm_address (vm_side n) (vm_width n) (vm_arg w) k) (T j) (vm_base (w / 2 ^ 32) + (if w % 8 = 4 then e else 0) * vm_width n * 33) 8 4 1 (chunks n (vm_arg w) k))
  generalize ite (w % 8 = 4) e 0 = e, vm_base _ = b at H ⊢
  --> le : b✝ ≤ j;  he : e✝ < en_states n
  --> H : Line n p (T j) (b + e * vm_width n * 33) fun i => u e (gp_swap n i)
  --> ⊢ Cg p (∑ i ∈ range (sp_chi n), … * u e (gp_swap n i)) (if chunks n (vm_arg w) k = 0 then T j (b + e * vm_width n * 33 + (k + k / 32)) else vm_dot p … … (T j) (b + e * vm_width n * 33) 8 4 1 (chunks n (vm_arg w) k))
  split
  --> h✝ : chunks n (vm_arg w) k = 0
  --> ⊢ Cg p (∑ i ∈ range (sp_chi n), square n C (vm_arg w) (gp_swap n k) (gp_swap n i) * u e (gp_swap n i)) (T j (b + e * vm_width n * 33 + (k + k / 32)))
  · rw [sum_eq_single_of_mem k (mem_range.2 hk) (by simp only [sq]; /-> ⊢ ∀ b ∈ range (sp_chi n), b ≠ k → (if vm_arg w = vm_corners then ∑ e ∈ range (en_states n), weight n e vm_vacuum * C.Fx.val e (gp_swap n k) (gp_swap n b) else if max k b < vm_top n (vm_arg w) then sp_real (vm_corner n (vm_arg w) k b) else if k = b then 1 else 0) * u e (gp_swap n b) = 0 -/ grind [chunks])]
    --> ⊢ Cg p (square n C (vm_arg w) (gp_swap n k) (gp_swap n k) * u e (gp_swap n k)) …
    exact (H.entry (i := k) (by omega)).congr (by simp only [sq]; /-> ⊢ (if k < sp_chi n then u e (gp_swap n k) else 0) = (if vm_arg w = vm_corners then ∑ e ∈ range (en_states n), weight n e vm_vacuum * C.Fx.val e (gp_swap n k) (gp_swap n k) else if max k k < vm_top n (vm_arg w) then sp_real (vm_corner n (vm_arg w) k k) else if True then 1 else 0) * u e (gp_swap n k) -/ grind [chunks])
  --> h✝ : ¬chunks n (vm_arg w) k = 0
  --> ⊢ Cg p … (vm_dot p … … (T j) (b + e * vm_width n * 33) 8 4 1 (chunks n (vm_arg w) k))
  refine (Cg.cast (.range fun i hi => .mul (hf _ ha k i hi) (y := if i < sp_chi n then u e (gp_swap n i) else 0) ?_)
    (IsBank.dot (fun q b x => by rw [← bank q b x, vm_chunk, vm_chunk, ZMod.natCast_mod]) ..)).congr ?_
  --> i : ℕ;  hi : i < 8 * chunks n (vm_arg w) k
  --> ⊢ Cg p (if i < sp_chi n then u e (gp_swap n i) else 0) (T j (b + e * vm_width n * 33 + (8 * (i / 8) + i / 8 / 4) + i % 8 * 1))
  · exact H.entry ⟨by unfold chunks at hi; split_ifs at hi <;> omega, by omega⟩
  --> ⊢ (∑ i ∈ range (8 * chunks n (vm_arg w) k), … * if i < sp_chi n then u e (gp_swap n i) else 0) = ∑ i ∈ range (sp_chi n), square n C (vm_arg w) (gp_swap n k) (gp_swap n i) * u e (gp_swap n i)
  simp only [mul_ite, mul_zero, sum_cut]
  --> ⊢ ∑ i ∈ range (min (8 * chunks n (vm_arg w) k) (sp_chi n)), … = ∑ i ∈ range (sp_chi n), square n C (vm_arg w) (gp_swap n k) (gp_swap n i) * u e (gp_swap n i)
  exact sum_subset (range_mono inf_le_right) (by simp only [sq]; /-> ⊢ ∀ x ∈ range (sp_chi n), x ∉ … → (if vm_arg w = vm_corners then ∑ e ∈ range (en_states n), weight n e vm_vacuum * C.Fx.val e (gp_swap n k) (gp_swap n x) else if max k x < vm_top n (vm_arg w) then sp_real (vm_corner n (vm_arg w) k x) else if k = x then 1 else 0) * u e (gp_swap n x) = 0 -/ grind [chunks])

end Vm
end

section -- Vm.Run
/-! The interpreter evaluates the circuit. -/
namespace Vm
open Finset Numerics
set_option maxHeartbeats 50000

variable {n p t : ℕ} {C : en_Cert} {y : ℕ → ℝ} {g : ℕ → ℕ} {T : ℕ → ℕ → ℕ}

theorem input_eq (M X u e i) : letI w := vm_link u; letI weigh := fun k i x => if k = 0 then x else vm_Machine.weigh M k i x
    vm_input M X u e i = weigh (w / 256 % 256) e (weigh (w / 65536 % 256) i (vm_get M X w e i)) + if u % 4 = 0 then 0 else vm_input M X (u - 1) e i := by
  refine congrArg (_ + ·) <| ite_congr rfl (fun _ => rfl) fun _ => ?_
  --> x✝ : ¬u % 4 = 0  ⊢ (long)
  iterate 2 refine congrArg (_ + ·) <| ite_congr (propext (by omega)) (fun _ => rfl) fun _ => ?_
  --> x✝¹ : ¬(u - 1) % 4 = 0;  x✝ : ¬(u - 1) % 4 = 1  ⊢ (long)
  exact (add_eq_left.2 (if_pos (by omega))).symm

def Level (n p t : ℕ) (T : ℕ → ℕ → ℕ) (l : ℕ) (y : ℕ → ℝ) := ∀ j ≥ vm_end (vm_level n t l), ∀ i < sp_chi n, Cg p (y i) (T j (vm_base (vm_level n t l) + i))

variable [Modulus p]

theorem Cg.weigh {x a i} (h : Cg p x a) (hi : i < max (sp_chi n) (en_states n)) (k) :
    Cg p (Vm.weight n i (vm_product k) * x) (if k = 0 then a else vm_weights (field n p) k i a) := by
  split
  --> h✝ : k = 0  ⊢ Cg p (Vm.weight n i (vm_product k) * x) a
  · rwa [‹k = 0›, Vm.weight, if_pos (by decide), one_mul]
  --> h✝ : ¬k = 0  ⊢ Cg p (Vm.weight n i (vm_product k) * x) (vm_weights (field n p) k i a)
  · exact (weight.mul h).cast (by simp only [vm_weights, cast_times, sum_range_one, add_zero, digit hi, Nat.cast_mul])

variable (facts : Facts) (sh : Spin.Shape n)
include facts sh

theorem Memory.input {l f c b u} (M : Memory n p C t g T) (L : Level n p t T l y) (le : c ≤ f) (F : vm_fits c n t l b u ≠ 0) :
    Input n p C T b u ((tree f c).run n C y) := by
  induction f generalizing c b u with
    (rw [vm_fits] at F; simp only [ite_ne_left_iff, ne_comm (a := 0), mul_ne_zero_iff, one_ne_zero.ite_ne_right_iff] at F; obtain ⟨ne, ⟨code, hx⟩, hr⟩ := F)
  --> le : c ≤ 0;  ne : ¬c = 0
  --> hr : (if u % 4 = 0 then 1 - (c - 1 - vm_code c / 2 ^ 36) else vm_fits (c - 1 - vm_code c / 2 ^ 36) n t l b (u - 1)) ≠ 0
  --> code : vm_link u % 2 ^ 24 = vm_code c % 2 ^ 24
  --> hx : (if vm_link u % 8 = 7 then if vm_link u / 2 ^ 32 = vm_level n t l ∧ vm_end (vm_link u / 2 ^ 32) ≤ b then 1 else 0 else vm_placed n t b (vm_link u) * vm_fits (c - 1 - vm_code c / 2 ^ 24 % 4096) n t l (vm_base (vm_link u / 2 ^ 32)) (vm_who (vm_link u / 2 ^ 32) / 256)) ≠ 0
  --> ⊢ Input n p C T b u (Tree.run n C y (tree 0 c))
  | zero => exact (ne (Nat.le_zero.1 le)).elim
  | succ f ih =>
  --> ih : ∀ {c b u : ℕ}, c ≤ f → vm_fits c n t l b u ≠ 0 → Input n p C T b u (Tree.run n C y (tree f c))
  --> le : c ≤ f + 1;  ne : ¬c = 0
  --> hr : (if u % 4 = 0 then 1 - (c - 1 - vm_code c / 2 ^ 36) else vm_fits (c - 1 - vm_code c / 2 ^ 36) n t l b (u - 1)) ≠ 0
  --> code : vm_link u % 2 ^ 24 = vm_code c % 2 ^ 24
  --> hx : (if vm_link u % 8 = 7 then if vm_link u / 2 ^ 32 = vm_level n t l ∧ vm_end (vm_link u / 2 ^ 32) ≤ b then 1 else 0 else vm_placed n t b (vm_link u) * vm_fits (c - 1 - vm_code c / 2 ^ 24 % 4096) n t l (vm_base (vm_link u / 2 ^ 32)) (vm_who (vm_link u / 2 ^ 32) / 256)) ≠ 0
  --> ⊢ Input n p C T b u (Tree.run n C y (tree (f + 1) c))
  obtain ⟨c, rfl⟩ := Nat.exists_eq_add_one_of_ne_zero ne
  --> le : c + 1 ≤ f + 1;  ne : ¬c + 1 = 0
  --> hr : (if u % 4 = 0 then 1 - (c + 1 - 1 - vm_code (c + 1) / 2 ^ 36) else vm_fits (c + 1 - 1 - vm_code (c + 1) / 2 ^ 36) n t l b (u - 1)) ≠ 0
  --> code : vm_link u % 2 ^ 24 = vm_code (c + 1) % 2 ^ 24
  --> hx : (if vm_link u % 8 = 7 then … else vm_placed n t b (vm_link u) * vm_fits (c + 1 - 1 - vm_code (c + 1) / 2 ^ 24 % 4096) n t l (vm_base (vm_link u / 2 ^ 32)) (vm_who (vm_link u / 2 ^ 32) / 256)) ≠ 0
  --> ⊢ Input n p C T b u (Tree.run n C y (tree (f + 1) (c + 1)))
  replace ih {d b u} := @ih (c - d) b u (by clear * - le; /-> d : ℕ  ⊢ c - d ≤ f -/ omega)
  --> ih : ∀ {d b u : ℕ}, vm_fits (c - d) n t l b u ≠ 0 → Input n p C T b u (Tree.run n C y (tree f (c - d)))
  replace code := @id (∀ {v w : ℕ}, w % 2 ^ 24 = v % 2 ^ 24 → v % 8 = w % 8 ∧ vm_arg v = vm_arg w ∧ v / 256 % 256 = w / 256 % 256 ∧ v / 65536 % 256 = w / 65536 % 256)
    (by clear * -; intros; unfold vm_arg; and_intros <;> omega) _ _ code
  --> code : vm_code (c + 1) % 8 = vm_link u % 8 ∧ vm_arg (vm_code (c + 1)) = vm_arg (vm_link u) ∧ vm_code (c + 1) / 256 % 256 = vm_link u / 256 % 256 ∧ vm_code (c + 1) / 65536 % 256 = vm_link u / 65536 % 256
  intro j hj e he i hi
  --> j : ℕ;  hj : j ≥ b;  e : ℕ;  he : e < en_states n;  i : ℕ;  hi : i < sp_chi n
  --> ⊢ Cg p (Tree.run n C y (tree (f + 1) (c + 1)) e i) (vm_input (machine n p C) (T j) u e i)
  rw [input_eq]
  --> ⊢ Cg p … ((fun k i x => if k = 0 then x else (machine n p C).weigh k i x) (vm_link u / 256 % 256) e ((fun k i x => if k = 0 then x else (machine n p C).weigh k i x) (vm_link u / 65536 % 256) i (vm_get (machine n p C) (T j) (vm_link u) e i)) + if u % 4 = 0 then 0 else vm_input (machine n p C) (T j) (u - 1) e i)
  simp only [tree, Tree.run, code]
  refine .add (.weigh (.weigh ?_ (lt_max_of_lt_left hi) _) (lt_max_of_lt_right he) _) ?_
  swap; split_ifs at hr ⊢
  --> h✝ : u % 4 = 0;  hr : 1 - (c + 1 - 1 - vm_code (c + 1) / 2 ^ 36) ≠ 0
  --> ⊢ Cg p (Tree.run n C y (tree f (c - vm_code (c + 1) / 2 ^ 36)) e i) 0
  · rw [show c - _ = 0 by clear * - hr; omega]; /-> ⊢ Cg p (Tree.run n C y (tree f 0) e i) 0 -/ simpa [tree, Tree.run] using Cg.zero
  --> h✝ : ¬u % 4 = 0;  hr : vm_fits (c + 1 - 1 - vm_code (c + 1) / 2 ^ 36) n t l b (u - 1) ≠ 0
  --> ⊢ Cg p (Tree.run n C y (tree f (c - vm_code (c + 1) / 2 ^ 36)) e i) (vm_input (machine n p C) (T j) (u - 1) e i)
  · exact ih hr j hj e he i hi
  --> ⊢ Cg p (if vm_link u % 8 = 7 then y i else act n C (vm_link u % 8) (vm_arg (vm_link u)) (Tree.run n C y (tree f (c - vm_code (c + 1) / 2 ^ 24 % 4096))) e i) …
  generalize vm_link u = w at hx ⊢
  --> w : ℕ
  --> hx : (if w % 8 = 7 then if w / 2 ^ 32 = vm_level n t l ∧ vm_end (w / 2 ^ 32) ≤ b then 1 else 0 else vm_placed n t b w * vm_fits … n t l (vm_base (w / 2 ^ 32)) (vm_who (w / 2 ^ 32) / 256)) ≠ 0
  --> ⊢ Cg p (if w % 8 = 7 then y i else act n C (w % 8) (vm_arg w) … e i) (vm_get (machine n p C) (T j) w e i)
  split at hx <;> rename_i op
  --> op : w % 8 = 7;  hx : (if w / 2 ^ 32 = vm_level n t l ∧ vm_end (w / 2 ^ 32) ≤ b then 1 else 0) ≠ 0
  · obtain ⟨s, le⟩ := one_ne_zero.ite_ne_right_iff.1 hx
    --> s : w / 2 ^ 32 = vm_level n t l;  le : vm_end (w / 2 ^ 32) ≤ b
    simpa +decide only [vm_get, op, s, if_true, if_false] using L j (s ▸ le.trans hj) i hi
  --> op : ¬w % 8 = 7
  --> hx : vm_placed n t b w * vm_fits (c + 1 - 1 - vm_code (c + 1) / 2 ^ 24 % 4096) n t l (vm_base (w / 2 ^ 32)) (vm_who (w / 2 ^ 32) / 256) ≠ 0
  have P := one_ne_zero.ite_ne_right_iff.1 (left_ne_zero_of_mul hx)
  replace ih := ih (right_ne_zero_of_mul hx)
  --> ih : Input n p C T (vm_base (w / 2 ^ 32)) (vm_who (w / 2 ^ 32) / 256) (Tree.run n C y (tree f (c - vm_code (c + 1) / 2 ^ 24 % 4096)))
  simp only [vm_get, if_neg op]
  --> ⊢ Cg p (act n C (w % 8) (vm_arg w) … e i) (if w % 8 < 3 then vm_passed (field n p) (T j) w e i else if w % 8 = 3 then T j (vm_base (w / 2 ^ 32 + 3) + (i % 32 + (e + i / 32 * en_states n) * 32)) else vm_matrix (field n p) (vm_matrices (field n p) (vm_combine (field n p) C.Fx)) (T j) w e (gp_swap n i))
  split_ifs with pass kron
  --> pass : w % 8 < 3  ⊢ Cg p … (vm_passed (field n p) (T j) w e i)
  · exact M.pass (if_pos P) hj pass ih e he i hi
  --> pass : ¬w % 8 < 3;  kron : w % 8 = 3
  --> ⊢ Cg p (act n C (w % 8) (vm_arg w) (Tree.run n C y (tree f (c - vm_code (c + 1) / 2 ^ 24 % 4096))) e i) (T j (vm_base (w / 2 ^ 32 + 3) + (i % 32 + (e + i / 32 * en_states n) * 32)))
  · exact kron ▸ M.kron facts M.ok.N.lt sh hj (by rwa [if_neg pass, if_pos kron] at P) ih e he i hi
  --> pass : ¬w % 8 < 3;  kron : ¬w % 8 = 3  ⊢ Cg p … (vm_matrix (field n p) … (T j) w e (gp_swap n i))
  · exact M.matrix (facts.2.2.2.1 n M.ok.N.lt).2.2.2.2.1 hj (by rwa [if_neg pass, if_neg kron] at P) ih e he i hi

theorem Memory.level (M : Memory n p C t g T) (ht : t < 8) (hg : ∀ i, Cg p (y i) (g i)) (l) (le : l ≤ vm_extra n t) : Level n p t T l (warm n C y l) := by
  have lifted {l} (le : l ≤ vm_extra n t) := (ite_eq_iff.1 (((facts.1 n M.ok.N.lt).2 t ht).2 l (by omega))).resolve_right (by simp)
  --> lifted : ∀ {l : ℕ}, l ≤ vm_extra n t → (l = 0 ∨ vm_fits vm_slack n t (l - 1) (vm_base (vm_level n t l)) (vm_who (vm_level n t l) / 256) ≠ 0) ∧ vm_ready n t (vm_base (vm_level n t (l + 1))) (vm_level n t l) 7 l = 1
  have few := (facts.2.2.2.2.1 n M.ok.N.lt 0 (by decide)).2.2.1
  --> few : vm_extra n 0 ≤ 7
  induction l using Nat.strong_induction_on with | _ l ih
  --> ih : ∀ m < l, m ≤ vm_extra n t → Level n p t T m (warm n C y m)
  intro j hj i hi
  --> j : ℕ;  hj : j ≥ vm_end (vm_level n t l);  i : ℕ;  hi : i < sp_chi n
  --> ⊢ Cg p (warm n C y l i) (T j (vm_base (vm_level n t l) + i))
  obtain ⟨F, R⟩ := lifted le
  --> F : l = 0 ∨ vm_fits vm_slack n t (l - 1) (vm_base (vm_level n t l)) (vm_who (vm_level n t l) / 256) ≠ 0
  --> R : vm_ready n t (vm_base (vm_level n t (l + 1))) (vm_level n t l) 7 l = 1
  obtain ⟨op, arg, size, -⟩ := yes R
  --> op : vm_who (vm_level n t l) % 8 = 7;  arg : vm_arg (vm_who (vm_level n t l)) = l
  --> size : vm_base (vm_level n t l) + vm_size n 7 l = vm_end (vm_level n t l)
  have ne : l ≠ 31 := by clear * - le few; grind [vm_extra]
  have e : vm_size n 7 l = sp_chi n := by simp [vm_size, ne]
  rw [M.word R (by omega) (by omega)]
  --> ⊢ Cg p (warm n C y l i) (vm_cell (machine n p C) t g (T (vm_base (vm_level n t l) + i)) (vm_who (vm_level n t l)) (vm_level n t l) i)
  simp +decide only [vm_cell, vm_mix, op, arg, ne, false_and, if_false]
  --> ⊢ Cg p (warm n C y l i) (if l = 0 then g i else vm_next n p (l - 1) i (vm_input (machine n p C) (T (vm_base (vm_level n t l) + i)) (vm_who (vm_level n t l) / 256) 0 i) (T (vm_base (vm_level n t l) + i) (vm_base (vm_level n t (l - 1)) + i)))
  obtain _ | l := l
  --> ih : ∀ m < 0, m ≤ vm_extra n t → Level n p t T m (warm n C y m);  le : 0 ≤ vm_extra n t
  --> hj : j ≥ vm_end (vm_level n t 0)
  --> F : 0 = 0 ∨ vm_fits vm_slack n t (0 - 1) (vm_base (vm_level n t 0)) (vm_who (vm_level n t 0) / 256) ≠ 0
  --> R : vm_ready n t (vm_base (vm_level n t (0 + 1))) (vm_level n t 0) 7 0 = 1
  --> op : vm_who (vm_level n t 0) % 8 = 7;  arg : vm_arg (vm_who (vm_level n t 0)) = 0
  --> size : vm_base (vm_level n t 0) + vm_size n 7 0 = vm_end (vm_level n t 0);  ne : 0 ≠ 31
  --> e : vm_size n 7 0 = sp_chi n
  --> ⊢ Cg p (warm n C y 0 i) (if 0 = 0 then g i else vm_next n p (0 - 1) i (vm_input (machine n p C) (T (vm_base (vm_level n t 0) + i)) (vm_who (vm_level n t 0) / 256) 0 i) (T (vm_base (vm_level n t 0) + i) (vm_base (vm_level n t (0 - 1)) + i)))
  · exact hg i
  --> ih : ∀ m < l + 1, m ≤ vm_extra n t → Level n p t T m (warm n C y m);  le : l + 1 ≤ vm_extra n t
  --> hj : j ≥ vm_end (vm_level n t (l + 1))
  --> F : l + 1 = 0 ∨ vm_fits vm_slack n t (l + 1 - 1) (vm_base (vm_level n t (l + 1))) (vm_who (vm_level n t (l + 1)) / 256) ≠ 0
  --> R : vm_ready n t (vm_base (vm_level n t (l + 1 + 1))) (vm_level n t (l + 1)) 7 (l + 1) = 1
  --> op : vm_who (vm_level n t (l + 1)) % 8 = 7;  arg : vm_arg (vm_who (vm_level n t (l + 1))) = l + 1
  --> size : vm_base (vm_level n t (l + 1)) + vm_size n 7 (l + 1) = vm_end (vm_level n t (l + 1))
  --> ne : l + 1 ≠ 31;  e : vm_size n 7 (l + 1) = sp_chi n
  --> ⊢ Cg p (warm n C y (l + 1) i) (if l + 1 = 0 then g i else vm_next n p (l + 1 - 1) i (vm_input (machine n p C) (T (vm_base (vm_level n t (l + 1)) + i)) (vm_who (vm_level n t (l + 1)) / 256) 0 i) (T (vm_base (vm_level n t (l + 1)) + i) (vm_base (vm_level n t (l + 1 - 1)) + i)))
  specialize ih l (by omega) (by omega)
  --> ih : Level n p t T l (warm n C y l)
  have old := (ih (_ + i) (le_add_right (yes (lifted (Nat.le_of_succ_le le)).2).2.2.2.1) i hi).mod
  --> old : Cg p (warm n C y l i) (T (vm_base (vm_level n t (l + 1)) + i) (vm_base (vm_level n t l) + i) % p)
  simp only [warm, neg_one_mul, ← slack_eq, l.succ_ne_zero, if_false, vm_next, vm_by]
  exact .add (Cg.word.times (M.input facts sh ih (by decide) (F.resolve_left nofun) _ le_self_add 0 (facts.2.2.2.1 n M.ok.N.lt).1 i hi).mod)
    (.neg <| .add (Cg.word.times old) (Cg.word.times old))

theorem total_ok {z} (ok : C.Ok n) (sorted : (vm_lists n (vm_width n)).ok = 1) (hg : ∀ i, Cg p (y i) (g i)) :
    Cg p (∑ j ∈ range 3, (z : ℕ) ^ j * ∑ o ∈ wanted n j, inner n C y o) (vm_total (machine n p C) z g) := by
  obtain ⟨served, last⟩ := facts.1 n ok.N.lt
  --> served : ∀ o < vm_outputs, ∀ side < 2, if vm_wanted n (vm_output o / 2 ^ 27) = 1 then vm_task n o < 8 ∧ vm_served n (vm_task n o) o side ≠ 0 ∧ vm_extra n (vm_task n o) = vm_extra n (vm_plain (vm_output o / 2 ^ 27)) else vm_task n o = 8
  --> last : ∀ t < 8, vm_ready n t (vm_end (vm_last n t)) (vm_last n t) 7 31 = 1 ∧ ∀ l < vm_extra n t + 1, vm_lifted n t l = 1
  refine (Cg.range fun t ht => .mod <| .range fun e he => .range fun o ho => .ite fun mine => (Cg.nat z).pow.times
    (y := ∑ i ∈ range (sp_chi n), (side o 0).run n C (warm n C y (extra n o)) e i * (side o 1).run n C (warm n C y (extra n o)) e i) ?_).mod.congr ?_
  --> t : ℕ;  ht : t < 8;  e : ℕ;  he : e < (machine n p C).X.R;  o : ℕ;  ho : o < vm_outputs
  --> mine : vm_mine (machine n p C).X.n t e o = 1
  --> ⊢ Cg p (∑ i ∈ range (sp_chi n), Tree.run n C (warm n C y (extra n o)) (side o 0) e i * Tree.run n C (warm n C y (extra n o)) (side o 1) e i) (vm_memory (machine n p C) t g (vm_base (vm_last (machine n p C).X.n t) + (o + e * vm_outputs)))
  · have M : Memory n p C t g _ := memory ok sorted
    --> M : Memory n p C t g (fbefore (vm_memory (machine n p C) t g))
    have R := (last t ht).1
    --> R : vm_ready n t (vm_end (vm_last n t)) (vm_last n t) 7 31 = 1
    obtain ⟨rfl, -⟩ := yes mine
    --> ht : vm_task (machine n p C).X.n o < 8
    --> mine : vm_mine (machine n p C).X.n (vm_task (machine n p C).X.n o) e o = 1
    --> M : Memory n p C (vm_task (machine n p C).X.n o) g (fbefore (vm_memory (machine n p C) (vm_task (machine n p C).X.n o) g))
    --> R : vm_ready n (vm_task (machine n p C).X.n o) (vm_end (vm_last n (vm_task (machine n p C).X.n o))) (vm_last n (vm_task (machine n p C).X.n o)) 7 31 = 1
    --> ⊢ Cg p … (vm_memory (machine n p C) (vm_task (machine n p C).X.n o) g (vm_base (vm_last (machine n p C).X.n (vm_task (machine n p C).X.n o)) + (o + e * vm_outputs)))
    replace served (b hb) := (ite_prop_iff_or.1 (served o ho b hb)).resolve_right (ht.ne ·.2)
    --> served : ∀ b < 2, … ∧ vm_task n o < 8 ∧ vm_served n (vm_task n o) o b ≠ 0 ∧ …
    have H (b hb) := (M.input facts sh (M.level facts sh ht hg _ le_rfl) (Nat.mod_lt _ (by decide)).le (served b hb).2.2.1 _
      (Nat.le_add_right _ (o + e * vm_outputs)) e he)
    --> H : ∀ b < 2, ∀ i < sp_chi n, Cg p (Tree.run n C (warm n C y (vm_extra n (vm_task (machine n p C).X.n o))) (tree 4096 (vm_output o / 8 / 4096 ^ b % 4096)) e i) (vm_input (machine n p C) (fbefore (vm_memory (machine n p C) (vm_task (machine n p C).X.n o) g) (vm_base (vm_last n (vm_task n o)) + (o + e * vm_outputs))) (vm_out n o b) e i)
    refine .cast ?_ (congrArg _ ((if_pos (lt_add_one _)).symm.trans (M.word R (digit_lt ho he) (lt_add_one _))))
    --> ⊢ Cg p … (vm_cell (machine n p C) (vm_task (machine n p C).X.n o) g (fbefore (vm_memory (machine n p C) (vm_task (machine n p C).X.n o) g) …) (vm_who (vm_last (machine n p C).X.n (vm_task (machine n p C).X.n o))) (vm_last (machine n p C).X.n (vm_task (machine n p C).X.n o)) (o + e * vm_outputs))
    simp +decide only [vm_cell, vm_mix, (yes R).1, (yes R).2.1, false_and, if_false, if_true, digit ho, mine, extra, ← (served 0 two_pos).2.2.2]
    --> ⊢ Cg p (∑ x ∈ range (sp_chi n), Tree.run n C (warm n C y (vm_extra n (vm_task n o))) (side o 0) e x * Tree.run n C (warm n C y (vm_extra n (vm_task n o))) (side o 1) e x) (vm_inner (field n p) (vm_input (machine n p C) (fbefore (vm_memory (machine n p C) (vm_task n o) g) (vm_base (vm_last n (vm_task n o)) + (o + e * vm_outputs)))) e o)
    exact .mod (.range fun i hi => (H 0 two_pos i hi).mod.times (H 1 one_lt_two i hi).mod)
  --> ⊢ (∑ i ∈ range 8, ∑ i_1 ∈ range (machine n p C).X.R, ∑ i_2 ∈ range vm_outputs, if vm_mine (machine n p C).X.n i i_1 i_2 = 1 then ↑z ^ (vm_output i_2 % 4) * ∑ i ∈ range (sp_chi n), Tree.run n C (warm n C y (extra n i_2)) (side i_2 0) i_1 i * Tree.run n C (warm n C y (extra n i_2)) (side i_2 1) i_1 i else 0) = ∑ j ∈ range 3, …
  simp only [vm_mine, one_ne_zero.ite_eq_left_iff, wanted, sum_filter, mul_sum, sum_comm (t := range vm_outputs)]
  refine sum_congr rfl fun o ho => ?_
  --> o : ℕ;  ho : o ∈ range vm_outputs
  --> ⊢ (∑ x ∈ range 8, ∑ x_1 ∈ range (en_states n), if vm_task n o = x ∧ (vm_output o % 8 < 4 ∨ x_1 = 0) then ∑ i ∈ range (sp_chi n), ↑z ^ (vm_output o % 4) * (Tree.run n C (warm n C y (extra n o)) (side o 0) x_1 i * Tree.run n C (warm n C y (extra n o)) (side o 1) x_1 i) else 0) = ∑ x ∈ range 3, ↑z ^ x * if vm_wanted n (vm_output o / 2 ^ 27) = 1 ∧ vm_output o % 4 = x then inner n C y o else 0
  have : vm_task n o < 8 ↔ vm_wanted n (vm_output o / 2 ^ 27) = 1 := by have := served o (mem_range.1 ho) 0 two_pos; clear * - this; /-> this : if vm_wanted n (vm_output o / 2 ^ 27) = 1 then vm_task n o < 8 ∧ vm_served n (vm_task n o) o 0 ≠ 0 ∧ vm_extra n (vm_task n o) = vm_extra n (vm_plain (vm_output o / 2 ^ 27)) else vm_task n o = 8 -/ grind
  have lt : ∀ o ∈ range vm_outputs, vm_output o % 4 < 3 := by decide +kernel
  by_cases h : vm_output o % 8 < 4 <;> simp [ite_and, inner, rows, h, this, lt o ho, ← mul_sum, (facts.2.2.2.1 n ok.N.lt).1]

end Vm
end

section -- Vm.Words
/-! Trees as matrices. -/
namespace Vm
open Finset Matrix Numerics Spin
set_option maxHeartbeats 100000

def Tree.op (op a : ℕ) (x : Tree) := cons op a 0 0 x nil

def Tree.add : Tree → Tree → Tree
  | nil, u => u
  | cons op a s d x r, u => cons op a s d x (r.add u)

def Tree.scale (state : Bool) (k : ℕ) : Tree → Tree
  | nil => nil
  | cons op a s d x r => cons op a (cond state (k + s * 128 + 1) s) (cond state d (k + d * 128 + 1)) x (r.scale state k)

abbrev Ix (n : ℕ) := Fin (sp_chi n)
abbrev St (n : ℕ) := Fin (en_states n)

variable (n : ℕ) (C : en_Cert) (r : ℕ)

structure Vec (t : Tree) (A : Matrix (Ix n) (Ix n) ℝ) : Prop where
  eq : ∀ e (i k : Ix n), t.run n C (warm n C (unit k) r) e i = A i k

structure Arr (t : Tree) (A : Matrix (Ix n × St n) (Ix n) ℝ) : Prop where
  eq : ∀ (e : St n) (i k : Ix n), t.run n C (warm n C (unit k) r) e i = A (i, e) k

structure Word (k : ℕ) {m} (d : Fin m → ℝ) : Prop where
  lt : k < 128
  eq : ∀ i : Fin m, sp_real (vm_diagonal n k i) = d i

def Scalar (k : ℕ) (x : ℝ) := Word n k fun _ : Ix n => x
def Tensor (a : ℕ) (T : St n → Matrix (Ix n) (Ix n) ℝ) := ∀ (e : St n) (k i : Ix n), (tensor C a).val e k i = T e k i
def Square (a : ℕ) (B : Matrix (Ix n) (Ix n) ℝ) := ∀ k i : Ix n, square n C a k i = B k i

variable {n C} {t u : Tree} {a k e i r j : ℕ} {g : ℕ → ℝ} {x : ℝ} {d : Ix n → ℝ} {A B : Matrix (Ix n) (Ix n) ℝ}
  {P Q : Matrix (Ix n × St n) (Ix n) ℝ} {T : St n → Matrix (Ix n) (Ix n) ℝ}

theorem run_op : (t.op k a).run n C g e i = if k = 7 then g i else act n C k a (t.run n C g) e i := by simp [Tree.op, Tree.run, weight_zero]

theorem run_add : (t.add u).run n C g e i = t.run n C g e i + u.run n C g e i := by induction t <;> simp [Tree.add, Tree.run, add_assoc, *]

theorem run_scale {b} (h : k < 128) : (t.scale b k).run n C g e i = sp_real (vm_diagonal n k (cond b e i)) * t.run n C g e i := by
  induction t <;> simp only [Tree.scale, Tree.run, mul_zero, *]
  --> x_ih✝ : Tree.run n C g (Tree.scale b k x✝) e i = sp_real (vm_diagonal n k (bif b then e else i)) * Tree.run n C g x✝ e i
  --> r_ih✝ : Tree.run n C g (Tree.scale b k r✝) e i = sp_real (vm_diagonal n k (bif b then e else i)) * Tree.run n C g r✝ e i
  --> ⊢ weight n e (bif b then k + s✝ * 128 + 1 else s✝) * (weight n i (bif b then d✝ else k + d✝ * 128 + 1) * if op✝ = 7 then g i else act n C op✝ a✝ (Tree.run n C g x✝) e i) + … * Tree.run n C g r✝ e i = sp_real (vm_diagonal n k (bif b then e else i)) * (weight n e s✝ * (weight n i d✝ * if op✝ = 7 then g i else act n C op✝ a✝ (Tree.run n C g x✝) e i) + Tree.run n C g r✝ e i)
  cases b <;> simp only [cond, weight_succ h] <;> ring

section
attribute [local simp] run_op run_add act Matrix.mul_apply Matrix.one_apply diagonal_apply blockDiagonal_apply Fintype.sum_prod_type_right sum_range onX onE cols

theorem Vec.congr (h : Vec n C r t A) (e : A = B) : Vec n C r t B := e ▸ h
theorem Arr.congr (h : Arr n C r t P) (e : P = Q) : Arr n C r t Q := e ▸ h
theorem Vec.probe (n C) : Vec n C (vm_extra n 1) (.op 7 0 .nil) 1 := ⟨by simp [vm_extra, warm, unit, Fin.val_inj]⟩
theorem Vec.add (h : Vec n C r t A) (k : Vec n C r u B) : Vec n C r (t.add u) (A + B) := ⟨by simp [h.1, k.1]⟩
theorem Arr.add (h : Arr n C r t P) (k : Arr n C r u Q) : Arr n C r (t.add u) (P + Q) := ⟨by simp [h.1, k.1]⟩
theorem Scalar.vec (w : Scalar n k x) (h : Vec n C r t A) : Vec n C r (t.scale false k) (x • A) := ⟨by simp [run_scale w.1, w.2, h.1]⟩
theorem Scalar.arr (w : Scalar n k x) (h : Arr n C r t P) : Arr n C r (t.scale false k) (x • P) := ⟨by simp [run_scale w.1, w.2, h.1]⟩
theorem Word.vec (w : Word n k d) (h : Vec n C r t A) : Vec n C r (t.scale false k) (diagonal d * A) := ⟨by simp [run_scale w.1, w.2, h.1]⟩
theorem Word.arr (w : Word n k d) (h : Arr n C r t P) : Arr n C r (t.scale false k) (onX (St n) (diagonal d) * P) := ⟨by simp [run_scale w.1, w.2, h.1]⟩

theorem Word.state {d : St n → ℝ} (w : Word n k d) (h : Arr n C r t P) : Arr n C r (t.scale true k) (onE (Ix n) (diagonal d) * P) :=
  ⟨by simp [run_scale w.1, w.2, h.1]⟩

theorem Tensor.pass (w : Tensor n C a T) (h : Arr n C r t P) : Arr n C r (t.op 0 a) (blockDiagonal T * P) := ⟨by simp [w _, h.1]⟩
theorem Tensor.spread (w : Tensor n C a T) (h : Vec n C r t A) : Arr n C r (t.op 1 a) (cols T * A) := ⟨by simp [w _, h.1]⟩
theorem Tensor.gather (w : Tensor n C a fun e => (T e)ᵀ) (h : Arr n C r t P) : Vec n C r (t.op 2 a) ((cols T)ᵀ * P) := ⟨by simp [w _, h.1]⟩
theorem Square.arr (w : Square n C a B) (h : Arr n C r t P) : Arr n C r (t.op 4 a) (onX (St n) B * P) := ⟨by simp [w _, h.1]⟩
theorem Square.vec (w : Square n C a B) (h : Vec n C r t A) : Vec n C r (t.op 5 a) (B * A) := ⟨by simp [w _, h.1]⟩
theorem Arr.kron (h : Arr n C r t P) (a) : Arr n C r (t.op 3 a) (onE (Ix n) (of fun e e' : St n => product n a e e') * P) := ⟨by simp [h.1]⟩

theorem Vec.shared (h : Vec n C r t A) (l : C.N.layout % 5 = 4) : Vec n C r (t.op 1 4) (of (fun k i : Ix n => C.N.val 0 k i) * A) :=
  ⟨fun e => by simp [tensor, C.N.val_shared l e, h.1]⟩

theorem Vec.diag (h : Vec n C (vm_extra n j) t A) (o) (k : Vec n C (vm_extra n j) u B) (i : Ix n)
    (e : (vm_plain (vm_output o / 2 ^ 27) = 0 ↔ j = 0) ∧ side o 0 = t ∧ side o 1 = u ∧ ¬vm_output o % 8 < 4 := by decide +kernel) :
    inner n C (unit i) o = (Aᵀ * B) i i := by simp [inner, rows, e.2, show extra n o = vm_extra n j from if_congr e.1 rfl rfl, h.1, k.1]

theorem Arr.diag (h : Arr n C (vm_extra n j) t P) (o) (k : Arr n C (vm_extra n j) u Q) (i : Ix n)
    (e : (vm_plain (vm_output o / 2 ^ 27) = 0 ↔ j = 0) ∧ side o 0 = t ∧ side o 1 = u ∧ vm_output o % 8 < 4 := by decide +kernel) :
    inner n C (unit i) o = (Pᵀ * Q) i i := by simp [inner, rows, e.2, show extra n o = vm_extra n j from if_congr e.1 rfl rfl, h.1, k.1]

theorem Vec.out (h : Vec n C (vm_extra n j) t A) (o) (k : Vec n C (vm_extra n j) u B)
    (e : (vm_plain (vm_output o / 2 ^ 27) = 0 ↔ j = 0) ∧ side o 0 = t ∧ side o 1 = u ∧ ¬vm_output o % 8 < 4 := by decide +kernel) :
    tr n C o = trace (Aᵀ * B) := (sum_range _).trans (sum_congr rfl fun i _ => h.diag o k i e)

theorem Arr.out (h : Arr n C (vm_extra n j) t P) (o) (k : Arr n C (vm_extra n j) u Q)
    (e : (vm_plain (vm_output o / 2 ^ 27) = 0 ↔ j = 0) ∧ side o 0 = t ∧ side o 1 = u ∧ vm_output o % 8 < 4 := by decide +kernel) :
    tr n C o = trace (Pᵀ * Q) := (sum_range _).trans (sum_congr rfl fun i _ => h.diag o k i e)

end

theorem real_word (x : ℕ) (h : x = k + a * 128 ∧ k < 128 ∧ a < 2 ^ 56) : sp_real x = (a - 2 ^ 55) / 2 ^ k := by
  simp only [sp_real, h.1, digit h.2.1, Nat.mod_eq_of_lt h.2.2]; /-> ⊢ (↑a - ↑(2 ^ 55)) / 2 ^ k = (↑a - 2 ^ 55) / 2 ^ k -/ norm_num

theorem minus : Scalar n 0 (-1) := ⟨by decide, by norm_num [vm_diagonal, sp_real]⟩
theorem two : Scalar n 1 2 := ⟨by decide, by norm_num [vm_diagonal, sp_real]⟩

theorem Vec.sub (h : Vec n C r t A) (k : Vec n C r u B) : Vec n C r (t.add (u.scale false 0)) (A - B) := (h.add (minus.vec k)).congr (by module)
theorem Arr.sub (h : Arr n C r t P) (k : Arr n C r u Q) : Arr n C r (t.add (u.scale false 0)) (P - Q) := (h.add (minus.arr k)).congr (by module)

structure Words (C : en_Cert) (c : Full (St n) (Ix n)) : Prop where
  (ig : Scalar n 2 c.ig) (s : Word n 4 c.s) (rho : Word n 5 c.rho) (m : Word n 6 c.m) (d : Word n 7 c.d)
  (lam : Scalar n 8 c.lam) (lam0 : Scalar n 9 c.lam0) (lam1 : Scalar n 10 c.lam1) (η : Scalar n 11 c.η) (t : Scalar n 12 c.t)
  (w0 : Scalar n 13 c.w0) (w1 : Scalar n 14 c.w1) (w2 : Scalar n 15 c.w2) (w3 : Scalar n 16 c.w3) (w4 : Scalar n 17 c.w4)
  (w : Word n 18 c.w) (mu : Word n 19 c.mu) (nu : Word n 20 c.nu)
  (Fx : Tensor n C 0 c.Fx) (Fp : Tensor n C 1 c.Fp) (Wx : Tensor n C 7 c.Wx) (Wp : Tensor n C 8 c.Wp) (NE : Tensor n C 4 fun _ => c.N)
  (FxT : Tensor n C 0 fun e => (c.Fx e)ᵀ) (FpT : Tensor n C 1 fun e => (c.Fp e)ᵀ) (WxT : Tensor n C 2 fun e => (c.Wx e)ᵀ) (WpT : Tensor n C 3 fun e => (c.Wp e)ᵀ)
  NT : c.Nᵀ = c.N
  N : ∀ {r t A}, Vec n C r t A → Vec n C r (t.op 1 4) (c.N * A)
  K : ∀ {r t P}, Arr n C r t P → Arr n C r (t.op 3 1) (onE (Ix n) c.K * P)
  Γ : ∀ {r t P}, Arr n C r t P → Arr n C r ((t.op 3 0).add (t.scale false 3)) (c.Γ * P)
  F0 : Square n C vm_corners (∑ e, c.v e • c.Fx e)

theorem words (ok : C.Ok n) (gam : sp_gam n < 27) : Words C (full n C.Fx.val C.Fp.val C.Wx.val C.Wp.val C.N.val) := by
  have l : C.N.layout % 5 = 4 := by have := ok.layouts; /-> this : C.Fx.layout = 5 * n ∧ C.Fp.layout = 5 * n + 1 ∧ C.Wx.layout = 5 * n + 2 ∧ C.Wp.layout = 5 * n + 3 ∧ C.N.layout = 5 * n + 4 -/ omega
  have lt := Nat.pow_lt_pow_right (a := 4) (by decide) gam
  --> lt : 4 ^ sp_gam n < 4 ^ 27
  have inv : Scalar n 3 (4 ^ sp_gam n)⁻¹ := ⟨by decide, fun _ =>
    (real_word (k := 2 * sp_gam n) (a := 2 ^ 55 + 1) _ (by simp +decide only [vm_diagonal, if_true, if_false]; grind)).trans (by norm_num [pow_mul])⟩
  constructor
  --> ⊢ Scalar n 2 (full n C.Fx.val C.Fp.val C.Wx.val C.Wp.val C.N.val).ig
  case ig => exact ⟨by decide, fun _ => (real_word (k := 0) (a := 2 ^ 55 + 4 ^ sp_gam n) _
    (by simp +decide only [vm_diagonal, if_true, if_false]; grind)).trans (by norm_num [full, arrays, model])⟩
  --> ⊢ Word n 4 (full n C.Fx.val C.Fp.val C.Wx.val C.Wp.val C.N.val).s
  case s =>
    refine ⟨by decide, fun i => .trans ?_ (neg_one_pow_eq_pow_mod_two _).symm⟩
    --> i : Fin (sp_chi n)  ⊢ sp_real (vm_diagonal n 4 ↑i) = (-1) ^ (sp_neg n ↑i % 2)
    obtain e | e := (sp_neg n i).mod_two_eq_zero_or_one <;> norm_num [vm_diagonal, sp_real, e]
  case Fx | Fp | WxT | WpT => exact fun _ _ _ => rfl
  case Wx => exact fun _ _ _ => ok.Wx.val_T ..
  case Wp => exact fun _ _ _ => ok.Wp.val_T ..
  case NE => exact fun e _ _ => congrFun₂ (C.N.val_shared l e) ..
  case FxT => exact fun _ _ _ => C.Fx.val_symm ok.modes.1 ..
  case FpT => exact fun _ _ _ => C.Fp.val_symm ok.modes.2.1 ..
  case NT => exact ext fun _ _ => C.N.val_symm ok.modes.2.2.2.2 ..
  case N => exact fun h => h.shared l
  case K => exact fun h => h.kron 1
  case Γ => exact fun h => ((h.kron 0).add (inv.arr h)).congr (by
    --> t✝ : Tree;  P✝ : Matrix (Ix n × St n) (Ix n) ℝ;  h : Arr n C r✝ t✝ P✝
    --> ⊢ onE (Ix n) (of fun e e' => product n 0 ↑e ↑e') * P✝ + (4 ^ sp_gam n)⁻¹ • P✝ = ….Γ * P✝
    rw [Arrays.Γ, show (full n ..).Gam = of (fun e e' : St n => product n 0 e e') + _ from rfl]
    --> ⊢ … = onE (Ix n) ((of fun e e' => product n 0 ↑e ↑e') + (4 ^ sp_gam n)⁻¹ • 1) * P✝
    simp [onE, kronecker_add, kronecker_smul, Matrix.add_mul])
  case F0 =>
    --> ⊢ Square n C vm_corners (∑ e, ….v e • (full n C.Fx.val C.Fp.val C.Wx.val C.Wp.val C.N.val).Fx e)
    have e (i : St n) : weight n i vm_vacuum = (model n).v i := by
      rw [weight, weight, weight]; /-> ⊢ (if vm_vacuum = 0 then 1 else sp_real (vm_diagonal n ((vm_vacuum - 1) % 128) ↑i) * if (vm_vacuum - 1) / 128 = 0 then 1 else sp_real (vm_diagonal n (((vm_vacuum - 1) / 128 - 1) % 128) ↑i) * if ((vm_vacuum - 1) / 128 - 1) / 128 = 0 then 1 else sp_real (vm_diagonal n ((((vm_vacuum - 1) / 128 - 1) / 128 - 1) % 128) ↑i) * weight n (↑i) ((((vm_vacuum - 1) / 128 - 1) / 128 - 1) / 128)) = (model n).v i -/ simp [vm_vacuum, weight_zero, vm_diagonal, model, prod_range_succ, mul_assoc]
    simp [Square, square, e, sum_range, Matrix.sum_apply, full, arrays]
  --> ⊢ Word n 5 (full n C.Fx.val C.Fp.val C.Wx.val C.Wp.val C.N.val).rho
  all_goals exact ⟨by decide, fun i => by simp only [vm_diagonal, i.2, if_true]; rfl⟩

variable (n C) (hj : j < 5)

theorem copy : Square n C 10 1 := by simp [Square, square, vm_corners, vm_top, one_apply, Fin.val_inj]

include hj

theorem gram_words : Word n (25 + j) (fun i : Ix n => sp_real (gp_left n j i)) ∧ Word n (30 + j) (fun i : Ix n => sp_real (gp_right n j i)) ∧
    Word n (35 + j) (fun i : Ix n => sp_real (gp_centre n j i)) ∧ Scalar n (40 + j) (sp_real (gp_price n j)) ∧
    Scalar n (45 + j) (sp_real (gp_eps n j)) ∧ ∀ t < 3, Scalar n (50 + 5 * t + j) (sp_real (gp_root n j (gp_order n j - 3 + t))) := by
  refine ⟨?_, ?_, ?_, ?_, ?_, fun t ht => ?_⟩ <;> refine ⟨by omega, fun i => congrArg _ ?_⟩ <;> simp only [vm_diagonal, i.2, if_true] <;>
    interval_cases j <;> first | interval_cases t <;> rfl | rfl

theorem corners : Square n C (2 * j) (Gap.boost n j) ∧ Square n C (2 * j + 1) (Gap.boost n j)ᵀ := by
  simp only [Square, square, vm_corners, vm_top, vm_corner, Gap.boost, transpose_apply, of_apply, Nat.mul_add_div two_pos, Nat.mul_div_right _ two_pos]
  grind

end Vm
end

section -- Vm.Circuit
/-! The outputs of the circuit are the traces of the certificate. This follows exp/vm/circuit.py. -/
namespace Vm
open Finset Matrix Numerics Spin Spin.Pf
set_option maxHeartbeats 100000

section
variable {E I : Type} [Fintype E] [Fintype I] [DecidableEq E] [DecidableEq I] (K : Matrix E E ℝ) (L R : Matrix I I ℝ) (v : E → ℝ)

theorem onE_T : (onE I K)ᵀ = onE I Kᵀ := by simp [onE, kron_T]
theorem onX_T : (onX E L)ᵀ = onX E Lᵀ := by simp [onX, kron_T]
theorem onX_mul : onX E (L * R) = onX E L * onX E R := by simp [onX, ← mul_kronecker_mul]
theorem onE_onX (P : Matrix (I × E) I ℝ) : onE I K * (onX E L * P) = onX E L * (onE I K * P) := by simp [onE, onX, kron_mul]
theorem onE_sub (K') : onE I (K - K') = onE I K - onE I K' := ext fun _ _ => mul_sub ..

theorem onE_diagonal : onE I (diagonal v) = blockDiagonal (v · • 1) := by simp [onE, kronecker_diagonal]

theorem form_vac (A : E → Matrix I I ℝ) : form (onE I (vecMulVec v v)) (onX E L * cols A * R) = form 1 (L * (∑ e, v e • A e) * R) := by
  let V : Matrix I (I × E) ℝ := .of fun i q => if i = q.1 then v q.2 else 0
  obtain ⟨h1, h2, h3⟩ : onE I (vecMulVec v v) = Vᵀ * V ∧ ∑ e, v e • A e = V * cols A ∧ L * V = V * onX E L := by
    simp [← Matrix.ext_iff, V, Matrix.mul_apply, onE, onX, cols, Matrix.one_apply, vecMulVec_apply, Fintype.sum_prod_type, Matrix.sum_apply, eq_comm, mul_comm]
  rw [h1, h2, ← Matrix.mul_assoc L, h3]
  --> ⊢ form (Vᵀ * V) (onX E L * cols A * R) = form 1 (V * onX E L * cols A * R)
  simp only [form, transpose_mul, Matrix.mul_assoc, Matrix.mul_one]

end

local macro "expand" "[" l:Lean.Parser.Tactic.simpLemma,* "]" : tactic => `(tactic|
  simp only [form, Matrix.mul_assoc, Matrix.mul_one, Matrix.one_mul, Matrix.mul_add, Matrix.add_mul, Matrix.mul_sub, Matrix.sub_mul, Matrix.mul_smul,
    Matrix.smul_mul, transpose_mul, transpose_add, transpose_sub, transpose_smul, transpose_one, transpose_transpose, diagonal_transpose, onX_mul, onX_T,
    onE_T, onE_onX, Arrays.S, Arrays.ρ, Arrays.fx, Arrays.wx, Arrays.Γ, Gap.diag, trace_add, trace_sub, trace_smul, smul_eq_mul, $l,*])

theorem no_boost {n j} (h : gp_top n j = 0) : Gap.boost n j = 1 := by ext; /-> i✝ j✝ : Fin (sp_chi n)  ⊢ Gap.boost n j i✝ j✝ = 1 i✝ j✝ -/ simp [Gap.boost, h, one_apply]

namespace Words
variable {n j r : ℕ} {C : en_Cert} {c : Full (St n) (Ix n)} {u : Tree} {A : Matrix (Ix n) (Ix n) ℝ} (W : Words C c)
include W

theorem symm (e) : (c.Fx e)ᵀ = c.Fx e ∧ (c.Fp e)ᵀ = c.Fp e :=
  ⟨ext fun k i => (W.FxT e k i).symm.trans (W.Fx e k i), ext fun k i => (W.FpT e k i).symm.trans (W.Fp e k i)⟩

theorem fe (h : Vec n C r u A) : Arr n C r ((u.op 1 1).add (((u.op 1 0).op 3 1).scale false 0)) (c.fe * A) :=
  ((W.Fp.spread h).sub (W.K (W.Fx.spread h))).congr (by expand [Arrays.fe])

theorem eigen (KT : c.Kᵀ = c.K) :
    (∀ i : Ix n, c.s i * ∑ o ∈ range 3, inner n C (unit i) o = c.rayleigh i i) ∧ ∑ o ∈ range 6, tr n C (3 + o) = trace c.res := by
  have g := Vec.probe n C
  --> g : Vec n C (vm_extra n 1) (Tree.op 7 0 Tree.nil) 1
  have s := W.s
  --> s : Word n 4 c.s
  have N {r t P} (h : Arr n C r t P) : Arr n C r _ (onX (St n) c.N * (onX (St n) c.S * P)) := (W.NE.pass (s.arr h)).congr (by rw [← kronecker_one]; /-> r : ℕ;  t : Tree;  P : Matrix (Ix n × St n) (Ix n) ℝ;  h : Arr n C r t P  ⊢ kroneckerMap (fun x1 x2 => x1 * x2) c.N 1 * (onX (St n) (diagonal c.s) * P) = onX (St n) c.N * (onX (St n) c.S * P) -/ rfl)
  --> N : ∀ {r : ℕ} {t : Tree} {P : Matrix (Ix n × St n) (Ix n) ℝ}, Arr n C r t P → Arr n C r (Tree.op 0 4 (Tree.scale false 4 t)) (onX (St n) c.N * (onX (St n) c.S * P))
  have e : Vec n C _ _ c.e := (W.N (s.vec (W.N g))).congr (by expand [Arrays.e, W.NT])
  --> e : Vec n C (vm_extra n 1) (Tree.op 1 4 (Tree.scale false 4 (Tree.op 1 4 (Tree.op 7 0 Tree.nil)))) c.e
  have x := N (N (W.Fx.spread g))
  --> x : Arr n C (vm_extra n 1) (Tree.op 0 4 (Tree.scale false 4 (Tree.op 0 4 (Tree.scale false 4 (Tree.op 1 0 (Tree.op 7 0 Tree.nil)))))) (onX (St n) c.N * (onX (St n) c.S * (onX (St n) c.N * (onX (St n) c.S * (cols c.Fx * 1)))))
  have Y : Vec n C _ _ (c.r0 + c.lam0 • c.e) := ((W.FxT.gather (s.arr ((N (N (W.Fp.spread g))).sub (W.K x)))).add (W.FpT.gather (s.arr x))).congr
    (by expand [Arrays.r0, Arrays.e, Arrays.fe, W.NT, KT]; abel)
  have r0 : Vec n C _ _ c.r0 := (Y.sub (W.lam0.vec e)).congr (by simp)
  have U : Arr n C _ _ (c.rx + c.lam1 • c.ux) := (W.w.state <| W.Fp.pass <| s.arr <| N <| W.Fp.pass <| s.arr <| N <| W.Fp.spread g).congr
    (by expand [Arrays.rx, sub_add_cancel, onE_diagonal, onX_cols, each_cols, W.NT])
  --> U : Arr n C (vm_extra n 1) (Tree.scale true 18 (Tree.op 0 1 (Tree.scale false 4 (Tree.op 0 4 (Tree.scale false 4 (Tree.op 0 1 (Tree.scale false 4 (Tree.op 0 4 (Tree.scale false 4 (Tree.op 1 1 (Tree.op 7 0 Tree.nil))))))))))) (c.rx + c.lam1 • c.ux)
  have ux : Arr n C _ _ c.ux := (N (W.Fx.spread (s.vec (W.N g)))).congr (by expand [Arrays.ux, W.NT])
  --> ux : Arr n C (vm_extra n 1) (Tree.op 0 4 (Tree.scale false 4 (Tree.op 1 0 (Tree.scale false 4 (Tree.op 1 4 (Tree.op 7 0 Tree.nil)))))) c.ux
  have rx : Arr n C _ _ c.rx := (U.sub (W.lam1.arr ux)).congr (by simp)
  --> rx : Arr n C (vm_extra n 1) ((Tree.scale true 18 (Tree.op 0 1 (Tree.scale false 4 (Tree.op 0 4 (Tree.scale false 4 (Tree.op 0 1 (Tree.scale false 4 (Tree.op 0 4 (Tree.scale false 4 (Tree.op 1 1 (Tree.op 7 0 Tree.nil))))))))))).add (Tree.scale false 0 (Tree.scale false 10 (Tree.op 0 4 (Tree.scale false 4 (Tree.op 1 0 (Tree.scale false 4 (Tree.op 1 4 (Tree.op 7 0 Tree.nil))))))))) c.rx
  have re : Arr n C _ _ c.re := (W.lam1.arr ((W.K ux).sub (N (W.Fp.spread (s.vec (W.N g)))))).congr
    (by expand [Arrays.re, Arrays.ux, Arrays.ue, Arrays.fe, W.NT]; /-> ⊢ c.lam1 • (onX (St n) c.N * (onX (St n) (diagonal c.s) * (onE (Ix n) c.K * (cols c.Fx * (diagonal c.s * c.N)))) - onX (St n) c.N * (onX (St n) (diagonal c.s) * (cols c.Fp * (diagonal c.s * c.N)))) = -c.lam1 • (onX (St n) c.N * (onX (St n) (diagonal c.s) * (cols c.Fp * (diagonal c.s * c.N))) - onX (St n) c.N * (onX (St n) (diagonal c.s) * (onE (Ix n) c.K * (cols c.Fx * (diagonal c.s * c.N))))) -/ module)
  --> re : Arr n C (vm_extra n 1) (Tree.scale false 10 ((Tree.op 3 1 (Tree.op 0 4 (Tree.scale false 4 (Tree.op 1 0 (Tree.scale false 4 (Tree.op 1 4 (Tree.op 7 0 Tree.nil))))))).add (Tree.scale false 0 (Tree.op 0 4 (Tree.scale false 4 (Tree.op 1 1 (Tree.scale false 4 (Tree.op 1 4 (Tree.op 7 0 Tree.nil))))))))) c.re
  have rp : Arr n C _ _ c.rp := s.arr ((W.K rx).add re)
  have Fr := W.Fp.pass rp
  have q := s.vec r0
  simp only [sum_range_succ, sum_range_zero]
  --> ⊢ (∀ (i : Ix n), c.s i * (0 + inner n C (unit ↑i) 0 + inner n C (unit ↑i) 1 + inner n C (unit ↑i) 2) = c.rayleigh i i) ∧ 0 + tr n C (3 + 0) + tr n C (3 + 1) + tr n C (3 + 2) + tr n C (3 + 3) + tr n C (3 + 4) + tr n C (3 + 5) = c.res.trace
  refine ⟨fun i => ?_, ?_⟩
  --> i : Ix n
  --> ⊢ c.s i * (0 + inner n C (unit ↑i) 0 + inner n C (unit ↑i) 1 + inner n C (unit ↑i) 2) = c.rayleigh i i
  · rw [U.diag 0 rp i, Y.diag 1 (minus.vec (W.t.vec q)) i, Y.diag 2 (minus.vec (W.η.vec (s.vec e))) i, Full.rayleigh, Arrays.S, diagonal_mul]
    --> ⊢ c.s i * (0 + ((c.rx + c.lam1 • c.ux)ᵀ * c.rp) i i + ((c.r0 + c.lam0 • c.e)ᵀ * -1 • c.t • (diagonal c.s * c.r0)) i i + ((c.r0 + c.lam0 • c.e)ᵀ * -1 • c.η • (diagonal c.s * c.e)) i i) = c.s i * ((c.rx + c.lam1 • c.ux)ᵀ * c.rp - (c.r0 + c.lam0 • c.e)ᵀ * diagonal c.s * (c.t • c.r0 + c.η • c.e)) i i
    expand [Matrix.sub_apply, Matrix.add_apply, Matrix.smul_apply]; ring
  --> ⊢ 0 + tr n C (3 + 0) + tr n C (3 + 1) + tr n C (3 + 2) + tr n C (3 + 3) + tr n C (3 + 4) + tr n C (3 + 5) = c.res.trace
  · rw [(W.Fx.spread q).out 3 (W.w0.arr (W.Γ (W.Fx.spread q))), (W.fe q).out 4 (W.w0.arr (W.ig.arr (W.fe q))), Fr.out 5 (W.w1.arr (W.nu.state Fr)),
      r0.out 6 (W.w3.vec r0), rx.out 7 (W.w3.arr (W.Γ rx)), re.out 8 (W.w3.arr (W.ig.arr re))]
    --> ⊢ 0 + ((cols c.Fx * (diagonal c.s * c.r0))ᵀ * c.w0 • (c.Γ * (cols c.Fx * (diagonal c.s * c.r0)))).trace + ((c.fe * (diagonal c.s * c.r0))ᵀ * c.w0 • c.ig • (c.fe * (diagonal c.s * c.r0))).trace + ((blockDiagonal c.Fp * c.rp)ᵀ * c.w1 • (onE (Ix n) (diagonal c.nu) * (blockDiagonal c.Fp * c.rp))).trace + (c.r0ᵀ * c.w3 • c.r0).trace + (c.rxᵀ * c.w3 • (c.Γ * c.rx)).trace + (c.reᵀ * c.w3 • c.ig • c.re).trace = c.res.trace
    expand [Full.res, Full.ωF]; ring

theorem zipper : ∑ o ∈ range 6, tr n C (9 + o) = trace c.one ∧ tr n C 15 = trace (form c.Γ (c.wx * diagonal c.d)) := by
  have g := Vec.probe n C
  --> g : Vec n C (vm_extra n 1) (Tree.op 7 0 Tree.nil) 1
  have x := W.s.arr (W.K (W.Wx.spread (W.rho.vec g)))
  --> x : Arr n C (vm_extra n 1) (Tree.scale false 4 (Tree.op 3 1 (Tree.op 1 7 (Tree.scale false 5 (Tree.op 7 0 Tree.nil))))) (onX (St n) (diagonal c.s) * (onE (Ix n) c.K * (cols c.Wx * (diagonal c.rho * 1))))
  have vp : Arr n C _ _ c.vp := x.congr (by rw [onX, onE, kron_mul]; /-> ⊢ kroneckerMap (fun x1 x2 => x1 * x2) (diagonal c.s * 1) (1 * c.K) * (cols c.Wx * (diagonal c.rho * 1)) = c.vp -/ expand [Full.vp, Full.Sg])
  --> vp : Arr n C (vm_extra n 1) (Tree.scale false 4 (Tree.op 3 1 (Tree.op 1 7 (Tree.scale false 5 (Tree.op 7 0 Tree.nil))))) c.vp
  have ve : Arr n C _ _ c.ve := ((W.s.arr (W.Wp.spread (W.rho.vec g))).sub x).congr (by expand [Full.ve, Arrays.we])
  --> ve : Arr n C (vm_extra n 1) ((Tree.scale false 4 (Tree.op 1 8 (Tree.scale false 5 (Tree.op 7 0 Tree.nil)))).add (Tree.scale false 0 (Tree.scale false 4 (Tree.op 3 1 (Tree.op 1 7 (Tree.scale false 5 (Tree.op 7 0 Tree.nil))))))) c.ve
  have O := W.s.vec (W.WxT.gather vp)
  --> O : Vec n C (vm_extra n 1) (Tree.scale false 4 (Tree.op 2 2 (Tree.scale false 4 (Tree.op 3 1 (Tree.op 1 7 (Tree.scale false 5 (Tree.op 7 0 Tree.nil))))))) (diagonal c.s * ((cols c.Wx)ᵀ * c.vp))
  have zip {r t P} (h : Arr n C r t P) : Arr n C r _ (onX (St n) c.ρ * blockDiagonal (fun e => c.w e • ((c.Wp e)ᵀ * c.S * c.Fp e)) * P) :=
    (W.rho.arr (W.w.state (W.WpT.pass (W.s.arr (W.Fp.pass h))))).congr
      (by simp only [onE_diagonal, onX, kronecker_one, ← Matrix.mul_assoc, ← blockDiagonal_mul]; /-> r : ℕ;  t : Tree;  P : Matrix (Ix n × St n) (Ix n) ℝ;  h : Arr n C r t P  ⊢ (blockDiagonal fun k => diagonal c.rho * c.w k • 1 * (c.Wp k)ᵀ * diagonal c.s * c.Fp k) * P = (blockDiagonal fun k => c.ρ * c.w k • ((c.Wp k)ᵀ * c.S * c.Fp k)) * P -/ expand [])
  --> zip : ∀ {r : ℕ} {t : Tree} {P : Matrix (Ix n × St n) (Ix n) ℝ}, Arr n C r t P → Arr n C r (Tree.scale false 5 (Tree.scale true 18 (Tree.op 0 3 (Tree.scale false 4 (Tree.op 0 1 t))))) ((onX (St n) c.ρ * blockDiagonal fun e => c.w e • ((c.Wp e)ᵀ * c.S * c.Fp e)) * P)
  have z : Arr n C _ _ (c.δ * c.vp) := ((zip vp).sub (W.rho.arr (W.lam.arr (W.Fx.spread O)))).congr (by expand [Arrays.δ])
  have size := W.Wx.spread (W.d.vec g)
  --> size : Arr n C (vm_extra n 1) (Tree.op 1 7 (Tree.scale false 7 (Tree.op 7 0 Tree.nil))) (cols c.Wx * (diagonal c.d * 1))
  have y := W.FxT.gather (W.rho.arr (W.Γ z))
  have e := W.rho.arr (W.lam.arr (W.fe O))
  simp only [sum_range_succ, sum_range_zero]
  --> ⊢ 0 + tr n C (9 + 0) + tr n C (9 + 1) + tr n C (9 + 2) + tr n C (9 + 3) + tr n C (9 + 4) + tr n C (9 + 5) = c.one.trace ∧ …
  rw [y.out 9 (W.m.vec y), e.out 10 (two.arr (W.ig.arr e)), (zip ve).out 11 (W.w4.arr (W.Γ (zip ve))), ve.out 12 (W.w2.arr (W.mu.state ve)),
    (W.Fp.pass ve).out 13 (W.w2.arr (W.nu.state (W.Fp.pass ve))), z.out 14 (W.Γ z), size.out 15 (W.Γ size)]
  expand [Full.one, Full.ω, Full.ωF, Arrays.L, and_true]; ring

theorem warm (top : gp_top n 0 = 0) : ∀ r, Vec n C r (.op 7 0 .nil) (Gap.poly n c.toArrays 0 r)
  | 0 => .probe n C
  | r + 1 => by
    --> ⊢ Vec n C (r + 1) (Tree.op 7 0 Tree.nil) (Gap.poly n c.toArrays 0 (r + 1))
    have g := warm top r
    --> g : Vec n C r (Tree.op 7 0 Tree.nil) (Gap.poly n c.toArrays 0 r)
    obtain ⟨L, R, -⟩ := gram_words n (j := 0) (by decide)
    --> L : Word n (25 + 0) fun i => sp_real (gp_left n 0 ↑i)
    --> R : Word n (30 + 0) fun i => sp_real (gp_right n 0 ↑i)
    obtain ⟨B, h, e⟩ : ∃ B, Vec n C r slack B ∧ form c.Γ (Gap.scaled n 0 c.fx) * Gap.poly n c.toArrays 0 r = Gap.diag n (gp_right n 0) * B :=
      ⟨_, by exact W.FxT.gather <| W.Γ <| L.arr <| L.arr <| W.Fx.spread <| R.vec g, by expand [Gap.scaled, no_boost top]⟩
    refine ⟨fun _ i k => ?_⟩
    --> i k : Ix n
    --> ⊢ Tree.run n C (Vm.warm n C (unit ↑k) (r + 1)) (Tree.op 7 0 Tree.nil) x✝ ↑i = Gap.poly n c.toArrays 0 (r + 1) i k
    replace g := g.1 0 i k
    --> g : Tree.run n C (Vm.warm n C (unit ↑k) r) (Tree.op 7 0 Tree.nil) 0 ↑i = Gap.poly n c.toArrays 0 r i k
    rw [run_op, if_pos rfl] at g ⊢
    --> g : Vm.warm n C (unit ↑k) r ↑i = Gap.poly n c.toArrays 0 r i k
    --> ⊢ Vm.warm n C (unit ↑k) (r + 1) ↑i = Gap.poly n c.toArrays 0 (r + 1) i k
    rw [Gap.poly, Gap.centred, sub_mul, Gap.metric, ← Arrays.Γ, e]
    --> ⊢ Vm.warm n C (unit ↑k) (r + 1) ↑i = (Gap.diag n (gp_right n 0) * B - Gap.diag n (gp_centre n 0) * Gap.poly n c.toArrays 0 r - sp_real (gp_root n 0 r) • Gap.poly n c.toArrays 0 r) i k
    simp [Vm.warm, h.1, g, Gap.diag]; /-> ⊢ sp_real (gp_right n 0 ↑i) * B i k + (-(sp_real (gp_root n 0 r) * Gap.poly n c.toArrays 0 r i k) + -(sp_real (gp_centre n 0 ↑i) * Gap.poly n c.toArrays 0 r i k)) = sp_real (gp_right n 0 ↑i) * B i k - sp_real (gp_centre n 0 ↑i) * Gap.poly n c.toArrays 0 r i k - sp_real (gp_root n 0 r) * Gap.poly n c.toArrays 0 r i k -/ ring

theorem gram (zero : gp_top n 0 = 0) (hj : j < 5) (top : gp_top n j = 0 ∨ j = 2 ∨ j = 4) (order : gp_order n j - 3 = vm_extra n j) :
    (j = 2 → tr n C 16 = trace (form c.Γ (Gap.scaled n j c.fx))) ∧
    (j < 3 → tr n C (17 + j) = trace (sp_real (gp_eps n j) • form 1 (Gap.scaled n j c.fe))) ∧
    ∀ t < 3, tr n C (20 + 3 * j + t) = trace (sp_real (gp_price n j) • form 1 (Gap.poly n c.toArrays j (vm_extra n j + (t + 1)))) := by
  have g := Vec.probe n C
  --> g : Vec n C (vm_extra n 1) (Tree.op 7 0 Tree.nil) 1
  obtain ⟨L, R, centre, price, eps, root⟩ := gram_words n hj
  --> L : Word n (25 + j) fun i => sp_real (gp_left n j ↑i)
  --> R : Word n (30 + j) fun i => sp_real (gp_right n j ↑i)
  --> centre : Word n (35 + j) fun i => sp_real (gp_centre n j ↑i)
  --> price : Scalar n (40 + j) (sp_real (gp_price n j));  eps : Scalar n (45 + j) (sp_real (gp_eps n j))
  --> root : ∀ t < 3, Scalar n (50 + 5 * t + j) (sp_real (gp_root n j (gp_order n j - 3 + t)))
  obtain ⟨B, BT⟩ := corners n C hj
  --> B : Square n C (2 * j) (Gap.boost n j);  BT : Square n C (2 * j + 1) (Gap.boost n j)ᵀ
  have one (h : ¬(j = 2 ∨ j = 4)) := no_boost (top.resolve_right h)
  --> one : ¬(j = 2 ∨ j = 4) → Gap.boost n j = 1
  have oneT (h) := transpose_eq_one.2 (one h)
  --> oneT : ¬(j = 2 ∨ j = 4) → (Gap.boost n j)ᵀ = 1
  have vec {r a B t A} (S : Square n C a B) (e : ¬(j = 2 ∨ j = 4) → B = 1) (h : Vec n C r t A) : Vec n C r (if j = 2 ∨ j = 4 then t.op 5 a else t) (B * A) := by
    split; /-> h✝ : j = 2 ∨ j = 4  ⊢ Vec n C r (Tree.op 5 a t) (B * A) -/ exacts [S.vec h, by rwa [e ‹_›, one_mul]]
  have arr {r a B t P} (S : Square n C a B) (e : ¬(j = 2 ∨ j = 4) → B = 1) (h : Arr n C r t P) :
      Arr n C r (if j = 2 ∨ j = 4 then t.op 4 a else t) (onX (St n) B * P) := by split; /-> h✝ : j = 2 ∨ j = 4  ⊢ Arr n C r (Tree.op 4 a t) (onX (St n) B * P) -/ exacts [S.arr h, by simpa [e ‹_›, onX]]
  have full {r t A} (h : Vec n C r t A) : Vec n C r _ (form c.Γ (Gap.scaled n j c.fx) * A) :=
    (R.vec <| vec BT oneT <| W.FxT.gather <| W.Γ <| arr B one <| L.arr <| L.arr <| arr BT oneT <| W.Fx.spread <| vec B one <| R.vec h).congr
      (by expand [Gap.scaled])
  have vac {r t A} (h : Vec n C r t A) : Vec n C r _ (form (onE _ (vecMulVec c.v c.v)) (Gap.scaled n j c.fx) * A) :=
    (R.vec <| vec BT oneT <| W.F0.vec <| vec B one <| L.vec <| L.vec <| vec BT oneT <| W.F0.vec <| vec B one <| R.vec h).congr
      (by rw [Gap.scaled, Arrays.fx, form_vac]; /-> r : ℕ;  t : Tree;  A : Matrix (Ix n) (Ix n) ℝ;  h : Vec n C r t A  ⊢ (long) -/ expand [transpose_sum, W.symm])
  have both {r t u A} (h : Vec n C r t (form c.Γ (Gap.scaled n j c.fx) * A)) (k : Vec n C r u (form (onE _ (vecMulVec c.v c.v)) (Gap.scaled n j c.fx) * A)) :
      Vec n C r (if j = 0 then t else if j < 3 then t.add (u.scale false 0) else u)
        (form (onE _ (Gap.metric n c.toArrays j)) (Gap.scaled n j c.fx) * (A : Matrix (Ix n) (Ix n) ℝ)) := by
    obtain _ | _ | _ | j := j
    --> hj : 0 < 5;  top : gp_top n 0 = 0 ∨ 0 = 2 ∨ 0 = 4;  order : gp_order n 0 - 3 = vm_extra n 0
    --> L : Word n (25 + 0) fun i => sp_real (gp_left n 0 ↑i)
    --> R : Word n (30 + 0) fun i => sp_real (gp_right n 0 ↑i)
    --> centre : Word n (35 + 0) fun i => sp_real (gp_centre n 0 ↑i)
    --> price : Scalar n (40 + 0) (sp_real (gp_price n 0));  eps : Scalar n (45 + 0) (sp_real (gp_eps n 0))
    --> root : ∀ t < 3, Scalar n (50 + 5 * t + 0) (sp_real (gp_root n 0 (gp_order n 0 - 3 + t)))
    --> B : Square n C (2 * 0) (Gap.boost n 0);  BT : Square n C (2 * 0 + 1) (Gap.boost n 0)ᵀ
    --> one : ¬(0 = 2 ∨ 0 = 4) → Gap.boost n 0 = 1;  oneT : ¬(0 = 2 ∨ 0 = 4) → (Gap.boost n 0)ᵀ = 1
    --> vec : ∀ {r a : ℕ} {B : Matrix (Ix n) (Ix n) ℝ} {t : Tree} {A : Matrix (Ix n) (Ix n) ℝ}, Square n C a B → (¬(0 = 2 ∨ 0 = 4) → B = 1) → Vec n C r t A → Vec n C r (if 0 = 2 ∨ 0 = 4 then Tree.op 5 a t else t) (B * A)
    --> arr : ∀ {r a : ℕ} {B : Matrix (Ix n) (Ix n) ℝ} {t : Tree} {P : Matrix (Ix n × St n) (Ix n) ℝ}, Square n C a B → (¬(0 = 2 ∨ 0 = 4) → B = 1) → Arr n C r t P → Arr n C r (if 0 = 2 ∨ 0 = 4 then Tree.op 4 a t else t) (onX (St n) B * P)
    --> h : Vec n C r t (form c.Γ (Gap.scaled n 0 c.fx) * A)
    --> k : Vec n C r u (form (onE (Fin (sp_chi n)) (vecMulVec c.v c.v)) (Gap.scaled n 0 c.fx) * A)
    --> ⊢ Vec n C r (if 0 = 0 then t else if 0 < 3 then t.add (Tree.scale false 0 u) else u) (form (onE (Fin (sp_chi n)) (Gap.metric n c.toArrays 0)) (Gap.scaled n 0 c.fx) * A)
    exacts [h, (h.sub k).congr (by expand [Gap.metric, onE_sub]), (h.sub k).congr (by expand [Gap.metric, onE_sub]), k]
  --> both : ∀ {r : ℕ} {t u : Tree} {A : Matrix (Ix n) (Ix n) ℝ}, Vec n C r t (form c.Γ (Gap.scaled n j c.fx) * A) → Vec n C r u (form (onE (Fin (sp_chi n)) (vecMulVec c.v c.v)) (Gap.scaled n j c.fx) * A) → Vec n C r (if j = 0 then t else if j < 3 then t.add (Tree.scale false 0 u) else u) (form (onE (Fin (sp_chi n)) (Gap.metric n c.toArrays j)) (Gap.scaled n j c.fx) * A)
  rw [order] at root
  --> root : ∀ t < 3, Scalar n (50 + 5 * t + j) (sp_real (gp_root n j (vm_extra n j + t)))
  have start : Vec n C (vm_extra n j) (.op 7 0 .nil) (Gap.poly n c.toArrays j (vm_extra n j)) := by
    cases j; exacts [W.warm zero _, g]
  have step {r x y} (t) (ht : t < 3) (h : Vec n C r y (Gap.poly n c.toArrays j (vm_extra n j + t)))
      (k : Vec n C r x (1 * Gap.poly n c.toArrays j (vm_extra n j + t))) : Vec n C r _ (Gap.poly n c.toArrays j (vm_extra n j + t + 1)) :=
    (((both (full h) (vac h)).sub (centre.vec k)).sub ((root t ht).vec k)).congr (by expand [Gap.poly, Gap.centred])
  have y1 := step 0 (by decide) start (start.congr (one_mul _).symm)
  have y2 := step 1 (by decide) y1 ((copy n C).vec y1)
  have y3 := step 2 (by decide) y2 ((copy n C).vec y2)
  have e : Arr n C _ _ (Gap.scaled n j c.fe) := (L.arr <| arr BT oneT <| W.fe <| vec B one <| R.vec g).congr (by expand [Gap.scaled])
  refine ⟨fun h => (g.out 16 (full g) (by subst h; decide +kernel)).trans (by expand []),
    fun h => (e.out _ (eps.arr e) (by interval_cases j <;> decide +kernel)).trans (by expand []), fun t ht => ?_⟩
  --> t : ℕ;  ht : t < 3
  interval_cases t <;> [have y := y1; have y := y2; have y := y3] <;>
    exact (y.out _ (price.vec y) (by interval_cases j <;> decide +kernel)).trans (by expand [])

theorem traces (KT : c.Kᵀ = c.K) (H : ∀ j < 5, 0 < gp_order n j ∧ gp_order n j - 3 = vm_extra n j ∧ (gp_top n j = 0 ∨ j = 2 ∨ j = 4)) :
    ∑ i : Ix n, c.s i * ∑ o ∈ wanted n 0, inner n C (unit i) o = trace c.rayleigh ∧ ∑ o ∈ wanted n 1, tr n C o = c.total + trace (Gap.tests n c.toArrays) ∧
    ∑ o ∈ wanted n 2, tr n C o - c.d 0 ^ 2 * c.v0 = c.size + trace (form c.Γ (Gap.scaled n 2 c.fx)) := by
  have gram (j) (hj : j < 5) := W.gram (by simpa using (H 0 (by decide)).2.2) hj (H j hj).2.2 (H j hj).2.1
  --> gram : ∀ j < 5, (j = 2 → tr n C 16 = (form c.Γ (Gap.scaled n j c.fx)).trace) ∧ (j < 3 → tr n C (17 + j) = (sp_real (gp_eps n j) • form 1 (Gap.scaled n j c.fe)).trace) ∧ ∀ t < 3, tr n C (20 + 3 * j + t) = (sp_real (gp_price n j) • form 1 (Gap.poly n c.toArrays j (vm_extra n j + (t + 1)))).trace
  have poly (j) (hj : j ∈ range 5) : trace (sp_real (gp_price n j) • form 1 (Gap.poly n c.toArrays j (gp_order n j))) =
      ∑ t ∈ range 3, if min 3 (gp_order n j) = t + 1 then tr n C (20 + 3 * j + t) else 0 := by
    rw [mem_range] at hj
    --> hj : j < 5
    obtain ⟨t, ht, e, e'⟩ : ∃ t < 3, min 3 (gp_order n j) = t + 1 ∧ vm_extra n j + (t + 1) = gp_order n j := ⟨min 3 (gp_order n j) - 1, by have := H j hj; /-> this : 0 < gp_order n j ∧ gp_order n j - 3 = vm_extra n j ∧ (gp_top n j = 0 ∨ j = 2 ∨ j = 4)  ⊢ min 3 (gp_order n j) - 1 < 3 ∧ min 3 (gp_order n j) = min 3 (gp_order n j) - 1 + 1 ∧ vm_extra n j + (min 3 (gp_order n j) - 1 + 1) = gp_order n j -/ omega⟩
    simp [e, e', ht, (gram j hj).2.2]
  rw [Full.total, Full.size, Gap.tests, trace_add, trace_add, trace_sum, trace_sum, trace.eq_1 c.rayleigh, ← (W.eigen KT).2, ← W.zipper.1, ← W.zipper.2,
    ← (gram 2 (by decide)).1 rfl, sum_congr rfl poly, ← sum_congr rfl fun j hj => (gram j ((mem_range.1 hj).trans (by decide : 3 < 5))).2.1 (mem_range.1 hj)]
  --> ⊢ … = ∑ i, c.rayleigh.diag i ∧ ∑ o ∈ wanted n 1, tr n C o = ∑ o ∈ range 6, tr n C (3 + o) + ∑ o ∈ range 6, tr n C (9 + o) + ((∑ x ∈ range 5, ∑ t ∈ range 3, if min 3 (gp_order n x) = t + 1 then tr n C (20 + 3 * x + t) else 0) + ∑ j ∈ range 3, tr n C (17 + j)) ∧ … = tr n C 15 - c.d 0 ^ 2 * c.v0 + tr n C 16
  simp only [Matrix.diag, ← (W.eigen KT).1, wanted, sum_filter, vm_outputs, sum_range_succ, sum_range_zero]
  simp [vm_output, vm_wanted]
  constructor <;> ring

end Words
end Vm
end

section -- Vm.Roots
/-! A list with a false trace passes at few points. -/
namespace Vm
open Finset Numerics Probe Polynomial
set_option maxHeartbeats 200000

variable (R : Type) [CommRing R] (n j i : ℕ)

noncomputable def probe : R[X] := Chebyshev.C R ↑(vm_middle n - vm_index n i) + (-1 : R) ^ sp_neg n i • Chebyshev.C R ↑(vm_middle n + vm_index n i)

noncomputable def sign : ℤ := if j = 0 then (-1) ^ sp_neg n i else 1

def Indexed := ∀ i < sp_chi n, 0 < vm_index n i ∧ vm_index n i < vm_middle n ∧ ∀ k < i, vm_index n k ≠ vm_index n i ∨ sp_neg n k % 2 ≠ sp_neg n i % 2

variable {R n j i} (ix : Indexed n)
include ix

theorem orthogonal {k} (hi : i ∈ range (sp_chi n)) (hk : k ∈ range (sp_chi n)) {Λ : R[X] →ₗ[R] R}
    (h : ∀ k : ℤ, Λ (Chebyshev.C R k) = (if k = vm_place n j then 1 else 0) + if -k = vm_place n j then 1 else 0) :
    Λ (probe R n i * probe R n k) = if i = k then sign n j i * (2 * Λ (Chebyshev.C R (vm_place n j))) else 0 := by
  rw [mem_range] at hi hk
  --> hi : i < sp_chi n;  hk : k < sp_chi n
  have eq : i = k ↔ vm_index n i = vm_index n k ∧ sp_neg n i % 2 = sp_neg n k % 2 :=
    ⟨by simp +contextual, by have := (ix i hi).2.2 k; have := (ix k hk).2.2 i; /-> this✝ : k < i → vm_index n k ≠ vm_index n i ∨ sp_neg n k % 2 ≠ sp_neg n i % 2;  this : i < k → vm_index n i ≠ vm_index n k ∨ sp_neg n i % 2 ≠ sp_neg n k % 2  ⊢ vm_index n i = vm_index n k ∧ sp_neg n i % 2 = sp_neg n k % 2 → i = k -/ omega⟩
  obtain ⟨_, lt, -⟩ := ix i hi
  --> left✝ : 0 < vm_index n i;  lt : vm_index n i < vm_middle n
  obtain ⟨_, lt', -⟩ := ix k hk
  --> left✝ : 0 < vm_index n k;  lt' : vm_index n k < vm_middle n
  simp only [probe, sign, add_mul, mul_add, smul_mul_assoc, mul_smul_comm, Chebyshev.C_mul_C, map_add, map_smul, h, eq, vm_place,
    neg_one_pow_eq_pow_mod_two (sp_neg ..), Nat.cast_sub lt.le, Nat.cast_sub lt'.le]
  clear eq h
  by_cases hj : j = 0 <;> by_cases e : vm_index n i = vm_index n k <;> simp only [hj, e, if_true, if_false, true_and, false_and] <;>
    simp (disch := omega) only [if_pos, if_neg] <;>
    obtain a | a := (sp_neg n i).mod_two_eq_zero_or_one <;> obtain b | b := (sp_neg n k).mod_two_eq_zero_or_one <;> norm_num [a, b]

theorem few_roots [IsDomain R] (h2 : (2 : R) ≠ 0) {S : ℕ → ℕ → R} {c : ℕ → R} (ne : (∑ i ∈ range (sp_chi n), S i i * sign n j i) * 2 ≠ c (vm_place n j))
    {s : Finset R} (H : ∀ x ∈ s, ∑ i ∈ range (sp_chi n), ∑ k ∈ range (sp_chi n), S i k * ((probe R n i).eval x * (probe R n k).eval x) =
      ∑ k ∈ range (4 * vm_middle n + 1), c k * cheb x k) : #s ≤ 4 * vm_middle n := by
  by_contra! big
  --> big : 4 * vm_middle n < #s  ⊢ False
  obtain ⟨Λ, h⟩ := cheb_coeff R (vm_place n j)
  --> Λ : R[X] →ₗ[R] R
  --> h : ∀ (k : ℤ), Λ (Chebyshev.C R k) = (if k = ↑(vm_place n j) then 1 else 0) + if -k = ↑(vm_place n j) then 1 else 0
  have deg {i} (hi : i ∈ range (sp_chi n)) : (probe R n i).natDegree ≤ 2 * vm_middle n := by
    have := (ix i (mem_range.1 hi)).2.1
    --> this : vm_index n i < vm_middle n
    grw [probe, natDegree_add_le, natDegree_smul_le, cheb_degree, cheb_degree]; /-> ⊢ max (vm_middle n - vm_index n i) (vm_middle n + vm_index n i) ≤ 2 * vm_middle n -/ omega
  have : ∑ i ∈ range (sp_chi n), ∑ k ∈ range (sp_chi n), S i k • (probe R n i * probe R n k) = ∑ k ∈ range (4 * vm_middle n + 1), c k • Chebyshev.C R k := by
    refine eq_of_natDegree_lt_card_of_eval_eq' _ _ s (by simpa [eval_finsetSum, cheb] using H) (big.trans_le' (max_le ?_ ?_))
    --> ⊢ (∑ i ∈ range (sp_chi n), …).natDegree ≤ 4 * vm_middle n
    · refine natDegree_sum_le_of_forall_le _ _ fun i hi => natDegree_sum_le_of_forall_le _ _ fun k hk => ?_
      --> i : ℕ;  hi : i ∈ range (sp_chi n);  k : ℕ;  hk : k ∈ range (sp_chi n)
      --> ⊢ (S i k • (probe R n i * probe R n k)).natDegree ≤ 4 * vm_middle n
      grw [natDegree_smul_le, natDegree_mul_le, deg hi, deg hk]; /-> ⊢ 2 * vm_middle n + 2 * vm_middle n ≤ 4 * vm_middle n -/ omega
    --> ⊢ (∑ k ∈ range (4 * vm_middle n + 1), c k • Chebyshev.C R ↑k).natDegree ≤ 4 * vm_middle n
    · refine natDegree_sum_le_of_forall_le _ _ fun k hk => ?_
      --> k : ℕ;  hk : k ∈ range (4 * vm_middle n + 1)  ⊢ (c k • Chebyshev.C R ↑k).natDegree ≤ 4 * vm_middle n
      grw [natDegree_smul_le, cheb_degree, mem_range_succ_iff.1 hk]
  apply congrArg Λ at this
  --> this : Λ (∑ i ∈ range (sp_chi n), …) = Λ (∑ k ∈ range (4 * vm_middle n + 1), c k • Chebyshev.C R ↑k)
  symm at this
  --> this : … = Λ (∑ i ∈ range (sp_chi n), ∑ k ∈ range (sp_chi n), S i k • (probe R n i * probe R n k))
  rw [map_sum, sum_eq_single_of_mem (vm_place n j) (by rw [mem_range, vm_place]; split <;> omega) fun k _ hk => by
    --> this : ∑ x ∈ range (4 * vm_middle n + 1), Λ (c x • Chebyshev.C R ↑x) = …;  k : ℕ
    --> x✝ : k ∈ range (4 * vm_middle n + 1);  hk : k ≠ vm_place n j  ⊢ Λ (c k • Chebyshev.C R ↑k) = 0
    rw [map_smul, h, if_neg (by omega), if_neg (by omega)]; simp] at this
  --> this : Λ (c (vm_place n j) • Chebyshev.C R ↑(vm_place n j)) = …
  have pos : Λ (Chebyshev.C R (vm_place n j)) ≠ 0 := by rw [h, if_pos rfl]; /-> ⊢ (1 + if -↑(vm_place n j) = ↑(vm_place n j) then 1 else 0) ≠ 0 -/ split <;> norm_num [h2]
  simp +contextual only [map_sum, map_smul, orthogonal ix _ _ h, smul_eq_mul, Int.cast_zero, mul_ite, mul_zero, sum_ite_eq, if_true, ← mul_assoc, ← sum_mul] at this
  --> this : c (vm_place n j) * Λ (Chebyshev.C R ↑(vm_place n j)) = (∑ i ∈ range (sp_chi n), S i i * ↑(sign n j i)) * 2 * Λ (Chebyshev.C R ↑(vm_place n j))
  exact ne (mul_right_cancel₀ pos this.symm)

end Vm
end

section -- Vm.Luck
/-! A false list is unlikely to pass. -/
namespace Vm
open Chance Finset Numerics Probe Real
fast_order
set_option maxHeartbeats 200000

variable {p n N : ℕ} {s : Finset ℕ} {X : Draw → ℕ} {δ ε : ℝ}

/-- `X` is uniform on `s`, unless it fails. -/
structure Even (X : Draw → ℕ) (s : Finset ℕ) (δ : ℝ) : Prop where
  hit : ∀ a ∈ s, prob (X · = a) ≤ 1 / #s
  miss : prob (X · ∉ s) ≤ δ

theorem Even.bind (h : Even X s δ) (P : ℕ → Draw → Prop) (Bad : ℕ → Prop) [DecidablePred Bad] (few : #{a ∈ s | Bad a} ≤ n)
    (H : ∀ a ∈ s, ¬Bad a → prob (P a) ≤ ε) (h0 : 0 ≤ ε) : (prob fun d => P (X (part d 0)) (part d 1)) ≤ δ + (n / #s + ε) := by
  grw [prob_mono (Q := fun d => X (part d 0) ∉ s ∨ ∃ a ∈ s, X (part d 0) = a ∧ P a (part d 1)) (by simp +contextual [em']), prob_or,
    prob_part 0 (X · ∉ s), h.miss, prob_exists, sum_le_sum (g := fun a => 1 / #s * ((if Bad a then 1 else 0) + ε)) fun a ha => ?_]
  --> ⊢ δ + ∑ i ∈ s, 1 / ↑(#s) * ((if Bad i then 1 else 0) + ε) ≤ δ + (↑n / ↑(#s) + ε)
  · grw [← mul_sum, sum_add_distrib, sum_boole, few, sum_const, nsmul_eq_mul, mul_add, ← mul_assoc, one_div_mul_eq_div, one_div_mul_eq_div,
      div_self_le_one, one_mul]
  --> a : ℕ;  ha : a ∈ s
  --> ⊢ (prob fun d => X (part d 0) = a ∧ P a (part d 1)) ≤ 1 / ↑(#s) * ((if Bad a then 1 else 0) + ε)
  refine (prob_two (X · = a) _).trans (mul_le_mul (h.hit a ha) ?_ prob_nonneg (by positivity))
  --> ⊢ prob (P a) ≤ (if Bad a then 1 else 0) + ε
  split
  --> h✝ : Bad a  ⊢ prob (P a) ≤ 1 + ε
  exacts [prob_le_one'.trans (by linarith), by simpa using H a ha ‹_›]

theorem even_randint (h : 0 < N) : Even (randint · 0 N) (range N) 0 :=
  ⟨fun a ha => (law_randint 0 (mem_range.1 ha)).trans_le (by simp), by simp [prob, randint_lt _ _ h]⟩

theorem even_retry (sub : s ⊆ range N) (pos : 0 < #s) {f : Draw → ℕ → ℕ} (h0 : ∀ d, f d 0 ∉ s)
    (h : ∀ d n, f d (n + 1) = if randint (part d 0) 0 N ∈ s then randint (part d 0) 0 N else f (part d 1) n) :
    Even (f · n) s ((1 - #s / N) ^ n) := by
  have le : #s ≤ N := by simpa using card_le_card sub
  have hN := pos.trans_le le
  --> hN : 0 < N
  have e : prob (randint · 0 N ∉ s) = 1 - #s / N := by
    rw [prob_randint hN 0 (· ∉ s), ← sdiff_eq_filter, card_sdiff_of_subset sub, card_range, Nat.cast_sub le]; /-> ⊢ (↑N - ↑(#s)) / ↑N = 1 - ↑(#s) / ↑N -/ field_simp
  have again {P c} (h : prob P ≤ c) := (prob_two _ P).trans (mul_le_mul e.le h prob_nonneg (e ▸ prob_nonneg))
  --> again : ∀ {P : Draw → Prop} {c : ℝ}, prob P ≤ c → (prob fun d => randint (part d 0) 0 N ∉ s ∧ P (part d 1)) ≤ (1 - ↑(#s) / ↑N) * c
  induction n with
  --> ⊢ Even (fun x => f x 0) s ((1 - ↑(#s) / ↑N) ^ 0)
  | zero => exact ⟨fun a ha => by simp [prob, (ne_of_mem_of_not_mem ha (h0 _)).symm], prob_le_one'.trans (by simp)⟩
  | succ n ih =>
    --> ih : Even (fun x => f x n) s ((1 - ↑(#s) / ↑N) ^ n)
    --> ⊢ Even (fun x => f x (n + 1)) s ((1 - ↑(#s) / ↑N) ^ (n + 1))
    refine ⟨fun a ha => ?_, (prob_mono ?_).trans ((again ih.miss).trans (pow_succ' ..).ge)⟩
    --> a : ℕ;  ha : a ∈ s  ⊢ (prob fun x => f x (n + 1) = a) ≤ 1 / ↑(#s)
    refine (prob_mono ?_).trans ((prob_or _ _).trans ((add_le_add ((prob_part 0 _).trans (law_randint 0 (mem_range.1 (sub ha))).le)
      (again (ih.hit a ha))).trans_eq (by field_simp; /-> ⊢ ↑(#s) + (↑N - ↑(#s)) = ↑N -/ ring)))
    --> ⊢ ∀ (d : Draw), f d (n + 1) = a → randint (part d 0) 0 N = a ∨ randint (part d 0) 0 N ∉ s ∧ f (part d 1) n = a
    all_goals intro d; rw [h]; split <;> tauto

theorem rough_iff : vm_rough p n ≤ 1 ∧ (vm_rough p n = 1 ↔ ∀ j < n, ¬j + 2 ∣ p) := by
  fun_induction vm_rough with
  --> ⊢ 1 ≤ 1 ∧ (1 = 1 ↔ ∀ j < 0, ¬j + 2 ∣ p)
  | case1 => simp
  --> b : ℕ;  h✝ : ¬b = 0;  h : vm_rough p (b / 8) = 0
  --> ih : vm_rough p (b / 8) ≤ 1 ∧ (vm_rough p (b / 8) = 1 ↔ ∀ j < b / 8, ¬j + 2 ∣ p)
  --> ⊢ 0 ≤ 1 ∧ (0 = 1 ↔ ∀ j < b, ¬j + 2 ∣ p)
  | case2 b _ h ih => simp only [h] at ih; /-> ih : 0 ≤ 1 ∧ (0 = 1 ↔ ∀ j < b / 8, ¬j + 2 ∣ p) -/ exact ⟨by simp, by simp, fun k => ih.2.2 fun j hj => k j (by omega)⟩
  --> h✝¹ : ¬x✝ = 0;  h✝ : ¬vm_rough p (x✝ / 8) = 0
  --> ih1✝ : vm_rough p (x✝ / 8) ≤ 1 ∧ (vm_rough p (x✝ / 8) = 1 ↔ ∀ j < x✝ / 8, ¬j + 2 ∣ p)
  --> ⊢ 1 - ∑ j ∈ range x✝, (1 - p % (j + 2)) ≤ 1 ∧ (1 - ∑ j ∈ range x✝, (1 - p % (j + 2)) = 1 ↔ ∀ j < x✝, ¬j + 2 ∣ p)
  | case3 => simp [show ∀ a, 1 - a = 1 ↔ a = 0 by omega, show ∀ a, 1 - a = 0 ↔ a ≠ 0 by omega, Nat.dvd_iff_mod_eq_zero]

theorem rough_prime (h : n + 2 ≤ p) (k : p ≤ n ^ 2) : vm_rough p n = 1 ↔ p.Prime := by
  refine rough_iff.2.trans ⟨fun H => Nat.prime_def_le_sqrt.2 ⟨by omega, fun m h2 le => ?_⟩,
    fun H j hj => (Nat.prime_def_lt'.1 H).2 _ (by omega) (by omega)⟩
  --> H : ∀ j < n, ¬j + 2 ∣ p;  m : ℕ;  h2 : 2 ≤ m;  le : m ≤ p.sqrt  ⊢ ¬m ∣ p
  grw [k, Nat.sqrt_eq'] at le
  --> le : m ≤ n
  simpa [h2] using H (m - 2) (by omega)

theorem many_primes (h : n ≤ N) : ∃ s : Finset ℕ, (∀ p, p ∈ s ↔ p.Prime ∧ n < p ∧ p ≤ N) ∧
    N * log 2 - log (N + 1) - 2 * √N * log N ≤ #s * log N + log 4 * n := by
  refine ⟨N.primesLE \ n.primesLE, by grind [Nat.mem_primesLE], ?_⟩
  --> ⊢ ↑N * log 2 - log (↑N + 1) - 2 * √↑N * log ↑N ≤ ↑(#(N.primesLE \ n.primesLE)) * log ↑N + log 4 * ↑n
  grw [Chebyshev.theta_ge, ← Chebyshev.theta_le_log4_mul_x n.cast_nonneg, Chebyshev.theta_eq_sum_primesLE_log,
    Chebyshev.theta_eq_sum_primesLE_log, ← sum_sdiff (Nat.primesLE_mono h), sum_le_card_nsmul _ _ (log N) fun p hp => ?_, nsmul_eq_mul]
  --> p : ℕ;  hp : p ∈ N.primesLE \ n.primesLE  ⊢ log ↑p ≤ log ↑N
  have := Nat.mem_primesLE.1 (mem_sdiff.1 hp).1
  --> this : p ≤ N ∧ Nat.Prime p
  exact log_le_log (Nat.cast_pos.2 this.2.pos) (Nat.cast_le.2 this.1)

theorem even_prime : ∃ s δ, Even (vm_prime · 2000) s δ ∧ δ ≤ 1e-12 ∧ (2.2e12 : ℝ) ≤ #s ∧ ∀ p ∈ s, p.Prime ∧ 2 ^ 44 < p ∧ p ≤ 2 ^ 47 := by
  obtain ⟨s, mem, h⟩ := many_primes (n := 2 ^ 44) (N := 2 ^ 47 - 1) (by norm_num)
  --> s : Finset ℕ;  mem : ∀ (p : ℕ), p ∈ s ↔ Nat.Prime p ∧ 2 ^ 44 < p ∧ p ≤ 2 ^ 47 - 1
  --> h : ↑(2 ^ 47 - 1) * log 2 - log (↑(2 ^ 47 - 1) + 1) - 2 * √↑(2 ^ 47 - 1) * log ↑(2 ^ 47 - 1) ≤ ↑(#s) * log ↑(2 ^ 47 - 1) + log 4 * ↑(2 ^ 44)
  have le : ((2 ^ 47 - 1 : ℕ) : ℝ) + 1 ≤ 2 ^ 47 ∧ log (2 ^ 47 - 1 : ℕ) ≤ log (2 ^ 47) ∧ √(2 ^ 47 - 1 : ℕ) ≤ 2 ^ 24 :=
    ⟨by norm_num, by gcongr; norm_num, sqrt_le_iff.2 (by norm_num)⟩
  grw [le.1, le.2.1, le.2.2, show (4 : ℝ) = 2 ^ 2 by norm_num, log_pow, log_pow] at h
  --> h : ↑(2 ^ 47 - 1) * log 2 - ↑47 * log 2 - 2 * 2 ^ 24 * (↑47 * log 2) ≤ ↑(#s) * (↑47 * log 2) + ↑2 * log 2 * ↑(2 ^ 44)
  have big : (2.2e12 : ℝ) ≤ #s := le_of_mul_le_mul_right (by norm_num at h ⊢; linarith [log_pos one_lt_two]) (log_pos one_lt_two)
  have sub : s ⊆ range (2 ^ 47) := fun p hp => mem_range.2 (by rw [mem] at hp; /-> p : ℕ;  hp : Nat.Prime p ∧ 2 ^ 44 < p ∧ p ≤ 2 ^ 47 - 1  ⊢ p < 2 ^ 47 -/ omega)
  refine ⟨s, _, even_retry sub (by rify; linarith) (fun d => by rw [vm_prime]; simp [mem]) fun d n => ?_, ?_, big, by grind⟩
  --> d : Draw;  n : ℕ
  --> ⊢ vm_prime d (n + 1) = if randint (part d 0) 0 (2 ^ 47) ∈ s then randint (part d 0) 0 (2 ^ 47) else vm_prime (part d 1) n
  · rw [vm_prime]
    --> ⊢ (if n + 1 = 0 then 0 else if 2 ^ 44 < randint (part d 0) 0 (2 ^ 47) ∧ vm_rough (randint (part d 0) 0 (2 ^ 47)) 12000000 = 1 then randint (part d 0) 0 (2 ^ 47) else vm_prime (part d 1) (n + 1 - 1)) = …
    have := randint_lt (part d 0) 0 (n := 2 ^ 47) (by norm_num)
    --> this : randint (part d 0) 0 (2 ^ 47) < 2 ^ 47
    generalize randint .. = c at this
    --> c : ℕ;  this : c < 2 ^ 47
    --> ⊢ (if n + 1 = 0 then 0 else if 2 ^ 44 < c ∧ vm_rough c 12000000 = 1 then c else vm_prime (part d 1) (n + 1 - 1)) = if c ∈ s then c else vm_prime (part d 1) n
    refine (if_neg n.succ_ne_zero).trans (if_congr ?_ rfl rfl)
    --> ⊢ 2 ^ 44 < c ∧ vm_rough c 12000000 = 1 ↔ c ∈ s
    rw [mem, and_congr_right fun _ => rough_prime (by omega) (by omega)]; /-> ⊢ 2 ^ 44 < c ∧ Nat.Prime c ↔ Nat.Prime c ∧ 2 ^ 44 < c ∧ c ≤ 2 ^ 47 - 1 -/ grind
  --> ⊢ (1 - ↑(#s) / ↑(2 ^ 47)) ^ 2000 ≤ 1e-12
  · have := card_le_card sub
    --> this : #s ≤ #(range (2 ^ 47))
    rw [card_range] at this
    --> this : #s ≤ 2 ^ 47
    have : (0 : ℝ) ≤ 1 - #s / (2 ^ 47 : ℕ) := sub_nonneg.2 (div_le_one_of_le₀ (Nat.cast_le.2 this) (by positivity))
    rw [pow_mul _ 50 40]
    --> ⊢ ((1 - ↑(#s) / ↑(2 ^ 47)) ^ 50) ^ 40 ≤ 1e-12
    refine (pow_le_pow_left₀ (b := 1 / 2) (by positivity) ?_ _).trans (by norm_num)
    --> ⊢ (1 - ↑(#s) / ↑(2 ^ 47)) ^ 50 ≤ 1 / 2
    grw [← big]; /-> ⊢ (1 - 22e11 / ↑(2 ^ 47)) ^ 50 ≤ 1 / 2 -/ norm_num

theorem card_cast (h : N ≤ p) {P : ZMod p → Prop} [DecidablePred P] (H : ∀ s : Finset (ZMod p), (∀ x ∈ s, P x) → #s ≤ n) :
    #{a ∈ range N | P (a : ℕ)} ≤ n := by
  rw [← card_image_of_injOn ((CharP.natCast_injOn_Iio (ZMod p) p).mono fun x hx => by simp at hx ⊢; /-> x : ℕ;  hx : x < N ∧ P ↑x  ⊢ x < p -/ omega)]
  --> ⊢ #(image Nat.cast ({a ∈ range N | P ↑a})) ≤ n
  exact H _ (forall_mem_image.2 fun x hx => (mem_filter.1 hx).2)

open Polynomial in
theorem prob_point [Fact p.Prime] (pos : 0 < N) (le : N ≤ p) (F : ℕ → ZMod p → ZMod p) {j} (hj : j < 3)
    (H : ∀ s : Finset (ZMod p), (∀ x ∈ s, F j x = 0) → #s ≤ n) :
    (prob fun d => ∑ j ∈ range 3, F j (randint (part d 0) 0 N) * randint (part d 1) 0 N ^ j = 0) ≤ n / N + 2 / N := by
  refine ((even_randint pos).bind (ε := 2 / N) (fun x d => ∑ j ∈ range 3, F j x * randint d 0 N ^ j = 0) (F j · = 0)
    (card_cast (P := (F j · = 0)) le H) (fun x _ ne => ?_) (by positivity)).trans_eq (by rw [zero_add, card_range])
  --> x : ℕ;  x✝ : x ∈ range N;  ne : ¬F j ↑x = 0
  --> ⊢ (prob fun d => ∑ j ∈ range 3, F j ↑x * ↑(randint d 0 N) ^ j = 0) ≤ 2 / ↑N
  grw [prob_randint pos 0 fun y => ∑ j ∈ range 3, F j x * y ^ j = 0, card_cast (n := 2) (P := fun y => ∑ j ∈ range 3, F j x * y ^ j = 0) le]
  --> ⊢ ↑2 / ↑N ≤ 2 / ↑N
  · rfl
  --> ⊢ ∀ (s : Finset (ZMod p)), (∀ x_1 ∈ s, ∑ j ∈ range 3, F j ↑x * x_1 ^ j = 0) → #s ≤ 2
  refine fun s h => not_lt.1 fun big => ne ?_
  --> s : Finset (ZMod p);  h : ∀ x_1 ∈ s, ∑ j ∈ range 3, F j ↑x * x_1 ^ j = 0;  big : 2 < #s  ⊢ F j ↑x = 0
  suffices ∑ j ∈ range 3, monomial j (F j x) = 0 by simpa [hj, coeff_monomial] using congr(coeff $this j)
  refine eq_zero_of_natDegree_lt_card_of_eval_eq_zero' _ s (by simpa only [eval_finsetSum, eval_monomial] using h) (big.trans_le' ?_)
  --> ⊢ (∑ j ∈ range 3, (monomial j) (F j ↑x)).natDegree ≤ 2
  exact natDegree_sum_le_of_forall_le _ _ fun i hi => (natDegree_monomial_le _).trans (mem_range_succ_iff.1 hi)

theorem red_cheb (a n : ℕ) : Red p (cheb (a : ℝ) n) (cheb ↑a n) := by
  induction n using Nat.twoStepInduction with unfold cheb at *
  --> k : ℕ
  --> h1 : Red p (Polynomial.eval (↑a) (Polynomial.Chebyshev.C ℝ ↑k)) (Polynomial.eval (↑a) (Polynomial.Chebyshev.C (ZMod p) ↑k))
  --> h2 : Red p (Polynomial.eval (↑a) (Polynomial.Chebyshev.C ℝ ↑(k + 1))) (Polynomial.eval (↑a) (Polynomial.Chebyshev.C (ZMod p) ↑(k + 1)))
  --> ⊢ Red p (Polynomial.eval (↑a) (Polynomial.Chebyshev.C ℝ ↑(k + 2))) (Polynomial.eval (↑a) (Polynomial.Chebyshev.C (ZMod p) ↑(k + 2)))
  | more k h1 h2 => simpa [Polynomial.Chebyshev.C_add_two] using ((Red.nat a).mul h2).sub h1
  | _ => simp [Red.nat, Red.ofNat]

noncomputable def point (R : Type) [CommRing R] (n x i : ℕ) : R := (probe R n i).eval ↑x

theorem point_eq (R : Type) [CommRing R] (x i : ℕ) :
    point R n x i = cheb ↑x (vm_middle n - vm_index n i) + (-1) ^ sp_neg n i * cheb ↑x (vm_middle n + vm_index n i) := by simp [point, probe, cheb]

theorem red_point (x i : ℕ) : Red p (point ℝ n x i) (point _ n x i) := by
  simpa only [point_eq] using (red_cheb ..).add ((Red.one.neg.pow _).mul (red_cheb ..))

theorem luck {H : ℕ} (ix : Indexed n) (hn : vm_middle n ≤ 2400 ∧ sp_chi n < 2 ^ 13) (hH : H ≤ 14400) {Q : ℕ → (ℕ → ℝ) → ℝ} {c : ℕ → ℕ → ℝ}
    (hQ : ∀ j, Form (sp_chi n) H (Q j)) (hc : ∀ j < 3, |c j (vm_place n j) / 2| ≤ 2 ^ H ∧ ∀ k, ∃ z : ℤ, c j k * 4 ^ H = z) {P : ℕ → ℕ → ℕ → Prop}
    (hP : ∀ p x y, Modulus p → P p x y → Red p (∑ j ∈ range 3, y ^ j * Q j (point ℝ n x) -
      ∑ j ∈ range 3, y ^ j * ∑ k ∈ range (4 * vm_middle n + 1), c j k * cheb ↑x k) 0)
    (pass : Likely fun d => P (vm_prime (part d 0) 2000) (randint (part (part d 1) 0) 0 (2 ^ 44)) (randint (part (part d 1) 1) 0 (2 ^ 44)))
    {j} (hj : j < 3) : ∑ i ∈ range (sp_chi n), Q j (fun k => if k = i then 1 else 0) * sign n j i = c j (vm_place n j) / 2 := by
  choose S hS hQ using hQ
  --> S : ℕ → ℕ → ℕ → ℝ;  hS : ∀ (j i k : ℕ), Ht H (S j i k)
  --> hQ : ∀ (j : ℕ) (g : ℕ → ℝ), Q j g = ∑ i ∈ range (sp_chi n), ∑ k ∈ range (sp_chi n), S j i k * (g i * g k)
  choose Z hZ using fun j i k => (hS j i k).1
  --> Z : ℕ → ℕ → ℕ → ℤ;  hZ : ∀ (j i k : ℕ), S j i k * 4 ^ H = ↑(Z j i k)
  choose! le z hz using hc
  --> le : ∀ j < 3, |c j (vm_place n j) / 2| ≤ 2 ^ H;  z : ℕ → ℕ → ℤ
  --> hz : ∀ j < 3, ∀ (k : ℕ), c j k * 4 ^ H = ↑(z j k)
  rw [sum_congr rfl (g := fun i => S j i i * sign n j i) (by simp +contextual [hQ])]
  --> ⊢ ∑ i ∈ range (sp_chi n), S j i i * ↑(sign n j i) = c j (vm_place n j) / 2
  obtain ⟨D, hD⟩ : ∃ D, D = (∑ i ∈ range (sp_chi n), Z j i i * sign n j i) * 2 - z j (vm_place n j) := ⟨_, rfl⟩
  have eD : D = (∑ i ∈ range (sp_chi n), S j i i * sign n j i - c j (vm_place n j) / 2) * ((2 ^ 2) ^ H * 2 ^ 1) := by
    push_cast [hD, ← hZ, ← hz j hj, mul_right_comm _ (4 ^ H : ℝ), ← sum_mul]; /-> ⊢ (∑ i ∈ range (sp_chi n), S j i i * ↑(sign n j i)) * 2 * 4 ^ H - c j (vm_place n j) * 4 ^ H = … -/ ring
  by_contra ne
  --> ne : ¬∑ i ∈ range (sp_chi n), S j i i * ↑(sign n j i) = c j (vm_place n j) / 2  ⊢ False
  obtain ⟨s, δ, even, hδ, big, prime⟩ := even_prime
  --> s : Finset ℕ;  δ : ℝ;  even : Even (fun x => vm_prime x 2000) s δ;  hδ : δ ≤ 1e-12
  --> big : 22e11 ≤ ↑(#s);  prime : ∀ p ∈ s, Nat.Prime p ∧ 2 ^ 44 < p ∧ p ≤ 2 ^ 47
  refine pass.lt.not_ge ((even.bind (n := 982) (ε := (4 * 2400 : ℕ) / (2 ^ 44 : ℕ) + 2 / (2 ^ 44 : ℕ))
    (fun p d => P p (randint (part d 0) 0 (2 ^ 44)) (randint (part d 1) 0 (2 ^ 44))) (↑· ∣ D) ?_ (fun p hp good => ?_) (by positivity)).trans
    (by grw [hδ, ← big]; /-> ⊢ 1e-12 + (↑982 / 22e11 + (↑(4 * 2400) / ↑(2 ^ 44) + 2 / ↑(2 ^ 44))) ≤ 1 / 10 ^ 9 -/ norm_num))
  --> ⊢ #({a ∈ s | ↑a ∣ D}) ≤ 982
  · have := few_primes (D := D) (by rw [← Int.cast_ne_zero (α := ℝ), eD]; simpa [sub_eq_zero]) (s := {p ∈ s | ↑p ∣ D}) (lo := 2 ^ 44) (by grind)
    --> this : ↑(2 ^ 44) ^ #({p ∈ s | ↑p ∣ D}) ≤ |↑D|
    have small (i) : |S j i i * sign n j i| ≤ 2 ^ H := by unfold sign; /-> ⊢ |S j i i * ↑(if j = 0 then (-1) ^ sp_neg n i else 1)| ≤ 2 ^ H -/ split <;> simpa using (hS j i i).2
    grw [eD, abs_mul, abs_sub, abs_sum_le_sum_abs, le j hj, sum_le_card_nsmul _ _ _ fun i _ => small i, ← succ_nsmul, card_range,
      show sp_chi n + 1 ≤ 2 ^ 13 from hn.2, nsmul_eq_mul] at this
    --> this : ↑(2 ^ 44) ^ #({p ∈ s | ↑p ∣ D}) ≤ ↑(2 ^ 13) * 2 ^ H * |(2 ^ 2) ^ H * 2 ^ 1|
    simp only [Nat.cast_pow, Nat.cast_two, abs_pow, abs_two, ← pow_add, ← pow_mul, pow_le_pow_iff_right₀ (one_lt_two (α := ℝ))] at this
    --> this : 44 * #({p ∈ s | ↑p ∣ D}) ≤ 13 + H + (2 * H + 1)
    omega
  --> p : ℕ;  hp : p ∈ s;  good : ¬↑p ∣ D
  --> ⊢ (prob fun d => P p (randint (part d 0) 0 (2 ^ 44)) (randint (part d 1) 0 (2 ^ 44))) ≤ ↑(4 * 2400) / ↑(2 ^ 44) + 2 / ↑(2 ^ 44)
  obtain ⟨prime, lo, hi⟩ := prime p hp
  --> prime : Nat.Prime p;  lo : 2 ^ 44 < p;  hi : p ≤ 2 ^ 47
  have := Fact.mk prime
  --> this : Fact (Nat.Prime p)
  have odd := prime.odd_of_ne_two (by omega)
  --> odd : Odd p
  refine (prob_mono fun d hd => ?_).trans (prob_point (n := 4 * 2400) (by norm_num) lo.le (fun j x => ∑ i ∈ range (sp_chi n), ∑ k ∈ range (sp_chi n),
    Z j i k * ((probe _ n i).eval x * (probe _ n k).eval x) - ∑ k ∈ range (4 * vm_middle n + 1), z j k * cheb x k) hj fun s h =>
    (few_roots (j := j) ix (two_unit odd).ne_zero ?_ fun x hx => sub_eq_zero.1 (h x hx)).trans (by omega))
  swap; simpa [hD, ← ZMod.intCast_zmod_eq_zero_iff_dvd, sub_eq_zero] using good
  --> d : Draw;  hd : P p (randint (part d 0) 0 (2 ^ 44)) (randint (part d 1) 0 (2 ^ 44))
  --> ⊢ ∑ j ∈ range 3, (∑ i ∈ range (sp_chi n), ∑ k ∈ range (sp_chi n), ↑(Z j i k) * (Polynomial.eval (↑(randint (part d 0) 0 (2 ^ 44))) (probe (ZMod p) n i) * Polynomial.eval (↑(randint (part d 0) 0 (2 ^ 44))) (probe (ZMod p) n k)) - ∑ k ∈ range (4 * vm_middle n + 1), ↑(z j k) * cheb (↑(randint (part d 0) 0 (2 ^ 44))) k) * ↑(randint (part d 1) 0 (2 ^ 44)) ^ j = 0
  refine Red.unique odd (.sum fun j _ => .mul (.sub (.sum fun i _ => .sum fun k _ => .mul (.int _) (.mul (red_point ..) (red_point ..)))
    (.sum fun k _ => .mul (.int _) (red_cheb ..))) (.pow (.nat _) _)) (((hP _ _ _ ⟨odd, by omega⟩ hd).mul (.pow (.ofNat 4) H)).congr ?_ (zero_mul _))
  rw [← sum_sub_distrib, sum_mul]
  refine sum_congr rfl fun j hj => ?_
  --> hj✝ : j✝ < 3;  hD : D = (∑ i ∈ range (sp_chi n), Z j✝ i i * sign n j✝ i) * 2 - z j✝ (vm_place n j✝)
  --> eD : ↑D = (∑ i ∈ range (sp_chi n), S j✝ i i * ↑(sign n j✝ i) - c j✝ (vm_place n j✝) / 2) * ((2 ^ 2) ^ H * 2 ^ 1)
  --> ne : ¬∑ i ∈ range (sp_chi n), S j✝ i i * ↑(sign n j✝ i) = c j✝ (vm_place n j✝) / 2;  hj : j ∈ range 3
  --> ⊢ (long)
  simp only [hQ, ← hZ, ← hz j (mem_range.1 hj), mul_right_comm _ (4 ^ H : ℝ), ← sum_mul]
  ring

end Vm
end

section -- Vm.Main
/-! The exact traces of one net. The result is `traces`. -/
namespace Vm
open Finset Matrix Numerics Probe Spin
set_option maxHeartbeats 50000

theorem Indexed.le {n} (ix : Indexed n) : sp_chi n ≤ 2 * vm_middle n := by
  rw [← card_range (sp_chi n), ← card_range (2 * _)]
  --> ⊢ #(range (sp_chi n)) ≤ #(range (2 * vm_middle n))
  refine card_le_card_of_injOn (fun i => 2 * vm_index n i + sp_neg n i % 2) (fun i hi => mem_range.2 ?_) fun i hi k hk e => ?_
  --> i : ℕ;  hi : i ∈ ↑(range (sp_chi n))
  --> ⊢ (fun i => 2 * vm_index n i + sp_neg n i % 2) i < 2 * vm_middle n
  · have := ix i (mem_range.1 hi); dsimp only; /-> this : 0 < vm_index n i ∧ vm_index n i < vm_middle n ∧ ∀ k < i, vm_index n k ≠ vm_index n i ∨ sp_neg n k % 2 ≠ sp_neg n i % 2  ⊢ 2 * vm_index n i + sp_neg n i % 2 < 2 * vm_middle n -/ omega
  --> i : ℕ;  hi : i ∈ ↑(range (sp_chi n));  k : ℕ;  hk : k ∈ ↑(range (sp_chi n))
  --> e : (fun i => 2 * vm_index n i + sp_neg n i % 2) i = (fun i => 2 * vm_index n i + sp_neg n i % 2) k
  --> ⊢ i = k
  · have := (ix i (mem_range.1 hi)).2.2 k; have := (ix k (mem_range.1 hk)).2.2 i; dsimp only at e; /-> e : 2 * vm_index n i + sp_neg n i % 2 = 2 * vm_index n k + sp_neg n k % 2;  this✝ : k < i → vm_index n k ≠ vm_index n i ∨ sp_neg n k % 2 ≠ sp_neg n i % 2;  this : i < k → vm_index n i ≠ vm_index n k ∨ sp_neg n i % 2 ≠ sp_neg n k % 2 -/ omega

theorem coef_int {l H} (h : vm_shift l ≤ 2 * H) (k) : ∃ z : ℤ, vm_coef l k * 4 ^ H = z :=
  ⟨(∑ j ∈ range (vm_bytes l), (vm_byte (vm_start l + k * vm_bytes l + j) - 128 : ℤ) * 256 ^ j) * 2 ^ (2 * H - vm_shift l), by
    --> ⊢ vm_coef l k * 4 ^ H = ↑((∑ j ∈ range (vm_bytes l), (↑(vm_byte (vm_start l + k * vm_bytes l + j)) - 128) * 256 ^ j) * 2 ^ (2 * H - vm_shift l))
    push_cast [vm_coef, pow_sub₀ (2 : ℝ) two_ne_zero h, pow_mul]; /-> ⊢ … / 2 ^ vm_shift l * 4 ^ H = (∑ x ∈ range (vm_bytes l), (↑(vm_byte (vm_start l + k * vm_bytes l + x)) - 128) * 256 ^ x) * ((2 ^ 2) ^ H * (2 ^ vm_shift l)⁻¹) -/ ring⟩

variable {n : ℕ} {C : en_Cert} (facts : Facts) (ok : C.Ok n) (sh : Shape n)
include facts ok sh

theorem coef_eq (pass : Likely (vm_test C n · = 1)) {j} (hj : j < 3) :
    vm_trace n j = ∑ i ∈ range (sp_chi n), (∑ o ∈ wanted n j, inner n C (unit i) o) * sign n j i := by
  obtain ⟨pos, R, -, len, -, ix⟩ := facts.2.2.2.1 n ok.N.lt
  --> pos : 0 < en_states n;  R : en_states n ≤ 4096;  len : vm_middle n ≤ 2400
  --> ix : ∀ i < sp_chi n, 0 < vm_index n i ∧ vm_index n i < vm_middle n ∧ ∀ k < i, vm_index n k ≠ vm_index n i ∨ sp_neg n k % 2 ≠ sp_neg n i % 2
  have chi : sp_chi n < 2 ^ 13 := by have := Indexed.le ix; /-> this : sp_chi n ≤ 2 * vm_middle n -/ omega
  refine (luck (c := fun j => vm_coef (3 * n + j)) (P := fun p x y =>
    (vm_lists n (vm_width n)).ok = 1 ∧ vm_total (machine n p C) y (vm_cache (sp_chi n) (vm_probe n p x)) =
    (∑ j ∈ range 3, vm_mul p (vm_pow p y j) (vm_list p x (3 * n + j))) % p) ix ⟨len, chi⟩ le_rfl 
    (form_inner ok pos R chi.le (facts.2.2.2.2.1 n ok.N.lt 0 (by decide)).2.2.1)
    (fun j hj => ?_) (fun p x y _ e => ?_) (pass.mono fun _ h => yes h) hj).symm
  --> hj✝ : j✝ < 3
  --> ⊢ |vm_coef (3 * n + j) (vm_place n j) / 2| ≤ 2 ^ 14400 ∧ ∀ (k : ℕ), ∃ z, vm_coef (3 * n + j) k * 4 ^ 14400 = ↑z
  · obtain ⟨h, le⟩ := facts.2.2.2.2.2.1 n ok.N.lt j hj
    --> h : vm_shift (3 * n + j) ≤ 18000;  le : |vm_trace n j| ≤ 2 ^ 200
    exact ⟨le.trans (pow_le_pow_right₀ one_le_two (by omega)), coef_int (by omega)⟩
  --> p x y : ℕ;  x✝ : Modulus p
  --> e : (vm_lists n (vm_width n)).ok = 1 ∧ vm_total (machine n p C) y (vm_cache (sp_chi n) (vm_probe n p x)) = (∑ j ∈ range 3, vm_mul p (vm_pow p y j) (vm_list p x (3 * n + j))) % p
  --> ⊢ Red p (∑ j ∈ range 3, ↑y ^ j * ∑ o ∈ wanted n j, inner n C (point ℝ n x) o - ∑ j ∈ range 3, ↑y ^ j * ∑ k ∈ range (4 * vm_middle n + 1), vm_coef (3 * n + j) k * cheb (↑x) k) 0
  · refine .congr (.sub (total_ok facts sh ok e.1 fun i => (Cg.cheb.add Cg.cheb.signed).congr (point_eq ℝ x i).symm).1
      (Cg.range fun j hj => (Cg.nat y).pow.times (Cg.list.congr ?_)).mod.1) rfl (sub_eq_zero.2 (congrArg _ e.2))
    --> hj✝ : j✝ < 3
    --> ⊢ ∑ k ∈ range (4 * vm_middle ((3 * n + j) / 3) + 1), vm_coef (3 * n + j) k * cheb (↑x) k = …
    rw [show (3 * n + j) / 3 = n by omega]

theorem traces {B} [Fintype B] [DecidableEq B] [Zero B] (f : Pad (model n) B) {c} (hc : c = full n C.Fx.val C.Fp.val C.Wx.val C.Wp.val C.N.val)
    (pass : Likely (vm_test C n · = 1)) :
    |trace c.rayleigh| ≤ c.ray ∧ c.total + trace (Gap.tests n c.toArrays) ≤ c.q1 ∧ c.size + trace (form c.Γ (Gap.scaled n 2 c.fx)) ≤ c.q3 := by
  have ⟨_, _, _, sizes, orders, _, claims, _⟩ := facts
  --> left✝³ : ∀ n < 5, (∀ o < vm_outputs, ∀ side < 2, if vm_wanted n (vm_output o / 2 ^ 27) = 1 then vm_task n o < 8 ∧ vm_served n (vm_task n o) o side ≠ 0 ∧ vm_extra n (vm_task n o) = vm_extra n (vm_plain (vm_output o / 2 ^ 27)) else vm_task n o = 8) ∧ ∀ t < 8, vm_ready n t (vm_end (vm_last n t)) (vm_last n t) 7 31 = 1 ∧ ∀ l < vm_extra n t + 1, vm_lifted n t l = 1
  --> left✝² : ∀ n < 5, ∀ f < 3, ∀ u < vm_height n (f + 1), vm_window n f u % 8 ≤ 4 ∧ vm_window n f u / 8 + 8 * (vm_window n f u % 8) ≤ vm_height n f ∧ ∀ e < en_states n, f < 2 ∧ vm_label n (f + 1) u 0 ≠ sp_digit n e 0 ∨ f < 1 ∧ vm_label n (f + 1) u 1 ≠ sp_digit n e 1 ∨ vm_hits n f u (sp_digit n e (2 - f)) = 1
  --> left✝¹ : ∀ n < 5, ∀ f < 2, vm_height n (3 * f) = en_states n ∧ ∀ e < en_states n, ∀ d < 3, vm_label n (3 * f) e d = sp_digit n e d
  --> sizes : ∀ n < 5, 0 < en_states n ∧ en_states n ≤ 4096 ∧ sp_gam n < 27 ∧ vm_middle n ≤ 2400 ∧ ((∀ a < vm_corners, vm_top n a ≤ 8 * vm_side n) ∧ gp_swaps n = 1) ∧ ∀ i < sp_chi n, 0 < vm_index n i ∧ vm_index n i < vm_middle n ∧ ∀ k < i, vm_index n k ≠ vm_index n i ∨ sp_neg n k % 2 ≠ sp_neg n i % 2
  --> orders : ∀ n < 5, ∀ j < 5, 0 < gp_order n j ∧ gp_order n j - 3 = vm_extra n j ∧ vm_extra n j ≤ 7 ∧ (gp_top n j = 0 ∨ j = 2 ∨ j = 4)
  --> left✝ : ∀ n < 5, ∀ j < 3, vm_shift (3 * n + j) ≤ 18000 ∧ |vm_trace n j| ≤ 2 ^ 200
  --> claims : ∀ n < 5, |vm_trace n 0| ≤ x2_ray n ∧ vm_trace n 1 ≤ x2_q1 n ∧ vm_trace n 2 - sp_real (sp_d n 0) ^ 2 * x2_v0 n ≤ x2_q3 n
  --> right✝ : True
  obtain ⟨h0, h1, h2⟩ := (words ok (sizes n ok.N.lt).2.2.1).traces (show (model n).Kᵀ = (model n).K by simp [← f.hjh, Matrix.mul_assoc])
    fun j hj => (orders n ok.N.lt j hj).imp_right (.imp_right (·.2))
  --> h0 : ∑ i, (full n C.Fx.val C.Fp.val C.Wx.val C.Wp.val C.N.val).s i * ∑ o ∈ wanted n 0, inner n C (unit ↑i) o = (full n C.Fx.val C.Fp.val C.Wx.val C.Wp.val C.N.val).rayleigh.trace
  --> h1 : ∑ o ∈ wanted n 1, tr n C o = (full n C.Fx.val C.Fp.val C.Wx.val C.Wp.val C.N.val).total + (Gap.tests n (full n C.Fx.val C.Fp.val C.Wx.val C.Wp.val C.N.val).toArrays).trace
  --> h2 : ∑ o ∈ wanted n 2, tr n C o - (full n C.Fx.val C.Fp.val C.Wx.val C.Wp.val C.N.val).d 0 ^ 2 * (full n C.Fx.val C.Fp.val C.Wx.val C.Wp.val C.N.val).v0 = (full n C.Fx.val C.Fp.val C.Wx.val C.Wp.val C.N.val).size + (form (full n C.Fx.val C.Fp.val C.Wx.val C.Wp.val C.N.val).Γ (Gap.scaled n 2 (full n C.Fx.val C.Fp.val C.Wx.val C.Wp.val C.N.val).fx)).trace
  rw [hc, ← h0, ← h1, ← h2]
  specialize claims n ok.N.lt
  --> claims : |vm_trace n 0| ≤ x2_ray n ∧ vm_trace n 1 ≤ x2_q1 n ∧ vm_trace n 2 - sp_real (sp_d n 0) ^ 2 * x2_v0 n ≤ x2_q3 n
  --> ⊢ (long)
  simp +decide only [coef_eq facts ok sh pass, sign, if_true, if_false, Int.cast_one, mul_one, sum_comm (t := wanted n _), Int.cast_pow, Int.cast_neg] at claims
  --> claims : |∑ x ∈ range (sp_chi n), (∑ o ∈ wanted n 0, inner n C (unit x) o) * (-1) ^ sp_neg n x| ≤ x2_ray n ∧ ∑ y ∈ wanted n 1, ∑ x ∈ range (sp_chi n), inner n C (unit x) y ≤ x2_q1 n ∧ ∑ y ∈ wanted n 2, ∑ x ∈ range (sp_chi n), inner n C (unit x) y - sp_real (sp_d n 0) ^ 2 * x2_v0 n ≤ x2_q3 n
  --> ⊢ (long)
  simp only [mul_comm ((full n ..).s _)]
  rwa [sum_range] at claims

end Vm
end

section -- Top.Main
/-! All parts together. exp/x2/final.py writes Upper and Lower. -/
namespace Final
open Finset Matrix Numerics Spin Spin.Pf
set_option maxHeartbeats 200000

theorem levels {C : ℕ → en_Cert} (hC : ∀ n < 5, (C n).Ok n) (spin : Spin.Facts) (formula : Sig.Facts) (gap : Gap.Ok) (vm : Vm.Facts)
    (duo : Duo.KronNum.Facts) (top : Top.Facts) (num : Top.ValueNum.Facts)
    (pass : Probe.Likely fun d => ∑ n ∈ range 5, fi_test (C n) n d ≤ 4294967296) :
    ∃ q : ℕ → ℝ, (∀ n, 0 ≤ q n) ∧ ∑ n ∈ range 5, fi_worth n * q n ≤ fi_worth 5 ∧ ∀ n < 5, Known n (q n) := by
  have k {P x} [Decidable P] (h : (if P then x else 4294967297) ≤ 4294967296) : P := by_contra fun p => by simp [p] at h
  have each {d} (h : ∑ n ∈ range 5, fi_test (C n) n d ≤ 4294967296) (n) (hn : n < 5) :=
    k ((fi_test.eq_1 ..).ge.trans ((single_le_sum (fun n _ => (fi_test (C n) n d).zero_le) (mem_range.2 hn)).trans h))
  --> each : ∀ {d : Chance.Draw}, ∑ n ∈ range 5, fi_test (C n) n d ≤ 4294967296 → ∀ n < 5, ↑(sg_sizes n (fun e i k => en_entry (C n).Wx e i k) fun e i k => en_entry (C n).N e i k) = 1 ∧ ↑(fi_vacuum n fun e i k => en_entry (C n).Fx e i k) = 1 ∧ ↑(vm_test (C n) n d) = 1 ∧ du_test (C n) n d ≤ 65536
  obtain ⟨two, sum⟩ := Duo.levels hC (fun _ => shape spin) spin duo (pass.mono fun d h => ⟨fun n hn => (each h n hn).2.2.2, by
      --> d : Chance.Draw;  h : ∑ n ∈ range 5, fi_test (C n) n d ≤ 4294967296
      --> ⊢ ∑ n ∈ range 5, fi_worth 6 * ↑(fi_weight n) * ↑(du_test (C n) n d) ≤ 4294967296 * fi_worth 6
      rw [sum_congr rfl fun n hn => (fi_test.eq_1 ..).trans (if_pos (each h n (mem_range.1 hn)))] at h
      --> h : ∑ n ∈ range 5, fi_weight n * du_test (C n) n d ≤ 4294967296
      replace h := mul_le_mul_of_nonneg_right (Nat.cast_le_ofNat.2 h) top.1.1
      --> h : ↑(∑ n ∈ range 5, fi_weight n * du_test (C n) n d) * fi_worth 6 ≤ 4294967296 * fi_worth 6
      simpa only [Nat.cast_sum, Nat.cast_mul, sum_mul, mul_rotate (fi_worth 6)] using h⟩) (fun n hn => (num.1.2.2.2.2.2.2.1 n hn).1.le)
    fun t ht => (top.1.2 t ht).imp_left fun h n hn => one_ne_zero.ite_eq_left_iff.1 (h n hn)
  --> two : ∀ n < 5, (Duo.net (C n) n).two ≤ du_q2 n 2
  --> sum : ∑ n ∈ range 5, fi_worth n * max 0 (Duo.net (C n) n).two ≤ fi_worth 5
  refine ⟨_, fun _ => le_max_left .., sum, fun n hn => ?_⟩
  --> n : ℕ;  hn : n < 5  ⊢ Known n (max 0 (Duo.net (C n) n).two)
  replace pass := pass.mono fun _ h => each h n hn
  --> pass : Probe.Likely fun x => ↑(sg_sizes n (fun e i k => en_entry (C n).Wx e i k) fun e i k => en_entry (C n).N e i k) = 1 ∧ ↑(fi_vacuum n fun e i k => en_entry (C n).Fx e i k) = 1 ∧ ↑(vm_test (C n) n x) = 1 ∧ du_test (C n) n x ≤ 65536
  simp only [Nat.cast_eq_one] at pass
  --> pass : Probe.Likely fun x => … = 1 ∧ … = 1 ∧ vm_test (C n) n x = 1 ∧ du_test (C n) n x ≤ 65536
  specialize hC n hn
  --> hC : (C n).Ok n
  obtain ⟨_, size, vac, -⟩ := pass.exists
  --> w✝ : Chance.Draw
  --> size : (sg_sizes n (fun e i k => en_entry (C n).Wx e i k) fun e i k => en_entry (C n).N e i k) = 1
  --> vac : (fi_vacuum n fun e i k => en_entry (C n).Fx e i k) = 1
  obtain ⟨fsq, q2, twin⟩ := top.2.1 n hn
  --> fsq : x2_q3 n ≤ gp_fsq n;  q2 : du_q2 n 2 ≤ x2_q2 n
  --> twin : gp_twin n 0 = x2_aT n ∧ gp_twin n 1 = x2_betaT n ∧ gp_twin n 2 = x2_thetaT n ∧ gp_twin n 3 = x2_HT n
  obtain ⟨B, _, _, _, ⟨f⟩⟩ := padded spin hn
  --> B : Type;  w✝² : Fintype B;  w✝¹ : DecidableEq B;  w✝ : Zero B;  f : Pad (model n) B
  have sh := shape spin hn
  --> sh : Shape n
  exact known (c := full n (C n).Fx.val (C n).Fp.val (C n).Wx.val (C n).Wp.val (C n).N.val) rfl f hn sh formula gap
    (Sig.sizes size (fun _ _ => by rw [hC.Wx.entry_eq]) fun _ => by rw [hC.N.entry_eq])
    (fun _ => ⟨.ext fun _ _ => en_Tensor.val_symm hC.modes.1 .., .ext fun _ _ => en_Tensor.val_symm hC.modes.2.1 ..⟩)
    (.ext fun _ _ => en_Tensor.val_symm hC.modes.2.2.2.2 ..) (by simpa only [sum_range, hC.Fx.entry_eq] using! holds vac)
    (Vm.traces vm hC sh f rfl (pass.mono fun _ h => h.2.2.1)) ((two n hn).trans q2) (le_max_right ..) fsq twin

theorem bounds (h : X3.Facts) (met : X3.Met.Facts) (spin : Spin.Facts) (cap : Spin.Cap.Facts) (num : Top.ValueNum.Facts) (formula : Sig.Facts)
    (gap : Gap.Ok) (vm : Vm.Facts) (duo : Duo.KronNum.Facts) (tiles : Eng.Tiles.Facts) (top : Top.Facts) :
    fi_lower ≤ value ∧ value ≤ fi_upper :=
  have ⟨_, pos, sum, k⟩ := levels (fun _ => en_cert_ok tiles) spin formula gap vm duo top num
    (Probe.Likely.mono top.2.2.1 fun _ h => by simpa only [fi_net_def, Nat.cast_le_ofNat] using h.1)
  value_of_known h met spin cap num pos sum k

end Final
end
```
